# Ground-state energy of a one-dimensional quantum Wigner crystal: bounds proved in Lean

## Problem

Spinless fermions on a line, with the one-dimensional Coulomb force and a uniform background charge, are equivalent to oscillators that can't pass each other:

H = Σ over j from 0 to n−1 of [ −∂²/∂x(j)² + (x(j) − (9/5) j)² ]

on the region x(0) < x(1) < … < x(n−1), with wave functions that vanish on its boundary. The number is the ground-state energy divided by n, as n goes to infinity.

## Result

The exact value is between 1.406449037792226161183985550411131373489368232987336277976 and 1.40644903779222616118398555041113137348936823298733641798310. The gap is 1.0e-52 of its size. This result is probabilistic: some of the numerical facts use random numbers, and the proof shows that the chance of a false bound passing is at most 10⁻⁹.

## The claim in Lean 4

```lean
import Mathlib

namespace Problem

noncomputable section

/-- A normalised wave function. The Hamiltonian is real, so real amplitudes suffice. -/
structure Admissible (n : ℕ) (ψ : (Fin n → ℝ) → ℝ) : Prop where
  smooth : ContDiff ℝ 1 ψ
  compact : HasCompactSupport ψ
  ordered : ∀ x, ψ x ≠ 0 → StrictMono x
  normalised : (∫ x, ψ x ^ 2) = 1

def energy (n : ℕ) (ψ : (Fin n → ℝ) → ℝ) : ℝ :=
  ∑ j : Fin n, ∫ x : Fin n → ℝ,
    (fderiv ℝ ψ x (Pi.single j 1) ^ 2 + (x j - 9 / 5 * (j.val : ℝ)) ^ 2 * ψ x ^ 2)

def groundEnergy (n : ℕ) : ℝ := sInf (energy n '' {ψ | Admissible n ψ})

end

end Problem

noncomputable def value : ℝ :=
  Filter.limsup (fun n : ℕ => Problem.groundEnergy n / (n : ℝ)) Filter.atTop

def Lower (b : ℝ) : Prop := b ≤ value

def Upper (b : ℝ) : Prop := value ≤ b
```

## Numerical facts

The proof assumes some finite numerical facts, as the proposition `Facts`, with their definitions in the namespace `Numerics`. They were checked in ball arithmetic by a generated program, which isn't shown.

Some assertions are random. `Passes d` says that those hold for a draw `d` of independent uniform numbers, whose law is `Chance.law`. Of them, `Facts` says only that they hold with probability above 10⁻⁹.

## Proof

These are the proof's source modules, each compiled separately. Generated modules, and some other modules and declarations, are left out, often including the final theorem. Some of these lemmas weren't needed in the end, and some belong to baselines or tests with numerical facts of their own. Only the facts behind the result above were checked. Comments that start with `-->` or `/->` are Lean's own output: what is new in the first goal and its hypotheses before the next tactic, apart from very long entries. In them, … is a subterm that hasn't changed since that goal or hypothesis was last shown.

```lean
section -- W.Defs
/-! Shared definitions: the interfaces between the parts of the proof. -/

namespace W
open MeasureTheory

noncomputable section

/-- The spectral gap of the `n`-particle problem is at least `γ` (true with `γ = 2`), in Ky Fan form. -/
def GapBound (γ : ℝ) : Prop :=
  ∀ (n : ℕ) (φ₁ φ₂ : (Fin n → ℝ) → ℝ), Problem.Admissible n φ₁ → Problem.Admissible n φ₂ →
    (∫ x, φ₁ x * φ₂ x) = 0 →
    2 * Problem.groundEnergy n + γ ≤ Problem.energy n φ₁ + Problem.energy n φ₂

end

end W
end

section -- W.Light
/-! Elementary proofs of facts whose Mathlib versions take long to replay. See doc/fixed.md. -/

namespace W
open MeasureTheory Matrix Finset Real

theorem cholesky {n : ℕ} (s : Finset (Fin n)) (A : Matrix (Fin n) (Fin n) ℝ) (sy : Aᵀ = A) (h : ∀ v, 0 ≤ v ⬝ᵥ A *ᵥ v)
    (z : ∀ i ∉ s, ∀ j, A i j = 0) : ∃ F : Fin n → Fin n → ℝ, ∀ i j, A i j = ∑ k ∈ s, F k i * F k j := by
  induction s using Finset.induction generalizing A with | empty => exact ⟨0, fun i => z i (notMem_empty i)⟩ | insert k s hk ih => ?_
  --> k : Fin n;  hk : k ∉ s
  --> ih : ∀ (A : Matrix (Fin n) (Fin n) ℝ), Aᵀ = A → (∀ (v : Fin n → ℝ), 0 ≤ v ⬝ᵥ A *ᵥ v) → (∀ i ∉ s, ∀ (j : Fin n), A i j = 0) → ∃ F, ∀ (i j : Fin n), A i j = ∑ k ∈ s, F k i * F k j
  --> z : ∀ i ∉ insert k s, ∀ (j : Fin n), A i j = 0
  --> ⊢ ∃ F, ∀ (i j : Fin n), A i j = ∑ k ∈ insert k s, F k i * F k j
  have sy' i j : A j i = A i j := congr($sy i j)
  have a : 0 ≤ A k k := by simpa using h (Pi.single k 1)
  have cs v : A k ⬝ᵥ v * A k ⬝ᵥ v ≤ A k k * v ⬝ᵥ A *ᵥ v := by
    have : _ - _ ≤ _ := discrim_le_zero (a := A k k) (b := 2 * A k ⬝ᵥ v) (c := v ⬝ᵥ A *ᵥ v) fun t => (h (v + Pi.single k t)).trans_eq (by
      --> t : ℝ
      --> ⊢ (v + Pi.single k t) ⬝ᵥ A *ᵥ (v + Pi.single k t) = A k k * (t * t) + 2 * A k ⬝ᵥ v * t + v ⬝ᵥ A *ᵥ v
      rw [mulVec_add, dotProduct_add, add_dotProduct, add_dotProduct, dotProduct_mulVec v A (Pi.single k t), ← mulVec_transpose, sy]
      --> ⊢ v ⬝ᵥ A *ᵥ v + Pi.single k t ⬝ᵥ A *ᵥ v + (A *ᵥ v ⬝ᵥ Pi.single k t + Pi.single k t ⬝ᵥ A *ᵥ Pi.single k t) = …
      simp only [single_dotProduct, dotProduct_single, mulVec]
      --> ⊢ v ⬝ᵥ A *ᵥ v + t * (fun j => A k j) ⬝ᵥ v + ((fun j => A k j) ⬝ᵥ v * t + t * (A k k * t)) = …
      ring)
    --> this : (2 * A k ⬝ᵥ v) ^ 2 - 4 * A k k * v ⬝ᵥ A *ᵥ v ≤ 0
    linarith only [this]
  obtain ⟨F, e⟩ := ih (A - (A k k)⁻¹ • vecMulVec (A k) (A k)) (by rw [transpose_sub, sy, transpose_smul, transpose_vecMulVec])
    (fun v => by
      --> v : Fin n → ℝ  ⊢ 0 ≤ v ⬝ᵥ (A - (A k k)⁻¹ • vecMulVec (A k) (A k)) *ᵥ v
      rw [sub_mulVec, smul_mulVec, vecMulVec_mulVec, dotProduct_sub, dotProduct_smul, dotProduct_smul, dotProduct_comm v (A k)]
      --> ⊢ 0 ≤ v ⬝ᵥ A *ᵥ v - (A k k)⁻¹ • MulOpposite.op (A k ⬝ᵥ v) • (A k ⬝ᵥ v)
      exact sub_nonneg.2 (inv_mul_le_of_le_mul₀ a (h v) (cs v)))
    fun i hi j => show A i j - (A k k)⁻¹ * (A k i * A k j) = 0 by
      obtain rfl | ne := eq_or_ne i k
      --> hk : i ∉ s;  z : ∀ i_1 ∉ insert i s, ∀ (j : Fin n), A i_1 j = 0;  a : 0 ≤ A i i
      --> cs : ∀ (v : Fin n → ℝ), A i ⬝ᵥ v * A i ⬝ᵥ v ≤ A i i * v ⬝ᵥ A *ᵥ v
      --> ⊢ A i j - (A i i)⁻¹ * (A i i * A i j) = 0
      · by_cases c : A i i = 0
        --> c : A i i = 0
        · simpa [c, ← sq] using cs (Pi.single j 1)
        --> c : ¬A i i = 0
        · rw [inv_mul_cancel_left₀ c, sub_self]
      --> ne : i ≠ k
      · simp only [sy' i k, z i (by simp [ne, hi]), zero_mul, mul_zero, sub_self]
  --> F : Fin n → Fin n → ℝ
  --> e : ∀ (i j : Fin n), (A - (A k k)⁻¹ • vecMulVec (A k) (A k)) i j = ∑ k ∈ s, F k i * F k j
  refine ⟨fun l i => if l = k then √(A k k)⁻¹ * A k i else F l i, fun i j => (eq_add_of_sub_eq' (e i j)).trans ?_⟩
  --> i j : Fin n
  --> ⊢ ((A k k)⁻¹ • vecMulVec (A k) (A k)) i j + ∑ k ∈ s, F k i * F k j = ∑ k_1 ∈ insert k s, (fun l i => if l = k then √(A k k)⁻¹ * A k i else F l i) k_1 i * (fun l i => if l = k then √(A k k)⁻¹ * A k i else F l i) k_1 j
  simp only [sum_insert hk, if_true]
  --> ⊢ … = √(A k k)⁻¹ * A k i * (√(A k k)⁻¹ * A k j) + ∑ x ∈ s, (if x = k then √(A k k)⁻¹ * A k i else F x i) * if x = k then √(A k k)⁻¹ * A k j else F x j
  rw [mul_mul_mul_comm, mul_self_sqrt (inv_nonneg.2 a)]
  --> ⊢ … = (A k k)⁻¹ * (A k i * A k j) + …
  exact congrArg₂ _ rfl (sum_congr rfl fun l hl => by simp only [ne_of_mem_of_not_mem hl hk, if_false])

def HasBump (E : Type) [NormedAddCommGroup E] [NormedSpace ℝ E] : Prop :=
  ∀ R > 0, ∃ b : E → ℝ, ContDiff ℝ 1 b ∧ (∀ x, ‖x‖ ≤ R → b x = 1) ∧ ∀ x, b x ≠ 0 → ‖x‖ < 2 * R

theorem HasBump.real : HasBump ℝ := fun R h => by
  --> ⊢ ∃ b, ContDiff ℝ 1 b ∧ (∀ (x : ℝ), ‖x‖ ≤ R → b x = 1) ∧ ∀ (x : ℝ), b x ≠ 0 → ‖x‖ < 2 * R
  refine ⟨fun x => smoothTransition (2 - (x / R) ^ 2), smoothTransition.contDiff.comp (by fun_prop),
    fun x l => smoothTransition.one_of_one_le ?_, fun x n => lt_of_not_ge fun l => n (smoothTransition.zero_of_nonpos ?_)⟩
  --> x : ℝ;  l : ‖x‖ ≤ R  ⊢ 1 ≤ 2 - (x / R) ^ 2
  all_goals rw [← sq_abs, abs_div, abs_of_pos h]
  --> ⊢ 1 ≤ 2 - (|x| / R) ^ 2
  · grw [(div_le_one (a := |x|) h).2 l]; /-> ⊢ 1 ≤ 2 - 1 ^ 2 -/ norm_num
  --> n : (fun x => (2 - (x / R) ^ 2).smoothTransition) x ≠ 0;  l : 2 * R ≤ ‖x‖  ⊢ 2 - (|x| / R) ^ 2 ≤ 0
  · grw [← (le_div_iff₀ (b := |x|) h).2 l]; /-> ⊢ 2 - 2 ^ 2 ≤ 0 -/ norm_num

theorem HasBump.pi (n : ℕ) : HasBump (Fin n → ℝ) := fun R h => (real R h).elim fun b ⟨c, b1, b0⟩ =>
  ⟨fun x => ∏ i, b (x i), contDiff_prod fun i _ => c.comp (contDiff_apply ℝ ℝ i), fun x l => prod_eq_one fun i _ => b1 _ ((norm_le_pi_norm x i).trans l),
    fun _ n => (pi_norm_lt_iff (mul_pos two_pos h)).2 fun i => b0 _ fun e => n (prod_eq_zero (mem_univ i) e)⟩

variable {E : Type} [NormedAddCommGroup E] [NormedSpace ℝ E]

theorem HasBump.nhds [ProperSpace E] (h : HasBump E) {x : E} {s} (hs : s ∈ nhds x) :
    ∃ b : E → ℝ, (∀ y, b y ≠ 0 → y ∈ s) ∧ HasCompactSupport b ∧ ContDiff ℝ 1 b ∧ b x = 1 := by
  obtain ⟨R, p, hs⟩ := Metric.mem_nhds_iff.1 hs
  --> R : ℝ;  p : R > 0;  hs : Metric.ball x R ⊆ s
  obtain ⟨b, c, b1, b0⟩ := h _ (half_pos p)
  --> b : E → ℝ;  c : ContDiff ℝ 1 b;  b1 : ∀ (x : E), ‖x‖ ≤ R / 2 → b x = 1
  --> b0 : ∀ (x : E), b x ≠ 0 → ‖x‖ < 2 * (R / 2)
  replace b0 y n := mem_ball_iff_norm.2 ((b0 (y - x) n).trans_eq (mul_div_cancel₀ _ two_ne_zero))
  --> b0 : ∀ (y : E), b (y - x) ≠ 0 → y ∈ Metric.ball x R
  exact ⟨fun y => b (y - x), fun y n => hs (b0 y n), .intro (isCompact_closedBall x R) fun y => Not.imp_symm fun n => Metric.ball_subset_closedBall (b0 y n),
    c.comp (contDiff_id.sub contDiff_const), b1 _ (by rw [sub_self, norm_zero]; /-> ⊢ 0 ≤ R / 2 -/ exact (half_pos p).le)⟩

theorem integral_invol [FiniteDimensional ℝ E] [MeasurableSpace E] [BorelSpace E] (μ : Measure E) [μ.IsAddHaarMeasure] (R : E →ₗ[ℝ] E)
    (h : Function.Involutive R) (f : E → ℝ) : ∫ x, f (R x) ∂μ = ∫ x, f x ∂μ := by
  have d : |R.det| = 1 := (abs_eq zero_le_one).2 (mul_self_eq_one_iff.1 (by rw [← map_mul, show R * R = 1 from LinearMap.ext h, map_one]))
  have m := R.continuous_of_finiteDimensional.measurable
  --> m : Measurable ⇑R
  refine MeasurePreserving.integral_comp' (f := .ofInvolutive R h m) ⟨m, (μ.map_linearMap_addHaar_eq_smul_addHaar (abs_pos.1 (d ▸ one_pos))).trans ?_⟩ f
  --> ⊢ ENNReal.ofReal |(LinearMap.det R)⁻¹| • μ = μ
  rw [abs_inv, d, inv_one, ENNReal.ofReal_one, one_smul]

end W
end

section -- W.Crit.Basic
/-! Test functions, the quadratic form, and the variational principle. -/

namespace W.Crit
open MeasureTheory Filter Topology Problem

noncomputable section

variable {n : ℕ} {φ φ₁ χ : (Fin n → ℝ) → ℝ}

/-- The region `x 0 < x 1 < ⋯`. -/
def chamber (n : ℕ) : Set (Fin n → ℝ) := {x | StrictMono x}

/-- The displacement of particle `j` from its lattice site. -/
def disp (x : Fin n → ℝ) (j : Fin n) : ℝ := x j - 9 / 5 * (j.val : ℝ)

/-- A partial derivative. -/
def pd (j : Fin n) (φ : (Fin n → ℝ) → ℝ) (x : Fin n → ℝ) : ℝ := fderiv ℝ φ x (Pi.single j 1)

/-- Admissible, but not necessarily normalised. -/
structure Test (φ : (Fin n → ℝ) → ℝ) : Prop where
  smooth : ContDiff ℝ 1 φ
  compact : HasCompactSupport φ
  ordered : ∀ x, φ x ≠ 0 → StrictMono x

/-- Particle `j`'s part of the energy density. -/
def dens (j : Fin n) (φ χ : (Fin n → ℝ) → ℝ) (x : Fin n → ℝ) : ℝ :=
  pd j φ x * pd j χ x + φ x * (disp x j ^ 2 * χ x)

/-- The bilinear form of the Hamiltonian. -/
def form (φ χ : (Fin n → ℝ) → ℝ) : ℝ := ∑ j, ∫ x, dens j φ χ x

theorem isOpen_chamber (n : ℕ) : IsOpen (chamber n) :=
  isOpen_iff_eventually.2 fun _ hx => eventually_all.2 fun i => eventually_all.2 fun j =>
    eventually_all.2 fun h =>
      (continuous_apply i).continuousAt.eventually_lt (continuous_apply j).continuousAt (hx h)

theorem measurableSet_chamber (n : ℕ) : MeasurableSet (chamber n) := (isOpen_chamber n).measurableSet

theorem contDiff_disp {k : WithTop ℕ∞} (j : Fin n) : ContDiff ℝ k (disp · j) :=
  (contDiff_apply ℝ ℝ j).sub contDiff_const

theorem continuous_disp (j : Fin n) : Continuous (disp · j) := (continuous_apply j).sub continuous_const

theorem continuous_pd (h : ContDiff ℝ 1 φ) (j : Fin n) : Continuous (pd j φ) :=
  (h.continuous_fderiv one_ne_zero).clm_apply continuous_const

theorem hasDerivAt_pd (h : ContDiff ℝ 1 φ) (j : Fin n) (x : Fin n → ℝ) :
    HasDerivAt (fun t : ℝ => φ (x + t • Pi.single j 1)) (pd j φ x) 0 :=
  (h.differentiable one_ne_zero x).hasFDerivAt.hasLineDerivAt _

theorem pd_eq (h : ContDiff ℝ 1 φ) {j : Fin n} {x : Fin n → ℝ} {d : ℝ}
    (hd : HasDerivAt (fun t : ℝ => φ (x + t • Pi.single j 1)) d 0) : pd j φ x = d :=
  (hasDerivAt_pd h j x).unique hd

theorem pd_mul (h : ContDiff ℝ 1 φ) (h' : ContDiff ℝ 1 χ) (j : Fin n) (x : Fin n → ℝ) :
    pd j (fun x => φ x * χ x) x = pd j φ x * χ x + φ x * pd j χ x := by
  rw [pd_eq (h.mul h') ((hasDerivAt_pd h j x).mul (hasDerivAt_pd h' j x)), zero_smul, add_zero]

theorem pd_lin (h : ContDiff ℝ 1 φ) (h' : ContDiff ℝ 1 χ) (a b : ℝ) (j : Fin n) (x : Fin n → ℝ) :
    pd j (fun x => a * φ x + b * χ x) x = a * pd j φ x + b * pd j χ x :=
  pd_eq ((contDiff_const.mul h).add (contDiff_const.mul h'))
    (((hasDerivAt_pd h j x).const_mul a).add ((hasDerivAt_pd h' j x).const_mul b))

theorem hasDerivAt_coord (x v : Fin n → ℝ) (i : Fin n) :
    HasDerivAt (fun t : ℝ => (x + t • v) i) (v i) 0 :=
  (hasDerivAt_mul_const (v i)).const_add (x i)

theorem pd_disp (j : Fin n) (x : Fin n → ℝ) : pd j (disp · j) x = 1 :=
  (pd_eq (contDiff_disp j) ((hasDerivAt_coord x _ j).sub_const _)).trans (Pi.single_eq_same _ _)

theorem Test.integrable_mul (h : Test φ) (h' : Continuous χ) : Integrable fun x => φ x * χ x :=
  (h.smooth.continuous.mul h').integrable_of_hasCompactSupport h.compact.mul_right

theorem Test.integrable_pd_mul (h : Test φ) (j : Fin n) (h' : Continuous χ) :
    Integrable fun x => pd j φ x * χ x :=
  ((continuous_pd h.smooth j).mul h').integrable_of_hasCompactSupport
    (h.compact.fderiv_apply ℝ _).mul_right

theorem Test.integrable_dens (h : Test φ) (h' : ContDiff ℝ 1 χ) (j : Fin n) : Integrable (dens j φ χ) :=
  (h.integrable_pd_mul j (continuous_pd h' j)).add
    (h.integrable_mul (((continuous_disp j).pow 2).mul h'.continuous))

/-- Integration by parts. -/
theorem Test.parts (h : Test φ) (h' : ContDiff ℝ 1 χ) (j : Fin n) :
    ∫ x, φ x * pd j χ x = -∫ x, pd j φ x * χ x :=
  integral_mul_fderiv_eq_neg_fderiv_mul_of_integrable (h.integrable_pd_mul j h'.continuous)
    (h.integrable_mul (continuous_pd h' j)) (h.integrable_mul h'.continuous)
    (fun x _ => h.smooth.differentiable one_ne_zero x) fun x _ => h'.differentiable one_ne_zero x

theorem Test.lin (h : Test φ) (h' : Test χ) (a b : ℝ) : Test fun x => a * φ x + b * χ x where
  smooth := (contDiff_const.mul h.smooth).add (contDiff_const.mul h'.smooth)
  compact := (h.compact.mul_left (f := fun _ => a)).add (h'.compact.mul_left (f := fun _ => b))
  ordered x hx := by
    --> ⊢ StrictMono x
    by_cases h0 : φ x = 0
    --> h0 : φ x = 0
    · exact h'.ordered x fun h1 => hx (by rw [h0, h1]; /-> h1 : χ x = 0  ⊢ a * 0 + b * 0 = 0 -/ ring)
    --> h0 : ¬φ x = 0
    · exact h.ordered x h0

theorem form_comm (φ χ : (Fin n → ℝ) → ℝ) : form φ χ = form χ φ :=
  Finset.sum_congr rfl fun j _ => congrArg _ (funext fun x => by unfold dens; /-> ⊢ pd j φ x * pd j χ x + φ x * (disp x j ^ 2 * χ x) = pd j χ x * pd j φ x + χ x * (disp x j ^ 2 * φ x) -/ ring)

theorem integral_lin {α : Type*} [MeasurableSpace α] {μ : Measure α} {f g k : α → ℝ}
    (hf : Integrable f μ) (hg : Integrable g μ) (a b : ℝ) (h : ∀ x, k x = a * f x + b * g x) :
    ∫ x, k x ∂μ = a * ∫ x, f x ∂μ + b * ∫ x, g x ∂μ := by
  rw [funext h, integral_add (hf.const_mul a) (hg.const_mul b), integral_const_mul, integral_const_mul]

theorem form_lin (h : Test φ) (h₁ : Test φ₁) (h' : ContDiff ℝ 1 χ) (a b : ℝ) :
    form (fun x => a * φ x + b * φ₁ x) χ = a * form φ χ + b * form φ₁ χ := by
  simp only [form, Finset.mul_sum, ← Finset.sum_add_distrib]
  --> ⊢ ∑ j, ∫ (x : Fin n → ℝ), dens j (fun x => a * φ x + b * φ₁ x) χ x = ∑ x, ((a * ∫ (x_1 : Fin n → ℝ), dens x φ χ x_1) + b * ∫ (x_1 : Fin n → ℝ), dens x φ₁ χ x_1)
  refine Finset.sum_congr rfl fun j _ =>
    integral_lin (h.integrable_dens h' j) (h₁.integrable_dens h' j) a b fun x => ?_
  --> j : Fin n;  x✝ : j ∈ Finset.univ;  x : Fin n → ℝ
  --> ⊢ dens j (fun x => a * φ x + b * φ₁ x) χ x = a * dens j φ χ x + b * dens j φ₁ χ x
  simp only [dens, pd_lin h.smooth h₁.smooth]
  --> ⊢ (a * pd j φ x + b * pd j φ₁ x) * pd j χ x + (a * φ x + b * φ₁ x) * (disp x j ^ 2 * χ x) = a * (pd j φ x * pd j χ x + φ x * (disp x j ^ 2 * χ x)) + b * (pd j φ₁ x * pd j χ x + φ₁ x * (disp x j ^ 2 * χ x))
  ring

theorem energy_eq (φ : (Fin n → ℝ) → ℝ) : energy n φ = form φ φ :=
  Finset.sum_congr rfl fun j _ => congrArg _ (funext fun x => by unfold dens pd disp; /-> ⊢ (fderiv ℝ φ x) (Pi.single j 1) ^ 2 + (x j - 9 / 5 * ↑↑j) ^ 2 * φ x ^ 2 = (fderiv ℝ φ x) (Pi.single j 1) * (fderiv ℝ φ x) (Pi.single j 1) + φ x * ((x j - 9 / 5 * ↑↑j) ^ 2 * φ x) -/ ring)

theorem energy_lin (h : Test φ) (h₁ : Test φ₁) (a b : ℝ) :
    energy n (fun x => a * φ x + b * φ₁ x) =
      a ^ 2 * energy n φ + 2 * a * b * form φ₁ φ + b ^ 2 * energy n φ₁ := by
  simp only [energy_eq]
  --> ⊢ (form (fun x => a * φ x + b * φ₁ x) fun x => a * φ x + b * φ₁ x) = a ^ 2 * form φ φ + 2 * a * b * form φ₁ φ + b ^ 2 * form φ₁ φ₁
  rw [form_lin h h₁ (h.lin h₁ a b).smooth, form_comm φ, form_comm φ₁, form_lin h h₁ h.smooth,
    form_lin h h₁ h₁.smooth, form_comm φ φ₁]
  --> ⊢ a * (a * form φ φ + b * form φ₁ φ) + b * (a * form φ₁ φ + b * form φ₁ φ₁) = …
  ring

theorem energy_smul (a : ℝ) (φ : (Fin n → ℝ) → ℝ) : energy n (a • φ) = a ^ 2 * energy n φ := by
  simp only [energy, Finset.mul_sum, ← integral_const_mul, fderiv_const_smul_field]
  --> ⊢ ∑ x, ∫ (x_1 : Fin n → ℝ), ((a • fderiv ℝ φ) x_1) (Pi.single x 1) ^ 2 + (x_1 x - 9 / 5 * ↑↑x) ^ 2 * (a • φ) x_1 ^ 2 = ∑ x, ∫ (a_1 : Fin n → ℝ), a ^ 2 * ((fderiv ℝ φ a_1) (Pi.single x 1) ^ 2 + (a_1 x - 9 / 5 * ↑↑x) ^ 2 * φ a_1 ^ 2)
  refine Finset.sum_congr rfl fun j _ => congrArg _ (funext fun x => ?_)
  --> j : Fin n;  x✝ : j ∈ Finset.univ;  x : Fin n → ℝ
  --> ⊢ ((a • fderiv ℝ φ) x) (Pi.single j 1) ^ 2 + (x j - 9 / 5 * ↑↑j) ^ 2 * (a • φ) x ^ 2 = a ^ 2 * ((fderiv ℝ φ x) (Pi.single j 1) ^ 2 + (x j - 9 / 5 * ↑↑j) ^ 2 * φ x ^ 2)
  change (a * fderiv ℝ φ x _) ^ 2 + _ * (a * φ x) ^ 2 = _
  --> ⊢ (a * (fderiv ℝ φ x) (Pi.single j 1)) ^ 2 + (x j - 9 / 5 * ↑↑j) ^ 2 * (a * φ x) ^ 2 = …
  ring

theorem test_of_admissible (h : Admissible n φ) : Test φ := ⟨h.1, h.2, h.3⟩

theorem Test.integrable_sq (h : Test φ) : Integrable fun x => φ x ^ 2 := by
  simpa only [sq] using h.integrable_mul h.smooth.continuous

theorem Test.normalise_of_ne (h : Test φ) {x : Fin n → ℝ} (hx : φ x ≠ 0) :
    ∃ (a : ℝ) (χ : _), Admissible n χ ∧ φ = a • χ := by
  have hp : 0 < ∫ x, φ x ^ 2 := integral_pos_of_integrable_nonneg_nonzero (h.smooth.continuous.pow 2)
    h.integrable_sq (fun _ => sq_nonneg _) (pow_ne_zero 2 hx)
  refine ⟨√(∫ x, φ x ^ 2), (√(∫ x, φ x ^ 2))⁻¹ • φ, ⟨contDiff_const.mul h.smooth, h.compact.mul_left,
    fun x hx => h.ordered x (right_ne_zero_of_mul hx), ?_⟩, (smul_inv_smul₀ (by positivity) _).symm⟩
  --> ⊢ ∫ (x : Fin n → ℝ), ((√(∫ (x : Fin n → ℝ), φ x ^ 2))⁻¹ • φ) x ^ 2 = 1
  simp only [Pi.smul_apply, smul_eq_mul, mul_pow, integral_const_mul]
  --> ⊢ (√(∫ (x : Fin n → ℝ), φ x ^ 2))⁻¹ ^ 2 * ∫ (a : Fin n → ℝ), φ a ^ 2 = 1
  rw [inv_pow, Real.sq_sqrt hp.le, inv_mul_cancel₀ hp.ne']

theorem exists_admissible (n : ℕ) : ∃ φ, Admissible n φ := by
  obtain ⟨φ, hs, hc, hd, h1⟩ := (HasBump.pi n).nhds
    ((isOpen_chamber n).mem_nhds (Nat.strictMono_cast.comp Fin.val_strictMono))
  --> φ : (Fin n → ℝ) → ℝ;  hs : ∀ (y : Fin n → ℝ), φ y ≠ 0 → y ∈ chamber n;  hc : HasCompactSupport φ
  --> hd : ContDiff ℝ 1 φ;  h1 : φ (Nat.cast ∘ Fin.val) = 1
  obtain ⟨-, χ, h, -⟩ := Test.normalise_of_ne ⟨hd, hc, hs⟩
    (h1.trans_ne one_ne_zero)
  --> χ : (Fin n → ℝ) → ℝ;  h : Admissible n χ
  exact ⟨χ, h⟩

theorem Test.normalise (h : Test φ) : ∃ (a : ℝ) (χ : _), Admissible n χ ∧ φ = a • χ := by
  by_cases h0 : φ = 0
  --> h0 : φ = 0
  · obtain ⟨χ, hχ⟩ := exists_admissible n
    --> χ : (Fin n → ℝ) → ℝ;  hχ : Admissible n χ
    exact ⟨0, χ, hχ, by rw [h0, zero_smul]⟩
  --> h0 : ¬φ = 0
  · obtain ⟨x, hx⟩ := Function.ne_iff.1 h0
    --> x : Fin n → ℝ;  hx : φ x ≠ 0 x
    exact h.normalise_of_ne hx

theorem integral_sq_smul (h : Admissible n φ) (a : ℝ) : ∫ x, (a • φ) x ^ 2 = a ^ 2 := by
  simp only [Pi.smul_apply, smul_eq_mul, mul_pow, integral_const_mul, h.normalised, mul_one]

/-- The harmonic oscillator's lower bound. -/
theorem Test.le_integral_dens (h : Test φ) (j : Fin n) : ∫ x, φ x ^ 2 ≤ ∫ x, dens j φ φ x := by
  have hc := (contDiff_disp j).mul h.smooth
  --> hc : ContDiff ℝ 1 fun x => disp x j * φ x
  have i1 := h.integrable_mul (continuous_pd hc j)
  --> i1 : Integrable (fun x => φ x * pd j (fun x => disp x j * φ x) x) volume
  have i2 := h.integrable_pd_mul j hc.continuous
  --> i2 : Integrable (fun x => pd j φ x * (disp x j * φ x)) volume
  refine (integral_mono h.integrable_sq ((h.integrable_dens h.smooth j).add (i1.add i2))
    fun x => ?_).trans_eq ?_
  --> x : Fin n → ℝ
  --> ⊢ φ x ^ 2 ≤ (dens j φ φ + ((fun x => φ x * pd j (fun x => disp x j * φ x) x) + fun x => pd j φ x * (disp x j * φ x))) x
  · simp only [Pi.add_apply, dens, pd_mul (contDiff_disp j) h.smooth, pd_disp]
    --> ⊢ φ x ^ 2 ≤ pd j φ x * pd j φ x + φ x * (disp x j ^ 2 * φ x) + (φ x * (1 * φ x + disp x j * pd j φ x) + pd j φ x * (disp x j * φ x))
    linarith [sq_nonneg (pd j φ x + disp x j * φ x)]
  --> ⊢ ∫ (x : Fin n → ℝ), (dens j φ φ + ((fun x => φ x * pd j (fun x => disp x j * φ x) x) + fun x => pd j φ x * (disp x j * φ x))) x = ∫ (x : Fin n → ℝ), dens j φ φ x
  · rw [integral_add' (h.integrable_dens h.smooth j) (i1.add i2), integral_add' i1 i2, h.parts hc]
    --> ⊢ (∫ (a : Fin n → ℝ), dens j φ φ a) + ((-∫ (x : Fin n → ℝ), pd j φ x * (disp x j * φ x)) + ∫ (a : Fin n → ℝ), pd j φ a * (disp a j * φ a)) = ∫ (x : Fin n → ℝ), dens j φ φ x
    ring

theorem le_energy (h : Admissible n φ) : n ≤ energy n φ := by
  rw [energy_eq]
  --> ⊢ ↑n ≤ form φ φ
  refine le_trans ?_ (Finset.sum_le_sum fun j _ => (test_of_admissible h).le_integral_dens j)
  --> ⊢ ↑n ≤ ∑ i, ∫ (x : Fin n → ℝ), φ x ^ 2
  simp [h.normalised]

theorem le_groundEnergy {b : ℝ} (h : ∀ φ, Admissible n φ → b ≤ energy n φ) : b ≤ groundEnergy n :=
  le_csInf (Set.Nonempty.image _ (exists_admissible n)) (Set.forall_mem_image.2 h)

theorem cast_le_groundEnergy (n : ℕ) : n ≤ groundEnergy n := le_groundEnergy fun _ => le_energy

theorem Test.variational (h : Test φ) : groundEnergy n * ∫ x, φ x ^ 2 ≤ energy n φ := by
  obtain ⟨a, χ, hχ, rfl⟩ := h.normalise
  --> a : ℝ;  χ : (Fin n → ℝ) → ℝ;  hχ : Admissible n χ;  h : Test (a • χ)
  --> ⊢ groundEnergy n * ∫ (x : Fin n → ℝ), (a • χ) x ^ 2 ≤ energy n (a • χ)
  rw [integral_sq_smul hχ, energy_smul, mul_comm]
  --> ⊢ a ^ 2 * groundEnergy n ≤ a ^ 2 * energy n χ
  exact mul_le_mul_of_nonneg_left
    (csInf_le ⟨n, Set.forall_mem_image.2 fun _ => le_energy⟩ ⟨χ, hχ, rfl⟩) (sq_nonneg a)

theorem Test.gap_orth {γ : ℝ} (hγ : GapBound γ) (h₁ : Admissible n φ₁) (h : Test φ)
    (ho : ∫ x, φ₁ x * φ x = 0) :
    (2 * groundEnergy n + γ - energy n φ₁) * ∫ x, φ x ^ 2 ≤ energy n φ := by
  obtain ⟨a, χ, hχ, rfl⟩ := h.normalise
  --> a : ℝ;  χ : (Fin n → ℝ) → ℝ;  hχ : Admissible n χ;  h : Test (a • χ)
  --> ho : ∫ (x : Fin n → ℝ), φ₁ x * (a • χ) x = 0
  --> ⊢ (2 * groundEnergy n + γ - energy n φ₁) * ∫ (x : Fin n → ℝ), (a • χ) x ^ 2 ≤ energy n (a • χ)
  rw [integral_sq_smul hχ, energy_smul, mul_comm]
  --> ⊢ a ^ 2 * (2 * groundEnergy n + γ - energy n φ₁) ≤ a ^ 2 * energy n χ
  simp only [Pi.smul_apply, smul_eq_mul, mul_left_comm _ a, integral_const_mul, mul_eq_zero] at ho
  --> ho : a = 0 ∨ ∫ (a : Fin n → ℝ), φ₁ a * χ a = 0
  rcases ho with rfl | ho
  --> h : Test (0 • χ)  ⊢ 0 ^ 2 * (2 * groundEnergy n + γ - energy n φ₁) ≤ 0 ^ 2 * energy n χ
  · simp
  --> ho : ∫ (a : Fin n → ℝ), φ₁ a * χ a = 0
  · exact mul_le_mul_of_nonneg_left (by linarith [hγ n φ₁ χ h₁ hχ ho]) (sq_nonneg a)

/-- The gap, for two functions that needn't be orthogonal. -/
theorem Test.gap {γ : ℝ} (hγ : GapBound γ) (h₁ : Admissible n φ₁) (h : Test φ) :
    (2 * groundEnergy n + γ) * ((∫ x, φ x ^ 2) - (∫ x, φ₁ x * φ x) ^ 2) +
      2 * (∫ x, φ₁ x * φ x) * form φ₁ φ - energy n φ₁ * ∫ x, φ x ^ 2 ≤ energy n φ := by
  have t₁ := test_of_admissible h₁
  --> t₁ : Test φ₁
  generalize ht : ∫ x, φ₁ x * φ x = t
  --> t : ℝ;  ht : ∫ (x : Fin n → ℝ), φ₁ x * φ x = t
  --> ⊢ (2 * groundEnergy n + γ) * ((∫ (x : Fin n → ℝ), φ x ^ 2) - t ^ 2) + 2 * t * form φ₁ φ - … ≤ energy n φ
  have t₂ := h.lin t₁ 1 (-t)
  --> t₂ : Test fun x => 1 * φ x + -t * φ₁ x
  have i1 := t₁.integrable_mul h.smooth.continuous
  --> i1 : Integrable (fun x => φ₁ x * φ x) volume
  have ho : ∫ x, φ₁ x * (1 * φ x + -t * φ₁ x) = 0 := by
    rw [integral_lin i1 t₁.integrable_sq 1 (-t) fun x => by ring, ht, h₁.normalised]
    --> ⊢ 1 * t + -t * 1 = 0
    ring
  have h1 : ∫ x, φ x * (1 * φ x + -t * φ₁ x) = _ := integral_lin h.integrable_sq i1 1 (-t) fun x => by ring
  --> h1 : ∫ (x : Fin n → ℝ), φ x * (1 * φ x + -t * φ₁ x) = (1 * ∫ (x : Fin n → ℝ), φ x ^ 2) + -t * ∫ (x : Fin n → ℝ), φ₁ x * φ x
  have h2 : ∫ x, (1 * φ x + -t * φ₁ x) ^ 2 = _ := integral_lin (h.integrable_mul t₂.smooth.continuous)
    (t₁.integrable_mul t₂.smooth.continuous) 1 (-t) fun x => by ring
  --> h2 : ∫ (x : Fin n → ℝ), (1 * φ x + -t * φ₁ x) ^ 2 = (1 * ∫ (x : Fin n → ℝ), φ x * (1 * φ x + -t * φ₁ x)) + -t * ∫ (x : Fin n → ℝ), φ₁ x * (1 * φ x + -t * φ₁ x)
  have := t₂.gap_orth hγ h₁ ho
  --> this : (2 * groundEnergy n + γ - energy n φ₁) * ∫ (x : Fin n → ℝ), (1 * φ x + -t * φ₁ x) ^ 2 ≤ energy n fun x => 1 * φ x + -t * φ₁ x
  rw [h2, h1, ho, ht, energy_lin h t₁] at this
  --> this : … * (1 * ((1 * ∫ (x : Fin n → ℝ), φ x ^ 2) + -t * t) + -t * 0) ≤ 1 ^ 2 * energy n φ + 2 * 1 * -t * form φ₁ φ + (-t) ^ 2 * energy n φ₁
  linarith

end

end W.Crit
end

section -- W.Crit.Super
/-! The ground-state energy is superadditive. -/

namespace W.Crit
open MeasureTheory Filter Topology Problem

/-- The variational principle for a block of `m` particles, with the others held fixed. -/
theorem Test.slice {m n : ℕ} {φ : (Fin n → ℝ) → ℝ} (h : Test φ) (k : ℕ) (ι : Fin m → Fin n)
    (hι : ∀ i, (ι i).val = k + i) (P : (Fin m → ℝ) → Fin n → ℝ) (h1 : ∀ y i, P y (ι i) = y i)
    (h2 : ∀ j, (∀ i, ι i ≠ j) → ∀ y, P y j = P 0 j) :
    groundEnergy m * ∫ y, φ (P y) ^ 2 ≤ ∑ i, ∫ y, dens (ι i) φ φ (P y) := by
  let c : Fin m → ℝ := fun _ => 9 / 5 * k
  have mono : StrictMono ι := fun i j hij => by rw [Fin.lt_def, hι, hι]; /-> i j : Fin m;  hij : i < j  ⊢ k + ↑i < k + ↑j -/ omega
  have hP : ContDiff ℝ 1 P := contDiff_pi.2 fun j => by
    --> j : Fin n  ⊢ ContDiff ℝ 1 fun x => P x j
    by_cases! hj : ∃ i, ι i = j
    --> hj : ∃ i, ι i = j
    · obtain ⟨i, rfl⟩ := hj
      --> i : Fin m  ⊢ ContDiff ℝ 1 fun x => P x (ι i)
      simpa only [h1] using contDiff_apply ℝ ℝ i
    --> hj : ∀ (i : Fin m), ι i ≠ j
    · rw [funext (h2 j hj)]
      --> ⊢ ContDiff ℝ 1 fun x => P 0 j
      exact contDiff_const
  have t : Test fun y => φ (P (c + y)) := by
    refine ⟨h.smooth.comp (hP.comp (contDiff_const.add contDiff_id)),
      .intro (h.compact.image (f := fun x i => x (ι i) - c i)
        (continuous_pi fun i => (continuous_apply _).sub continuous_const)) fun y => Not.imp_symm fun hy =>
        ⟨_, subset_closure hy, funext fun i => by simp only [h1, Pi.add_apply, add_sub_cancel_left]⟩,
      fun y hy i j hij => ?_⟩
    --> y : Fin m → ℝ;  hy : φ (P (c + y)) ≠ 0;  i j : Fin m;  hij : i < j  ⊢ y i < y j
    have := h.ordered _ hy (mono hij)
    --> this : P (c + y) (ι i) < P (c + y) (ι j)
    rw [h1, h1] at this
    --> this : (c + y) i < (c + y) j
    exact lt_of_add_lt_add_left this
  rw [← integral_add_left_eq_self _ c]
  --> ⊢ groundEnergy m * ∫ (x : Fin m → ℝ), φ (P (c + x)) ^ 2 ∂volume ≤ ∑ i, ∫ (y : Fin m → ℝ), dens (ι i) φ φ (P y)
  refine t.variational.trans_eq ((energy_eq _).trans (Finset.sum_congr rfl fun i _ => ?_))
  --> i : Fin m;  x✝ : i ∈ Finset.univ
  --> ⊢ ∫ (x : Fin m → ℝ), dens i (fun y => φ (P (c + y))) (fun y => φ (P (c + y))) x = …
  rw [← integral_add_left_eq_self (fun y => dens (ι i) φ φ (P y)) c]
  --> ⊢ … = ∫ (x : Fin m → ℝ), dens (ι i) φ φ (P (c + x)) ∂volume
  refine congrArg _ (funext fun y => ?_)
  --> y : Fin m → ℝ
  --> ⊢ dens i (fun y => φ (P (c + y))) (fun y => φ (P (c + y))) y = dens (ι i) φ φ (P (c + y))
  have line (t : ℝ) : P (c + (y + t • Pi.single i 1)) = P (c + y) + t • Pi.single (ι i) 1 := by
    ext j
    --> j : Fin n  ⊢ P (c + (y + t • Pi.single i 1)) j = (P (c + y) + t • Pi.single (ι i) 1) j
    by_cases! hj : ∃ i, ι i = j
    --> hj : ∃ i, ι i = j
    · obtain ⟨j, rfl⟩ := hj
      --> j : Fin m  ⊢ P (c + (y + t • Pi.single i 1)) (ι j) = (P (c + y) + t • Pi.single (ι i) 1) (ι j)
      simp only [Pi.add_apply, Pi.smul_apply, h1, Pi.single_apply, mono.injective.eq_iff, add_assoc]
    --> hj : ∀ (i : Fin m), ι i ≠ j
    · rw [Pi.add_apply, h2 j hj, h2 j hj (c + y), Pi.smul_apply, Pi.single_eq_of_ne' (hj i), smul_zero,
        add_zero]
  have e : pd i (fun y => φ (P (c + y))) y = pd (ι i) φ (P (c + y)) :=
    pd_eq t.smooth (by simpa only [line] using hasDerivAt_pd h.smooth (ι i) (P (c + y)))
  simp only [dens, e]
  --> ⊢ pd (ι i) φ (P (c + y)) * pd (ι i) φ (P (c + y)) + φ (P (c + y)) * (disp y i ^ 2 * φ (P (c + y))) = pd (ι i) φ (P (c + y)) * pd (ι i) φ (P (c + y)) + φ (P (c + y)) * (disp (P (c + y)) (ι i) ^ 2 * φ (P (c + y)))
  simp only [disp, h1, hι, Pi.add_apply, Nat.cast_add, c]
  --> ⊢ pd (ι i) φ (P ((fun x => 9 / 5 * ↑k) + y)) * pd (ι i) φ (P ((fun x => 9 / 5 * ↑k) + y)) + φ (P ((fun x => 9 / 5 * ↑k) + y)) * ((y i - 9 / 5 * ↑↑i) ^ 2 * φ (P ((fun x => 9 / 5 * ↑k) + y))) = pd (ι i) φ (P ((fun x => 9 / 5 * ↑k) + y)) * pd (ι i) φ (P ((fun x => 9 / 5 * ↑k) + y)) + φ (P ((fun x => 9 / 5 * ↑k) + y)) * ((9 / 5 * ↑k + y i - 9 / 5 * (↑k + ↑↑i)) ^ 2 * φ (P ((fun x => 9 / 5 * ↑k) + y)))
  ring

theorem measurePreserving_append (m n : ℕ) :
    MeasurePreserving (Fin.appendHomeomorph (X := ℝ) m n) (volume.prod volume) volume := by
  have hm := (Fin.appendHomeomorph (X := ℝ) m n).measurable
  --> hm : Measurable ⇑(Fin.appendHomeomorph m n)
  refine ⟨hm, (Measure.pi_eq fun s hs => ?_).symm⟩
  --> s : Fin (m + n) → Set ℝ;  hs : ∀ (i : Fin (m + n)), MeasurableSet (s i)
  --> ⊢ (Measure.map (⇑(Fin.appendHomeomorph m n)) (volume.prod volume)) (Set.univ.pi s) = ∏ i, volume (s i)
  rw [Measure.map_apply hm (.univ_pi hs), Fin.prod_univ_add, ← volume_pi_pi, ← volume_pi_pi,
    ← Measure.prod_prod]
  --> ⊢ (volume.prod volume) (⇑(Fin.appendHomeomorph m n) ⁻¹' Set.univ.pi s) = (volume.prod volume) ((Set.univ.pi fun i => s (Fin.castAdd n i)) ×ˢ Set.univ.pi fun i => s (Fin.natAdd m i))
  congr 1
  --> ⊢ ⇑(Fin.appendHomeomorph m n) ⁻¹' Set.univ.pi s = … ×ˢ …
  ext p
  --> p : (Fin m → ℝ) × (Fin n → ℝ)
  --> ⊢ p ∈ ⇑(Fin.appendHomeomorph m n) ⁻¹' Set.univ.pi s ↔ p ∈ (Set.univ.pi fun i => s (Fin.castAdd n i)) ×ˢ Set.univ.pi fun i => s (Fin.natAdd m i)
  simp [Fin.forall_fin_add]

theorem groundEnergy_add (m n : ℕ) : groundEnergy m + groundEnergy n ≤ groundEnergy (m + n) := by
  refine le_groundEnergy fun φ hφ => ?_
  --> φ : (Fin (m + n) → ℝ) → ℝ;  hφ : Admissible (m + n) φ
  --> ⊢ groundEnergy m + groundEnergy n ≤ energy (m + n) φ
  have h := test_of_admissible hφ
  --> h : Test φ
  have key {a b : ℕ} (e : (Fin a → ℝ) × (Fin b → ℝ) ≃ₜ (Fin (m + n) → ℝ))
      (he : MeasurePreserving e (volume.prod volume) volume) (ι : Fin b → Fin (m + n))
      (H : ∀ z, groundEnergy b * ∫ y, φ (e (z, y)) ^ 2 ≤ ∑ i, ∫ y, dens (ι i) φ φ (e (z, y))) :
      groundEnergy b ≤ ∑ i, ∫ x, dens (ι i) φ φ x := by
    have int {f : _ → ℝ} (hf : Integrable f) : Integrable fun z => ∫ y, f (e (z, y)) :=
      (he.integrable_comp_of_integrable hf).integral_prod_left
    have eq {f : _ → ℝ} (hf : Integrable f) : ∫ z, ∫ y, f (e (z, y)) = ∫ x, f x :=
      (integral_prod _ (he.integrable_comp_of_integrable hf)).symm.trans
        (he.integral_comp e.measurableEmbedding f)
    have d (i) := h.integrable_dens h.smooth (ι i)
    --> d : ∀ (i : Fin b), Integrable (dens (ι i) φ φ) volume
    have := integral_mono ((int h.integrable_sq).const_mul _) (integrable_finsetSum _ fun i _ => int (d i)) H
    --> this : ∫ (x : Fin a → ℝ), groundEnergy b * ∫ (y : Fin b → ℝ), φ (e (x, y)) ^ 2 ≤ ∫ (x : Fin a → ℝ), ∑ i, ∫ (y : Fin b → ℝ), dens (ι i) φ φ (e (x, y))
    rwa [integral_const_mul, eq h.integrable_sq, hφ.normalised, mul_one,
      integral_finsetSum _ fun i _ => int (d i), Finset.sum_congr rfl fun i _ => eq (d i)] at this
  rw [energy_eq, form, Fin.sum_univ_add]
  --> ⊢ groundEnergy m + groundEnergy n ≤ (∑ i, ∫ (x : Fin (m + n) → ℝ), dens (Fin.castAdd n i) φ φ x) + ∑ i, ∫ (x : Fin (m + n) → ℝ), dens (Fin.natAdd m i) φ φ x
  refine add_le_add (key ((Homeomorph.prodComm _ _).trans (Fin.appendHomeomorph m n))
    ((measurePreserving_append m n).comp Measure.measurePreserving_swap) _ fun z => ?_)
    (key _ (measurePreserving_append m n) _ fun z => ?_)
  --> z : Fin n → ℝ
  --> ⊢ groundEnergy m * ∫ (y : Fin m → ℝ), φ (((Homeomorph.prodComm (Fin n → ℝ) (Fin m → ℝ)).trans (Fin.appendHomeomorph m n)) (z, y)) ^ 2 ≤ ∑ i, ∫ (y : Fin m → ℝ), dens (Fin.castAdd n i) φ φ (((Homeomorph.prodComm (Fin n → ℝ) (Fin m → ℝ)).trans (Fin.appendHomeomorph m n)) (z, y))
  · exact h.slice 0 (Fin.castAdd n) (fun i => (zero_add _).symm) (Fin.append · z) (Fin.append_left · z)
      (Fin.addCases (fun i hi => absurd rfl (hi i)) fun i _ y => by simp only [Fin.append_right])
  --> z : Fin m → ℝ
  --> ⊢ groundEnergy n * ∫ (y : Fin n → ℝ), φ ((Fin.appendHomeomorph m n) (z, y)) ^ 2 ≤ ∑ i, ∫ (y : Fin n → ℝ), dens (Fin.natAdd m i) φ φ ((Fin.appendHomeomorph m n) (z, y))
  · exact h.slice m _ (fun i => rfl) (Fin.append z) (Fin.append_right z)
      (Fin.addCases (fun i _ y => by simp only [Fin.append_left]) fun i hi => absurd rfl (hi i))

theorem groundEnergy_nonneg (n : ℕ) : 0 ≤ groundEnergy n := n.cast_nonneg.trans (cast_le_groundEnergy n)

theorem groundEnergy_succ (n : ℕ) : groundEnergy n + 1 ≤ groundEnergy (n + 1) := by
  have := cast_le_groundEnergy 1
  --> this : ↑1 ≤ groundEnergy 1
  rw [Nat.cast_one] at this
  --> this : 1 ≤ groundEnergy 1
  linarith [groundEnergy_add n 1]

theorem groundEnergy_mul (k n : ℕ) : k * groundEnergy n ≤ groundEnergy (k * n) := by
  induction k with
  --> ⊢ ↑0 * groundEnergy n ≤ groundEnergy (0 * n)
  | zero => simpa using groundEnergy_nonneg 0
  | succ k ih =>
    --> ih : ↑k * groundEnergy n ≤ groundEnergy (k * n)
    --> ⊢ ↑(k + 1) * groundEnergy n ≤ groundEnergy ((k + 1) * n)
    rw [Nat.succ_mul, Nat.cast_succ]
    --> ⊢ (↑k + 1) * groundEnergy n ≤ groundEnergy (k * n + n)
    linarith [groundEnergy_add (k * n) n]

/-- An upper bound for all large `n` bounds `value`, and also shows that `value` isn't junk. -/
theorem value_bounds {b : ℕ → ℝ} {U : ℝ} (hb : ∀ᶠ n : ℕ in atTop, groundEnergy n / n ≤ b n)
    (hU : Tendsto b atTop (𝓝 U)) : value ≤ U ∧ ∀ N : ℕ, groundEnergy N ≤ N * value := by
  have bdd := hU.isBoundedUnder_le.mono_le hb
  --> bdd : IsBoundedUnder (fun x1 x2 => x1 ≤ x2) atTop fun x => groundEnergy x / ↑x
  refine ⟨(limsup_le_limsup hb (isCoboundedUnder_le_of_le _ fun n =>
    div_nonneg (groundEnergy_nonneg n) n.cast_nonneg) hU.isBoundedUnder_le).trans_eq hU.limsup_eq, fun N => ?_⟩
  --> N : ℕ
  rcases N.eq_zero_or_pos with rfl | hN
  --> ⊢ groundEnergy 0 ≤ ↑0 * value
  · simpa using groundEnergy_add 0 0
  --> hN : N > 0
  rw [← div_le_iff₀' (Nat.cast_pos.2 hN)]
  --> ⊢ groundEnergy N / ↑N ≤ value
  refine le_limsup_of_frequently_le (frequently_atTop.2 fun k =>
    ⟨(k + 1) * N, k.le_succ.trans (Nat.le_mul_of_pos_right _ hN), ?_⟩) bdd
  --> k : ℕ  ⊢ groundEnergy N / ↑N ≤ groundEnergy ((k + 1) * N) / ↑((k + 1) * N)
  rw [← mul_div_mul_left _ _ (Nat.cast_ne_zero.2 k.succ_ne_zero), ← Nat.cast_mul]
  --> ⊢ ↑k.succ * groundEnergy N / ↑(k.succ * N) ≤ groundEnergy ((k + 1) * N) / ↑((k + 1) * N)
  exact div_le_div_of_nonneg_right (groundEnergy_mul _ _) (Nat.cast_nonneg _)

end W.Crit
end

section -- W.Crit.Tame
/-! Measurable functions of at most exponential growth: an algebra that Gaussians can integrate. -/

namespace W.Crit
open MeasureTheory Set

noncomputable section

variable {E E' ι : Type*} [NormedAddCommGroup E] [MeasurableSpace E] [NormedAddCommGroup E']
  [MeasurableSpace E'] {s : Set E} {F G : E → ℝ}

/-- `F` is measurable, and grows at most exponentially on `s`. -/
structure TameOn (s : Set E) (F : E → ℝ) : Prop where
  measurable : Measurable F
  bound : ∃ C k : ℝ, 0 ≤ C ∧ 0 ≤ k ∧ ∀ x ∈ s, |F x| ≤ C * Real.exp (k * ‖x‖)

abbrev Tame (F : E → ℝ) : Prop := TameOn univ F

namespace TameOn

theorem const (c : ℝ) : TameOn s fun _ => c :=
  ⟨measurable_const, |c|, 0, abs_nonneg c, le_rfl, fun _ _ => by rw [zero_mul, Real.exp_zero, mul_one]⟩

theorem of_le (hG : TameOn s G) (hm : Measurable F) (h : ∀ x ∈ s, |F x| ≤ G x) : TameOn s F :=
  have ⟨C, k, hC, hk, hb⟩ := hG.2
  ⟨hm, C, k, hC, hk, fun x hx => (h x hx).trans (le_of_abs_le (hb x hx))⟩

theorem congr (hF : TameOn s F) (h : ∀ x, G x = F x) : TameOn s G := funext h ▸ hF

theorem mono {t : Set E} (hF : TameOn s F) (h : t ⊆ s) : TameOn t F :=
  have ⟨C, k, hC, hk, hb⟩ := hF.2
  ⟨hF.1, C, k, hC, hk, fun x hx => hb x (h hx)⟩

theorem add (hF : TameOn s F) (hG : TameOn s G) : TameOn s fun x => F x + G x := by
  obtain ⟨C, k, hC, hk, h⟩ := hF.2
  --> C k : ℝ;  hC : 0 ≤ C;  hk : 0 ≤ k;  h : ∀ x ∈ s, |F x| ≤ C * Real.exp (k * ‖x‖)
  obtain ⟨C', k', hC', hk', h'⟩ := hG.2
  --> C' k' : ℝ;  hC' : 0 ≤ C';  hk' : 0 ≤ k';  h' : ∀ x ∈ s, |G x| ≤ C' * Real.exp (k' * ‖x‖)
  refine ⟨hF.1.add hG.1, C + C', max k k', add_nonneg hC hC', le_max_of_le_left hk, fun x hx =>
    (abs_add_le _ _).trans ((add_le_add (h x hx) (h' x hx)).trans ?_)⟩
  --> x : E;  hx : x ∈ s
  --> ⊢ C * Real.exp (k * ‖x‖) + C' * Real.exp (k' * ‖x‖) ≤ (C + C') * Real.exp (max k k' * ‖x‖)
  rw [add_mul]
  --> ⊢ … ≤ C * Real.exp (max k k' * ‖x‖) + C' * Real.exp (max k k' * ‖x‖)
  gcongr
  --> ⊢ k ≤ max k k'
  exacts [le_max_left _ _, le_max_right _ _]

theorem mul (hF : TameOn s F) (hG : TameOn s G) : TameOn s fun x => F x * G x := by
  obtain ⟨C, k, hC, hk, h⟩ := hF.2
  --> C k : ℝ;  hC : 0 ≤ C;  hk : 0 ≤ k;  h : ∀ x ∈ s, |F x| ≤ C * Real.exp (k * ‖x‖)
  obtain ⟨C', k', hC', hk', h'⟩ := hG.2
  --> C' k' : ℝ;  hC' : 0 ≤ C';  hk' : 0 ≤ k';  h' : ∀ x ∈ s, |G x| ≤ C' * Real.exp (k' * ‖x‖)
  refine ⟨hF.1.mul hG.1, C * C', k + k', mul_nonneg hC hC', add_nonneg hk hk', fun x hx =>
    (norm_mul_le_of_le (α := ℝ) (h x hx) (h' x hx)).trans_eq ?_⟩
  --> x : E;  hx : x ∈ s
  --> ⊢ C * Real.exp (k * ‖x‖) * (C' * Real.exp (k' * ‖x‖)) = C * C' * Real.exp ((k + k') * ‖x‖)
  rw [add_mul, Real.exp_add, mul_mul_mul_comm]

theorem const_mul (hF : TameOn s F) (c : ℝ) : TameOn s fun x => c * F x := (const c).mul hF

theorem mul_const (hF : TameOn s F) (c : ℝ) : TameOn s fun x => F x * c := hF.mul (const c)

theorem neg (hF : TameOn s F) : TameOn s fun x => -F x := (hF.const_mul _).congr fun _ => neg_eq_neg_one_mul _

theorem sub (hF : TameOn s F) (hG : TameOn s G) : TameOn s fun x => F x - G x := hF.add hG.neg

theorem abs (hF : TameOn s F) : TameOn s fun x => |F x| := ⟨hF.1.abs, by simpa only [abs_abs] using hF.2⟩

theorem pow (hF : TameOn s F) : ∀ k : ℕ, TameOn s fun x => F x ^ k
  | 0 => const 1
  | k + 1 => (hF.pow k).mul hF

theorem sum (t : Finset ι) {F : ι → E → ℝ} (h : ∀ i ∈ t, TameOn s (F i)) : TameOn s fun x => ∑ i ∈ t, F i x :=
  (t.sum_induction F (TameOn s) (fun _ _ => add) (const 0) h).congr fun _ => (t.sum_apply _ _).symm

theorem id {s : Set ℝ} : TameOn s fun x => x :=
  ⟨measurable_id, 1, 1, zero_le_one, zero_le_one, fun x _ => by
    --> ⊢ |x| ≤ 1 * Real.exp (1 * ‖x‖)
    rw [one_mul, one_mul]
    --> ⊢ |x| ≤ Real.exp ‖x‖
    exact (lt_add_one _).le.trans (Real.add_one_le_exp _)⟩

theorem exp_norm [OpensMeasurableSpace E] {k : ℝ} (hk : 0 ≤ k) : TameOn s fun x => Real.exp (k * ‖x‖) :=
  ⟨(measurable_norm.const_mul k).exp, 1, k, zero_le_one, hk, fun _ _ => by rw [Real.abs_exp, one_mul]⟩

theorem exp {s : Set ℝ} (k : ℝ) : TameOn s fun x => Real.exp (k * x) :=
  (exp_norm (abs_nonneg k)).of_le (measurable_const_mul k).exp fun x _ =>
    (Real.abs_exp _).trans_le (Real.exp_le_exp.2 (le_of_abs_le (abs_mul k x).le))

theorem indicator (hF : TameOn s F) (hs : MeasurableSet s) : Tame (s.indicator F) := by
  obtain ⟨C, k, hC, hk, h⟩ := hF.2
  --> C k : ℝ;  hC : 0 ≤ C;  hk : 0 ≤ k;  h : ∀ x ∈ s, |F x| ≤ C * Real.exp (k * ‖x‖)
  refine ⟨hF.1.indicator hs, C, k, hC, hk, fun x _ => ?_⟩
  --> x : E;  x✝ : x ∈ univ  ⊢ |s.indicator F x| ≤ C * Real.exp (k * ‖x‖)
  by_cases hx : x ∈ s
  --> hx : x ∈ s
  · exact indicator_of_mem hx F ▸ h x hx
  --> hx : x ∉ s
  · rw [indicator_of_notMem hx, abs_zero]
    --> ⊢ 0 ≤ C * Real.exp (k * ‖x‖)
    exact mul_nonneg hC (Real.exp_nonneg _)

theorem comp [BorelSpace E] [OpensMeasurableSpace E'] {t : Set E'} {P : E' → E} {K : NNReal} (hF : TameOn s F)
    (hP : LipschitzWith K P) (hm : MapsTo P t s) : TameOn t fun x => F (P x) := by
  obtain ⟨C, k, hC, hk, h⟩ := hF.2
  --> C k : ℝ;  hC : 0 ≤ C;  hk : 0 ≤ k;  h : ∀ x ∈ s, |F x| ≤ C * Real.exp (k * ‖x‖)
  refine (((exp_norm (mul_nonneg hk K.coe_nonneg)).const_mul (Real.exp (k * ‖P 0‖))).const_mul C).of_le
    (hF.1.comp hP.continuous.measurable) fun x hx => (h _ (hm hx)).trans ?_
  --> x : E';  hx : x ∈ t
  --> ⊢ C * Real.exp (k * ‖P x‖) ≤ C * (Real.exp (k * ‖P 0‖) * Real.exp (k * ↑K * ‖x‖))
  rw [← Real.exp_add, mul_assoc, ← mul_add]
  --> ⊢ C * Real.exp (k * ‖P x‖) ≤ C * Real.exp (k * (‖P 0‖ + ↑K * ‖x‖))
  gcongr
  --> ⊢ ‖P x‖ ≤ ‖P 0‖ + ↑K * ‖x‖
  exact (norm_le_norm_add_norm_sub' _ _).trans (add_le_add le_rfl (by simpa only [sub_zero] using hP.norm_sub_le x 0))

theorem comp' [BorelSpace E] [OpensMeasurableSpace E'] {t : Set E'} {P : E' → E} {K : NNReal} (hF : Tame F)
    (hP : LipschitzWith K P) : TameOn t fun x => F (P x) := hF.comp hP (mapsTo_univ _ _)

theorem bound_prod {G : E × E' → ℝ} (hG : Tame G) :
    ∃ C k : ℝ, 0 ≤ k ∧ ∀ p, ‖G p‖ ≤ C * Real.exp (k * ‖p.1‖) * Real.exp (k * ‖p.2‖) := by
  obtain ⟨C, k, hC, hk, h⟩ := hG.2
  --> C k : ℝ;  hC : 0 ≤ C;  hk : 0 ≤ k;  h : ∀ x ∈ univ, |G x| ≤ C * Real.exp (k * ‖x‖)
  refine ⟨C, k, hk, fun p => (h p trivial).trans ?_⟩
  --> p : E × E'  ⊢ C * Real.exp (k * ‖p‖) ≤ C * Real.exp (k * ‖p.1‖) * Real.exp (k * ‖p.2‖)
  rw [mul_assoc, ← Real.exp_add, ← mul_add]
  --> ⊢ C * Real.exp (k * ‖p‖) ≤ C * Real.exp (k * (‖p.1‖ + ‖p.2‖))
  gcongr
  --> ⊢ ‖p‖ ≤ ‖p.1‖ + ‖p.2‖
  exact max_le_add_of_nonneg (norm_nonneg _) (norm_nonneg _)

/-- Integrating out a variable against a rapidly decaying weight. -/
theorem integral [OpensMeasurableSpace E] [OpensMeasurableSpace E'] {μ : Measure E'} [SFinite μ]
    {G : E × E' → ℝ} (hG : Tame G) {w : E' → ℝ} (hm : Measurable w)
    (hw : ∀ F, Tame F → Integrable (fun y => w y * F y) μ) : Tame fun x => ∫ y, w y * G (x, y) ∂μ := by
  obtain ⟨C, k, hk, h⟩ := hG.bound_prod
  --> C k : ℝ;  hk : 0 ≤ k;  h : ∀ (p : E × E'), ‖G p‖ ≤ C * Real.exp (k * ‖p.1‖) * Real.exp (k * ‖p.2‖)
  refine (((exp_norm hk).const_mul C).mul_const (∫ y, ‖w y * Real.exp (k * ‖y‖)‖ ∂μ)).of_le
    ((hm.comp measurable_snd).mul hG.1).stronglyMeasurable.integral_prod_right'.measurable fun x _ => ?_
  --> x : E;  x✝ : x ∈ univ
  --> ⊢ |∫ (y : E'), w y * G (x, y) ∂μ| ≤ C * Real.exp (k * ‖x‖) * ∫ (y : E'), ‖w y * Real.exp (k * ‖y‖)‖ ∂μ
  rw [← integral_const_mul]
  --> ⊢ |∫ (y : E'), w y * G (x, y) ∂μ| ≤ ∫ (a : E'), C * Real.exp (k * ‖x‖) * ‖w a * Real.exp (k * ‖a‖)‖ ∂μ
  refine norm_integral_le_of_norm_le (G := ℝ) ((hw _ (exp_norm hk)).norm.const_mul _) (.of_forall fun y => ?_)
  --> y : E'  ⊢ ‖w y * G (x, y)‖ ≤ C * Real.exp (k * ‖x‖) * ‖w y * Real.exp (k * ‖y‖)‖
  rw [norm_mul _ (Real.exp _), Real.norm_of_nonneg (Real.exp_nonneg _), mul_left_comm]
  --> ⊢ ‖w y * G (x, y)‖ ≤ ‖w y‖ * (C * Real.exp (k * ‖x‖) * Real.exp (k * ‖y‖))
  exact norm_mul_le_of_le le_rfl (h _)

end TameOn

def gauss (u : ℝ) : ℝ := Real.exp (-u ^ 2)

theorem gauss_pos (u : ℝ) : 0 < gauss u := Real.exp_pos _

theorem gauss_neg (u : ℝ) : gauss (-u) = gauss u := by rw [gauss, neg_sq, gauss]

theorem continuous_gauss : Continuous gauss := (continuous_pow 2).neg.rexp

theorem TameOn.integrable {F : ℝ → ℝ} (hF : Tame F) : Integrable fun u => gauss u * F u := by
  obtain ⟨C, k, hC, -, h⟩ := hF.2
  --> C k : ℝ;  hC : 0 ≤ C;  h : ∀ x ∈ univ, |F x| ≤ C * Real.exp (k * ‖x‖)
  refine (((integrable_exp_neg_mul_sq one_half_pos).const_mul (Real.exp (k ^ 2 / 2))).const_mul C).mono'
    (continuous_gauss.measurable.mul hF.1).aestronglyMeasurable
    (.of_forall fun u => (norm_mul_le_of_le (Real.abs_exp _).le (h u trivial)).trans ?_)
  --> u : ℝ
  --> ⊢ Real.exp (-u ^ 2) * (C * Real.exp (k * ‖u‖)) ≤ C * (Real.exp (k ^ 2 / 2) * Real.exp (-(1 / 2) * u ^ 2))
  rw [mul_left_comm, ← Real.exp_add, ← Real.exp_add, Real.norm_eq_abs]
  --> ⊢ C * Real.exp (-u ^ 2 + k * |u|) ≤ C * Real.exp (k ^ 2 / 2 + -(1 / 2) * u ^ 2)
  exact mul_le_mul_of_nonneg_left (Real.exp_le_exp.2 (by linarith only [sq_nonneg (|u| - k), sq_abs u])) hC

theorem TameOn.integrable_prod {G : ℝ × ℝ → ℝ} (hG : Tame G) :
    Integrable (fun p => gauss p.1 * (gauss p.2 * G p)) (volume.prod volume) := by
  obtain ⟨C, k, hk, h⟩ := hG.bound_prod
  --> C k : ℝ;  hk : 0 ≤ k;  h : ∀ (p : ℝ × ℝ), ‖G p‖ ≤ C * Real.exp (k * ‖p.1‖) * Real.exp (k * ‖p.2‖)
  have i := (TameOn.exp_norm hk).integrable
  --> i : Integrable (fun u => gauss u * Real.exp (k * ‖u‖)) volume
  have m := continuous_gauss.measurable
  --> m : Measurable gauss
  refine ((i.mul_prod i).const_mul C).mono'
    ((m.comp measurable_fst).mul ((m.comp measurable_snd).mul hG.1)).aestronglyMeasurable (.of_forall fun p =>
      (norm_mul_le_of_le (Real.abs_exp _).le (norm_mul_le_of_le (Real.abs_exp _).le (h p))).trans_eq ?_)
  --> p : ℝ × ℝ
  --> ⊢ Real.exp (-p.1 ^ 2) * (Real.exp (-p.2 ^ 2) * (C * Real.exp (k * ‖p.1‖) * Real.exp (k * ‖p.2‖))) = C * (gauss p.1 * Real.exp (k * ‖p.1‖) * (gauss p.2 * Real.exp (k * ‖p.2‖)))
  unfold gauss
  --> ⊢ … = C * (Real.exp (-p.1 ^ 2) * Real.exp (k * ‖p.1‖) * (Real.exp (-p.2 ^ 2) * Real.exp (k * ‖p.2‖)))
  ring

end

end W.Crit
end

section -- W.Crit.Trial
/-! The Rayleigh–Ritz and Temple inequalities, for trial functions that are only approximated by
admissible ones. -/

namespace W.Crit
open MeasureTheory Filter Topology Problem

noncomputable section

variable {n : ℕ} {φ ψ : (Fin n → ℝ) → ℝ}

/-- The Hamiltonian, as a differential operator. -/
def ham (ψ : (Fin n → ℝ) → ℝ) (x : Fin n → ℝ) : ℝ := ∑ j, (disp x j ^ 2 * ψ x - pd j (pd j ψ) x)

/-- A trial function. Its values outside the closed chamber don't matter. -/
structure Trial (ψ : (Fin n → ℝ) → ℝ) : Prop where
  smooth : ContDiff ℝ 2 ψ
  boundary : ∀ x, Monotone x → ψ x ≠ 0 → StrictMono x
  decay : ∀ ε > 0, ∃ R, ∀ x, StrictMono x → ε ≤ |ψ x| → ‖x‖ ≤ R
  memLp : MemLp ψ 2 (volume.restrict (chamber n))
  memLp_ham : MemLp (ham ψ) 2 (volume.restrict (chamber n))

theorem contDiff_pd (h : ContDiff ℝ 2 ψ) (j : Fin n) : ContDiff ℝ 1 (pd j ψ) :=
  (h.fderiv_right le_rfl).clm_apply contDiff_const

theorem Test.form_eq (h : Test φ) (hψ : ContDiff ℝ 2 ψ) : form φ ψ = ∫ x, φ x * ham ψ x := by
  have c1 (j) := ((continuous_disp j).pow 2).mul hψ.continuous
  --> c1 : ∀ (j : Fin n), Continuous ((fun x => disp x j) ^ 2 * ψ)
  have c2 (j) := continuous_pd (contDiff_pd hψ j) j
  --> c2 : ∀ (j : Fin n), Continuous (pd j (pd j ψ))
  simp only [ham, Finset.mul_sum]
  --> ⊢ form φ ψ = ∫ (x : Fin n → ℝ), ∑ i, φ x * (disp x i ^ 2 * ψ x - pd i (pd i ψ) x)
  refine (Finset.sum_congr rfl fun j _ => ?_).trans
    (integral_finsetSum _ fun j _ => h.integrable_mul ((c1 j).sub (c2 j))).symm
  --> j : Fin n;  x✝ : j ∈ Finset.univ
  --> ⊢ ∫ (x : Fin n → ℝ), dens j φ ψ x = ∫ (a : Fin n → ℝ), φ a * ((fun x => disp x j) ^ 2 * ψ - pd j (pd j ψ)) a
  refine (integral_add (h.integrable_pd_mul j (contDiff_pd hψ j).continuous) (h.integrable_mul (c1 j))).trans ?_
  --> ⊢ (∫ (a : Fin n → ℝ), pd j φ a * pd j ψ a) + ∫ (a : Fin n → ℝ), φ a * ((fun x => disp x j) ^ 2 * ψ) a = …
  simp only [Pi.sub_apply, mul_sub]
  --> ⊢ … = ∫ (a : Fin n → ℝ), φ a * ((fun x => disp x j) ^ 2 * ψ) a - φ a * pd j (pd j ψ) a
  rw [integral_sub (h.integrable_mul (c1 j)) (h.integrable_mul (c2 j)), h.parts (contDiff_pd hψ j)]
  --> ⊢ … = (∫ (a : Fin n → ℝ), …) - -∫ (x : Fin n → ℝ), pd j φ x * pd j ψ x
  ring

/-- The derivative vanishes almost everywhere on the zero set. -/
theorem ae_pd_eq_zero (h : ContDiff ℝ 1 φ) (j : Fin n) : ∀ᵐ x, φ x = 0 → pd j φ x = 0 := by
  refine ae_mem_of_ae_add_linearMap_mem (LinearMap.toSpanSingleton ℝ _ (Pi.single j 1)) volume volume
    (s := {x | φ x = 0 → pd j φ x = 0}) (.imp (h.continuous.measurable (measurableSet_singleton 0))
      ((continuous_pd h j).measurable (measurableSet_singleton 0))) fun y => ?_
  --> y : Fin n → ℝ
  --> ⊢ ∀ᵐ (x : ℝ), y + (LinearMap.toSpanSingleton ℝ (Fin n → ℝ) (Pi.single j 1)) x ∈ {x | φ x = 0 → pd j φ x = 0}
  refine ae_iff.2 (((HereditarilyLindelofSpace.isLindelof _).countable
    (discreteTopology_of_noAccPts fun t ht ha => ?_)).measure_zero _)
  --> t : ℝ
  --> ht : t ∈ {a | y + (LinearMap.toSpanSingleton ℝ (Fin n → ℝ) (Pi.single j 1)) a ∉ {x | φ x = 0 → pd j φ x = 0}}
  --> ha : AccPt t (𝓟 {a | y + (LinearMap.toSpanSingleton ℝ (Fin n → ℝ) (Pi.single j 1)) a ∉ {x | φ x = 0 → pd j φ x = 0}})
  --> ⊢ False
  have hd := (h.differentiable one_ne_zero _).hasFDerivAt.comp_hasDerivAt t
    ((LinearMap.toSpanSingleton ℝ (Fin n → ℝ) (Pi.single j 1)).hasDerivAt.const_add y)
  --> hd : HasDerivAt (φ ∘ fun x => y + (LinearMap.toSpanSingleton ℝ (Fin n → ℝ) (Pi.single j 1)) x) ((fderiv ℝ φ (y + (LinearMap.toSpanSingleton ℝ (Fin n → ℝ) (Pi.single j 1)) t)) ((LinearMap.toSpanSingleton ℝ (Fin n → ℝ) (Pi.single j 1)) 1)) t
  rw [LinearMap.toSpanSingleton_apply_one] at hd
  --> hd : HasDerivAt … (… (Pi.single j 1)) t
  obtain ⟨s, h1, h2⟩ := ((accPt_iff_frequently_nhdsNE.1 ha).and_eventually
    (hd.eventually_ne (c := 0) (Classical.not_imp.1 ht).2)).exists
  --> s : ℝ
  --> h1 : s ∈ {a | y + (LinearMap.toSpanSingleton ℝ (Fin n → ℝ) (Pi.single j 1)) a ∉ {x | φ x = 0 → pd j φ x = 0}}
  --> h2 : (φ ∘ fun x => y + (LinearMap.toSpanSingleton ℝ (Fin n → ℝ) (Pi.single j 1)) x) s ≠ 0
  exact h2 (Classical.not_imp.1 h1).1

def ramp (k : ℕ) (s : ℝ) : ℝ := min 1 (max 0 ((k + 1) * |s| - 1))

/-- Approximations to the identity that vanish near `0`. -/
def shrink (k : ℕ) (t : ℝ) : ℝ := ∫ s in 0..t, ramp k s

theorem continuous_ramp (k : ℕ) : Continuous (ramp k) :=
  continuous_const.min (continuous_const.max ((continuous_const.mul continuous_abs).sub continuous_const))

theorem ramp_mem (k : ℕ) (s : ℝ) : 0 ≤ ramp k s ∧ ramp k s ≤ 1 :=
  ⟨le_min zero_le_one (le_max_left _ _), min_le_left _ _⟩

theorem norm_ramp (k : ℕ) (s : ℝ) : ‖ramp k s‖ ≤ 1 := (abs_of_nonneg (ramp_mem k s).1).trans_le (ramp_mem k s).2

theorem hasDerivAt_shrink (k : ℕ) (t : ℝ) : HasDerivAt (shrink k) (ramp k t) t :=
  ((continuous_ramp k).integral_hasStrictDerivAt 0 t).hasDerivAt

theorem contDiff_shrink (k : ℕ) : ContDiff ℝ 1 (shrink k) :=
  contDiff_one_iff_deriv.2 ⟨fun t => (hasDerivAt_shrink k t).differentiableAt,
    (continuous_ramp k).congr fun t => (hasDerivAt_shrink k t).deriv.symm⟩

theorem shrink_eq_zero {k : ℕ} {t : ℝ} (h : |t| < 1 / (k + 1)) : shrink k t = 0 := by
  refine (intervalIntegral.integral_congr fun s hs => ?_).trans intervalIntegral.integral_zero
  --> s : ℝ;  hs : s ∈ Set.uIcc 0 t  ⊢ ramp k s = 0
  have := Set.abs_sub_left_of_mem_uIcc hs
  --> this : |s - 0| ≤ |t - 0|
  rw [sub_zero, sub_zero] at this
  --> this : |s| ≤ |t|
  rw [ramp, max_eq_left (sub_neg.2 ((lt_div_iff₀' k.cast_add_one_pos).1 (this.trans_lt h))).le,
    min_eq_right zero_le_one]

theorem norm_shrink (k : ℕ) (t : ℝ) : ‖shrink k t‖ ≤ ‖t‖ :=
  (intervalIntegral.norm_integral_le_of_norm_le_const fun s _ => norm_ramp k s).trans_eq (by simp)

theorem shrink_mul_le (k : ℕ) (t : ℝ) : shrink k t * shrink k t ≤ shrink k t * t := by
  have m := monotone_of_hasDerivAt_nonneg (hasDerivAt_shrink k) fun s => (ramp_mem k s).1
  --> m : Monotone (shrink k)
  have z : shrink k 0 = 0 := intervalIntegral.integral_same
  have : 0 ≤ shrink k t * t := (le_total 0 t).elim (fun h => mul_nonneg (z.ge.trans (m h)) h)
    fun h => mul_nonneg_of_nonpos_of_nonpos ((m h).trans z.le) h
  rw [← abs_of_nonneg this, abs_mul, ← abs_mul_abs_self]
  --> ⊢ |shrink k t| * |shrink k t| ≤ |shrink k t| * |t|
  exact mul_le_mul_of_nonneg_left (norm_shrink k t) (abs_nonneg _)

theorem tendsto_ramp {s : ℝ} (h : s ≠ 0) : Tendsto (ramp · s) atTop (𝓝 1) :=
  tendsto_nhds_of_eventually_eq <|
    ((tendsto_natCast_atTop_atTop.atTop_mul_const (abs_pos.2 h)).eventually_ge_atTop 2).mono fun k hk =>
      min_eq_left (le_max_of_le_right (by linarith [abs_nonneg s]))

theorem tendsto_shrink (t : ℝ) : Tendsto (shrink · t) atTop (𝓝 t) := by
  have := intervalIntegral.tendsto_integral_filter_of_dominated_convergence (a := 0) (b := t) (fun _ => 1)
    (.of_forall fun k => (continuous_ramp k).aestronglyMeasurable)
    (.of_forall fun k => .of_forall fun s _ => norm_ramp k s) intervalIntegrable_const
    ((volume.ae_ne 0).mono fun s hs _ => tendsto_ramp hs)
  --> this : Tendsto (fun n => ∫ (x : ℝ) in 0..t, ramp n x) atTop (𝓝 (∫ (x : ℝ) in 0..t, 1))
  rwa [integral_one, sub_zero] at this

/-- Test functions that approximate a trial function. -/
def cut (k : ℕ) (ψ : (Fin n → ℝ) → ℝ) : (Fin n → ℝ) → ℝ := (chamber n).indicator (shrink k ∘ ψ)

theorem cut_inside (k : ℕ) {x : Fin n → ℝ} (hx : x ∈ chamber n) : cut k ψ =ᶠ[𝓝 x] shrink k ∘ ψ :=
  Set.eqOn_indicator.eventuallyEq_of_mem ((isOpen_chamber n).mem_nhds hx)

theorem integral_cut (k : ℕ) (F : ℝ → (Fin n → ℝ) → ℝ) (hF : ∀ x, F 0 x = 0) :
    ∫ x, F (cut k ψ x) x = ∫ x in chamber n, F (shrink k (ψ x)) x := by
  rw [← integral_indicator (measurableSet_chamber n)]
  --> ⊢ ∫ (x : Fin n → ℝ), F (cut k ψ x) x = ∫ (x : Fin n → ℝ), (chamber n).indicator (fun x => F (shrink k (ψ x)) x) x ∂volume
  refine congrArg _ (funext fun x => ?_)
  --> x : Fin n → ℝ  ⊢ F (cut k ψ x) x = (chamber n).indicator (fun x => F (shrink k (ψ x)) x) x
  by_cases hx : x ∈ chamber n <;> simp [cut, hx, hF]

theorem Test.setIntegral_mul (h : Test φ) (g : (Fin n → ℝ) → ℝ) :
    ∫ x in chamber n, φ x * g x = ∫ x, φ x * g x :=
  setIntegral_eq_integral_of_forall_compl_eq_zero fun x hx =>
    mul_eq_zero_of_left (Not.imp_symm (h.ordered x) hx) _

theorem Test.memLp (h : Test φ) : MemLp φ 2 (volume.restrict (chamber n)) :=
  (h.smooth.continuous.memLp_of_hasCompactSupport h.compact).restrict _

theorem integral_sub_sq {α : Type*} [MeasurableSpace α] {μ : Measure α} {f g : α → ℝ}
    (hf : MemLp f 2 μ) (hg : MemLp g 2 μ) (b : ℝ) : ∫ x, (f x - b * g x) ^ 2 ∂μ =
      ∫ x, f x ^ 2 ∂μ - 2 * b * ∫ x, g x * f x ∂μ + b ^ 2 * ∫ x, g x ^ 2 ∂μ := by
  have i : Integrable (fun x => 2 * b * (g x * f x)) μ := (hg.integrable_mul hf).const_mul _
  rw [integral_lin (hf.integrable_sq.sub i) hg.integrable_sq 1 (b ^ 2) fun x => by rw [Pi.sub_apply]; /-> x : α  ⊢ (f x - b * g x) ^ 2 = 1 * (f x ^ 2 - 2 * b * (g x * f x)) + b ^ 2 * g x ^ 2 -/ ring,
    one_mul, integral_sub' hf.integrable_sq i, integral_const_mul]

namespace Trial
variable (h : Trial ψ)
include h

theorem c1 : ContDiff ℝ 1 ψ := h.smooth.of_le one_le_two

theorem cut_outside (k : ℕ) {x : Fin n → ℝ} (hx : x ∉ chamber n) : cut k ψ =ᶠ[𝓝 x] fun _ => 0 := by
  by_cases hm : Monotone x
  --> hm : Monotone x
  · have : |ψ x| < 1 / (k + 1) := by
      rw [Not.imp_symm (h.boundary x hm) hx, abs_zero]
      --> ⊢ 0 < 1 / (↑k + 1)
      exact Nat.one_div_pos_of_nat
    exact ((h.smooth.continuous.abs.tendsto x).eventually_lt_const this).mono fun y hy =>
      Set.indicator_apply_eq_zero.2 fun _ => shrink_eq_zero hy
  --> hm : ¬Monotone x
  · exact (isClosed_monotone.isOpen_compl.eventually_mem hm).mono fun y hy =>
      Set.indicator_of_notMem (s := chamber n) (mt StrictMono.monotone hy) _

theorem test_cut (k : ℕ) : Test (cut k ψ) where
  smooth := contDiff_iff_contDiffAt.2 fun x => by
    --> ⊢ ContDiffAt ℝ 1 (cut k ψ) x
    by_cases hx : x ∈ chamber n
    --> hx : x ∈ chamber n
    · exact ((contDiff_shrink k).comp h.c1).contDiffAt.congr_of_eventuallyEq (cut_inside k hx)
    --> hx : x ∉ chamber n
    · exact contDiffAt_const.congr_of_eventuallyEq (h.cut_outside k hx)
  compact := by
    --> ⊢ HasCompactSupport (cut k ψ)
    obtain ⟨R, hR⟩ := h.decay (1 / (k + 1)) Nat.one_div_pos_of_nat
    --> R : ℝ;  hR : ∀ (x : Fin n → ℝ), StrictMono x → 1 / (↑k + 1) ≤ |ψ x| → ‖x‖ ≤ R
    exact .intro (isCompact_closedBall 0 R) fun x hx => Set.indicator_apply_eq_zero.2 fun hm =>
      shrink_eq_zero (not_le.1 fun hl => hx (mem_closedBall_zero_iff.2 (hR x hm hl)))
  ordered _ := Set.mem_of_indicator_ne_zero

theorem pd_inside (k : ℕ) (j : Fin n) {x : Fin n → ℝ} (hx : x ∈ chamber n) :
    pd j (cut k ψ) x = ramp k (ψ x) * pd j ψ x := by
  rw [pd, (cut_inside k hx).fderiv_eq,
    ((hasDerivAt_shrink k _).comp_hasFDerivAt x (h.c1.differentiable one_ne_zero x).hasFDerivAt).fderiv]
  --> ⊢ (ramp k (ψ x) • fderiv ℝ ψ x) (Pi.single j 1) = ramp k (ψ x) * pd j ψ x
  rfl

theorem dens_outside (k : ℕ) (j : Fin n) {x : Fin n → ℝ} (hx : x ∉ chamber n) :
    dens j φ (cut k ψ) x = 0 := by
  simp [dens, pd, (h.cut_outside k hx).fderiv_eq, (h.cut_outside k hx).self_of_nhds]

theorem energy_cut (k : ℕ) : energy n (cut k ψ) ≤ ∫ x, cut k ψ x * ham ψ x := by
  have t := h.test_cut k
  --> t : Test (cut k ψ)
  rw [energy_eq, ← t.form_eq h.smooth]
  --> ⊢ form (cut k ψ) (cut k ψ) ≤ form (cut k ψ) ψ
  refine Finset.sum_le_sum fun j _ =>
    integral_mono (t.integrable_dens t.smooth j) (t.integrable_dens h.c1 j) fun x => ?_
  --> j : Fin n;  x✝ : j ∈ Finset.univ;  x : Fin n → ℝ
  --> ⊢ dens j (cut k ψ) (cut k ψ) x ≤ dens j (cut k ψ) ψ x
  by_cases hx : x ∈ chamber n
  --> hx : x ∈ chamber n
  · simp only [dens, h.pd_inside k j hx, (cut_inside k hx).self_of_nhds, Function.comp_apply]
    --> ⊢ ramp k (ψ x) * pd j ψ x * (ramp k (ψ x) * pd j ψ x) + shrink k (ψ x) * (disp x j ^ 2 * shrink k (ψ x)) ≤ ramp k (ψ x) * pd j ψ x * pd j ψ x + shrink k (ψ x) * (disp x j ^ 2 * ψ x)
    have ⟨h0, h1⟩ := ramp_mem k (ψ x)
    --> h0 : 0 ≤ ramp k (ψ x);  h1 : ramp k (ψ x) ≤ 1
    linarith [mul_le_mul_of_nonneg_left (shrink_mul_le k (ψ x)) (sq_nonneg (disp x j)),
      mul_le_mul_of_nonneg_left h1 (mul_nonneg h0 (sq_nonneg (pd j ψ x)))]
  --> hx : x ∉ chamber n
  · have := h.dens_outside (φ := ψ) k j hx
    --> this : dens j ψ (cut k ψ) x = 0
    rw [h.dens_outside k j hx]
    --> ⊢ 0 ≤ dens j (cut k ψ) ψ x
    unfold dens at *
    --> this : pd j ψ x * pd j (cut k ψ) x + ψ x * (disp x j ^ 2 * cut k ψ x) = 0
    --> ⊢ 0 ≤ pd j (cut k ψ) x * pd j ψ x + cut k ψ x * (disp x j ^ 2 * ψ x)
    linarith

theorem tendsto_mul {g : (Fin n → ℝ) → ℝ} (hg : MemLp g 2 (volume.restrict (chamber n))) :
    Tendsto (fun k => ∫ x, cut k ψ x * g x) atTop (𝓝 (∫ x in chamber n, ψ x * g x)) := by
  simp only [integral_cut _ (fun t x => t * g x) fun _ => zero_mul _]
  --> ⊢ Tendsto (fun k => ∫ (x : Fin n → ℝ) in chamber n, shrink k (ψ x) * g x) atTop …
  exact tendsto_integral_of_dominated_convergence _
    (fun k => ((contDiff_shrink k).comp h.c1).continuous.aestronglyMeasurable.mul hg.1)
    (h.memLp.norm.integrable_mul hg.norm) (fun k => .of_forall fun x => norm_mul_le_of_le (norm_shrink k _) le_rfl)
    (.of_forall fun x => (tendsto_shrink _).mul_const _)

theorem tendsto_sq : Tendsto (fun k => ∫ x, cut k ψ x ^ 2) atTop (𝓝 (∫ x in chamber n, ψ x ^ 2)) := by
  simp only [sq, integral_cut _ (fun t _ => t * t) fun _ => zero_mul _]
  --> ⊢ Tendsto (fun k => ∫ (x : Fin n → ℝ) in chamber n, shrink k (ψ x) * shrink k (ψ x)) atTop (𝓝 (∫ (x : Fin n → ℝ) in chamber n, ψ x * ψ x))
  have m (k) := ((contDiff_shrink k).comp h.c1).continuous
  --> m : ∀ (k : ℕ), Continuous (shrink k ∘ ψ)
  exact tendsto_integral_of_dominated_convergence _ (fun k => ((m k).mul (m k)).aestronglyMeasurable)
    (h.memLp.norm.integrable_mul h.memLp.norm)
    (fun k => .of_forall fun x => norm_mul_le_of_le (norm_shrink k _) (norm_shrink k _))
    (.of_forall fun x => (tendsto_shrink _).mul (tendsto_shrink _))

theorem tendsto_form (t : Test φ) : Tendsto (fun k => form φ (cut k ψ)) atTop (𝓝 (form φ ψ)) := by
  refine tendsto_finsetSum _ fun j _ => tendsto_integral_of_dominated_convergence
    (fun x => ‖pd j φ x * pd j ψ x‖ + ‖φ x * (disp x j ^ 2 * ψ x)‖)
    (fun k => (t.integrable_dens (h.test_cut k).smooth j).1)
    ((t.integrable_pd_mul j (continuous_pd h.c1 j)).norm.add
      (t.integrable_mul (((continuous_disp j).pow 2).mul h.c1.continuous)).norm)
    (fun k => .of_forall fun x => ?_) ?_
  --> j : Fin n;  x✝ : j ∈ Finset.univ;  k : ℕ;  x : Fin n → ℝ
  --> ⊢ ‖dens j φ (cut k ψ) x‖ ≤ ‖pd j φ x * pd j ψ x‖ + ‖φ x * (disp x j ^ 2 * ψ x)‖
  · by_cases hx : x ∈ chamber n
    --> hx : x ∈ chamber n
    · simp only [dens, h.pd_inside k j hx, (cut_inside k hx).self_of_nhds, norm_mul]
      --> ⊢ ‖pd j φ x * (ramp k (ψ x) * pd j ψ x) + φ x * (disp x j ^ 2 * (shrink k ∘ ψ) x)‖ ≤ ‖pd j φ x‖ * ‖pd j ψ x‖ + ‖φ x‖ * (‖disp x j ^ 2‖ * ‖ψ x‖)
      exact norm_add_le_of_le
        (norm_mul_le_of_le le_rfl ((norm_mul_le_of_le (norm_ramp _ _) le_rfl).trans_eq (one_mul _)))
        (norm_mul_le_of_le le_rfl (norm_mul_le_of_le le_rfl (norm_shrink _ _)))
    --> hx : x ∉ chamber n
    · rw [h.dens_outside k j hx, norm_zero]
      --> ⊢ 0 ≤ ‖pd j φ x * pd j ψ x‖ + ‖φ x * (disp x j ^ 2 * ψ x)‖
      exact add_nonneg (norm_nonneg _) (norm_nonneg _)
  --> j : Fin n;  x✝ : j ∈ Finset.univ
  --> ⊢ ∀ᵐ (a : Fin n → ℝ), Tendsto (fun n_1 => dens j φ (cut n_1 ψ) a) atTop (𝓝 (dens j φ ψ a))
  · filter_upwards [ae_pd_eq_zero t.smooth j, ae_pd_eq_zero h.c1 j] with x h1 h2
    --> x : Fin n → ℝ;  h1 : φ x = 0 → pd j φ x = 0;  h2 : ψ x = 0 → pd j ψ x = 0
    --> ⊢ Tendsto (fun n_1 => dens j φ (cut n_1 ψ) x) atTop (𝓝 (dens j φ ψ x))
    by_cases hx : x ∈ chamber n
    --> hx : x ∈ chamber n
    · simp only [dens, h.pd_inside _ j hx, (cut_inside _ hx).self_of_nhds]
      --> ⊢ Tendsto (fun n_1 => pd j φ x * (ramp n_1 (ψ x) * pd j ψ x) + φ x * (disp x j ^ 2 * (shrink n_1 ∘ ψ) x)) atTop (𝓝 (pd j φ x * pd j ψ x + φ x * (disp x j ^ 2 * ψ x)))
      refine .add (.const_mul _ ?_) (.const_mul _ (.const_mul _ (tendsto_shrink _)))
      --> ⊢ Tendsto (fun n_1 => ramp n_1 (ψ x) * pd j ψ x) atTop (𝓝 (pd j ψ x))
      by_cases h0 : ψ x = 0
      --> h0 : ψ x = 0
      · simpa only [h2 h0, mul_zero] using tendsto_const_nhds
      --> h0 : ¬ψ x = 0
      · simpa only [one_mul] using (tendsto_ramp h0).mul_const (pd j ψ x)
    --> hx : x ∉ chamber n
    · have h0 := Not.imp_symm (t.ordered x) hx
      --> h0 : φ x = 0
      simp only [h.dens_outside _ j hx]
      --> ⊢ Tendsto (fun n => 0) atTop (𝓝 (dens j φ ψ x))
      simpa only [dens, h0, h1 h0, zero_mul, add_zero] using tendsto_const_nhds

/-- The Rayleigh–Ritz inequality. -/
theorem ritz : groundEnergy n * ∫ x in chamber n, ψ x ^ 2 ≤ ∫ x in chamber n, ψ x * ham ψ x :=
  le_of_tendsto_of_tendsto' (h.tendsto_sq.const_mul _) (h.tendsto_mul h.memLp_ham) fun k =>
    (h.test_cut k).variational.trans (h.energy_cut k)

/-- Temple's inequality, `0 ≤ (H - E) (H - E - γ)`. -/
theorem temple {γ : ℝ} (hγ : GapBound γ) (h0 : 0 ≤ γ) :
    (2 * groundEnergy n + γ) * (∫ x in chamber n, ψ x * ham ψ x) ≤
      (∫ x in chamber n, ham ψ x ^ 2) + (groundEnergy n ^ 2 + γ * groundEnergy n) * ∫ x in chamber n, ψ x ^ 2 := by
  refine closure_minimal (t := {e | _ ≤ _ + (groundEnergy n ^ 2 + γ * e) * _}) ?_
    (isClosed_le continuous_const (continuous_const.add
      ((continuous_const.add (continuous_const.mul continuous_id)).mul continuous_const)))
    (csInf_mem_closure (Set.Nonempty.image _ (exists_admissible n))
      ⟨n, Set.forall_mem_image.2 fun _ => le_energy⟩)
  --> ⊢ energy n '' {ψ | Admissible n ψ} ⊆ {e | … ≤ … + (groundEnergy n ^ 2 + γ * e) * …}
  rintro _ ⟨φ, hφ, rfl⟩
  --> φ : (Fin n → ℝ) → ℝ;  hφ : φ ∈ {ψ | Admissible n ψ}  ⊢ energy n φ ∈ …
  have t := test_of_admissible hφ
  --> t : Test φ
  have ht := h.tendsto_mul t.memLp
  --> ht : Tendsto (fun k => ∫ (x : Fin n → ℝ), cut k ψ x * φ x) atTop (𝓝 (∫ (x : Fin n → ℝ) in chamber n, ψ x * φ x))
  simp only [mul_comm _ (φ _), t.setIntegral_mul] at ht
  --> ht : Tendsto (fun k => ∫ (x : Fin n → ℝ), φ x * cut k ψ x) atTop (𝓝 (∫ (x : Fin n → ℝ), φ x * ψ x))
  have h1 := le_of_tendsto_of_tendsto' ((((h.tendsto_sq.sub (ht.pow 2)).const_mul _).add
    ((ht.const_mul 2).mul (h.tendsto_form t))).sub (h.tendsto_sq.const_mul _)) (h.tendsto_mul h.memLp_ham)
    fun k => ((h.test_cut k).gap hγ hφ).trans (h.energy_cut k)
  --> h1 : (2 * groundEnergy n + γ) * ((∫ (x : Fin n → ℝ) in chamber n, ψ x ^ 2) - (∫ (x : Fin n → ℝ), φ x * ψ x) ^ 2) + (2 * ∫ (x : Fin n → ℝ), φ x * ψ x) * form φ ψ - energy n φ * ∫ (x : Fin n → ℝ) in chamber n, ψ x ^ 2 ≤ ∫ (x : Fin n → ℝ) in chamber n, ψ x * ham ψ x
  have h2 := (integral_nonneg fun _ => sq_nonneg _).trans_eq (integral_sub_sq
    (h.memLp_ham.sub (h.memLp.const_mul (groundEnergy n + γ))) t.memLp (-γ * ∫ x, φ x * ψ x))
  --> h2 : 0 ≤ ((∫ (x : Fin n → ℝ) in chamber n, (ham ψ - fun x => (groundEnergy n + γ) * ψ x) x ^ 2) - 2 * (-γ * ∫ (x : Fin n → ℝ), φ x * ψ x) * ∫ (x : Fin n → ℝ) in chamber n, φ x * (ham ψ - fun x => (groundEnergy n + γ) * ψ x) x) + (-γ * ∫ (x : Fin n → ℝ), φ x * ψ x) ^ 2 * ∫ (x : Fin n → ℝ) in chamber n, φ x ^ 2
  have h3 : ∫ x in chamber n, φ x * (ham ψ x - (groundEnergy n + γ) * ψ x) = _ :=
    integral_lin (t.memLp.integrable_mul h.memLp_ham) (t.memLp.integrable_mul h.memLp) 1
      (-(groundEnergy n + γ)) fun x => by simp only [Pi.mul_apply]; /-> x : Fin n → ℝ  ⊢ φ x * (ham ψ x - (groundEnergy n + γ) * ψ x) = 1 * (φ x * ham ψ x) + -(groundEnergy n + γ) * (φ x * ψ x) -/ ring
  --> h3 : ∫ (x : Fin n → ℝ) in chamber n, φ x * (ham ψ x - (groundEnergy n + γ) * ψ x) = (1 * ∫ (x : Fin n → ℝ) in chamber n, (φ * ham ψ) x) + -(groundEnergy n + γ) * ∫ (x : Fin n → ℝ) in chamber n, (φ * ψ) x
  have h4 : ∫ x in chamber n, φ x ^ 2 = 1 := by simpa only [sq, t.setIntegral_mul] using hφ.normalised
  simp only [Pi.sub_apply, integral_sub_sq h.memLp_ham h.memLp, h3, h4] at h2
  --> h2 : 0 ≤ (((∫ (x : Fin n → ℝ) in chamber n, ham ψ x ^ 2) - 2 * (groundEnergy n + γ) * ∫ (x : Fin n → ℝ) in chamber n, ψ x * ham ψ x) + (groundEnergy n + γ) ^ 2 * ∫ (x : Fin n → ℝ) in chamber n, ψ x ^ 2) - … * ((1 * ∫ (x : Fin n → ℝ) in chamber n, (φ * ham ψ) x) + -(groundEnergy n + γ) * ∫ (x : Fin n → ℝ) in chamber n, (φ * ψ) x) + … * 1
  simp only [Pi.mul_apply, t.setIntegral_mul] at h2
  --> h2 : 0 ≤ … - … * ((1 * ∫ (x : Fin n → ℝ), φ x * ham ψ x) + -(groundEnergy n + γ) * ∫ (x : Fin n → ℝ), φ x * ψ x) + …
  rw [t.form_eq h.smooth] at h1
  --> h1 : (… + (2 * ∫ (x : Fin n → ℝ), φ x * ψ x) * ∫ (x : Fin n → ℝ), φ x * ham ψ x) - … ≤ …
  change (_ : ℝ) ≤ _
  --> ⊢ … ≤ … + (groundEnergy n ^ 2 + γ * energy n φ) * …
  linarith [mul_le_mul_of_nonneg_left h1 h0]

end Trial

end

end W.Crit
end

section -- W.Spec.Defs
/-! Transfer operators, and the hypotheses of `W.Spec.upper` and `lower`. See doc/spec.md. -/

namespace W.Spec
open MeasureTheory Matrix Set

noncomputable section

variable {χ : ℕ}

abbrev Mat (χ : ℕ) := Matrix (Fin χ) (Fin χ) ℝ

/-- A matrix function of a displacement `u`, or of a gap `g`. -/
abbrev Fn (χ : ℕ) := ℝ → Mat χ

/-- A matrix function of a displacement `u` and the next gap `g`. -/
abbrev Fn2 (χ : ℕ) := ℝ → ℝ → Mat χ

def tp (y : Fn χ) : Fn χ := fun u => (y u)ᵀ

def lm (A : Mat χ) (y : Fn χ) : Fn χ := fun u => A * y u

def rm (y : Fn χ) (A : Mat χ) : Fn χ := fun u => y u * A

def act (B y : Fn χ) : Fn2 χ := fun u g => B g * y u

def theta (u : ℝ) : ℝ := Real.exp (-u ^ 2 / 2)

/-- The maximum over `u` of `theta u * theta (u + 9 / 5 - g)`. -/
def wg (g : ℝ) : ℝ := Real.exp (-(g - 9 / 5) ^ 2 / 4)

def fro (A B : Mat χ) : ℝ := trace (Aᵀ * B)

def dot (x y : Fn χ) : ℝ := ∫ u, fro (x u) (y u)

def sqn (y : Fn χ) : ℝ := dot y y

def nrm (y : Fn χ) : ℝ := √(sqn y)

def pair (x y : Fn χ) : ℝ := dot x fun u => y (-u)

def opSq (B : Fn χ) : ℝ := ∫ g in Ioi 0, wg g * fro (B g) (B g)

def opGram (B : Fn χ) : Mat χ := of fun i j => ∫ g in Ioi 0, wg g * ((B g)ᵀ * B g) i j

/-- It bounds the squared norm of `act B`, and is far less than `opSq B`. -/
def gain (B : Fn χ) : ℝ := √(fro (opGram B) (opGram B))

def hop (f : ℝ → ℝ → ℝ) (u : ℝ) : ℝ := theta u * ∫ g in Ioi 0, theta (u + 9 / 5 - g) * f (u + 9 / 5 - g) g

def nrm2 (F : Fn2 χ) : ℝ := √(∫ u, hop (fun v g => fro (F v g) (F v g)) u)

def close (F : Fn2 χ) (C : Fn χ) : Fn χ := fun u => of fun i j => hop (fun v g => (F v g * C g) i j) u

/-- The one-site map from inputs to outputs, with `B` in the bra and `C` in the ket. -/
def O (B C y : Fn χ) : Fn χ := close (act (tp B) y) C

/-- The inner product of `act B x` and `act C y`. -/
def wDot (B x C y : Fn χ) : ℝ := dot x fun u => O B C 1 (-u) * y u

def wSq (B x : Fn χ) : ℝ := wDot B x B x

/-- The squared norm of `2 • act B x + act C y`. -/
def wSq2 (B x C y : Fn χ) : ℝ := 4 * wSq B x + 4 * wDot B x C y + wSq C y

/-- The class of environments. -/
structure Env (y : Fn χ) : Prop where
  cont : Continuous y
  le : ∃ C, ∀ u i j, |y u i j| ≤ C * theta u

structure Env2 (F : Fn2 χ) : Prop where
  cont : Continuous fun p : ℝ × ℝ => F p.1 p.2
  le : ∃ C, ∀ u, ∀ g > 0, ∀ i j, |F u g i j| ≤ C

/-- The class of functions of a gap. -/
structure Site (B : Fn χ) : Prop where
  cont : Continuous B
  far : ∀ᶠ g in Filter.atTop, B g = 0

/-- The trial state and the witnesses. `Mh` is `(h - E) M`. `Λ` weights state 0, and `L` and `L' ≈ L⁻¹` are graded. -/
structure State (χ : ℕ) where
  (E : ℝ) (S W Z Λ L L' : Mat χ) (M M' Mh ρ ν π : Fn χ)

/-- The constants of `Eigen`; the bounds in `Bounds`; the weights in `total`; auxiliary numbers. -/
structure Consts where
  (Cl Ct Cy Cb Ca Ce C P C' θ : ℝ)
  (d y z dν dπ p M N B l l' : ℝ)
  (t w₀ w₁ w₂ w₃ w₄ w₅ w₆ w₇ w₈ : ℝ)
  (δ ε κ η ω : ℝ)

/-- Bounds on a Schatten 4-norm and the operator norm of `x`, which are better if `nrm x'` is large. -/
structure Flat (x x' : Fn χ) (d z Ct y Cy : ℝ) : Prop where
  le : nrm x' ≤ d
  gram : 0 ≤ z - Ct * nrm x' ∧ ∀ A, dot x (rm x A) ≤ √(fro A A) * (z - Ct * nrm x') ^ 2
  sup : ∀ u A, |fro A (x u * A)| ≤ (y - Cy * nrm x') * fro A A

/-- If `State.total k sign q ≤ 0`, then `sign * (value - (1 + E)) ≤ q'`. `q` and `q'` may be negative. -/
structure Consts.OK (k : Consts) (χ : ℕ) (q q' : ℝ) : Prop where
  one : 0 ≤ k.Ca ∧ 1 ≤ k.Ce ∧ 1 ≤ k.C ∧ 1 ≤ k.P ∧ 1 ≤ k.C' ∧ 1 ≤ k.N ∧ k.N ≤ k.B
  range : 1 / 2 ≤ k.θ ∧ k.θ ≤ 0.99 ∧ 0 < k.ε ∧ k.ε ≤ 0.00001 ∧ 0 ≤ k.t ∧ k.t ≤ 1 / 3
  nonneg : 0 ≤ k.Cl ∧ 0 ≤ k.Ct ∧ 0 ≤ k.Cb ∧ 0 ≤ k.d ∧ 0 ≤ k.dν ∧ 0 ≤ k.dπ ∧ 0 ≤ k.p ∧ 0 ≤ k.M ∧ 0 ≤ k.l ∧ 0 ≤ k.l'
  pos : 0 < k.w₁ ∧ k.t * k.z ^ 2 < k.w₂ ∧ k.w₆ ^ 2 / (4 * k.w₇) < k.w₃ ∧ 0 < k.w₅ ∧ 0 < k.κ ∧ 0 < k.η ∧ 0 < k.ω
  δ : k.M * (k.dπ + k.d * (1 + 2 * k.Cl * k.p)) + k.N * (2 * k.dν + (1 + k.Ct) * k.d + 2 * k.N * (k.Cb * k.d)) ≤ k.δ
  small : 200 * k.Ca * (k.C * k.δ + 5 * (k.Ca * k.l * k.l' + (1 + k.Ca * k.M * k.p) * (k.Ce * (k.M * k.d)))) ≤ k.ε
  near : 1000 * (k.Cl * k.d) ≤ k.ε
  w₀ : k.Ce ^ 2 / k.κ ≤ k.w₀
  w₄ : (1.001 * (1 + k.t) * k.Cl * k.l) ^ 2 / k.ω ≤ k.w₄
  w₆ : 2 * k.w₇ * k.y ≤ k.w₆
  w₇ : k.t * (4.000001 + 13 * k.ε) + 4.01 * k.η ≤ k.w₇
  w₈ : 0.26 * (k.Cl * k.P) ^ 2 / k.η + 1.01 * k.ω + k.t * (k.Cb ^ 2 / k.w₅) ≤ k.w₈
  far : (k.κ + 2 * k.t * k.C) * (1 / k.w₁ + k.z ^ 2 / (k.w₂ - k.t * k.z ^ 2) +
    (2 * (k.Cb * k.d)) ^ 2 / (k.w₃ - k.w₆ ^ 2 / (4 * k.w₇)) + (2 * k.Cl * k.M * k.p) ^ 2 / (k.ω * 0.01)) ≤ 1
  q : letI tiny := 10 ^ 7 * q ^ 2 + 10 ^ 10 * χ ^ 4 * k.C' ^ 3 * k.N ^ 6 * k.B ^ 2 * k.θ ^ 2040
    (1 + 4 * k.ε) * q + tiny ≤ q' ∧ (1 - 4 * k.ε) * q + tiny ≤ q'

namespace State

variable (s : State χ)

structure Valid : Prop where
  S : s.Sᵀ = s.S
  Z : s.Zᵀ = -s.Z
  symm : tp s.M = s.M
  zero : s.M 0 = 0
  d1 : ∀ g i j, HasDerivAt (s.M · i j) (s.M' g i j) g
  d2 : ∀ g i j, HasDerivAt (s.M' · i j) ((g - 9 / 5) * s.M' g i j - (s.Mh g i j + s.E * s.M g i j) / 2) g
  M : Site s.M
  M' : Site s.M'
  Mh : Site s.Mh
  ρ : Env s.ρ
  ν : Env s.ν
  π : Env s.π
  ρ_symm : tp s.ρ = s.ρ

/-- From outputs to inputs. -/
def inp (y : Fn χ) : Fn χ := fun u => s.S * y u * s.S

def T (y : Fn χ) : Fn χ := s.inp (O s.M s.M y)

def Y : Mat χ := s.Z - s.W * s.S * s.Wᵀ

def N : Fn χ := fun g => s.M' g - s.M g * s.S * s.W

/-- The one-site residual `r1`. -/
def R : Fn χ := fun g =>
  s.Y * s.S * s.M g + s.M g * s.S * s.Yᵀ + 2 • (s.W * s.S * s.M' g + s.M' g * s.S * s.Wᵀ) + s.Mh g

def K' (B : Fn χ) : Fn χ := 2 • O B (tp s.N) s.ν + O B s.M s.π

/-- The environment with the residual in the ket, and `B` as the last site of the bra. -/
def K (B : Fn χ) : Fn χ := O B s.R s.ρ + s.K' B

def o : Fn χ := O s.M s.M s.ρ

def μ : Fn χ := O s.N s.N s.ρ

/-- The environment with the residual in both bra and ket. -/
def X : Fn χ := s.K s.R + tp (s.K' s.R)

def J : Fn χ := s.inp (tp (s.K s.M))

/-! In all three defects the second index is the plain one, so `Dν` and `Dπ` are transposed. -/

def D : Fn χ := s.inp s.o - s.ρ

def ΛD : Fn χ := lm s.Λ (lm s.Λ s.D)

def Dν : Fn χ := s.inp (O s.N s.M s.ρ) - tp s.ν

def Dπ : Fn χ := s.J - tp s.π

def mean : ℝ := pair s.Dπ s.o + pair s.D (s.K s.M) + 2 * pair (tp s.Dν) (O s.M s.N s.ρ)

/-- The variance is `off + 4 * pair μ (inp μ)`. -/
def off : ℝ := pair (s.ρ + 2 • s.D) s.X + 4 * pair (tp s.ν + 2 • s.Dν) (s.K s.N) + 2 * pair s.Dπ (s.K s.M)

def far : ℝ := wSq2 (lm s.Λ s.N) s.Dν (lm s.Λ s.M) s.Dπ

def near : ℝ := wSq2 (rm s.N s.S) (2 • s.K s.N) (rm s.M s.S) s.X

/-- The combination that both sides evaluate. `sign` is `1` for the upper bound and `-1` for the lower. -/
def common (k : Consts) (sign q : ℝ) : ℝ :=
  sign * s.mean + -q * pair s.ρ s.o + k.w₀ * wSq (lm s.Λ s.M) s.D + k.w₁ * s.far + k.w₂ * gain (lm s.Λ s.R) +
    k.w₃ * pair (O (lm s.Λ s.N) (lm s.Λ s.N) 1) (s.inp (O s.N s.N 1)) + k.w₆ * pair s.μ (s.inp (O s.N s.N 1)) +
    k.w₇ * pair s.μ (s.inp s.μ) + k.w₄ * sqn (lm s.L' (tp (lm s.S (s.K s.M)))) + k.w₈ * sqn s.ΛD

def total (k : Consts) (sign q : ℝ) : ℝ := s.common k sign q + k.t * (s.off + k.w₅ * s.near)

/-- Only the first needs to be sharp. -/
structure Bounds (k : Consts) : Prop where
  D : Flat s.D s.ΛD k.d k.z k.Ct k.y k.Cy
  Dν : sqn s.Dν ≤ k.dν ^ 2
  Dπ : sqn s.Dπ ≤ k.dπ ^ 2
  J : sqn s.J ≤ k.p ^ 2 ∧ sqn (lm s.L' (tp (lm s.S (s.K s.M)))) ≤ k.l' ^ 2
  L : s.Lᵀ * s.L' = 1 ∧ sqn (lm s.L (lm s.S s.o)) ≤ k.l ^ 2 ∧ sqn (lm s.L (lm s.S (s.K s.M))) ≤ k.l ^ 2
  Λ : opSq (lm s.Λ s.M) ≤ k.M ^ 2 ∧ opSq (lm s.Λ s.N) ≤ k.N ^ 2 ∧ opSq (lm s.Λ s.R) ≤ k.N ^ 2
  S : opSq (rm s.M s.S) ≤ k.N ^ 2 ∧ opSq (lm s.Λ (rm s.N s.S)) ≤ k.N ^ 2 ∧ opSq (rm (tp s.N) s.S) ≤ k.N ^ 2 ∧
    opSq (rm s.R s.S) ≤ k.B ^ 2

def wnrm (F : Fn2 χ) : ℝ := nrm2 fun u g => s.Λ * F u g

/-- The exact eigenvector `r`, with eigenvalue `a`. W.Ctr derives this from `Valid` and `Bounds`. -/
structure Eigen (k : Consts) (a : ℝ) (r : Fn χ) : Prop where
  Λ : IsUnit s.Λ ∧ s.Λᵀ = s.Λ ∧ ∀ A, fro A A ≤ fro (s.Λ * A) (s.Λ * A) ∧ fro (s.Λ * A) (s.Λ * A) ≤ 100 * fro A A
  size : ∀ g > 0, ∀ i j, wg g * (s.M g * s.S) i j ^ 4 ≤ k.C'
  env : Env r
  symm : tp r = r
  eq : s.T r = a • r
  pos : ∃ u i, 0 < r u i i
  P : nrm2 (act s.M r) ≤ k.P
  near : |a - 1| ≤ k.Cl * nrm s.ΛD
  Mz : nrm2 (act s.M (rm (r - s.ρ) s.Λ⁻¹)) ≤ k.Ce * s.wnrm (act s.M s.D)
  z : nrm (r - s.ρ - s.D) ≤ 2 * k.Ct * nrm s.ΛD ∧ nrm (a • r - s.ρ - s.D) ≤ k.Ct * nrm s.ΛD
  sup : ∀ u, (∀ A, 0 ≤ fro A (r u * A)) → ∀ A, fro A (((1 - k.ε) • r - s.ρ - s.D) u * A) ≤ k.Cy * nrm s.ΛD * fro A A
  Bz : letI F := act (lm s.S s.M) (r - s.ρ)
    nrm2 F ≤ k.Cb * nrm s.ΛD ∧ ∀ u, √(hop (fun v g => fro (F v g) (F v g)) u) ≤ k.Cb * k.d
  decay : ∀ x, Env x → ∃ c : ℝ, ∀ n : ℕ, nrm ((a⁻¹ • s.T)^[n] x - c • r) ≤ k.C' * k.θ ^ n * nrm x
  solve : ∀ F, Env2 F → ∃ (c : ℝ) (x : Fn χ), Env x ∧ a • x + c • r = s.inp (close (F + act s.M x) s.M) ∧
    |c| ≤ k.Ca * s.wnrm F ∧ nrm2 (fun u g => (F + act s.M x) u g * s.Λ⁻¹) ≤ k.C * s.wnrm F

end State

end

end W.Spec
end

section -- W.Gap.AD
/-! The Ahlswede–Daykin four functions theorem for Lebesgue measure on `Fin n → ℝ`. -/

namespace W.Gap
open MeasureTheory Function
open scoped ENNReal NNReal

variable {n : ℕ}

theorem ad_aux {a b c d : ℝ≥0∞} (hac : a ≤ c) (hbc : b ≤ c) (h : a * b ≤ c * d) :
    a + b ≤ c + d := by
  rcases eq_or_ne c ⊤ with rfl | hc
  --> hac : a ≤ ∞;  hbc : b ≤ ∞;  h : a * b ≤ ∞ * d  ⊢ a + b ≤ ∞ + d
  · simp
  --> hc : c ≠ ∞
  rcases eq_or_ne d ⊤ with rfl | hd
  --> h : a * b ≤ c * ∞  ⊢ a + b ≤ c + ∞
  · simp
  --> hd : d ≠ ∞
  lift a to ℝ≥0 using ne_top_of_le_ne_top hc hac
  --> a : ℝ≥0;  hac : ↑a ≤ c;  h : ↑a * b ≤ c * d  ⊢ ↑a + b ≤ c + d
  lift b to ℝ≥0 using ne_top_of_le_ne_top hc hbc
  --> b : ℝ≥0;  hbc : ↑b ≤ c;  h : ↑a * ↑b ≤ c * d  ⊢ ↑a + ↑b ≤ c + d
  lift c to ℝ≥0 using hc
  --> c : ℝ≥0;  hac : ↑a ≤ ↑c;  hbc : ↑b ≤ ↑c;  h : ↑a * ↑b ≤ ↑c * d  ⊢ ↑a + ↑b ≤ ↑c + d
  lift d to ℝ≥0 using hd
  --> d : ℝ≥0;  h : ↑a * ↑b ≤ ↑c * ↑d  ⊢ ↑a + ↑b ≤ ↑c + ↑d
  have hac' : (a : ℝ) ≤ c := by exact_mod_cast hac
  have hbc' : (b : ℝ) ≤ c := by exact_mod_cast hbc
  have h' : (a : ℝ) * b ≤ c * d := by exact_mod_cast h
  suffices (a : ℝ) + b ≤ c + d by exact_mod_cast this
  rcases c.coe_nonneg.eq_or_lt with h0 | h0
  --> h0 : 0 = ↑c
  · linarith [d.coe_nonneg]
  --> h0 : 0 < ↑c
  · refine le_of_mul_le_mul_left ?_ h0
    --> ⊢ ↑c * (↑a + ↑b) ≤ ↑c * (↑c + ↑d)
    linarith [mul_nonneg (sub_nonneg.2 hac') (sub_nonneg.2 hbc')]

theorem ad_line {f₁ f₂ f₃ f₄ : ℝ → ℝ≥0∞} (h₁ : Measurable f₁) (h₂ : Measurable f₂)
    (h₃ : Measurable f₃) (h₄ : Measurable f₄)
    (h : ∀ x y, f₁ x * f₂ y ≤ f₃ (x ⊓ y) * f₄ (x ⊔ y)) :
    (∫⁻ x, f₁ x) * (∫⁻ x, f₂ x) ≤ (∫⁻ x, f₃ x) * ∫⁻ x, f₄ x := by
  have e {f g : ℝ → ℝ≥0∞} (hf : Measurable f) (hg : Measurable g) :
      2 * ((∫⁻ x, f x) * ∫⁻ x, g x)
        = ∫⁻ p : ℝ × ℝ, f p.1 * g p.2 + g p.1 * f p.2 ∂(Measure.prod volume volume) := by
    rw [lintegral_add_left (by fun_prop), lintegral_prod_mul hf.aemeasurable hg.aemeasurable,
      lintegral_prod_mul hg.aemeasurable hf.aemeasurable]
    --> ⊢ … = (∫⁻ (x : ℝ), f x ∂volume) * ∫⁻ (y : ℝ), g y ∂volume + (∫⁻ (x : ℝ), g x ∂volume) * ∫⁻ (y : ℝ), f y ∂volume
    ring
  have key {x y : ℝ} (hxy : x ≤ y) : f₁ x * f₂ y + f₂ x * f₁ y ≤ f₃ x * f₄ y + f₄ x * f₃ y := by
    refine ad_aux (by simpa [hxy] using h x y) (by simpa [hxy, mul_comm] using h y x) ?_
    --> ⊢ f₁ x * f₂ y * (f₂ x * f₁ y) ≤ f₃ x * f₄ y * (f₄ x * f₃ y)
    have := mul_le_mul' (h x x) (h y y)
    --> this : f₁ x * f₂ x * (f₁ y * f₂ y) ≤ f₃ (min x x) * f₄ (max x x) * (f₃ (min y y) * f₄ (max y y))
    simp only [min_self, max_self] at this
    --> this : f₁ x * f₂ x * (f₁ y * f₂ y) ≤ f₃ x * f₄ x * (f₃ y * f₄ y)
    exact le_of_eq_of_le (by ring) (this.trans_eq (by ring))
  rw [← ENNReal.mul_le_mul_iff_right (a := 2) (by simp) (by simp), e h₁ h₂, e h₃ h₄]
  --> ⊢ ∫⁻ (p : ℝ × ℝ), f₁ p.1 * f₂ p.2 + f₂ p.1 * f₁ p.2 ∂volume.prod volume ≤ ∫⁻ (p : ℝ × ℝ), f₃ p.1 * f₄ p.2 + f₄ p.1 * f₃ p.2 ∂volume.prod volume
  refine lintegral_mono fun p => ?_
  --> p : ℝ × ℝ  ⊢ f₁ p.1 * f₂ p.2 + f₂ p.1 * f₁ p.2 ≤ f₃ p.1 * f₄ p.2 + f₄ p.1 * f₃ p.2
  rcases le_total p.1 p.2 with hp | hp
  --> hp : p.1 ≤ p.2
  · exact key hp
  --> hp : p.2 ≤ p.1
  · exact le_of_eq_of_le (by ring) ((key hp).trans_eq (by ring))

theorem ad_marginal {f₁ f₂ f₃ f₄ : (Fin n → ℝ) → ℝ≥0∞} (h₁ : Measurable f₁) (h₂ : Measurable f₂)
    (h₃ : Measurable f₃) (h₄ : Measurable f₄)
    (h : ∀ x y, f₁ x * f₂ y ≤ f₃ (x ⊓ y) * f₄ (x ⊔ y)) (s : Finset (Fin n)) : ∀ x y : Fin n → ℝ,
      lmarginal (fun _ => volume) s f₁ x * lmarginal (fun _ => volume) s f₂ y ≤
        lmarginal (fun _ => volume) s f₃ (x ⊓ y) * lmarginal (fun _ => volume) s f₄ (x ⊔ y) := by
  induction s using Finset.induction_on with
  --> ⊢ ∀ (x y : Fin n → ℝ), (∫⋯∫⁻_∅, f₁ ∂fun x => volume) x * (∫⋯∫⁻_∅, f₂ ∂fun x => volume) y ≤ (∫⋯∫⁻_∅, f₃ ∂fun x => volume) (x ⊓ y) * (∫⋯∫⁻_∅, f₄ ∂fun x => volume) (x ⊔ y)
  | empty => simpa only [lmarginal_empty] using h
  | insert i s hi ih =>
    --> i : Fin n;  hi : i ∉ s
    --> ih : ∀ (x y : Fin n → ℝ), (∫⋯∫⁻_s, f₁ ∂fun x => volume) x * (∫⋯∫⁻_s, f₂ ∂fun x => volume) y ≤ (∫⋯∫⁻_s, f₃ ∂fun x => volume) (x ⊓ y) * (∫⋯∫⁻_s, f₄ ∂fun x => volume) (x ⊔ y)
    --> ⊢ ∀ (x y : Fin n → ℝ), (∫⋯∫⁻_insert i s, f₁ ∂fun x => volume) x * (∫⋯∫⁻_insert i s, f₂ ∂fun x => volume) y ≤ (∫⋯∫⁻_insert i s, f₃ ∂fun x => volume) (x ⊓ y) * (∫⋯∫⁻_insert i s, f₄ ∂fun x => volume) (x ⊔ y)
    intro x y
    --> x y : Fin n → ℝ
    rw [lmarginal_insert _ h₁ hi, lmarginal_insert _ h₂ hi, lmarginal_insert _ h₃ hi,
      lmarginal_insert _ h₄ hi]
    --> ⊢ (∫⁻ (xᵢ : ℝ), (∫⋯∫⁻_s, f₁ ∂fun x => volume) (update x i xᵢ) ∂volume) * ∫⁻ (xᵢ : ℝ), (∫⋯∫⁻_s, f₂ ∂fun x => volume) (update y i xᵢ) ∂volume ≤ (∫⁻ (xᵢ : ℝ), (∫⋯∫⁻_s, f₃ ∂fun x => volume) (update (x ⊓ y) i xᵢ) ∂volume) * ∫⁻ (xᵢ : ℝ), (∫⋯∫⁻_s, f₄ ∂fun x => volume) (update (x ⊔ y) i xᵢ) ∂volume
    refine ad_line ((h₁.lmarginal _).comp (measurable_update _))
      ((h₂.lmarginal _).comp (measurable_update _)) ((h₃.lmarginal _).comp (measurable_update _))
      ((h₄.lmarginal _).comp (measurable_update _)) fun a b => ?_
    --> a b : ℝ
    --> ⊢ (∫⋯∫⁻_s, f₁ ∂fun x => volume) (update x i a) * (∫⋯∫⁻_s, f₂ ∂fun x => volume) (update y i b) ≤ (∫⋯∫⁻_s, f₃ ∂fun x => volume) (update (x ⊓ y) i (min a b)) * (∫⋯∫⁻_s, f₄ ∂fun x => volume) (update (x ⊔ y) i (max a b))
    have e₁ : update (x ⊓ y) i (a ⊓ b) = update x i a ⊓ update y i b := by
      ext j; simp only [Pi.inf_apply, update_apply]; /-> j : Fin n  ⊢ (if j = i then min a b else min (x j) (y j)) = min (if j = i then a else x j) (if j = i then b else y j) -/ split_ifs <;> rfl
    have e₂ : update (x ⊔ y) i (a ⊔ b) = update x i a ⊔ update y i b := by
      ext j; simp only [Pi.sup_apply, update_apply]; /-> j : Fin n  ⊢ (if j = i then max a b else max (x j) (y j)) = max (if j = i then a else x j) (if j = i then b else y j) -/ split_ifs <;> rfl
    rw [e₁, e₂]
    --> ⊢ … ≤ (∫⋯∫⁻_s, f₃ ∂fun x => volume) (update x i a ⊓ update y i b) * (∫⋯∫⁻_s, f₄ ∂fun x => volume) (update x i a ⊔ update y i b)
    exact ih _ _

theorem ad_pi {f₁ f₂ f₃ f₄ : (Fin n → ℝ) → ℝ≥0∞} (h₁ : Measurable f₁) (h₂ : Measurable f₂)
    (h₃ : Measurable f₃) (h₄ : Measurable f₄)
    (h : ∀ x y, f₁ x * f₂ y ≤ f₃ (x ⊓ y) * f₄ (x ⊔ y)) :
    (∫⁻ x, f₁ x) * (∫⁻ x, f₂ x) ≤ (∫⁻ x, f₃ x) * ∫⁻ x, f₄ x := by
  simpa only [lmarginal_univ, ← volume_pi] using ad_marginal h₁ h₂ h₃ h₄ h Finset.univ 0 0

/-- The hypothesis of the four functions theorem. -/
structure AD (f₁ f₂ f₃ f₄ : (Fin n → ℝ) → ℝ) : Prop where
  p₁ : ∀ x, 0 ≤ f₁ x
  p₂ : ∀ x, 0 ≤ f₂ x
  p₃ : ∀ x, 0 ≤ f₃ x
  p₄ : ∀ x, 0 ≤ f₄ x
  le : ∀ x y, f₁ x * f₂ y ≤ f₃ (x ⊓ y) * f₄ (x ⊔ y)

variable {f₁ f₂ f₃ f₄ g₁ g₂ g₃ g₄ : (Fin n → ℝ) → ℝ}

theorem AD.mul (hf : AD f₁ f₂ f₃ f₄) (hg : AD g₁ g₂ g₃ g₄) :
    AD (fun x => f₁ x * g₁ x) (fun x => f₂ x * g₂ x) (fun x => f₃ x * g₃ x)
      fun x => f₄ x * g₄ x where
  p₁ x := mul_nonneg (hf.p₁ x) (hg.p₁ x)
  p₂ x := mul_nonneg (hf.p₂ x) (hg.p₂ x)
  p₃ x := mul_nonneg (hf.p₃ x) (hg.p₃ x)
  p₄ x := mul_nonneg (hf.p₄ x) (hg.p₄ x)
  le x y := by
    --> ⊢ f₁ x * g₁ x * (f₂ y * g₂ y) ≤ f₃ (x ⊓ y) * g₃ (x ⊓ y) * (f₄ (x ⊔ y) * g₄ (x ⊔ y))
    linarith [mul_le_mul (hf.le x y) (hg.le x y) (mul_nonneg (hg.p₁ _) (hg.p₂ _))
      (mul_nonneg (hf.p₃ _) (hf.p₄ _))]

/-- `f` is integrable, with integral `v`. -/
structure HasInt {α : Type*} [MeasureSpace α] (f : α → ℝ) (v : ℝ) : Prop where
  int : Integrable f
  eq : ∫ x, f x = v

section
variable {α : Type*} [MeasureSpace α] {f g : α → ℝ} {a b : ℝ}

theorem HasInt.add (hf : HasInt f a) (hg : HasInt g b) : HasInt (fun x => f x + g x) (a + b) :=
  ⟨hf.int.add hg.int, by rw [integral_add hf.int hg.int, hf.eq, hg.eq]⟩

theorem HasInt.sub (hf : HasInt f a) (hg : HasInt g b) : HasInt (fun x => f x - g x) (a - b) :=
  ⟨hf.int.sub hg.int, by rw [integral_sub hf.int hg.int, hf.eq, hg.eq]⟩

theorem HasInt.const_mul (hf : HasInt f a) (c : ℝ) : HasInt (fun x => c * f x) (c * a) :=
  ⟨hf.int.const_mul c, by rw [integral_const_mul, hf.eq]⟩

theorem HasInt.sum {ι : Type*} [Fintype ι] {f : ι → α → ℝ} {a : ι → ℝ}
    (hf : ∀ i, HasInt (f i) (a i)) : HasInt (fun x => ∑ i, f i x) (∑ i, a i) :=
  ⟨integrable_finsetSum _ fun i _ => (hf i).int, by
    --> ⊢ ∫ (x : α), ∑ i, f i x = ∑ i, a i
    rw [integral_finsetSum _ fun i _ => (hf i).int]; /-> ⊢ ∑ i, ∫ (a : α), f i a = ∑ i, a i -/ simp only [(hf _).eq]⟩

theorem HasInt.congr (hf : HasInt f a) (h : ∀ x, f x = g x) (e : a = b) : HasInt g b :=
  funext h ▸ e ▸ hf

theorem HasInt.mono (hf : HasInt f a) (hg : HasInt g b) (h : ∀ x, f x ≤ g x) : a ≤ b :=
  hf.eq ▸ hg.eq ▸ integral_mono hf.int hg.int h

theorem HasInt.nonneg (hf : HasInt f a) (h : ∀ x, 0 ≤ f x) : 0 ≤ a :=
  hf.eq ▸ integral_nonneg h

theorem HasInt.lintegral (hf : HasInt f a) (h : ∀ x, 0 ≤ f x) :
    ∫⁻ x, ENNReal.ofReal (f x) = ENNReal.ofReal a := by
  rw [← hf.eq, ofReal_integral_eq_lintegral_ofReal hf.int (.of_forall h)]

end

end W.Gap
end

section -- W.Spec.Basic
/-! The integral `hop`, and the classes of functions that it is applied to. -/

namespace W.Spec
open MeasureTheory Matrix Set Crit
open Gap (HasInt)

noncomputable section

variable {χ : ℕ} {α β ι : Type*} [MeasurableSpace α] [MeasurableSpace β]

theorem theta_pos (u : ℝ) : 0 < theta u := Real.exp_pos _

theorem theta_neg (u : ℝ) : theta (-u) = theta u := by rw [theta, neg_sq, theta]

@[fun_prop] theorem continuous_theta : Continuous theta := ((continuous_pow 2).neg.div_const 2).rexp

theorem integrable_theta : Integrable theta :=
  (integrable_exp_neg_mul_sq one_half_pos).congr (.of_forall fun _ => congrArg Real.exp (by ring))

theorem theta_mul_self (u : ℝ) : theta u * theta u = gauss u := (Real.exp_add _ _).symm.trans (congrArg _ (add_halves _))

theorem gauss_le_one (u : ℝ) : gauss u ≤ 1 := Real.exp_le_one_iff.2 (neg_nonpos.2 (sq_nonneg u))

section
variable (A B C : Mat χ) (c : ℝ)

theorem fro_eq : fro A B = ∑ p : Fin χ × Fin χ, A p.1 p.2 * B p.1 p.2 := (Fintype.sum_prod_type_right' fun i j => A i j * B i j).symm

theorem fro_comm : fro A B = fro B A := by simp only [fro_eq, mul_comm]

theorem fro_add : fro A (B + C) = fro A B + fro A C := by simp only [fro, mul_add, trace_add]

theorem fro_sub : fro A (B - C) = fro A B - fro A C := by simp only [fro, mul_sub, trace_sub]

theorem fro_smul : fro A (c • B) = c * fro A B := by rw [fro, Matrix.mul_smul, trace_smul, smul_eq_mul, fro]

theorem smul_fro : fro (c • A) B = c * fro A B := by rw [fro_comm, fro_smul, fro_comm]

theorem fro_left : fro A (B * C) = fro (Bᵀ * A) C := by simp only [fro, transpose_mul, transpose_transpose, mul_assoc]

theorem fro_tp : fro Aᵀ Bᵀ = fro A B := trace_transpose_mul _ _

theorem fro_right : fro A (B * C) = fro (A * Cᵀ) B := by
  rw [← fro_tp, transpose_mul, fro_left, ← transpose_mul, fro_tp]

theorem fro_nonneg : 0 ≤ fro A A := fro_eq A A ▸ Finset.sum_nonneg fun _ _ => mul_self_nonneg _

theorem fro_single (i j : Fin χ) : fro (single i j 1) A = A i j := by
  rw [fro, transpose_single, trace_single_mul, one_smul]

theorem fro_sub_sub : fro (A - B) (A - B) = fro A A + fro B B - 2 * fro A B := by
  rw [fro_sub, fro_comm, fro_comm _ B, fro_sub, fro_sub, fro_comm B A]
  --> ⊢ fro A A - fro A B - (fro A B - fro B B) = fro A A + fro B B - 2 * fro A B
  ring

theorem fro_mul_le : fro (A * B) (A * B) ≤ fro A A * fro B B := by
  rw [← fro_tp B]
  --> ⊢ fro (A * B) (A * B) ≤ fro A A * fro Bᵀ Bᵀ
  simp only [fro_eq, Fintype.sum_prod_type, ← sq]
  --> ⊢ ∑ x, ∑ x_1, (A * B) x x_1 ^ 2 ≤ (∑ x, ∑ x_1, A x x_1 ^ 2) * ∑ x, ∑ x_1, Bᵀ x x_1 ^ 2
  rw [Finset.sum_mul_sum]
  --> ⊢ ∑ x, ∑ x_1, (A * B) x x_1 ^ 2 ≤ ∑ i, ∑ j, (∑ x, A i x ^ 2) * ∑ x, Bᵀ j x ^ 2
  exact Finset.sum_le_sum fun i _ => Finset.sum_le_sum fun j _ => Finset.univ.sum_mul_sq_le_sq_mul_sq (A i) (Bᵀ j)

theorem abs_le_fro (i j : Fin χ) : |A i j| ≤ √(fro A A) := by
  simp only [fro_eq, ← sq]
  --> ⊢ |A i j| ≤ √(∑ x, A x.1 x.2 ^ 2)
  exact Real.abs_le_sqrt (Finset.single_le_sum (fun (p : _ × _) _ => sq_nonneg (A p.1 p.2)) (Finset.mem_univ (i, j)))

end

/-- Bounded and measurable. -/
structure BM (f : α → ℝ) : Prop where
  meas : Measurable f
  le : ∃ C, ∀ x, ‖f x‖ ≤ C

namespace BM

variable {f g : α → ℝ}

theorem const (c : ℝ) : BM fun _ : α => c := ⟨measurable_const, _, fun _ => le_rfl⟩

theorem add (hf : BM f) (hg : BM g) : BM fun x => f x + g x :=
  ⟨hf.1.add hg.1, _, fun x => norm_add_le_of_le (hf.2.choose_spec x) (hg.2.choose_spec x)⟩

theorem mul (hf : BM f) (hg : BM g) : BM fun x => f x * g x :=
  ⟨hf.1.mul hg.1, _, fun x => norm_mul_le_of_le (hf.2.choose_spec x) (hg.2.choose_spec x)⟩

theorem sum [Fintype ι] {f : ι → α → ℝ} (h : ∀ i, BM (f i)) : BM fun x => ∑ i, f i x :=
  ⟨Finset.measurable_fun_sum _ fun i _ => (h i).1, _, fun x => norm_sum_le_of_le _ fun i _ => (h i).2.choose_spec x⟩

theorem comp (hf : BM f) {φ : β → α} (h : Measurable φ) : BM fun x => f (φ x) := ⟨hf.1.comp h, hf.2.imp fun _ h _ => h _⟩

theorem int (hf : BM f) {μ : Measure α} (hg : Integrable g μ) : Integrable (fun x => g x * f x) μ :=
  hg.mul_bdd hf.1.aestronglyMeasurable (.of_forall hf.2.choose_spec)

theorem theta : BM theta := ⟨continuous_theta.measurable, 1, fun u =>
  abs_le_one_iff_mul_self_le_one.2 ((theta_mul_self u).trans_le (gauss_le_one u))⟩

end BM

def BMM (F : α → Mat χ) : Prop := ∀ i j, BM (F · i j)

namespace BMM

variable {F G : α → Mat χ}

theorem const (A : Mat χ) : BMM fun _ : α => A := fun _ _ => .const _

theorem add (hF : BMM F) (hG : BMM G) : BMM fun x => F x + G x := fun i j => (hF i j).add (hG i j)

theorem mul (hF : BMM F) (hG : BMM G) : BMM fun x => F x * G x := fun i j => .sum fun k => (hF i k).mul (hG k j)

theorem smul (hF : BMM F) {f : α → ℝ} (hf : BM f) : BMM fun x => f x • F x := fun i j => hf.mul (hF i j)

theorem tp (hF : BMM F) : BMM fun x => (F x)ᵀ := fun i j => hF j i

theorem comp (hF : BMM F) (φ : β → α) (h : Measurable φ := by fun_prop) : BMM fun x => F (φ x) :=
  fun i j => (hF i j).comp h

theorem congr (hF : BMM F) (h : ∀ x, G x = F x) : BMM G := funext h ▸ hF

theorem trace (hF : BMM F) : BM fun x => trace (F x) := .sum fun i => hF i i

theorem fro (hF : BMM F) (hG : BMM G) : BM fun x => fro (F x) (G x) := (hF.tp.mul hG).trace

end BMM

/-- The matrix `[[p, x], [x, q]]` is positive semidefinite. -/
def CS (p x q : ℝ) : Prop := ∀ a b : ℝ, 2 * (a * b * x) ≤ a * a * p + b * b * q

namespace CS

variable {p x q p' q' a b : ℝ} (h : CS p x q)
include h

theorem left : 0 ≤ p := by linarith only [h 1 0]

theorem right : 0 ≤ q := by linarith only [h 0 1]

theorem mono (hp : p ≤ p') (hq : q ≤ q') : CS p' x q' := fun a b => (h a b).trans
  (add_le_add (mul_le_mul_of_nonneg_left hp (mul_self_nonneg a)) (mul_le_mul_of_nonneg_left hq (mul_self_nonneg b)))

theorem sq : x ^ 2 ≤ p * q := by
  have := discrim_le_zero (a := p) (b := 2 * x) (c := q) fun t => by linarith only [h t (-1)]
  --> this : discrim p (2 * x) q ≤ 0
  rw [discrim] at this
  --> this : (2 * x) ^ 2 - 4 * p * q ≤ 0
  linarith only [this]

theorem abs : |x| ≤ √p * √q := (Real.abs_le_sqrt h.sq).trans_eq (Real.sqrt_mul h.left q)

theorem abs_le (hp : √p ≤ a) (hq : √q ≤ b) : |x| ≤ a * b :=
  h.abs.trans (mul_le_mul hp hq (Real.sqrt_nonneg _) ((Real.sqrt_nonneg _).trans hp))

theorem mul (ha : 0 ≤ a) : CS (a * p) (a * x) (a * q) := fun s t => by linarith only [mul_le_mul_of_nonneg_left (h s t) ha]

omit h in
theorem integral {μ : Measure α} {p x q : α → ℝ} (hp : Integrable p μ) (hx : Integrable x μ) (hq : Integrable q μ)
    (h : ∀ u, CS (p u) (x u) (q u)) : CS (∫ u, p u ∂μ) (∫ u, x u ∂μ) (∫ u, q u ∂μ) := fun a b => by
  --> ⊢ 2 * (a * b * ∫ (u : α), x u ∂μ) ≤ a * a * ∫ (u : α), p u ∂μ + b * b * ∫ (u : α), q u ∂μ
  simp only [← integral_const_mul, ← integral_add (hp.const_mul _) (hq.const_mul _)]
  --> ⊢ ∫ (a_1 : α), 2 * (a * b * x a_1) ∂μ ≤ ∫ (a_1 : α), a * a * p a_1 + b * b * q a_1 ∂μ
  exact integral_mono ((hx.const_mul _).const_mul _) ((hp.const_mul _).add (hq.const_mul _)) (h · a b)

end CS

theorem fro_cs (A B : Mat χ) : CS (fro A A) (fro A B) (fro B B) := fun a b => by
  --> ⊢ 2 * (a * b * fro A B) ≤ a * a * fro A A + b * b * fro B B
  have := fro_nonneg (a • A - b • B)
  --> this : 0 ≤ fro (a • A - b • B) (a • A - b • B)
  simp only [fro_sub_sub, fro_smul, smul_fro] at this
  --> this : 0 ≤ a * (a * fro A A) + b * (b * fro B B) - 2 * (b * (a * fro A B))
  linarith only [this]

/-- Only positive gaps matter. -/
def clamp (g : ℝ) : ℝ := if 0 < g then g else 1

theorem clamp_pos (g : ℝ) : 0 < clamp g := by unfold clamp; /-> ⊢ 0 < if 0 < g then g else 1 -/ split <;> simp [*]

@[fun_prop] theorem measurable_clamp : Measurable clamp := .ite measurableSet_Ioi measurable_id measurable_const

abbrev BM2 (f : ℝ → ℝ → ℝ) : Prop := BM fun p : ℝ × ℝ => f p.1 (clamp p.2)

def tot (f : ℝ → ℝ → ℝ) : ℝ := ∫ u, hop f u

section
variable {f f' f'' : ℝ → ℝ → ℝ} {u c : ℝ}

theorem hop_congr (h : ∀ v, ∀ g > 0, f v g = f' v g) : hop f u = hop f' u :=
  congrArg _ (setIntegral_congr_fun measurableSet_Ioi fun g hg => congrArg _ (h _ g hg))

theorem hop_clamp : hop (fun v g => f v (clamp g)) u = hop f u := hop_congr fun _ _ h => congrArg _ (if_pos h)

theorem int_hop (f) (h : BM2 f) (u : ℝ) : IntegrableOn (fun g => theta (u - g) * f (u - g) g) (Ioi 0) :=
  ((h.comp ((measurable_id.const_sub u).prodMk measurable_id)).int (integrable_theta.comp_sub_left u)).integrableOn.congr_fun
    (fun _ h => congrArg (_ * f _ ·) (if_pos h)) measurableSet_Ioi

theorem hop_add (h : BM2 f) (h' : BM2 f') : hop f u + hop f' u = hop (fun v g => f v g + f' v g) u := by
  simp only [hop, mul_add, integral_add (int_hop f h _) (int_hop f' h' _)]

theorem mul_hop : c * hop f u = hop (fun v g => c * f v g) u := by simp only [hop, mul_left_comm _ c, integral_const_mul]

theorem hop_sum [Fintype ι] {f : ι → ℝ → ℝ → ℝ} (h : ∀ i, BM2 (f i)) : ∑ i, hop (f i) u = hop (fun v g => ∑ i, f i v g) u := by
  simp only [hop, Finset.mul_sum, integral_finsetSum _ fun i _ => int_hop (f i) (h i) _]

theorem hop_nonneg (h : ∀ v g, 0 ≤ f v g) : 0 ≤ hop f u :=
  mul_nonneg (theta_pos u).le (integral_nonneg fun _ => mul_nonneg (theta_pos _).le (h _ _))

theorem hop_mono (h : BM2 f) (h' : BM2 f') (l : ∀ v g, f v g ≤ f' v g) : hop f u ≤ hop f' u := mul_le_mul_of_nonneg_left
  (integral_mono (int_hop f h _) (int_hop f' h' _) fun _ => mul_le_mul_of_nonneg_left (l _ _) (theta_pos _).le) (theta_pos u).le

theorem hop_cs (h : BM2 f) (h' : BM2 f') (h'' : BM2 f'') (l : ∀ v g, CS (f v g) (f' v g) (f'' v g)) :
    CS (hop f u) (hop f' u) (hop f'' u) :=
  (CS.integral (int_hop f h _) (int_hop f' h' _) (int_hop f'' h'' _) fun _ => (l _ _).mul (theta_pos _).le).mul (theta_pos u).le

theorem bm_hop (f) (h : BM2 f) : BM fun u => (theta u)⁻¹ * hop f u := by
  simp only [← hop_clamp (f := f)]
  --> ⊢ BM fun u => (theta u)⁻¹ * hop (fun v g => f v (clamp g)) u
  simp only [hop, inv_mul_cancel_left₀ (theta_pos _).ne']
  --> ⊢ BM fun u => ∫ (g : ℝ) in Ioi 0, theta (u + 9 / 5 - g) * f (u + 9 / 5 - g) (clamp g)
  obtain ⟨K, hK⟩ := h.2
  --> K : ℝ;  hK : ∀ (x : ℝ × ℝ), ‖f x.1 (clamp x.2)‖ ≤ K
  refine ⟨((((BM.theta.comp measurable_fst).mul h).comp (φ := fun p : ℝ × ℝ => (p.1 + 9 / 5 - p.2, p.2))
    (by fun_prop)).1.stronglyMeasurable.integral_prod_right').measurable, ∫ v, ‖theta v‖ * K, fun u => ?_⟩
  --> u : ℝ
  --> ⊢ ‖∫ (g : ℝ) in Ioi 0, theta (u + 9 / 5 - g) * f (u + 9 / 5 - g) (clamp g)‖ ≤ ∫ (v : ℝ), ‖theta v‖ * K
  have i := (integrable_theta.norm.mul_const K).comp_sub_left (u + 9 / 5)
  --> i : Integrable (fun t => ‖theta (u + 9 / 5 - t)‖ * K) volume
  exact (norm_integral_le_of_norm_le i.restrict (.of_forall fun g => norm_mul_le_of_le le_rfl (hK (_, g)))).trans
    ((setIntegral_le_integral i (.of_forall fun _ => mul_nonneg (norm_nonneg _) ((norm_nonneg _).trans (hK 0)))).trans_eq
    (integral_sub_left_eq_self (‖theta ·‖ * K) _ _))

theorem hasInt_tot (f) (h : BM2 f) : HasInt (hop f) (tot f) :=
  ⟨((bm_hop f h).int integrable_theta).congr (.of_forall fun u => mul_inv_cancel_left₀ (theta_pos u).ne' _), rfl⟩

theorem tot_congr (h : ∀ v g, f v g = f' v g) : tot f = tot f' := congrArg _ (funext₂ h)

theorem tot_add (h : BM2 f) (h' : BM2 f') : tot f + tot f' = tot fun v g => f v g + f' v g :=
  (((hasInt_tot f h).add (hasInt_tot f' h')).congr (fun _ => hop_add h h') rfl).2.symm

theorem mul_tot : c * tot f = tot fun v g => c * f v g := by simp only [tot, ← integral_const_mul, mul_hop]

theorem tot_eq (f) (h : BM2 f) : tot f = ∫ g in Ioi 0, ∫ v, theta (9 / 5 - g - v) * theta v * f v g := by
  have i := (h.comp (φ := fun p : ℝ × ℝ => (p.1 + 9 / 5 - p.2, p.2)) (by fun_prop)).int (integrable_theta.convolution_integrand
    (.mul ℝ ℝ) (integrable_theta.comp_sub_left (9 / 5))).swap |>.restrict (s := univ ×ˢ Ioi 0)
  --> i : Integrable (fun x => ((fun p => ((ContinuousLinearMap.mul ℝ ℝ) (theta p.2)) (theta (9 / 5 - (p.1 - p.2)))) ∘ Prod.swap) x * f (x.1 + 9 / 5 - x.2, x.2).1 (clamp (x.1 + 9 / 5 - x.2, x.2).2)) ((volume.prod volume).restrict (univ ×ˢ Ioi 0))
  simp only [← Measure.prod_restrict, Measure.restrict_univ, Function.comp, Prod.swap, ContinuousLinearMap.mul_apply',
    sub_sub_eq_add_sub, add_comm (9 / 5 : ℝ), mul_assoc] at i
  --> i : Integrable (fun x => theta x.1 * (theta (x.1 + 9 / 5 - x.2) * f (x.1 + 9 / 5 - x.2) (clamp x.2))) (volume.prod (volume.restrict (Ioi 0)))
  simp only [tot, ← hop_clamp (f := f)]
  --> ⊢ ∫ (u : ℝ), hop (fun v g => f v (clamp g)) u = …
  simp only [hop, ← integral_const_mul]
  --> ⊢ ∫ (u : ℝ), ∫ (a : ℝ) in Ioi 0, theta u * (theta (u + 9 / 5 - a) * f (u + 9 / 5 - a) (clamp a)) = …
  refine (integral_integral_swap i).trans (setIntegral_congr_fun measurableSet_Ioi fun g hg => ?_)
  --> g : ℝ;  hg : g ∈ Ioi 0
  --> ⊢ ∫ (x : ℝ), theta x * (theta (x + 9 / 5 - g) * f (x + 9 / 5 - g) (clamp g)) = …
  rw [eq_comm, ← integral_add_right_eq_self _ (9 / 5 - g), clamp, if_pos (mem_Ioi.1 hg)]
  --> ⊢ ∫ (x : ℝ), theta (9 / 5 - g - (x + (9 / 5 - g))) * theta (x + (9 / 5 - g)) * f (x + (9 / 5 - g)) g ∂volume = ∫ (x : ℝ), theta x * (theta (x + 9 / 5 - g) * f (x + 9 / 5 - g) g)
  simp only [sub_add_cancel_right, theta_neg, add_sub_assoc, mul_assoc]

theorem tot_swap (h : BM2 f) (e : ∀ v g, f (9 / 5 - g - v) g = f' v g) : tot f = tot f' := by
  rw [← tot_congr e, tot_eq f h, tot_eq _ (h.comp (φ := fun p : ℝ × ℝ => (9 / 5 - clamp p.2 - p.1, p.2)) (by fun_prop))]
  --> ⊢ ∫ (g : ℝ) in Ioi 0, ∫ (v : ℝ), theta (9 / 5 - g - v) * theta v * f v g = ∫ (g : ℝ) in Ioi 0, ∫ (v : ℝ), theta (9 / 5 - g - v) * theta v * f (9 / 5 - g - v) g
  refine congrArg _ (funext fun g => ?_)
  --> g : ℝ
  --> ⊢ ∫ (v : ℝ), theta (9 / 5 - g - v) * theta v * f v g = ∫ (v : ℝ), theta (9 / 5 - g - v) * theta v * f (9 / 5 - g - v) g
  rw [← integral_sub_left_eq_self _ _ (9 / 5 - g)]
  --> ⊢ ∫ (x : ℝ), theta (9 / 5 - g - (9 / 5 - g - x)) * theta (9 / 5 - g - x) * f (9 / 5 - g - x) g ∂volume = …
  simp only [sub_sub_cancel, mul_comm]

theorem theta_mul_le (g v : ℝ) : theta (9 / 5 - g - v) * theta v ≤ wg g :=
  (Real.exp_add _ _).ge.trans (Real.exp_le_exp.2 (by linarith only [sq_nonneg (9 / 5 - g - 2 * v)]))

theorem theta_mul_pos (u v : ℝ) : 0 ≤ theta u * theta v := (mul_pos (theta_pos u) (theta_pos v)).le

theorem tot_le {a : ℝ → ℝ} (h : BM2 f) (ha : Integrable a) (hb : ∀ v, IntegrableOn (fun g => wg g * f v g) (Ioi 0))
    (h0 : ∀ v g, 0 ≤ f v g) (l : ∀ v, ∫ g in Ioi 0, wg g * f v g ≤ a v) : tot f ≤ ∫ v, a v := by
  rw [tot_swap h fun _ _ => rfl, ← integral_neg_eq_self a]
  --> ⊢ (tot fun x x_1 => f (9 / 5 - x_1 - x) x_1) ≤ ∫ (x : ℝ), a (-x) ∂volume
  refine integral_mono_of_nonneg (.of_forall fun _ => hop_nonneg fun _ _ => h0 ..) ha.comp_neg (.of_forall fun u => le_trans ?_ (l (-u)))
  --> u : ℝ  ⊢ hop (fun x x_1 => f (9 / 5 - x_1 - x) x_1) u ≤ ∫ (g : ℝ) in Ioi 0, wg g * f (-u) g
  simp only [hop, ← integral_const_mul, add_sub_assoc, sub_add_cancel_right, ← mul_assoc]
  --> ⊢ ∫ (a : ℝ) in Ioi 0, theta u * theta (u + (9 / 5 - a)) * f (-u) a ≤ ∫ (g : ℝ) in Ioi 0, wg g * f (-u) g
  exact integral_mono_of_nonneg (.of_forall fun _ => mul_nonneg (theta_mul_pos ..) (h0 ..)) (hb _) (.of_forall fun g =>
    mul_le_mul_of_nonneg_right ((Real.exp_add ..).ge.trans (Real.exp_le_exp.2 (by linarith only [sq_nonneg (9 / 5 - g + 2 * u)]))) (h0 ..))

end

variable {B C x y : Fn χ} {F G : Fn2 χ}

theorem abs_quad (A F : Mat χ) {c : ℝ} (h : √(fro A A) ≤ c) : |fro F (A * F)| ≤ c * fro F F := by
  grw [(fro_cs _ _).abs, fro_mul_le, Real.sqrt_mul (fro_nonneg A), h, mul_left_comm, Real.mul_self_sqrt (fro_nonneg F)]

theorem BMM.le {F : α → Mat χ} (h : BMM F) : ∃ C, ∀ u i j, |F u i j| ≤ C :=
  (Finite.exists_le fun p : Fin χ × Fin χ => (h p.1 p.2).2.choose).imp fun _ hC u i j => ((h i j).2.choose_spec u).trans (hC (i, j))

namespace Env

theorem div (h : Env y) : BMM fun u => (theta u)⁻¹ • y u := fun i j =>
  ⟨continuous_theta.measurable.inv.mul (h.1.matrix_elem i j).measurable, h.2.imp fun C h u =>
    (norm_mul_le_of_le (α := ℝ) (abs_of_pos (inv_pos.2 (theta_pos u))).le (h u i j)).trans_eq
      (by rw [mul_comm C, inv_mul_cancel_left₀ (theta_pos u).ne'])⟩

theorem bm (h : Env y) : BMM y := (h.div.smul .theta).congr fun u => (smul_inv_smul₀ (theta_pos u).ne' _).symm

theorem of (hc : Continuous y) (h : BMM fun u => (theta u)⁻¹ • y u) : Env y := ⟨hc, h.le.imp fun _ h u i j =>
  (inv_mul_le_iff₀' (theta_pos u)).1 ((norm_smul_of_nonneg (inv_pos.2 (theta_pos u)).le (y u i j)).ge.trans (h u i j))⟩

theorem add (hx : Env x) (hy : Env y) : Env (x + y) := of (hx.1.add hy.1) ((hx.div.add hy.div).congr fun _ => smul_add ..)

theorem smul (h : Env y) (c : ℝ) : Env (c • y) := of (h.1.const_smul c) ((h.div.smul (.const c)).congr fun u => smul_comm _ c (y u))

theorem mul (hx : Env x) (hy : Env y) : Env (x * y) :=
  of (hx.1.mul hy.1) ((hx.div.mul hy.bm).congr fun _ => (Matrix.smul_mul ..).symm)

theorem tp (h : Env y) : Env (tp y) := of h.1.matrix_transpose h.div.tp

theorem rev (h : Env y) : Env fun u => y (-u) := ⟨h.1.comp continuous_neg, h.2.imp fun _ h u => theta_neg u ▸ h _⟩

theorem sand (h : Env y) (A A' : Mat χ) : Env fun u => A * y u * A' :=
  of ((continuous_const.mul h.1).mul continuous_const) ((((BMM.const A).mul h.div).mul (.const A')).congr fun u => by
    --> ⊢ (theta u)⁻¹ • (A * y u * A') = A * (theta u)⁻¹ • y u * A'
    rw [Matrix.mul_smul, Matrix.smul_mul])

theorem theta (A : Mat χ) : Env fun u => theta u • A :=
  of (continuous_theta.smul continuous_const) ((BMM.const A).congr fun u => inv_smul_smul₀ (theta_pos u).ne' A)

theorem int (hy : Env y) (hx : BMM x) : Integrable fun u => fro (x u) (y u) := by
  simpa only [fro_smul, mul_inv_cancel_left₀ (theta_pos _).ne'] using (hx.fro hy.div).int integrable_theta

end Env

namespace Env2

theorem bm (h : Env2 F) : BMM fun p : ℝ × ℝ => F p.1 (clamp p.2) := fun i j =>
  ⟨(h.1.matrix_elem i j).measurable.comp (measurable_id.prodMap measurable_clamp), h.2.imp fun _ h _ => h _ _ (clamp_pos _) i j⟩

theorem of (hc : Continuous fun p : ℝ × ℝ => F p.1 p.2) (h : BMM fun p : ℝ × ℝ => F p.1 (clamp p.2)) : Env2 F :=
  ⟨hc, h.le.imp fun _ h u g hg => (if_pos hg : clamp g = g) ▸ h (u, g)⟩

theorem const (A : Mat χ) : Env2 fun _ _ => A := of continuous_const (.const A)

theorem add (hF : Env2 F) (hG : Env2 G) : Env2 (F + G) := of (hF.1.add hG.1) (hF.bm.add hG.bm)

theorem mul (hF : Env2 F) (hG : Env2 G) : Env2 fun u g => F u g * G u g := of (hF.1.mul hG.1) (hF.bm.mul hG.bm)

theorem smul (h : Env2 F) (c : ℝ) : Env2 (c • F) := of (h.1.const_smul c) (h.bm.smul (.const c))

theorem tp (h : Env2 F) : Env2 fun u g => (F u g)ᵀ := of h.1.matrix_transpose h.bm.tp

theorem swap (h : Env2 F) : Env2 fun u g => F (9 / 5 - g - u) g :=
  ⟨h.1.comp₂ (by fun_prop) continuous_snd, h.2.imp fun _ h _ _ => h _ _⟩

theorem fro (hF : Env2 F) (hG : Env2 G) : BM2 fun u g => fro (F u g) (G u g) := hF.bm.fro hG.bm

end Env2

theorem Env.two (h : Env y) : Env2 fun u _ => y u := .of h.1.fst' (h.bm.comp Prod.fst)

theorem Site.two (h : Site B) : Env2 fun _ g => B g := .of h.1.snd' fun i j => by
  --> ⊢ BM fun x => (fun p => B (clamp p.2)) x i j
  obtain ⟨X, hX⟩ := Filter.eventually_atTop.1 h.2
  --> X : ℝ;  hX : ∀ (b : ℝ), X ≤ b → B b = 0
  obtain ⟨C, hC⟩ := (isCompact_Icc (a := 0) (b := X)).exists_bound_of_continuousOn (h.1.matrix_elem i j).continuousOn
  --> C : ℝ;  hC : ∀ x ∈ Icc 0 X, ‖B x i j‖ ≤ C
  exact ⟨(h.1.matrix_elem i j).measurable.comp (by fun_prop), max C ‖(0 : Mat χ) i j‖, fun p => (le_total (clamp p.2) X).elim
    (fun h => le_max_of_le_left (hC _ ⟨(clamp_pos _).le, h⟩)) fun h => le_max_of_le_right (congrArg (‖· i j‖) (hX _ h)).le⟩

theorem Site.map (h : Site B) (f : Mat χ → Mat χ) (c : Continuous f := by fun_prop) (z : f 0 = 0 := by simp) :
    Site fun g => f (B g) := ⟨c.comp h.1, h.2.mono fun _ e => (congrArg f e).trans z⟩

theorem Site.tp (h : Site B) : Site (tp B) := h.map (·ᵀ)

theorem Site.int (h : Site B) : IntegrableOn (fun g => wg g * fro (B g) (B g)) (Ioi 0) :=
  (((h.two.fro h.two).comp (measurable_prodMk_left (x := 0))).int
    ((integrable_exp_neg_mul_sq (inv_pos.2 four_pos)).comp_sub_right (9 / 5))).integrableOn.congr_fun
    (fun g hg => congrArg₂ (fun x X => Real.exp x * fro (B X) (B X)) (by ring) (if_pos (mem_Ioi.1 hg))) measurableSet_Ioi

theorem fro_close (hF : Env2 F) (hC : Site C) (A : Mat χ) (u : ℝ) : fro A (close F C u) = hop (fun v g => fro A (F v g * C g)) u := by
  simp only [fro_eq, close, of_apply, mul_hop]
  --> ⊢ ∑ p, hop (fun v g => A p.1 p.2 * (F v g * C g) p.1 p.2) u = hop (fun v g => ∑ p, A p.1 p.2 * (F v g * C g) p.1 p.2) u
  exact hop_sum fun _ => (BM.const _).mul ((hF.mul hC.two).bm _ _)

theorem pair_close (hF : Env2 F) (hC : Site C) : pair x (close F C) = tot fun v g => fro (x (9 / 5 - g - v)) (F v g * C g) := by
  rw [pair, dot, ← integral_neg_eq_self]
  --> ⊢ ∫ (x_1 : ℝ), fro (x (-x_1)) (close F C (- -x_1)) = tot fun v g => fro (x (9 / 5 - g - v)) (F v g * C g)
  simp only [fro_close hF hC, neg_neg, tot, hop, add_sub_assoc, sub_add_cancel_right]

theorem tp_O (B C y : Fn χ) : tp (O B C y) = O C B (tp y) := by
  ext u i j
  --> u : ℝ;  i j : Fin χ  ⊢ tp (O B C y) u i j = O C B (tp y) u i j
  simp only [tp, O, close, transpose_apply, of_apply]
  --> ⊢ hop (fun v g => (act (tp B) y v g * C g) j i) u = hop (fun v g => (act (tp C) (tp y) v g * B g) i j) u
  refine hop_congr fun v g _ => (transpose_apply _ i j).symm.trans ?_
  --> v g : ℝ;  x✝ : g > 0  ⊢ (act (tp B) y v g * C g)ᵀ i j = (act (tp C) (tp y) v g * B g) i j
  simp only [act, tp, transpose_mul, transpose_transpose, mul_assoc]

theorem Env2.close (hF : Env2 F) (hC : Site C) : Env (close F C) := by
  refine .of (continuous_matrix fun i j => continuous_theta.mul ?_) fun i j =>
    bm_hop (fun v g => (F v g * C g) i j) ((hF.mul hC.two).bm i j)
  --> i j : Fin χ
  --> ⊢ Continuous fun a => ∫ (g : ℝ) in Ioi 0, theta (a + 9 / 5 - g) * (fun v g => (F v g * C g) i j) (a + 9 / 5 - g) g
  obtain ⟨X, hX⟩ := Filter.eventually_atTop.1 hC.2
  --> X : ℝ;  hX : ∀ (b : ℝ), X ≤ b → C b = 0
  have c : Continuous fun p : ℝ × ℝ => p.1 + 9 / 5 - p.2 := by fun_prop
  simp only [← integral_Ici_eq_integral_Ioi]
  --> ⊢ Continuous fun a => ∫ (g : ℝ) in Ici 0, theta (a + 9 / 5 - g) * (F (a + 9 / 5 - g) g * C g) i j
  refine Continuous.congr ?_ fun u => (setIntegral_eq_of_subset_of_forall_sdiff_eq_zero (s := Icc 0 X) measurableSet_Ici
    Icc_subset_Ici_self fun g hg => ?_).symm
  --> ⊢ Continuous fun u => ∫ (x : ℝ) in Icc 0 X, theta (u + 9 / 5 - x) * (F (u + 9 / 5 - x) x * C x) i j ∂volume
  · exact continuous_parametric_integral_of_continuous ((continuous_theta.comp c).mul
      (((hF.mul hC.two).1.matrix_elem i j).comp₂ c continuous_snd)) isCompact_Icc
  --> u g : ℝ;  hg : g ∈ Ici 0 \ Icc 0 X  ⊢ theta (u + 9 / 5 - g) * (F (u + 9 / 5 - g) g * C g) i j = 0
  · rw [hX g (le_of_not_ge fun h => hg.2 ⟨hg.1, h⟩), mul_zero, Matrix.zero_apply, mul_zero]

end

end W.Spec
end

section -- W.Ctr.Op
/-! Operator norms, and the blocks for the classes `{0}` and `{1, 2, …}` of an index. -/

namespace W.Ctr
open Finset Matrix Real
open scoped Matrix.Norms.Frobenius

noncomputable section

abbrev Sq (χ : ℕ) := Matrix (Fin χ) (Fin χ) ℝ

variable {χ c e : ℕ} {A B : Sq χ} {r s : ℝ} {ι : Type} {t : Finset ι}

theorem sqrt_fro (A : Sq χ) : √(Spec.fro A A) = ‖A‖ := by
  simp [frobenius_norm_def, Spec.fro_eq, Fintype.sum_prod_type, sqrt_eq_rpow, sq]

theorem fro_self (A : Sq χ) : Spec.fro A A = ‖A‖ ^ 2 := by rw [← sqrt_fro, sq_sqrt (Spec.fro_nonneg A)]

theorem norm_sq (A : Sq χ) : ‖A‖ ^ 2 = trace (A * Aᵀ) := (fro_self A).symm.trans (trace_mul_comm Aᵀ A)

theorem norm_eq (A : Sq χ) : ‖A‖ = √(trace (A * Aᵀ)) := by rw [← norm_sq, sqrt_sq (norm_nonneg A)]

theorem trace_le (A B : Sq χ) : trace (Aᵀ * B) ≤ ‖A‖ * ‖B‖ := le_of_abs_le ((Spec.fro_cs A B).abs_le (sqrt_fro A).le (sqrt_fro B).le)

theorem norm_smul' (r : ℝ) (A : Sq χ) : ‖r • A‖ = |r| * ‖A‖ := norm_smul r A

structure Op (A : Sq χ) (r : ℝ) : Prop where
  nonneg : 0 ≤ r
  le : ∀ Y : Sq χ, ‖A * Y‖ ≤ r * ‖Y‖

namespace Op

theorem norm (A : Sq χ) : Op A ‖A‖ := ⟨norm_nonneg A, frobenius_norm_mul A⟩

theorem mono (h : Op A r) (l : r ≤ s) : Op A s := ⟨h.1.trans l, fun Y => (h.2 Y).trans (mul_le_mul_of_nonneg_right l (norm_nonneg Y))⟩

theorem congr (h : Op A r) (e : A = B) : Op B r := e ▸ h

theorem add (h : Op A r) (k : Op B s) : Op (A + B) (r + s) :=
  ⟨add_nonneg h.1 k.1, fun Y => by rw [add_mul, add_mul]; /-> ⊢ ‖A * Y + B * Y‖ ≤ r * ‖Y‖ + s * ‖Y‖ -/ exact norm_add_le_of_le (h.2 Y) (k.2 Y)⟩

theorem smul (h : Op A r) (s : ℝ) : Op (s • A) (|s| * r) := ⟨mul_nonneg (abs_nonneg s) h.1, fun Y => by
  --> ⊢ ‖s • A * Y‖ ≤ |s| * r * ‖Y‖
  rw [smul_mul, norm_smul', mul_assoc]; /-> ⊢ |s| * ‖A * Y‖ ≤ |s| * (r * ‖Y‖) -/ exact mul_le_mul_of_nonneg_left (h.2 Y) (abs_nonneg s)⟩

theorem neg (h : Op A r) : Op (-A) r := ⟨h.1, fun Y => by rw [neg_mul, norm_neg]; /-> ⊢ ‖A * Y‖ ≤ r * ‖Y‖ -/ exact h.2 Y⟩

theorem mul (h : Op A r) (k : Op B s) : Op (A * B) (r * s) := ⟨mul_nonneg h.1 k.1, fun Y => by
  --> ⊢ ‖A * B * Y‖ ≤ r * s * ‖Y‖
  rw [mul_assoc, mul_assoc]; /-> ⊢ ‖A * (B * Y)‖ ≤ r * (s * ‖Y‖) -/ exact (h.2 _).trans (mul_le_mul_of_nonneg_left (k.2 Y) h.1)⟩

theorem sq_le (A Y : Sq χ) : ‖Aᵀ * Y‖ ^ 2 ≤ ‖Y‖ * ‖A * (Aᵀ * Y)‖ := by
  rw [norm_sq, trace_mul_comm, transpose_mul, mul_assoc]; /-> ⊢ (Yᵀ * (Aᵀᵀ * (Aᵀ * Y))).trace ≤ ‖Y‖ * ‖A * (Aᵀ * Y)‖ -/ exact trace_le ..

theorem tp (h : Op A r) : Op Aᵀ r := ⟨h.1, fun Y => le_of_not_gt fun l =>
  (mul_lt_mul_of_pos_left l ((mul_nonneg h.1 (norm_nonneg Y)).trans_lt l)).not_ge (by
    --> ⊢ ‖Aᵀ * Y‖ * ‖Aᵀ * Y‖ ≤ ‖Aᵀ * Y‖ * (r * ‖Y‖)
    linarith only [sq_le A Y, mul_le_mul_of_nonneg_left (h.2 (Aᵀ * Y)) (norm_nonneg Y)])⟩

theorem sq (h : Op (A * Aᵀ) r) : Op A √r := tp (A := Aᵀ) ⟨sqrt_nonneg r, fun Y =>
  le_of_sq_le_sq (by rw [mul_pow, sq_sqrt h.1]; grw [sq_le, ← mul_assoc, h.2]; linarith only) (by positivity)⟩

theorem right (h : Op A r) (Y : Sq χ) : ‖Y * A‖ ≤ r * ‖Y‖ := by
  simpa only [← transpose_mul, frobenius_norm_transpose] using h.tp.2 Yᵀ

end Op

def ind (c α : ℕ) : ℝ := if min α 1 = c then 1 else 0

def proj (c : ℕ) : Sq χ := diagonal (ind c ·)

def blk (c e : ℕ) : Sq χ →ₗ[ℝ] Sq χ := .mulLeftRight ℝ (proj c, proj e)

theorem blk_eq (c e : ℕ) (A : Sq χ) : blk c e A = proj c * A * proj e := rfl

theorem ind_nonneg (c α : ℕ) : 0 ≤ ind c α := ite_nonneg zero_le_one le_rfl

theorem ind_sq (c α : ℕ) : ind c α * ind c α = ind c α := by simp +contextual only [ind, ite_mul, one_mul, zero_mul, if_true]

theorem proj_tp (c : ℕ) : (proj c : Sq χ)ᵀ = proj c := diagonal_transpose _

theorem proj_sq (c : ℕ) : (proj c * proj c : Sq χ) = proj c := by simp only [proj, diagonal_mul_diagonal, ind_sq]

theorem ind_add (α : ℕ) : ind 0 α + ind 1 α = 1 := by cases α <;> simp [ind]

theorem proj_add : (proj 0 + proj 1 : Sq χ) = 1 := by simp only [proj, diagonal_add, ind_add, diagonal_one]

theorem trace_proj (A B : Sq χ) : trace (proj c * A * (proj c * B)ᵀ) = ∑ α : Fin χ, ind c α * (A * Bᵀ) α α := by
  rw [transpose_mul, proj_tp, ← mul_assoc, trace_mul_cycle, ← mul_assoc, proj_sq, mul_assoc]
  --> ⊢ (proj c * (A * Bᵀ)).trace = ∑ α, ind c ↑α * (A * Bᵀ) α α
  exact sum_congr rfl fun _ _ => diagonal_mul ..

theorem op_proj (c : ℕ) : Op (proj c : Sq χ) 1 := ⟨zero_le_one, fun Y => by
  --> ⊢ ‖proj c * Y‖ ≤ 1 * ‖Y‖
  rw [one_mul, norm_eq, norm_eq, trace_proj]
  --> ⊢ √(∑ α, ind c ↑α * (Y * Yᵀ) α α) ≤ √(Y * Yᵀ).trace
  exact sqrt_le_sqrt (sum_le_sum fun i _ => mul_le_of_le_one_left (univ.sum_nonneg fun j _ => mul_self_nonneg (Y i j))
    (ite_le_one le_rfl zero_le_one))⟩

theorem Op.left_proj (h : Op A r) (c : ℕ) : Op (proj c * A) r := one_mul r ▸ (op_proj c).mul h

theorem Op.right_proj (h : Op A r) (c : ℕ) : Op (A * proj c) r := mul_one r ▸ h.mul (op_proj c)

theorem sum_cls (h : 0 < χ) (hc : c < 2) (f : ℕ → ℝ) : ∑ a ∈ range ((χ - 1) ^ c), f (a + c) = ∑ α : Fin χ, ind c α * f α := by
  obtain ⟨n, rfl⟩ := Nat.exists_eq_add_one.2 h
  --> n : ℕ;  h : 0 < n + 1  ⊢ ∑ a ∈ range ((n + 1 - 1) ^ c), f (a + c) = ∑ α, ind c ↑α * f ↑α
  rw [Fin.sum_univ_succ]
  --> ⊢ ∑ a ∈ range ((n + 1 - 1) ^ c), f (a + c) = ind c ↑0 * f ↑0 + ∑ i, ind c ↑i.succ * f ↑i.succ
  obtain rfl | rfl : c = 0 ∨ c = 1 := by omega
  --> ⊢ ∑ a ∈ range ((n + 1 - 1) ^ 0), f (a + 0) = ind 0 ↑0 * f ↑0 + ∑ i, ind 0 ↑i.succ * f ↑i.succ
  · simp [ind]
  --> ⊢ ∑ a ∈ range ((n + 1 - 1) ^ 1), f (a + 1) = ind 1 ↑0 * f ↑0 + ∑ i, ind 1 ↑i.succ * f ↑i.succ
  · rw [pow_one, sum_range]; /-> ⊢ ∑ i, f (↑i + 1) = ind 1 ↑0 * f ↑0 + ∑ i, ind 1 ↑i.succ * f ↑i.succ -/ simp [ind]

theorem op_entries (h : 0 < χ) (hc : c < 2) (he : e < 2) (f : ℕ → ℕ → ℝ) (l : ∀ α β : Fin χ, |A α β| ≤ f α β) :
    Op (blk c e A) √(∑ b ∈ range ((χ - 1) ^ e), ∑ a ∈ range ((χ - 1) ^ c), f (a + c) (b + e) ^ 2) := by
  refine (Op.norm _).mono ?_
  --> ⊢ ‖(blk c e) A‖ ≤ √(∑ b ∈ range ((χ - 1) ^ e), ∑ a ∈ range ((χ - 1) ^ c), f (a + c) (b + e) ^ 2)
  rw [norm_eq, blk_eq, mul_assoc _ A, trace_proj, sum_comm, sum_cls h hc fun a => ∑ b ∈ _, f a (b + e) ^ 2]
  --> ⊢ √(∑ α, ind c ↑α * (A * proj e * (A * proj e)ᵀ) α α) ≤ √(∑ α, ind c ↑α * ∑ b ∈ range ((χ - 1) ^ e), f (↑α) (b + e) ^ 2)
  refine sqrt_le_sqrt (sum_le_sum fun α _ => mul_le_mul_of_nonneg_left ?_ (ind_nonneg ..))
  --> α : Fin χ;  x✝ : α ∈ univ
  --> ⊢ (A * proj e * (A * proj e)ᵀ) α α ≤ ∑ b ∈ range ((χ - 1) ^ e), f (↑α) (b + e) ^ 2
  rw [sum_cls h he (f α · ^ 2), mul_apply]
  --> ⊢ ∑ j, (A * proj e) α j * (A * proj e)ᵀ j α ≤ ∑ α_1, ind e ↑α_1 * f ↑α ↑α_1 ^ 2
  refine sum_le_sum fun β _ => ?_
  --> β : Fin χ;  x✝ : β ∈ univ  ⊢ (A * proj e) α β * (A * proj e)ᵀ β α ≤ ind e ↑β * f ↑α ↑β ^ 2
  rw [transpose_apply, proj, mul_diagonal, mul_mul_mul_comm, ind_sq, mul_comm, ← sq, ← sq_abs]
  --> ⊢ ind e ↑β * |A α β| ^ 2 ≤ ind e ↑β * f ↑α ↑β ^ 2
  exact mul_le_mul_of_nonneg_left (pow_le_pow_left₀ (abs_nonneg _) (l α β) 2) (ind_nonneg ..)

theorem op_const (h : 0 < χ) (l : ∀ α β, |A α β| ≤ 1) : Op (blk 1 1 A) χ :=
  (op_entries h one_lt_two one_lt_two (fun _ _ => 1) l).mono (by simp [-Nat.cast_pred])

/-- For `z < 4`, a bound on a block. For `z = 4`, a bound on `σ` times the corner. -/
def Bd (σ : ℝ) (z : ℕ) (A : Sq χ) (r : ℝ) : Prop := if z = 4 then σ * trace (blk 0 0 A) ≤ r else Op (blk (z / 2 % 2) (z % 2) A) r

theorem blk_corner (h : 0 < χ) (A : Sq χ) : blk 0 0 A = A ⟨0, h⟩ ⟨0, h⟩ • proj 0 := by
  ext ⟨_ | a, _⟩ ⟨_ | b, _⟩ <;> simp [blk_eq, proj, ind, diagonal_apply]

theorem trace_proj_zero (h : 0 < χ) : trace (proj 0 : Sq χ) = 1 := by simpa [proj] using (sum_cls h two_pos 1).symm

theorem norm_proj_zero (h : 0 < χ) : ‖(proj 0 : Sq χ)‖ = 1 := by rw [norm_eq, proj_tp, proj_sq, trace_proj_zero h, sqrt_one]

theorem trace_corner (h : 0 < χ) (A : Sq χ) : trace (blk 0 0 A) = A ⟨0, h⟩ ⟨0, h⟩ := by
  rw [blk_corner h, trace_smul, trace_proj_zero h, smul_eq_mul, mul_one]

theorem Op.corner (k : Op (blk 0 0 A) r) (h : 0 < χ) : |A ⟨0, h⟩ ⟨0, h⟩| ≤ r := by
  simpa only [blk_corner h, smul_mul, proj_sq, norm_smul', norm_proj_zero h, mul_one] using k.2 (proj 0)

namespace Bd

variable {σ : ℝ} {z : ℕ}

theorem mono (h : Bd σ z A r) (e : A = B) (l : r ≤ s) : Bd σ z B s := by
  subst e
  --> ⊢ Bd σ z A s
  unfold Bd at *
  --> h : if z = 4 then σ * trace ((blk 0 0) A) ≤ r else Op ((blk (z / 2 % 2) (z % 2)) A) r
  --> ⊢ if z = 4 then σ * trace ((blk 0 0) A) ≤ s else Op ((blk (z / 2 % 2) (z % 2)) A) s
  split_ifs at h ⊢
  --> h✝ : z = 4;  h : σ * trace ((blk 0 0) A) ≤ r  ⊢ σ * trace ((blk 0 0) A) ≤ s
  exacts [h.trans l, h.mono l]

theorem add (h : Bd σ z A r) (k : Bd σ z B s) : Bd σ z (A + B) (r + s) := by
  simp only [Bd, map_add, trace_add, mul_add] at *
  --> h : if z = 4 then σ * trace ((blk 0 0) A) ≤ r else Op ((blk (z / 2 % 2) (z % 2)) A) r
  --> k : if z = 4 then σ * trace ((blk 0 0) B) ≤ s else Op ((blk (z / 2 % 2) (z % 2)) B) s
  --> ⊢ if z = 4 then σ * trace ((blk 0 0) A) + σ * trace ((blk 0 0) B) ≤ r + s else Op ((blk (z / 2 % 2) (z % 2)) A + (blk (z / 2 % 2) (z % 2)) B) (r + s)
  split_ifs at h k ⊢
  --> h✝ : z = 4;  h : σ * trace ((blk 0 0) A) ≤ r;  k : σ * trace ((blk 0 0) B) ≤ s
  --> ⊢ σ * trace ((blk 0 0) A) + σ * trace ((blk 0 0) B) ≤ r + s
  exacts [add_le_add h k, h.add k]

theorem smul (h : Bd σ z A r) (k : 0 ≤ s) : Bd σ z (s • A) (s * r) := by
  simp only [Bd, LinearMap.map_smul, trace_smul, mul_smul_comm] at *
  --> h : if z = 4 then σ * trace ((blk 0 0) A) ≤ r else Op ((blk (z / 2 % 2) (z % 2)) A) r
  --> ⊢ if z = 4 then s • (σ * trace ((blk 0 0) A)) ≤ s * r else Op (s • (blk (z / 2 % 2) (z % 2)) A) (s * r)
  split_ifs at h ⊢
  --> h✝ : z = 4;  h : σ * trace ((blk 0 0) A) ≤ r  ⊢ s • (σ * trace ((blk 0 0) A)) ≤ s * r
  exacts [mul_le_mul_of_nonneg_left h k, (h.smul s).mono (by rw [abs_of_nonneg k])]

theorem of_op (h : 0 < χ) (n : ℕ) (k : Op (blk (z / 2 % 2) (z % 2) A) r) : Bd ((-1) ^ n) z A r := by
  unfold Bd
  --> ⊢ if z = 4 then (-1) ^ n * trace ((blk 0 0) A) ≤ r else Op ((blk (z / 2 % 2) (z % 2)) A) r
  split_ifs with e
  --> e : z = 4  ⊢ (-1) ^ n * trace ((blk 0 0) A) ≤ r
  · subst e
    --> k : Op ((blk (4 / 2 % 2) (4 % 2)) A) r
    exact le_of_abs_le (by rw [abs_mul, abs_neg_one_pow, one_mul, trace_corner h]; /-> ⊢ |A ⟨0, h⟩ ⟨0, h⟩| ≤ r -/ exact k.corner h)
  --> e : ¬z = 4  ⊢ Op ((blk (z / 2 % 2) (z % 2)) A) r
  · exact k

theorem op (h : Bd σ z A r) (k : z < 4) : Op (blk (z / 2 % 2) (z % 2) A) r := (if_neg k.ne).mp h

end Bd

theorem op_sum {A : ι → Sq χ} {r : ι → ℝ} (h : ∀ i ∈ t, Op (blk c e (A i)) (r i)) (v : ι → ℝ) :
    Op (blk c e (∑ i ∈ t, v i • A i)) (∑ i ∈ t, |v i| * r i) := by
  replace h i hi := (h i hi).smul (v i)
  --> h : ∀ i ∈ t, Op (v i • (blk c e) (A i)) (|v i| * r i)
  refine ⟨sum_nonneg fun i hi => (h i hi).1, fun Y => ?_⟩
  --> Y : Sq χ  ⊢ ‖(blk c e) (∑ i ∈ t, v i • A i) * Y‖ ≤ (∑ i ∈ t, |v i| * r i) * ‖Y‖
  simp only [map_sum, LinearMap.map_smul, Finset.sum_mul]
  --> ⊢ ‖∑ i ∈ t, v i • (blk c e) (A i) * Y‖ ≤ ∑ i ∈ t, |v i| * r i * ‖Y‖
  exact norm_sum_le_of_le _ fun i hi => (h i hi).2 Y

end

end W.Ctr
end

section -- W.Spec.Space
/-! The inner product spaces `V` of environments and `H` of half-open environments. -/

namespace W.Spec
open MeasureTheory Matrix
open scoped RealInnerProductSpace

noncomputable section

section
variable {E E' : Type} [AddCommGroup E] [Module ℝ E] [AddCommGroup E'] [Module ℝ E']

/-- A subspace with a semidefinite form. -/
structure Form (E : Type) [AddCommGroup E] [Module ℝ E] extends Submodule ℝ E where
  ip : E → E → ℝ
  comm x y : ip y x = ip x y
  nonneg x : 0 ≤ ip x x
  add {x y z} : x ∈ carrier → y ∈ carrier → z ∈ carrier → ip (x + y) z = ip x z + ip y z
  smul x y (c : ℝ) : ip (c • x) y = c * ip x y

abbrev Form.core (c : Form E) : PreInnerProductSpace.Core ℝ c.1 :=
  ⟨⟨(c.ip · ·)⟩, (c.comm · ·), (c.nonneg ·), (c.add ·.2 ·.2 ·.2), (c.smul · ·)⟩

def Pre (c : Form E) : Type := c.1

variable {c : Form E} {c' : Form E'}

instance Pre.group : SeminormedAddCommGroup (Pre c) := InnerProductSpace.Core.toSeminormedAddCommGroup (F := c.1) (c := c.core)

instance Pre.space : InnerProductSpace ℝ (Pre c) := .ofCore (F := c.1) c.core

instance Pre.monoid : AddCommMonoid (Pre c) := inferInstance

instance Pre.module : Module ℝ (Pre c) := inferInstance

def Pre.f (x : Pre c) : E := x.1

theorem Pre.ext {x y : Pre c} (h : x.f = y.f) : x = y := Subtype.ext h

def Pre.map (f : E → E') (m : ∀ x ∈ c.carrier, f x ∈ c'.carrier) (a : ∀ x ∈ c.carrier, ∀ y ∈ c.carrier, f (x + y) = f x + f y := by intros; rfl)
    (s : ∀ (t : ℝ) x, f (t • x) = t • f x := by intros; rfl) : Pre c →ₗ[ℝ] Pre c' :=
  ⟨⟨fun x => ⟨f x.f, m _ x.2⟩, fun x y => Pre.ext (a _ x.2 _ y.2)⟩, fun t _ => Pre.ext (s t _)⟩

theorem Pre.norm_le {x : Pre c} {t : ℝ} (h0 : 0 ≤ t) (h : ⟪x, x⟫ ≤ t * ‖x‖) : ‖x‖ ≤ t := le_of_not_gt fun l =>
  h.not_gt (real_inner_self_eq_norm_mul_norm x ▸ mul_lt_mul_of_pos_right l (h0.trans_lt l))

end

variable {χ : ℕ}

theorem add_fro (A B C : Mat χ) : fro (A + B) C = fro A C + fro B C := by simp only [fro_comm _ C, fro_add]

def formV (χ : ℕ) : Form (Fn χ) where
  carrier := {x | Env x}
  add_mem' := Env.add
  zero_mem' := ⟨continuous_const, 0, by simp⟩
  smul_mem' c _ h := Env.smul h c
  ip := dot
  comm x y := by simp only [dot, fro_comm]
  nonneg _ := integral_nonneg fun _ => fro_nonneg _
  add hx hy hz := by simp only [dot, Pi.add_apply, add_fro, integral_add (hz.out.int hx.out.bm) (hz.out.int hy.out.bm)]
  smul x y c := by simp only [dot, Pi.smul_apply, smul_fro, integral_const_mul]

def formH (χ : ℕ) : Form (Fn2 χ) where
  carrier := {x | Env2 x}
  add_mem' := Env2.add
  zero_mem' := Env2.const 0
  smul_mem' c _ h := Env2.smul h c
  ip F G := tot fun v g => fro (F v g) (G v g)
  comm x y := by simp only [fro_comm]
  nonneg _ := integral_nonneg fun _ => hop_nonneg fun _ _ => fro_nonneg _
  add hx hy hz := by rw [tot_add (hx.out.fro hz) (hy.out.fro hz)]; /-> ⊢ (tot fun v g => fro ((x✝ + y✝) v g) (z✝ v g)) = tot fun v g => fro (x✝ v g) (z✝ v g) + fro (y✝ v g) (z✝ v g) -/ simp only [Pi.add_apply, add_fro]
  smul x y c := by simp only [Pi.smul_apply, smul_fro, mul_tot]

abbrev V (χ : ℕ) := Pre (formV χ)

abbrev H (χ : ℕ) := Pre (formH χ)

def Env.v {x : Fn χ} (h : Env x) : V χ := ⟨x, h⟩

theorem Pre.env (x : V χ) : Env x.f := x.2

theorem Pre.env2 (x : H χ) : Env2 x.f := x.2

structure St (χ : ℕ) where
  f : Fn χ
  site : Site f

theorem St.ext {B C : St χ} (h : ∀ g, B.f g = C.f g) : B = C := by cases B; cases C; cases funext h; /-> f✝ : Fn χ;  site✝¹ site✝ : Site f✝;  h : ∀ (g : ℝ), { f := f✝, site := site✝¹ }.f g = { f := f✝, site := site✝ }.f g  ⊢ { f := f✝, site := site✝¹ } = { f := f✝, site := site✝ } -/ rfl

variable (A A' : Mat χ) (B C : St χ) (x y : V χ) (F G : H χ)

def St.tp : St χ := ⟨_, B.2.tp⟩

def St.lm : St χ := ⟨Spec.lm A B.f, B.2.map (A * ·)⟩

def St.rm : St χ := ⟨Spec.rm B.f A, B.2.map (· * A)⟩

def St.size : ℝ := √(opSq B.f)

def tV : V χ →ₗ[ℝ] V χ := Pre.map tp fun _ => Env.tp

def rev : V χ →ₗ[ℝ] V χ := Pre.map (fun y u => y (-u)) fun _ => Env.rev

def lV : V χ →ₗ[ℝ] V χ := Pre.map (lm A) (fun _ h => (congrArg Env (funext fun _ => mul_one _)).mp (Env.sand h A 1))
  (fun _ _ _ _ => funext fun _ => mul_add ..) fun t x => funext fun u => Matrix.mul_smul A t (x u)

def rV : V χ →ₗ[ℝ] V χ := Pre.map (rm · A) (fun _ h => (congrArg Env (by simp only [one_mul]; rfl)).mp (Env.sand h 1 A))
  (fun _ _ _ _ => funext fun _ => add_mul ..) fun t x => funext fun u => Matrix.smul_mul t (x u) A

def sand : V χ →ₗ[ℝ] V χ := rV A ∘ₗ lV A

def tH : H χ →ₗ[ℝ] H χ := Pre.map (fun F u g => (F (9 / 5 - g - u) g)ᵀ) fun _ h => h.out.swap.tp

def lH : H χ →ₗ[ℝ] H χ := Pre.map (fun F u g => A * F u g) (fun _ => (Env2.const A).mul)
  (fun _ _ _ _ => funext₂ fun _ _ => mul_add ..) fun t x => funext₂ fun u g => Matrix.mul_smul A t (x u g)

def rH : H χ →ₗ[ℝ] H χ := Pre.map (fun F u g => F u g * A) (fun _ h => h.out.mul (.const A))
  (fun _ _ _ _ => funext₂ fun _ _ => add_mul ..) fun t x => funext₂ fun u g => Matrix.smul_mul t (x u g) A

def ac : V χ →ₗ[ℝ] H χ := Pre.map (act B.f) (fun _ h => B.2.two.mul h.out.two)
  (fun _ _ _ _ => funext₂ fun _ _ => mul_add ..) fun t x => funext₂ fun u g => Matrix.mul_smul (B.f g) t (x u)

def cl : H χ →ₗ[ℝ] V χ := Pre.map (close · C.f) (fun _ h => h.out.close C.2) (fun F hF G hG => by
    --> ⊢ close (F + G) C.f = close F C.f + close G C.f
    ext u i j
    --> u : ℝ;  i j : Fin χ  ⊢ close (F + G) C.f u i j = (close F C.f + close G C.f) u i j
    simp only [close, Pi.add_apply, add_mul, Matrix.add_apply, of_apply]
    --> ⊢ hop (fun v g => (F v g * C.f g) i j + (G v g * C.f g) i j) u = hop (fun v g => (F v g * C.f g) i j) u + hop (fun v g => (G v g * C.f g) i j) u
    rw [hop_add ((hF.out.mul C.2.two).bm i j) ((hG.out.mul C.2.two).bm i j)]) fun _ _ => by
  --> ⊢ close (x✝¹ • x✝) C.f = x✝¹ • close x✝ C.f
  ext u i j
  --> u : ℝ;  i j : Fin χ  ⊢ close (x✝¹ • x✝) C.f u i j = (x✝¹ • close x✝ C.f) u i j
  simp only [close, Pi.smul_apply, Matrix.smul_mul, Matrix.smul_apply, of_apply, smul_eq_mul, mul_hop]

def pr : V χ →ₗ[ℝ] V χ →ₗ[ℝ] ℝ := (innerₗ _).compl₂ rev

def tw : H χ →ₗ[ℝ] H χ →ₗ[ℝ] ℝ := innerₗ _ ∘ₗ tH

theorem pr_def : pr x y = ⟪x, rev y⟫ := rfl

theorem tw_def : tw F G = ⟪tH F, G⟫ := rfl

theorem tV_tV : tV (tV x) = x := rfl

theorem St.tp_tp : B.tp.tp = B := rfl

theorem tV_f (u) : (tV x).f u = (x.f u)ᵀ := rfl

theorem sand_f (u) : (sand A x).f u = A * x.f u * A := rfl

theorem tH_f (u g) : (tH F).f u g = (F.f (9 / 5 - g - u) g)ᵀ := rfl

theorem lH_f (u g) : (lH A F).f u g = A * F.f u g := rfl

theorem rH_f (u g) : (rH A F).f u g = F.f u g * A := rfl

theorem ac_f (u g) : (ac B x).f u g = B.f g * x.f u := rfl

section
variable {x y x' y' : V χ} {F G F' G' : H χ}

theorem V.ext (h : ∀ u, x.f u = y.f u) : x = y := Pre.ext (funext h)

theorem H.ext (h : ∀ u g, F.f u g = G.f u g) : F = G := Pre.ext (funext₂ h)

theorem V.congr (h : ∀ u, fro (x.f u) (y.f u) = fro (x'.f u) (y'.f u)) : ⟪x, y⟫ = ⟪x', y'⟫ := congrArg (integral _) (funext h)

theorem H.congr (h : ∀ u g, fro (F.f u g) (G.f u g) = fro (F'.f u g) (G'.f u g)) : ⟪F, G⟫ = ⟪F', G'⟫ := tot_congr h

theorem V.ext' (h : ∀ u A, fro A (x.f u) = fro A (y.f u)) : x = y :=
  V.ext fun u => Matrix.ext fun i j => by simpa only [fro_single] using h u (single i j 1)

end

theorem rev_rev : rev (rev x) = x := V.ext fun u => congrArg x.f (neg_neg u)

theorem tH_tH : tH (tH F) = F := H.ext fun _ g => congrArg (F.f · g) (sub_sub_cancel _ _)

theorem inner_rev : ⟪rev x, rev y⟫ = ⟪x, y⟫ := integral_neg_eq_self (fun u => fro (x.f u) (y.f u)) _

theorem inner_tV : ⟪tV x, tV y⟫ = ⟪x, y⟫ := V.congr fun _ => fro_tp _ _

theorem inner_tH : ⟪tH F, tH G⟫ = ⟪F, G⟫ := (tot_swap (F.env2.fro G.2) fun _ _ => (fro_tp _ _).symm).symm

theorem norm_rev : ‖rev x‖ = ‖x‖ := congrArg Real.sqrt (inner_rev x x)

theorem norm_tV : ‖tV x‖ = ‖x‖ := congrArg Real.sqrt (inner_tV x x)

theorem norm_tH : ‖tH F‖ = ‖F‖ := congrArg Real.sqrt (inner_tH F F)

theorem pr_comm : pr x y = pr y x := by rw [pr_def, ← inner_rev, rev_rev, real_inner_comm, pr_def]

theorem tw_comm : tw F G = tw G F := by rw [tw_def, ← inner_tH, tH_tH, real_inner_comm, tw_def]

theorem abs_pr_le : |pr x y| ≤ ‖x‖ * ‖y‖ := norm_rev y ▸ abs_real_inner_le_norm x (rev y)

theorem abs_tw_le : |tw F G| ≤ ‖F‖ * ‖G‖ := norm_tH F ▸ abs_real_inner_le_norm (tH F) G

theorem pr_tV : pr (tV x) y = pr x (tV y) := inner_tV x (rev (tV y))

theorem pr_lV : pr x (lV A y) = pr (lV Aᵀ x) y := V.congr fun _ => fro_left ..

theorem pr_rV : pr x (rV A y) = pr (rV Aᵀ x) y := V.congr fun _ => fro_right ..

theorem tH_lH : tH (lH A F) = rH Aᵀ (tH F) := H.ext fun _ _ => transpose_mul ..

theorem tw_lH : tw (lH A F) G = tw F (rH A G) := H.congr fun _ _ => by simp only [tH_lH, rH_f, fro_right]

theorem lH_lH : lH A (lH A' F) = lH (A * A') F := H.ext fun _ _ => (mul_assoc ..).symm

theorem lH_one : lH 1 F = F := H.ext fun _ _ => one_mul _

theorem lH_ac : lH A (ac B x) = ac (B.lm A) x := H.ext fun _ _ => (mul_assoc ..).symm

theorem rH_ac : rH A (ac B x) = ac B (rV A x) := H.ext fun _ _ => mul_assoc ..

theorem ac_lV : ac B (lV A x) = ac (B.rm A) x := H.ext fun _ _ => (mul_assoc ..).symm

theorem sand_eq : sand A x = lV A (rV A x) := V.ext fun _ => mul_assoc ..

theorem fro_cl (u) : fro A ((cl C F).f u) = hop (fun v g => fro A (F.f v g * C.f g)) u := fro_close F.2 C.2 A u

theorem lV_cl : lV A (cl C F) = cl C (lH A F) := V.ext' fun u X => (fro_left ..).trans (by
  --> ⊢ fro (Aᵀ * X) (Pre.f ((cl C) F) u) = fro X (Pre.f ((cl C) ((lH A) F)) u)
  rw [fro_cl, fro_cl]; /-> ⊢ hop (fun v g => fro (Aᵀ * X) (Pre.f F v g * C.f g)) u = hop (fun v g => fro X (Pre.f ((lH A) F) v g * C.f g)) u -/ simp only [← fro_left, lH_f, mul_assoc])

theorem rV_cl : rV A (cl C F) = cl (C.rm A) F := V.ext' fun u X => (fro_right ..).trans (by
  --> ⊢ fro (X * Aᵀ) (Pre.f ((cl C) F) u) = fro X (Pre.f ((cl (St.rm A C)) F) u)
  rw [fro_cl, fro_cl]; /-> ⊢ hop (fun v g => fro (X * Aᵀ) (Pre.f F v g * C.f g)) u = hop (fun v g => fro X (Pre.f F v g * (St.rm A C).f g)) u -/ simp only [← fro_right, St.rm, rm, mul_assoc])

theorem tV_cl : tV (cl C (ac B x)) = cl B.tp (ac C.tp (tV x)) := Pre.ext (tp_O B.tp.f C.f x.f)

theorem pr_cl : pr x (cl C F) = tw (ac C (tV x)) F := (pair_close F.2 C.2).trans (tot_congr fun _ _ =>
  (fro_right ..).trans (congrArg (fro · _) (transpose_mul _ _).symm))

variable {A} in
theorem pr_sand (h : Aᵀ = A) : pr x (sand A y) = pr (sand A x) y := by rw [sand_eq, pr_lV, pr_rV, h]; /-> ⊢ (pr ((rV A) ((lV A) x))) y = (pr ((sand A) x)) y -/ rfl

variable {A} in
theorem tV_sand (h : Aᵀ = A) : tV (sand A x) = sand A (tV x) := V.ext fun _ => by
  --> ⊢ Pre.f (tV ((sand A) x)) x✝ = Pre.f ((sand A) (tV x)) x✝
  simp only [tV_f, sand_f, transpose_mul, h, mul_assoc]

theorem opSq_nonneg (B : Fn χ) : 0 ≤ opSq B := integral_nonneg fun _ => mul_nonneg (Real.exp_nonneg _) (fro_nonneg _)

theorem St.size_tp : B.tp.size = B.size := by simp only [size, opSq, tp, Spec.tp, fro_tp]

theorem St.size_nonneg : 0 ≤ B.size := Real.sqrt_nonneg _

theorem St.opSq_rm (A) : opSq (Spec.rm B.f A) ≤ opSq B.f * fro A A :=
  (integral_mono (B.rm A).2.int (B.2.int.mul_const _) fun _ => (mul_le_mul_of_nonneg_left (fro_mul_le ..) (Real.exp_nonneg _)).trans (mul_assoc ..).ge).trans_eq
    (integral_mul_const (fro A A) _)

theorem sq_ac_le {a : ℝ → ℝ} (i : Integrable a) (h : ∀ u, opSq (rm B.f (x.f u)) ≤ a u) : ⟪ac B x, ac B x⟫ ≤ ∫ u, a u :=
  tot_le ((ac B x).env2.fro (ac B x).2) i (fun _ => (B.rm _).2.int) (fun _ _ => fro_nonneg _) h

theorem norm_ac : ‖ac B x‖ ≤ B.size * ‖x‖ := (Real.sqrt_le_sqrt ((sq_ac_le B x ((x.env.int x.env.bm).const_mul (opSq B.f))
  fun _ => B.opSq_rm _).trans_eq (integral_const_mul ..))).trans_eq (Real.sqrt_mul (opSq_nonneg _) _)

theorem norm_cl : ‖cl C F‖ ≤ C.size * ‖F‖ := Pre.norm_le (mul_nonneg C.size_nonneg (norm_nonneg F)) <| by
  --> ⊢ ⟪(cl C) F, (cl C) F⟫ ≤ C.size * ‖F‖ * ‖(cl C) F‖
  nth_rw 2 [← rev_rev (cl C F)]
  --> ⊢ ⟪(cl C) F, rev (rev ((cl C) F))⟫ ≤ C.size * ‖F‖ * ‖(cl C) F‖
  grw [← pr_def, pr_comm, pr_cl, le_abs_self (tw _ F), abs_tw_le, norm_ac, norm_tV, norm_rev, mul_right_comm]

/-- `act B 1` -/
def St.h : H χ := ⟨act B.f 1, B.2.two.mul (.const 1)⟩

def outer : V χ := (x.env.mul y.env.tp).v

theorem inner_ac : ⟪ac B x, ac C y⟫ = pr (outer x y) (cl C B.tp.h) := by
  refine (tot_swap ((ac B x).env2.fro (ac C y).2) fun v g => ?_).trans (pair_close B.tp.h.2 C.2).symm
  --> v g : ℝ
  --> ⊢ fro (Pre.f ((ac B) x) (9 / 5 - g - v) g) (↑((ac C) y) (9 / 5 - g - v) g) = fro (↑(outer x y) (9 / 5 - g - v)) (↑B.tp.h v g * C.f g)
  generalize _ - v = u
  --> u : ℝ  ⊢ fro (Pre.f ((ac B) x) u g) (↑((ac C) y) u g) = fro (↑(outer x y) u) (↑B.tp.h v g * C.f g)
  show fro (B.f g * x.f u) (C.f g * y.f u) = fro (x.f u * (y.f u)ᵀ) ((B.f g)ᵀ * 1 * C.f g)
  rw [← fro_right, mul_one, mul_assoc, fro_left (x.f u), transpose_transpose]

theorem wDot_eq : wDot B.f x.f C.f y.f = ⟪ac B x, ac C y⟫ :=
  (congrArg (integral _) (funext fun _ => fro_right ..)).trans (inner_ac B C x y).symm

end

end W.Spec
end

section -- W.Ctr.Block
/-! Norms that weight the four blocks of a matrix, and bounds for them on products. -/

namespace W.Ctr
open Finset Matrix Spec
open scoped Matrix.Norms.Frobenius

noncomputable section

variable {χ a b : ℕ} (X Y : Sq χ) {L : Sq χ} {r : ℕ → ℕ → ℝ} {w w' τ : ℕ → ℝ} {c : ℝ}

abbrev bk (z : ℕ) : Sq χ →ₗ[ℝ] Sq χ := blk (z / 2 % 2) (z % 2)

def wn (w : ℕ → ℝ) (X : Sq χ) : ℝ := ∑ z ∈ range 4, w z * ‖bk z X‖ ^ 2

theorem entry_le (i j : Fin χ) : |X i j| ≤ ‖X‖ := sqrt_fro X ▸ abs_le_fro X i j

theorem proj_proj : proj a * (proj a * X) = proj a * X := by rw [← mul_assoc, proj_sq]

theorem blk_apply (i j : Fin χ) : blk a b X i j = ind a i * X i j * ind b j := by simp only [blk_eq, proj, mul_diagonal, diagonal_mul]

theorem blk_blk : blk a b (blk a b X) = blk a b X := by simp only [blk_eq, mul_assoc, proj_proj, proj_sq]

theorem fro_blk : fro X (blk a b Y) = fro (blk a b X) Y := by simp only [blk_eq, fro_left, fro_right _ Y, proj_tp, mul_assoc]

theorem blk_mul : blk a b (X * Y) = blk a 0 X * blk 0 b Y + blk a 1 X * blk 1 b Y := by
  simp only [blk_eq, mul_assoc, proj_proj, ← mul_add, ← add_mul, proj_add, one_mul]

macro "four" : tactic => `(tactic| simp only [wn, bk, sum_range_succ, sum_range_zero, zero_add, Nat.reduceDiv, Nat.reduceMod, Nat.reduceAdd, Nat.reduceMul])

theorem sum_bk : ∑ z ∈ range 4, bk z X = X := by
  four
  --> ⊢ (blk 0 0) X + (blk 0 1) X + (blk 1 0) X + (blk 1 1) X = X
  simp only [blk_eq, add_assoc (proj 0 * X), ← mul_add, ← add_mul, proj_add, one_mul, mul_one]

theorem fro_sum (s : Finset ℕ) (f : ℕ → Sq χ) : fro X (∑ z ∈ s, f z) = ∑ z ∈ s, fro X (f z) := by
  simp only [fro, Finset.mul_sum, trace_sum]

theorem fro_bk (z : ℕ) : fro X (bk z X) = ‖bk z X‖ ^ 2 := by rw [← fro_self, ← fro_blk, blk_blk]

theorem wn_one : ‖X‖ ^ 2 = wn 1 X := by simp only [wn, Pi.one_apply, one_mul, ← fro_bk, ← fro_sum, sum_bk, fro_self]

theorem mul_wn : c * wn w X = wn (c * w ·) X := by simp only [wn, mul_sum, mul_assoc]

theorem wn_smul : wn w (c • X) = c ^ 2 * wn w X := by
  simp only [wn, LinearMap.map_smul, norm_smul', mul_pow, sq_abs, mul_sum, mul_left_comm]

theorem wn_mono (h : ∀ z < 4, w z ≤ w' z) : wn w X ≤ wn w' X :=
  sum_le_sum fun z hz => mul_le_mul_of_nonneg_right (h z (mem_range.1 hz)) (sq_nonneg _)

theorem wn_symm (e : Xᵀ = X) (h : ∀ z < 4, 2 * w z ≤ w' (z / 2 % 2) + w' (z % 2)) : wn w X ≤ wn (fun z => w' (z / 2 % 2)) X := by
  refine le_of_mul_le_mul_left ((mul_wn X).trans_le ((wn_mono X h).trans_eq ?_)) two_pos
  --> ⊢ wn (fun z => w' (z / 2 % 2) + w' (z % 2)) X = 2 * wn (fun z => w' (z / 2 % 2)) X
  four
  --> ⊢ (w' 0 + w' 0) * ‖(blk 0 0) X‖ ^ 2 + (w' 0 + w' 1) * ‖(blk 0 1) X‖ ^ 2 + (w' 1 + w' 0) * ‖(blk 1 0) X‖ ^ 2 + (w' 1 + w' 1) * ‖(blk 1 1) X‖ ^ 2 = 2 * (w' 0 * ‖(blk 0 0) X‖ ^ 2 + w' 0 * ‖(blk 0 1) X‖ ^ 2 + w' 1 * ‖(blk 1 0) X‖ ^ 2 + w' 1 * ‖(blk 1 1) X‖ ^ 2)
  rw [← frobenius_norm_transpose (blk 0 1 X)]
  --> ⊢ (w' 0 + w' 0) * ‖(blk 0 0) X‖ ^ 2 + (w' 0 + w' 1) * ‖((blk 0 1) X)ᵀ‖ ^ 2 + (w' 1 + w' 0) * ‖(blk 1 0) X‖ ^ 2 + (w' 1 + w' 1) * ‖(blk 1 1) X‖ ^ 2 = 2 * (w' 0 * ‖(blk 0 0) X‖ ^ 2 + w' 0 * ‖((blk 0 1) X)ᵀ‖ ^ 2 + w' 1 * ‖(blk 1 0) X‖ ^ 2 + w' 1 * ‖(blk 1 1) X‖ ^ 2)
  simp only [blk_eq, transpose_mul, e, proj_tp, mul_assoc]
  --> ⊢ (w' 0 + w' 0) * ‖proj 0 * (X * proj 0)‖ ^ 2 + (w' 0 + w' 1) * ‖proj 1 * (X * proj 0)‖ ^ 2 + (w' 1 + w' 0) * ‖proj 1 * (X * proj 0)‖ ^ 2 + (w' 1 + w' 1) * ‖proj 1 * (X * proj 1)‖ ^ 2 = 2 * (w' 0 * ‖proj 0 * (X * proj 0)‖ ^ 2 + w' 0 * ‖proj 1 * (X * proj 0)‖ ^ 2 + w' 1 * ‖proj 1 * (X * proj 0)‖ ^ 2 + w' 1 * ‖proj 1 * (X * proj 1)‖ ^ 2)
  ring

def scale (w : ℕ → ℝ) : Sq χ := diagonal fun i => w (min i.1 1)

theorem ind_mul (i : ℕ) : ind a i * w (min i 1) = ind a i * w a := by simp +contextual only [ind, ite_mul, zero_mul]

theorem wn_scale : ‖scale w * X * scale w'‖ ^ 2 = wn (fun z => (w (z / 2 % 2) * w' (z % 2)) ^ 2) X := by
  have (a b : ℕ) : blk a b (scale w * X * scale w') = (w a * w' b) • blk a b X := by
    ext i j
    --> i j : Fin χ  ⊢ (blk a b) (scale w * X * scale w') i j = ((w a * w' b) • (blk a b) X) i j
    simp only [blk_apply, scale, Matrix.smul_apply, mul_diagonal, diagonal_mul, smul_eq_mul]
    --> ⊢ ind a ↑i * (w (min (↑i) 1) * X i j * w' (min (↑j) 1)) * ind b ↑j = w a * w' b * (ind a ↑i * X i j * ind b ↑j)
    linear_combination ind_mul (w := w) (a := a) i * X i j * ind b j * w' b + ind_mul (w := w') (a := b) j * X i j * ind a i * w (min i.1 1)
  rw [wn_one]
  --> ⊢ wn 1 (scale w * X * scale w') = wn (fun z => (w (z / 2 % 2) * w' (z % 2)) ^ 2) X
  simp only [wn, bk, this, norm_smul', mul_pow |_|, sq_abs, Pi.one_apply, one_mul]

theorem scale_one : (scale 1 : Sq χ) = 1 := diagonal_one

theorem norm_scale : ‖scale w * X‖ ^ 2 = wn (fun z => w (z / 2 % 2) ^ 2) X := by
  simpa only [scale_one, Pi.one_apply, mul_one] using wn_scale X (w := w) (w' := 1)

def Blocks (L : Sq χ) (r : ℕ → ℕ → ℝ) : Prop := ∀ a < 2, ∀ b < 2, Op (blk a b L) (r a b)

def gain (u w τ : ℝ) (r : ℕ → ℕ → ℝ) (c : ℕ) : ℝ := u * r 0 c * (r 0 0 + τ * r 0 1) + w * r 1 c * (r 1 0 + τ * r 1 1)

namespace Blocks

variable (h : Blocks L r)
include h

theorem left (ha : a < 2 := by decide) : ‖blk a b (L * X)‖ ≤ r a 0 * ‖blk 0 b X‖ + r a 1 * ‖blk 1 b X‖ :=
  blk_mul L X ▸ norm_add_le_of_le ((h a ha 0 two_pos).2 _) ((h a ha 1 one_lt_two).2 _)

theorem right (hb : b < 2) : fro (X * L) (blk a b Y) ≤ (r 0 b * ‖blk a 0 X‖ + r 1 b * ‖blk a 1 X‖) * ‖blk a b Y‖ := by
  nth_rw 1 [← blk_blk Y, fro_blk, blk_mul]
  --> ⊢ fro ((blk a 0) X * (blk 0 b) L + (blk a 1) X * (blk 1 b) L) ((blk a b) Y) ≤ …
  exact (trace_le _ _).trans (mul_le_mul_of_nonneg_right
    (norm_add_le_of_le ((h 0 two_pos b hb).right _) ((h 1 one_lt_two b hb).right _)) (norm_nonneg _))

theorem gain_le {u w τ : ℝ} (hu : 0 < u) (hw : 0 < w) (hτ : 0 < τ) (x y : ℝ) :
    u * (r 0 0 * x + r 0 1 * y) ^ 2 + w * (r 1 0 * x + r 1 1 * y) ^ 2 ≤ gain u w τ r 0 / τ ^ 0 * x ^ 2 + gain u w τ r 1 / τ ^ 1 * y ^ 2 := by
  have p (a ha) := mul_nonneg (h a ha 0 two_pos).1 (h a ha 1 one_lt_two).1
  --> p : ∀ a < 2, 0 ≤ r a 0 * r a 1
  refine (le_add_of_nonneg_right (mul_nonneg (add_nonneg (mul_nonneg hu.le (p 0 two_pos)) (mul_nonneg hw.le (p 1 one_lt_two)))
    (div_nonneg (sq_nonneg (τ * x - y)) hτ.le))).trans_eq ?_
  --> ⊢ … + (u * (r 0 0 * r 0 1) + w * (r 1 0 * r 1 1)) * ((τ * x - y) ^ 2 / τ) = …
  unfold gain
  --> ⊢ … = (u * r 0 0 * (r 0 0 + τ * r 0 1) + w * r 1 0 * (r 1 0 + τ * r 1 1)) / τ ^ 0 * x ^ 2 + (u * r 0 1 * (r 0 0 + τ * r 0 1) + w * r 1 1 * (r 1 0 + τ * r 1 1)) / τ ^ 1 * y ^ 2
  field

variable (hw : ∀ z, 0 < w z) (hτ : ∀ z, 0 < τ z)
include hw hτ

theorem wn_left : wn w (L * X) ≤ wn (fun z => gain (w (z % 2)) (w (z % 2 + 2)) (τ (z % 2)) r (z / 2 % 2) / τ (z % 2) ^ (z / 2 % 2)) X := by
  have p (b) := h.gain_le (hw b) (hw (b + 2)) (hτ b) ‖blk 0 b X‖ ‖blk 1 b X‖
  --> p : ∀ (b : ℕ), w b * (r 0 0 * ‖(blk 0 b) X‖ + r 0 1 * ‖(blk 1 b) X‖) ^ 2 + w (b + 2) * (r 1 0 * ‖(blk 0 b) X‖ + r 1 1 * ‖(blk 1 b) X‖) ^ 2 ≤ gain (w b) (w (b + 2)) (τ b) r 0 / τ b ^ 0 * ‖(blk 0 b) X‖ ^ 2 + gain (w b) (w (b + 2)) (τ b) r 1 / τ b ^ 1 * ‖(blk 1 b) X‖ ^ 2
  refine (sum_le_sum fun z _ => mul_le_mul_of_nonneg_left (pow_le_pow_left₀ (norm_nonneg _) (h.left X (Nat.mod_lt _ two_pos)) 2) (hw z).le).trans ?_
  --> ⊢ ∑ i ∈ range 4, w i * (r (i / 2 % 2) 0 * ‖(blk 0 (i % 2)) X‖ + r (i / 2 % 2) 1 * ‖(blk 1 (i % 2)) X‖) ^ 2 ≤ …
  four
  linear_combination p 0 + p 1

theorem wn_right {p : ℕ → ℝ} (hp : ∀ z, 0 < p z) : 2 * fro (∑ z ∈ range 4, p z • bk z Y) (X * L) + -1 * wn (1 / w ·) X ≤
    wn (fun z => gain (w (z / 2 % 2 * 2)) (w (z / 2 % 2 * 2 + 1)) (τ (z / 2 % 2)) r (z % 2) / τ (z / 2 % 2) ^ (z % 2) * p z ^ 2) Y := by
  have q (a) := h.gain_le (hw (a * 2)) (hw (a * 2 + 1)) (hτ a) (p (a * 2) * ‖blk a 0 Y‖) (p (a * 2 + 1) * ‖blk a 1 Y‖)
  --> q : ∀ (a : ℕ), w (a * 2) * (r 0 0 * (p (a * 2) * ‖(blk a 0) Y‖) + r 0 1 * (p (a * 2 + 1) * ‖(blk a 1) Y‖)) ^ 2 + w (a * 2 + 1) * (r 1 0 * (p (a * 2) * ‖(blk a 0) Y‖) + r 1 1 * (p (a * 2 + 1) * ‖(blk a 1) Y‖)) ^ 2 ≤ gain (w (a * 2)) (w (a * 2 + 1)) (τ a) r 0 / τ a ^ 0 * (p (a * 2) * ‖(blk a 0) Y‖) ^ 2 + gain (w (a * 2)) (w (a * 2 + 1)) (τ a) r 1 / τ a ^ 1 * (p (a * 2 + 1) * ‖(blk a 1) Y‖) ^ 2
  have t (a c) := two_mul_le_add_mul_sq (a := r c 0 * (p (a * 2) * ‖blk a 0 Y‖) + r c 1 * (p (a * 2 + 1) * ‖blk a 1 Y‖))
    (b := ‖blk a c X‖) (hw (a * 2 + c))
  --> t : ∀ (a c : ℕ), 2 * (r c 0 * (p (a * 2) * ‖(blk a 0) Y‖) + r c 1 * (p (a * 2 + 1) * ‖(blk a 1) Y‖)) * ‖(blk a c) X‖ ≤ w (a * 2 + c) * (r c 0 * (p (a * 2) * ‖(blk a 0) Y‖) + r c 1 * (p (a * 2 + 1) * ‖(blk a 1) Y‖)) ^ 2 + (w (a * 2 + c))⁻¹ * ‖(blk a c) X‖ ^ 2
  grw [fro_comm, fro_sum, sum_le_sum fun z _ => (fro_smul ..).trans_le (mul_le_mul_of_nonneg_left (h.right X Y (Nat.mod_lt _ two_pos)) (hp z).le)]
  --> ⊢ 2 * ∑ i ∈ range 4, p i * ((r 0 (i % 2) * ‖(blk (i / 2 % 2) 0) X‖ + r 1 (i % 2) * ‖(blk (i / 2 % 2) 1) X‖) * ‖(blk (i / 2 % 2) (i % 2)) Y‖) + -1 * wn (fun x => 1 / w x) X ≤ …
  four
  linear_combination q 0 + q 1 + t 0 0 + t 0 1 + t 1 0 + t 1 1

end Blocks

theorem sq_add_le {p q : ℝ} (hp : 0 < p) (hq : 0 < q) (h : p + q ≤ p * q) : ‖X + Y‖ ^ 2 ≤ p * ‖X‖ ^ 2 + q * ‖Y‖ ^ 2 := by
  refine (pow_le_pow_left₀ (norm_nonneg _) (norm_add_le X Y) 2).trans (le_of_mul_le_mul_left ?_ (add_pos hp hq))
  --> ⊢ (p + q) * (‖X‖ + ‖Y‖) ^ 2 ≤ (p + q) * (p * ‖X‖ ^ 2 + q * ‖Y‖ ^ 2)
  linear_combination h * (‖X‖ + ‖Y‖) ^ 2 + sq_nonneg (p * ‖X‖ - q * ‖Y‖)

variable {α : Type} [MeasurableSpace α] {F : α → Sq χ} (h : BMM F)
include h

theorem bm_bk (z : ℕ) : BMM fun u => bk z (F u) := ((BMM.const _).mul h).mul (.const _)

theorem bm_sq : BM (‖F ·‖ ^ 2) := by simpa only [fro_self] using h.fro h

theorem bm_norm : BM (‖F ·‖) := by
  simp only [← sqrt_fro]
  --> ⊢ BM fun x => √(fro (F x) (F x))
  obtain ⟨m, C, l⟩ := h.fro h
  --> m : Measurable fun x => fro (F x) (F x);  C : ℝ;  l : ∀ (x : α), ‖fro (F x) (F x)‖ ≤ C
  exact ⟨m.sqrt, √C, fun u => (abs_of_nonneg (Real.sqrt_nonneg _)).trans_le (Real.sqrt_le_sqrt (le_of_abs_le (l u)))⟩

theorem bm_wn (w : ℕ → ℝ) : BM fun u => wn w (F u) := by
  simp only [wn, sum_range]
  --> ⊢ BM fun u => ∑ i, w ↑i * ‖(bk ↑i) (F u)‖ ^ 2
  exact .sum fun z => (BM.const _).mul (bm_sq (bm_bk h z))

end

end W.Ctr
end

section -- W.Ctr.Net
/-! The conditions that num/gen/net.py checks. See doc/ctr.md. An index `I < M` is block `I % 4` on cell `I / 4`, and `M` is `ℓ`. -/

namespace W.Ctr
open Finset

noncomputable section

def ν : ℝ := 1025 / 1024

def bit (k j : ℕ) : ℝ := (k / 2 ^ j % 2 : ℕ)

theorem ν_pos : 0 < ν := by norm_num [ν]

theorem one_le_ν : |1| ≤ ν := by norm_num [ν]

theorem bit_nonneg (k j : ℕ) : 0 ≤ bit k j := Nat.cast_nonneg _

def ix (n z : ℕ) : ℕ := 4 * n + z % 4

theorem ix_eq (n z : ℕ) : ix n z / 4 = n ∧ ix n z / 2 % 2 = z / 2 % 2 ∧ ix n z % 2 = z % 2 := by unfold ix; /-> ⊢ (4 * n + z % 4) / 4 = n ∧ (4 * n + z % 4) / 2 % 2 = z / 2 % 2 ∧ (4 * n + z % 4) % 2 = z % 2 -/ omega

theorem sum_ix (f : ℕ → ℝ) : ∀ N, ∑ J ∈ range (4 * N), f J = ∑ n ∈ range N, ∑ z ∈ range 4, f (ix n z)
  | 0 => rfl
  | N + 1 => by rw [Nat.mul_succ, sum_range_add, sum_ix f N, sum_range_succ _ N]; /-> ⊢ ∑ n ∈ range N, ∑ z ∈ range 4, f (ix n z) + ∑ x ∈ range 4, f (4 * N + x) = ∑ x ∈ range N, ∑ z ∈ range 4, f (ix x z) + ∑ z ∈ range 4, f (ix N z) -/ rfl

def If (p q : Prop) : Prop := ¬p ∨ q

theorem If.get {p q : Prop} (h : If p q) (hp : p := by omega) : q := h.neg_resolve_left hp

structure Net where
  (N dim sign bits : ℕ) (k : Spec.Consts) (Λ ρ S : ℝ) (raw : ℕ → ℕ → ℝ) (R hint : ℕ → ℕ → ℕ → ℝ)

namespace Net

variable (G : Net) (k o j n I J : ℕ)

def v : ℝ := max (if k = 0 ∧ 0 < I % 4 then 0 else G.hint k j I) (k / 2 ^ G.bits)

abbrev e := G.v 0 0
abbrev l := G.v 0 1
abbrev c := G.v 1 0
abbrev p' := G.v 1 1
abbrev sup := G.v 1 2
abbrev sup' := G.v 1 3
abbrev big := G.v 1 4 0
abbrev ε := G.v 1 4 1
abbrev lo := G.v 1 4 2
abbrev hi := G.v 1 4 3
abbrev m := G.v 1 5
abbrev φ := G.v 1 6
abbrev s := G.v 2
abbrev g := G.v 3
abbrev b := G.v 4
abbrev h := G.v 5
abbrev a := G.v 6
abbrev A := G.v 7
abbrev x := G.v 8
abbrev y := G.v 9
abbrev f := G.v 10
abbrev z := G.v 11
abbrev p := G.v 12
abbrev q := G.v 13
abbrev w := G.v 14
abbrev τ := G.v 15
abbrev w' := G.v 16
abbrev τ' := G.v 17

def M : ℕ := 4 * G.N

def γ : ℝ := if I < G.M then |G.raw 2 (I / 4)| else 1

def μ : ℝ := |G.raw 1 n|

def P : ℝ := |G.raw 0 n|

def lam : ℝ := if k = 0 then G.Λ else 1

def C : ℝ := if j = 0 then 2 * G.k.Ct else if j = 1 then 1000 * G.k.Cl else if j = 2 then G.k.Ct else if j = 3 then G.k.Cb else if j = 4 then G.k.C else G.k.Ce

def ip (x y : ℕ → ℝ) : ℝ := ∑ J ∈ range n, x J * (G.γ J * y J)

def thin (x y : ℕ → ℝ) : ℝ := ∑ n ∈ range G.N, x (4 * n) * (G.γ (4 * n) * y (4 * n))

def r (m a b : ℕ) : ℝ := G.R (if o = 0 then 2 * b + a else 2 * a + b) n m

def mid : ℝ := if I % 4 + J % 4 = 0 then (G.R 0 (I / 4) (J / 4) ^ 2 + min (G.R 4 (I / 4) (J / 4)) 0 ^ 2) / 2 else 0

def wid : ℝ := |G.r o (I / 4) (J / 4) (I / 2 % 2) (J / 2 % 2) * G.r 1 (I / 4) (J / 4) (J % 2) (I % 2) - G.mid I J|

def dif : ℝ := G.mid I J - G.e I * G.l J

def top : ℝ := |G.dif I J| + G.wid o I J

def K : ℝ := ν * if I < G.M then if J < G.M then G.top o I J else G.s o I else G.g o J

def left : ℝ := gain (G.w j (I % 2)) (G.w j (I % 2 + 2)) (G.τ j (4 * (I / 4) + I % 2)) (G.r (j / 4) n (I / 4)) (I / 2 % 2)

def right : ℝ := gain (G.w' j (I / 2 % 2 * 2)) (G.w' j (I / 2 % 2 * 2 + 1)) (G.τ' j (4 * (I / 4) + I / 2 % 2)) (G.r 1 (I / 4) n) (I % 2)

def tau : ℝ := G.τ j (4 * (I / 4) + I % 2) ^ (I / 2 % 2)

def room : ℝ := G.C j ^ 2 * G.lam (I / 2 % 2) ^ 2 - ν ^ 2 * (1 / G.w' j I)

def rim : ℝ := G.sup I + k / 128 * (G.s 0 I - G.e I)

abbrev Shape (ip : (ℕ → ℝ) → (ℕ → ℝ) → ℝ) (K : ℕ → ℝ) : Prop := (|ip (G.dif I) G.e| + ip (G.wid j I) G.e + G.ip G.M K (G.s j)) * 64 ≤ 63 * G.s j I ∧
  4000 * G.ε * G.b j I ≤ G.s j I ∧ |ip (G.dif · I) G.l| + ip (G.wid j · I) G.l ≤ G.g j I ∧ ν * (G.e I + G.s j I) ≤ G.h j I

@[mk_iff] structure At : Prop where
  decay : If (j < 2) (G.ip (G.M + 1) (G.K j I) (G.b j) ≤ G.k.θ * G.b j I ∧ G.c I ≤ G.big * G.b j I)
  thin : If (j < 2 ∧ I < G.M) (G.Shape j I G.thin (G.K j I))
  star : If (j < 2 ∧ I = 0) (|G.ip G.M G.l G.e - 1| + 1 / 4000 ≤ G.g j G.M ∧ G.ip G.M G.l G.c ≤ G.c G.M)
  schur : G.ip (G.M + 1) (G.K (j / 4) I) (G.x j) ≤ G.A j I ∧ G.a j I + G.A j I ≤ G.x j I ∧
    G.q j I * (bit 122 j * G.a j I + G.A j I + G.h (j / 4) I * G.m j) ≤ G.y j I ∧ G.ip (G.M + 1) (G.K (j / 4) · I) (G.z j) ≤ G.f j I ∧
    G.y j I + G.f j I + (if I < G.M then 0 else bit 41 j * G.φ j) ≤ G.z j I ∧
    bit 122 j * G.y j I + G.f j I + (if I < G.M then G.p j G.M * G.a j G.M * G.l I else bit 38 j * G.φ j) ≤ G.p j I * G.a j I
  sums : If (I = 0) (0 ≤ G.C j ∧ G.ip G.M G.l (G.a j) ≤ G.a j G.M ∧ G.ip (G.M + 1) (G.y j) (G.h (j / 4)) ≤ G.φ j ∧
    bit 38 j * G.a j G.M + bit 41 j * G.A j G.M ≤ G.m j)
  source : If (j < 4 ∧ I < G.M) (2 * G.p j I ≤ G.lam (I / 2 % 2) ^ 4 + G.lam (I % 2) ^ 4 ∧ 1 ≤ G.γ I * G.c I ^ 2 ∧ 1 ≤ G.p' I * G.p 0 I)
  target : If (j < 3 ∧ I < G.M) (1 ≤ G.C j ^ 2 * G.q j I)
  left : If (2 < j ∧ I < G.M) (G.P (I / 4) * ∑ n ∈ range G.N, G.left j n I * G.μ n ≤ G.q j I * G.tau j I)
  right : If (3 < j ∧ I < G.M) (G.p j I * G.P (I / 4) * ∑ n ∈ range G.N, G.right j n I * G.μ n ≤ G.τ' j (4 * (I / 4) + I / 2 % 2) ^ (I % 2))
  pairs : If (j = 0 ∧ I < G.M) (∀ n < G.N, G.P n * (G.P (I / 4) * G.left 3 n I) ≤ G.q 3 I * G.tau 3 I ∧
    G.P n * G.P (I / 4) * ((G.R 0 n (I / 4) + G.R 1 n (I / 4) + G.R 2 n (I / 4) + G.R 3 n (I / 4)) * G.dim) ^ 4 ≤ G.k.C')
  mix : If (3 < j ∧ j < 6 ∧ I < 4) (0 < G.room j I ∧ G.room j I + G.w j I ≤ G.room j I * G.w j I * G.lam (I % 2) ^ 2)
  last : If (I < 4) (ν ^ 2 * (1 / G.w' 6 I) ≤ G.m 6 * G.lam (I / 2 % 2) ^ 2 ∧ 1 ≤ G.m 6 * G.w 6 I ∧ 1 ≤ G.k.Cb ^ 2 * G.w 3 I)
  sup : If (j = 0) (√(G.ip G.M (fun J => (G.K 0 I J + G.K 0 I G.M * G.l J) ^ 2) G.p') + G.ip (G.M + 1) (G.K 0 I) G.sup < G.sup I)
  cell : If (j = 0 ∧ I < G.N) ((G.P I * G.sup' (4 * I) ≤ G.k.Cy ∧ G.rim 381 (4 * I) < G.sup' (4 * I) ∧
    (G.rim 192 (4 * I + 1) + G.rim 192 (4 * I + 2)) ^ 2 ≤ 4 * (G.sup' (4 * I) - G.rim 381 (4 * I)) * (G.sup' (4 * I) - G.rim 0 (4 * I + 3))) ∧
    (G.lo * (G.e (4 * I) + G.s 0 (4 * I)) ≤ G.ρ - G.k.y ∧ G.ρ + G.k.y ≤ G.hi * (G.e (4 * I) - G.s 0 (4 * I)) ∨ G.P I < 1))
  one : If (j + I = 0) ((0 ≤ G.k.θ ∧ G.k.θ ≤ 9 / 10) ∧ (1 ≤ G.Λ ∧ G.Λ ≤ 10) ∧ 0 ≤ G.k.d ∧ ν * (96 + ν * G.sup G.M) * G.k.d ≤ G.k.ε * G.lo ∧ 0 ≤ G.k.P ∧ 0 ≤ G.k.Ca)
  small : If (j + I = 0) (G.big * G.k.d ≤ G.ε * G.lo ∧ G.ε * G.b 0 G.M ≤ 1 / 100000 ∧
    1 + G.big * (√(G.ip G.M (G.b 0) (G.b 0)) + 11 * G.b 0 G.M * √(G.ip G.M (G.h 0) (G.h 0))) ≤ G.k.C')
  scale : If (j + I = 0) ((ν * G.hi) ^ 2 * G.φ 6 ≤ (G.S * G.k.P) ^ 2 ∧ (ν * G.S) ^ 2 * G.m 6 ≤ G.q 6 G.M * (G.lo * G.k.Ca) ^ 2 ∧ 1 ≤ G.q 1 G.M * (G.lo * G.k.Cl) ^ 2)

theorem v_nonneg : 0 ≤ G.v k j I := le_max_of_le_right (by positivity)

theorem v_pos (h : Nat.ble 1 k := by rfl) : 0 < G.v k j I :=
  lt_max_of_lt_right (div_pos (Nat.cast_pos.2 (Nat.le_of_ble_eq_true h)) (pow_pos two_pos _))

theorem γ_nonneg : 0 ≤ G.γ I := ite_nonneg (abs_nonneg _) zero_le_one

theorem μ_nonneg : 0 ≤ G.μ n := abs_nonneg _

theorem P_nonneg : 0 ≤ G.P n := abs_nonneg _

theorem wid_nonneg : 0 ≤ G.wid o I J := abs_nonneg _

theorem top_nonneg : 0 ≤ G.top o I J := add_nonneg (abs_nonneg _) (abs_nonneg _)

theorem K_nonneg : 0 ≤ G.K o I J := mul_nonneg ν_pos.le (ite_nonneg (ite_nonneg (top_nonneg ..) (v_nonneg ..)) (v_nonneg ..))

open Lean Mathlib.Meta.Positivity in
/-- The sign of `f …` is given by `f_pos …` or `f_nonneg …`. -/
@[positivity v .., γ .., μ .., P .., wid .., top .., K .., ν, bit .., Spec.theta _] def byName : PositivityExt where eval _ p e := match p with
| none => failure
| some _ => do
  let (f, xs) := (← Meta.whnfR e).getAppFnArgs
  if f == ``v && xs[1]!.nat?.any (0 < ·) then return .positive (mkAppN (mkConst ``v_pos) (xs.push reflBoolTrue))
  if (← getEnv).contains (f.appendAfter "_nonneg") then return .nonnegative (mkAppN (mkConst (f.appendAfter "_nonneg")) xs)
  return .positive (mkAppN (mkConst (f.appendAfter "_pos")) xs)

variable {G n} {x y x' y' z : ℕ → ℝ} {t : ℝ}

theorem ip_le (h : ∀ J < n, x J * y J ≤ x' J * y' J) : G.ip n x y ≤ G.ip n x' y' := sum_le_sum fun J hJ => by
  --> ⊢ x J * (G.γ J * y J) ≤ x' J * (G.γ J * y' J)
  linear_combination G.γ J * h J (mem_range.1 hJ)

theorem ip_congr (h : ∀ J < n, x J * y J = x' J * y' J) : G.ip n x y = G.ip n x' y' :=
  (ip_le (h · · |>.le)).antisymm (ip_le (h · · |>.ge))

theorem ip_comm : G.ip n x y = G.ip n y x := ip_congr fun _ _ => mul_comm ..

theorem ip_mono (h : ∀ J < n, y J ≤ y' J) (hx : ∀ J, 0 ≤ x J := by intro; positivity) : G.ip n x y ≤ G.ip n x y' :=
  ip_le fun J hJ => mul_le_mul_of_nonneg_left (h J hJ) (hx J)

theorem ip_add : G.ip n x (fun J => y J + z J) = G.ip n x y + G.ip n x z := by simp only [ip, mul_add, sum_add_distrib]

theorem add_ip : G.ip n (fun J => x J + y J) z = G.ip n x z + G.ip n y z := by simp only [ip, add_mul, sum_add_distrib]

theorem sub_ip : G.ip n (fun J => x J - y J) z = G.ip n x z - G.ip n y z := by simp only [ip, sub_mul, sum_sub_distrib]

theorem mul_ip : G.ip n (t * x ·) y = t * G.ip n x y := by simp only [ip, mul_sum, mul_assoc]

theorem ip_mul : G.ip n x (t * y ·) = t * G.ip n x y := by rw [ip_comm, mul_ip, ip_comm]

theorem ip_zero : G.ip n x 0 = 0 := by simp [ip]

theorem ip_succ : G.ip (G.M + 1) x y = G.ip G.M x y + x G.M * y G.M := by rw [ip, sum_range_succ, γ, if_neg G.M.lt_irrefl, one_mul, ip]

theorem ite_ip : G.ip G.M (fun J => if J < G.M then x J else t) y = G.ip G.M x y := ip_congr fun _ h => by rw [if_pos h]

theorem ip_swap {K : ℕ → ℕ → ℝ} : G.ip n x (fun I => G.ip n (K I) y) = G.ip n (fun J => G.ip n (K · J) x) y := by
  simp only [ip, mul_sum, sum_mul]
  --> ⊢ ∑ x_1 ∈ range n, ∑ i ∈ range n, x x_1 * (G.γ x_1 * (K x_1 i * (G.γ i * y i))) = ∑ x_1 ∈ range n, ∑ i ∈ range n, K i x_1 * (G.γ i * x i) * (G.γ x_1 * y x_1)
  exact sum_comm.trans (sum_congr rfl fun _ _ => sum_congr rfl fun _ _ => by ring)

theorem abs_ip (h : ∀ J < n, |y J - y' J| ≤ z J) : |G.ip n x y - G.ip n x y'| ≤ G.ip n (|x ·|) z := by
  simp only [ip, ← sum_sub_distrib, ← mul_sub]
  --> ⊢ |∑ x_1 ∈ range n, x x_1 * (G.γ x_1 * (y x_1 - y' x_1))| ≤ ∑ x_1 ∈ range n, |x x_1| * (G.γ x_1 * z x_1)
  exact norm_sum_le_of_le (E := ℝ) _ fun J hJ => norm_mul_le_of_le le_rfl (norm_mul_le_of_le (abs_of_nonneg (G.γ_nonneg J)).le (h J (mem_range.1 hJ)))

theorem thin_eq : G.thin x (G.v 0 j) = G.ip G.M x (G.v 0 j) := by simp [thin, ip, M, sum_ix, sum_range_succ, ix, v]

variable {j I} in
theorem At.shape (h : G.At j I) : If (j < 2 ∧ I < G.M) (G.Shape j I (G.ip G.M) (G.top j I)) := not_or_of_imp fun l => by
  --> ⊢ G.Shape j I (G.ip G.M) (G.top j I)
  replace h := h.thin.get l
  --> h : G.Shape j I G.thin (G.K j I)
  simp only [Shape, thin_eq] at h
  --> h : (|G.ip G.M (G.dif I) (G.v 0 0)| + G.ip G.M (G.wid j I) (G.v 0 0) + G.ip G.M (G.K j I) (G.s j)) * 64 ≤ 63 * G.s j I ∧ 4000 * G.ε * G.b j I ≤ G.s j I ∧ |G.ip G.M (fun x => G.dif x I) (G.v 0 1)| + G.ip G.M (fun x => G.wid j x I) (G.v 0 1) ≤ G.g j I ∧ ν * (G.e I + G.s j I) ≤ G.h j I
  refine h.imp_left (le_trans (mul_le_mul_of_nonneg_right (add_le_add_right (ip_le fun J hJ => ?_) _) (Nat.ofNat_nonneg _)))
  --> J : ℕ;  hJ : J < G.M  ⊢ G.top j I J * G.s j J ≤ G.K j I J * G.s j J
  grw [K, if_pos l.2, if_pos hJ, ← one_le_ν, abs_one, one_mul]

end Net

end

end W.Ctr
end

section -- W.Ctr.Grid
/-! Averages over cells, and the majorant `K` of the deflated transfer operators. -/

namespace W.Ctr
open Finset Matrix Spec MeasureTheory Net
open Gap (HasInt)
open scoped Matrix.Norms.Frobenius

noncomputable section

variable {χ o n m I J : ℕ} {c t u : ℝ} {v v' w w' : ℕ → ℝ} {x y σ : V χ} {φ ψ : ℝ → ℝ}

theorem hasInt_sum {f : ℕ → ℝ → ℝ} (n : ℕ) (h : ∀ i, HasInt (f i) (v i)) : HasInt (∑ i ∈ range n, f i ·) (∑ i ∈ range n, v i) := by
  simpa only [sum_range] using HasInt.sum fun i : Fin n => h i

theorem hasInt_cells {cell : ℝ → ℕ} (m : Measurable cell) (lt : ∀ u, cell u < n) {f : ℕ → ℝ → ℝ} (h : ∀ i, Integrable (f i)) :
    HasInt (fun u => f (cell u) u) (∑ i ∈ range n, ∫ u in cell ⁻¹' {i}, f i u) :=
  (hasInt_sum n fun i => ⟨(h i).indicator (m (.singleton i)), integral_indicator (m trivial)⟩).congr (by simp [Set.indicator, lt]) rfl

def side (o : ℕ) (A : Sq χ) : Sq χ := if o = 0 then Aᵀ else A

def hat (u : ℝ) : V χ →ₗ[ℝ] Sq χ := (theta u)⁻¹ • ⟨⟨(·.f u), fun _ _ => rfl⟩, fun _ _ => rfl⟩

theorem f_eq (x : V χ) : x.f u = theta u • hat u x := (smul_inv_smul₀ (theta_pos u).ne' _).symm

theorem bm_hat (x : V χ) (J : ℕ) : BMM fun u => bk J (hat u x) := bm_bk x.env.div J

theorem bm_dev (x : V χ) (A : Sq χ) : BM fun u => ‖bk J (hat u x) - A‖ := bm_norm ((bm_hat x J).add (.const (-A)))

theorem bm_int (h : BM φ) {μ : Measure ℝ} [IsFiniteMeasure μ] : Integrable φ μ := by simpa only [one_mul] using h.int (integrable_const 1)

theorem hasInt_norm (x : V χ) : HasInt (‖x.f ·‖ ^ 2) (‖x‖ ^ 2) :=
  .congr ⟨x.env.int x.env.bm, rfl⟩ (fun _ => fro_self _) (real_inner_self_eq_norm_sq x)

def Net.Fits (G : Net) (A : Sq χ) (n m : ℕ) : Prop := ∀ z < 5, Bd ((-1) ^ G.sign) z A (G.R z n m)

namespace Net.Fits

variable {G : Net} {B : Sq χ}

theorem blocks (h : G.Fits B n m) (o : ℕ) : Blocks (side o B) (G.r o n m) := fun a ha b hb => by
  --> ⊢ Op ((blk a b) (side o B)) (G.r o n m a b)
  have p {a b} (ha : a < 2) (hb : b < 2) : Op (blk a b B) (G.R (2 * a + b) n m) := by
    simpa only [show (2 * a + b) / 2 % 2 = a ∧ (2 * a + b) % 2 = b by omega] using (h (2 * a + b) (by omega)).op (by omega)
  cases o
  --> ⊢ Op ((blk a b) (side 0 B)) (G.r 0 n m a b)
  · exact (p hb ha).tp.congr (by simp only [blk_eq, transpose_mul, proj_tp, mul_assoc]; /-> ⊢ proj a * (Bᵀ * proj b) = proj a * (side 0 B * proj b) -/ rfl)
  --> ⊢ Op ((blk a b) (side (n✝ + 1) B)) (G.r (n✝ + 1) n m a b)
  · exact p ha hb

variable [NeZero χ] (A X : Sq χ)

theorem step (h : G.Fits B (I / 4) (J / 4)) : ‖bk I (side o B * bk J X * B) - (G.mid I J * bk J X 0 0) • proj 0‖ ≤ G.wid o I J * ‖bk J X‖ := by
  rw [show bk I _ = blk (I / 2 % 2) (J / 2 % 2) (side o B) * bk J X * blk (J % 2) (I % 2) B by simp only [blk_eq, mul_assoc, proj_proj], wid, mid]
  --> ⊢ ‖(blk (I / 2 % 2) (J / 2 % 2)) (side o B) * (bk J) X * (blk (J % 2) (I % 2)) B - ((if I % 4 + J % 4 = 0 then (G.R 0 (I / 4) (J / 4) ^ 2 + min (G.R 4 (I / 4) (J / 4)) 0 ^ 2) / 2 else 0) * (bk J) X 0 0) • proj 0‖ ≤ |G.r o (I / 4) (J / 4) (I / 2 % 2) (J / 2 % 2) * G.r 1 (I / 4) (J / 4) (J % 2) (I % 2) - if I % 4 + J % 4 = 0 then (G.R 0 (I / 4) (J / 4) ^ 2 + min (G.R 4 (I / 4) (J / 4)) 0 ^ 2) / 2 else 0| * ‖(bk J) X‖
  split
  --> h✝ : I % 4 + J % 4 = 0  ⊢ ‖… - (… * (bk J) X 0 0) • proj 0‖ ≤ |… - …| * ‖(bk J) X‖
  · have e (A : Sq χ) : blk 0 0 A = A 0 0 • proj 0 := blk_corner (NeZero.pos χ) A
    have p : |B 0 0| ≤ _ := ((h 0 (by decide)).op four_pos).corner (NeZero.pos χ)
    --> p : |B 0 0| ≤ G.R 0 (I / 4) (J / 4)
    have q := (if_pos rfl).mp (h 4 (by decide))
    --> q : (-1) ^ G.sign * trace ((blk 0 0) B) ≤ G.R 4 (I / 4) (J / 4)
    rw [trace_corner (NeZero.pos χ)] at q
    --> q : (-1) ^ G.sign * B ⟨0, ⋯⟩ ⟨0, ⋯⟩ ≤ G.R 4 (I / 4) (J / 4)
    replace q : |min (G.R 4 (I / 4) (J / 4)) 0| ≤ |(-1) ^ G.sign * B 0 0| :=
      abs_le.2 ⟨le_min ((neg_abs_le _).trans q) (neg_nonpos.2 (abs_nonneg _)), min_le_of_right_le (abs_nonneg _)⟩
    rw [abs_mul, abs_neg_one_pow, one_mul, ← sq_le_sq] at q
    --> q : min (G.R 4 (I / 4) (J / 4)) 0 ^ 2 ≤ B 0 0 ^ 2
    replace p := sq_le_sq.2 (p.trans (le_abs_self _))
    --> p : B 0 0 ^ 2 ≤ G.R 0 (I / 4) (J / 4) ^ 2
    simp only [bk, show I / 2 % 2 = 0 ∧ I % 2 = 0 ∧ J / 2 % 2 = 0 ∧ J % 2 = 0 by omega, e, smul_mul_smul_comm, proj_sq, ← sub_smul, norm_smul',
      norm_proj_zero (NeZero.pos χ), show side o B 0 0 = B 0 0 by cases o <;> rfl, Matrix.smul_apply, show (proj 0 : Sq χ) 0 0 = 1 from rfl,
      smul_eq_mul, mul_one, mul_right_comm _ (X 0 0), ← sub_mul, abs_mul, r, ite_self, Nat.mul_zero, Nat.add_zero]
    --> ⊢ |B 0 0 * B 0 0 - …| * |X 0 0| ≤ |G.R 0 (I / 4) (J / 4) * G.R 0 (I / 4) (J / 4) - …| * |X 0 0|
    exact mul_le_mul_of_nonneg_right (abs_le_abs (by linear_combination p) (by linear_combination q)) (abs_nonneg _)
  --> h✝ : ¬I % 4 + J % 4 = 0  ⊢ ‖… - (0 * (bk J) X 0 0) • proj 0‖ ≤ |… - 0| * ‖(bk J) X‖
  have p := h.blocks o _ ((I / 2).mod_lt two_pos) _ ((J / 2).mod_lt two_pos)
  --> p : Op ((blk (I / 2 % 2) (J / 2 % 2)) (side o B)) (G.r o (I / 4) (J / 4) (I / 2 % 2) (J / 2 % 2))
  have q := h.blocks 1 _ (J.mod_lt two_pos) _ (I.mod_lt two_pos)
  --> q : Op ((blk (J % 2) (I % 2)) (side 1 B)) (G.r 1 (I / 4) (J / 4) (J % 2) (I % 2))
  grw [zero_mul, zero_smul, sub_zero, sub_zero, ← le_abs_self]
  --> ⊢ ‖…‖ ≤ … * ‖(bk J) X‖
  exact (q.right _).trans ((mul_le_mul_of_nonneg_left (p.2 _) q.1).trans_eq (by ring))

theorem sum (h : G.Fits B (I / 4) m) : fro (bk I A) (side o B * X * B) ≤
    fro A (proj 0) * ∑ z ∈ range 4, G.mid I (ix m z) * bk (ix m z) X 0 0 + ‖A‖ * ∑ z ∈ range 4, G.wid o I (ix m z) * ‖bk (ix m z) X‖ := by
  nth_rw 1 [← sum_bk X]
  --> ⊢ fro ((bk I) A) ((side o B * ∑ z ∈ range 4, (bk z) X) * B) ≤ …
  simp only [Finset.mul_sum, Finset.sum_mul, fro_sum, ← sum_add_distrib]
  --> ⊢ ∑ z ∈ range 4, fro ((bk I) A) (side o B * (bk z) X * B) ≤ ∑ x ∈ range 4, (fro A (proj 0) * (G.mid I (ix m x) * (bk (ix m x)) X 0 0) + ‖A‖ * (G.wid o I (ix m x) * ‖(bk (ix m x)) X‖))
  refine sum_le_sum fun z _ => ?_
  --> z : ℕ;  x✝ : z ∈ range 4
  --> ⊢ … ≤ fro A (proj 0) * (G.mid I (ix m z) * (bk (ix m z)) X 0 0) + ‖A‖ * (G.wid o I (ix m z) * ‖(bk (ix m z)) X‖)
  have := (trace_le A _).trans (mul_le_mul_of_nonneg_left (step (o := o) X ((ix_eq m z).1.symm ▸ h)) (norm_nonneg A))
  --> this : (Aᵀ * ((bk I) (side o B * (bk (ix m z)) X * B) - (G.mid I (ix m z) * (bk (ix m z)) X 0 0) • proj 0)).trace ≤ ‖A‖ * (G.wid o I (ix m z) * ‖(bk (ix m z)) X‖)
  rw [← fro, fro_sub, fro_smul, fro_blk] at this
  --> this : fro ((blk (I / 2 % 2) (I % 2)) A) (side o B * (bk (ix m z)) X * B) - G.mid I (ix m z) * (bk (ix m z)) X 0 0 * fro A (proj 0) ≤ …
  simp only [bk, ix_eq] at this ⊢
  --> this : fro ((blk (I / 2 % 2) (I % 2)) A) (side o B * (blk (z / 2 % 2) (z % 2)) X * B) - G.mid I (ix m z) * (blk (z / 2 % 2) (z % 2)) X 0 0 * fro A (proj 0) ≤ ‖A‖ * (G.wid o I (ix m z) * ‖(blk (z / 2 % 2) (z % 2)) X‖)
  --> ⊢ fro ((blk (I / 2 % 2) (I % 2)) A) (side o B * (blk (z / 2 % 2) (z % 2)) X * B) ≤ fro A (proj 0) * (G.mid I (ix m z) * (blk (z / 2 % 2) (z % 2)) X 0 0) + ‖A‖ * (G.wid o I (ix m z) * ‖(blk (z / 2 % 2) (z % 2)) X‖)
  linear_combination this

end Net.Fits

structure Grid (χ : ℕ) extends Net where
  (B : St χ) (cell : ℝ → ℕ)
  meas : Measurable cell
  lt u : cell u < N
  raw_eq t : ∀ n < N, raw (t + 1) n = ∫ u in cell ⁻¹' {n}, theta u ^ (t + 1)
  le_P u : theta u ≤ toNet.P (cell u)
  fits u v : toNet.Fits (if 0 < u + 9 / 5 - v then B.f (u + 9 / 5 - v) else 0) (cell u) (cell v)
  all : ∀ I < toNet.M + 1, ∀ j < 7, toNet.At j I

namespace Grid

variable (G : Grid χ)

theorem ok (j I : ℕ) (h : j < 7 ∧ I < G.M + 1 := by omega) : G.At j I := G.all I h.2 j h.1

theorem lt_M (h : G.cell u = I / 4) : I < G.M := Nat.mul_comm .. ▸ Nat.lt_mul_of_div_lt (h ▸ G.lt u) four_pos |> id (α := I < 4 * G.N)

theorem last (h : I < 4) : type_of% ((G.all I (by have := G.lt 0; rw [M]; omega) 0 (by decide)).last.get h) :=
  (G.ok 0 I (by have := G.lt 0; rw [M]; omega)).last.get h

theorem steps (k : ℕ → ℝ) : HasInt (fun u => k (G.cell u) * theta u) (∑ n ∈ range G.N, k n * G.μ n) :=
  (hasInt_cells G.meas G.lt fun n => integrable_theta.const_mul (k n)).congr (fun _ => rfl) (sum_congr rfl fun n hn => by
    --> ⊢ ∫ (u : ℝ) in G.cell ⁻¹' {n}, k n * theta u = k n * G.μ n
    rw [μ, G.raw_eq 0 n (mem_range.1 hn), abs_of_nonneg (by positivity), integral_const_mul]; /-> ⊢ k n * ∫ (a : ℝ) in G.cell ⁻¹' {n}, theta a = k n * ∫ (u : ℝ) in G.cell ⁻¹' {n}, theta u ^ (0 + 1) -/ simp only [zero_add, pow_one])

theorem hop_le (f) (h : BM2 f) (i : HasInt φ c) (l : ∀ v g, G.Fits (G.B.f g) (G.cell u) (G.cell v) → theta v * f v g ≤ φ v)
    (z : ∀ v, G.Fits (0 : Sq χ) (G.cell u) (G.cell v) → 0 ≤ φ v) : hop f u ≤ theta u * c := by
  rw [hop, ← integral_indicator measurableSet_Ioi, ← integral_sub_left_eq_self _ volume (u + 9 / 5)]
  --> ⊢ theta u * ∫ (x : ℝ), (Set.Ioi 0).indicator (fun g => theta (u + 9 / 5 - g) * f (u + 9 / 5 - g) g) (u + 9 / 5 - x) ≤ theta u * c
  refine mul_le_mul_of_nonneg_left (HasInt.mono ⟨((int_hop f h _).integrable_indicator measurableSet_Ioi).comp_sub_left _, rfl⟩ i
    fun v => ?_) (theta_pos u).le
  --> v : ℝ
  --> ⊢ (Set.Ioi 0).indicator (fun g => theta (u + 9 / 5 - g) * f (u + 9 / 5 - g) g) (u + 9 / 5 - v) ≤ φ v
  have := G.fits u v
  --> this : G.Fits (if 0 < u + 9 / 5 - v then G.B.f (u + 9 / 5 - v) else 0) (G.cell u) (G.cell v)
  simp only [Set.indicator_apply, Set.mem_Ioi, sub_sub_cancel]
  --> ⊢ (if 0 < u + 9 / 5 - v then theta v * f v (u + 9 / 5 - v) else 0) ≤ φ v
  split_ifs at this ⊢
  --> h✝ : 0 < u + 9 / 5 - v;  this : G.Fits (G.B.f (u + 9 / 5 - v)) (G.cell u) (G.cell v)
  --> ⊢ theta v * f v (u + 9 / 5 - v) ≤ φ v
  exacts [l v _ this, z v this]

def law (n : ℕ) : Measure ℝ := (volume.restrict (G.cell ⁻¹' {n})).withDensity fun u => .ofReal (|G.raw 2 n|⁻¹ * theta u ^ 2)

theorem int_law (h : J < G.M) (φ : ℝ → ℝ) : G.γ J ≠ 0 ∧ G.γ J * ∫ u, φ u ∂G.law (J / 4) = ∫ u in G.cell ⁻¹' {J / 4}, theta u ^ 2 * φ u := by
  have p := left_ne_zero_of_mul (one_pos.trans_le (G.ok 0 J).source.get.2.1).ne'
  --> p : G.γ J ≠ 0
  refine ⟨p, ?_⟩
  --> ⊢ G.γ J * ∫ (u : ℝ), φ u ∂G.law (J / 4) = ∫ (u : ℝ) in G.cell ⁻¹' {J / 4}, theta u ^ 2 * φ u
  rw [γ, if_pos h] at p ⊢
  --> p : |G.raw 2 (J / 4)| ≠ 0
  --> ⊢ |G.raw 2 (J / 4)| * ∫ (u : ℝ), φ u ∂G.law (J / 4) = ∫ (u : ℝ) in G.cell ⁻¹' {J / 4}, theta u ^ 2 * φ u
  rw [law, integral_withDensity_eq_integral_toReal_smul (by fun_prop) (by simp only [ENNReal.ofReal_lt_top, Filter.eventually_true]), ← integral_const_mul]
  --> ⊢ ∫ (a : ℝ) in G.cell ⁻¹' {J / 4}, |G.raw 2 (J / 4)| * (ENNReal.ofReal (|G.raw 2 (J / 4)|⁻¹ * theta a ^ 2)).toReal • φ a ∂volume = …
  exact congrArg _ (funext fun u => by rw [ENNReal.toReal_ofReal (by positivity), smul_eq_mul, mul_assoc, mul_inv_cancel_left₀ p])

theorem prob (h : J < G.M) : IsProbabilityMeasure (G.law (J / 4)) := by
  obtain ⟨p, e⟩ := G.int_law h fun _ => 1
  --> p : G.γ J ≠ 0
  --> e : G.γ J * ∫ (u : ℝ), 1 ∂G.law (J / 4) = ∫ (u : ℝ) in G.cell ⁻¹' {J / 4}, theta u ^ 2 * 1
  simp only [mul_one, integral_const, smul_eq_mul] at e
  --> e : G.γ J * (G.law (J / 4)).real Set.univ = ∫ (u : ℝ) in G.cell ⁻¹' {J / 4}, theta u ^ 2
  rw [isProbabilityMeasure_iff_real, ← mul_eq_left₀ p, e, γ, if_pos h, G.raw_eq 1 _ (Nat.div_lt_of_lt_mul h), abs_of_nonneg (by positivity)]

theorem int_le (h : J < G.M) (p : BM φ) (q : BM ψ) (l : ∀ u, G.cell u = J / 4 → φ u ≤ ψ u + c) :
    ∫ u, φ u ∂G.law (J / 4) ≤ ∫ u, ψ u ∂G.law (J / 4) + c := by
  have := G.prob h
  --> this : IsProbabilityMeasure (G.law (J / 4))
  refine (integral_mono_ae (μ := G.law (J / 4)) (bm_int p) (bm_int (q.add (.const c)))
    (withDensity_absolutelyContinuous _ _ (ae_restrict_of_forall_mem (G.meas trivial) l))).trans ?_
  --> ⊢ ∫ (x : ℝ), ψ x + c ∂G.law (J / 4) ≤ ∫ (u : ℝ), ψ u ∂G.law (J / 4) + c
  rw [integral_add (bm_int q) (integrable_const c), integral_const, probReal_univ, one_smul]

theorem split (k : ℕ → ℝ) {φ : ℕ → ℝ → ℝ} (h : ∀ J, BM (φ J)) :
    HasInt (fun u => theta u ^ 2 * ∑ z ∈ range 4, k (ix (G.cell u) z) * φ (ix (G.cell u) z) u) (G.ip G.M k fun J => ∫ u, φ J u ∂G.law (J / 4)) := by
  refine (hasInt_sum 4 fun z => hasInt_cells G.meas G.lt fun n => ((h (ix n z)).int (BM.theta.int integrable_theta)).const_mul (k (ix n z))).congr
    (fun u => by simp only [mul_sum, sq, mul_left_comm]) (sum_comm.trans (.trans (sum_congr rfl fun n hn => sum_congr rfl fun z _ => ?_) (sum_ix _ _).symm))
  --> n : ℕ;  hn : n ∈ range G.N;  z : ℕ;  x✝ : z ∈ range 4
  --> ⊢ ∫ (u : ℝ) in G.cell ⁻¹' {n}, k (ix n z) * (theta u * theta u * φ (ix n z) u) = k (ix n z) * (G.γ (ix n z) * (fun J => ∫ (u : ℝ), φ J u ∂G.law (J / 4)) (ix n z))
  rw [(G.int_law (by rw [mem_range] at hn; rw [ix, M]; omega) _).2, integral_const_mul]
  --> ⊢ k (ix n z) * ∫ (a : ℝ) in G.cell ⁻¹' {n}, theta a * theta a * φ (ix n z) a = k (ix n z) * ∫ (u : ℝ) in G.cell ⁻¹' {ix n z / 4}, theta u ^ 2 * φ (ix n z) u
  simp only [ix_eq, sq]

def av (x : V χ) (J : ℕ) : ℝ := ∫ u, ‖bk J (hat u x)‖ ∂G.law (J / 4)

def dev (x : V χ) (c : ℝ) (J : ℕ) : ℝ := ∫ u, ‖bk J (hat u x) - c • proj 0‖ ∂G.law (J / 4)

def Q (x : V χ) (J : ℕ) : ℝ := ∫ u, ‖bk J (hat u x)‖ ^ 2 ∂G.law (J / 4)

theorem av_nonneg (x J) : 0 ≤ G.av x J := integral_nonneg fun _ => norm_nonneg _

theorem Q_nonneg (x J) : 0 ≤ G.Q x J := integral_nonneg fun _ => sq_nonneg _

theorem dev_zero : G.dev x 0 J = G.av x J := by simp only [dev, zero_smul, sub_zero, av]

theorem av_le (h : J < G.M) (c : ℝ) : G.av x J ≤ G.dev x c J + |c| * ‖(proj 0 : Sq χ)‖ :=
  G.int_le h (bm_norm (bm_hat x J)) (bm_dev x _) fun _ _ => norm_smul' c _ ▸ norm_le_norm_sub_add _ _

theorem av_sq (h : J < G.M) (x) : G.av x J ^ 2 ≤ G.Q x J := by
  have := G.prob h
  --> this : IsProbabilityMeasure (G.law (J / 4))
  simpa only [integral_const, probReal_univ, one_smul, one_mul] using! (CS.integral (μ := G.law (J / 4)) (integrable_const 1)
    (bm_int (bm_norm (bm_hat x J))) (bm_int (bm_sq (bm_hat x J))) fun u a b => by linear_combination sq_nonneg (a - b * ‖bk J (hat u x)‖)).sq

theorem Q_smul : G.Q (c • x) J = c ^ 2 * G.Q x J := by simp only [Q, LinearMap.map_smul, norm_smul', mul_pow, sq_abs, integral_const_mul]

theorem hasInt_Q (k : ℕ → ℝ) (x : V χ) : HasInt (fun u => wn (fun z => k (ix (G.cell u) z)) (x.f u)) (G.ip G.M k (G.Q x)) :=
  (G.split k fun J => bm_sq (bm_hat x J)).congr (fun u => by rw [f_eq, wn_smul]; simp only [wn, bk, ix_eq]) rfl

theorem norm_Q : ‖x‖ ^ 2 = G.ip G.M 1 (G.Q x) := ((hasInt_norm x).congr (fun _ => wn_one _) rfl).2.symm.trans (G.hasInt_Q 1 x).2

def L : ℕ → St χ
  | 0 => G.B.tp
  | _ => G.B

theorem L_f (g) : (G.L o).f g = side o (G.B.f g) := by cases o <;> rfl

/-- `T 0` is the transfer operator, and `T 1` is the same without the first `S`. -/
def T (o : ℕ) : V χ →ₗ[ℝ] V χ := cl G.B ∘ₗ ac (G.L o)

def Near (x : V χ) (v w : ℕ → ℝ) : Prop := ∀ I u, G.cell u = I / 4 → ‖bk I (hat u x) - v I • proj 0‖ ≤ w I

namespace Near

variable {G} (h : G.Near x v w)
include h

theorem add (k : G.Near y v' w') : G.Near (x + y) (fun I => v I + v' I) fun I => w I + w' I := fun I u e => by
  --> ⊢ ‖(bk I) ((hat u) (x + y)) - (fun I => v I + v' I) I • proj 0‖ ≤ (fun I => w I + w' I) I
  rw [LinearMap.map_add, LinearMap.map_add, add_smul, add_sub_add_comm]; /-> ⊢ ‖(bk I) ((hat u) x) - v I • proj 0 + ((bk I) ((hat u) y) - v' I • proj 0)‖ ≤ (fun I => w I + w' I) I -/ exact norm_add_le_of_le (h I u e) (k I u e)

theorem smul (l : |t| ≤ c) : G.Near (t • x) (t * v ·) (c * w ·) := fun I u e => by
  --> ⊢ ‖(bk I) ((hat u) (t • x)) - (fun x => t * v x) I • proj 0‖ ≤ (fun x => c * w x) I
  rw [LinearMap.map_smul, LinearMap.map_smul, mul_smul, ← smul_sub, norm_smul']
  --> ⊢ |t| * ‖(bk I) ((hat u) x) - v I • proj 0‖ ≤ (fun x => c * w x) I
  exact mul_le_mul l (h I u e) (norm_nonneg _) ((abs_nonneg t).trans l)

theorem dev_add (y : V χ) (l : J < G.M) : G.dev (y + x) (v J) J ≤ G.av y J + w J := G.int_le l (bm_dev _ _) (bm_norm (bm_hat y J)) fun u e => by
  --> ⊢ ‖(bk J) ((hat u) (y + x)) - v J • proj 0‖ ≤ ‖(bk J) ((hat u) y)‖ + w J
  rw [LinearMap.map_add, LinearMap.map_add, add_sub_assoc]; /-> ⊢ ‖(bk J) ((hat u) y) + ((bk J) ((hat u) x) - v J • proj 0)‖ ≤ ‖(bk J) ((hat u) y)‖ + w J -/ exact norm_add_le_of_le le_rfl (h J u e)

theorem dev (l : J < G.M) : G.dev x (v J) J ≤ w J := by
  simpa only [av, LinearMap.map_zero, norm_zero, integral_zero, zero_add] using h.dev_add 0 l

omit h

theorem le (h : G.Near x 0 w) (e : G.cell u = I / 4) : ‖bk I (hat u x)‖ ≤ w I := by simpa only [Pi.zero_apply, zero_smul, sub_zero] using h I u e

theorem Q_add (h : G.Near x 0 w) (y : V χ) (l : J < G.M) : G.Q (y + x) J ≤ (√(G.Q y J) + w J) ^ 2 := by
  have p := bm_sq (bm_hat y J)
  --> p : BM fun x => ‖(bk J) ((hat x) y)‖ ^ 2
  have q := (bm_norm (bm_hat y J)).mul (.const (2 * w J))
  --> q : BM fun x => ‖(bk J) ((hat x) y)‖ * (2 * w J)
  refine (G.int_le (c := w J ^ 2) l (bm_sq (bm_hat _ J)) (p.add q) fun u e => ?_).trans ?_
  --> u : ℝ;  e : G.cell u = J / 4
  --> ⊢ ‖(bk J) ((hat u) (y + x))‖ ^ 2 ≤ ‖(bk J) ((hat u) y)‖ ^ 2 + ‖(bk J) ((hat u) y)‖ * (2 * w J) + w J ^ 2
  · rw [LinearMap.map_add, LinearMap.map_add]
    --> ⊢ ‖(bk J) ((hat u) y) + (bk J) ((hat u) x)‖ ^ 2 ≤ …
    linear_combination pow_le_pow_left₀ (norm_nonneg (bk J (hat u y) + _)) (norm_add_le_of_le le_rfl (h.le e)) 2
  --> ⊢ ∫ (u : ℝ), ‖(bk J) ((hat u) y)‖ ^ 2 + ‖(bk J) ((hat u) y)‖ * (2 * w J) ∂G.law (J / 4) + w J ^ 2 ≤ (√(G.Q y J) + w J) ^ 2
  have := (integral_nonneg fun _ => norm_nonneg _).trans (h.dev l)
  --> this : 0 ≤ w J
  have := G.prob l
  --> this : IsProbabilityMeasure (G.law (J / 4))
  rw [integral_add (bm_int p) (bm_int q), integral_mul_const, ← av, ← Q]
  --> ⊢ G.Q y J + G.av y J * (2 * w J) + w J ^ 2 ≤ (√(G.Q y J) + w J) ^ 2
  linear_combination 2 * w J * Real.le_sqrt_of_sq_le (G.av_sq l y) - Real.sq_sqrt (G.Q_nonneg y J)

theorem Q (h : G.Near x 0 w) (l : J < G.M) : G.Q x J ≤ w J ^ 2 := by
  have := h.Q_add ((0 : ℝ) • x) l
  --> this : G.Q (0 • x + x) J ≤ (√(G.Q (0 • x) J) + w J) ^ 2
  rwa [Q_smul, zero_smul, zero_add, sq 0, zero_mul, zero_mul, Real.sqrt_zero, zero_add] at this

theorem norm (h : G.Near x 0 w) : ‖x‖ ≤ √(G.ip G.M w w) := Real.le_sqrt_of_sq_le (G.norm_Q.trans_le (ip_le fun _ l => (one_mul _).trans_le (sq (w _) ▸ h.Q l)))

end Near

variable [NeZero χ]

def mean (x : V χ) (J : ℕ) : ℝ := ∫ u, bk J (hat u x) 0 0 ∂G.law (J / 4)

theorem mean_le (h : J < G.M) (c : ℝ) : |G.mean x J - c| ≤ G.dev x c J := by
  have := G.prob h
  --> this : IsProbabilityMeasure (G.law (J / 4))
  refine le_of_eq_of_le (congrArg _ ?_) (norm_integral_le_of_norm_le (G := ℝ) (bm_int (bm_dev x _)) (.of_forall fun u => entry_le _ 0 0))
  --> ⊢ G.mean x J - c = ∫ (x_1 : ℝ), ((bk J) ((hat x_1) x) - c • proj 0) 0 0 ∂G.law (J / 4)
  refine .trans ?_ (integral_sub (bm_int (bm_hat x J 0 0)) (integrable_const (c * 1))).symm
  --> ⊢ G.mean x J - c = ∫ (a : ℝ), (fun u => (bk J) ((hat u) x)) a 0 0 ∂G.law (J / 4) - ∫ (a : ℝ), c * 1 ∂G.law (J / 4)
  rw [integral_const, probReal_univ, one_smul, mul_one, mean]

theorem mean_eq (h : ∀ u, y.f u 0 0 = c * x.f u 0 0) : G.ip G.M G.l (G.mean y) = c * G.ip G.M G.l (G.mean x) := by
  simp only [← ip_mul, mean, ← integral_const_mul]
  --> ⊢ G.ip G.M G.l (G.mean y) = G.ip G.M G.l fun x_1 => ∫ (a : ℝ), c * (bk x_1) ((hat a) x) 0 0 ∂G.law (x_1 / 4)
  refine congrArg _ (funext fun J => congrArg _ (funext fun u => ?_))
  --> J : ℕ;  u : ℝ  ⊢ (bk J) ((hat u) y) 0 0 = c * (bk J) ((hat u) x) 0 0
  rw [blk_apply, blk_apply, show hat u y 0 0 = c * hat u x 0 0 from (congrArg ((theta u)⁻¹ * ·) (h u)).trans (mul_left_comm ..)]
  --> ⊢ ind (J / 2 % 2) ↑0 * (c * (hat u) x 0 0) * ind (J % 2) ↑0 = c * (ind (J / 2 % 2) ↑0 * (hat u) x 0 0 * ind (J % 2) ↑0)
  ring

def ℓ : V χ →ₗ[ℝ] ℝ where
  toFun x := G.ip G.M G.l (G.mean x)
  map_add' x y := .trans (ip_congr fun J h => congrArg _ (by
    --> ⊢ G.mean (x + y) J = G.mean x J + G.mean y J
    have := G.prob h
    --> this : IsProbabilityMeasure (G.law (J / 4))
    simp only [mean, LinearMap.map_add]
    --> ⊢ ∫ (u : ℝ), ((bk J) ((hat u) x) + (bk J) ((hat u) y)) 0 0 ∂G.law (J / 4) = ∫ (u : ℝ), (bk J) ((hat u) x) 0 0 ∂G.law (J / 4) + ∫ (u : ℝ), (bk J) ((hat u) y) 0 0 ∂G.law (J / 4)
    exact integral_add (bm_int (bm_hat x J 0 0)) (bm_int (bm_hat y J 0 0)))) ip_add
  map_smul' _ _ := G.mean_eq fun _ => rfl

theorem ℓ_eq : G.ip G.M G.l (G.mean x) = G.ℓ x := rfl

theorem ℓ_le (h : ∀ J < G.M, G.dev x (v J) J ≤ w J) : |G.ℓ x - G.ip G.M G.l v| ≤ G.ip G.M G.l w :=
  (abs_ip fun J l => (G.mean_le l _).trans (h J l)).trans_eq (by simp only [abs_of_nonneg (G.v_nonneg ..)])

theorem near_step (o : ℕ) (x : V χ) : G.Near (G.T o x) (fun I => G.ip G.M (G.mid I) (G.mean x)) fun I => G.ip G.M (G.wid o I) (G.av x) := by
  intro I u e
  --> I : ℕ;  u : ℝ;  e : G.cell u = I / 4
  --> ⊢ ‖(bk I) ((hat u) ((G.T o) x)) - … I • proj 0‖ ≤ (fun I => G.ip G.M (G.wid o I) (G.av x)) I
  generalize hA : bk I _ - _ = A
  --> A : Sq χ;  hA : (bk I) ((hat u) ((G.T o) x)) - (fun I => G.ip G.M (G.mid I) (G.mean x)) I • proj 0 = A
  --> ⊢ ‖A‖ ≤ (fun I => G.ip G.M (G.wid o I) (G.av x)) I
  have := G.hop_le (u := u) _ ((Env2.const (bk I A)).fro ((ac (G.L o) x).env2.mul G.B.2.two))
    (((G.split (G.mid I) fun J => bm_hat x J 0 0).const_mul (fro A (proj 0))).add ((G.split (G.wid o I) fun J => bm_norm (bm_hat x J)).const_mul ‖A‖))
  rw [e, ← fro_cl, ← inv_mul_le_iff₀ (theta_pos u), ← fro_smul, ← fro_blk] at this
  replace := this (fun v g h => ?_) fun v h => ?_
  --> this : fro A ((blk (I / 2 % 2) (I % 2)) ((theta u)⁻¹ • Pre.f ((cl G.B) ((ac (G.L o)) x)) u)) ≤ (fro A (proj 0) * G.ip G.M (G.mid I) fun J => ∫ (u : ℝ), (fun u => (bk J) ((hat u) x)) u 0 0 ∂G.law (J / 4)) + ‖A‖ * G.ip G.M (G.wid o I) fun J => ∫ (u : ℝ), ‖(bk J) ((hat u) x)‖ ∂G.law (J / 4)
  · have p : 0 ≤ G.ip G.M (G.wid o I) (G.av x) := ip_zero.ge.trans (ip_mono fun J _ => G.av_nonneg x J)
    refine le_of_not_gt fun l => (mul_lt_mul_of_pos_left l (p.trans_lt l)).not_ge ?_
    --> l : (fun I => G.ip G.M (G.wid o I) (G.av x)) I < ‖A‖
    --> ⊢ ‖A‖ * ‖A‖ ≤ ‖A‖ * (fun I => G.ip G.M (G.wid o I) (G.av x)) I
    rw [← sq, ← fro_self, ← congrArg (fro A) hA, fro_sub, fro_smul, sub_le_iff_le_add', mul_comm]
    --> ⊢ fro A ((bk I) ((hat u) ((G.T o) x))) ≤ fro A (proj 0) * (fun I => G.ip G.M (G.mid I) (G.mean x)) I + …
    exact this
  --> v g : ℝ;  h : G.Fits (G.B.f g) (I / 4) (G.cell v)
  --> ⊢ theta v * fro ((bk I) A) (Pre.f ((ac (G.L o)) x) v g * G.B.f g) ≤ fro A (proj 0) * (theta v ^ 2 * ∑ z ∈ range 4, G.mid I (ix (G.cell v) z) * (fun u => (bk (ix (G.cell v) z)) ((hat u) x)) v 0 0) + ‖A‖ * (theta v ^ 2 * ∑ z ∈ range 4, G.wid o I (ix (G.cell v) z) * ‖(bk (ix (G.cell v) z)) ((hat v) x)‖)
  · rw [ac_f, L_f, f_eq, Matrix.mul_smul, Matrix.smul_mul, fro_smul]
    --> ⊢ theta v * (theta v * fro ((bk I) A) (side o (G.B.f g) * (hat v) x * G.B.f g)) ≤ …
    linear_combination theta v ^ 2 * h.sum (o := o) A (hat v x)
  --> v : ℝ;  h : G.Fits 0 (I / 4) (G.cell v)
  --> ⊢ 0 ≤ fro A (proj 0) * (theta v ^ 2 * ∑ z ∈ range 4, G.mid I (ix (G.cell v) z) * (fun u => (bk (ix (G.cell v) z)) ((hat u) x)) v 0 0) + ‖A‖ * (theta v ^ 2 * ∑ z ∈ range 4, G.wid o I (ix (G.cell v) z) * ‖(bk (ix (G.cell v) z)) ((hat v) x)‖)
  · have := h.sum (o := o) A (hat v x)
    --> this : fro ((bk I) A) (side o 0 * (hat v) x * 0) ≤ fro A (proj 0) * ∑ z ∈ range 4, G.mid I (ix (G.cell v) z) * (bk (ix (G.cell v) z)) ((hat v) x) 0 0 + ‖A‖ * ∑ z ∈ range 4, G.wid o I (ix (G.cell v) z) * ‖(bk (ix (G.cell v) z)) ((hat v) x)‖
    rw [mul_zero, fro, mul_zero, trace_zero] at this
    --> this : 0 ≤ fro A (proj 0) * ∑ z ∈ range 4, G.mid I (ix (G.cell v) z) * (bk (ix (G.cell v) z)) ((hat v) x) 0 0 + ‖A‖ * ∑ z ∈ range 4, G.wid o I (ix (G.cell v) z) * ‖(bk (ix (G.cell v) z)) ((hat v) x)‖
    linear_combination theta v ^ 2 * this

variable {G} in
theorem Near.mono (h : G.Near x v w) (l : ∀ I < G.M, w I + |v I - v' I| ≤ w' I) : G.Near x v' w' := fun I u e =>
  (norm_sub_le_norm_sub_add_norm_sub ..).trans ((add_le_add (h I u e)
    (by rw [← sub_smul, norm_smul', norm_proj_zero (NeZero.pos χ), mul_one])).trans (l I (G.lt_M e)))

theorem ip_dif : G.ip G.M (G.dif I) (G.mean x) = G.ip G.M (G.mid I) (G.mean x) - G.ℓ x * G.e I := by
  rw [mul_comm, ← ℓ_eq, ← mul_ip]; /-> ⊢ G.ip G.M (G.dif I) (G.mean x) = G.ip G.M (G.mid I) (G.mean x) - G.ip G.M (fun x => G.e I * G.l x) (G.mean x) -/ exact sub_ip

theorem near_T (o : ℕ) (h : ∀ J < G.M, G.dev x (t * G.e J) J ≤ w J) : G.Near (G.T o x) (G.ℓ x * G.e ·)
    fun I => |t| * (|G.ip G.M (G.dif I) G.e| + G.ip G.M (G.wid o I) G.e) + G.ip G.M (G.top o I) w := (G.near_step o x).mono fun I _ => by
  --> ⊢ G.ip G.M (G.wid o I) (G.av x) + |G.ip G.M (G.mid I) (G.mean x) - G.ℓ x * G.e I| ≤ |t| * (|G.ip G.M (G.dif I) G.e| + G.ip G.M (G.wid o I) G.e) + G.ip G.M (G.top o I) w
  have p := (abs_sub_abs_le_abs_sub ..).trans (G.abs_ip (x := G.dif I) fun J l => (G.mean_le l _).trans (h J l))
  --> p : |G.ip G.M (G.dif I) fun J => G.mean x J| - |G.ip G.M (G.dif I) fun J => t * G.e J| ≤ G.ip G.M (fun x => |G.dif I x|) w
  have q := G.ip_mono (x := G.wid o I) fun J l => (G.av_le l _).trans (add_le_add_left (h J l) _)
  --> q : (G.ip G.M (G.wid o I) fun J => G.av x J) ≤ G.ip G.M (G.wid o I) fun J => w J + |t * G.e J| * ‖proj 0‖
  simp only [norm_proj_zero (NeZero.pos χ), mul_one, abs_mul, abs_of_nonneg (G.v_nonneg ..), ip_add, ip_mul, ip_dif] at p q
  --> p : |G.ip G.M (G.mid I) (G.mean x) - G.ℓ x * G.e I| - |t| * |G.ip G.M (G.dif I) G.e| ≤ G.ip G.M (fun x => |G.dif I x|) w
  --> q : (G.ip G.M (G.wid o I) fun J => G.av x J) ≤ G.ip G.M (G.wid o I) w + |t| * G.ip G.M (G.wid o I) (G.v 0 0)
  unfold top
  --> ⊢ … ≤ … + G.ip G.M (fun J => |G.dif I J| + G.wid o I J) w
  rw [add_ip]
  --> ⊢ … ≤ … + (G.ip G.M (fun J => |G.dif I J|) w + G.ip G.M (G.wid o I) w)
  linear_combination p + q

theorem ℓ_T (ho : o < 2) (x : V χ) : |G.ℓ (G.T o x) - G.ℓ x * G.ip G.M G.l G.e| ≤ G.ip G.M (G.g o) (G.av x) := by
  have q := G.abs_ip (x := fun J => G.ip G.M (G.dif · J) G.l) (y' := 0) fun J l => (G.mean_le (x := x) l 0).trans_eq G.dev_zero
  --> q : |G.ip G.M (fun J => G.ip G.M (fun x => G.dif x J) G.l) (G.mean x) - G.ip G.M (fun J => G.ip G.M (fun x => G.dif x J) G.l) 0| ≤ G.ip G.M (fun x => |G.ip G.M (fun x_1 => G.dif x_1 x) G.l|) (G.av x)
  refine le_of_eq_of_le (congrArg _ ?_) ((norm_add_le_of_le (E := ℝ) (G.ℓ_le fun _ => (G.near_step o x).dev) q).trans ?_)
  --> ⊢ … = (G.ℓ ((G.T o) x) - G.ip G.M G.l fun x_1 => G.ip G.M (G.mid x_1) (G.mean x)) + (G.ip G.M (fun J => G.ip G.M (fun x => G.dif x J) G.l) (G.mean x) - G.ip G.M (fun J => G.ip G.M (fun x => G.dif x J) G.l) 0)
  · rw [← ip_swap, ip_zero]
    --> ⊢ … = … + ((G.ip G.M G.l fun I => G.ip G.M (G.dif I) (G.mean x)) - 0)
    simp only [ip_dif, ip_comm (x := G.l), sub_ip, mul_ip]
    --> ⊢ G.ℓ ((G.T o) x) - G.ℓ x * G.ip G.M G.e G.l = G.ℓ ((G.T o) x) - G.ip G.M (fun x_1 => G.ip G.M (G.mid x_1) (G.mean x)) G.l + (G.ip G.M (fun x_1 => G.ip G.M (G.mid x_1) (G.mean x)) G.l - G.ℓ x * G.ip G.M G.e G.l - 0)
    ring
  --> ⊢ (G.ip G.M G.l fun x_1 => G.ip G.M (G.wid o x_1) (G.av x)) + G.ip G.M (fun x => |G.ip G.M (fun x_1 => G.dif x_1 x) G.l|) (G.av x) ≤ G.ip G.M (G.g o) (G.av x)
  rw [ip_swap, add_comm, ← add_ip]
  --> ⊢ G.ip G.M (fun J => |G.ip G.M (fun x => G.dif x J) G.l| + G.ip G.M (fun x => G.wid o x J) G.l) (G.av x) ≤ G.ip G.M (G.g o) (G.av x)
  exact ip_le fun J l => mul_le_mul_of_nonneg_right (G.ok o J).shape.get.2.2.1 (G.av_nonneg x J)

def mass (x : V χ) (J : ℕ) : ℝ := if J < G.M then G.av x J else |G.ℓ x|

theorem mass_nonneg (x J) : 0 ≤ G.mass x J := ite_nonneg (G.av_nonneg x J) (abs_nonneg _)

@[positivity av .., Q .., mass ..] def byName := Net.byName

theorem ip_mass : G.ip (G.M + 1) v (G.mass x) = G.ip G.M v (G.av x) + v G.M * |G.ℓ x| :=
  ip_succ.trans (congrArg₂ _ (ip_congr fun _ h => congrArg _ (if_pos h)) (congrArg _ (if_neg G.M.lt_irrefl)))

theorem mass_add : G.mass (x + y) J ≤ G.mass x J + G.mass y J := by
  simp only [mass, av, LinearMap.map_add]
  --> ⊢ (if J < G.M then ∫ (u : ℝ), ‖(bk J) ((hat u) x) + (bk J) ((hat u) y)‖ ∂G.law (J / 4) else |G.ℓ x + G.ℓ y|) ≤ (if J < G.M then ∫ (u : ℝ), ‖(bk J) ((hat u) x)‖ ∂G.law (J / 4) else |G.ℓ x|) + if J < G.M then ∫ (u : ℝ), ‖(bk J) ((hat u) y)‖ ∂G.law (J / 4) else |G.ℓ y|
  split
  --> h✝ : J < G.M
  --> ⊢ ∫ (u : ℝ), ‖(bk J) ((hat u) x) + (bk J) ((hat u) y)‖ ∂G.law (J / 4) ≤ ∫ (u : ℝ), ‖(bk J) ((hat u) x)‖ ∂G.law (J / 4) + ∫ (u : ℝ), ‖(bk J) ((hat u) y)‖ ∂G.law (J / 4)
  · have := G.prob ‹_›
    --> this : IsProbabilityMeasure (G.law (J / 4))
    have i x := bm_int (μ := G.law (J / 4)) (bm_norm (bm_hat (χ := χ) x J))
    --> i : ∀ (x : V χ), Integrable (fun x_1 => ‖(bk J) ((hat x_1) x)‖) (G.law (J / 4))
    exact (integral_mono_of_nonneg (.of_forall fun _ => norm_nonneg _) ((i x).add (i y)) (.of_forall fun _ => norm_add_le ..)).trans_eq (integral_add (i x) (i y))
  --> h✝ : ¬J < G.M  ⊢ |G.ℓ x + G.ℓ y| ≤ |G.ℓ x| + |G.ℓ y|
  exact abs_add_le ..

theorem mass_le (h : ∀ J < G.M, G.av x J ≤ w J) (l : |G.ℓ x| ≤ w G.M) : ∀ J < G.M + 1, G.mass x J ≤ w J :=
  Nat.forall_lt_succ_right.2 ⟨fun J l => (if_pos l).trans_le (h J l), (if_neg G.M.lt_irrefl).trans_le l⟩

theorem abs_ℓ (h : ∀ J < G.M, G.av x J ≤ w J) : |G.ℓ x| ≤ G.ip G.M G.l w := by
  simpa only [ip_zero, sub_zero] using G.ℓ_le (v := 0) fun J l => G.dev_zero.trans_le (h J l)

theorem mass_norm (ho : o < 2) (h : G.big * ‖x‖ ≤ c) (J) (l : J < G.M + 1) : G.mass x J ≤ c * G.b o J := by
  have p (J) (l : J < G.M) : G.av x J ≤ ‖x‖ * G.c J := le_of_sq_le_sq (by
    --> l✝ : J✝ < G.M + 1;  l : J < G.M  ⊢ G.av x J ^ 2 ≤ (‖x‖ * G.c J) ^ 2
    have p := (single_le_sum (fun J _ => mul_nonneg zero_le_one (mul_nonneg (G.γ_nonneg J) (G.Q_nonneg x J))) (mem_range.2 l)).trans G.norm_Q.ge
    --> p : 1 * (G.γ J * G.Q x J) ≤ ‖x‖ ^ 2
    have := G.Q_nonneg x J
    --> this : 0 ≤ G.Q x J
    linear_combination G.av_sq l x + G.Q x J * (G.ok 0 J).source.get.2.1 + G.c J ^ 2 * p) (by positivity)
  linear_combination G.mass_le p ((G.abs_ℓ p).trans (by grw [ip_mul, (G.ok 0 0).star.get.2])) J l + ‖x‖ * (G.ok o J).decay.get.2 + h * G.b o J

structure Below (x : V χ) (w : ℕ → ℝ) : Prop where
  near : G.Near x 0 w
  le : |G.ℓ x| ≤ w G.M

structure Core (o : ℕ) (σ : V χ) : Prop where
  lt : o < 2
  near : G.Near σ G.e (G.s o)
  le : |G.ℓ σ - 1| ≤ 1 / 4000

def defl (o : ℕ) (σ : V χ) (t : ℝ) : V χ →ₗ[ℝ] V χ := t • (G.T o + (-G.ℓ).smulRight σ)

theorem defl_eq : G.defl o σ t x = t • (G.T o x + -G.ℓ x • σ) := rfl

variable {G}

theorem Below.mass (h : G.Below x w) : ∀ J < G.M + 1, G.mass x J ≤ w J := G.mass_le (fun _ l => G.dev_zero.ge.trans (h.1.dev l)) h.2

theorem Below.mono (h : G.Below x w) (l : ∀ I < G.M + 1, w I ≤ w' I) : G.Below x w' :=
  ⟨fun I u e => (h.1 I u e).trans (l I (Nat.lt_succ_of_lt (G.lt_M e))), h.2.trans (l _ G.M.lt_succ_self)⟩

omit [NeZero χ] in
theorem Near.zero (h : G.Near x v w) (e : ∀ I, v I = 0 := by simp) : G.Near x 0 w := (funext e : v = 0) ▸ h

theorem Below.smul (h : G.Below x w) (l : |t| ≤ c) : G.Below (t • x) (c * w ·) :=
  ⟨(h.1.smul l).zero, G.ℓ.map_smul t x ▸ norm_mul_le_of_le (α := ℝ) l h.2⟩

theorem Core.step (h : G.Core o σ) (l : |t| ≤ ν) (x : V χ) : G.Below (G.defl o σ t x) fun I => G.ip (G.M + 1) (G.K o I) (G.mass x) := by
  unfold K
  --> ⊢ G.Below ((G.defl o σ t) x) fun I => G.ip (G.M + 1) (fun J => ν * if I < G.M then if J < G.M then G.top o I J else G.s o I else G.g o J) (G.mass x)
  simp only [mul_ip]
  --> ⊢ G.Below ((G.defl o σ t) x) fun I => ν * G.ip (G.M + 1) (fun x => if I < G.M then if x < G.M then G.top o I x else G.s o I else G.g o x) (G.mass x)
  refine .smul ⟨((G.near_T (t := 0) (w := G.av x) o fun J _ => by rw [zero_mul, dev_zero]).add (h.2.smul (abs_neg _).le)).mono fun I l => ?_, ?_⟩ l
  --> I : ℕ;  l : I < G.M
  --> ⊢ |0| * (|G.ip G.M (G.dif I) G.e| + G.ip G.M (G.wid o I) G.e) + G.ip G.M (G.top o I) (G.av x) + |G.ℓ x| * G.s o I + |G.ℓ x * G.e I + -G.ℓ x * G.e I - 0 I| ≤ …
  · simp [l, ip_mass, ite_ip, mul_comm]
  --> ⊢ |G.ℓ ((G.T o + (-G.ℓ).smulRight σ) x)| ≤ G.ip (G.M + 1) (fun x => if G.M < G.M then if x < G.M then G.top o G.M x else G.s o G.M else G.g o x) (G.mass x)
  have ho := h.1
  --> ho : o < 2
  simp only [lt_irrefl, if_false, ip_mass]
  --> ⊢ |G.ℓ ((G.T o + (-G.ℓ).smulRight σ) x)| ≤ G.ip G.M (fun x => G.g o x) (G.av x) + G.g o G.M * |G.ℓ x|
  refine le_of_eq_of_le (congrArg _ ?_) (norm_add_le_of_le (G.ℓ_T ho x) (norm_mul_le_of_le (α := ℝ)
    ((norm_sub_le_of_le le_rfl h.3).trans (G.ok o 0).star.get.1) le_rfl))
  --> ⊢ … = G.ℓ ((G.T o) x) - G.ℓ x * G.ip G.M G.l G.e + (G.ip G.M G.l G.e - 1 - (G.ℓ σ - 1)) * G.ℓ x
  refine (G.ℓ.map_add _ (-G.ℓ x • σ)).trans ?_
  --> ⊢ G.ℓ ((G.T o) x) + G.ℓ (-G.ℓ x • σ) = …
  rw [LinearMap.map_smul, smul_eq_mul]
  --> ⊢ G.ℓ ((G.T o) x) + -G.ℓ x * G.ℓ σ = …
  ring

theorem Core.smul (h : G.Core o σ) (l : |t| ≤ ν * c) : G.Near (t • σ) 0 (c * G.h o ·) := (h.2.smul l).mono fun I _ => by
  --> ⊢ ν * c * G.s o I + |t * G.e I - 0 I| ≤ c * G.h o I
  have ho := h.1
  --> ho : o < 2
  have := nonneg_of_mul_nonneg_right ((abs_nonneg t).trans l) ν_pos
  --> this : 0 ≤ c
  rw [Pi.zero_apply, sub_zero, abs_mul, abs_of_nonneg (G.v_nonneg ..)]
  --> ⊢ ν * c * G.s o I + |t| * G.v 0 0 I ≤ c * G.h o I
  linear_combination l * G.e I + c * (G.ok o I).shape.get.2.2.2

end Grid

end

end W.Ctr
end

section -- W.Ctr.Eigen
/-! The eigenvector, and convergence to it. -/

namespace W.Ctr
open Finset Matrix Spec Net Filter
open scoped Matrix.Norms.Frobenius

variable {χ o : ℕ} {c c' t q : ℝ} {x y σ ρ : V χ}

theorem geo_tail {E : Type} [NormedAddCommGroup E] [CompleteSpace E] {f : ℕ → E} (h : ∀ k, ‖f k‖ ≤ c * q ^ k) (p : 0 ≤ q ∧ q < 1) (n : ℕ) :
    ‖∑ k ∈ range n, f k - ∑' k, f k‖ ≤ c * q ^ n / (1 - q) :=
  norm_sub_le_of_geometric_bound_of_hasSum p.2 h (((summable_geometric_of_lt_one p.1 p.2).mul_left c).of_norm_bounded h).hasSum n

theorem near_one (h : |c - 1| ≤ 1 / 4000) : 0 < c ∧ |c⁻¹| ≤ ν := by
  have p : 0 < c := by linear_combination neg_le_of_abs_le h
  exact ⟨p, by rw [abs_inv, abs_of_pos p, inv_le_iff_one_le_mul₀ p, ν]; /-> ⊢ 1 ≤ 1025 / 1024 * c -/ linear_combination 1025 / 1024 * neg_le_of_abs_le h⟩

namespace Grid

variable (G : Grid χ)

theorem exists_le (w : ℕ → ℝ) (k j : ℕ) : ∃ C, ∀ I < G.M + 1, w I ≤ C * G.v (k + 1) j I :=
  (Finite.exists_le fun I : Fin _ => w I / G.v _ j I).imp fun _ h I l => (div_le_iff₀ (G.v_pos _ j I rfl)).1 (h ⟨I, l⟩)

theorem rate : 0 ≤ G.k.θ ∧ G.k.θ < 1 := (G.ok 0 0).one.get.1.imp_right (·.trans_lt (by norm_num))

variable [NeZero χ]

def Small (o : ℕ) (x : V χ) (c : ℝ) : Prop := G.Below x (c * G.b o ·)

variable {G}

theorem Small.mono (h : G.Small o x c) (l : c ≤ c') : G.Small o x c' := Below.mono h fun _ _ => mul_le_mul_of_nonneg_right l (v_nonneg ..)

theorem Small.add (h : G.Small o x c) (k : G.Small o y c') : G.Small o (x + y) (c + c') :=
  Below.mono ⟨(h.1.add k.1).zero, G.ℓ.map_add x y ▸ norm_add_le_of_le (E := ℝ) h.2 k.2⟩ fun _ _ => (add_mul ..).ge

theorem Small.smul (h : G.Small o x c) (l : |t| ≤ c') : G.Small o (t • x) (c' * c) := (Below.smul h l).mono fun _ _ => (mul_assoc ..).ge

theorem Small.lim (h : ∀ k : ℕ, G.Small o x (c + c' * q ^ k)) (p : 0 ≤ q ∧ q < 1) : G.Small o x c := by
  have := ((tendsto_pow_atTop_nhds_zero_of_lt_one p.1 p.2).const_mul c').const_add c
  --> this : Tendsto (fun x => c + c' * q ^ x) atTop (nhds (c + c' * 0))
  rw [mul_zero, add_zero] at this
  --> this : Tendsto (fun x => c + c' * q ^ x) atTop (nhds c)
  exact ⟨fun I u e => ge_of_tendsto' (this.mul_const _) fun k => (h k).1 I u e, ge_of_tendsto' (this.mul_const _) (h · |>.2)⟩

theorem hat_le (G : Grid χ) (o) : ∃ C, ∀ {x c}, G.Small o x c → ∀ u, ‖hat u x‖ ≤ C * c := by
  obtain ⟨C, l⟩ := Finite.exists_le fun I : Fin G.M => G.b o I
  --> C : ℝ;  l : ∀ (i : Fin G.M), G.b o ↑i ≤ C
  refine ⟨∑ _ ∈ range 4, C, fun h u => sum_bk (hat u _) ▸ (norm_sum_le_of_le _ fun z _ => ?_).trans (sum_mul ..).ge⟩
  --> x✝¹ : V χ;  h : G.Small o x✝¹ c✝;  u : ℝ;  z : ℕ;  x✝ : z ∈ range 4
  --> ⊢ ‖(bk z) ((hat u) x✝¹)‖ ≤ C * c✝
  have e := (ix_eq (G.cell u) z).1.symm
  --> e : G.cell u = ix (G.cell u) z / 4
  simpa only [bk, ix_eq, mul_comm] using (h.1.le e).trans (mul_le_mul_of_nonneg_left (l ⟨_, G.lt_M e⟩)
    (nonneg_of_mul_nonneg_left ((abs_nonneg _).trans h.2) (G.v_pos 4 o _)))

theorem Small.eq_zero (h : ∀ k : ℕ, G.Small o x (0 + c * q ^ k)) (p : 0 ≤ q ∧ q < 1) : x = 0 := V.ext fun u =>
  (f_eq x).trans (smul_eq_zero_of_right _ (norm_le_zero_iff.1 (((G.hat_le o).choose_spec (lim h p) u).trans_eq (mul_zero _))))

theorem limit {x : ℕ → V χ} (h : ∀ k, G.Small o (x k) (c * q ^ k)) (p : 0 ≤ q ∧ q < 1) :
    ∃ y C, ∀ n, G.Small o (y - ∑ k ∈ range n, x k) (C * q ^ n) := by
  obtain ⟨c, h⟩ : ∃ c, ∀ k u, ‖hat u (x k)‖ ≤ c * q ^ k := ⟨_, fun k u => ((G.hat_le o).choose_spec (h k) u).trans (mul_assoc ..).ge⟩
  have t u := geo_tail (h · u) p
  --> t : ∀ (u : ℝ) (n : ℕ), ‖∑ k ∈ range n, (hat u) (x k) - ∑' (k : ℕ), (hat u) (x k)‖ ≤ c * q ^ n / (1 - q)
  have k := continuous_tsum (fun k => (continuous_theta.inv₀ (theta_pos · |>.ne')).smul (x k).env.1) ((summable_geometric_of_lt_one p.1 p.2).mul_left c) h
  --> k : Continuous fun x_1 => ∑' (n : ℕ), (theta⁻¹ • Pre.f (x n)) x_1
  obtain ⟨y, e⟩ : ∃ y, ∀ u, hat u y = ∑' k, hat u (x k) :=
    have e u := inv_smul_smul₀ (theta_pos u).ne' (∑' k, hat u (x k))
    ⟨(Env.of (continuous_theta.smul k) (.congr (fun i j => ⟨(k.matrix_elem i j).measurable, _, fun u =>
      (entry_le _ i j).trans ((dist_zero_left _).ge.trans ((dist_eq_norm _ _).trans_le (t u 0)))⟩) e)).v, e⟩
  obtain ⟨C, l⟩ := G.exists_le (fun _ => max 1 (G.ip G.M G.l 1)) 3 o
  --> C : ℝ;  l : ∀ I < G.M + 1, max 1 (G.ip G.M G.l 1) ≤ C * G.v (3 + 1) o I
  refine ⟨y, c / (1 - q) * C, fun n => ?_⟩
  --> n : ℕ  ⊢ G.Small o (y - ∑ k ∈ range n, x k) (c / (1 - q) * C * q ^ n)
  have m {a b} (l : a ≤ b) := mul_le_mul_of_nonneg_left l ((norm_nonneg _).trans (t 0 n))
  --> m : ∀ {a b : ℝ}, a ≤ b → c * q ^ n / (1 - q) * a ≤ c * q ^ n / (1 - q) * b
  have : G.Near (y - ∑ k ∈ range n, x k) 0 fun _ => c * q ^ n / (1 - q) * 1 := fun I u _ => by
    --> I : ℕ;  u : ℝ;  x✝ : G.cell u = I / 4
    --> ⊢ ‖(bk I) ((hat u) (y - ∑ k ∈ range n, x k)) - 0 I • proj 0‖ ≤ (fun x => c * q ^ n / (1 - q) * 1) I
    rw [Pi.zero_apply, zero_smul, sub_zero, blk_eq]
    --> ⊢ ‖proj (I / 2 % 2) * (hat u) (y - ∑ k ∈ range n, x k) * proj (I % 2)‖ ≤ (fun x => c * q ^ n / (1 - q) * 1) I
    grw [(op_proj _).right, (op_proj _).2, LinearMap.map_sub, norm_sub_rev, e, map_sum, one_mul, one_mul, mul_one]
    --> ⊢ ‖∑ x_1 ∈ range n, (hat u) (x x_1) - ∑' (k : ℕ), (hat u) (x k)‖ ≤ (fun x => c * q ^ n / (1 - q)) I
    exact t u n
  --> this : G.Near (y - ∑ k ∈ range n, x k) 0 fun x => c * q ^ n / (1 - q) * 1
  exact Below.mono ⟨fun I u e => (this I u e).trans (m le_sup_left), (G.abs_ℓ fun _ l => G.dev_zero.ge.trans (this.dev l)).trans
    (ip_mul.trans_le (m le_sup_right))⟩ fun I hI => (m (l I hI)).trans_eq (by ring)

theorem shape (ho : o < 2) (e : x = y + t • G.T o x) (ht : |t| ≤ ν) (p : 0 < c) (hx : |G.ℓ x| ≤ c) (hy : G.big * ‖y‖ ≤ G.ε * c) :
    G.Near (G.T o x) (G.ℓ x * G.e ·) (99 / 100 * c * G.s o ·) := by
  let P c := G.Near (G.T o x) (G.ℓ x * G.e ·) (c * G.s o ·)
  have mono {a b} (h : P a) (l : a ≤ b) : P b := fun I u e => (h I u e).trans (mul_le_mul_of_nonneg_right l (v_nonneg ..))
  have step {a} (h : P a) (l : c ≤ a) : P (99 / 100 * a) := by
    have a0 := p.le.trans l
    --> a0 : 0 ≤ a
    rw [ν] at ht
    --> ht : |t| ≤ 1025 / 1024
    refine mono (a := 63 / 64 * (1.002 * a)) (fun I u i => (G.near_T (t := t * G.ℓ x) (w := (1.002 * a * G.s o ·)) o (fun J hJ => ?_) I u i).trans ?_)
      (by linarith only [a0])
    --> I : ℕ;  u : ℝ;  i : G.cell u = I / 4;  J : ℕ;  hJ : J < G.M
    --> ⊢ G.dev x (t * G.ℓ x * G.e J) J ≤ 1.002 * a * G.s o J
    · have := (h.smul ht).dev_add y hJ
      --> this : G.dev (y + t • (G.T o) x) (t * (G.ℓ x * G.e J)) J ≤ G.av y J + 1025 / 1024 * (a * G.s o J)
      rw [← e, ← mul_assoc] at this
      --> this : G.dev x (t * G.ℓ x * G.e J) J ≤ G.av y J + 1025 / 1024 * (a * G.s o J)
      linarith only [this, (if_pos hJ).ge.trans (G.mass_norm ho (hy.trans (mul_le_mul_of_nonneg_left l (v_nonneg ..))) J (Nat.lt_succ_of_lt hJ)),
        mul_le_mul_of_nonneg_left (G.ok o J).shape.get.2.1 a0, mul_nonneg a0 (G.v_nonneg 2 o J)]
    --> I : ℕ;  u : ℝ;  i : G.cell u = I / 4
    --> ⊢ (fun I => |t * G.ℓ x| * (|G.ip G.M (G.dif I) G.e| + G.ip G.M (G.wid o I) G.e) + G.ip G.M (G.top o I) fun x => 1.002 * a * G.s o x) I ≤ (fun x => 63 / 64 * (1.002 * a) * G.s o x) I
    have := G.lt_M i
    --> this : I < G.M
    have := G.ip_zero.ge.trans (ip_mono (n := G.M) (x := G.wid o I) fun J _ => G.v_nonneg 0 0 J)
    --> this : 0 ≤ G.ip G.M (G.wid o I) (G.v 0 0)
    have l : |t * G.ℓ x| ≤ 1.002 * a := norm_mul_le_of_le (α := ℝ) (ht.trans (by norm_num)) (hx.trans l)
    simp only [ip_mul]
    --> ⊢ … + 1.002 * a * G.ip G.M (G.top o I) (G.s o) ≤ 63 / 64 * (1.002 * a) * G.s o I
    linear_combination l * (|G.ip G.M (G.dif I) G.e| + G.ip G.M (G.wid o I) G.e) + 1.002 * a / 64 * (G.ok o I).shape.get.1
  obtain ⟨C, h⟩ : ∃ C, P C := (G.exists_le _ 1 o).imp fun _ l I u e =>
    (G.near_T (t := 0) o (fun _ _ => le_rfl) I u e).trans (l I (Nat.lt_succ_of_lt (G.lt_M e)))
  obtain ⟨n, l⟩ := exists_lt_nsmul p (100 * (C - c))
  --> n : ℕ;  l : 100 * (C - c) < n • c
  rw [nsmul_eq_mul] at l
  --> l : 100 * (C - c) < ↑n * c
  replace h := mono (b := c + n * c / 100) h (by linear_combination l / 100)
  --> h : P (c + ↑n * c / 100)
  clear l
  refine step ?_ le_rfl
  --> ⊢ P c
  induction n with
  --> h : P (c + ↑0 * c / 100)
  | zero => exact mono h (by simp)
  --> i : P (c + ↑n * c / 100) → P c;  h : P (c + ↑(n + 1) * c / 100)
  | succ n i => exact i (mono (step h (le_add_of_nonneg_right (by positivity))) (by push_cast; /-> ⊢ 99 / 100 * (c + (↑n + 1) * c / 100) ≤ c + ↑n * c / 100 -/ linear_combination (n + 1) / 10000 * p))

namespace Core

variable (h : G.Core o σ) (ht : |t| ≤ ν)
include h ht

theorem small (l : ∀ J < G.M + 1, G.mass x J ≤ c * G.b o J) : 0 ≤ c ∧ G.Small o (G.defl o σ t x) (c * G.k.θ) := by
  have ho := h.1
  --> ho : o < 2
  have p := nonneg_of_mul_nonneg_left ((G.mass_nonneg ..).trans (l 0 G.M.succ_pos)) (G.v_pos 4 o _)
  --> p : 0 ≤ c
  exact ⟨p, (h.step ht x).mono fun I _ => by grw [ip_mono l, ip_mul, (G.ok o I).decay.get.1, mul_assoc]⟩

theorem iter (x : V χ) (n : ℕ) : ∀ J < G.M + 1, G.mass ((G.defl o σ t)^[n] x) J ≤ G.big * ‖x‖ * G.k.θ ^ n * G.b o J := by
  induction n with
  --> ⊢ ∀ J < G.M + 1, G.mass ((⇑(G.defl o σ t))^[0] x) J ≤ G.big * ‖x‖ * G.k.θ ^ 0 * G.b o J
  | zero => exact G.mass_norm h.1 (mul_one _).ge
  --> i : ∀ J < G.M + 1, G.mass ((⇑(G.defl o σ t))^[n] x) J ≤ G.big * ‖x‖ * G.k.θ ^ n * G.b o J
  --> ⊢ ∀ J < G.M + 1, G.mass ((⇑(G.defl o σ t))^[n + 1] x) J ≤ G.big * ‖x‖ * G.k.θ ^ (n + 1) * G.b o J
  | succ n i => rw [Function.iterate_succ_apply', pow_succ, ← mul_assoc]; /-> ⊢ ∀ J < G.M + 1, G.mass ((G.defl o σ t) ((⇑(G.defl o σ t))^[n] x)) J ≤ G.big * ‖x‖ * G.k.θ ^ n * G.k.θ * G.b o J -/ exact (h.small ht i).2.mass

theorem eq_zero (e : G.defl o σ t x = x) : x = 0 := Small.eq_zero (c := G.big * ‖x‖ * G.k.θ) (fun n => by
  --> ⊢ Small ?m.31 ?m.18 x (0 + G.big * ‖x‖ * G.k.θ * G.k.θ ^ n)
  simpa only [Function.iterate_fixed e, e, zero_add, mul_right_comm _ (_ ^ n)] using (h.small ht (h.iter ht x n)).2) G.rate

theorem fix (hy : G.big * ‖y‖ ≤ c) (hq : |q| * (c * G.b o G.M) ≤ 1 / 800) :
    ∃ x, G.Small o x (20 * c) ∧ G.defl o σ t (y + x) + q • G.ℓ x • x = x := by
  have lin {x c} l := (h.small (x := x) (c := c) ht l).elim fun p k => k.mono (mul_le_mul_of_nonneg_left (G.ok 0 0).one.get.1.2 p)
  --> lin : ∀ {x : V χ} {c : ℝ}, (∀ J < G.M + 1, G.mass x J ≤ c * G.b o J) → G.Small o ((G.defl o σ t) x) (c * (9 / 10))
  have c0 : 0 ≤ c := le_trans (by positivity) hy
  let Φ x := G.defl o σ t (y + x) + q • G.ℓ x • x
  have lip {x z a b d} (hx : G.Small o x a) (hz : G.Small o z b) (l : a + b ≤ 40 * c) (k : G.Small o (z - x) d) :
      G.Small o (Φ z - Φ x) (d * (19 / 20)) := by
    have := (h.small ht k.mass).1
    --> this : 0 ≤ d
    rw [show Φ z - Φ x = G.defl o σ t (z - x) + q • (G.ℓ z • (z - x) + G.ℓ (z - x) • x) by simp only [Φ, LinearMap.map_add, LinearMap.map_sub]; /-> ⊢ (G.defl o σ t) y + (G.defl o σ t) z + q • G.ℓ z • z - ((G.defl o σ t) y + (G.defl o σ t) x + q • G.ℓ x • x) = (G.defl o σ t) z - (G.defl o σ t) x + q • (G.ℓ z • (z - x) + (G.ℓ z - G.ℓ x) • x) -/ module]
    --> ⊢ G.Small o ((G.defl o σ t) (z - x) + q • (G.ℓ z • (z - x) + G.ℓ (z - x) • x)) (d * (19 / 20))
    exact ((lin k.mass).add (((k.smul hz.2).add (hx.smul k.2)).smul le_rfl)).mono (by linear_combination d * (40 * hq + |q| * G.b o G.M * l))
  have inv (n : ℕ) : G.Small o (Φ^[n] 0) (20 * c * (1 - (19 / 20) ^ n)) ∧ G.Small o (Φ^[n + 1] 0 - Φ^[n] 0) (c * (19 / 20) ^ n) := by
    induction n with
    | zero =>
      --> ⊢ G.Small o (Φ^[0] 0) (20 * c * (1 - (19 / 20) ^ 0)) ∧ G.Small o (Φ^[0 + 1] 0 - Φ^[0] 0) (c * (19 / 20) ^ 0)
      have := (lin (G.mass_norm h.1 hy)).mono (c' := c) (by linear_combination c0 / 10)
      --> this : G.Small o ((G.defl o σ t) y) c
      simpa [Φ] using And.intro (this.smul abs_zero.le) this
    | succ n i =>
      --> i : G.Small o (Φ^[n] 0) (20 * c * (1 - (19 / 20) ^ n)) ∧ G.Small o (Φ^[n + 1] 0 - Φ^[n] 0) (c * (19 / 20) ^ n)
      --> ⊢ G.Small o (Φ^[n + 1] 0) (20 * c * (1 - (19 / 20) ^ (n + 1))) ∧ G.Small o (Φ^[n + 1 + 1] 0 - Φ^[n + 1] 0) (c * (19 / 20) ^ (n + 1))
      have := add_sub_cancel _ (Φ^[n + 1] 0) ▸ i.1.add i.2
      --> this : G.Small o (Φ^[n + 1] 0) (20 * c * (1 - (19 / 20) ^ n) + c * (19 / 20) ^ n)
      refine ⟨this.mono (by linear_combination), ?_⟩
      --> ⊢ G.Small o (Φ^[n + 1 + 1] 0 - Φ^[n + 1] 0) (c * (19 / 20) ^ (n + 1))
      simpa only [Function.iterate_succ_apply', pow_succ, mul_assoc] using lip i.1 this (by linear_combination 39 * (19 / 20) ^ n * c0) i.2
  obtain ⟨x, C, k⟩ := limit (inv · |>.2) (by norm_num)
  --> x : V χ;  C : ℝ
  --> k : ∀ (n : ℕ), G.Small o (x - ∑ k ∈ range n, (Φ^[k + 1] 0 - Φ^[k] 0)) (C * (19 / 20) ^ n)
  simp only [sum_range_sub (Φ^[·] 0), Function.iterate_zero_apply, sub_zero] at k
  --> k : ∀ (n : ℕ), G.Small o (x - Φ^[n] 0) (C * (19 / 20) ^ n)
  have b n := (inv n).1.mono (c' := 20 * c) (by linear_combination 20 * (19 / 20) ^ n * c0)
  --> b : ∀ (n : ℕ), G.Small o (Φ^[n] 0) (20 * c)
  have hx : G.Small o x (20 * c) := .lim (fun n => add_sub_cancel _ x ▸ (b n).add (k n)) (by norm_num)
  exact ⟨x, hx, sub_eq_zero.1 (Small.eq_zero (G := G) (o := o) (c := 1.9 * C) (q := 19 / 20) (fun n => by
    --> n : ℕ  ⊢ G.Small o ((G.defl o σ t) (y + x) + q • G.ℓ x • x - x) (0 + 1.9 * C * (19 / 20) ^ n)
    have := (lip (b n) hx (by linear_combination) (k n)).add ((k (n + 1)).smul (t := -1) (c' := 1) (by simp))
    --> this : G.Small o (Φ x - Φ (Φ^[n] 0) + -1 • (x - Φ^[n + 1] 0)) (C * (19 / 20) ^ n * (19 / 20) + 1 * (C * (19 / 20) ^ (n + 1)))
    rw [Function.iterate_succ_apply', neg_one_smul, neg_sub, sub_add_sub_cancel] at this
    --> this : G.Small o (Φ x - x) (C * (19 / 20) ^ n * (19 / 20) + 1 * (C * (19 / 20) ^ (n + 1)))
    exact this.mono (by linear_combination)) (by norm_num))⟩

theorem solve (y : V χ) : ∃ x, G.defl o σ t (y + x) = x :=
  (h.fix (q := 0) (y := y) ht le_rfl (by norm_num)).imp fun x e => by simpa only [zero_smul, add_zero] using e.2

end Core

theorem Core.decay (h : G.Core 0 σ) (e : G.T 0 σ = G.ℓ σ • σ) (x : V χ) :
    ∃ c : ℝ, ∀ n : ℕ, ‖((G.ℓ σ)⁻¹ • G.T 0 ·)^[n] x - c • σ‖ ≤ G.k.C' * G.k.θ ^ n * ‖x‖ := by
  obtain ⟨p, ht⟩ := near_one h.3
  --> p : 0 < G.ℓ σ;  ht : |(G.ℓ σ)⁻¹| ≤ ν
  rw [← inv_smul_eq_iff₀ p.ne'] at e
  --> e : (G.ℓ σ)⁻¹ • (G.T 0) σ = σ
  generalize (G.ℓ σ)⁻¹ = t at *
  --> t : ℝ;  e : t • (G.T 0) σ = σ;  ht : |t| ≤ ν
  --> ⊢ ∃ c, ∀ (n : ℕ), ‖(fun x => t • (G.T 0) x)^[n] x - c • σ‖ ≤ G.k.C' * G.k.θ ^ n * ‖x‖
  let y n := (G.defl 0 σ t)^[n] x
  have i := h.iter ht x
  --> i : ∀ (n J : ℕ), J < G.M + 1 → G.mass ((⇑(G.defl 0 σ t))^[n] x) J ≤ G.big * ‖x‖ * G.k.θ ^ n * G.b 0 J
  have eq (n) : (t • G.T 0 ·)^[n] x = y n + (t * ∑ k ∈ range n, G.ℓ (y k)) • σ := by
    induction n with
    --> ⊢ (fun x => t • (G.T 0) x)^[0] x = y 0 + (t * ∑ k ∈ range 0, G.ℓ (y k)) • σ
    | zero => simp [y]
    | succ n i =>
      --> i : (fun x => t • (G.T 0) x)^[n] x = y n + (t * ∑ k ∈ range n, G.ℓ (y k)) • σ
      --> ⊢ (fun x => t • (G.T 0) x)^[n + 1] x = y (n + 1) + (t * ∑ k ∈ range (n + 1), G.ℓ (y k)) • σ
      simp only [y, Function.iterate_succ_apply', i, sum_range_succ, defl_eq, LinearMap.map_add, LinearMap.map_smul, smul_add, smul_comm t _ (G.T 0 σ), e]
      --> ⊢ t • (G.T 0) ((⇑(G.defl 0 σ t))^[n] x) + (t * ∑ x_1 ∈ range n, G.ℓ ((⇑(G.defl 0 σ t))^[x_1] x)) • σ = t • (G.T 0) ((⇑(G.defl 0 σ t))^[n] x) + t • -G.ℓ ((⇑(G.defl 0 σ t))^[n] x) • σ + (t * (∑ x_1 ∈ range n, G.ℓ ((⇑(G.defl 0 σ t))^[x_1] x) + G.ℓ ((⇑(G.defl 0 σ t))^[n] x))) • σ
      module
  refine ⟨t * ∑' k, G.ℓ (y k), fun n => ?_⟩
  --> n : ℕ
  --> ⊢ ‖(fun x => t • (G.T 0) x)^[n] x - (t * ∑' (k : ℕ), G.ℓ (y k)) • σ‖ ≤ G.k.C' * G.k.θ ^ n * ‖x‖
  obtain ⟨θ0, θ1⟩ := (G.ok 0 0).one.get.1
  --> θ0 : 0 ≤ G.k.θ;  θ1 : G.k.θ ≤ 9 / 10
  have l := geo_tail (f := (G.ℓ <| y ·)) (fun k => ((if_neg G.M.lt_irrefl).ge.trans (i k _ G.M.lt_succ_self)).trans_eq (mul_right_comm ..)) G.rate n
  --> l : ‖∑ k ∈ range n, G.ℓ (y k) - ∑' (k : ℕ), G.ℓ (y k)‖ ≤ G.big * ‖x‖ * G.b 0 G.M * G.k.θ ^ n / (1 - G.k.θ)
  replace l := l.trans (div_le_div_of_nonneg_left (c := 1 / 11) (by positivity) (by positivity) (by linear_combination θ1))
  --> l : ‖∑ k ∈ range n, G.ℓ (y k) - ∑' (k : ℕ), G.ℓ (y k)‖ ≤ G.big * ‖x‖ * G.b 0 G.M * G.k.θ ^ n / (1 / 11)
  have : ‖y n‖ ≤ G.k.θ ^ n * ‖x‖ + G.big * ‖x‖ * G.k.θ ^ n * √(G.ip G.M (G.b 0) (G.b 0)) := by
    obtain _ | n := n
    --> l : ‖∑ k ∈ range 0, G.ℓ (y k) - ∑' (k : ℕ), G.ℓ (y k)‖ ≤ G.big * ‖x‖ * G.b 0 G.M * G.k.θ ^ 0 / (1 / 11)
    --> ⊢ ‖y 0‖ ≤ G.k.θ ^ 0 * ‖x‖ + G.big * ‖x‖ * G.k.θ ^ 0 * √(G.ip G.M (G.b 0) (G.b 0))
    · exact le_add_of_le_of_nonneg (one_mul _).ge (by positivity)
    --> l : ‖∑ k ∈ range (n + 1), G.ℓ (y k) - ∑' (k : ℕ), G.ℓ (y k)‖ ≤ G.big * ‖x‖ * G.b 0 G.M * G.k.θ ^ (n + 1) / (1 / 11)
    --> ⊢ ‖y (n + 1)‖ ≤ G.k.θ ^ (n + 1) * ‖x‖ + G.big * ‖x‖ * G.k.θ ^ (n + 1) * √(G.ip G.M (G.b 0) (G.b 0))
    have := (h.small ht (i n)).2.1.norm
    --> this : ‖(G.defl 0 σ t) ((⇑(G.defl 0 σ t))^[n] x)‖ ≤ √(G.ip G.M (fun x_1 => G.big * ‖x‖ * G.k.θ ^ n * G.k.θ * G.b 0 x_1) fun x_1 => G.big * ‖x‖ * G.k.θ ^ n * G.k.θ * G.b 0 x_1)
    rw [ip_mul, mul_ip, ← mul_assoc, Real.sqrt_mul (mul_self_nonneg _), Real.sqrt_mul_self (by positivity), mul_assoc _ (_ ^ n),
      ← Function.iterate_succ_apply' (G.defl 0 σ t)] at this
    --> this : ‖(⇑(G.defl 0 σ t))^[n.succ] x‖ ≤ G.big * ‖x‖ * (G.k.θ ^ n * G.k.θ) * √(G.ip G.M (G.b 0) (G.b 0))
    exact le_add_of_nonneg_of_le (by positivity) this
  rw [eq, add_sub_assoc, ← sub_smul, ← mul_sub]
  --> ⊢ ‖y n + (t * (∑ k ∈ range n, G.ℓ (y k) - ∑' (k : ℕ), G.ℓ (y k))) • σ‖ ≤ G.k.C' * G.k.θ ^ n * ‖x‖
  refine (norm_add_le_of_le this (h.smul (norm_mul_le_of_le (α := ℝ) ht l)).norm).trans ?_
  --> ⊢ G.k.θ ^ n * ‖x‖ + G.big * ‖x‖ * G.k.θ ^ n * √(G.ip G.M (G.b 0) (G.b 0)) + √(G.ip G.M (fun x_1 => G.big * ‖x‖ * G.b 0 G.M * G.k.θ ^ n / (1 / 11) * G.h 0 x_1) fun x_1 => G.big * ‖x‖ * G.b 0 G.M * G.k.θ ^ n / (1 / 11) * G.h 0 x_1) ≤ G.k.C' * G.k.θ ^ n * ‖x‖
  rw [ip_mul, mul_ip, ← mul_assoc, Real.sqrt_mul (mul_self_nonneg _), Real.sqrt_mul_self (by positivity)]
  --> ⊢ … + … * √(G.ip G.M (G.h 0) (G.h 0)) ≤ G.k.C' * G.k.θ ^ n * ‖x‖
  linear_combination (G.ok 0 0).small.get.2.2 * G.k.θ ^ n * ‖x‖

theorem exists_core (e : G.ℓ ρ = 1) (l : G.big * ‖G.T 0 ρ - ρ‖ ≤ G.ε) :
    |G.ℓ (G.T 0 ρ) - 1| ≤ 1 / 100000 ∧ ∃ σ, G.Core 0 σ ∧ G.T 0 σ = G.ℓ σ • σ := by
  have s := (G.ok 0 0).small.get.2.1
  --> s : G.ε * G.b 0 G.M ≤ 1 / 100000
  have a := ((if_neg G.M.lt_irrefl).ge.trans (G.mass_norm two_pos l _ G.M.lt_succ_self)).trans s
  --> a : |G.ℓ ((G.T 0) ρ - ρ)| ≤ 1 / 100000
  rw [LinearMap.map_sub, e] at a
  --> a : |G.ℓ ((G.T 0) ρ) - 1| ≤ 1 / 100000
  have n := G.shape (x := ρ) (y := ρ - G.T 0 ρ) (t := 1) two_pos (by simp) one_le_ν one_pos (by rw [e, abs_one]) (by rwa [mul_one, norm_sub_rev])
  --> n : G.Near ((G.T 0) ρ) (fun x => G.ℓ ρ * G.e x) fun x => 99 / 100 * 1 * G.s 0 x
  have core {x} (h : G.Small 0 x (20 * G.ε)) : G.Core 0 (G.T 0 ρ + x) := by
    refine ⟨two_pos, (n.add h.1).mono fun I _ => ?_, ?_⟩
    --> I : ℕ;  x✝ : I < G.M
    --> ⊢ 99 / 100 * 1 * G.s 0 I + 20 * G.ε * G.b 0 I + |G.ℓ ρ * G.e I + 0 I - G.e I| ≤ G.s 0 I
    · simp only [e, one_mul, Pi.zero_apply, add_zero, sub_self, abs_zero]
      --> ⊢ 99 / 100 * 1 * G.s 0 I + 20 * G.ε * G.b 0 I ≤ G.s 0 I
      linear_combination ((G.ok 0 I).shape.get.2.1 + G.v_nonneg 2 0 I) / 200
    --> ⊢ |G.ℓ ((G.T 0) ρ + x) - 1| ≤ 1 / 4000
    rw [LinearMap.map_add, add_sub_right_comm]
    --> ⊢ |G.ℓ ((G.T 0) ρ) - 1 + G.ℓ x| ≤ 1 / 4000
    exact (norm_add_le_of_le (E := ℝ) a h.2).trans (by linear_combination 20 * s)
  have h := add_zero (G.T 0 ρ) ▸ core (.mono (c := 0) ⟨by simp [Near], by simp⟩ (by positivity))
  --> h : G.Core 0 ((G.T 0) ρ)
  obtain ⟨p, ht⟩ := near_one h.3
  --> p : 0 < G.ℓ ((G.T 0) ρ);  ht : |(G.ℓ ((G.T 0) ρ))⁻¹| ≤ ν
  obtain ⟨x, k, i⟩ := h.fix (q := -(G.ℓ (G.T 0 ρ))⁻¹) ht l (by grw [abs_neg, s, ht]; /-> ⊢ ν * (1 / 100000) ≤ 1 / 800 -/ norm_num [ν])
  --> x : V χ;  k : G.Small 0 x (20 * G.ε)
  --> i : (G.defl 0 ((G.T 0) ρ) (G.ℓ ((G.T 0) ρ))⁻¹) ((G.T 0) ρ - ρ + x) + -(G.ℓ ((G.T 0) ρ))⁻¹ • G.ℓ x • x = x
  refine ⟨a, _, core k, ?_⟩
  --> ⊢ (G.T 0) ((G.T 0) ρ + x) = G.ℓ ((G.T 0) ρ + x) • ((G.T 0) ρ + x)
  rw [defl_eq, neg_smul _ (_ • x), ← smul_neg, ← smul_add, inv_smul_eq_iff₀ p.ne'] at i
  --> i : (G.T 0) ((G.T 0) ρ - ρ + x) + -G.ℓ ((G.T 0) ρ - ρ + x) • (G.T 0) ρ + -(G.ℓ x • x) = G.ℓ ((G.T 0) ρ) • x
  simp only [LinearMap.map_add, LinearMap.map_sub, e] at i ⊢
  --> i : (G.T 0) ((G.T 0) ρ) - (G.T 0) ρ + (G.T 0) x + -(G.ℓ ((G.T 0) ρ) - 1 + G.ℓ x) • (G.T 0) ρ + -(G.ℓ x • x) = G.ℓ ((G.T 0) ρ) • x
  --> ⊢ (G.T 0) ((G.T 0) ρ) + (G.T 0) x = (G.ℓ ((G.T 0) ρ) + G.ℓ x) • ((G.T 0) ρ + x)
  linear_combination (norm := module) i

theorem exists_eigen (l : ‖G.T 0 ρ - ρ‖ ≤ G.k.d) (h : |(G.T 0 ρ).f 0 0 0 - G.ρ| ≤ G.k.y) :
    ∃ σ κ, G.Core 0 σ ∧ G.T 0 σ = G.ℓ σ • σ ∧ G.ℓ (G.T 0 ρ) = G.ℓ σ * κ ∧ G.lo ≤ G.ℓ ρ ∧ G.lo ≤ ν * κ ∧ κ ≤ ν * G.hi := by
  replace l {c} (h : G.lo ≤ c) : G.big * ‖G.T 0 ρ - ρ‖ ≤ G.ε * c := by grw [l, (G.ok 0 0).small.get.1, h]
  have lo := G.v_pos 1 4 2
  --> lo : 0 < G.v 1 4 2
  have n := (entry_le _ 0 0).trans (G.shape (x := ρ) (t := 1) two_pos (by simp) (by norm_num [ν]) (lt_max_of_lt_left lo) le_sup_right
    (norm_sub_rev _ ρ ▸ l le_sup_left) (4 * G.cell 0) 0 (by omega))
  --> n : |((bk (4 * G.cell 0)) ((hat 0) ((G.T 0) ρ)) - (fun x => G.ℓ ρ * G.e x) (4 * G.cell 0) • proj 0) 0 0| ≤ (fun x => 99 / 100 * max (G.v 1 4 2) |G.ℓ ρ| * G.s 0 x) (4 * G.cell 0)
  have t : theta 0 = 1 := by simp [theta]
  have := G.lt 0
  --> this : G.cell 0 < G.N
  obtain ⟨a, b⟩ := (G.ok 0 (G.cell 0) (by rw [M]; omega)).cell.get.2.resolve_right (t ▸ G.le_P 0).not_gt
  --> a : G.lo * (G.e (4 * G.cell 0) + G.s 0 (4 * G.cell 0)) ≤ G.ρ - G.k.y
  --> b : G.ρ + G.k.y ≤ G.hi * (G.e (4 * G.cell 0) - G.s 0 (4 * G.cell 0))
  simp only [Matrix.sub_apply, blk_apply, show 4 * G.cell 0 / 2 % 2 = 0 ∧ 4 * G.cell 0 % 2 = 0 by omega] at n
  --> n : |ind 0 ↑0 * (hat 0) ((G.T 0) ρ) 0 0 * ind 0 ↑0 - ((G.ℓ ρ * G.e (4 * G.cell 0)) • proj 0) 0 0| ≤ 99 / 100 * max (G.v 1 4 2) |G.ℓ ρ| * G.s 0 (4 * G.cell 0)
  change |(1 : ℝ) * _ * 1 - G.ℓ ρ * G.e (4 * G.cell 0) * 1| ≤ _ at n
  --> n : |1 * (hat 0) ((G.T 0) ρ) 0 0 * 1 - G.ℓ ρ * G.e (4 * G.cell 0) * 1| ≤ …
  rw [f_eq, t, one_smul] at h
  --> h : |(hat 0) ((G.T 0) ρ) 0 0 - G.ρ| ≤ G.k.y
  obtain ⟨a, b⟩ : G.lo ≤ G.ℓ ρ ∧ G.ℓ ρ ≤ G.hi := by
    generalize 4 * G.cell 0 = I at *
    --> I : ℕ;  a : G.lo * (G.e I + G.s 0 I) ≤ G.ρ - G.k.y;  b : G.ρ + G.k.y ≤ G.hi * (G.e I - G.s 0 I)
    --> n : |1 * (hat 0) ((G.T 0) ρ) 0 0 * 1 - G.ℓ ρ * G.e I * 1| ≤ 99 / 100 * max (G.v 1 4 2) |G.ℓ ρ| * G.s 0 I
    rw [abs_le] at h n
    --> h : -G.k.y ≤ (hat 0) ((G.T 0) ρ) 0 0 - G.ρ ∧ (hat 0) ((G.T 0) ρ) 0 0 - G.ρ ≤ G.k.y
    --> n : -(99 / 100 * max (G.v 1 4 2) |G.ℓ ρ| * G.s 0 I) ≤ … ∧ 1 * (hat 0) ((G.T 0) ρ) 0 0 * 1 - G.ℓ ρ * G.e I * 1 ≤ …
    have s := G.v_pos 2 0 I
    --> s : 0 < G.v 2 0 I
    have p := mul_pos lo (add_pos_of_nonneg_of_pos (G.v_nonneg 0 0 I) s)
    --> p : 0 < G.v 1 4 2 * (G.v 0 0 I + G.v 2 0 I)
    have e : 0 < G.e I - G.s 0 I := pos_of_mul_pos_right (by linear_combination p + a + b + h.1 + h.2) (G.v_nonneg 1 4 3)
    have m : G.lo ≤ G.ℓ ρ := le_of_not_gt fun k => by
      --> k : G.ℓ ρ < G.lo  ⊢ False
      obtain i | i := le_total (-G.lo) (G.ℓ ρ)
      --> i : -G.lo ≤ G.ℓ ρ
      · rw [max_eq_left (abs_le.2 ⟨i, k.le⟩)] at n
        --> n : -(99 / 100 * G.lo * G.s 0 I) ≤ … ∧ … ≤ 99 / 100 * G.lo * G.s 0 I
        linarith only [a, h.1, n.2, mul_pos lo s, mul_le_mul_of_nonneg_right k.le (G.v_nonneg 0 0 I)]
      --> i : G.ℓ ρ ≤ -G.lo
      have z := i.trans_lt (neg_neg_of_pos lo)
      --> z : G.ℓ ρ < 0
      rw [abs_of_neg z, max_eq_right (le_neg.1 i)] at n
      --> n : -(99 / 100 * -G.ℓ ρ * G.s 0 I) ≤ … ∧ … ≤ 99 / 100 * -G.ℓ ρ * G.s 0 I
      linarith only [a, h.1, n.2, p, mul_neg_of_neg_of_pos z e, mul_neg_of_neg_of_pos z s]
    rw [abs_of_pos (lo.trans_le m), max_eq_right m] at n
    --> n : -(99 / 100 * G.ℓ ρ * G.s 0 I) ≤ … ∧ … ≤ 99 / 100 * G.ℓ ρ * G.s 0 I
    exact ⟨m, le_of_mul_le_mul_right (by linear_combination b + h.2 + n.1 + (lo + m) * G.s 0 I / 100) e⟩
  have p := lo.trans_le a
  --> p : 0 < G.ℓ ρ
  obtain ⟨i, σ, k, e⟩ := G.exists_core (ρ := (G.ℓ ρ)⁻¹ • ρ) (by simp [p.ne']) (by
    --> ⊢ G.big * ‖(G.T 0) ((G.ℓ ρ)⁻¹ • ρ) - (G.ℓ ρ)⁻¹ • ρ‖ ≤ G.ε
    rw [LinearMap.map_smul, ← smul_sub, norm_smul_of_nonneg (inv_pos.2 p).le, mul_left_comm, inv_mul_le_iff₀' p]; /-> ⊢ G.big * ‖(G.T 0) ρ - ρ‖ ≤ G.ε * G.ℓ ρ -/ exact l a)
  --> i : |G.ℓ ((G.T 0) ((G.ℓ ρ)⁻¹ • ρ)) - 1| ≤ 1 / 100000;  σ : V χ;  k : G.Core 0 σ
  --> e : (G.T 0) σ = G.ℓ σ • σ
  rw [LinearMap.map_smul, LinearMap.map_smul, smul_eq_mul, abs_le, le_sub_iff_add_le, sub_le_iff_le_add, le_inv_mul_iff₀ p, inv_mul_le_iff₀ p] at i
  --> i : G.ℓ ρ * (-(1 / 100000) + 1) ≤ G.ℓ ((G.T 0) ρ) ∧ G.ℓ ((G.T 0) ρ) ≤ G.ℓ ρ * (1 / 100000 + 1)
  have q := (near_one k.3).1
  --> q : 0 < G.ℓ σ
  refine ⟨σ, _, k, e, (mul_div_cancel₀ _ q.ne').symm, a, ?_, ?_⟩
  --> ⊢ G.lo ≤ ν * (G.ℓ ((G.T 0) ρ) / G.ℓ σ)
  · grw [a, mul_div, le_div_iff₀ q, le_add_of_sub_left_le (le_of_abs_le k.3), ν]
    --> ⊢ G.ℓ ρ * (1 + 1 / 4000) ≤ 1025 / 1024 * G.ℓ ((G.T 0) ρ)
    linarith only [i.1, p]
  --> ⊢ G.ℓ ((G.T 0) ρ) / G.ℓ σ ≤ ν * G.hi
  grw [← b, div_le_iff₀ q, ← sub_le_of_abs_sub_le_left k.3, ν]
  --> ⊢ G.ℓ ((G.T 0) ρ) ≤ 1025 / 1024 * G.ℓ ρ * (1 - 1 / 4000)
  linarith only [i.2, p]

end Grid

end W.Ctr
end

section -- W.Kern.Dot
/-! The dot products that num/lab/vdot.py generates. Each generated function equals one of
`dotMod`, `dotRagged`, `dotExact` by `rfl`. See Example.lean. -/
namespace W.Kern
open Finset

def term (w : ℕ) : ℕ := w / 17179869184 * (w % 4294967296)

def block (A B : ℕ → ℕ) (a b : ℕ) : ℕ :=
  let t (u : ℕ) := term (A (a - u) + B (b - u))
  t 0 + t 1 + (t 2 + t 3) + (t 4 + t 5 + (t 6 + t 7) + (t 8 + t 9 + (t 10 + t 11)))

def kern (A B : ℕ → ℕ) (p a b n : ℕ) : ℕ :=
  ∑ k ∈ range (min ((n + 6) / 7) 7 % 8), (∑ l ∈ range (min (n - k % 8 * 7) 7 % 8),
    block A B (a + 587 - (504 - k % 8 * 84) - (72 - l % 8 * 12))
      (b + 587 - (504 - k % 8 * 84) - (72 - l % 8 * 12))) % p

def long (A B : ℕ → ℕ) (p a b n : ℕ) : ℕ :=
  if n ≤ 49 then kern A B p a b n
  else ∑ k ∈ range ((n + 48) / 49), kern A B p (a + k * 588) (b + k * 588) (n - k * 49)

def field (r n q s : ℕ) (A : ℕ → ℕ → ℕ) (x c : ℕ) : ℕ :=
  if x / s - 1 < r ∧ 0 < x / s ∧ x % s * 2 + c < n then A (x / s - 1) (x % s * 2 + c) % q else 0

/-- Winograd's sum over `m` blocks of rows `i - 1` and `j - 1`. Index 0 is a row of zeros. -/
def wino (r r' n q p : ℕ) (A B : ℕ → ℕ → ℕ) (i j m : ℕ) : ℕ :=
  let s := (n + 23) / 24 * 12
  long (fun x => field r n q s A x 0 + field r n q s A x 1 * 17179869184)
    (fun x => field r' n q s B x 1 + field r' n q s B x 0 * 17179869184) p (i * s) (j * s) m

def corr (r r' n q p : ℕ) (A B : ℕ → ℕ → ℕ) (m i : ℕ) : ℕ :=
  if i < r then wino r r' n q p A B (i + 1) 0 m else wino r r' n q p A B 0 (i - r + 1) m

def dotRagged (r r' n q : ℕ) (A B : ℕ → ℕ → ℕ) (i j k : ℕ) : ℕ :=
  let m := (k + 23) / 24
  wino r r' n q q A B (i + 1) (j + 1) m + corr r r' n q q A B m i % q * (q - 1) % q
    + corr r r' n q q A B m (r + j) % q * (q - 1) % q

def dotMod (r r' n q : ℕ) (A B : ℕ → ℕ → ℕ) (i j : ℕ) : ℕ := dotRagged r r' n q A B i j n

def dotExact (r r' n q : ℕ) (A B : ℕ → ℕ → ℕ) (i j : ℕ) : ℕ :=
  let m := (n + 23) / 24
  wino r r' n q 0 A B (i + 1) (j + 1) m - corr r r' n q 0 A B m i - corr r r' n q 0 A B m (r + j)

open Lean Meta Elab Tactic in
/-- `rfl` that only the kernel checks, which is ten times faster on generated code. -/
elab "kern_rfl" : tactic => liftMetaFinishingTactic fun g => do
  g.assign (← mkEqRefl (← g.getType').appArg!)

theorem sum_chunks {R : Type} [AddCommMonoid R] (f : ℕ → R) (n b c : ℕ) :
    ∑ k ∈ range c, ∑ l ∈ range (min (n - k * b) b), f (k * b + l)
      = ∑ x ∈ range (min n (c * b)), f x := by
  induction c with
  --> ⊢ ∑ k ∈ range 0, ∑ l ∈ range (min (n - k * b) b), f (k * b + l) = ∑ x ∈ range (min n (0 * b)), f x
  | zero => simp
  | succ c ih =>
    --> ih : ∑ k ∈ range c, ∑ l ∈ range (min (n - k * b) b), f (k * b + l) = ∑ x ∈ range (min n (c * b)), f x
    --> ⊢ ∑ k ∈ range (c + 1), ∑ l ∈ range (min (n - k * b) b), f (k * b + l) = ∑ x ∈ range (min n ((c + 1) * b)), f x
    rw [sum_range_succ, ih, Nat.succ_mul]
    --> ⊢ ∑ x ∈ range (min n (c * b)), f x + ∑ l ∈ range (min (n - c * b) b), f (c * b + l) = ∑ x ∈ range (min n (c * b + b)), f x
    rcases le_total n (c * b) with h | h
    --> h : n ≤ c * b
    · simp [h, h.trans (Nat.le_add_right _ _)]
    --> h : c * b ≤ n
    · rw [min_eq_right h, ← sum_range_add]; congr 2; /-> ⊢ c * b + min (n - c * b) b = min n (c * b + b) -/ omega

theorem sum_blocks {R : Type} [AddCommMonoid R] (f : ℕ → R) (b c : ℕ) :
    ∑ k ∈ range c, ∑ l ∈ range b, f (k * b + l) = ∑ x ∈ range (c * b), f x := by
  induction c with
  --> ⊢ ∑ k ∈ range 0, ∑ l ∈ range b, f (k * b + l) = ∑ x ∈ range (0 * b), f x
  | zero => simp
  --> ih : ∑ k ∈ range c, ∑ l ∈ range b, f (k * b + l) = ∑ x ∈ range (c * b), f x
  --> ⊢ ∑ k ∈ range (c + 1), ∑ l ∈ range b, f (k * b + l) = ∑ x ∈ range ((c + 1) * b), f x
  | succ c ih => rw [sum_range_succ, ih, Nat.succ_mul, sum_range_add]

def blockAt (A B : ℕ → ℕ) (a b k : ℕ) : ℕ :=
  ∑ u ∈ range 12, term (A (a + (k * 12 + u)) + B (b + (k * 12 + u)))

theorem block_eq (A B : ℕ → ℕ) (a b k : ℕ) :
    block A B (a + k * 12 + 11) (b + k * 12 + 11) = blockAt A B a b k := by
  simp only [block, blockAt, sum_range_succ, sum_range_zero, ← add_assoc, Nat.reduceSubDiff,
    Nat.add_sub_cancel, add_zero, Nat.sub_zero]
  ring

theorem kern_cast (A B : ℕ → ℕ) (p a b n : ℕ) :
    (kern A B p a b n : ZMod p) = ∑ k ∈ range (min n 49), (blockAt A B a b k : ZMod p) := by
  rw [show min n 49 = min n (min ((n + 6) / 7) 7 % 8 * 7) by omega, ← sum_chunks, kern, Nat.cast_sum]
  --> ⊢ ∑ x ∈ range (min ((n + 6) / 7) 7 % 8), ↑((∑ l ∈ range (min (n - x % 8 * 7) 7 % 8), block A B (a + 587 - (504 - x % 8 * 84) - (72 - l % 8 * 12)) (b + 587 - (504 - x % 8 * 84) - (72 - l % 8 * 12))) % p) = ∑ k ∈ range (min ((n + 6) / 7) 7 % 8), ∑ l ∈ range (min (n - k * 7) 7), ↑(blockAt A B a b (k * 7 + l))
  refine sum_congr rfl fun k hk => ?_
  --> k : ℕ;  hk : k ∈ range (min ((n + 6) / 7) 7 % 8)
  --> ⊢ ↑((∑ l ∈ range (min (n - k % 8 * 7) 7 % 8), block A B (a + 587 - (504 - k % 8 * 84) - (72 - l % 8 * 12)) (b + 587 - (504 - k % 8 * 84) - (72 - l % 8 * 12))) % p) = …
  have hk : k < 7 := by have := mem_range.1 hk; /-> this : k < min ((n + 6) / 7) 7 % 8 -/ omega
  rw [ZMod.natCast_mod, Nat.cast_sum, Nat.mod_eq_of_lt (a := k) (by omega), Nat.mod_eq_of_lt (by omega)]
  --> ⊢ ∑ x ∈ range (min (n - k * 7) 7), ↑(block A B (a + 587 - (504 - k * 84) - (72 - x % 8 * 12)) (b + 587 - (504 - k * 84) - (72 - x % 8 * 12))) = …
  refine sum_congr rfl fun l hl => ?_
  --> l : ℕ;  hl : l ∈ range (min (n - k * 7) 7)
  --> ⊢ ↑(block A B (a + 587 - (504 - k * 84) - (72 - l % 8 * 12)) (b + 587 - (504 - k * 84) - (72 - l % 8 * 12))) = ↑(blockAt A B a b (k * 7 + l))
  have hl : l < 7 := by have := mem_range.1 hl; /-> this : l < min (n - k * 7) 7 -/ omega
  have h (a : ℕ) : a + 587 - (504 - k * 84) - (72 - l % 8 * 12) = a + (k * 7 + l) * 12 + 11 := by omega
  rw [h, h, block_eq]

theorem long_cast (A B : ℕ → ℕ) (p a b n : ℕ) :
    (long A B p a b n : ZMod p) = ∑ x ∈ range (n * 12), (term (A (a + x) + B (b + x)) : ZMod p) := by
  suffices h : (long A B p a b n : ZMod p) = ∑ k ∈ range n, (blockAt A B a b k : ZMod p) by
    --> h : ↑(long A B p a b n) = ∑ k ∈ range n, ↑(blockAt A B a b k)
    simp only [h, ← sum_blocks, blockAt, Nat.cast_sum]
  unfold long
  --> ⊢ ↑(if n ≤ 49 then kern A B p a b n else ∑ k ∈ range ((n + 48) / 49), kern A B p (a + k * 588) (b + k * 588) (n - k * 49)) = ∑ k ∈ range n, ↑(blockAt A B a b k)
  split_ifs with h
  --> h : n ≤ 49  ⊢ ↑(kern A B p a b n) = ∑ k ∈ range n, ↑(blockAt A B a b k)
  · rw [kern_cast, min_eq_left h]
  --> h : ¬n ≤ 49  ⊢ ↑(∑ k ∈ range ((n + 48) / 49), …) = ∑ k ∈ range n, ↑(blockAt A B a b k)
  · conv_rhs => rw [show n = min n ((n + 48) / 49 * 49) by omega, ← sum_chunks]
    --> ⊢ … = ∑ k ∈ range ((n + 48) / 49), ∑ l ∈ range (min (n - k * 49) 49), ↑(blockAt A B a b (k * 49 + l))
    have h (a k l u : ℕ) : a + k * 588 + (l * 12 + u) = a + ((k * 49 + l) * 12 + u) := by ring
    simp only [Nat.cast_sum, kern_cast, blockAt, h]

def entry (n q : ℕ) (A : ℕ → ℕ → ℕ) (i k : ℕ) : ℕ := if 0 < i ∧ k < n then A (i - 1) k % q else 0

theorem field_eq {r s i x : ℕ} (n q : ℕ) (A : ℕ → ℕ → ℕ) (c : ℕ) (hi : i ≤ r) (hx : x < s) :
    field r n q s A (i * s + x) c = entry n q A i (x * 2 + c) := by
  have h : (i * s + x) / s = i := by
    rw [add_comm, Nat.add_mul_div_right _ _ (by omega), Nat.div_eq_of_lt hx, zero_add]
  rw [field, h, Nat.mul_add_mod_of_lt hx]
  --> ⊢ (if i - 1 < r ∧ 0 < i ∧ x * 2 + c < n then A (i - 1) (x * 2 + c) % q else 0) = entry n q A i (x * 2 + c)
  exact if_congr (by omega) rfl rfl

theorem term_eq {a b c d : ℕ} (hb : a < 2 ^ 31) (hc : c < 2 ^ 31) :
    term (a + b * 17179869184 + (c + d * 17179869184)) = (b + d) * (a + c) := by
  unfold term; /-> ⊢ … / 17179869184 * ((a + b * 17179869184 + (c + d * 17179869184)) % 4294967296) = (b + d) * (a + c) -/ congr 1 <;> omega

variable {r r' n q i j m : ℕ} (A B : ℕ → ℕ → ℕ)

theorem wino_cast (p : ℕ) (h0 : 0 < q) (hq : q ≤ 2 ^ 31) (hi : i < r) (hj : j < r') (hm : m ≤ (n + 23) / 24) :
    (wino r r' n q p A B (i + 1) (j + 1) m : ZMod p)
      = (∑ k ∈ range (min n (m * 24)), A i k % q * (B j k % q) : ℕ)
        + corr r r' n q p A B m i + corr r r' n q p A B m (r + j) := by
  have lt (A i k) : entry n q A i k < 2 ^ 31 := by
    unfold entry; split_ifs
    --> h✝ : 0 < i ∧ k < n  ⊢ A (i - 1) k % q < 2 ^ 31
    · exact (Nat.mod_lt _ h0).trans_le hq
    --> h✝ : ¬(0 < i ∧ k < n)  ⊢ 0 < 2 ^ 31
    · norm_num
  have h {i j : ℕ} (hi : i ≤ r) (hj : j ≤ r') : (wino r r' n q p A B i j m : ZMod p)
      = (∑ x ∈ range (m * 12), (entry n q A i (x * 2 + 1) + entry n q B j (x * 2 + 0))
          * (entry n q A i (x * 2 + 0) + entry n q B j (x * 2 + 1)) : ℕ) := by
    rw [wino, long_cast, Nat.cast_sum]
    --> ⊢ ∑ x ∈ range (m * 12), ↑(term (field r n q ((n + 23) / 24 * 12) A (i * ((n + 23) / 24 * 12) + x) 0 + field r n q ((n + 23) / 24 * 12) A (i * ((n + 23) / 24 * 12) + x) 1 * 17179869184 + (field r' n q ((n + 23) / 24 * 12) B (j * ((n + 23) / 24 * 12) + x) 1 + field r' n q ((n + 23) / 24 * 12) B (j * ((n + 23) / 24 * 12) + x) 0 * 17179869184))) = ∑ x ∈ range (m * 12), ↑(… * …)
    refine sum_congr rfl fun x hx => ?_
    --> x : ℕ;  hx : x ∈ range (m * 12)  ⊢ (long)
    have hx : x < (n + 23) / 24 * 12 := by have := mem_range.1 hx; /-> this : x < m * 12 -/ omega
    simp only [field_eq _ _ _ _ hi hx, field_eq _ _ _ _ hj hx, term_eq (lt _ _ _) (lt _ _ _)]
  have e : ∑ k ∈ range (min n (m * 24)), A i k % q * (B j k % q)
      = ∑ k ∈ range (m * 12 * 2), entry n q A (i + 1) k * entry n q B (j + 1) k := by
    refine sum_subset_zero_on_sdiff (range_mono (by omega)) (fun k hk => ?_) fun k hk => ?_
    --> k : ℕ;  hk : k ∈ range (m * 12 * 2) \ range (min n (m * 24))
    --> ⊢ entry n q A (i + 1) k * entry n q B (j + 1) k = 0
    · simp only [mem_sdiff, mem_range] at hk
      --> hk : k < m * 12 * 2 ∧ ¬k < min n (m * 24)
      simp [entry, show ¬ k < n by omega]
    --> k : ℕ;  hk : k ∈ range (min n (m * 24))
    --> ⊢ A i k % q * (B j k % q) = entry n q A (i + 1) k * entry n q B (j + 1) k
    · simp [entry, (lt_min_iff.1 (mem_range.1 hk)).1]
  have z (A k) : entry n q A 0 k = 0 := by simp [entry]
  rw [corr, corr, if_pos hi, if_neg (by omega), Nat.add_sub_cancel_left, h hi hj, h hi r'.zero_le,
    h r.zero_le hj, e, ← sum_blocks _ 2, ← Nat.cast_add, ← Nat.cast_add, ← sum_add_distrib, ← sum_add_distrib]
  refine congrArg _ (sum_congr rfl fun x _ => ?_)
  --> x : ℕ;  x✝ : x ∈ range (m * 12)  ⊢ (long)
  simp only [z, sum_range_succ, sum_range_zero, Nat.succ_eq_add_one]
  ring

theorem dotRagged_cast (h0 : 0 < q) (hq : q ≤ 2 ^ 31) (hi : i < r) (hj : j < r') (hm : m ≤ n)
    (hz : ∀ k, m ≤ k → k < n → (A i k * B j k : ZMod q) = 0) :
    (dotRagged r r' n q A B i j m : ZMod q) = ∑ k ∈ range n, (A i k * B j k : ZMod q) := by
  simp only [dotRagged, Nat.cast_add]
  --> ⊢ ↑(wino r r' n q q A B (i + 1) (j + 1) ((m + 23) / 24)) + ↑(corr r r' n q q A B ((m + 23) / 24) i % q * (q - 1) % q) + ↑(corr r r' n q q A B ((m + 23) / 24) (r + j) % q * (q - 1) % q) = ∑ k ∈ range n, ↑(A i k) * ↑(B j k)
  rw [wino_cast A B q h0 hq hi hj (by omega), ← sum_subset (range_mono (min_le_left n ((m + 23) / 24 * 24)))]
  --> ⊢ ↑(∑ k ∈ range (min n ((m + 23) / 24 * 24)), A i k % q * (B j k % q)) + ↑(corr r r' n q q A B ((m + 23) / 24) i) + ↑(corr r r' n q q A B ((m + 23) / 24) (r + j)) + … + … = ∑ x ∈ range (min n ((m + 23) / 24 * 24)), ↑(A i x) * ↑(B j x)
  · simp only [ZMod.natCast_mod, Nat.cast_mul, Nat.cast_sum, Nat.cast_pred h0, ZMod.natCast_self]
    --> ⊢ … + ↑(corr r r' n q q A B ((m + 23) / 24) i) + ↑(corr r r' n q q A B ((m + 23) / 24) (r + j)) + ↑(corr r r' n q q A B ((m + 23) / 24) i) * (0 - 1) + ↑(corr r r' n q q A B ((m + 23) / 24) (r + j)) * (0 - 1) = ∑ x ∈ range (min n ((m + 23) / 24 * 24)), ↑(A i x) * ↑(B j x)
    ring
  --> ⊢ ∀ x ∈ range n, x ∉ range (min n ((m + 23) / 24 * 24)) → ↑(A i x) * ↑(B j x) = 0
  · simp only [mem_range]
    --> ⊢ ∀ x < n, ¬x < min n ((m + 23) / 24 * 24) → ↑(A i x) * ↑(B j x) = 0
    exact fun k h1 h2 => hz k (by omega) h1

theorem dotMod_cast (h0 : 0 < q) (hq : q ≤ 2 ^ 31) (hi : i < r) (hj : j < r') :
    (dotMod r r' n q A B i j : ZMod q) = ∑ k ∈ range n, (A i k * B j k : ZMod q) :=
  dotRagged_cast A B h0 hq hi hj le_rfl fun _ h h' => absurd h (not_le.2 h')

theorem dotExact_eq (h0 : 0 < q) (hq : q ≤ 2 ^ 31) (hi : i < r) (hj : j < r') :
    dotExact r r' n q A B i j = ∑ k ∈ range n, A i k % q * (B j k % q) := by
  have h := wino_cast (n := n) A B 0 h0 hq hi hj le_rfl
  --> h : ↑(wino r r' n q 0 A B (i + 1) (j + 1) ((n + 23) / 24)) = ↑(∑ k ∈ range (min n ((n + 23) / 24 * 24)), A i k % q * (B j k % q)) + ↑(corr r r' n q 0 A B ((n + 23) / 24) i) + ↑(corr r r' n q 0 A B ((n + 23) / 24) (r + j))
  rw [min_eq_left (by omega), ← Nat.cast_add, ← Nat.cast_add, Nat.cast_inj] at h
  --> h : wino r r' n q 0 A B (i + 1) (j + 1) ((n + 23) / 24) = ∑ k ∈ range n, A i k % q * (B j k % q) + corr r r' n q 0 A B ((n + 23) / 24) i + corr r r' n q 0 A B ((n + 23) / 24) (r + j)
  simp only [dotExact]
  --> ⊢ wino r r' n q 0 A B (i + 1) (j + 1) ((n + 23) / 24) - corr r r' n q 0 A B ((n + 23) / 24) i - corr r r' n q 0 A B ((n + 23) / 24) (r + j) = …
  omega

/-- Signed entries: if `A` and `B` hold the values plus `o`, subtract the row sums. -/
theorem dotExact_signed (o : ℝ) (h0 : 0 < q) (hq : q ≤ 2 ^ 31) (hi : i < r) (hj : j < r') :
    ∑ k ∈ range n, ((A i k % q : ℕ) - o) * ((B j k % q : ℕ) - o) = dotExact r r' n q A B i j + n * o ^ 2
      - o * ((∑ k ∈ range n, A i k % q : ℕ) + (∑ k ∈ range n, B j k % q : ℕ)) := by
  rw [dotExact_eq A B h0 hq hi hj]
  --> ⊢ … = ↑(∑ k ∈ range n, A i k % q * (B j k % q)) + ↑n * o ^ 2 - …
  simp only [sub_mul, mul_sub, sum_sub_distrib, ← mul_sum, ← sum_mul, sum_const, card_range,
    nsmul_eq_mul, Nat.cast_sum, Nat.cast_mul]
  --> ⊢ ∑ x ∈ range n, ↑(A i x % q) * ↑(B j x % q) - o * ∑ i ∈ range n, ↑(B j i % q) - ((∑ i_1 ∈ range n, ↑(A i i_1 % q)) * o - o * (↑n * o)) = ∑ x ∈ range n, ↑(A i x % q) * ↑(B j x % q) + ↑n * o ^ 2 - o * (∑ x ∈ range n, ↑(A i x % q) + ∑ x ∈ range n, ↑(B j x % q))
  ring

end W.Kern
end

section -- W.Disc.Defs
/-! The finite model, over any commutative ring. It is homogeneous, so no scale factors appear. See doc/disc.md. -/

namespace W.Disc
open Finset Matrix

/-- `nP` panels with `nA` coefficients each, `nM` centres, `nN` nodes of which the first `nF` are symmetric, and `nN + nM ≤ nR + 1`. -/
structure Dim where
  (χ d K nP nA nM nN nR nF : ℕ)

abbrev Mat (D : Dim) (R : Type*) := Matrix (Fin D.χ) (Fin D.χ) R

structure Tab (D : Dim) (R : Type*) where
  /-- `M i α β` for `i < d` -/
  M : ℕ → ℕ → ℕ → R
  /-- `big t k bra ket` for `k < K`: the witnesses `t = 1, 2, 3`, and the letters for `t = 4, 5, …` and `k = 0` -/
  big : ℕ → ℕ → ℕ → ℕ → R
  /-- `Φ c i P a` for the groups `c < 3` (φ, φ', (h - E) φ), `i < d`, `P < nP`, `a < nA` -/
  Φ : ℕ → ℕ → ℕ → ℕ → R
  /-- `μ r P a` for `r ≤ nR`, `P < nP`, `a < 2 nA - 1` -/
  μ : ℕ → ℕ → ℕ → R
  /-- `β k m` and `b k n` for `m < nM`, `n < nN` -/
  (β b : ℕ → ℕ → R)
  /-- weights: `γ n` of a node, `ω k` of a basis function, `w j` of a quantity -/
  (γ ω w : ℕ → R)
  /-- variants of `γ` -/
  γv : ℕ → ℕ → R
  /-- `row z n` is the row of `μ` for the weight `z` at node `n` -/
  row : ℕ → ℕ → ℕ
  I : ℕ → ℕ → ℕ → ℕ → ℕ → R

variable {D : Dim} {R : Type*} [CommRing R]

def mat (A : ℕ → ℕ → R) : Mat D R := of fun α β => A α β

def mats (y : ℕ → ℕ → ℕ → R) (k : ℕ) : Mat D R := mat (y k)

def tp (y : ℕ → Mat D R) (k : ℕ) : Mat D R := (y k)ᵀ

namespace Tab

variable (t : Tab D R)

/-! A site operator `B` stands for the function `∑ c, ∑ i, Φ c i (g) • B c i`. -/

def J (r c i c' j : ℕ) : R :=
  ∑ P ∈ range D.nP, ∑ a ∈ range D.nA, ∑ a' ∈ range D.nA, t.Φ c i P a * t.Φ c' j P a' * t.μ r P (a + a')

/-- `∫ G_r(g) B(g)ᵀ X C(g) dg` -/
def gram (r : ℕ) (B : Fin 3 → ℕ → Mat D R) (X : Mat D R) (C : Fin 3 → ℕ → Mat D R) : Mat D R :=
  ∑ c : Fin 3, ∑ i ∈ range D.d, ∑ c' : Fin 3, ∑ j ∈ range D.d, t.I r c i c' j • ((B c i)ᵀ * X * C c' j)

/-! A witness `y` is indexed by `k < K`. A vector is indexed by the node `n < nN`. -/

def coef (y : ℕ → Mat D R) (m : ℕ) : Mat D R := ∑ k ∈ range D.K, t.β k m • y k

def wit (y : ℕ → Mat D R) (n : ℕ) : Mat D R := ∑ k ∈ range D.K, t.b k n • y k

def T (B C : Fin 3 → ℕ → Mat D R) (y : ℕ → Mat D R) (n : ℕ) : Mat D R :=
  ∑ m ∈ range D.nM, t.gram (n + m) B (t.coef y m) C

/-! Three kinds of quantity. -/

def dot (x y : ℕ → Mat D R) : R := ∑ n ∈ range D.nN, t.γ n * trace ((x n)ᵀ * y n)

def pair (x y : ℕ → Mat D R) : R :=
  ∑ n ∈ range D.nF, t.γ n * trace ((x n)ᵀ * y (D.nF - 1 - n))

def witSq (y : ℕ → Mat D R) : R := ∑ k ∈ range D.K, t.ω k * trace ((y k)ᵀ * y k)

end Tab

end W.Disc
end

section -- W.MA.Iface
/-! The integer tables that the accessor functions of doc/iface.md stand for. -/

namespace W.MA
open Finset

structure Inp where
  big : ℕ → ℕ → ℕ → ℕ → ℕ → ℕ
  (bigCount bigShift bigTop : ℕ → ℕ)
  bigLen : ℕ → ℕ → ℕ → ℕ
  small : ℕ → ℕ → ℕ → ℕ → ℕ → ℕ
  (smallLen smallShift : ℕ → ℕ)
  smallRow : ℕ → ℕ → ℕ
  nX : ℕ
  gram : ℕ → ℕ → ℕ → ℤ

def limbs (n : ℕ) (f : ℕ → ℕ) : ℤ := ∑ l ∈ range n, 2 ^ (32 * l) * (f l - 2147483648)

def word (top w : ℕ) : ℤ :=
  2 ^ min (w / 4503599627370496 % 256) top * ((w % 4503599627370496 : ℕ) - 2251799813685248)

def words (top : ℕ) (f : ℕ → ℕ) : ℤ := ∑ l ∈ range (f 0 / 1152921504606846976 % 16 + 1), word top (f l)

theorem abs_words_le (top : ℕ) (f : ℕ → ℕ) : |words top f| ≤ 2 ^ (55 + top) := by
  refine (abs_sum_le_sum_abs _ _).trans ((sum_le_card_nsmul _ _ (2 ^ top * 2 ^ 51) fun l _ => ?_).trans ?_)
  --> l : ℕ;  x✝ : l ∈ range (f 0 / 1152921504606846976 % 16 + 1)  ⊢ |word top (f l)| ≤ 2 ^ top * 2 ^ 51
  · rw [word, abs_mul, abs_pow, abs_two]
    --> ⊢ 2 ^ min (f l / 4503599627370496 % 256) top * |↑(f l % 4503599627370496) - 2251799813685248| ≤ 2 ^ top * 2 ^ 51
    gcongr
    --> ⊢ 1 ≤ 2
    exacts [one_le_two, min_le_right _ _, abs_le.2 (by omega)]
  --> ⊢ #(range (f 0 / 1152921504606846976 % 16 + 1)) • (2 ^ top * 2 ^ 51) ≤ 2 ^ (55 + top)
  · refine (nsmul_le_nsmul_left (m := 16) (by positivity) (by rw [card_range]; omega)).trans_eq (by ring)

namespace Inp
variable (I : Inp)

def Big (t k α β : ℕ) : ℤ :=
  if k < I.bigCount t ∧ β < I.bigLen t k α ∧ α < I.bigLen t k β then
    2 ^ I.bigShift t * words (I.bigTop t) (if t < 2 then I.big t k (min α β) (max α β) else I.big t k α β)
  else 0

def Small (t i j k : ℕ) : ℤ := 2 ^ I.smallShift t * limbs (I.smallLen t) (I.small t i j k)

def tab (D : Disc.Dim) (R : Type*) [IntCast R] : Disc.Tab D R where
  M i α β := I.Big 0 i α β
  big t k α β := I.Big t k α β
  Φ c i P a := I.Small c i P a
  μ r P a := I.Small 3 r P a
  I r c i b j := I.gram r (max (c * D.d + i) (b * D.d + j)) (min (c * D.d + i) (b * D.d + j))
  β k m := I.Small 4 0 k m
  b k n := I.Small 5 0 k n
  γ n := I.Small 6 0 0 n
  γv v n := I.Small 6 0 v n
  ω k := I.Small 7 0 0 k
  w j := I.Small 8 0 0 j
  row z n := D.nR + I.smallRow z n % I.nX

theorem I_symm (D : Disc.Dim) (R : Type*) [IntCast R] (r c i b j : ℕ) : (I.tab D R).I r c i b j = (I.tab D R).I r b j c i := by
  simp only [tab, min_comm, max_comm]

theorem Big_symm {t : ℕ} (h : t < 2) (k α β : ℕ) : I.Big t k α β = I.Big t k β α := by
  simp only [Big, h, if_true, min_comm, max_comm, and_comm]

theorem abs_Big_le (t k α β : ℕ) : |I.Big t k α β| ≤ 2 ^ (I.bigShift t + (55 + I.bigTop t)) := by
  unfold Big
  --> ⊢ |if k < I.bigCount t ∧ β < I.bigLen t k α ∧ α < I.bigLen t k β then 2 ^ I.bigShift t * words (I.bigTop t) (if t < 2 then I.big t k (min α β) (max α β) else I.big t k α β) else 0| ≤ …
  split
  --> h✝ : k < I.bigCount t ∧ β < I.bigLen t k α ∧ α < I.bigLen t k β
  --> ⊢ |2 ^ I.bigShift t * words (I.bigTop t) (if t < 2 then I.big t k (min α β) (max α β) else I.big t k α β)| ≤ 2 ^ (I.bigShift t + (55 + I.bigTop t))
  · rw [abs_mul, abs_pow, abs_two, pow_add]; gcongr; /-> ⊢ |words (I.bigTop t) (if t < 2 then I.big t k (min α β) (max α β) else I.big t k α β)| ≤ 2 ^ (55 + I.bigTop t) -/ apply abs_words_le
  --> h✝ : ¬(k < I.bigCount t ∧ β < I.bigLen t k α ∧ α < I.bigLen t k β)
  --> ⊢ |0| ≤ 2 ^ (I.bigShift t + (55 + I.bigTop t))
  · simp

end Inp

def Rounded {D : Disc.Dim} (t : Disc.Tab D ℝ) (nX nJ eW : ℕ) (size : ℕ → ℕ → ℝ) (round boost : ℕ → ℕ) : Prop :=
  ∀ r < D.nR + nX, letI k := if r < D.nR + 2 then 0 else 1
    ∀ c < 3 - k, ∀ i < D.d, ∀ b < 3 - k, ∀ j < D.d, |t.J r c i b j| ≤ size c i * size b j * 2 ^ nJ →
      |t.I r c i b j - t.J r c i b j - if k = 1 ∧ c = b ∧ i = j then 2 ^ boost c else 0| ≤ 2 * 2 ^ (round k + (c + b) * eW)

end W.MA
end

section -- W.Ctr.Fix
/-! Signed fixed-point matrices, as num/gen/major.py reads and multiplies them. -/

namespace W.Ctr
open Finset Matrix Real

def fineWord (t s w : ℕ) : ℕ :=
  let e := min (w / 2 ^ 52 % 256) t
  let x := (w % 2 ^ 52).dist (2 ^ 51) * 2 ^ (e - s) / 2 ^ min (s - e) 63
  if 2 ^ 58 < x then 2 ^ 63 else if w % 2 ^ 52 < 2 ^ 51 then 2 ^ 58 - x else 2 ^ 58 + x

theorem shift_eq {m : ℕ} (h : m < 2 ^ 63) (e s : ℕ) : m * 2 ^ (e - s) / 2 ^ min (s - e) 63 = m * 2 ^ e / 2 ^ s := by
  obtain ⟨k, rfl⟩ | ⟨k, rfl⟩ := (le_total s e).imp Nat.le.dest Nat.le.dest
  --> k : ℕ  ⊢ m * 2 ^ (s + k - s) / 2 ^ min (s - (s + k)) 63 = m * 2 ^ (s + k) / 2 ^ s
  · simp [pow_add, mul_left_comm m]
  --> k : ℕ  ⊢ m * 2 ^ (e - (e + k)) / 2 ^ min (e + k - e) 63 = m * 2 ^ e / 2 ^ (e + k)
  rw [pow_add, ← Nat.div_div_eq_div_mul, Nat.mul_div_cancel _ e.two_pow_pos, e.sub_self_add, Nat.add_sub_cancel_left, pow_zero, mul_one]
  --> ⊢ m / 2 ^ min k 63 = m / 2 ^ k
  obtain l | l := le_total k 63
  --> l : k ≤ 63
  · rw [min_eq_left l]
  --> l : 63 ≤ k
  · rw [min_eq_right l, Nat.div_eq_of_lt h, Nat.div_eq_of_lt (h.trans_le (Nat.pow_le_pow_right two_pos l))]

theorem fineWord_le {t s w : ℕ} (h : fineWord t s w < 2 ^ 63) : |MA.word t w - 2 ^ s * (fineWord t s w - 2 ^ 58)| ≤ 2 ^ s - 1 := by
  have hm : w % 4503599627370496 < 2 ^ 52 := by omega
  simp only [fineWord, MA.word] at h ⊢
  --> h : (if 2 ^ 58 < (w % 2 ^ 52).dist (2 ^ 51) * 2 ^ (min (w / 2 ^ 52 % 256) t - s) / 2 ^ min (s - min (w / 2 ^ 52 % 256) t) 63 then 2 ^ 63 else if w % 2 ^ 52 < 2 ^ 51 then 2 ^ 58 - (w % 2 ^ 52).dist (2 ^ 51) * 2 ^ (min (w / 2 ^ 52 % 256) t - s) / 2 ^ min (s - min (w / 2 ^ 52 % 256) t) 63 else 2 ^ 58 + (w % 2 ^ 52).dist (2 ^ 51) * 2 ^ (min (w / 2 ^ 52 % 256) t - s) / 2 ^ min (s - min (w / 2 ^ 52 % 256) t) 63) < 2 ^ 63
  --> ⊢ (long)
  generalize min _ t = e, w % _ = m at *
  --> e m : ℕ
  --> h : (if 2 ^ 58 < m.dist (2 ^ 51) * 2 ^ (e - s) / 2 ^ min (s - e) 63 then 2 ^ 63 else if m < 2 ^ 51 then 2 ^ 58 - m.dist (2 ^ 51) * 2 ^ (e - s) / 2 ^ min (s - e) 63 else 2 ^ 58 + m.dist (2 ^ 51) * 2 ^ (e - s) / 2 ^ min (s - e) 63) < 2 ^ 63
  --> hm : m < 2 ^ 52
  --> ⊢ |2 ^ e * (↑m - 2251799813685248) - 2 ^ s * (↑(if 2 ^ 58 < m.dist (2 ^ 51) * 2 ^ (e - s) / 2 ^ min (s - e) 63 then 2 ^ 63 else if m < 2 ^ 51 then 2 ^ 58 - m.dist (2 ^ 51) * 2 ^ (e - s) / 2 ^ min (s - e) 63 else 2 ^ 58 + m.dist (2 ^ 51) * 2 ^ (e - s) / 2 ^ min (s - e) 63) - 2 ^ 58)| ≤ 2 ^ s - 1
  generalize hd : m.dist _ = d at *
  --> d : ℕ;  hd : m.dist (2 ^ 51) = d
  --> h : (if 2 ^ 58 < d * 2 ^ (e - s) / 2 ^ min (s - e) 63 then 2 ^ 63 else if m < 2 ^ 51 then 2 ^ 58 - d * 2 ^ (e - s) / 2 ^ min (s - e) 63 else 2 ^ 58 + d * 2 ^ (e - s) / 2 ^ min (s - e) 63) < 2 ^ 63
  --> ⊢ |2 ^ e * (↑m - 2251799813685248) - 2 ^ s * (↑(if 2 ^ 58 < d * 2 ^ (e - s) / 2 ^ min (s - e) 63 then 2 ^ 63 else if m < 2 ^ 51 then 2 ^ 58 - d * 2 ^ (e - s) / 2 ^ min (s - e) 63 else 2 ^ 58 + d * 2 ^ (e - s) / 2 ^ min (s - e) 63) - 2 ^ 58)| ≤ 2 ^ s - 1
  rw [Nat.dist] at hd
  --> hd : m - 2 ^ 51 + (2 ^ 51 - m) = d
  rw [shift_eq (by omega)] at h ⊢
  --> h : (if 2 ^ 58 < d * 2 ^ e / 2 ^ s then 2 ^ 63 else if m < 2 ^ 51 then 2 ^ 58 - d * 2 ^ e / 2 ^ s else 2 ^ 58 + d * 2 ^ e / 2 ^ s) < 2 ^ 63
  --> ⊢ |2 ^ e * (↑m - 2251799813685248) - 2 ^ s * (↑(if 2 ^ 58 < d * 2 ^ e / 2 ^ s then 2 ^ 63 else if m < 2 ^ 51 then 2 ^ 58 - d * 2 ^ e / 2 ^ s else 2 ^ 58 + d * 2 ^ e / 2 ^ s) - 2 ^ 58)| ≤ 2 ^ s - 1
  have i := Nat.div_add_mod (d * 2 ^ e) (2 ^ s)
  --> i : 2 ^ s * (d * 2 ^ e / 2 ^ s) + d * 2 ^ e % 2 ^ s = d * 2 ^ e
  have j := Nat.mod_lt (d * 2 ^ e) s.two_pow_pos
  --> j : d * 2 ^ e % 2 ^ s < 2 ^ s
  generalize _ / 2 ^ s = x, _ % 2 ^ s = r at *
  --> x r : ℕ;  h : (if 2 ^ 58 < x then 2 ^ 63 else if m < 2 ^ 51 then 2 ^ 58 - x else 2 ^ 58 + x) < 2 ^ 63
  --> i : 2 ^ s * x + r = d * 2 ^ e;  j : r < 2 ^ s
  --> ⊢ |2 ^ e * (↑m - 2251799813685248) - 2 ^ s * (↑(if 2 ^ 58 < x then 2 ^ 63 else if m < 2 ^ 51 then 2 ^ 58 - x else 2 ^ 58 + x) - 2 ^ 58)| ≤ 2 ^ s - 1
  generalize hf : ite (α := ℕ) (_ < x) _ _ = f at *
  --> f : ℕ;  hf : (if 2 ^ 58 < x then 2 ^ 63 else if m < 2 ^ 51 then 2 ^ 58 - x else 2 ^ 58 + x) = f
  --> h : f < 2 ^ 63  ⊢ |2 ^ e * (↑m - 2251799813685248) - 2 ^ s * (↑f - 2 ^ 58)| ≤ 2 ^ s - 1
  obtain ⟨a, b⟩ | ⟨a, b⟩ : (m - 2251799813685248 : ℤ) = d ∧ (f - 2 ^ 58 : ℤ) = x ∨
    (m - 2251799813685248 : ℤ) = -d ∧ (f - 2 ^ 58 : ℤ) = -x := by clear i j; split_ifs at hf <;> omega
  all_goals
    zify at i j
    rw [a, b, abs_le]
    constructor <;> linarith only [i, j, Int.natCast_nonneg r]

def fine (t s : ℕ) (f : ℕ → ℕ) : ℕ :=
  (15 - f 0 / 1152921504606846976 % 16) * 2 ^ 58 + (∑ l ∈ range (f 0 / 1152921504606846976 % 16), fineWord t s (f (l + 1)) + fineWord t s (f 0))

theorem fine_le {t s : ℕ} {f : ℕ → ℕ} (h : fine t s f < 2 ^ 63) : |MA.words t f - 2 ^ s * (fine t s f - 2 ^ 62)| ≤ 16 * (2 ^ s - 1) := by
  rw [fine, ← sum_range_succ' fun l => fineWord t s (f l)] at h ⊢
  --> h : (15 - f 0 / 1152921504606846976 % 16) * 2 ^ 58 + ∑ k ∈ range (f 0 / 1152921504606846976 % 16 + 1), fineWord t s (f k) < 2 ^ 63
  --> ⊢ |MA.words t f - 2 ^ s * (↑((15 - f 0 / 1152921504606846976 % 16) * 2 ^ 58 + ∑ k ∈ range (f 0 / 1152921504606846976 % 16 + 1), fineWord t s (f k)) - 2 ^ 62)| ≤ 16 * (2 ^ s - 1)
  rw [MA.words]
  --> ⊢ |∑ l ∈ …, MA.word t (f l) - 2 ^ s * (↑((15 - f 0 / 1152921504606846976 % 16) * 2 ^ 58 + ∑ k ∈ range (f 0 / 1152921504606846976 % 16 + 1), fineWord t s (f k)) - 2 ^ 62)| ≤ 16 * (2 ^ s - 1)
  have hn : f 0 / 1152921504606846976 % 16 ≤ 15 := by omega
  generalize _ % 16 = n at *
  --> n : ℕ;  h : (15 - n) * 2 ^ 58 + ∑ k ∈ range (n + 1), fineWord t s (f k) < 2 ^ 63;  hn : n ≤ 15
  --> ⊢ |∑ l ∈ range (n + 1), MA.word t (f l) - 2 ^ s * (↑((15 - n) * 2 ^ 58 + ∑ k ∈ range (n + 1), fineWord t s (f k)) - 2 ^ 62)| ≤ 16 * (2 ^ s - 1)
  refine le_of_eq_of_le (congrArg _ ?_) ((abs_sum_le_sum_abs _ _).trans ((sum_le_card_nsmul (range (n + 1)) _ _ fun l hl =>
    fineWord_le ((single_le_sum (fun l _ => (fineWord t s (f l)).zero_le) hl).trans_lt (Nat.lt_of_add_left_lt h))).trans
    (nsmul_le_nsmul_left (m := 16) (sub_nonneg.2 (one_le_pow₀ one_le_two)) (by rw [card_range]; /-> ⊢ n + 1 ≤ 16 -/ omega))))
  --> ⊢ … = ∑ i ∈ range (n + 1), (MA.word t (f i) - 2 ^ s * (↑(fineWord t s (f i)) - 2 ^ 58))
  rw [sum_sub_distrib, ← mul_sum, sum_sub_distrib, sum_const, card_range]
  --> ⊢ … = ∑ x ∈ range (n + 1), MA.word t (f x) - 2 ^ s * (∑ x ∈ range (n + 1), ↑(fineWord t s (f x)) - (n + 1) • 2 ^ 58)
  push_cast [hn]
  --> ⊢ … - 2 ^ s * ((15 - ↑n) * 288230376151711744 + … - 4611686018427387904) = ∑ l ∈ range (n + 1), MA.word t (f l) - 2 ^ s * (∑ x ∈ range (n + 1), ↑(fineWord t s (f x)) - (n + 1) • 288230376151711744)
  ring

def read (I : MA.Inp) (t s u o k a b : ℕ) : ℕ := if b < I.bigLen t k a ∧ a < I.bigLen t k b then
  (fine (I.bigTop t) s (I.big t k b a) + (u * o + u / 2) - 2 ^ 62) / u else o

abbrev In (q x : ℕ) : Prop := 0 < x ∧ x < q

theorem read_le {I : MA.Inp} {t s u o k a b : ℕ} (hk : k < I.bigCount t) (hu : u < 2 ^ 30) (l : a ≤ b) (h : In (2 ^ 28) (read I t s u o k b a)) :
    |I.Big t k a b - 2 ^ (I.bigShift t + s) * u * (read I t s u o k b a - o)| ≤ 2 ^ I.bigShift t * (2 ^ s * (u / 2 : ℕ) + 16 * (2 ^ s - 1)) := by
  simp only [read, MA.Inp.Big, hk, true_and, min_eq_left l, max_eq_right l, ite_self, and_comm (a := a < _)] at h ⊢
  --> h : In (2 ^ 28) (if b < I.bigLen t k a ∧ a < I.bigLen t k b then (fine (I.bigTop t) s (I.big t k a b) + (u * o + u / 2) - 2 ^ 62) / u else o)
  --> ⊢ |(if b < I.bigLen t k a ∧ a < I.bigLen t k b then 2 ^ I.bigShift t * MA.words (I.bigTop t) (I.big t k a b) else 0) - 2 ^ (I.bigShift t + s) * ↑u * (↑(if b < I.bigLen t k a ∧ a < I.bigLen t k b then (fine (I.bigTop t) s (I.big t k a b) + (u * o + u / 2) - 2 ^ 62) / u else o) - ↑o)| ≤ …
  split_ifs at h ⊢
  swap
  --> h✝ : ¬(b < I.bigLen t k a ∧ a < I.bigLen t k b);  h : In (2 ^ 28) o
  --> ⊢ |0 - 2 ^ (I.bigShift t + s) * ↑u * (↑o - ↑o)| ≤ 2 ^ I.bigShift t * (2 ^ s * ↑(u / 2) + 16 * (2 ^ s - 1))
  · have := sub_nonneg.2 (one_le_pow₀ (n := s) (one_le_two (α := ℤ)))
    --> this : 0 ≤ 2 ^ s - 1
    rw [sub_self, mul_zero, sub_self, abs_zero]
    --> ⊢ 0 ≤ 2 ^ I.bigShift t * (2 ^ s * ↑(u / 2) + 16 * (2 ^ s - 1))
    positivity
  --> h✝ : b < I.bigLen t k a ∧ a < I.bigLen t k b
  --> h : In (2 ^ 28) ((fine (I.bigTop t) s (I.big t k a b) + (u * o + u / 2) - 2 ^ 62) / u)
  --> ⊢ |… - 2 ^ (I.bigShift t + s) * ↑u * (↑(… / u) - ↑o)| ≤ …
  have f := @fine_le (I.bigTop t) s (I.big t k a b)
  --> f : fine (I.bigTop t) s (I.big t k a b) < 2 ^ 63 → |MA.words (I.bigTop t) (I.big t k a b) - 2 ^ s * (↑(fine (I.bigTop t) s (I.big t k a b)) - 2 ^ 62)| ≤ 16 * (2 ^ s - 1)
  generalize fine _ _ _ = F at *
  --> F : ℕ;  h : In (2 ^ 28) ((F + (u * o + u / 2) - 2 ^ 62) / u)
  --> f : F < 2 ^ 63 → |MA.words (I.bigTop t) (I.big t k a b) - 2 ^ s * (↑F - 2 ^ 62)| ≤ 16 * (2 ^ s - 1)
  --> ⊢ |… - 2 ^ (I.bigShift t + s) * ↑u * (↑((F + (u * o + u / 2) - 2 ^ 62) / u) - ↑o)| ≤ …
  obtain ⟨u0, p⟩ := Nat.div_pos_iff.1 h.1
  --> u0 : 0 < u;  p : u ≤ F + (u * o + u / 2) - 2 ^ 62
  have i := Nat.div_add_mod (F + (u * o + u / 2) - 2 ^ 62) u
  --> i : u * ((F + (u * o + u / 2) - 2 ^ 62) / u) + (F + (u * o + u / 2) - 2 ^ 62) % u = F + (u * o + u / 2) - 2 ^ 62
  have j := Nat.mod_lt (F + (u * o + u / 2) - 2 ^ 62) u0
  --> j : (F + (u * o + u / 2) - 2 ^ 62) % u < u
  generalize _ / u = x, _ % u = r at *
  --> x r : ℕ;  h : In (2 ^ 28) x;  i : u * x + r = F + (u * o + u / 2) - 2 ^ 62;  j : r < u
  --> ⊢ |… - 2 ^ (I.bigShift t + s) * ↑u * (↑x - ↑o)| ≤ …
  have := Nat.mul_lt_mul'' hu h.2
  --> this : u * x < 2 ^ 30 * 2 ^ 28
  have g : |(F - 2 ^ 62 - (u * x : ℕ) + (u * o : ℕ) : ℤ)| ≤ (u / 2 : ℕ) := abs_le.2 (by clear f; /-> ⊢ -↑(u / 2) ≤ ↑F - 2 ^ 62 - ↑(u * x) + ↑(u * o) ∧ ↑F - 2 ^ 62 - ↑(u * x) + ↑(u * o) ≤ ↑(u / 2) -/ omega)
  grw [← g, ← f (by clear f g; /-> ⊢ F < 2 ^ 63 -/ omega)]
  --> ⊢ … ≤ 2 ^ I.bigShift t * (2 ^ s * |↑F - 2 ^ 62 - ↑(u * x) + ↑(u * o)| + |MA.words (I.bigTop t) (I.big t k a b) - 2 ^ s * (↑F - 2 ^ 62)|)
  have e (n : ℕ) (x : ℤ) : 2 ^ n * |x| = |2 ^ n * x| := by rw [abs_mul, abs_pow, abs_two]
  grw [e, ← abs_add_le, e]
  --> ⊢ … ≤ |2 ^ I.bigShift t * (2 ^ s * (↑F - 2 ^ 62 - ↑(u * x) + ↑(u * o)) + (… - 2 ^ s * (↑F - 2 ^ 62)))|
  exact (congrArg _ (by push_cast; ring)).le

theorem abs_cast_sub (a b : ℕ) : |(a : ℝ) - b| = a.dist b := by
  exact_mod_cast congrArg (Int.cast (R := ℝ)) (show |(a : ℤ) - b| = a.dist b by rw [abs_eq_max_neg, Nat.dist]; /-> ⊢ max (↑a - ↑b) (-(↑a - ↑b)) = ↑(a - b + (b - a)) -/ omega)

theorem all_pairs {χ : ℕ} {P : ℕ → ℕ → Prop} (s : ∀ a b : Fin χ, P a b → P b a) (h : ∀ a < χ, ∀ b < a + 1, P a b) (a b : Fin χ) : P a b :=
  (le_total b a).elim (fun l => h a a.2 b (Nat.lt_succ_of_le l)) fun l => s b a (h b b.2 a (Nat.lt_succ_of_le l))

def big (χ : ℕ) (I : MA.Inp) (t k : ℕ) : Sq χ := of fun a b => I.Big t k a b

def quot (p n u : ℕ) : ℕ := if n ≤ p then 2 ^ 25 + (p.dist n + u / 2) / u else 2 ^ 25 - (p.dist n + u / 2) / u

theorem quot_le {a b c d u x : ℕ} (hu : 0 < u) (e : x = quot (a / 4 + b / 4) (c / 4 + d / 4) u) (h : 0 < x) :
    |((a + b - (c + d)) / (4 * u) - (x - (2 ^ 25 : ℕ)) : ℝ)| ≤ (2 * u + 8) / (4 * u) := by
  suffices h : |(a + b - (c + d) - 4 * (u * (x - (2 ^ 25 : ℕ))) : ℤ)| ≤ 2 * u + 8 by
    --> h : |↑a + ↑b - (↑c + ↑d) - 4 * (↑u * (↑x - ↑(2 ^ 25)))| ≤ 2 * ↑u + 8
    have p : (0 : ℝ) < 4 * u := by positivity
    rw [div_sub' p.ne', abs_div, abs_of_pos p, mul_assoc]
    --> ⊢ |↑a + ↑b - (↑c + ↑d) - 4 * (↑u * (↑x - ↑(2 ^ 25)))| / (4 * ↑u) ≤ (2 * ↑u + 8) / (4 * ↑u)
    exact div_le_div_of_nonneg_right (mod_cast h) p.le
  rw [quot] at e
  --> e : x = if c / 4 + d / 4 ≤ a / 4 + b / 4 then 2 ^ 25 + ((a / 4 + b / 4).dist (c / 4 + d / 4) + u / 2) / u else 2 ^ 25 - ((a / 4 + b / 4).dist (c / 4 + d / 4) + u / 2) / u
  have i := Nat.div_add_mod ((a / 4 + b / 4).dist (c / 4 + d / 4) + u / 2) u
  --> i : u * (((a / 4 + b / 4).dist (c / 4 + d / 4) + u / 2) / u) + ((a / 4 + b / 4).dist (c / 4 + d / 4) + u / 2) % u = (a / 4 + b / 4).dist (c / 4 + d / 4) + u / 2
  have j := Nat.mod_lt ((a / 4 + b / 4).dist (c / 4 + d / 4) + u / 2) hu
  --> j : ((a / 4 + b / 4).dist (c / 4 + d / 4) + u / 2) % u < u
  generalize _ / u = y, _ % u = r at *
  --> y r : ℕ;  e : x = if c / 4 + d / 4 ≤ a / 4 + b / 4 then 2 ^ 25 + y else 2 ^ 25 - y
  --> i : u * y + r = (a / 4 + b / 4).dist (c / 4 + d / 4) + u / 2;  j : r < u
  rw [Nat.dist] at i
  --> i : u * y + r = a / 4 + b / 4 - (c / 4 + d / 4) + (c / 4 + d / 4 - (a / 4 + b / 4)) + u / 2
  split at e <;> subst e
  --> h✝ : c / 4 + d / 4 ≤ a / 4 + b / 4;  h : 0 < 2 ^ 25 + y
  --> ⊢ |↑a + ↑b - (↑c + ↑d) - 4 * (↑u * (↑(2 ^ 25 + y) - ↑(2 ^ 25)))| ≤ 2 * ↑u + 8
  · rw [Nat.cast_add, add_sub_cancel_left, abs_le, ← Nat.cast_mul]; /-> ⊢ -(2 * ↑u + 8) ≤ ↑a + ↑b - (↑c + ↑d) - 4 * ↑(u * y) ∧ ↑a + ↑b - (↑c + ↑d) - 4 * ↑(u * y) ≤ 2 * ↑u + 8 -/ omega
  --> h✝ : ¬c / 4 + d / 4 ≤ a / 4 + b / 4;  h : 0 < 2 ^ 25 - y
  --> ⊢ |↑a + ↑b - (↑c + ↑d) - 4 * (↑u * (↑(2 ^ 25 - y) - ↑(2 ^ 25)))| ≤ 2 * ↑u + 8
  · rw [Nat.cast_sub (Nat.lt_of_sub_pos h).le, sub_sub_cancel_left, mul_neg, abs_le, ← Nat.cast_mul]; clear h; /-> ⊢ -(2 * ↑u + 8) ≤ ↑a + ↑b - (↑c + ↑d) - 4 * -↑(u * y) ∧ ↑a + ↑b - (↑c + ↑d) - 4 * -↑(u * y) ≤ 2 * ↑u + 8 -/ omega

variable (χ q r r' o o' : ℕ) (A B : ℕ → ℕ → ℕ → ℕ)

def flat (i k : ℕ) : ℕ := if i < r * χ then A (i / χ) (i % χ) k else o

def rowDot (i j m : ℕ) : ℕ := Kern.wino (r * χ + 1) (r' * χ + 1) χ q 0 (flat χ r o A) (flat χ r' o' B) (i + 1) (j + 1) m

def times (i j m : ℕ) : ℕ → ℕ :=
  let w i j := rowDot χ q r r' o o' A B i j m / 4
  quot (w i j + w (r * χ) (r' * χ)) (w i (r' * χ) + w (r * χ) j)

def sig (f : ℕ → ℕ → ℕ) : Sq χ := of fun a b => (f a b % q : ℕ) - o

variable {χ q r r' o o'} {k l m : ℕ}

theorem rowDot_eq (hq : q ≤ 2 ^ 31) (ho : o < q) (ho' : o' < q) (hk : k < r) (hl : l < r') (a b : Fin χ) (hm : m ≤ (χ + 23) / 24)
    (z : ∀ x < χ, m * 24 ≤ x → A k a x = o) :
    letI w i j : ℝ := rowDot χ q r r' o o' A B i j m
    w (k * χ + a) (l * χ + b) + w (r * χ) (r' * χ) - (w (k * χ + a) (r' * χ) + w (r * χ) (l * χ + b))
      = (sig χ q o (A k) * (sig χ q o' (B l))ᵀ) a b := by
  have lt {k r} (h : k < r) (a : Fin χ) : k * χ + a < r * χ :=
    (Nat.add_lt_add_left a.2 _).trans_le (k.succ_mul χ ▸ Nat.mul_le_mul_right χ h)
  have f {k r} (h : k < r) (a : Fin χ) (o A x) : flat χ r o A (k * χ + a) x = A k a x := by
    rw [flat, if_pos (lt h a), Nat.mul_add_mod_of_lt a.2, mul_comm, Nat.mul_add_div a.pos, Nat.div_eq_of_lt a.2, add_zero]
  have w {i j} (hi : i ≤ r * χ) (hj : j ≤ r' * χ) := Kern.wino_cast (flat χ r o A) (flat χ r' o' B) 0 ho.pos hq
    (Nat.lt_succ_of_le hi) (Nat.lt_succ_of_le hj) hm
  --> w : ∀ {i j : ℕ}, i ≤ r * χ → j ≤ r' * χ → ↑(Kern.wino (r * χ).succ (r' * χ).succ χ q 0 (flat χ r o A) (flat χ r' o' B) (i + 1) (j + 1) m) = ↑(∑ k ∈ range (min χ (m * 24)), flat χ r o A i k % q * (flat χ r' o' B j k % q)) + ↑(Kern.corr (r * χ).succ (r' * χ).succ χ q 0 (flat χ r o A) (flat χ r' o' B) m i) + ↑(Kern.corr (r * χ).succ (r' * χ).succ χ q 0 (flat χ r o A) (flat χ r' o' B) m ((r * χ).succ + j))
  simp only [← Nat.cast_add, Nat.cast_inj, Nat.succ_eq_add_one] at w
  --> w : ∀ {i j : ℕ}, i ≤ r * χ → j ≤ r' * χ → Kern.wino (r * χ + 1) (r' * χ + 1) χ q 0 (flat χ r o A) (flat χ r' o' B) (i + 1) (j + 1) m = ∑ k ∈ range (min χ (m * 24)), … + Kern.corr (r * χ + 1) (r' * χ + 1) χ q 0 (flat χ r o A) (flat χ r' o' B) m i + Kern.corr (r * χ + 1) (r' * χ + 1) χ q 0 (flat χ r o A) (flat χ r' o' B) m (r * χ + 1 + j)
  simp only [rowDot, w, (lt hk a).le, (lt hl b).le, le_refl, f hk, f hl, mul_apply, sig, transpose_apply, of_apply]
  rw [← sum_range fun x => ((A k a x % q : ℕ) - o : ℝ) * ((B l b x % q : ℕ) - o'), ← sum_subset (range_mono (min_le_left χ (m * 24)))]
  · simp only [flat, lt_irrefl, if_false, Nat.mod_eq_of_lt ho, Nat.mod_eq_of_lt ho', Nat.cast_add, Nat.cast_sum, Nat.cast_mul,
      sub_mul, mul_sub, sum_sub_distrib]
    ring
  --> ⊢ ∀ x ∈ range χ, x ∉ range (min χ (m * 24)) → (↑(A k (↑a) x % q) - ↑o) * (↑(B l (↑b) x % q) - ↑o') = 0
  · simp only [mem_range]
    --> ⊢ ∀ x < χ, ¬x < min χ (m * 24) → (↑(A k (↑a) x % q) - ↑o) * (↑(B l (↑b) x % q) - ↑o') = 0
    exact fun x h h' => by rw [z x h (by omega), Nat.mod_eq_of_lt ho, sub_self, zero_mul]

variable (χ r r')

abbrev mid25 (k : ℕ) : Sq χ := sig χ (2 ^ 26) (2 ^ 25) (A k)

def pos (k a b : ℕ) : ℕ := ((k * (χ / 8 + 1) + a / 8) * χ + b) * 8 + a % 8

def decode (x : ℕ) : ℕ := A (x / 8 / χ / (χ / 8 + 1)) (x / 8 / χ % (χ / 8 + 1) * 8 + x % 8) (x / 8 % χ)

/-- Two symmetric matrices share a square table. -/
def sym (k a b : ℕ) : ℕ := decode χ (fun h i j => letI k := h * 2 + if j < i then 0 else 1
    if k < r ∧ max (i - 1) j < χ then A k (max (i - 1) j) (min i j) else 0)
  (if k % 2 = 0 then pos χ (k / 2) (max a b + 1) (min a b) else pos χ (k / 2) (min a b) (max a b))

def square (t : ℕ → ℕ) := sym χ r' fun k a b =>
  times χ (2 ^ 26) r r (2 ^ 25) (2 ^ 25) A A (k * χ + a) (k * χ + b) ((χ + 23) / 24) (2 ^ 23) - if a = b then t k else 0

variable {χ r r' A B}

theorem decode_pos {a b : ℕ} (ha : a ≤ χ) (hb : b < χ) : decode χ A (pos χ k a b) = A k a b := by
  have h {n y} (x) (h : y < n) : (x * n + y) / n = x ∧ (x * n + y) % n = y := (Nat.div_mod_unique h.pos).2 ⟨by rw [add_comm, mul_comm], h⟩
  simp only [decode, pos, h _ hb, h _ (a.mod_lt (y := 8) (by decide)), h _ (Nat.lt_add_one_of_le (Nat.div_le_div_right ha)), Nat.div_add_mod']

theorem sym_comm (a b : ℕ) : sym χ r A k a b = sym χ r A k b a := by rw [sym, max_comm, min_comm, sym]

theorem sym_eq {a b : ℕ} (hk : k < r) (ha : a < χ) (l : b ≤ a) : sym χ r A k a b = A k a b := by
  rw [sym, max_eq_left l, min_eq_right l]
  --> ⊢ decode χ (fun h i j => if (h * 2 + if j < i then 0 else 1) < r ∧ max (i - 1) j < χ then A (h * 2 + if j < i then 0 else 1) (max (i - 1) j) (min i j) else 0) (if k % 2 = 0 then pos χ (k / 2) (a + 1) b else pos χ (k / 2) b a) = A k a b
  have e := k.div_add_mod' 2
  --> e : k / 2 * 2 + k % 2 = k
  obtain h | h := k.mod_two_eq_zero_or_one <;> rw [h] at e
  --> e : k / 2 * 2 + 0 = k;  h : k % 2 = 0
  · simp only [h, decode_pos (a := a + 1) ha (l.trans_lt ha), Nat.lt_add_one_of_le l, if_true, e, Nat.add_sub_cancel, max_eq_left l, min_eq_right (l.trans (a.le_add_right 1)), hk, ha, and_self]
  --> e : k / 2 * 2 + 1 = k;  h : k % 2 = 1
  · simp only [h, one_ne_zero, decode_pos (l.trans ha.le) ha, l.not_gt, if_false, e, max_eq_right ((b.sub_le 1).trans l), min_eq_left l, hk, ha, and_self, if_true]

theorem big_le {I : MA.Inp} {t s u : ℕ} (hk : k < I.bigCount t) (hu : u < 2 ^ 30) (sy : (big χ I t k)ᵀ = big χ I t k)
    (h : ∀ a < χ, ∀ b < a + 1, In (2 ^ 28) (B l a b)) (e : B = sym χ r A) (hl : l < r) (e' : ∀ a b, A l a b = read I t s u o k a b) (a b : Fin χ) :
    B l a b < 2 ^ 28 ∧ |big χ I t k b a - 2 ^ (I.bigShift t + s) * u * (B l a b - o)| ≤ 2 ^ I.bigShift t * (2 ^ s * (u / 2 : ℕ) + 16 * (2 ^ s - 1)) := by
  refine all_pairs (P := fun a b => B l a b < _ ∧ |(I.Big t k b a - _ * (B l a b - _) : ℝ)| ≤ _)
    (fun a b p => ?_) (fun a ha b hb => ⟨(h a ha b hb).2, ?_⟩) a b <;> subst e
  --> h : ∀ a < χ, ∀ b < a + 1, In (2 ^ 28) (sym χ r A l a b)
  --> p : sym χ r A l ↑a ↑b < 2 ^ 28 ∧ |↑(I.Big t k ↑b ↑a) - 2 ^ (I.bigShift t + s) * ↑u * (↑(sym χ r A l ↑a ↑b) - ↑o)| ≤ 2 ^ I.bigShift t * (2 ^ s * ↑(u / 2) + 16 * (2 ^ s - 1))
  --> ⊢ sym χ r A l ↑b ↑a < 2 ^ 28 ∧ |↑(I.Big t k ↑a ↑b) - 2 ^ (I.bigShift t + s) * ↑u * (↑(sym χ r A l ↑b ↑a) - ↑o)| ≤ …
  · rwa [sym_comm, ← show (I.Big t k b a : ℝ) = I.Big t k a b from congr($sy a b)]
  --> a : ℕ;  ha : a < χ;  b : ℕ;  hb : b < a + 1;  h : ∀ a < χ, ∀ b < a + 1, In (2 ^ 28) (sym χ r A l a b)
  --> ⊢ |↑(I.Big t k b a) - 2 ^ (I.bigShift t + s) * ↑u * (↑(sym χ r A l a b) - ↑o)| ≤ …
  · specialize h a ha b hb
    --> h : In (2 ^ 28) (sym χ r A l a b)
    rw [sym_eq hl ha (Nat.le_of_lt_succ hb), e'] at h ⊢
    --> h : In (2 ^ 28) (read I t s u o k a b)
    --> ⊢ |↑(I.Big t k b a) - 2 ^ (I.bigShift t + s) * ↑u * (↑(read I t s u o k a b) - ↑o)| ≤ …
    have := Int.cast_mono (R := ℝ) (read_le hk hu (Nat.le_of_lt_succ hb) h)
    --> this : ↑|I.Big t k b a - 2 ^ (I.bigShift t + s) * ↑u * (↑(read I t s u o k a b) - ↑o)| ≤ ↑(2 ^ I.bigShift t * (2 ^ s * ↑(u / 2) + 16 * (2 ^ s - 1)))
    generalize u / 2 = v at *
    --> v : ℕ;  this : … ≤ ↑(2 ^ I.bigShift t * (2 ^ s * ↑v + 16 * (2 ^ s - 1)))
    --> ⊢ … ≤ 2 ^ I.bigShift t * (2 ^ s * ↑v + 16 * (2 ^ s - 1))
    push_cast at this
    --> this : |↑(I.Big t k b a) - …| ≤ 2 ^ I.bigShift t * (2 ^ s * ↑v + 16 * (2 ^ s - 1))
    exact this

theorem sym_in (e : B = sym χ r A) (h : ∀ a < χ, ∀ b < a + 1, In (2 ^ 26) (B k a b)) (a b : Fin χ) : In (2 ^ 26) (B k a b) :=
  all_pairs (P := fun a b => In _ (B k a b)) (fun _ _ p => by rwa [e, sym_comm, ← e]) h a b

theorem op_square (h0 : 0 < χ) {t} (e : B = square χ r r' A t) (hk : k < r) (hk' : k < r') (h : ∀ a < χ, ∀ b < a + 1, In (2 ^ 26) (B k a b)) {s : ℝ}
    (p : Op (blk 1 1 (mid25 χ B k)) s) : Op (blk 1 1 (mid25 χ A k)) √(33554432 * (χ + t k + s)) := by
  refine .right_proj (A := proj 1 * mid25 χ A k) (.sq (.congr (.mono ((((op_const (A := (33554432 : ℝ)⁻¹ • (mid25 χ A k * (mid25 χ A k)ᵀ) -
    ((t k : ℝ) • 1 + mid25 χ B k)) h0 fun a b => ?_).add ((op_proj 1).smul (t k))).add p).smul 33554432) (by rw [Nat.abs_ofNat, Nat.abs_cast, mul_one])) ?_)) 1
  --> a b : Fin χ  ⊢ |(33554432⁻¹ • (mid25 χ A k * (mid25 χ A k)ᵀ) - (↑(t k) • 1 + mid25 χ B k)) a b| ≤ 1
  · replace h := sym_in e h a b
    --> h : In (2 ^ 26) (B k ↑a ↑b)
    obtain ⟨c, d, l, q, s⟩ : ∃ c d : Fin χ, d.1 ≤ c ∧ B k a b = B k c d ∧ ∀ X : Sq χ, (X * Xᵀ) a b = (X * Xᵀ) c d :=
      (le_total a.1 b).elim (fun l => ⟨b, a, l, e ▸ sym_comm .., fun _ => dotProduct_comm ..⟩)
        fun l => ⟨a, b, l, rfl, fun _ => rfl⟩
    rw [Matrix.sub_apply, Matrix.smul_apply, s, ← rowDot_eq A A (by decide) (by decide) (by decide) hk hk c d le_rfl (by omega),
      show (1 : Sq χ) = 1 * 1ᵀ by simp, Matrix.add_apply, Matrix.smul_apply, s, mid25, sig, of_apply, Nat.mod_eq_of_lt h.2]
    rw [q, e, square, sym_eq hk' c.2 l] at h ⊢
    --> h : In (2 ^ 26) (times χ (2 ^ 26) r r (2 ^ 25) (2 ^ 25) A A (k * χ + ↑c) (k * χ + ↑d) ((χ + 23) / 24) (2 ^ 23) - if ↑c = ↑d then t k else 0)
    --> ⊢ (long)
    have i := quot_le (x := times ..) (Nat.two_pow_pos 23) rfl (Nat.lt_of_sub_pos h.1).pos
    refine le_of_eq_of_le (congrArg₂ (|· - ·|) (by rw [smul_eq_mul, inv_mul_eq_div]; norm_num) ?_) (i.trans (by norm_num))
    --> ⊢ ↑(t k) • (1 * 1ᵀ) c d + (↑(times χ (2 ^ 26) r r (2 ^ 25) (2 ^ 25) A A (k * χ + ↑c) (k * χ + ↑d) ((χ + 23) / 24) (2 ^ 23) - if ↑c = ↑d then t k else 0) - ↑(2 ^ 25)) = ↑(times χ (2 ^ 26) r r (2 ^ 25) (2 ^ 25) A A (k * χ + ↑c) (k * χ + ↑d) ((χ + 23) / 24) (2 ^ 23)) - ↑(2 ^ 25)
    rw [Nat.cast_sub (Nat.lt_of_sub_pos h.1).le, ← add_sub_assoc]
    --> ⊢ ↑(t k) • (1 * 1ᵀ) c d + (… - ↑(if ↑c = ↑d then t k else 0)) - ↑(2 ^ 25) = ↑(times χ (2 ^ 26) r r (2 ^ 25) (2 ^ 25) A A (k * χ + ↑c) (k * χ + ↑d) ((χ + 23) / 24) (2 ^ 23)) - ↑(2 ^ 25)
    simp [one_apply, Fin.ext_iff]
  --> ⊢ 33554432 • ((blk 1 1) (33554432⁻¹ • (mid25 χ A k * (mid25 χ A k)ᵀ) - (↑(t k) • 1 + mid25 χ B k)) + ↑(t k) • proj 1 + (blk 1 1) (mid25 χ B k)) = proj 1 * mid25 χ A k * (proj 1 * mid25 χ A k)ᵀ
  · rw [show (t k : ℝ) • proj 1 = blk 1 1 ((t k : ℝ) • 1 : Sq χ) by simp [blk_eq, proj_sq], ← map_add, ← map_add, add_assoc, sub_add_cancel, ← LinearMap.map_smul, smul_inv_smul₀ (by norm_num)]
    --> ⊢ (blk 1 1) (mid25 χ A k * (mid25 χ A k)ᵀ) = proj 1 * mid25 χ A k * (proj 1 * mid25 χ A k)ᵀ
    simp only [blk_eq, transpose_mul, proj_tp, mul_assoc]

end W.Ctr
end

section -- W.Ctr.Schur
/-! Schur tests, which bound the resolvent between weighted norms. -/

namespace W.Ctr
open Finset Matrix Spec Net
open scoped Matrix.Norms.Frobenius

variable {χ j n : ℕ} {a b c a' b' c' d t u : ℝ} {x σ D Y : V χ} {F X : H χ}

theorem cs_sq (h : b ^ 2 ≤ a * c) (ha : 0 ≤ a := by positivity) (hc : 0 ≤ c := by positivity) : CS a b c := fun s t =>
  two_mul_le_add_of_sq_le_mul (mul_nonneg (mul_self_nonneg s) ha) (mul_nonneg (mul_self_nonneg t) hc) (by linear_combination (s * t) ^ 2 * h)

theorem cs_add (h : CS a b c) (k : CS a' b' c') : CS (a + a') (b + b') (c + c') := fun s t => by linear_combination h s t + k s t

theorem add_f : (D + Y).f = D.f + Y.f := rfl

noncomputable def hn (w : ℕ → ℝ) (F : H χ) : ℝ := tot fun v g => wn w (F.f v g)

theorem bm_hn (w : ℕ → ℝ) (F : H χ) : BM2 fun v g => wn w (F.f v g) := bm_wn F.env2.bm w

theorem tot_le_tot {f f' : ℝ → ℝ → ℝ} (h : BM2 f) (k : BM2 f') (l : ∀ v g, f v g ≤ f' v g) : tot f ≤ tot f' :=
  (hasInt_tot f h).mono (hasInt_tot f' k) fun _ => hop_mono h k l

theorem mul_hn {w} : c * hn w F = hn (c * w ·) F := by simp only [hn, mul_tot, mul_wn]

theorem hn_mono {w w' : ℕ → ℝ} (h : ∀ z < 4, w z ≤ w' z) : hn w F ≤ hn w' F := tot_le_tot (bm_hn w F) (bm_hn w' F) fun _ _ => wn_mono _ h

theorem norm_hn {w} (h : ∀ v g, ‖X.f v g‖ ^ 2 = wn w (F.f v g)) : ‖X‖ ^ 2 = hn w F :=
  (real_inner_self_eq_norm_sq X).symm.trans (tot_congr fun v g => (fro_self _).trans (h v g))

theorem norm_lH {w} : ‖lH (scale w) F‖ ^ 2 = hn (fun z => w (z / 2 % 2) ^ 2) F := norm_hn fun _ _ => norm_scale _

namespace Grid

variable (G : Grid χ)

theorem cs_sum {a b c a' b' c' : ℕ → ℝ} (h : ∀ J < n, CS (a J * a' J) (b J * b' J) (c J * c' J)) :
    CS (G.ip n a a') (G.ip n b b') (G.ip n c c') := fun s t => by
  --> ⊢ 2 * (s * t * G.ip n b b') ≤ s * s * G.ip n a a' + t * t * G.ip n c c'
  simp only [ip, mul_sum, ← sum_add_distrib]
  --> ⊢ ∑ i ∈ range n, 2 * (s * t * (b i * (G.γ i * b' i))) ≤ ∑ x ∈ range n, (s * s * (a x * (G.γ x * a' x)) + t * t * (c x * (G.γ x * c' x)))
  exact sum_le_sum fun J l => by linear_combination G.γ J * h J (mem_range.1 l) s t

theorem lam_le (a : ℕ) : 1 ≤ G.lam a ∧ G.lam a ≤ 10 := a.casesOn (G.ok 0 0).one.get.2.1 fun _ => ⟨le_rfl, Nat.one_le_ofNat⟩

theorem lam_pos (a : ℕ) : 0 < G.lam a := one_pos.trans_le (G.lam_le a).1

theorem wn_nonneg (A : Sq χ) : 0 ≤ wn (G.w j) A := by rw [wn]; /-> ⊢ 0 ≤ ∑ z ∈ range 4, G.w j z * ‖(bk z) A‖ ^ 2 -/ positivity

theorem hop_left : hop (fun v g => wn (G.w j) ((ac (G.L (j / 4)) x).f v g)) u ≤
    theta u * G.ip G.M (fun J => G.P (J / 4) * G.left j (G.cell u) J / G.tau j J) (G.Q x) := by
  have p (v B) (h : G.Fits B (G.cell u) (G.cell v)) : theta v * wn (G.w j) (side (j / 4) B * x.f v) ≤
      wn (fun z => G.P (ix (G.cell v) z / 4) * G.left j (G.cell u) (ix (G.cell v) z) / G.tau j (ix (G.cell v) z)) (x.f v) := by
    simp only [left, tau, ix_eq, mul_div_assoc, ← mul_wn]
    --> ⊢ … ≤ G.P (G.cell v) * wn (fun x => gain (G.w j (x % 2)) (G.w j (x % 2 + 2)) (G.τ j (4 * G.cell v + x % 2)) (G.r (j / 4) (G.cell u) (G.cell v)) (x / 2 % 2) / G.τ j (4 * G.cell v + x % 2) ^ (x / 2 % 2)) (Pre.f x v)
    exact mul_le_mul (G.le_P v) ((h.blocks _).wn_left (w := G.w j) (τ := (G.τ j <| 4 * G.cell v + ·)) _ (G.v_pos 14 j ·) fun _ => G.v_pos 15 j _)
      (G.wn_nonneg _) (G.P_nonneg _)
  apply G.hop_le _ (bm_hn ..) (G.hasInt_Q (fun J => G.P (J / 4) * G.left j (G.cell u) J / G.tau j J) x)
  --> ⊢ ∀ (v g : ℝ), G.Fits (G.B.f g) (G.cell u) (G.cell v) → theta v * … ≤ wn (fun z => G.P (ix (G.cell v) z / 4) * G.left j (G.cell u) (ix (G.cell v) z) / G.tau j (ix (G.cell v) z)) (Pre.f x v)
  exacts [fun v g h => by rw [ac_f, L_f]; exact p v _ h, fun v h => (mul_nonneg (theta_pos v).le (G.wn_nonneg _)).trans (p v _ h)]

theorem hn_left (h : 2 < j ∧ j < 7) : hn (G.w j) (ac (G.L (j / 4)) x) ≤ G.ip G.M (G.q j) (G.Q x) := by
  refine ((hasInt_tot _ (bm_hn ..)).mono (G.steps fun n => G.ip G.M (fun J => G.P (J / 4) * G.left j n J / G.tau j J) (G.Q x))
    fun _ => G.hop_left.trans_eq (mul_comm ..)).trans ?_
  --> ⊢ ∑ n ∈ range G.N, G.ip G.M (fun J => G.P (J / 4) * G.left j n J / G.tau j J) (G.Q x) * G.μ n ≤ G.ip G.M (G.q j) (G.Q x)
  simp only [ip, sum_mul]
  --> ⊢ ∑ x_1 ∈ range G.N, ∑ i ∈ range G.M, G.P (i / 4) * G.left j x_1 i / G.tau j i * (G.γ i * G.Q x i) * G.μ x_1 ≤ ∑ J ∈ range G.M, G.q j J * (G.γ J * G.Q x J)
  refine sum_comm.trans_le (sum_le_sum fun J l => ?_)
  --> J : ℕ;  l : J ∈ range G.M
  --> ⊢ ∑ x_1 ∈ range G.N, G.P (J / 4) * G.left j x_1 J / G.tau j J * (G.γ J * G.Q x J) * G.μ x_1 ≤ G.q j J * (G.γ J * G.Q x J)
  rw [mem_range] at l
  --> l : J < G.M
  grw [← (div_le_iff₀ (by rw [tau]; positivity)).2 (G.ok j J).left.get, mul_sum, sum_div, sum_mul]
  --> ⊢ … ≤ ∑ i ∈ range G.N, G.P (J / 4) * (G.left j i J * G.μ i) / G.tau j J * (G.γ J * G.Q x J)
  exact sum_le_sum fun _ _ => by linear_combination

theorem hop_sup : hop (fun v g => wn (G.w 3) ((ac G.B.tp x).f v g)) u ≤ G.ip G.M (G.q 3) (G.Q x) := by
  have := G.hop_left (j := 3) (x := x) (u := u)
  --> this : hop (fun v g => wn (G.w 3) (Pre.f ((ac (G.L (3 / 4))) x) v g)) u ≤ theta u * G.ip G.M (fun J => G.P (J / 4) * G.left 3 (G.cell u) J / G.tau 3 J) (G.Q x)
  refine (this.trans (mul_le_mul_of_nonneg_right (G.le_P u)
    (nonneg_of_mul_nonneg_right (this.trans' (hop_nonneg fun _ _ => G.wn_nonneg _)) (theta_pos u)))).trans ?_
  --> ⊢ G.P (G.cell u) * G.ip G.M (fun J => G.P (J / 4) * G.left 3 (G.cell u) J / G.tau 3 J) (G.Q x) ≤ G.ip G.M (G.q 3) (G.Q x)
  simp only [← mul_ip, mul_div]
  --> ⊢ G.ip G.M (fun x => G.P (G.cell u) * (G.P (x / 4) * G.left 3 (G.cell u) x) / G.tau 3 x) (G.Q x) ≤ G.ip G.M (G.q 3) (G.Q x)
  exact ip_le fun J l => mul_le_mul_of_nonneg_right ((div_le_iff₀ (by rw [tau]; positivity)).2
    ((G.ok 0 J).pairs.get ⟨rfl, l⟩ _ (G.lt u)).1) (G.Q_nonneg x J)

theorem hn_right (h : 3 < j ∧ j < 7) : G.ip G.M (G.p j) (G.Q (cl G.B F)) ≤ hn (1 / G.w' j ·) F := by
  refine (G.hasInt_Q _ _).mono (hasInt_tot _ (bm_hn ..)) fun u => ?_
  --> u : ℝ
  --> ⊢ wn (fun z => G.p j (ix (G.cell u) z)) (Pre.f ((cl G.B) F) u) ≤ hop (fun v g => wn (fun x => 1 / G.w' j x) (Pre.f F v g)) u
  have e A := fro_cl A G.B F u
  --> e : ∀ (A : Mat χ), fro A (Pre.f ((cl G.B) F) u) = hop (fun v g => fro A (Pre.f F v g * G.B.f g)) u
  generalize (cl G.B F).f u = Y at *
  --> Y : Mat χ;  e : ∀ (A : Mat χ), fro A Y = hop (fun v g => fro A (Pre.f F v g * G.B.f g)) u
  --> ⊢ wn (fun z => G.p j (ix (G.cell u) z)) Y ≤ hop (fun v g => wn (fun x => 1 / G.w' j x) (Pre.f F v g)) u
  let A := ∑ z ∈ range 4, G.p j (ix (G.cell u) z) • bk z Y
  let k m := wn (fun z => G.right j m (ix (G.cell u) z) / G.τ' j (4 * G.cell u + z / 2 % 2) ^ (z % 2) * G.p j (ix (G.cell u) z) ^ 2) Y
  have p {m B} (X) (h : G.Fits B (G.cell u) m) : 2 * fro A (X * B) + -1 * wn (1 / G.w' j ·) X ≤ k m := by
    simp only [k, right, ix_eq]
    --> ⊢ … ≤ wn (fun z => gain (G.w' j (z / 2 % 2 * 2)) (G.w' j (z / 2 % 2 * 2 + 1)) (G.τ' j (4 * G.cell u + z / 2 % 2)) (G.r 1 (G.cell u) m) (z % 2) / G.τ' j (4 * G.cell u + z / 2 % 2) ^ (z % 2) * G.p j (ix (G.cell u) z) ^ 2) Y
    exact (h.blocks 1).wn_right X Y (G.v_pos 16 j ·) (fun a => G.v_pos 17 j (4 * G.cell u + a)) fun _ => G.v_pos 12 j _
  have b : BM2 fun v g => 2 * fro A (F.f v g * G.B.f g) := (BM.const 2).mul ((Env2.const A).fro (F.env2.mul G.B.2.two) :)
  have c : BM2 fun v g => -1 * wn (1 / G.w' j ·) (F.f v g) := (BM.const _).mul (bm_hn ..)
  have := (hop_add b c).trans_le (G.hop_le (u := u) _ (b.add c) (G.steps k) (fun v g h => by linear_combination theta v * p (F.f v g) h)
    fun v h => mul_nonneg (le_trans (by simp [wn, fro]) (p 0 h)) (theta_pos v).le)
  --> this : hop (fun v g => 2 * fro A (Pre.f F v g * G.B.f g)) u + hop (fun v g => -1 * wn (fun x => 1 / G.w' j x) (Pre.f F v g)) u ≤ theta u * ∑ n ∈ range G.N, k n * G.μ n
  rw [← mul_hop, ← mul_hop, ← e, fro_comm, fro_sum] at this
  --> this : 2 * ∑ z ∈ range 4, fro Y (G.p j (ix (G.cell u) z) • (bk z) Y) + -1 * hop (fun v g => …) u ≤ …
  simp only [fro_smul, fro_bk, two_mul, neg_one_mul] at this
  --> this : ∑ x ∈ range 4, G.p j (ix (G.cell u) x) * ‖(bk x) Y‖ ^ 2 + ∑ x ∈ range 4, G.p j (ix (G.cell u) x) * ‖(bk x) Y‖ ^ 2 + -… ≤ …
  refine le_of_add_le_add_left (add_neg_le_iff_le_add.1 (this.trans ?_))
  --> ⊢ theta u * ∑ n ∈ range G.N, k n * G.μ n ≤ ∑ x ∈ range 4, G.p j (ix (G.cell u) x) * ‖(bk x) Y‖ ^ 2
  simp only [k, wn, sum_mul]
  --> ⊢ theta u * ∑ x ∈ range G.N, ∑ i ∈ range 4, G.right j x (ix (G.cell u) i) / G.τ' j (4 * G.cell u + i / 2 % 2) ^ (i % 2) * G.p j (ix (G.cell u) i) ^ 2 * ‖(bk i) Y‖ ^ 2 * G.μ x ≤ …
  rw [sum_comm, mul_sum]
  --> ⊢ ∑ i ∈ range 4, theta u * ∑ x ∈ range G.N, … ≤ …
  refine sum_le_sum fun z _ => (le_total _ 0).elim (fun l => (mul_nonpos_of_nonneg_of_nonpos (theta_pos u).le l).trans (by positivity)) fun l =>
    le_trans ((mul_le_mul_of_nonneg_right (G.le_P u) l).trans_eq ?_) (have := G.lt_M (ix_eq (G.cell u) z).1.symm
      mul_le_of_le_one_left (by positivity) (div_le_one_of_le₀ (G.ok j (ix (G.cell u) z)).right.get (by positivity)))
  --> z : ℕ;  x✝ : z ∈ range 4
  --> l : 0 ≤ ∑ x ∈ range G.N, G.right j x (ix (G.cell u) z) / G.τ' j (4 * G.cell u + z / 2 % 2) ^ (z % 2) * G.p j (ix (G.cell u) z) ^ 2 * ‖(bk z) Y‖ ^ 2 * G.μ x
  --> ⊢ G.P (G.cell u) * ∑ x ∈ range G.N, G.right j x (ix (G.cell u) z) / G.τ' j (4 * G.cell u + z / 2 % 2) ^ (z % 2) * G.p j (ix (G.cell u) z) ^ 2 * ‖(bk z) Y‖ ^ 2 * G.μ x = (G.p j (ix (G.cell u) z) * G.P (ix (G.cell u) z / 4) * ∑ n ∈ range G.N, G.right j n (ix (G.cell u) z) * G.μ n) / G.τ' j (4 * (ix (G.cell u) z / 4) + ix (G.cell u) z / 2 % 2) ^ (ix (G.cell u) z % 2) * (G.p j (ix (G.cell u) z) * ‖(bk z) Y‖ ^ 2)
  simp only [ix_eq, mul_sum, sum_div, sum_mul]
  --> ⊢ ∑ i ∈ range G.N, G.P (G.cell u) * (G.right j i (ix (G.cell u) z) / … * G.p j (ix (G.cell u) z) ^ 2 * ‖(bk z) Y‖ ^ 2 * G.μ i) = ∑ i ∈ range G.N, G.p j (ix (G.cell u) z) * G.P (G.cell u) * (G.right j i (ix (G.cell u) z) * G.μ i) / G.τ' j (4 * G.cell u + z / 2 % 2) ^ (z % 2) * …
  exact sum_congr rfl fun _ _ => by ring

theorem mix (hj : 3 < j ∧ j < 6) (h : hn (G.w j) X + G.q j G.M * c ^ 2 ≤ ν ^ 2 * hn (1 / G.w' j ·) F) :
    ‖rH (scale G.lam⁻¹) (F + X)‖ ≤ G.C j * ‖lH (scale G.lam) F‖ := by
  refine le_of_sq_le_sq (le_of_add_le_add_right (le_trans ?_ (add_le_add_right (le_of_add_le_of_nonneg_left h (by positivity)) _)))
    (mul_nonneg (G.ok j 0).sums.get.1 (norm_nonneg _))
  --> ⊢ ‖(rH (scale G.lam⁻¹)) (F + X)‖ ^ 2 + ν ^ 2 * hn (fun x => 1 / G.w' j x) F ≤ (G.C j * ‖(lH (scale G.lam)) F‖) ^ 2 + hn (G.w j) X
  rw [mul_pow, norm_lH, norm_hn (F := F + X) fun v g => .trans (by rw [scale_one, one_mul]; rfl) (wn_scale (w := 1) (w' := G.lam⁻¹) _), mul_hn, mul_hn]
  --> ⊢ hn (fun z => (1 (z / 2 % 2) * G.lam⁻¹ (z % 2)) ^ 2) (F + X) + hn (fun x => ν ^ 2 * (1 / G.w' j x)) F ≤ hn (fun x => G.C j ^ 2 * G.lam (x / 2 % 2) ^ 2) F + hn (G.w j) X
  simp only [hn, tot_add, bm_hn]
  --> ⊢ (tot fun v g => wn … (Pre.f (F + X) v g) + wn (fun x => ν ^ 2 * (1 / G.w' j x)) (Pre.f F v g)) ≤ tot fun v g => wn … (Pre.f F v g) + wn (G.w j) (Pre.f X v g)
  refine tot_le_tot ((bm_hn ..).add (bm_hn ..)) ((bm_hn ..).add (bm_hn ..)) fun v g => ?_
  --> v g : ℝ
  --> ⊢ wn (fun z => (1 (z / 2 % 2) * G.lam⁻¹ (z % 2)) ^ 2) (Pre.f (F + X) v g) + wn (fun x => ν ^ 2 * (1 / G.w' j x)) (Pre.f F v g) ≤ wn (fun x => G.C j ^ 2 * G.lam (x / 2 % 2) ^ 2) (Pre.f F v g) + wn (G.w j) (Pre.f X v g)
  simp only [wn, ← sum_add_distrib, Pi.one_apply, one_mul, Pi.inv_apply]
  --> ⊢ ∑ x ∈ range 4, ((G.lam (x % 2))⁻¹ ^ 2 * ‖(bk x) (Pre.f (F + X) v g)‖ ^ 2 + ν ^ 2 * (1 / G.w' j x) * ‖(bk x) (Pre.f F v g)‖ ^ 2) ≤ ∑ x ∈ range 4, (G.C j ^ 2 * G.lam (x / 2 % 2) ^ 2 * ‖(bk x) (Pre.f F v g)‖ ^ 2 + G.w j x * ‖(bk x) (Pre.f X v g)‖ ^ 2)
  refine sum_le_sum fun z hz => ?_
  --> z : ℕ;  hz : z ∈ range 4
  --> ⊢ (G.lam (z % 2))⁻¹ ^ 2 * ‖(bk z) (Pre.f (F + X) v g)‖ ^ 2 + ν ^ 2 * (1 / G.w' j z) * ‖(bk z) (Pre.f F v g)‖ ^ 2 ≤ G.C j ^ 2 * G.lam (z / 2 % 2) ^ 2 * ‖(bk z) (Pre.f F v g)‖ ^ 2 + G.w j z * ‖(bk z) (Pre.f X v g)‖ ^ 2
  rw [mem_range] at hz
  --> hz : z < 4
  obtain ⟨p, q⟩ := (G.ok j z (by have := G.lt 0; rw [M]; omega)).mix.get
  --> p : 0 < G.room j z;  q : G.room j z + G.w j z ≤ G.room j z * G.w j z * G.lam (z % 2) ^ 2
  have l := pow_pos (G.lam_pos (z % 2)) 2
  --> l : 0 < G.lam (z % 2) ^ 2
  have := sq_add_le (bk z (F.f v g)) (bk z (X.f v g)) (mul_pos l p) (mul_pos l (G.v_pos 14 j z)) (by linear_combination G.lam (z % 2) ^ 2 * q)
  --> this : ‖(bk z) (Pre.f F v g) + (bk z) (Pre.f X v g)‖ ^ 2 ≤ G.lam (z % 2) ^ 2 * G.room j z * ‖(bk z) (Pre.f F v g)‖ ^ 2 + G.lam (z % 2) ^ 2 * G.v 14 j z * ‖(bk z) (Pre.f X v g)‖ ^ 2
  rw [mul_assoc, mul_assoc, ← mul_add, ← inv_mul_le_iff₀ l, room, ← LinearMap.map_add, show F.f v g + X.f v g = (F + X).f v g from rfl] at this
  --> this : (G.lam (z % 2) ^ 2)⁻¹ * ‖(bk z) (Pre.f (F + X) v g)‖ ^ 2 ≤ (G.C j ^ 2 * G.lam (z / 2 % 2) ^ 2 - ν ^ 2 * (1 / G.w' j z)) * ‖(bk z) (Pre.f F v g)‖ ^ 2 + G.v 14 j z * ‖(bk z) (Pre.f X v g)‖ ^ 2
  linear_combination this

theorem source (hj : j < 4) (h : tV D = D) : G.ip G.M (G.p j) (G.Q D) ≤ ‖lV (scale (G.lam ^ 2)) D‖ ^ 2 := by
  refine (G.hasInt_Q (G.p j) D).mono (hasInt_norm _) fun u => le_trans (wn_symm (w' := fun a => (G.lam a ^ 2) ^ 2) (D.f u)
    (by rw [← tV_f, h]) fun z _ => ?_) (by rw [show (lV _ D).f u = _ * D.f u from rfl]; /-> u : ℝ  ⊢ wn (fun z => (G.lam (z / 2 % 2) ^ 2) ^ 2) (Pre.f D u) ≤ ‖scale (G.lam ^ 2) * Pre.f D u‖ ^ 2 -/ simp only [norm_scale, Pi.pow_apply, le_refl])
  --> u : ℝ;  z : ℕ;  x✝ : z < 4
  --> ⊢ 2 * G.p j (ix (G.cell u) z) ≤ (G.lam (z / 2 % 2) ^ 2) ^ 2 + (G.lam (z % 2) ^ 2) ^ 2
  have := G.lt_M (ix_eq (G.cell u) z).1.symm
  --> this : ix (G.cell u) z < G.M
  simpa only [ix_eq, ← pow_mul] using (G.ok j (ix (G.cell u) z)).source.get.1

theorem target (d0 : 0 ≤ d) (hj : j < 3) (h : G.ip G.M (G.q j) (G.Q x) ≤ d ^ 2) : ‖x‖ ≤ G.C j * d := by
  refine le_of_sq_le_sq ?_ (mul_nonneg (G.ok j 0).sums.get.1 d0)
  --> ⊢ ‖x‖ ^ 2 ≤ (G.C j * d) ^ 2
  grw [mul_pow, ← h, ← mul_ip, G.norm_Q]
  --> ⊢ G.ip G.M 1 (G.Q x) ≤ G.ip G.M (fun x => G.C j ^ 2 * G.q j x) (G.Q x)
  exact ip_le fun J _ => mul_le_mul_of_nonneg_right (G.ok j J).target.get (G.Q_nonneg x J)

theorem Cy_nonneg : 0 ≤ G.k.Cy := have := G.lt 0; le_trans (by positivity) (G.ok 0 0).cell.get.1.1

theorem quad_le (A W : Sq χ) (a b : ℕ) (h : ‖W‖ ≤ c) : |fro (proj a * A) (W * (proj b * A))| ≤ ‖proj a * A‖ * (c * ‖proj b * A‖) := by
  grw [← h, ← norm_mul_le]
  --> ⊢ |fro (proj a * A) (W * (proj b * A))| ≤ ‖proj a * A‖ * ‖W * (proj b * A)‖
  exact abs_le'.2 ⟨trace_le .., by simpa only [mul_neg, trace_neg, norm_neg] using! trace_le (proj a * A) (-(W * (proj b * A)))⟩

namespace Core

variable [NeZero χ] {G}

theorem schur (j : ℕ) (h : G.Core (j / 4) σ) (hj : j < 7) (ht : |t| ≤ ν) (e : G.defl (j / 4) σ t (D + Y) = Y) (hc : |c| ≤ ν) :
    G.ip G.M (G.q j) (G.Q (bit 122 j • D + (Y + (c * (bit 38 j * G.ℓ D + bit 41 j * G.ℓ Y)) • σ))) +
      G.q j G.M * (bit 122 j * G.ℓ D + G.ℓ Y) ^ 2 ≤ G.ip G.M (G.p j) (G.Q D) := by
  obtain ⟨-, la, yh, m⟩ := (G.ok j 0).sums.get
  --> la : G.ip G.M G.l (G.a j) ≤ G.a j G.M;  yh : G.ip (G.M + 1) (G.y j) (G.h (j / 4)) ≤ G.φ j
  --> m : bit 38 j * G.a j G.M + bit 41 j * G.A j G.M ≤ G.m j
  choose Kx aA qy Kz yz pa using fun I l => (G.all I l j hj).schur
  --> Kx : ∀ I < G.M + 1, G.ip (G.M + 1) (G.K (j / 4) I) (G.x j) ≤ G.A j I
  --> aA : ∀ I < G.M + 1, G.a j I + G.A j I ≤ G.x j I
  --> qy : ∀ I < G.M + 1, G.q j I * (bit 122 j * G.a j I + G.A j I + G.h (j / 4) I * G.m j) ≤ G.y j I
  --> Kz : ∀ I < G.M + 1, G.ip (G.M + 1) (fun x => G.K (j / 4) x I) (G.z j) ≤ G.f j I
  --> yz : ∀ I < G.M + 1, (G.y j I + G.f j I + if I < G.M then 0 else bit 41 j * G.φ j) ≤ G.z j I
  --> pa : ∀ I < G.M + 1, (bit 122 j * G.y j I + G.f j I + if I < G.M then G.p j G.M * G.a j G.M * G.l I else bit 38 j * G.φ j) ≤ G.p j I * G.a j I
  have top := G.M.lt_succ_self
  --> top : G.M < G.M.succ
  have q (J) (l : J < G.M) := Real.le_sqrt_of_sq_le (G.av_sq l D)
  --> q : ∀ J < G.M, G.av D J ≤ √(G.Q D J)
  have cs (J) : CS (G.a j J) √(G.Q D J) (G.Q D J / G.a j J) := cs_sq ((Real.sq_sqrt (G.Q_nonneg D J)).trans_le (mul_div_cancel₀ _ (G.v_pos 6 j J).ne').ge)
  obtain ⟨d, ξ, c₁, le, eq, star⟩ : ∃ d ξ : ℕ → ℝ, (∀ J < G.M + 1, CS (G.a j J) (d J) (ξ J)) ∧ (∀ J < G.M + 1, G.mass D J ≤ d J) ∧
      (∀ J < G.M, d J = √(G.Q D J) ∧ ξ J = G.Q D J / G.a j J) ∧ G.ip G.M G.l ξ = ξ G.M := by
    let f (x : ℕ → ℝ) J := if J < G.M then x J else G.ip G.M G.l x
    refine ⟨f fun J => √(G.Q D J), f fun J => G.Q D J / G.a j J, Nat.forall_lt_succ_right.2 ?_, G.mass_le ?_ ?_, ?_, ?_⟩ <;>
      simp +contextual only [f, lt_irrefl, if_true, if_false, cs, q, implies_true, true_and]
    --> ⊢ CS (G.a j G.M) (G.ip G.M G.l fun J => √(G.Q D J)) (G.ip G.M G.l fun J => G.Q D J / G.a j J)
    exacts [(G.cs_sum fun J _ => (cs J).mul (v_nonneg ..)).mono la le_rfl, G.abs_ℓ q, ip_congr fun _ l => congrArg _ (if_pos l)]
  let K (x y : ℕ → ℝ) I := G.ip (G.M + 1) (G.K (j / 4) I) fun J => x J + y J
  let ω J := G.mass Y J ^ 2 / G.A j J
  obtain ⟨w, Ω, b, c₂, eΩ⟩ : ∃ w Ω : ℕ → ℝ, G.Below Y w ∧ (∀ I < G.M + 1, CS (G.A j I) (w I) (Ω I)) ∧ Ω = K ξ ω := by
    refine ⟨K d (G.mass Y), K ξ ω, (e ▸ h.step ht (D + Y) :).mono fun _ _ => ip_mono fun J l => G.mass_add.trans (add_le_add_left (le J l) _),
      fun I l => CS.mono (G.cs_sum fun J l => .mul ?_ (G.K_nonneg _ I J)) (Kx I l) le_rfl, rfl⟩
    --> I : ℕ;  l✝ : I < G.M + 1;  J : ℕ;  l : J < G.M + 1  ⊢ CS (G.x j J) (d J + G.mass Y J) (ξ J + ω J)
    exact (cs_add (c₁ J l) (cs_sq (mul_div_cancel₀ (G.mass Y J ^ 2) (G.v_pos 7 j J).ne').ge)).mono (aA J l) le_rfl
  have dual : G.ip (G.M + 1) (G.z j) Ω ≤ G.ip (G.M + 1) (G.f j) fun J => ξ J + Ω J := by
    nth_rw 1 [eΩ, ip_swap]
    --> ⊢ (G.ip (G.M + 1) (fun J => G.ip (G.M + 1) (fun x => G.K (j / 4) x J) (G.z j)) fun J => ξ J + ω J) ≤ …
    exact ip_le fun J l => mul_le_mul (Kz J l) (add_le_add_right ((div_le_iff₀' (G.v_pos 7 j J)).2
      ((pow_le_pow_left₀ (G.mass_nonneg Y J) (b.mass J l) 2).trans (c₂ J l).sq)) _) (add_nonneg (c₁ J l).right (by positivity)) (v_nonneg ..)
  clear eΩ K ω cs q Kx aA Kz la e
  have c₃ := (cs_add ((c₁ _ top).mul (bit_nonneg 38 j)) ((c₂ _ top).mul (bit_nonneg 41 j))).mono m le_rfl
  --> c₃ : CS (G.m j) (bit 38 j * d G.M + bit 41 j * w G.M) (bit 38 j * ξ G.M + bit 41 j * Ω G.M)
  have c₄ I l := cs_add (cs_add ((c₁ I l).mul (bit_nonneg 122 j)) (c₂ I l)) (c₃.mul (G.v_nonneg 5 (j / 4) I))
  --> c₄ : ∀ I < G.M + 1, CS (bit 122 j * G.a j I + G.A j I + G.v 5 (j / 4) I * G.m j) (bit 122 j * d I + w I + G.v 5 (j / 4) I * (bit 38 j * d G.M + bit 41 j * w G.M)) (bit 122 j * ξ I + Ω I + G.v 5 (j / 4) I * (bit 38 j * ξ G.M + bit 41 j * Ω G.M))
  have i₁ := G.ip_le fun I l => (mul_le_mul_of_nonneg_left (c₄ I l).sq (G.v_nonneg 13 j I)).trans
    ((mul_assoc ..).ge.trans (mul_le_mul_of_nonneg_right (qy I l) (c₄ I l).right))
  --> i₁ : (G.ip (G.M + 1) (G.v 13 j) fun I => (bit 122 j * d I + w I + G.v 5 (j / 4) I * (bit 38 j * d G.M + bit 41 j * w G.M)) ^ 2) ≤ G.ip (G.M + 1) (G.y j) fun I => bit 122 j * ξ I + Ω I + G.v 5 (j / 4) I * (bit 38 j * ξ G.M + bit 41 j * Ω G.M)
  have i₂ := G.ip_le fun I l => mul_le_mul_of_nonneg_right (yz I l) (c₂ I l).right
  --> i₂ : G.ip (G.M + 1) (fun I => G.y j I + G.f j I + if I < G.M then 0 else bit 41 j * G.φ j) Ω ≤ G.ip (G.M + 1) (G.z j) Ω
  have i₃ := G.ip_le fun I l => mul_le_mul_of_nonneg_right (pa I l) (c₁ I l).right
  --> i₃ : G.ip (G.M + 1) (fun I => bit 122 j * G.y j I + G.f j I + if I < G.M then G.p j G.M * G.a j G.M * G.l I else bit 38 j * G.φ j) ξ ≤ G.ip (G.M + 1) (fun I => G.p j I * G.a j I) ξ
  have n {x y : ℝ} (k) (h : |x| ≤ y) := norm_mul_le_of_le (α := ℝ) (abs_of_nonneg (bit_nonneg k j)).le h
  --> n : ∀ {x y : ℝ} (k : ℕ), |x| ≤ y → ‖bit k j * x‖ ≤ bit k j * y
  replace le := (if_neg G.M.lt_irrefl).ge.trans (le _ top)
  --> le : |G.ℓ D| ≤ d G.M
  refine (add_le_add (ip_mono fun J l => ?_) (mul_le_mul_of_nonneg_left (sq_le_sq.2 (le_sup_of_le_left ?_)) (v_nonneg ..))).trans
    (ip_succ.ge.trans (i₁.trans ?_))
  --> J : ℕ;  l : J < G.M
  --> ⊢ G.Q … J ≤ (bit 122 j * d J + w J + G.v 5 (j / 4) J * (bit 38 j * d G.M + bit 41 j * w G.M)) ^ 2
  · grw [(b.1.add (h.smul (norm_mul_le_of_le hc (norm_add_le_of_le (n 38 le) (n 41 b.2))))).zero.Q_add _ l, Q_smul,
      Real.sqrt_mul (sq_nonneg _), Real.sqrt_sq (bit_nonneg ..), (eq J l).1, add_assoc, mul_comm (G.v ..)]
  --> ⊢ |bit 122 j * G.ℓ D + G.ℓ Y| ≤ bit 122 j * d G.M + w G.M + G.v 5 (j / 4) G.M * (bit 38 j * d G.M + bit 41 j * w G.M)
  · exact le_add_of_le_of_nonneg (norm_add_le_of_le (n 122 le) b.2)
      (mul_nonneg (v_nonneg ..) ((norm_nonneg _).trans (norm_add_le_of_le (n 38 le) (n 41 b.2))))
  --> ⊢ (G.ip (G.M + 1) (G.y j) fun I => bit 122 j * ξ I + Ω I + G.v 5 (j / 4) I * (bit 38 j * ξ G.M + bit 41 j * Ω G.M)) ≤ G.ip G.M (G.p j) (G.Q D)
  have i₄ : G.ip G.M (fun I => G.p j I * G.a j I) ξ = G.ip G.M (G.p j) (G.Q D) := ip_congr fun J l => by rw [(eq J l).2]; /-> J : ℕ;  l : J < G.M  ⊢ G.p j J * G.a j J * (G.Q D J / G.a j J) = G.p j J * G.Q D J -/ field
  have := c₃.right
  --> this : 0 ≤ bit 38 j * ξ G.M + bit 41 j * Ω G.M
  simp only [ip_succ, ip_add, add_ip, mul_comm (G.v 5 ..), ip_mul, mul_ip, ite_ip, lt_irrefl, if_false, star] at i₂ i₃ dual yh ⊢
  --> i₂ : G.ip G.M (G.y j) Ω + G.ip G.M (G.f j) Ω + G.ip G.M (fun J => 0) Ω + (G.y j G.M + G.f j G.M + bit 41 j * G.φ j) * Ω G.M ≤ G.ip G.M (G.z j) Ω + G.z j G.M * Ω G.M
  --> i₃ : bit 122 j * G.ip G.M (G.y j) ξ + G.ip G.M (G.f j) ξ + G.p j G.M * G.a j G.M * ξ G.M + (bit 122 j * G.y j G.M + G.f j G.M + bit 38 j * G.φ j) * ξ G.M ≤ G.ip G.M (fun I => G.p j I * G.a j I) ξ + G.p j G.M * G.a j G.M * ξ G.M
  --> dual : G.ip G.M (G.z j) Ω + G.z j G.M * Ω G.M ≤ G.ip G.M (G.f j) ξ + G.ip G.M (G.f j) Ω + G.f j G.M * (ξ G.M + Ω G.M)
  --> yh : G.ip G.M (G.y j) (G.h (j / 4)) + G.y j G.M * G.h (j / 4) G.M ≤ G.φ j
  --> ⊢ bit 122 j * G.ip G.M (G.y j) ξ + G.ip G.M (G.y j) Ω + … * G.ip G.M (G.y j) (G.v 5 (j / 4)) + G.y j G.M * (bit 122 j * ξ G.M + Ω G.M + (bit 38 j * ξ G.M + bit 41 j * Ω G.M) * G.v 5 (j / 4) G.M) ≤ G.ip G.M (G.p j) (G.Q D)
  linear_combination i₂ + i₃ + i₄ + dual + (bit 38 j * ξ G.M + bit 41 j * Ω G.M) * yh - (ip_comm.trans ip_zero : G.ip G.M (fun _ => 0) Ω = 0)

theorem whole (j : ℕ) (h : G.Core 0 σ) (hj : j < 4) (e : G.defl 0 σ 1 (D + Y) = Y) (hd : G.ip G.M (G.p j) (G.Q D) ≤ a) (hc : |c| ≤ ν)
    (i : bit 122 j • D + (Y + (c * (bit 38 j * G.ℓ D + bit 41 j * G.ℓ Y)) • σ) = x) : G.ip G.M (G.q j) (G.Q x) ≤ a := by
  rw [← Nat.div_eq_of_lt hj] at h e
  --> h : G.Core (j / 4) σ;  e : (G.defl (j / 4) σ 1) (D + Y) = Y
  grw [← i, ← hd, ← h.schur j (by omega) one_le_ν e hc]
  --> ⊢ G.ip G.M (G.q j) (G.Q (bit 122 j • D + (Y + (c * (bit 38 j * G.ℓ D + bit 41 j * G.ℓ Y)) • σ))) ≤ G.ip G.M (G.q j) (G.Q (bit 122 j • D + (Y + (c * (bit 38 j * G.ℓ D + bit 41 j * G.ℓ Y)) • σ))) + G.q j G.M * (bit 122 j * G.ℓ D + G.ℓ Y) ^ 2
  exact le_add_of_nonneg_right (by positivity)

theorem value (h : G.Core 0 σ) (e : G.defl 0 σ 1 (D + Y) = Y) (d0 : 0 ≤ d) (hd : G.ip G.M (G.p 1) (G.Q D) ≤ d ^ 2) (l : G.lo ≤ a)
    (i : G.ℓ D + G.ℓ Y = a * c) : |c| ≤ G.k.Cl * d := by
  have := le_of_add_le_of_nonneg_right ((schur 1 h (by decide) one_le_ν e one_le_ν).trans hd) (by rw [ip]; /-> ⊢ 0 ≤ ∑ J ∈ range G.M, G.q 1 J * (G.γ J * G.Q (bit 122 1 • D + (Y + (1 * (bit 38 1 * G.ℓ D + bit 41 1 * G.ℓ Y)) • σ)) J) -/ positivity)
  --> this : G.q 1 G.M * (bit 122 1 * G.ℓ D + G.ℓ Y) ^ 2 ≤ d ^ 2
  rw [show bit 122 1 = 1 from Nat.cast_one, one_mul, i, mul_pow] at this
  --> this : G.q 1 G.M * (a ^ 2 * c ^ 2) ≤ d ^ 2
  grw [← l] at this
  --> this : G.q 1 G.M * (G.lo ^ 2 * c ^ 2) ≤ d ^ 2
  refine abs_le_of_sq_le_sq ?_ (mul_nonneg (nonneg_of_mul_nonneg_right (a := 1000) (G.ok 1 0).sums.get.1 (by positivity)) d0)
  --> ⊢ c ^ 2 ≤ (G.k.Cl * d) ^ 2
  linear_combination G.k.Cl ^ 2 * this + c ^ 2 * (G.ok 0 0).scale.get.2.2

theorem sup (h : G.Core 0 σ) (ht : |t| ≤ ν) (e : G.defl 0 σ t (D + Y) = Y) (d0 : 0 ≤ d) (hd : G.ip G.M (G.p 0) (G.Q D) ≤ d ^ 2) :
    G.Below Y (d * G.sup ·) := by
  have b := e ▸ h.step ht (D + Y)
  --> b : G.Below Y fun I => G.ip (G.M + 1) (G.K 0 I) (G.mass (D + Y))
  have key {c} (l : d ≤ c) (m : ∀ J < G.M + 1, G.mass Y J ≤ c * G.sup J) (I) (_ : I < G.M + 1) :
      G.ip (G.M + 1) (G.K 0 I) (G.mass (D + Y)) ≤ d * G.sup I + (c - d) * G.ip (G.M + 1) (G.K 0 I) G.sup := by
    let k J := G.K 0 I J + G.K 0 I G.M * G.l J
    have : CS (G.ip G.M (k · ^ 2) G.p') (G.ip G.M k (G.av D)) (G.ip G.M (G.p 0) (G.Q D)) := G.cs_sum fun J l =>
      cs_sq (by linear_combination k J ^ 2 * (G.av_sq l D + G.Q D J * (G.ok 0 J).source.get.2.2))
    replace := le_of_abs_le (this.abs_le le_rfl (Real.sqrt_le_iff.2 ⟨d0, hd⟩))
    --> this : G.ip G.M k (G.av D) ≤ √(G.ip G.M (fun x => k x ^ 2) G.p') * d
    simp only [k, add_ip, mul_ip] at this
    --> this : G.ip G.M (G.K 0 I) (G.av D) + G.K 0 I G.M * G.ip G.M G.l (G.av D) ≤ √(G.ip G.M (fun x => (G.K 0 I x + G.K 0 I G.M * G.l x) ^ 2) G.p') * d
    grw [ip_mono fun _ _ => G.mass_add, ip_add, ip_mono m, ip_mul, ip_mass, G.abs_ℓ fun _ _ => le_rfl]
    --> ⊢ G.ip G.M (G.K 0 I) (G.av D) + G.K 0 I G.M * G.ip G.M G.l (G.av D) + c * G.ip (G.M + 1) (G.K 0 I) G.sup ≤ …
    linear_combination this + d * (G.ok 0 I).sup.get.le
  obtain ⟨I, l, m⟩ := exists_max_image (range (G.M + 1)) (fun I => G.mass Y I / G.sup I) nonempty_range_add_one
  --> I : ℕ;  l : I ∈ range (G.M + 1)
  --> m : ∀ x' ∈ range (G.M + 1), G.mass Y x' / G.sup x' ≤ G.mass Y I / G.sup I
  have i := (div_mul_cancel₀ _ (G.v_pos 1 2 I).ne').trans_le (b.mass I (mem_range.1 l))
  --> i : G.mass Y I / G.v 1 2 I * G.v 1 2 I ≤ G.ip (G.M + 1) (G.K 0 I) (G.mass (D + Y))
  generalize G.mass Y I / G.sup I = c at *
  --> c : ℝ;  m : ∀ x' ∈ range (G.M + 1), G.mass Y x' / G.sup x' ≤ c
  --> i : c * G.v 1 2 I ≤ G.ip (G.M + 1) (G.K 0 I) (G.mass (D + Y))
  simp only [mem_range, div_le_iff₀ (G.v_pos 1 2 _)] at l m
  --> l : I < G.M + 1;  m : ∀ x' < G.M + 1, G.mass Y x' ≤ c * G.v 1 2 x'
  have : c ≤ d := le_of_not_gt fun k => lt_irrefl c <| by
    --> k : d < c  ⊢ c < c
    linear_combination i + key k.le m I l + mul_lt_mul_of_pos_left (lt_of_add_lt_of_nonneg_right (G.ok 0 I).sup.get (Real.sqrt_nonneg _)) (sub_pos.2 k)
  simpa only [sub_self, zero_mul, add_zero] using b.mono (key le_rfl fun J l => by grw [m J l, this])

theorem rim (h : G.Core 0 σ) (b : G.Below Y (d * G.sup ·)) (d0 : 0 ≤ d) (A u) (k z : ℕ) (l : z < 4) :
    fro A (bk z (hat u Y) * A) - d * k / 128 * fro A (bk z (hat u σ) * A) ≤ d * G.rim k (4 * G.cell u + z) * (‖proj (z / 2 % 2) * A‖ * ‖proj (z % 2) * A‖) := by
  have i := (ix_eq (G.cell u) z).1.symm
  --> i : G.cell u = ix (G.cell u) z / 4
  have p := le_of_abs_le (quad_le A _ (z / 2 % 2) (z % 2) (b.1.le i))
  --> p : fro (proj (z / 2 % 2) * A) ((bk (ix (G.cell u) z)) ((hat u) Y) * (proj (z % 2) * A)) ≤ ‖proj (z / 2 % 2) * A‖ * (d * G.sup (ix (G.cell u) z) * ‖proj (z % 2) * A‖)
  have q := neg_le_of_abs_le (quad_le A _ (z / 2 % 2) (z % 2) (h.2 _ u i))
  --> q : -(‖proj (z / 2 % 2) * A‖ * (G.s 0 (ix (G.cell u) z) * ‖proj (z % 2) * A‖)) ≤ fro (proj (z / 2 % 2) * A) (((bk (ix (G.cell u) z)) ((hat u) σ) - G.e (ix (G.cell u) z) • proj 0) * (proj (z % 2) * A))
  have e (a b W) : fro (proj a * A) (blk a b W * (proj b * A)) = fro A (blk a b W * A) := by
    simp only [blk_eq, mul_assoc, proj_proj, fro_left _ (proj a), proj_tp]
  simp only [bk, ix_eq, sub_mul, fro_sub, e, Matrix.smul_mul, fro_smul] at p q
  --> p : fro A ((blk (z / 2 % 2) (z % 2)) ((hat u) Y) * A) ≤ …
  --> q : … ≤ fro A ((blk (z / 2 % 2) (z % 2)) ((hat u) σ) * A) - G.e (ix (G.cell u) z) * fro (proj (z / 2 % 2) * A) (proj 0 * (proj (z % 2) * A))
  rw [ix, Nat.mod_eq_of_lt l] at p q
  --> p : … ≤ ‖proj (z / 2 % 2) * A‖ * (d * G.sup (4 * G.cell u + z) * ‖proj (z % 2) * A‖)
  --> q : -(‖proj (z / 2 % 2) * A‖ * (G.s 0 (4 * G.cell u + z) * ‖proj (z % 2) * A‖)) ≤ … - G.e (4 * G.cell u + z) * …
  rw [Net.rim]
  --> ⊢ … ≤ d * (G.sup (4 * G.cell u + z) + ↑k / 128 * (G.s 0 (4 * G.cell u + z) - G.e (4 * G.cell u + z))) * …
  obtain rfl | n := z.eq_zero_or_pos
  --> l : 0 < 4;  i : G.cell u = ix (G.cell u) 0 / 4
  --> p : fro A ((blk (0 / 2 % 2) (0 % 2)) ((hat u) Y) * A) ≤ ‖proj (0 / 2 % 2) * A‖ * (d * G.sup (4 * G.cell u + 0) * ‖proj (0 % 2) * A‖)
  --> q : -(‖proj (0 / 2 % 2) * A‖ * (G.s 0 (4 * G.cell u + 0) * ‖proj (0 % 2) * A‖)) ≤ fro A ((blk (0 / 2 % 2) (0 % 2)) ((hat u) σ) * A) - G.e (4 * G.cell u + 0) * fro (proj (0 / 2 % 2) * A) (proj 0 * (proj (0 % 2) * A))
  --> ⊢ fro A ((bk 0) ((hat u) Y) * A) - d * ↑k / 128 * fro A ((bk 0) ((hat u) σ) * A) ≤ d * (G.sup (4 * G.cell u + 0) + ↑k / 128 * (G.s 0 (4 * G.cell u + 0) - G.e (4 * G.cell u + 0))) * (‖proj (0 / 2 % 2) * A‖ * ‖proj (0 % 2) * A‖)
  · simp only [Nat.reduceDiv, Nat.reduceMod, proj_proj, fro_self, bk] at p q ⊢
    --> p : fro A ((blk 0 0) ((hat u) Y) * A) ≤ ‖proj 0 * A‖ * (d * G.sup (4 * G.cell u + 0) * ‖proj 0 * A‖)
    --> q : -(‖proj 0 * A‖ * (G.s 0 (4 * G.cell u + 0) * ‖proj 0 * A‖)) ≤ fro A ((blk 0 0) ((hat u) σ) * A) - G.e (4 * G.cell u + 0) * ‖proj 0 * A‖ ^ 2
    --> ⊢ fro A ((blk 0 0) ((hat u) Y) * A) - d * ↑k / 128 * fro A ((blk 0 0) ((hat u) σ) * A) ≤ … * (‖proj 0 * A‖ * ‖proj 0 * A‖)
    linear_combination p + d * k / 128 * q
  --> n : z > 0
  rw [show G.e (4 * G.cell u + z) = 0 by simp [v, Nat.mod_eq_of_lt l, n]] at q ⊢
  --> q : -(‖proj (z / 2 % 2) * A‖ * (G.s 0 (4 * G.cell u + z) * ‖proj (z % 2) * A‖)) ≤ fro A ((blk (z / 2 % 2) (z % 2)) ((hat u) σ) * A) - 0 * fro (proj (z / 2 % 2) * A) (proj 0 * (proj (z % 2) * A))
  --> ⊢ … ≤ d * (G.sup (4 * G.cell u + z) + ↑k / 128 * (G.s 0 (4 * G.cell u + z) - 0)) * …
  linear_combination p + d * k / 128 * q

/-- If `σ` is positive, then a multiple of it absorbs most of the first row and column. -/
theorem uniform (h : G.Core 0 σ) (b : G.Below Y (d * G.sup ·)) (d0 : 0 ≤ d) (p : ∀ A, 0 ≤ fro A (hat u σ * A)) (l : 96 * d ≤ c) (A) (e : Y - c • σ = x) :
    fro A (x.f u * A) ≤ G.k.Cy * d * fro A A := by
  have := G.lt u
  --> this : G.cell u < G.N
  obtain ⟨i, j, k⟩ := (G.ok 0 (G.cell u) (by rw [M]; omega)).cell.get.1
  --> i : G.P (G.cell u) * G.sup' (4 * G.cell u) ≤ G.k.Cy
  --> j : G.rim 381 (4 * G.cell u) < G.sup' (4 * G.cell u)
  --> k : (G.rim 192 (4 * G.cell u + 1) + G.rim 192 (4 * G.cell u + 2)) ^ 2 ≤ 4 * (G.sup' (4 * G.cell u) - G.rim 381 (4 * G.cell u)) * (G.sup' (4 * G.cell u) - G.rim 0 (4 * G.cell u + 3))
  rw [← sub_pos] at j
  --> j : 0 < G.sup' (4 * G.cell u) - G.rim 381 (4 * G.cell u)
  have cs := cs_sq (b := (G.rim 192 (4 * G.cell u + 1) + G.rim 192 (4 * G.cell u + 2)) / 2) (by linear_combination k / 4) j.le
    (nonneg_of_mul_nonneg_right ((sq_nonneg _).trans k) (by positivity)) ‖proj 0 * A‖ ‖proj 1 * A‖
  --> cs : 2 * (‖proj 0 * A‖ * ‖proj 1 * A‖ * ((G.rim 192 (4 * G.cell u + 1) + G.rim 192 (4 * G.cell u + 2)) / 2)) ≤ ‖proj 0 * A‖ * ‖proj 0 * A‖ * (G.sup' (4 * G.cell u) - G.rim 381 (4 * G.cell u)) + ‖proj 1 * A‖ * ‖proj 1 * A‖ * (G.sup' (4 * G.cell u) - G.rim 0 (4 * G.cell u + 3))
  have q (a b W) : fro (proj a * A) (W * (proj b * A)) = fro A (blk a b W * A) := by simp only [blk_eq, mul_assoc, fro_left A, proj_tp]
  have s (W) : fro A (W * A) = _ := congrArg (fro A <| · * A) (sum_bk W).symm
  --> s : ∀ (W : Mat χ), fro A (W * A) = fro A ((∑ z ∈ range 4, (bk z) W) * A)
  have n : fro A A = ‖proj 0 * A‖ ^ 2 + ‖proj 1 * A‖ ^ 2 := by
    simp only [← fro_self, fro_left _ (proj _), proj_tp, proj_proj]
    --> ⊢ fro A A = fro (proj 0 * A) A + fro (proj 1 * A) A
    rw [fro_comm (_ * A), fro_comm (_ * A), ← fro_add, ← add_mul, proj_add, one_mul]
  have P := p ((63 / 64 : ℝ) • (proj 0 * A) + proj 1 * A)
  --> P : 0 ≤ fro ((63 / 64) • (proj 0 * A) + proj 1 * A) ((hat u) σ * ((63 / 64) • (proj 0 * A) + proj 1 * A))
  simp only [mul_add, fro_add, Matrix.mul_smul, fro_smul, show ∀ X Y Z : Sq χ, fro (X + Y) Z = fro X Z + fro Y Z by simp [fro, add_mul], smul_fro, q] at P
  --> P : 0 ≤ 63 / 64 * (63 / 64 * fro A ((blk 0 0) ((hat u) σ) * A)) + 63 / 64 * fro A ((blk 0 1) ((hat u) σ) * A) + (63 / 64 * fro A ((blk 1 0) ((hat u) σ) * A) + fro A ((blk 1 1) ((hat u) σ) * A))
  have r := h.rim b d0 A u
  --> r : ∀ (k z : ℕ), z < 4 → fro A ((bk z) ((hat u) Y) * A) - d * ↑k / 128 * fro A ((bk z) ((hat u) σ) * A) ≤ d * G.rim k (4 * G.cell u + z) * (‖proj (z / 2 % 2) * A‖ * ‖proj (z % 2) * A‖)
  replace r := add_le_add (add_le_add (r 381 0 (by decide)) (r 192 1 (by decide))) (add_le_add (r 192 2 (by decide)) (r 0 3 (by decide)))
  simp only [bk, sum_range_succ, sum_range_zero, zero_add, add_zero, Nat.reduceDiv, Nat.reduceMod, add_mul, fro_add] at r s
  --> s : ∀ (W : Mat χ), fro A (W * A) = fro A ((blk 0 0) W * A) + fro A ((blk 0 1) W * A) + fro A ((blk 1 0) W * A) + fro A ((blk 1 1) W * A)
  have A0 := fro_nonneg A
  --> A0 : 0 ≤ fro A A
  grw [← i, ← G.le_P, f_eq, ← e, mul_assoc, mul_assoc]
  --> ⊢ fro A (theta u • (hat u) (Y - c • σ) * A) ≤ theta u * (G.sup' (4 * G.cell u) * (d * fro A A))
  simp only [LinearMap.map_sub, LinearMap.map_smul, Matrix.smul_mul, sub_mul, fro_smul, fro_sub]
  --> ⊢ theta u * (fro A ((hat u) Y * A) - c * fro A ((hat u) σ * A)) ≤ …
  refine mul_le_mul_of_nonneg_left ?_ (theta_pos u).le
  --> ⊢ fro A ((hat u) Y * A) - c * fro A ((hat u) σ * A) ≤ G.sup' (4 * G.cell u) * (d * fro A A)
  have := p A
  --> this : 0 ≤ fro A ((hat u) σ * A)
  linear_combination fro A (hat u σ * A) * l + r + d * (cs + 96 * (P - s (hat u σ)) - G.sup' (4 * G.cell u) * n) + s (hat u Y)

theorem half (j : ℕ) (h : G.Core 1 σ) (hj : 3 < j ∧ j < 7) (ht : |t| ≤ ν) (hD : cl G.B (t • F) = D) (e : G.defl 1 σ t (D + Y) = Y) (hc : |c| ≤ ν) :
    hn (G.w j) (ac G.B (D + Y + (c * bit 32 j * G.ℓ (D + Y)) • σ)) + G.q j G.M * G.ℓ (D + Y) ^ 2 ≤ ν ^ 2 * hn (1 / G.w' j ·) F := by
  obtain ⟨o, b⟩ := (by decide : ∀ j < 7, 3 < j → j / 4 = 1 ∧ 122 / 2 ^ j % 2 = 1 ∧ 38 / 2 ^ j = 32 / 2 ^ j ∧ 41 / 2 ^ j = 32 / 2 ^ j) j hj.2 hj.1
  --> o : j / 4 = 1;  b : 122 / 2 ^ j % 2 = 1 ∧ 38 / 2 ^ j = 32 / 2 ^ j ∧ 41 / 2 ^ j = 32 / 2 ^ j
  have := (add_le_add_left (G.hn_left (by omega)) _).trans ((schur j (o ▸ h) hj.2 ht (o ▸ e) hc).trans (hD ▸ G.hn_right hj))
  --> this : hn (G.w j) ((ac (G.L (j / 4))) (bit 122 j • D + (Y + (c * (bit 38 j * G.ℓ D + bit 41 j * G.ℓ Y)) • σ))) + G.q j G.M * (bit 122 j * G.ℓ D + G.ℓ Y) ^ 2 ≤ hn (fun x => 1 / G.w' j x) (t • F)
  simp only [o, bit, b, Nat.cast_one, one_smul, one_mul, ← mul_add, ← LinearMap.map_add, ← mul_assoc, ← add_assoc] at this
  --> this : hn (G.w j) ((ac (G.L 1)) (D + Y + (c * ↑(32 / 2 ^ j % 2) * G.ℓ (D + Y)) • σ)) + G.q j G.M * G.ℓ (D + Y) ^ 2 ≤ hn (fun x => 1 / G.w' j x) (t • F)
  refine this.trans ((tot_congr fun _ _ => (wn_smul _).trans (mul_wn _)).trans_le ((hn_mono fun _ _ => ?_).trans mul_hn.ge))
  --> x✝ : x✝¹ < 4  ⊢ t ^ 2 * (1 / G.w' j x✝¹) ≤ ν ^ 2 * (1 / G.w' j x✝¹)
  grw [← sq_abs, ht]

theorem last (h : G.Core 1 σ) (ht : |t| ≤ ν) (hD : cl G.B (t • F) = D) (e : G.defl 1 σ t (D + Y) = Y) (l : G.lo ≤ ν * a) (i : a * c = G.S * G.ℓ (D + Y)) :
    |c| ≤ G.k.Ca * ‖lH (scale G.lam) F‖ := by
  have := le_of_add_le_of_nonneg_right (h.half 6 (by decide) ht hD e ht) (MeasureTheory.integral_nonneg fun _ => hop_nonneg fun _ _ => G.wn_nonneg _)
  --> this : G.q 6 G.M * G.ℓ (D + Y) ^ 2 ≤ ν ^ 2 * hn (fun x => 1 / G.w' 6 x) F
  grw [mul_hn, hn_mono fun z l => (G.last l).1, ← mul_hn, ← norm_lH] at this
  --> this : G.q 6 G.M * G.ℓ (D + Y) ^ 2 ≤ G.m 6 * ‖(lH (scale G.lam)) F‖ ^ 2
  refine abs_le_of_sq_le_sq (le_of_mul_le_mul_left (a := G.m 6 * G.lo ^ 2) ?_ (by positivity)) (mul_nonneg (G.ok 0 0).one.get.2.2.2.2.2 (norm_nonneg _))
  --> ⊢ G.m 6 * G.lo ^ 2 * c ^ 2 ≤ G.m 6 * G.lo ^ 2 * (G.k.Ca * ‖(lH (scale G.lam)) F‖) ^ 2
  linear_combination G.m 6 * (c ^ 2 * pow_le_pow_left₀ (v_nonneg ..) l 2 + ν ^ 2 * congr($i ^ 2)) + G.ℓ (D + Y) ^ 2 * (G.ok 0 0).scale.get.2.1 +
    (G.lo * G.k.Ca) ^ 2 * this

theorem size (h : G.Core 1 σ) : ‖ac G.B σ‖ ^ 2 ≤ G.φ 6 := by
  grw [norm_hn (w := fun _ => 1) fun _ _ => wn_one _, hn_mono fun z l => (G.last l).2.1, ← mul_hn, show hn _ (ac G.B σ) ≤ _ from G.hn_left (j := 6) (by decide), ← (G.ok 6 0).sums.get.2.2.1,
    ip_succ, ← mul_ip]
  --> ⊢ G.ip G.M (fun x => G.m 6 * G.q 6 x) (G.Q σ) ≤ G.ip G.M (G.y 6) (G.h (6 / 4)) + G.y 6 G.M * G.h (6 / 4) G.M
  refine le_add_of_le_of_nonneg (ip_le fun J l => ?_) (by positivity)
  --> J : ℕ;  l : J < G.M  ⊢ G.m 6 * G.q 6 J * G.Q σ J ≤ G.y 6 J * G.h (6 / 4) J
  grw [← one_smul ℝ σ, (h.smul (c := 1) (by norm_num [ν])).Q l, ← (G.ok 6 J).schur.2.2.1, ← le_add_of_nonneg_left (by positivity)]
  --> ⊢ G.m 6 * G.q 6 J * (1 * G.h 1 J) ^ 2 ≤ G.q 6 J * (G.h (6 / 4) J * G.m 6) * G.h (6 / 4) J
  linear_combination

end Grid.Core

end W.Ctr
end

section -- W.Ctr.Main
/-! A grid gives everything in `Spec.State.Eigen`. -/

namespace W.Ctr.Grid
open Finset Matrix Spec Net
open scoped Matrix.Norms.Frobenius

attribute [local instance high] Matrix.instIsStablyFiniteRingOfCommSemiring -- The default route is through Hilbert's basis theorem.

variable {χ o : ℕ} (G : Grid χ) {σ ρ : V χ} {κ d : ℝ}

theorem scale_le (A : Sq χ) : fro A A ≤ fro (scale G.lam * A) (scale G.lam * A) ∧ fro (scale G.lam * A) (scale G.lam * A) ≤ 100 * fro A A := by
  rw [fro_self, fro_self, norm_scale, wn_one, mul_wn]
  --> ⊢ wn 1 A ≤ wn (fun z => G.lam (z / 2 % 2) ^ 2) A ∧ wn (fun z => G.lam (z / 2 % 2) ^ 2) A ≤ wn (fun x => 100 * 1 x) A
  exact ⟨wn_mono _ fun _ _ => one_le_pow₀ (G.lam_le _).1, wn_mono _ fun _ _ => (pow_le_pow_left₀ (G.lam_pos _).le (G.lam_le _).2 2).trans (by norm_num)⟩

theorem scale_inv : (scale G.lam * scale G.lam⁻¹ : Sq χ) = 1 := by
  simp only [scale, diagonal_mul_diagonal, Pi.inv_apply, mul_inv_cancel₀ (G.lam_pos _).ne', diagonal_one]

theorem size (e : G.dim = χ) (g) (hg : g > 0) (i j) : wg g * G.B.f g i j ^ 4 ≤ G.k.C' := by
  obtain ⟨u, rfl⟩ : ∃ u, u + 9 / 5 - -u = g := ⟨(g - 9 / 5) / 2, by ring⟩
  --> ⊢ wg (u + 9 / 5 - -u) * G.B.f (u + 9 / 5 - -u) i j ^ 4 ≤ G.k.C'
  have h := G.fits u (-u)
  --> h : G.Fits (if 0 < u + 9 / 5 - -u then G.B.f (u + 9 / 5 - -u) else 0) (G.cell u) (G.cell (-u))
  have := G.lt_M (ix_eq (G.cell (-u)) 0).1.symm
  --> this : ix (G.cell (-u)) 0 < G.M
  refine le_trans ?_ ((G.all _ (Nat.lt_succ_of_lt this) 0 (by decide)).pairs.get ⟨rfl, this⟩ _ (G.lt u)).2
  --> ⊢ … ≤ G.P (G.cell u) * G.P (ix (G.cell (-u)) 0 / 4) * ((G.R 0 (G.cell u) (ix (G.cell (-u)) 0 / 4) + G.R 1 (G.cell u) (ix (G.cell (-u)) 0 / 4) + G.R 2 (G.cell u) (ix (G.cell (-u)) 0 / 4) + G.R 3 (G.cell u) (ix (G.cell (-u)) 0 / 4)) * ↑G.dim) ^ 4
  grw [(ix_eq ..).1, ← G.le_P, ← G.le_P, show wg _ = theta u * theta (-u) from .trans (congrArg Real.exp (by ring)) (Real.exp_add ..)]
  --> ⊢ theta u * theta (-u) * G.B.f (u + 9 / 5 - -u) i j ^ 4 ≤ theta u * theta (-u) * ((G.R 0 (G.cell u) (G.cell (-u)) + G.R 1 (G.cell u) (G.cell (-u)) + G.R 2 (G.cell u) (G.cell (-u)) + G.R 3 (G.cell u) (G.cell (-u))) * ↑G.dim) ^ 4
  rw [if_pos hg] at h
  --> h : G.Fits (G.B.f (u + 9 / 5 - -u)) (G.cell u) (G.cell (-u))
  generalize G.B.f _ = B at *
  --> B : Mat χ;  h : G.Fits B (G.cell u) (G.cell (-u))  ⊢ theta u * theta (-u) * B i j ^ 4 ≤ …
  grw [← Even.pow_abs (by decide) (B i j), entry_le, ← sum_bk B, norm_sum_le_of_le _ (n := (G.R · (G.cell u) (G.cell (-u)) * χ)) fun z l => ?_]
  --> ⊢ theta u * theta (-u) * (∑ b ∈ range 4, G.R b (G.cell u) (G.cell (-u)) * ↑χ) ^ 4 ≤ …
  · four
    --> ⊢ theta u * theta (-u) * (G.R 0 (G.cell u) (G.cell (-u)) * ↑χ + G.R 1 (G.cell u) (G.cell (-u)) * ↑χ + G.R 2 (G.cell u) (G.cell (-u)) * ↑χ + G.R 3 (G.cell u) (G.cell (-u)) * ↑χ) ^ 4 ≤ …
    simp only [add_mul, e, le_refl]
  --> z : ℕ;  l : z ∈ range 4  ⊢ ‖(bk z) B‖ ≤ G.R z (G.cell u) (G.cell (-u)) * ↑χ
  have := (h z (Nat.lt_succ_of_lt (mem_range.1 l))).op (mem_range.1 l)
  --> this : Op ((blk (z / 2 % 2) (z % 2)) B) (G.R z (G.cell u) (G.cell (-u)))
  refine mul_one (bk z B) ▸ (this.2 1).trans (mul_le_mul_of_nonneg_left ((norm_eq _).trans_le ((Real.sqrt_le_left χ.cast_nonneg).2 ?_)) this.1)
  --> ⊢ (1 * 1ᵀ).trace ≤ ↑χ ^ 2
  simpa using Nat.cast_le (α := ℝ) |>.2 (Nat.le_self_pow two_ne_zero χ)

theorem ac_le (d0 : 0 ≤ d) (d1 : d ≤ G.k.d) (h : G.ip G.M (G.q 3) (G.Q ρ) ≤ d ^ 2) : letI F := ac G.B.tp ρ
    ‖F‖ ≤ G.k.Cb * d ∧ ∀ u, √(hop (fun v g => fro (F.f v g) (F.f v g)) u) ≤ G.k.Cb * G.k.d := by
  have : 0 ≤ G.k.Cb := (G.ok 3 0).sums.get.1
  have p : hn _ (ac G.B.tp ρ) ≤ _ := (G.hn_left (j := 3) (by decide)).trans h
  --> p : hn (G.w 3) ((ac G.B.tp) ρ) ≤ d ^ 2
  have q u := G.hop_sup (x := ρ) (u := u)
  --> q : ∀ (u : ℝ), hop (fun v g => wn (G.w 3) (Pre.f ((ac G.B.tp) ρ) v g)) u ≤ G.ip G.M (G.q 3) (G.Q ρ)
  generalize ac _ ρ = F at *
  --> F : H χ;  p : hn (G.w 3) F ≤ d ^ 2
  --> q : ∀ (u : ℝ), hop (fun v g => wn (G.w 3) (Pre.f F v g)) u ≤ G.ip G.M (G.q 3) (G.Q ρ)
  --> ⊢ ‖F‖ ≤ G.k.Cb * d ∧ ∀ (u : ℝ), √(hop (fun v g => fro (Pre.f F v g) (Pre.f F v g)) u) ≤ G.k.Cb * G.k.d
  have l z hz := (G.last (I := z) hz).2.2
  --> l : ∀ z < 4, 1 ≤ G.k.Cb ^ 2 * G.w 3 z
  refine ⟨le_of_sq_le_sq ?_ (mul_nonneg this d0), fun u => (Real.sqrt_le_left (mul_nonneg this (d0.trans d1))).2 ?_⟩
  --> ⊢ ‖F‖ ^ 2 ≤ (G.k.Cb * d) ^ 2
  · grw [mul_pow, ← p, mul_hn, norm_hn fun _ _ => wn_one _]
    --> ⊢ hn 1 F ≤ hn (fun x => G.k.Cb ^ 2 * G.w 3 x) F
    exact hn_mono l
  --> u : ℝ  ⊢ hop (fun v g => fro (Pre.f F v g) (Pre.f F v g)) u ≤ (G.k.Cb * G.k.d) ^ 2
  grw [mul_pow, ← d1, ← h, ← q u]
  --> ⊢ hop (fun v g => fro (Pre.f F v g) (Pre.f F v g)) u ≤ G.k.Cb ^ 2 * hop (fun v g => wn (G.w 3) (Pre.f F v g)) u
  simp only [mul_hop, mul_wn, fro_self, wn_one]
  --> ⊢ hop (fun v g => wn 1 (Pre.f F v g)) u ≤ hop (fun v g => wn (fun x => G.k.Cb ^ 2 * G.w 3 x) (Pre.f F v g)) u
  exact hop_mono (bm_hn ..) (bm_hn ..) fun _ _ => wn_mono _ l

variable [NeZero χ] {G}

theorem exists_pos (h : 0 < G.ℓ σ) : ∃ u, 0 < σ.f u 0 0 := by
  contrapose! h
  --> h : ∀ (u : ℝ), Pre.f σ u 0 0 ≤ 0  ⊢ G.ℓ σ ≤ 0
  refine (ip_mono fun J _ => MeasureTheory.integral_nonpos fun u => ?_).trans_eq ip_zero
  --> J : ℕ;  x✝ : J < G.M;  u : ℝ  ⊢ (bk J) ((hat u) σ) 0 0 ≤ 0 u
  rw [blk_apply, mul_right_comm]
  --> ⊢ ind (J / 2 % 2) ↑0 * ind (J % 2) ↑0 * (hat u) σ 0 0 ≤ 0 u
  exact mul_nonpos_of_nonneg_of_nonpos (mul_nonneg (ind_nonneg ..) (ind_nonneg ..)) (mul_nonpos_of_nonneg_of_nonpos (inv_pos.2 (theta_pos u)).le (h u))

theorem defl_rest (e : G.T o σ = G.ℓ σ • σ) (ρ) : G.defl o σ 1 (G.T o ρ - ρ + (G.ℓ ρ • σ - G.T o ρ)) = G.ℓ ρ • σ - G.T o ρ := by
  simp only [sub_add_sub_cancel', defl_eq, LinearMap.map_sub, LinearMap.map_smul, e]
  --> ⊢ G.ℓ ρ • 1 • (G.ℓ σ • σ + -G.ℓ σ • σ) - 1 • ((G.T o) ρ + -G.ℓ ρ • σ) = G.ℓ ρ • σ - (G.T o) ρ
  module

theorem Core.errors (h : G.Core 0 σ) (e : G.T 0 σ = G.ℓ σ • σ) (k : G.ℓ (G.T 0 ρ) = G.ℓ σ * κ) (sy : tV ρ = ρ)
    (hd : ‖lV (scale (G.lam ^ 2)) (G.T 0 ρ - ρ)‖ = d) (d1 : d ≤ G.k.d) (lo : G.lo ≤ G.ℓ ρ) (lo' : G.lo ≤ ν * κ) : letI D := G.T 0 ρ - ρ
    |G.ℓ σ - 1| ≤ G.k.Cl * d ∧ (‖κ • σ - ρ - D‖ ≤ 2 * G.k.Ct * d ∧ ‖G.ℓ σ • κ • σ - ρ - D‖ ≤ G.k.Ct * d) ∧ G.ip G.M (G.q 3) (G.Q (κ • σ - ρ)) ≤ d ^ 2 ∧
    ∀ u, (∀ A, 0 ≤ fro A (κ • σ.f u * A)) → ∀ A, fro A (((1 - G.k.ε) • κ • σ - ρ - D).f u * A) ≤ G.k.Cy * d * fro A A := by
  have d0 := (norm_nonneg _).trans_eq hd
  --> d0 : 0 ≤ d
  replace hd {j} (hj : j < 4) := (G.source hj (by rw [LinearMap.map_sub, T, LinearMap.comp_apply, tV_cl, sy]; rfl)).trans_eq (congrArg (· ^ 2) hd)
  --> hd : ∀ {j : ℕ}, j < 4 → G.ip G.M (G.p j) (G.Q ((G.T 0) ρ - ρ)) ≤ d ^ 2
  replace e := defl_rest e ρ
  --> e : (G.defl 0 σ 1) ((G.T 0) ρ - ρ + (G.ℓ ρ • σ - (G.T 0) ρ)) = G.ℓ ρ • σ - (G.T 0) ρ
  obtain ⟨p, l⟩ := near_one h.3
  --> p : 0 < G.ℓ σ;  l : |(G.ℓ σ)⁻¹| ≤ ν
  rw [← abs_neg] at l
  --> l : |(-(G.ℓ σ)⁻¹)| ≤ ν
  have key j hj {c x} := h.whole (D := G.T 0 ρ - ρ) (c := c) (x := x) j hj e (hd hj)
  --> key : ∀ j < 4, ∀ {c : ℝ} {x : V χ}, |c| ≤ ν → bit 122 j • ((G.T 0) ρ - ρ) + (G.ℓ ρ • σ - (G.T 0) ρ + (c * (bit 38 j * G.ℓ ((G.T 0) ρ - ρ) + bit 41 j * G.ℓ (G.ℓ ρ • σ - (G.T 0) ρ))) • σ) = x → G.ip G.M (G.q j) (G.Q x) ≤ d ^ 2
  have b := h.sup one_le_ν e d0 (hd four_pos)
  --> b : G.Below (G.ℓ ρ • σ - (G.T 0) ρ) fun x => d * G.sup x
  have κ0 := pos_of_mul_pos_right (lo'.trans_lt' (by positivity)) ν_pos.le
  --> κ0 : 0 < κ
  have i := (G.ok 0 0).one.get.2.2.2.1
  --> i : ν * (96 + ν * G.sup G.M) * G.k.d ≤ G.k.ε * G.lo
  grw [← d1] at i
  --> i : ν * (96 + ν * G.sup G.M) * d ≤ G.k.ε * G.lo
  have ε0 := nonneg_of_mul_nonneg_left (i.trans' (by positivity)) (G.v_pos 1 4 2)
  --> ε0 : 0 ≤ G.k.ε
  refine ⟨h.value e d0 (hd (by decide)) lo ?_, ⟨G.target d0 (by decide) (key 0 four_pos l ?_), G.target d0 (by decide) (key 2 (by decide) one_le_ν ?_)⟩,
    key 3 (by decide) l ?_, fun u P A => h.uniform (c := G.k.ε * κ - -(G.ℓ σ)⁻¹ * G.ℓ (G.ℓ ρ • σ - G.T 0 ρ)) b d0 (fun A => ?pos) (le_of_mul_le_mul_left ?le ν_pos) A ?_⟩
  case pos => simpa only [f_eq σ, Matrix.smul_mul, fro_smul, mul_nonneg_iff_of_pos_left κ0, mul_nonneg_iff_of_pos_left (theta_pos u)] using P A
  case le => linear_combination i + G.k.ε * lo' + ν * le_of_abs_le (norm_mul_le_of_le (α := ℝ) l b.2)
  --> ⊢ G.ℓ ((G.T 0) ρ - ρ) + G.ℓ (G.ℓ ρ • σ - (G.T 0) ρ) = G.ℓ ρ * (G.ℓ σ - 1)
  all_goals simp only [LinearMap.map_sub, LinearMap.map_smul, k, smul_eq_mul, bit, Nat.reducePow, Nat.reduceDiv, Nat.reduceMod]
  --> ⊢ G.ℓ σ * κ - G.ℓ ρ + (G.ℓ ρ * G.ℓ σ - G.ℓ σ * κ) = G.ℓ ρ * (G.ℓ σ - 1)
  · ring
  --> ⊢ ↑0 • ((G.T 0) ρ - ρ) + (G.ℓ ρ • σ - (G.T 0) ρ + (-(G.ℓ σ)⁻¹ * (↑0 * (G.ℓ σ * κ - G.ℓ ρ) + ↑1 * (G.ℓ ρ * G.ℓ σ - G.ℓ σ * κ))) • σ) = κ • σ - ρ - ((G.T 0) ρ - ρ)
  all_goals match_scalars <;> field

theorem Core.lift (h : G.Core 0 ρ) (l : G.ℓ σ = G.ℓ ρ) (e : G.T 1 σ = G.ℓ σ • σ) : G.Core 1 σ := by
  replace h := l ▸ h.3
  --> h : |G.ℓ σ - 1| ≤ 1 / 4000
  obtain ⟨p, l⟩ := near_one h
  --> p : 0 < G.ℓ σ;  l : |(G.ℓ σ)⁻¹| ≤ ν
  have := G.shape (x := (G.ℓ σ)⁻¹ • σ) (y := 0) (t := (G.ℓ σ)⁻¹) (c := 1) one_lt_two
  --> this : (G.ℓ σ)⁻¹ • σ = 0 + (G.ℓ σ)⁻¹ • (G.T 1) ((G.ℓ σ)⁻¹ • σ) → |(G.ℓ σ)⁻¹| ≤ ν → 0 < 1 → |G.ℓ ((G.ℓ σ)⁻¹ • σ)| ≤ 1 → G.big * ‖0‖ ≤ G.ε * 1 → G.Near ((G.T 1) ((G.ℓ σ)⁻¹ • σ)) (fun x => G.ℓ ((G.ℓ σ)⁻¹ • σ) * G.e x) fun x => 99 / 100 * 1 * G.s 1 x
  simp only [LinearMap.map_smul, e, inv_smul_smul₀ p.ne', smul_eq_mul, inv_mul_cancel₀ p.ne', one_mul, norm_zero, mul_zero, mul_one] at this
  --> this : (G.ℓ σ)⁻¹ • σ = 0 + (G.ℓ σ)⁻¹ • σ → |(G.ℓ σ)⁻¹| ≤ ν → 0 < 1 → |1| ≤ 1 → 0 ≤ G.ε → G.Near σ (fun x => G.e x) fun x => 99 / 100 * G.s 1 x
  exact ⟨one_lt_two, fun I u e => (this (zero_add _).symm l one_pos abs_one.le (v_nonneg ..) I u e).trans
    (mul_le_of_le_one_left (v_nonneg ..) (by norm_num)), h⟩

theorem eigen (G : Grid χ) {s : State χ} (hs : s.Valid) (hb : s.Bounds G.k) (eB : G.B = .rm s.S ⟨_, hs.M⟩) (eχ : G.dim = χ)
    (eΛ : s.Λ = diagonal (G.lam ·.1)) (comm : proj 0 * s.S = s.S * proj 0) (eS : s.S 0 0 = G.S) (eρ : s.ρ 0 0 0 = G.ρ) : ∃ a r, s.Eigen G.k a r := by
  replace eΛ : s.Λ = scale G.lam := by simp [eΛ, scale, lam]
  let M : St χ := ⟨_, hs.M⟩
  have eM : G.B.tp = M.lm s.S := eB ▸ St.ext fun g => (transpose_mul ..).trans (congrArg₂ _ hs.S (congrFun hs.symm g))
  have aB x : ac G.B x = ac M (lV s.S x) := eB ▸ (ac_lV ..).symm
  have inp (F : H χ) : s.inp (close F.f s.M) = (lV s.S (cl G.B F)).f := by rw [eB, ← rV_cl, ← sand_eq]; /-> ⊢ s.inp (close (Pre.f F) s.M) = Pre.f ((sand s.S) ((cl { f := s.M, site := ⋯ }) F)) -/ rfl
  have T0 x : lV s.S (cl G.B (ac M x)) = G.T 0 x := by rw [lV_cl, lH_ac, ← eM]; /-> ⊢ (cl G.B) ((ac G.B.tp) x) = (G.T 0) x -/ rfl
  have T1 x : G.T 1 x = cl G.B (ac M (lV s.S x)) := by rw [← aB]; /-> ⊢ (G.T 1) x = (cl G.B) ((ac G.B) x) -/ rfl
  have T (x : V χ) : s.T x.f = (G.T 0 x).f := by rw [← T0, ← inp, State.T, O, hs.symm]; /-> ⊢ s.inp (close (act s.M (Pre.f x)) s.M) = s.inp (close (Pre.f ((ac M) x)) s.M) -/ rfl
  have ℓS x : G.ℓ (lV s.S x) = G.S * G.ℓ x := G.mean_eq fun u => by
    --> x : V χ;  u : ℝ  ⊢ Pre.f ((lV s.S) x) u 0 0 = G.S * Pre.f x u 0 0
    have := congr(($(blk_corner (NeZero.pos χ) s.S) * x.f u) 0 0)
    --> this : ((blk 0 0) s.S * Pre.f x u) 0 0 = (s.S ⟨0, ⋯⟩ ⟨0, ⋯⟩ • proj 0 * Pre.f x u) 0 0
    rw [blk_eq, mul_assoc _ s.S, ← comm, proj_proj, mul_assoc, Matrix.smul_mul] at this
    --> this : (proj 0 * (s.S * Pre.f x u)) 0 0 = (s.S ⟨0, ⋯⟩ ⟨0, ⋯⟩ • (proj 0 * Pre.f x u)) 0 0
    simpa [proj, ind, eS] using! this
  obtain ⟨ρ, hρ⟩ : ∃ ρ : V χ, s.ρ = ρ.f := ⟨hs.ρ.v, rfl⟩
  have eD : s.D = (G.T 0 ρ - ρ).f := congrArg₂ (· - ·) ((congrArg s.T hρ).trans (T ρ)) hρ
  have e2 : lm s.Λ (lm s.Λ s.D) = (lV (scale (G.lam ^ 2)) (G.T 0 ρ - ρ)).f := funext fun u => by
    --> u : ℝ  ⊢ lm s.Λ (lm s.Λ s.D) u = Pre.f ((lV (scale (G.lam ^ 2))) ((G.T 0) ρ - ρ)) u
    rw [lm, lm, ← mul_assoc, eΛ, eD, scale, diagonal_mul_diagonal, sq]; /-> ⊢ (diagonal fun i => G.lam (min (↑i) 1) * G.lam (min (↑i) 1)) * Pre.f ((G.T 0) ρ - ρ) u = Pre.f ((lV (scale (G.lam * G.lam))) ((G.T 0) ρ - ρ)) u -/ rfl
  have le u : ‖s.D u‖ ^ 2 ≤ ‖lm s.Λ (lm s.Λ s.D) u‖ ^ 2 := by simp only [← fro_self, eΛ]; /-> ⊢ fro (s.D u) (s.D u) ≤ fro (lm (scale G.lam) (lm (scale G.lam) s.D) u) (lm (scale G.lam) (lm (scale G.lam) s.D) u) -/ exact (G.scale_le _).1.trans (G.scale_le _).1
  have hd : ‖lV _ _‖ = nrm s.ΛD := congrArg nrm e2.symm
  --> hd : ‖(lV (scale (G.lam ^ 2))) ((G.T 0) ρ - ρ)‖ = nrm s.ΛD
  have hu u A := (hb.D.sup u A).trans (mul_le_mul_of_nonneg_right (sub_le_self _ (mul_nonneg G.Cy_nonneg (Real.sqrt_nonneg _))) (fro_nonneg A))
  --> hu : ∀ (u : ℝ) (A : Mat χ), |fro A (s.D u * A)| ≤ G.k.y * fro A A
  rw [e2] at le
  --> le : ∀ (u : ℝ), ‖s.D u‖ ^ 2 ≤ ‖Pre.f ((lV (scale (G.lam ^ 2))) ((G.T 0) ρ - ρ)) u‖ ^ 2
  rw [eD] at le hu
  --> le : ∀ (u : ℝ), ‖Pre.f ((G.T 0) ρ - ρ) u‖ ^ 2 ≤ ‖Pre.f ((lV (scale (G.lam ^ 2))) ((G.T 0) ρ - ρ)) u‖ ^ 2
  --> hu : ∀ (u : ℝ) (A : Mat χ), |fro A (Pre.f ((G.T 0) ρ - ρ) u * A)| ≤ G.k.y * fro A A
  obtain ⟨σ, κ, h, e, k, lo, lo', hi⟩ := G.exists_eigen ((le_of_sq_le_sq ((hasInt_norm _).mono (hasInt_norm _) le) (norm_nonneg _)).trans (hd.trans_le hb.D.le))
    (by rw [← eρ, hρ]; /-> ⊢ |Pre.f ((G.T 0) ρ) 0 0 0 - Pre.f ρ 0 0 0| ≤ G.k.y -/ simpa only [fro_single, mul_single_apply_same, single_apply_same, mul_one] using! hu 0 (single 0 0 1))
  --> σ : V χ;  κ : ℝ;  h : G.Core 0 σ;  e : (G.T 0) σ = G.ℓ σ • σ;  k : G.ℓ ((G.T 0) ρ) = G.ℓ σ * κ
  --> lo : G.lo ≤ G.ℓ ρ;  lo' : G.lo ≤ ν * κ;  hi : κ ≤ ν * G.hi
  obtain ⟨near, z, Bz, sup⟩ := h.errors e k (Pre.ext (hρ ▸ hs.ρ_symm :)) hd hb.D.le lo lo'
  --> near : |G.ℓ σ - 1| ≤ G.k.Cl * nrm s.ΛD
  --> z : ‖κ • σ - ρ - ((G.T 0) ρ - ρ)‖ ≤ 2 * G.k.Ct * nrm s.ΛD ∧ ‖G.ℓ σ • κ • σ - ρ - ((G.T 0) ρ - ρ)‖ ≤ G.k.Ct * nrm s.ΛD
  --> Bz : G.ip G.M (G.q 3) (G.Q (κ • σ - ρ)) ≤ nrm s.ΛD ^ 2
  --> sup : ∀ (u : ℝ), (∀ (A : Mat χ), 0 ≤ fro A (κ • Pre.f σ u * A)) → ∀ (A : Mat χ), fro A (Pre.f ((1 - G.k.ε) • κ • σ - ρ - ((G.T 0) ρ - ρ)) u * A) ≤ G.k.Cy * nrm s.ΛD * fro A A
  clear le hd hu e2 eρ eS comm
  obtain ⟨p, l⟩ := near_one h.3
  --> p : 0 < G.ℓ σ;  l : |(G.ℓ σ)⁻¹| ≤ ν
  have P := (G.ok 0 0).scale.get.1
  --> P : (ν * G.hi) ^ 2 * G.φ 6 ≤ (G.S * G.k.P) ^ 2
  have S0 := left_ne_zero_of_mul (sq_pos_iff.1 (P.trans_lt' (by positivity)))
  --> S0 : G.S ≠ 0
  obtain ⟨κ, rfl⟩ := mul_right_surjective₀ S0 κ
  --> k : G.ℓ ((G.T 0) ρ) = G.ℓ σ * (fun g => g * G.S) κ;  lo' : G.lo ≤ ν * (fun g => g * G.S) κ
  --> hi : (fun g => g * G.S) κ ≤ ν * G.hi
  --> z : ‖(fun g => g * G.S) κ • σ - ρ - ((G.T 0) ρ - ρ)‖ ≤ 2 * G.k.Ct * nrm s.ΛD ∧ ‖G.ℓ σ • (fun g => g * G.S) κ • σ - ρ - ((G.T 0) ρ - ρ)‖ ≤ G.k.Ct * nrm s.ΛD
  --> Bz : G.ip G.M (G.q 3) (G.Q ((fun g => g * G.S) κ • σ - ρ)) ≤ nrm s.ΛD ^ 2
  --> sup : ∀ (u : ℝ), (∀ (A : Mat χ), 0 ≤ fro A ((fun g => g * G.S) κ • Pre.f σ u * A)) → ∀ (A : Mat χ), fro A (Pre.f ((1 - G.k.ε) • (fun g => g * G.S) κ • σ - ρ - ((G.T 0) ρ - ρ)) u * A) ≤ G.k.Cy * nrm s.ΛD * fro A A
  have κ0 := pos_of_mul_pos_right (lo'.trans_lt' (by positivity)) ν_pos.le
  --> κ0 : 0 < (fun g => g * G.S) κ
  obtain ⟨τ, eτ⟩ : ∃ τ, τ = G.S • (G.ℓ σ)⁻¹ • cl G.B (ac M σ) := exists_eq
  have Sτ : lV s.S τ = G.S • σ := by simp only [eτ, LinearMap.map_smul, T0, e, inv_smul_smul₀ p.ne']
  have ℓτ : G.ℓ τ = G.ℓ σ := mul_left_cancel₀ S0 (by rw [← ℓS, Sτ, LinearMap.map_smul, smul_eq_mul])
  replace eτ : G.T 1 τ = G.ℓ τ • τ := by rw [T1, Sτ, ℓτ, eτ, smul_comm, smul_inv_smul₀ p.ne']; /-> ⊢ (cl G.B) ((ac M) (G.S • σ)) = G.S • (cl G.B) ((ac M) σ) -/ simp only [LinearMap.map_smul]
  have h' := h.lift ℓτ eτ
  --> h' : G.Core 1 τ
  have ℓρ : G.ℓ (cl G.B (ac M ρ)) = G.ℓ σ * κ := mul_left_cancel₀ S0 (by rw [← ℓS, T0, k]; /-> ⊢ G.ℓ σ * (fun g => g * G.S) κ = G.S * (G.ℓ σ * κ) -/ ring)
  have hD : cl G.B ((1 : ℝ) • ac M (G.T 0 ρ - ρ)) = G.T 1 (cl G.B (ac M ρ)) - cl G.B (ac M ρ) := by simp only [T1, T0, one_smul, LinearMap.map_sub]
  have wn (F : H χ) : s.wnrm F.f = ‖lH (scale G.lam) F‖ := eΛ ▸ rfl
  have wD := (congrArg (s.wnrm <| act s.M ·) eD).trans (wn (ac M _))
  --> wD : s.wnrm (act s.M s.D) = ‖(lH (scale G.lam)) ((ac M) ((G.T 0) ρ - ρ))‖
  refine ⟨G.ℓ σ, ((κ * G.S) • σ).f, eΛ ▸ ⟨.of_mul_eq_one _ G.scale_inv, diagonal_transpose _, G.scale_le⟩, (eB ▸ G.size eχ :), Pre.env _,
    congrArg (fun x : V χ => ((κ * G.S) • x).f) (?_ : tV σ = σ), ?_, (exists_pos p).imp fun _ h => ⟨0, mul_pos κ0 h⟩, ?_, near, ?_, eD ▸ hρ ▸ z, eD ▸ hρ ▸ sup,
    hρ ▸ (eM ▸ G.ac_le (Real.sqrt_nonneg _) hb.D.le Bz :), fun x hx => ?_, fun F hF => ?_⟩
  --> ⊢ tV σ = σ
  · refine sub_eq_zero.1 (h.eq_zero l ?_)
    --> ⊢ (G.defl 0 σ (G.ℓ σ)⁻¹) (tV σ - σ) = tV σ - σ
    rw [defl_eq, inv_smul_eq_iff₀ p.ne', LinearMap.map_sub, LinearMap.map_sub, ← show tV (G.T 0 σ) = G.T 0 (tV σ) from tV_cl .., e, LinearMap.map_smul,
      show G.ℓ (tV σ) = 1 * G.ℓ σ from G.mean_eq fun _ => (one_mul _).symm]
    --> ⊢ G.ℓ σ • tV σ - G.ℓ σ • σ + -(1 * G.ℓ σ - G.ℓ σ) • σ = G.ℓ σ • (tV σ - σ)
    module
  --> ⊢ s.T (Pre.f ((κ * G.S) • σ)) = G.ℓ σ • Pre.f ((κ * G.S) • σ)
  · rw [T, LinearMap.map_smul, e, smul_comm]; /-> ⊢ Pre.f (G.ℓ σ • (κ * G.S) • σ) = G.ℓ σ • Pre.f ((κ * G.S) • σ) -/ rfl
  --> ⊢ nrm2 (act s.M (Pre.f ((κ * G.S) • σ))) ≤ G.k.P
  · refine le_of_sq_le_sq (a := ‖ac M ((κ * G.S) • σ)‖) (le_of_mul_le_mul_left ?_ (sq_pos_iff.2 S0)) (G.ok 0 0).one.get.2.2.2.2.1
    --> ⊢ G.S ^ 2 * ‖(ac M) ((κ * G.S) • σ)‖ ^ 2 ≤ G.S ^ 2 * G.k.P ^ 2
    grw [mul_smul, ← Sτ, LinearMap.map_smul, ← aB, norm_smul, mul_pow, h'.size, Real.norm_eq_abs, sq_abs]
    --> ⊢ G.S ^ 2 * (κ ^ 2 * G.φ 6) ≤ G.S ^ 2 * G.k.P ^ 2
    linear_combination P + G.φ 6 * pow_le_pow_left₀ κ0.le hi 2
  --> ⊢ nrm2 (act s.M (rm (Pre.f ((κ * G.S) • σ) - s.ρ) s.Λ⁻¹)) ≤ G.k.Ce * s.wnrm (act s.M s.D)
  · rw [wD, eΛ, inv_eq_right_inv G.scale_inv, hρ]
    --> ⊢ nrm2 (act s.M (rm (Pre.f ((κ * G.S) • σ) - Pre.f ρ) (scale G.lam⁻¹))) ≤ G.k.Ce * ‖(lH (scale G.lam)) ((ac M) ((G.T 0) ρ - ρ))‖
    refine le_of_eq_of_le (b := ‖ac M (rV _ ((κ * G.S) • σ - ρ))‖) rfl (le_of_eq_of_le ?_
      (G.mix (by decide) (h'.half 5 (by decide) one_le_ν hD (defl_rest eτ _) ((abs_neg _).trans_le l))))
    --> ⊢ ‖(ac M) ((rV (scale G.lam⁻¹)) ((κ * G.S) • σ - ρ))‖ = ‖(rH (scale G.lam⁻¹)) ((ac M) ((G.T 0) ρ - ρ) + (ac G.B) ((G.T 1) ((cl G.B) ((ac M) ρ)) - (cl G.B) ((ac M) ρ) + (G.ℓ ((cl G.B) ((ac M) ρ)) • τ - (G.T 1) ((cl G.B) ((ac M) ρ))) + (-(G.ℓ σ)⁻¹ * bit 32 5 * G.ℓ ((G.T 1) ((cl G.B) ((ac M) ρ)) - (cl G.B) ((ac M) ρ) + (G.ℓ ((cl G.B) ((ac M) ρ)) • τ - (G.T 1) ((cl G.B) ((ac M) ρ))))) • τ))‖
    rw [← rH_ac, aB, ← LinearMap.map_add, sub_add_sub_cancel']
    --> ⊢ ‖(rH (scale G.lam⁻¹)) ((ac M) ((κ * G.S) • σ - ρ))‖ = ‖(rH (scale G.lam⁻¹)) ((ac M) ((G.T 0) ρ - ρ + (lV s.S) (G.ℓ ((cl G.B) ((ac M) ρ)) • τ - (cl G.B) ((ac M) ρ) + (-(G.ℓ σ)⁻¹ * bit 32 5 * G.ℓ (G.ℓ ((cl G.B) ((ac M) ρ)) • τ - (cl G.B) ((ac M) ρ))) • τ)))‖
    refine congrArg (‖rH _ <| ac M ·‖) ?_
    --> ⊢ (κ * G.S) • σ - ρ = (G.T 0) ρ - ρ + …
    simp only [LinearMap.map_add, LinearMap.map_sub, LinearMap.map_smul, ℓρ, ℓτ, Sτ, T0, smul_eq_mul, show bit 32 5 = 1 from Nat.cast_one]
    --> ⊢ (κ * G.S) • σ - ρ = (G.T 0) ρ - ρ + ((G.ℓ σ * κ) • G.S • σ - (G.T 0) ρ + (-(G.ℓ σ)⁻¹ * 1 * (G.ℓ σ * κ * G.ℓ σ - G.ℓ σ * κ)) • G.S • σ)
    match_scalars <;> field
  --> x : Fn χ;  hx : Env x
  --> ⊢ ∃ c, ∀ (n : ℕ), nrm (((G.ℓ σ)⁻¹ • s.T)^[n] x - c • Pre.f ((κ * G.S) • σ)) ≤ G.k.C' * G.k.θ ^ n * nrm x
  · obtain ⟨c, i⟩ := h.decay e hx.v
    --> c : ℝ
    --> i : ∀ (n : ℕ), ‖(fun x => (G.ℓ σ)⁻¹ • (G.T 0) x)^[n] hx.v - c • σ‖ ≤ G.k.C' * G.k.θ ^ n * ‖hx.v‖
    refine ⟨c / (κ * G.S), fun n => le_of_eq_of_le (congrArg nrm (congrArg₂ (· - ·) (.symm ?_) ?_)) (i n)⟩
    --> n : ℕ  ⊢ ↑((fun x => (G.ℓ σ)⁻¹ • (G.T 0) x)^[n] hx.v) = ((G.ℓ σ)⁻¹ • s.T)^[n] x
    exacts [Function.Semiconj.iterate_right (f := Pre.f) (fun x => congrArg ((G.ℓ σ)⁻¹ • ·) (T x).symm) n hx.v,
      (smul_smul ..).trans (congrArg (· • σ.f) (div_mul_cancel₀ c κ0.ne'))]
  --> F : Fn2 χ;  hF : Env2 F
  --> ⊢ ∃ c x, Env x ∧ G.ℓ σ • x + c • Pre.f ((κ * G.S) • σ) = s.inp (close (F + act s.M x) s.M) ∧ |c| ≤ G.k.Ca * s.wnrm F ∧ (nrm2 fun u g => (F + act s.M x) u g * s.Λ⁻¹) ≤ G.k.C * s.wnrm F
  obtain ⟨F, rfl⟩ : ∃ X : H χ, X.f = F := ⟨⟨F, hF⟩, rfl⟩
  --> ⊢ ∃ c x, Env x ∧ … = s.inp (close (Pre.f F + act s.M x) s.M) ∧ |c| ≤ G.k.Ca * s.wnrm (Pre.f F) ∧ (nrm2 fun u g => (Pre.f F + act s.M x) u g * s.Λ⁻¹) ≤ G.k.C * s.wnrm (Pre.f F)
  obtain ⟨Y, i⟩ := h'.solve l (cl G.B ((G.ℓ σ)⁻¹ • F))
  --> Y : V χ;  i : (G.defl 1 τ (G.ℓ σ)⁻¹) ((cl G.B) ((G.ℓ σ)⁻¹ • F) + Y) = Y
  have C := G.mix (by decide) (h'.half 4 (by decide) l rfl i l)
  --> C : ‖(rH (scale G.lam⁻¹)) (F + (ac G.B) ((cl G.B) ((G.ℓ σ)⁻¹ • F) + Y + ((G.ℓ σ)⁻¹ * bit 32 4 * G.ℓ ((cl G.B) ((G.ℓ σ)⁻¹ • F) + Y)) • τ))‖ ≤ G.C 4 * ‖(lH (scale G.lam)) F‖
  have a c := h'.last (c := c) l rfl i lo'
  --> a : ∀ (c : ℝ), (fun g => g * G.S) κ * c = G.S * G.ℓ ((cl G.B) ((G.ℓ σ)⁻¹ • F) + Y) → |c| ≤ G.k.Ca * ‖(lH (scale G.lam)) F‖
  generalize hx : _ + Y = x at *
  --> x : V χ;  hx : (cl G.B) ((G.ℓ σ)⁻¹ • F) + Y = x;  i : (G.defl 1 τ (G.ℓ σ)⁻¹) x = Y
  --> C : ‖(rH (scale G.lam⁻¹)) (F + (ac G.B) (x + ((G.ℓ σ)⁻¹ * bit 32 4 * G.ℓ x) • τ))‖ ≤ G.C 4 * ‖(lH (scale G.lam)) F‖
  --> a : ∀ (c : ℝ), (fun g => g * G.S) κ * c = G.S * G.ℓ x → |c| ≤ G.k.Ca * ‖(lH (scale G.lam)) F‖
  rw [show bit 32 4 = 0 from Nat.cast_zero, mul_zero, zero_mul, zero_smul, add_zero, aB] at C
  --> C : ‖(rH (scale G.lam⁻¹)) (F + (ac M) ((lV s.S) x))‖ ≤ G.C 4 * ‖(lH (scale G.lam)) F‖
  rw [← i, defl_eq, LinearMap.map_smul, ← smul_add, inv_smul_eq_iff₀ p.ne', T1, ← add_assoc, ← LinearMap.map_add, neg_smul, add_neg_eq_iff_eq_add] at hx
  --> hx : (cl G.B) (F + (ac M) ((lV s.S) x)) = G.ℓ σ • x + G.ℓ x • τ
  rw [wn, eΛ, inv_eq_right_inv G.scale_inv]
  --> ⊢ ∃ c x, Env x ∧ … ∧ |c| ≤ G.k.Ca * ‖(lH (scale G.lam)) F‖ ∧ (nrm2 fun u g => (Pre.f F + act s.M x) u g * scale G.lam⁻¹) ≤ G.k.C * ‖(lH (scale G.lam)) F‖
  refine ⟨G.ℓ x / κ, _, (lV s.S x).env, .trans (congrArg Pre.f (?_ : G.ℓ σ • lV s.S x + (G.ℓ x / κ) • (κ * G.S) • σ = _)) (inp (F + ac M (lV s.S x))).symm, a _ ?_, C⟩
  --> ⊢ G.ℓ σ • (lV s.S) x + (G.ℓ x / κ) • (κ * G.S) • σ = (lV s.S) ((cl G.B) (F + (ac M) ((lV s.S) x)))
  all_goals have := left_ne_zero_of_mul κ0.ne'
  --> this : κ ≠ 0
  · rw [hx]
    --> ⊢ G.ℓ σ • (lV s.S) x + (G.ℓ x / κ) • (κ * G.S) • σ = (lV s.S) (G.ℓ σ • x + G.ℓ x • τ)
    simp only [LinearMap.map_add, LinearMap.map_smul, Sτ]
    --> ⊢ G.ℓ σ • (lV s.S) x + (G.ℓ x / κ) • (κ * G.S) • σ = G.ℓ σ • (lV s.S) x + G.ℓ x • G.S • σ
    match_scalars <;> field
  --> this : κ ≠ 0  ⊢ (fun g => g * G.S) κ * (G.ℓ x / κ) = G.S * G.ℓ x
  field

end W.Ctr.Grid
end

section -- W.Disc.Holo
/-! Entire functions. Assuming a continuous derivative saves the kernels from checking Goursat's and Cauchy's theorems. -/

namespace W.Disc
open intervalIntegral Complex

variable {Z Z₁ Z₂ : Type*} [NormedAddCommGroup Z] [NormedSpace ℂ Z] [NormedAddCommGroup Z₁] [NormedSpace ℂ Z₁] [NormedAddCommGroup Z₂] [NormedSpace ℂ Z₂]
  {f g : ℂ → Z} {φ φ' : ℂ → ℂ} {w : ℝ → ℂ} {V : ℝ → Z}

theorem hasDerivAt_conv [CompleteSpace Z] (c : Continuous φ') (d : ∀ z, HasDerivAt φ (φ' z) z) (hw : Continuous w) (hV : Continuous V) (a b z) :
    HasDerivAt (fun z => ∫ g in a..b, φ (w g + z) • V g) (∫ g in a..b, φ' (w g + z) • V g) z := by
  have k {φ : ℂ → ℂ} (c : Continuous φ) : Continuous fun p : ℂ × ℝ => φ (w p.2 + p.1) • V p.2 := by fun_prop
  have k' (z) := (k (continuous_iff_continuousAt.2 (d · |>.continuousAt))).comp' (.prodMk_right z)
  --> k' : ∀ (z : ℂ), Continuous fun x => φ (w (z, x).2 + (z, x).1) • V (z, x).2
  obtain ⟨K, hK⟩ := ((isCompact_closedBall z 1).prod (isCompact_uIcc (a := a) (b := b))).exists_bound_of_continuousOn (k c).continuousOn
  --> K : ℝ;  hK : ∀ x ∈ Metric.closedBall z 1 ×ˢ Set.uIcc a b, ‖φ' (w x.2 + x.1) • V x.2‖ ≤ K
  exact (hasDerivAt_integral_of_dominated_loc_of_deriv_le (F' := fun z g => φ' (w g + z) • V g)
    (Metric.closedBall_mem_nhds z one_pos) (.of_forall fun z => (k' z).aestronglyMeasurable) ((k' z).intervalIntegrable _ _)
    ((k c).comp' (.prodMk_right z)).aestronglyMeasurable (.of_forall fun g hg w hw => hK (w, g) ⟨hw, Set.uIoc_subset_uIcc hg⟩) intervalIntegrable_const
    (.of_forall fun g _ z _ => ((d _).comp_const_add (w g) z).smul_const (V g))).2

def Holo (f : ℂ → Z) : Prop := ∃ f' : ℂ → Z, Continuous f' ∧ ∀ z, HasDerivAt f (f' z) z

namespace Holo

theorem continuous : Holo f → Continuous f | ⟨_, _, d⟩ => continuous_iff_continuousAt.2 (d · |>.continuousAt)

theorem const (c : Z) : Holo fun _ => c := ⟨_, continuous_const, (hasDerivAt_const · c)⟩

theorem id : Holo fun z : ℂ => z := ⟨_, continuous_const, hasDerivAt_id⟩

theorem add : Holo f → Holo g → Holo fun z => f z + g z | ⟨_, c, d⟩, ⟨_, c', d'⟩ => ⟨_, c.add c', fun z => (d z).add (d' z)⟩

theorem comp (h : Holo φ) : Holo f → Holo fun z => f (φ z) | ⟨_, c, d⟩ => h.elim fun _ e => ⟨_, e.1.smul (c.comp h.continuous), fun z => (d _).scomp z (e.2 z)⟩

theorem map (T : Z →L[ℂ] Z₁) : Holo f → Holo fun z => T (f z) | ⟨_, c, d⟩ => ⟨_, T.continuous.comp c, fun z => T.hasFDerivAt.comp_hasDerivAt z (d z)⟩

theorem app {T : ℂ → Z →L[ℂ] Z₁} : Holo T → Holo f → Holo fun z => T z (f z)
  | h@⟨_, c, d⟩, h'@⟨_, c', d'⟩ => ⟨_, (c.clm_apply (continuous h')).add ((continuous h).clm_apply c'), fun z => (d z).clm_apply (d' z)⟩

theorem smul (h : Holo φ) : Holo f → Holo fun z => φ z • f z := (h.map (.toSpanSingleton ℂ (.id ℂ Z))).app

theorem mul : Holo φ → Holo φ' → Holo fun z => φ z * φ' z := smul

theorem exp (h : Holo φ) : Holo fun z => cexp (φ z) := h.comp ⟨_, continuous_exp, hasDerivAt_exp⟩

theorem gauss (k) (h : Holo φ) : Holo fun z => cexp (k * φ z ^ 2) := by simpa only [sq] using ((const k).mul (h.mul h)).exp

theorem sum {s : Finset ℕ} {f : ℕ → ℂ → Z} (h : ∀ i ∈ s, Holo (f i)) : Holo fun z => ∑ i ∈ s, f i z :=
  Finset.sum_fn s f ▸ s.sum_induction f _ (fun _ _ => add) (const 0) h

theorem conv [CompleteSpace Z] (hw : Continuous w) (hV : Continuous V) (a b) : Holo φ → Holo fun z => ∫ g in a..b, φ (w g + z) • V g
  | ⟨_, c, d⟩ => ⟨_, continuous_parametric_intervalIntegral_of_continuous' (by fun_prop) a b, hasDerivAt_conv c d hw hV a b⟩

theorem rect (h : Holo φ) (a b t : ℝ) :
    ((∫ s in 0..t, φ (b + s * I)) - ∫ s in 0..t, φ (a + s * I)) * I = (∫ x in a..b, φ (x + t * I)) - ∫ x in a..b, φ (x + (0 : ℝ) * I) := by
  have := h.continuous
  --> this : Continuous φ
  obtain ⟨φ', c, d⟩ := h
  --> φ' : ℂ → ℂ;  c : Continuous φ';  d : ∀ (z : ℂ), HasDerivAt φ (φ' z) z
  rw [← integral_sub, ← integral_mul_const]
  --> ⊢ ∫ (x : ℝ) in 0..t, (φ (↑b + ↑x * I) - φ (↑a + ↑x * I)) * I = …
  refine integral_eq_sub_of_hasDerivAt (f := fun t : ℝ => ∫ x in a..b, φ (x + t * I)) (fun s _ => ?_) ?_
  --> s : ℝ;  x✝ : s ∈ Set.uIcc 0 t
  --> ⊢ HasDerivAt (fun t => ∫ (x : ℝ) in a..b, φ (↑x + ↑t * I)) ((φ (↑b + ↑s * I) - φ (↑a + ↑s * I)) * I) s
  rw [← integral_eq_sub_of_hasDerivAt fun x _ => ((d _).comp_add_const (x : ℂ) (s * I)).comp_ofReal]
  --> ⊢ HasDerivAt (fun t => ∫ (x : ℝ) in a..b, φ (↑x + ↑t * I)) ((∫ (y : ℝ) in a..b, φ' (↑y + ↑s * I)) * I) s
  simpa using ((hasDerivAt_conv c d continuous_ofReal (continuous_const (y := (1 : ℂ))) a b _).comp (s : ℂ) (hasDerivAt_mul_const I)).comp_ofReal
  --> ⊢ IntervalIntegrable (fun x => φ' (↑x + ↑s * I)) MeasureTheory.volume a b
  all_goals exact Continuous.intervalIntegrable (by fun_prop) _ _

end W.Disc.Holo
end

section -- W.Disc.Trap
/-! The trapezoid rule for entire functions. -/

namespace W.Disc
open MeasureTheory Finset Real Filter Topology
open Complex (I)

noncomputable section

def G (k x : ℝ) : ℝ := exp (-k * x ^ 2)

theorem G_pos (k x : ℝ) : 0 < G k x := exp_pos _

theorem norm_G (k x : ℝ) : ‖G k x‖ = G k x := abs_exp _

theorem norm_G_le {k : ℝ} (hk : 0 ≤ k) (x : ℝ) : ‖G k x‖ ≤ 1 :=
  (norm_G k x).trans_le (exp_le_one_iff.2 (mul_nonpos_of_nonpos_of_nonneg (neg_nonpos.2 hk) (sq_nonneg x)))

@[fun_prop] theorem continuous_G (k : ℝ) : Continuous (G k) := by unfold G; /-> ⊢ Continuous fun x => rexp (-k * x ^ 2) -/ fun_prop

theorem integrable_G {k : ℝ} (hk : 0 < k) (c : ℝ) : Integrable fun u => G k (u - c) :=
  (integrable_exp_neg_mul_sq hk).comp_sub_right c

theorem G_mul {a k : ℝ} (h : a + k ≠ 0) (b c u : ℝ) :
    G a (u - b) * G k (u - c) = G (a * k / (a + k)) (b - c) * G (a + k) (u - (a * b + k * c) / (a + k)) := by
  simp only [G, ← exp_add]
  --> ⊢ rexp (-a * (u - b) ^ 2 + -k * (u - c) ^ 2) = rexp (-(a * k / (a + k)) * (b - c) ^ 2 + -(a + k) * (u - (a * b + k * c) / (a + k)) ^ 2)
  congr 1
  --> ⊢ -a * (u - b) ^ 2 + -k * (u - c) ^ 2 = -(a * k / (a + k)) * (b - c) ^ 2 + …
  field_simp
  --> ⊢ (-(a * (u - b) ^ 2) + -(k * (u - c) ^ 2)) * (a + k) = -(a * k * (b - c) ^ 2) + -(u * (a + k) - (a * b + k * c)) ^ 2
  ring

def node (h : ℝ) (H n : ℕ) : ℝ := (n - H) * h

variable {E E' : Type*} [NormedAddCommGroup E] [NormedAddCommGroup E'] {a h y η C C' U : ℝ}

theorem tail [CompleteSpace E] {f : ℤ → E} (H N : ℕ) (right : ∀ j : ℕ, ‖f ((j + N : ℕ) - H)‖ ≤ C * (1 / 2) ^ j)
    (left : ∀ j : ℕ, ‖f (-(j + 1) - H)‖ ≤ C' * (1 / 2) ^ j) : Summable f ∧ ‖∑' n, f n - ∑ n ∈ range N, f (n - H)‖ ≤ C * 2 + C' * 2 := by
  have s (C) := hasSum_geometric_two.mul_left C
  --> s : ∀ (C : ℝ), HasSum (fun i => C * (1 / 2) ^ i) (C * 2)
  have := (Equiv.subRight (H : ℤ)).hasSum_iff.1 <| HasSum.of_nat_of_neg_add_one (f := fun n => f (n - H))
    (.sum_range_add (f := fun n : ℕ => f (n - H)) ((s C).summable.of_norm_bounded right).hasSum) ((s C').summable.of_norm_bounded left).hasSum
  --> this : HasSum f (∑ i ∈ range N, f (↑i - ↑H) + ∑' (b : ℕ), f (↑(b + N) - ↑H) + ∑' (b : ℕ), f (-(↑b + 1) - ↑H))
  rw [this.tsum_eq, add_assoc, add_sub_cancel_left]
  --> ⊢ Summable f ∧ ‖∑' (b : ℕ), f (↑(b + N) - ↑H) + ∑' (b : ℕ), f (-(↑b + 1) - ↑H)‖ ≤ C * 2 + C' * 2
  exact ⟨this.summable, norm_add_le_of_le (tsum_of_norm_bounded (s C) right) (tsum_of_norm_bounded (s C') left)⟩

theorem exp_le_half {j : ℕ} (le : a ≤ y + j * -1) : exp a ≤ exp y * (1 / 2) ^ j := by
  grw [le, exp_add, exp_nat_mul, exp_neg_one_lt_half]

theorem G_le_half (hη : 0 ≤ η) (big : 1 ≤ 2 * η * h * U) {j : ℕ} (e : a ^ 2 = (U + j * h) ^ 2) : G η a ≤ G η U * (1 / 2) ^ j :=
  exp_le_half <| by rw [e]; /-> ⊢ -η * (U + ↑j * h) ^ 2 ≤ -η * U ^ 2 + ↑j * -1 -/ linarith only [mul_le_mul_of_nonneg_left big j.cast_nonneg, mul_nonneg hη (sq_nonneg (j * h))]

/-- Moves the contour to height `t`. -/
theorem contour {g : ℂ → ℂ} {β : ℝ → ℝ} (ha : 0 < a) (hg : Holo g) (hβ : Continuous β)
    (le : ∀ x t : ℝ, ‖g (x + t * I)‖ ≤ β t * G a x) (t : ℝ) : ‖∫ x : ℝ, g x‖ ≤ β t * √(π / a) := by
  have i (t) := (integrable_exp_neg_mul_sq ha).const_mul (β t)
  --> i : ∀ (t : ℝ), Integrable (fun x => β t * rexp (-a * x ^ 2)) volume
  have H (t : ℝ) := intervalIntegral_tendsto_integral ((i t).mono' (hg.continuous.comp' (by fun_prop)).aestronglyMeasurable
    (.of_forall (le · t))) tendsto_neg_atTop_atBot tendsto_id
  --> H : ∀ (t : ℝ), Tendsto (fun i => ∫ (x : ℝ) in -i..id i, g (↑x + ↑t * I)) atTop (𝓝 (∫ (x : ℝ), g (↑x + ↑t * I) ∂volume))
  have V : Tendsto (fun x : ℝ => ∫ s in 0..t, g (x + s * I)) (cocompact ℝ) (𝓝 0) :=
    squeeze_zero_norm (fun x => intervalIntegral.norm_integral_le_abs_of_norm_le (.of_forall (le x)) ((hβ.mul_const _).intervalIntegrable _ _))
      (by simpa [G] using ((tendsto_rpow_abs_mul_exp_neg_mul_sq_cocompact ha 0).const_mul (∫ s in 0..t, β s)).abs)
  have := tendsto_nhds_unique ((H t).sub (H 0)) <| (((V.mono_left atTop_le_cocompact).sub
    (V.comp (tendsto_neg_atTop_atBot.mono_right atBot_le_cocompact))).mul_const I).congr fun R => hg.rect (-R) R t
  --> this : ∫ (x : ℝ), g (↑x + ↑t * I) ∂volume - ∫ (x : ℝ), g (↑x + ↑0 * I) ∂volume = (0 - 0) * I
  simp only [sub_self, sub_eq_zero, Complex.ofReal_zero, zero_mul, add_zero] at this
  --> this : ∫ (x : ℝ), g (↑x + ↑t * I) ∂volume = ∫ (x : ℝ), g ↑x ∂volume
  rw [← this, ← integral_gaussian, ← integral_const_mul]
  --> ⊢ ‖∫ (x : ℝ), g (↑x + ↑t * I) ∂volume‖ ≤ ∫ (a_1 : ℝ), β t * rexp (-a * a_1 ^ 2)
  exact norm_integral_le_of_norm_le (i t) (.of_forall (le · t))

theorem norm_cG (k x t : ℝ) : ‖Complex.exp (-k * (x + t * I) ^ 2)‖ = exp (k * t ^ 2) * G k x := by
  rw [Complex.norm_exp, G, ← exp_add]; simp [sq]; /-> ⊢ -(k * (x * x - t * t)) = k * (t * t) + -(k * (x * x)) -/ ring

variable [NormedSpace ℝ E] [NormedSpace ℂ E']

variable (E E') in
abbrev Emb := E →ₗᵢ[ℝ] E'

abbrev scalar : Emb ℝ ℂ := Complex.ofRealLI

/-- `F` has an entire extension, which is at most `C * G a x` at `x ± i y`. -/
def Ent (ι : Emb E E') (y a C : ℝ) (F : ℝ → E) : Prop := ∃ (Z : ℂ → E') (α : ℝ → ℝ), Holo Z ∧ Continuous α ∧
  (∀ u : ℝ, Z u = ι (F u)) ∧ α y = C ∧ ∀ x t : ℝ, ‖Z (x + t * I)‖ ≤ α |t| * G a x

variable {ι : Emb E E'} {F : ℝ → E} {f : ℝ → ℝ}

theorem Ent.mono (H : Ent ι y a C F) (hC : C ≤ C') : Ent ι y a C' F := by
  obtain ⟨Z, α, d, c, e, rfl, le⟩ := H
  --> Z : ℂ → E';  α : ℝ → ℝ;  d : Holo Z;  c : Continuous α;  e : ∀ (u : ℝ), Z ↑u = ι (F u)
  --> le : ∀ (x t : ℝ), ‖Z (↑x + ↑t * I)‖ ≤ α |t| * G a x;  hC : α y ≤ C'
  exact ⟨Z, _, d, c.max continuous_const, e, max_eq_right hC, fun x t => (le x t).trans (mul_le_mul_of_nonneg_right le_sup_left (G_pos _ _).le)⟩

theorem Ent.gauss (H : Ent ι y a C F) (k : ℝ) : Ent ι y (k + a) (exp (k * y ^ 2) * C) fun u => G k u • F u := by
  obtain ⟨Z, α, d, c, e, rfl, le⟩ := H
  --> Z : ℂ → E';  α : ℝ → ℝ;  d : Holo Z;  c : Continuous α;  e : ∀ (u : ℝ), Z ↑u = ι (F u)
  --> le : ∀ (x t : ℝ), ‖Z (↑x + ↑t * I)‖ ≤ α |t| * G a x
  --> ⊢ Ent ι y (k + a) (rexp (k * y ^ 2) * α y) fun u => G k u • F u
  refine ⟨fun z => Complex.exp (-k * z ^ 2) • Z z, fun t => exp (k * t ^ 2) * α t, (Holo.id.gauss _).smul d, by fun_prop, fun u => ?_, rfl, fun x t => ?_⟩
  --> u : ℝ  ⊢ (fun z => Complex.exp (-↑k * z ^ 2) • Z z) ↑u = ι ((fun u => G k u • F u) u)
  · rw [map_smul, ← Complex.coe_smul]; /-> ⊢ (fun z => Complex.exp (-↑k * z ^ 2) • Z z) ↑u = ↑(G k u) • ι (F u) -/ simp [e, G]
  --> x t : ℝ
  --> ⊢ ‖(fun z => Complex.exp (-↑k * z ^ 2) • Z z) (↑x + ↑t * I)‖ ≤ (fun t => rexp (k * t ^ 2) * α t) |t| * G (k + a) x
  · grw [norm_smul, le, norm_cG]
    --> ⊢ rexp (k * t ^ 2) * G k x * (α |t| * G a x) ≤ (fun t => rexp (k * t ^ 2) * α t) |t| * G (k + a) x
    simp only [G, sq_abs, neg_add, add_mul, exp_add]
    --> ⊢ rexp (k * t ^ 2) * rexp (-k * x ^ 2) * (α |t| * rexp (-a * x ^ 2)) ≤ rexp (k * t ^ 2) * α |t| * (rexp (-k * x ^ 2) * rexp (-a * x ^ 2))
    exact (mul_mul_mul_comm ..).le

/-- The error of the trapezoid rule with step `h`, on `G η` times a function of the class `Ent _ y a 1`. -/
def aliasing (h y η a : ℝ) : ℝ := 4 * √(π / (η + a)) * exp (η * y ^ 2 - 2 * π * y / h)

structure Fine (h y η a : ℝ) : Prop where
  h0 : 0 < h
  a0 : 0 < η + a
  y0 : 0 ≤ y
  big : 1 ≤ 2 * π * y / h

open FourierTransform in
theorem Ent.trapezoid (H : Ent scalar y a C f) (W : Fine h y η a) (x : ℝ) :
    ‖(∫ u, G η u * f u) - h * ∑' n : ℤ, G η ((x + n) * h) * f ((x + n) * h)‖ ≤ aliasing h y η a * C := by
  obtain ⟨hh, ha, hy, big⟩ := W
  --> hh : 0 < h;  ha : 0 < η + a;  hy : 0 ≤ y;  big : 1 ≤ 2 * π * y / h
  obtain ⟨g, α, d, c, e : ∀ u : ℝ, g u = (G η u * f u : ℝ), eC, le⟩ := H.gauss η
  --> g : ℂ → ℂ;  α : ℝ → ℝ;  d : Holo g;  c : Continuous α;  e : ∀ (u : ℝ), g ↑u = ↑(G η u * f u)
  --> eC : α y = rexp (η * y ^ 2) * C;  le : ∀ (x t : ℝ), ‖g (↑x + ↑t * I)‖ ≤ α |t| * G (η + a) x
  rw [aliasing]
  --> ⊢ … ≤ 4 * √(π / (η + a)) * rexp (η * y ^ 2 - 2 * π * y / h) * C
  generalize η + a = a at ha le ⊢
  --> H : Ent scalar y a✝ C f;  ha : 0 < a;  le : ∀ (x t : ℝ), ‖g (↑x + ↑t * I)‖ ≤ α |t| * G a x
  --> ⊢ … ≤ 4 * √(π / a) * rexp (η * y ^ 2 - 2 * π * y / h) * C
  replace le (x t : ℝ) : ‖g ((x + t * I) * h)‖ ≤ α |t * h| * G (a * h ^ 2) x := by
    simpa only [Complex.ofReal_mul, G, neg_mul, add_mul, mul_pow, ← mul_assoc, mul_right_comm] using le (x * h) (t * h)
  have α0 := nonneg_of_mul_nonneg_left ((norm_nonneg _).trans (le 0 (y / h))) (G_pos _ _)
  --> α0 : 0 ≤ α |y / h * h|
  simp only [div_mul_cancel₀ _ hh.ne', abs_of_nonneg hy] at α0
  --> α0 : 0 ≤ α y
  let φ (x : ℝ) := g (x * h)
  have far (n : ℤ) (t : ℝ) (j : ℕ) (ht : |t| = y) (e : t * n = -y * (j + 1)) : ‖𝓕 φ n‖ ≤ α y * √(π / a) / h * exp (-(2 * π * y / h)) * (1 / 2) ^ j := by
    rw [fourier_real_eq_integral_exp_smul]
    --> ⊢ ‖∫ (v : ℝ), Complex.exp (↑(-2 * π * v * ↑n) * I) • φ v‖ ≤ …
    push_cast
    --> ⊢ ‖∫ (v : ℝ), Complex.exp (-2 * ↑π * ↑v * ↑n * I) • φ v‖ ≤ …
    refine (contour (g := fun z => Complex.exp (-2 * π * z * n * I) * g (z * h)) (β := fun t => exp (2 * π * (t * n)) * α |t * h|) (by positivity)
      (.mul (.exp (.mul (.mul (.mul (.const _) .id) (.const _)) (.const _))) (.comp (.mul .id (.const _)) d)) (by fun_prop) (fun x t => (norm_mul_le_of_le (by simp [Complex.norm_exp, mul_assoc]) (le x t)).trans (mul_assoc ..).ge) (t / h)).trans ?_
    --> ⊢ rexp (2 * π * (t / h * ↑n)) * α |t / h * h| * √(π / (a * h ^ 2)) ≤ …
    grw [div_mul_cancel₀ _ hh.ne', ht, ← div_div, sqrt_div' _ (sq_nonneg h), sqrt_sq hh.le, div_mul_eq_mul_div, e,
      exp_le_half (y := -(2 * π * y / h)) (j := j) (by linear_combination (j : ℝ) * big)]
    --> ⊢ rexp (-(2 * π * y / h)) * (1 / 2) ^ j * α y * (√(π / a) / h) ≤ …
    exact le_of_eq (by ring)
  obtain ⟨s, T⟩ := tail (f := fun n : ℤ => 𝓕 φ n * fourier n (x : UnitAddCircle)) 0 1
    (fun j => (norm_mul_le_of_le (far _ (-y) j (by simpa) (by simp)) (Circle.norm_coe _).le).trans (mul_one _).le)
    fun j => (norm_mul_le_of_le (far _ y j (by simpa) (by push_cast; ring)) (Circle.norm_coe _).le).trans (mul_one _).le
  --> s : Summable fun n => 𝓕 φ ↑n * (_root_.fourier n) ↑x
  --> T : ‖∑' (n : ℤ), 𝓕 φ ↑n * (_root_.fourier n) ↑x - ∑ n ∈ range 1, 𝓕 φ ↑(↑n - ↑0) * (_root_.fourier (↑n - ↑0)) ↑x‖ ≤ α y * √(π / a) / h * rexp (-(2 * π * y / h)) * 2 + α y * √(π / a) / h * rexp (-(2 * π * y / h)) * 2
  rw [← tsum_eq_tsum_fourier_of_rpow_decay_of_summable (d.continuous.comp' (by fun_prop)) one_lt_two
    (.trans (.of_bound (α 0) (.of_forall fun x => by simpa [G, Complex.norm_exp, sq] using le x 0))
      (isLittleO_exp_neg_mul_sq_cocompact (a := (a * h ^ 2 : ℝ)) (mul_pos ha (pow_pos hh 2)) _).isBigO)
    (s.norm.of_norm_bounded (by simp [φ, Complex.norm_exp]))] at T
  --> T : ‖∑' (n : ℤ), g (↑(x + ↑n) * ↑h) - …‖ ≤ …
  have e0 : 𝓕 φ 0 = ((∫ u, G η u * f u) / h : ℝ) := by
    simpa [fourier_real_eq, φ, abs_of_pos hh, inv_mul_eq_div] using
      (Measure.integral_comp_mul_right (g ·) h).trans (congrArg _ ((congrArg _ (funext e)).trans integral_complex_ofReal))
  simp only [sum_range_one, sub_self, Int.cast_zero, _root_.fourier_zero, mul_one, e0, ← Complex.ofReal_mul, e, ← Complex.ofReal_tsum,
    ← Complex.ofReal_sub, Complex.norm_real] at T
  --> T : ‖∑' (a : ℤ), G η ((x + ↑a) * h) * f ((x + ↑a) * h) - (∫ (u : ℝ), G η u * f u) / h‖ ≤ …
  grw [norm_sub_rev, ← mul_div_cancel₀ (∫ u, _) hh.ne', ← mul_sub, norm_mul, T, norm_of_nonneg hh.le, eC, sub_eq_add_neg, exp_add]
  --> ⊢ h * (rexp (η * y ^ 2) * C * √(π / a) / h * rexp (-(2 * π * y / h)) * 2 + rexp (η * y ^ 2) * C * √(π / a) / h * rexp (-(2 * π * y / h)) * 2) ≤ 4 * √(π / a) * (rexp (η * y ^ 2) * rexp (-(2 * π * y / h))) * C
  exact le_of_eq (by field_simp; /-> ⊢ C * 2 * (1 + 1) = C * 4 -/ ring)

theorem Ent.sup (H : Ent scalar y a C f) (W : Fine h y η a) (hη : 0 < η) (f0 : ∀ u, 0 ≤ f u) (le : ∀ u, ‖f u‖ ≤ C') (u : ℝ) :
    h * (G η u * f u) ≤ (∫ u, G η u * f u) + aliasing h y η a * C := by
  have hh := W.h0
  --> hh : 0 < h
  refine le_trans (mul_le_mul_of_nonneg_left (le_of_eq_of_le (by simp [hh.ne']) (Summable.le_tsum ?_ 0 fun _ _ => mul_nonneg (G_pos _ _).le (f0 _))) hh.le)
    (neg_le_sub_iff_le_add.1 (abs_le.1 (H.trapezoid W (u / h))).1)
  --> ⊢ Summable fun x => G η ((u / h + ↑x) * h) * f ((u / h + ↑x) * h)
  have k {w c : ℝ} {j : ℕ} (e : w ^ 2 = (j - c) ^ 2) : ‖G η (w * h) * f (w * h)‖ ≤ exp (c + 1 / (4 * η * h ^ 2)) * C' * (1 / 2) ^ j :=
    (norm_mul_le_of_le ((norm_G _ _).trans_le (exp_le_half (by
      --> w c : ℝ;  j : ℕ;  e : w ^ 2 = (↑j - c) ^ 2  ⊢ -η * (w * h) ^ 2 ≤ c + 1 / (4 * η * h ^ 2) + ↑j * -1
      rw [mul_pow, e]; field_simp; linarith only [sq_nonneg (2 * η * h ^ 2 * (j - c) - 1)]))) (le _)).trans (mul_right_comm ..).le
  exact (tail 0 0 (fun _ => k (c := -u / h) (by push_cast; ring)) fun _ => k (c := u / h - 1) (by push_cast; ring)).1

end

end W.Disc
end

section -- W.Disc.Spline
/-! Piecewise polynomials, and their integrals against Gaussians. -/

namespace W.Disc
open MeasureTheory Finset Real

noncomputable section

variable {n nP nA : ℕ} {x : ℕ → ℝ} {g E : ℝ}

def poly (n : ℕ) (c : ℕ → ℝ) (t : ℝ) : ℝ := ∑ a ∈ range n, c a * t ^ a

def der (n : ℕ) (c : ℕ → ℝ) (a : ℕ) : ℝ := if a + 1 < n then (a + 1 : ℕ) * c (a + 1) else 0

theorem poly_der (n : ℕ) (c : ℕ → ℝ) (t : ℝ) : poly n (der n c) t = ∑ a ∈ range n, c a * (a * t ^ (a - 1)) := by
  cases n with
  --> ⊢ poly 0 (der 0 c) t = ∑ a ∈ range 0, c a * (↑a * t ^ (a - 1))
  | zero => rfl
  | succ n =>
    --> ⊢ poly (n + 1) (der (n + 1) c) t = ∑ a ∈ range (n + 1), c a * (↑a * t ^ (a - 1))
    rw [poly, sum_range_succ, sum_range_succ']
    --> ⊢ ∑ x ∈ range n, der (n + 1) c x * t ^ x + der (n + 1) c n * t ^ n = ∑ k ∈ range n, c (k + 1) * (↑(k + 1) * t ^ (k + 1 - 1)) + c 0 * (↑0 * t ^ (0 - 1))
    refine congrArg₂ _ (sum_congr rfl fun a ha => ?_) (by simp [der])
    --> a : ℕ;  ha : a ∈ range n  ⊢ der (n + 1) c a * t ^ a = c (a + 1) * (↑(a + 1) * t ^ (a + 1 - 1))
    rw [der, if_pos (Nat.succ_lt_succ (mem_range.1 ha)), Nat.add_sub_cancel, mul_assoc, mul_left_comm]

def mid (x : ℕ → ℝ) (P : ℕ) : ℝ := (x (P + 1) + x P) / 2

def rad (x : ℕ → ℝ) (P : ℕ) : ℝ := (x (P + 1) - x P) / 2

/-- The coordinate on panel `P`, from `-1` to `1`. -/
def loc (x : ℕ → ℝ) (P : ℕ) (g : ℝ) : ℝ := (g - mid x P) / rad x P

theorem hasDerivAt_loc (x : ℕ → ℝ) (P : ℕ) (g : ℝ) : HasDerivAt (loc x P) (1 / rad x P) g :=
  ((hasDerivAt_id g).sub_const _).div_const _

@[fun_prop] theorem continuous_loc (x : ℕ → ℝ) (P : ℕ) : Continuous (loc x P) := by unfold loc; /-> ⊢ Continuous fun g => (g - mid x P) / rad x P -/ fun_prop

theorem loc_ends {P : ℕ} (h : 0 < rad x P) : loc x P (x P) = -1 ∧ loc x P (x (P + 1)) = 1 := by
  constructor <;> rw [loc, div_eq_iff h.ne', mid, rad] <;> ring

theorem loc_eq {P : ℕ} (h : 0 < rad x P) (g : ℝ) : ∃ t, loc x P g = t ∧ g = mid x P + rad x P * t :=
  ⟨_, rfl, by rw [loc, mul_div_cancel₀ _ h.ne', add_sub_cancel]⟩

theorem hasDerivAt_poly {P : ℕ} {c c' : ℕ → ℝ} (h : 0 < rad x P) (e : ∀ a < n, der n c a = rad x P * c' a) (g : ℝ) :
    HasDerivAt (fun g => poly n c (loc x P g)) (poly n c' (loc x P g)) g := by
  refine (HasDerivAt.fun_sum fun a _ => ((hasDerivAt_loc x P g).fun_pow a).const_mul (c a)).congr_deriv ?_
  --> ⊢ ∑ i ∈ range n, c i * (↑i * loc x P g ^ (i - 1) * (1 / rad x P)) = poly n c' (loc x P g)
  simp only [← mul_assoc _ _ (1 / rad x P)]
  --> ⊢ ∑ x_1 ∈ range n, c x_1 * (↑x_1 * loc x P g ^ (x_1 - 1)) * (1 / rad x P) = poly n c' (loc x P g)
  rw [← sum_mul, ← poly_der, poly, sum_mul]
  --> ⊢ ∑ i ∈ range n, der n c i * loc x P g ^ i * (1 / rad x P) = poly n c' (loc x P g)
  exact sum_congr rfl fun a ha => by rw [e a (mem_range.1 ha)]; /-> a : ℕ;  ha : a ∈ range n  ⊢ rad x P * c' a * loc x P g ^ a * (1 / rad x P) = c' a * loc x P g ^ a -/ field_simp

def pan (x : ℕ → ℝ) : ℕ → ℝ → ℕ
  | 0, _ => 0
  | n + 1, g => if g ≤ x (n + 1) then pan x n g else n + 1

theorem pan_last (h : x n < g) : pan x n g = n := by
  cases n
  --> h : x 0 < g  ⊢ pan x 0 g = 0
  exacts [rfl, if_neg h.not_ge]

def Knots (x : ℕ → ℝ) (n : ℕ) : Prop := ∀ P < n, 0 < rad x P

theorem Knots.lt (h : Knots x n) {P : ℕ} (hP : P < n) : x P < x (P + 1) := sub_pos.1 (div_pos_iff_of_pos_right two_pos |>.1 (h P hP))

theorem Knots.pred (h : Knots x (n + 1)) : Knots x n := fun P hP => h P (Nat.lt_succ_of_lt hP)

theorem Knots.le (h : Knots x n) {P : ℕ} (hP : P ≤ n) : x P ≤ x n := by
  induction hP with
  --> h : Knots x P  ⊢ x P ≤ x P
  | refl => rfl
  --> a✝ : P.le m✝;  i : Knots x m✝ → x P ≤ x m✝;  h : Knots x m✝.succ  ⊢ x P ≤ x m✝.succ
  | step _ i => exact (i h.pred).trans (h.lt (Nat.lt_succ_self _)).le

theorem Knots.pan_eq (h : Knots x n) {P : ℕ} (hP : P ≤ n) (h1 : pan x P g = P) (h2 : g ≤ x (P + 1)) : pan x n g = P := by
  induction hP with
  --> h : Knots x P  ⊢ pan x P g = P
  | refl => exact h1
  --> le : P.le m✝;  i : Knots x m✝ → pan x m✝ g = P;  h : Knots x m✝.succ  ⊢ pan x m✝.succ g = P
  | step le i => exact (if_pos (h2.trans (h.le (Nat.succ_le_succ le)))).trans (i h.pred)

def Meet (x : ℕ → ℝ) (n : ℕ) (f : ℕ → ℝ → ℝ) : Prop := ∀ P < n, f P (x (P + 1)) = f (P + 1) (x (P + 1))

theorem Meet.split {f : ℕ → ℝ → ℝ} (m : Meet x (n + 1) f) (h : Knots x (n + 1)) :
    Meet x n f ∧ f (pan x n (x (n + 1))) (x (n + 1)) = f (n + 1) (x (n + 1)) := by
  rw [pan_last (h.lt n.lt_succ_self)]
  --> ⊢ Meet x n f ∧ f n (x (n + 1)) = f (n + 1) (x (n + 1))
  exact Nat.forall_lt_succ_right.1 m

theorem Meet.continuous {f : ℕ → ℝ → ℝ} (m : Meet x n f) (h : Knots x n) (hf : ∀ P, Continuous (f P)) :
    Continuous fun g => f (pan x n g) g := by
  induction n with
  --> m : Meet x 0 f;  h : Knots x 0  ⊢ Continuous fun g => f (pan x 0 g) g
  | zero => exact hf 0
  | succ n i =>
    --> i : Meet x n f → Knots x n → Continuous fun g => f (pan x n g) g;  m : Meet x (n + 1) f
    --> h : Knots x (n + 1)  ⊢ Continuous fun g => f (pan x (n + 1) g) g
    simp only [pan, apply_ite f, ite_apply]
    --> ⊢ Continuous fun g => if g ≤ x (n + 1) then f (pan x n g) g else f (n + 1) g
    exact (i (m.split h).1 h.pred).if_le (hf _) continuous_id continuous_const (by rintro _ rfl; /-> ⊢ f (pan x n (x (n + 1))) (x (n + 1)) = f (n + 1) (x (n + 1)) -/ exact (m.split h).2)

theorem hasDerivAt_ite {f f' k k' : ℝ → ℝ} {c : ℝ} (hf : HasDerivAt f (f' g) g) (hk : HasDerivAt k (k' g) g)
    (e : f c = k c) (e' : f' c = k' c) :
    HasDerivAt (fun g => if g ≤ c then f g else k g) (if g ≤ c then f' g else k' g) g := by
  have side {s : Set ℝ} {F F' f f' : ℝ → ℝ} (hs : IsClosed s) (hf : HasDerivAt f (f' g) g) (e : ∀ g ∈ s, F g = f g)
      (e' : ∀ g ∈ s, F' g = f' g) : HasDerivWithinAt F (F' g) s g := by
    by_cases hg : g ∈ s
    --> hg : g ∈ s
    · exact e' g hg ▸ hf.hasDerivWithinAt.congr e (e g hg)
    --> hg : g ∉ s
    · exact HasFDerivWithinAt.of_notMem_closure (by rwa [hs.closure_eq])
  have right {f k : ℝ → ℝ} (e : f c = k c) (g : ℝ) (hg : c ≤ g) : (if g ≤ c then f g else k g) = k g :=
    ite_eq_right_iff.2 fun h => hg.antisymm h ▸ e
  rw [← hasDerivWithinAt_univ, ← Set.Iic_union_Ici (a := c)]
  --> ⊢ HasDerivWithinAt … (if g ≤ c then f' g else k' g) (Set.Iic c ∪ Set.Ici c) g
  exact .union (side (F' := fun g => if g ≤ c then f' g else k' g) isClosed_Iic hf (fun _ h => if_pos h) fun _ h => if_pos h)
    (side isClosed_Ici hk (right e) (right e'))

theorem Meet.hasDerivAt {f f' : ℕ → ℝ → ℝ} (m : Meet x n f) (m' : Meet x n f') (h : Knots x n)
    (hf : ∀ P, HasDerivAt (f P) (f' P g) g) : HasDerivAt (fun g => f (pan x n g) g) (f' (pan x n g) g) g := by
  induction n with
  --> m : Meet x 0 f;  m' : Meet x 0 f';  h : Knots x 0
  --> ⊢ HasDerivAt (fun g => f (pan x 0 g) g) (f' (pan x 0 g) g) g
  | zero => exact hf 0
  | succ n i =>
    --> i : Meet x n f → Meet x n f' → Knots x n → HasDerivAt (fun g => f (pan x n g) g) (f' (pan x n g) g) g
    --> m : Meet x (n + 1) f;  m' : Meet x (n + 1) f';  h : Knots x (n + 1)
    --> ⊢ HasDerivAt (fun g => f (pan x (n + 1) g) g) (f' (pan x (n + 1) g) g) g
    simp only [pan, apply_ite f, apply_ite f', ite_apply]
    --> ⊢ HasDerivAt (fun g => if g ≤ x (n + 1) then f (pan x n g) g else f (n + 1) g) (if g ≤ x (n + 1) then f' (pan x n g) g else f' (n + 1) g) g
    exact hasDerivAt_ite (f' := fun g => f' (pan x n g) g) (i (m.split h).1 (m'.split h).1 h.pred) (hf _)
      (m.split h).2 (m'.split h).2

def piece (x : ℕ → ℝ) (nP nA : ℕ) (c : ℕ → ℕ → ℝ) (P : ℕ) (g : ℝ) : ℝ :=
  if P < nP then poly nA (c P) (loc x P g) else 0

def spline (x : ℕ → ℝ) (nP nA : ℕ) (c : ℕ → ℕ → ℝ) (g : ℝ) : ℝ := piece x nP nA c (pan x nP g) g

theorem spline_far (c : ℕ → ℕ → ℝ) (h : x nP < g) : spline x nP nA c g = 0 := if_neg (pan_last h).not_lt

theorem poly_mul (s : ℝ) (c : ℕ → ℝ) (t : ℝ) : poly n (fun a => s * c a) t = s * poly n c t := by
  simp only [poly, mul_sum, mul_assoc]

theorem spline_mul (s : ℝ) (c : ℕ → ℕ → ℝ) : spline x nP nA (fun P a => s * c P a) = fun g => s * spline x nP nA c g :=
  funext fun g => by simp only [spline, piece, poly_mul, mul_ite, mul_zero]

theorem pan_spec (hg : x 0 ≤ g) : ∀ n, x (pan x n g) ≤ g ∧ (pan x n g = n ∨ g ≤ x (pan x n g + 1))
  | 0 => ⟨hg, .inl rfl⟩
  | n + 1 => by
    --> ⊢ x (pan x (n + 1) g) ≤ g ∧ (pan x (n + 1) g = n + 1 ∨ g ≤ x (pan x (n + 1) g + 1))
    rw [pan]
    --> ⊢ x (if g ≤ x (n + 1) then pan x n g else n + 1) ≤ g ∧ ((if g ≤ x (n + 1) then pan x n g else n + 1) = n + 1 ∨ g ≤ x ((if g ≤ x (n + 1) then pan x n g else n + 1) + 1))
    split_ifs with h
    --> h : g ≤ x (n + 1)  ⊢ x (pan x n g) ≤ g ∧ (pan x n g = n + 1 ∨ g ≤ x (pan x n g + 1))
    exacts [(pan_spec hg n).imp_right fun i => .inr (i.elim (fun e => e.symm ▸ h) id), ⟨le_of_not_ge h, .inl rfl⟩]

theorem abs_spline_le (h : Knots x nP) (hg : x 0 ≤ g) (c : ℕ → ℕ → ℝ) :
    |spline x nP nA c g| ≤ ∑ P ∈ range nP, ∑ a ∈ range nA, |c P a| := by
  obtain ⟨i, j⟩ := pan_spec hg nP
  --> i : x (pan x nP g) ≤ g;  j : pan x nP g = nP ∨ g ≤ x (pan x nP g + 1)
  rw [spline, piece]
  --> ⊢ |if pan x nP g < nP then poly nA (c (pan x nP g)) (loc x (pan x nP g) g) else 0| ≤ …
  generalize pan x nP g = P at i j
  --> P : ℕ;  i : x P ≤ g;  j : P = nP ∨ g ≤ x (P + 1)
  --> ⊢ |if P < nP then poly nA (c P) (loc x P g) else 0| ≤ ∑ P ∈ range nP, ∑ a ∈ range nA, |c P a|
  split_ifs with hP
  --> hP : P < nP  ⊢ |poly nA (c P) (loc x P g)| ≤ ∑ P ∈ range nP, ∑ a ∈ range nA, |c P a|
  · refine le_trans ?_ (single_le_sum (fun _ _ => by positivity) (mem_range.2 hP))
    --> ⊢ |poly nA (c P) (loc x P g)| ≤ ∑ a ∈ range nA, |c P a|
    refine norm_sum_le_of_le (E := ℝ) _ fun a _ => (norm_mul_le_of_le le_rfl ?_).trans_eq (mul_one _)
    --> a : ℕ;  x✝ : a ∈ range nA  ⊢ ‖loc x P g ^ a‖ ≤ 1
    rw [norm_pow, loc, norm_div, norm_of_nonneg (h P hP).le]
    --> ⊢ (‖g - mid x P‖ / rad x P) ^ a ≤ 1
    refine pow_le_one₀ (div_nonneg (norm_nonneg _) (h P hP).le) ((div_le_one (h P hP)).2 (abs_le.2 ?_))
    --> ⊢ -rad x P ≤ g - mid x P ∧ g - mid x P ≤ rad x P
    constructor <;> rw [mid, rad] <;> linarith only [i, j.resolve_left hP.ne]
  --> hP : ¬P < nP  ⊢ |0| ≤ ∑ P ∈ range nP, ∑ a ∈ range nA, |c P a|
  · rw [abs_zero]; /-> ⊢ 0 ≤ ∑ P ∈ range nP, ∑ a ∈ range nA, |c P a| -/ positivity

def Joins (nP nA : ℕ) (c : ℕ → ℕ → ℝ) : Prop :=
  ∀ P < nP, poly nA (c P) 1 = if P + 1 < nP then poly nA (c (P + 1)) (-1) else 0

theorem Joins.meet {c : ℕ → ℕ → ℝ} (j : Joins nP nA c) (h : Knots x nP) : Meet x nP (piece x nP nA c) := fun P hP => by
  --> ⊢ piece x nP nA c P (x (P + 1)) = piece x nP nA c (P + 1) (x (P + 1))
  rw [piece, if_pos hP, (loc_ends (h P hP)).2, j P hP]
  --> ⊢ (if P + 1 < nP then poly nA (c (P + 1)) (-1) else 0) = piece x nP nA c (P + 1) (x (P + 1))
  exact ite_congr rfl (fun h' => by rw [(loc_ends (h _ h')).1]) fun _ => rfl

theorem Joins.continuous {c : ℕ → ℕ → ℝ} (j : Joins nP nA c) (h : Knots x nP) : Continuous (spline x nP nA c) :=
  (j.meet h).continuous h fun P => .if_const _ (by unfold poly; fun_prop) continuous_const

/-- The coefficients of `φ`, `φ'` and `(h - E) φ`, for a twice differentiable `φ` that vanishes at 0. -/
structure Basis (x : ℕ → ℝ) (nP nA : ℕ) (E : ℝ) (c : ℕ → ℕ → ℕ → ℝ) : Prop where
  joins : ∀ k < 3, Joins nP nA (c k)
  zero : poly nA (c 0 0) (-1) = 0
  d1 : ∀ P < nP, ∀ a < nA, der nA (c 0 P) a = rad x P * c 1 P a
  d2 : ∀ P < nP, ∀ a < nA, der nA (c 1 P) a
    = rad x P * ((mid x P - 9 / 5) * c 1 P a + a * c 0 P a - (c 2 P a + E * c 0 P a) / 2)

namespace Basis

variable {c : ℕ → ℕ → ℕ → ℝ} (B : Basis x nP nA E c) (h : Knots x nP)
include B h

theorem at_zero : spline x nP nA (c 0) (x 0) = 0 := by
  refine ite_eq_right_iff.2 fun lt => ?_
  --> lt : pan x nP (x 0) < nP  ⊢ poly nA (c 0 (pan x nP (x 0))) (loc x (pan x nP (x 0)) (x 0)) = 0
  rw [h.pan_eq nP.zero_le rfl (h.lt lt.pos).le, (loc_ends (h 0 lt.pos)).1, B.zero]

theorem deriv1 (g : ℝ) : HasDerivAt (spline x nP nA (c 0)) (spline x nP nA (c 1) g) g := by
  refine ((B.joins 0 (by decide)).meet h).hasDerivAt ((B.joins 1 (by decide)).meet h) h fun P => ?_
  --> P : ℕ  ⊢ HasDerivAt (piece x nP nA (c 0) P) (piece x nP nA (c 1) P g) g
  unfold piece
  --> ⊢ HasDerivAt (fun g => if P < nP then poly nA (c 0 P) (loc x P g) else 0) (if P < nP then poly nA (c 1 P) (loc x P g) else 0) g
  split_ifs with hP
  --> hP : P < nP  ⊢ HasDerivAt (fun g => poly nA (c 0 P) (loc x P g)) (poly nA (c 1 P) (loc x P g)) g
  exacts [hasDerivAt_poly (h P hP) (B.d1 P hP) g, hasDerivAt_const _ _]

theorem deriv2 (g : ℝ) : HasDerivAt (spline x nP nA (c 1))
    ((g - 9 / 5) * spline x nP nA (c 1) g - (spline x nP nA (c 2) g + E * spline x nP nA (c 0) g) / 2) g := by
  have m (k : ℕ) (hk : k < 3 := by decide) := (B.joins k hk).meet h
  --> m : ∀ (k : ℕ), autoParam (k < 3) deriv2._auto_1_1 → Meet x nP (piece x nP nA (c k))
  refine (m 1).hasDerivAt (f' := fun P g => (g - 9 / 5) * piece x nP nA (c 1) P g
    - (piece x nP nA (c 2) P g + E * piece x nP nA (c 0) P g) / 2)
    (fun P hP => by simp only [(m 0) P hP, (m 1) P hP, (m 2) P hP]) h fun P => ?_
  --> P : ℕ
  --> ⊢ HasDerivAt (piece x nP nA (c 1) P) ((g - 9 / 5) * piece x nP nA (c 1) P g - (piece x nP nA (c 2) P g + E * piece x nP nA (c 0) P g) / 2) g
  unfold piece
  --> ⊢ HasDerivAt (fun g => if P < nP then poly nA (c 1 P) (loc x P g) else 0) (((g - 9 / 5) * if P < nP then poly nA (c 1 P) (loc x P g) else 0) - ((if P < nP then poly nA (c 2 P) (loc x P g) else 0) + E * if P < nP then poly nA (c 0 P) (loc x P g) else 0) / 2) g
  split_ifs with hP
  --> hP : P < nP
  --> ⊢ HasDerivAt (fun g => poly nA (c 1 P) (loc x P g)) ((g - 9 / 5) * poly nA (c 1 P) (loc x P g) - (poly nA (c 2 P) (loc x P g) + E * poly nA (c 0 P) (loc x P g)) / 2) g
  · refine (hasDerivAt_poly (h P hP) (B.d2 P hP) g).congr_deriv ?_
    --> ⊢ poly nA (fun a => (mid x P - 9 / 5) * c 1 P a + ↑a * c 0 P a - (c 2 P a + E * c 0 P a) / 2) (loc x P g) = … - …
    obtain ⟨t, e, rfl⟩ := loc_eq (h P hP) g
    --> t : ℝ;  e : loc x P (mid x P + rad x P * t) = t
    --> ⊢ poly nA … (loc x P (mid x P + rad x P * t)) = (mid x P + rad x P * t - 9 / 5) * poly nA (c 1 P) (loc x P (mid x P + rad x P * t)) - (poly nA (c 2 P) (loc x P (mid x P + rad x P * t)) + E * poly nA (c 0 P) (loc x P (mid x P + rad x P * t))) / 2
    rw [e]
    --> ⊢ poly nA … t = (mid x P + rad x P * t - 9 / 5) * poly nA (c 1 P) t - (poly nA (c 2 P) t + E * poly nA (c 0 P) t) / 2
    refine add_right_cancel (b := t * poly nA (der nA (c 0 P)) t) ?_
    --> ⊢ … + t * poly nA (der nA (c 0 P)) t = … + t * poly nA (der nA (c 0 P)) t
    conv_rhs => rw [poly_der]
    --> ⊢ … = … + t * ∑ a ∈ range nA, c 0 P a * (↑a * t ^ (a - 1))
    simp only [poly, mul_sum, sum_div, ← sum_add_distrib, ← sum_sub_distrib]
    --> ⊢ ∑ x_1 ∈ range nA, (((mid x P - 9 / 5) * c 1 P x_1 + ↑x_1 * c 0 P x_1 - (c 2 P x_1 + E * c 0 P x_1) / 2) * t ^ x_1 + t * (der nA (c 0 P) x_1 * t ^ x_1)) = ∑ x_1 ∈ range nA, ((mid x P + rad x P * t - 9 / 5) * (c 1 P x_1 * t ^ x_1) - (c 2 P x_1 * t ^ x_1 + E * (c 0 P x_1 * t ^ x_1)) / 2 + t * (c 0 P x_1 * (↑x_1 * t ^ (x_1 - 1))))
    refine sum_congr rfl fun a ha => ?_
    --> a : ℕ;  ha : a ∈ range nA
    --> ⊢ ((mid x P - 9 / 5) * c 1 P a + ↑a * c 0 P a - (c 2 P a + E * c 0 P a) / 2) * t ^ a + t * (der nA (c 0 P) a * t ^ a) = (mid x P + rad x P * t - 9 / 5) * (c 1 P a * t ^ a) - (c 2 P a * t ^ a + E * (c 0 P a * t ^ a)) / 2 + t * (c 0 P a * (↑a * t ^ (a - 1)))
    rw [B.d1 P hP a (mem_range.1 ha)]
    --> ⊢ … + t * (rad x P * c 1 P a * t ^ a) = …
    cases a <;> simp only [Nat.cast_zero, Nat.add_sub_cancel] <;> ring
  --> hP : ¬P < nP  ⊢ HasDerivAt (fun g => 0) ((g - 9 / 5) * 0 - (0 + E * 0) / 2) g
  · simpa using hasDerivAt_const g (0 : ℝ)

end Basis

def mom (x : ℕ → ℝ) (w : ℝ → ℝ) (P a : ℕ) : ℝ := ∫ g in x P..x (P + 1), w g * loc x P g ^ a

theorem integral_spline {c c' : ℕ → ℕ → ℝ} {w : ℝ → ℝ} (h : Knots x nP) (j : Joins nP nA c) (j' : Joins nP nA c')
    (hw : Continuous w) : ∫ g in x 0..x nP, w g * (spline x nP nA c g * spline x nP nA c' g)
      = ∑ P ∈ range nP, ∑ a ∈ range nA, ∑ a' ∈ range nA, c P a * c' P a' * mom x w P (a + a') := by
  rw [← intervalIntegral.sum_integral_adjacent_intervals fun _ _ =>
    (hw.fun_mul ((j.continuous h).fun_mul (j'.continuous h))).intervalIntegrable _ _]
  --> ⊢ ∑ k ∈ range nP, ∫ (x_1 : ℝ) in x k..x (k + 1), w x_1 * (spline x nP nA c x_1 * spline x nP nA c' x_1) = …
  refine sum_congr rfl fun P hP => ?_
  --> P : ℕ;  hP : P ∈ range nP  ⊢ ∫ (x_1 : ℝ) in x P..x (P + 1), … = …
  rw [mem_range] at hP
  --> hP : P < nP
  simp only [mom, ← intervalIntegral.integral_const_mul, ← sum_product']
  --> ⊢ … = ∑ x_1 ∈ range nA ×ˢ range nA, ∫ (x_2 : ℝ) in x P..x (P + 1), c P x_1.1 * c' P x_1.2 * (w x_2 * loc x P x_2 ^ (x_1.1 + x_1.2))
  rw [← intervalIntegral.integral_finsetSum fun _ _ => Continuous.intervalIntegrable (by fun_prop) _ _]
  --> ⊢ … = ∫ (x_1 : ℝ) in x P..x (P + 1), ∑ i ∈ range nA ×ˢ range nA, c P i.1 * c' P i.2 * (w x_1 * loc x P x_1 ^ (i.1 + i.2))
  refine intervalIntegral.integral_congr_ae (.of_forall fun g hg => ?_)
  --> g : ℝ;  hg : g ∈ Set.uIoc (x P) (x (P + 1))
  --> ⊢ w g * (spline x nP nA c g * spline x nP nA c' g) = ∑ i ∈ range nA ×ˢ range nA, c P i.1 * c' P i.2 * (w g * loc x P g ^ (i.1 + i.2))
  rw [Set.uIoc_of_le (h.lt hP).le] at hg
  --> hg : g ∈ Set.Ioc (x P) (x (P + 1))
  simp only [spline, h.pan_eq hP.le (pan_last hg.1) hg.2, piece, if_pos hP, poly, sum_mul_sum, ← sum_product']
  --> ⊢ w g * ∑ x_1 ∈ range nA ×ˢ range nA, c P x_1.1 * loc x P g ^ x_1.1 * (c' P x_1.2 * loc x P g ^ x_1.2) = …
  rw [mul_sum]
  --> ⊢ ∑ i ∈ range nA ×ˢ range nA, w g * (c P i.1 * loc x P g ^ i.1 * (c' P i.2 * loc x P g ^ i.2)) = …
  exact sum_congr rfl fun _ _ => by ring

theorem mom_add_const {P : ℕ} {w : ℝ → ℝ} (h : 0 < rad x P) (hw : Continuous w) (l : ℝ) (a : ℕ) :
    mom x (fun g => w g + l) P a = mom x w P a + l * rad x P * (1 + (-1) ^ a) / (a + 1 : ℕ) := by
  simp only [mom, add_mul]
  --> ⊢ ∫ (g : ℝ) in x P..x (P + 1), w g * loc x P g ^ a + l * loc x P g ^ a = (∫ (g : ℝ) in x P..x (P + 1), w g * loc x P g ^ a) + …
  rw [intervalIntegral.integral_add (Continuous.intervalIntegrable (by fun_prop) _ _)
    (Continuous.intervalIntegrable (by fun_prop) _ _)]
  --> ⊢ (∫ (x_1 : ℝ) in x P..x (P + 1), w x_1 * loc x P x_1 ^ a) + ∫ (x_1 : ℝ) in x P..x (P + 1), l * loc x P x_1 ^ a = …
  refine congrArg _ ((intervalIntegral.integral_eq_sub_of_hasDerivAt (fun g _ =>
    (((hasDerivAt_loc x P g).fun_pow (a + 1)).const_mul (l * rad x P / (a + 1 : ℕ))).congr_deriv ?_)
    (Continuous.intervalIntegrable (by fun_prop) _ _)).trans ?_)
  --> g : ℝ;  x✝ : g ∈ Set.uIcc (x P) (x (P + 1))
  --> ⊢ l * rad x P / ↑(a + 1) * (↑(a + 1) * loc x P g ^ (a + 1 - 1) * (1 / rad x P)) = l * loc x P g ^ a
  · rw [Nat.add_sub_cancel]; /-> ⊢ l * rad x P / ↑(a + 1) * (↑(a + 1) * loc x P g ^ a * (1 / rad x P)) = l * loc x P g ^ a -/ field_simp
  --> ⊢ l * rad x P / ↑(a + 1) * loc x P (x (P + 1)) ^ (a + 1) - l * rad x P / ↑(a + 1) * loc x P (x P) ^ (a + 1) = …
  · simp only [loc_ends h]; /-> ⊢ l * rad x P / ↑(a + 1) * 1 ^ (a + 1) - l * rad x P / ↑(a + 1) * (-1) ^ (a + 1) = … -/ ring

def erf (x : ℝ) : ℝ := … (left out)

theorem mom_zero {s : ℝ} (hs : s ≠ 0) (y : ℝ) (P : ℕ) :
    mom x (fun g => G (s ^ 2) (y - g)) P 0 = (erf (s * (y - x P)) - erf (s * (y - x (P + 1)))) * √π / (2 * s) := by
  have e (g : ℝ) : G (s ^ 2) (y - g) * loc x P g ^ 0 = (fun t => exp (-t ^ 2)) (s * y - s * g) := by
    rw [pow_zero, mul_one]; /-> ⊢ G (s ^ 2) (y - g) = (fun t => rexp (-t ^ 2)) (s * y - s * g) -/ exact congrArg exp (by ring)
  have i (b : ℝ) : IntervalIntegrable (fun t => exp (-t ^ 2)) volume 0 b := Continuous.intervalIntegrable (by fun_prop) _ _
  rw [mom, funext e, intervalIntegral.integral_comp_sub_mul (fun t => exp (-t ^ 2)) hs, erf, erf, ← mul_sub (2 / √π),
    intervalIntegral.integral_interval_sub_left (i _) (i _), mul_sub, mul_sub, smul_eq_mul]
  --> ⊢ s⁻¹ * ∫ (x : ℝ) in s * y - s * x (P + 1)..s * y - s * x P, rexp (-x ^ 2) = (2 / √π * ∫ (x : ℝ) in s * y - s * x (P + 1)..s * y - s * x P, rexp (-x ^ 2)) * √π / (2 * s)
  generalize ∫ t in _.._, exp (-t ^ 2) = I
  --> I : ℝ  ⊢ s⁻¹ * I = 2 / √π * I * √π / (2 * s)
  field_simp

theorem mom_succ {P : ℕ} {k : ℝ} (h : 0 < rad x P) (hk : k ≠ 0) (y : ℝ) (a : ℕ) :
    let m := mom x (fun g => G k (y - g)) P
    m (a + 1) = ((y - mid x P) * m a
      + (a / rad x P * m (a - 1) + ((-1) ^ a * G k (y - x P) - G k (y - x (P + 1)))) / (2 * k)) / rad x P := by
  intro m
  --> m : ℕ → ℝ
  --> ⊢ m (a + 1) = ((y - mid x P) * m a + (↑a / rad x P * m (a - 1) + ((-1) ^ a * G k (y - x P) - G k (y - x (P + 1)))) / (2 * k)) / rad x P
  have i (a : ℕ) : IntervalIntegrable (fun g => G k (y - g) * loc x P g ^ a) volume (x P) (x (P + 1)) :=
    Continuous.intervalIntegrable (by fun_prop) _ _
  have j := ((i a).const_mul (2 * k * (y - mid x P))).add ((i (a - 1)).const_mul (a / rad x P))
  --> j : IntervalIntegrable (fun x_1 => 2 * k * (y - mid x P) * (G k (y - x_1) * loc x P x_1 ^ a) + ↑a / rad x P * (G k (y - x_1) * loc x P x_1 ^ (a - 1))) volume (x P) (x (P + 1))
  have := intervalIntegral.integral_eq_sub_of_hasDerivAt (f := fun g => G k (y - g) * loc x P g ^ a) (fun g _ => ?_)
    (j.sub ((i (a + 1)).const_mul (2 * k * rad x P)))
  --> this : ∫ (y_1 : ℝ) in x P..x (P + 1), 2 * k * (y - mid x P) * (G k (y - y_1) * loc x P y_1 ^ a) + ↑a / rad x P * (G k (y - y_1) * loc x P y_1 ^ (a - 1)) - 2 * k * rad x P * (G k (y - y_1) * loc x P y_1 ^ (a + 1)) = G k (y - x (P + 1)) * loc x P (x (P + 1)) ^ a - G k (y - x P) * loc x P (x P) ^ a
  · rw [intervalIntegral.integral_sub j ((i _).const_mul _), intervalIntegral.integral_add ((i _).const_mul _)
      ((i _).const_mul _)] at this
    --> this : ((∫ (x_1 : ℝ) in x P..x (P + 1), 2 * k * (y - mid x P) * (G k (y - x_1) * loc x P x_1 ^ a)) + ∫ (x_1 : ℝ) in x P..x (P + 1), ↑a / rad x P * (G k (y - x_1) * loc x P x_1 ^ (a - 1))) - ∫ (x_1 : ℝ) in x P..x (P + 1), 2 * k * rad x P * (G k (y - x_1) * loc x P x_1 ^ (a + 1)) = …
    simp only [intervalIntegral.integral_const_mul, loc_ends h] at this
    --> this : ((2 * k * (y - mid x P) * ∫ (x_1 : ℝ) in x P..x (P + 1), G k (y - x_1) * loc x P x_1 ^ a) + ↑a / rad x P * ∫ (x_1 : ℝ) in x P..x (P + 1), G k (y - x_1) * loc x P x_1 ^ (a - 1)) - 2 * k * rad x P * ∫ (x_1 : ℝ) in x P..x (P + 1), G k (y - x_1) * loc x P x_1 ^ (a + 1) = G k (y - x (P + 1)) * 1 ^ a - G k (y - x P) * (-1) ^ a
    change _ * m a + _ * m (a - 1) - _ * m (a + 1) = _ at this
    --> this : 2 * k * (y - mid x P) * m a + ↑a / rad x P * m (a - 1) - 2 * k * rad x P * m (a + 1) = …
    rw [eq_div_iff h.ne', ← sub_eq_iff_eq_add', eq_div_iff (mul_ne_zero two_ne_zero hk)]
    --> ⊢ (m (a + 1) * rad x P - (y - mid x P) * m a) * (2 * k) = ↑a / rad x P * m (a - 1) + …
    linear_combination -this
  --> g : ℝ;  x✝ : g ∈ Set.uIcc (x P) (x (P + 1))
  --> ⊢ HasDerivAt (fun g => G k (y - g) * loc x P g ^ a) (2 * k * (y - mid x P) * (G k (y - g) * loc x P g ^ a) + ↑a / rad x P * (G k (y - g) * loc x P g ^ (a - 1)) - 2 * k * rad x P * (G k (y - g) * loc x P g ^ (a + 1))) g
  · refine (((((hasDerivAt_id' g).const_sub y).fun_pow 2).const_mul (-k)).exp.fun_mul
      ((hasDerivAt_loc x P g).fun_pow a)).congr_deriv ?_
    --> ⊢ rexp (-k * (y - g) ^ 2) * (-k * (↑2 * (y - g) ^ (2 - 1) * -1)) * loc x P g ^ a + rexp (-k * (y - g) ^ 2) * (↑a * loc x P g ^ (a - 1) * (1 / rad x P)) = … - …
    obtain ⟨t, e, rfl⟩ := loc_eq h g
    --> t : ℝ;  x✝ : mid x P + rad x P * t ∈ Set.uIcc (x P) (x (P + 1))
    --> e : loc x P (mid x P + rad x P * t) = t  ⊢ (long)
    rw [e, G]
    generalize exp _ = z
    --> z : ℝ
    --> ⊢ z * (-k * (↑2 * (y - (mid x P + rad x P * t)) ^ (2 - 1) * -1)) * t ^ a + z * (↑a * t ^ (a - 1) * (1 / rad x P)) = 2 * k * (y - mid x P) * (z * t ^ a) + ↑a / rad x P * (z * t ^ (a - 1)) - 2 * k * rad x P * (z * t ^ (a + 1))
    push_cast
    --> ⊢ z * (-k * (2 * (y - (mid x P + rad x P * t)) ^ 1 * -1)) * t ^ a + … = …
    ring

end

end W.Disc
end

section -- W.Ctr.Major
/-! The check in num/gen/major.py gives a piecewise linear majorant of the blocks of `M g * S`. -/

namespace W.Ctr
open Finset Matrix Real
open scoped Matrix.Norms.Frobenius

noncomputable section

structure Profile where
  (cells sign : ℕ) (y : ℕ → ℝ) (F : ℕ → ℕ → ℕ → ℝ)

def Profile.line (p : Profile) (x z : ℕ) (g : ℝ) : ℝ := p.F x z 0 * (p.y (x + 1) - g) + p.F x z 1 * (g - p.y x)

structure Profile.Maj (p : Profile) {χ : ℕ} (M : ℝ → Sq χ) (S : Sq χ) : Prop where
  pos : 0 < χ
  comm : proj 0 * S = S * proj 0
  zero : p.y 0 = 0
  far : ∀ g > p.y p.cells, M g = 0
  cell : ∀ x < p.cells, ∀ z < 5, ∀ g ∈ Set.Ioc (p.y x) (p.y (x + 1)), Bd ((-1) ^ p.sign) z (M g * S) (p.line x z g)

def tay (t δ : ℝ) (n a : ℕ) : ℝ := if a < n then 0 else δ ^ n * t ^ (a - n) * a.choose n / if n = 2 then 2 else 1

def basis (s : ℝ) (n : ℕ) : ℝ := if n < 2 then (1 - (-1) ^ n * s) / 2 else if n = 2 then 2 * s ^ 2 - 1 else s ^ n

theorem basis_le {s : ℝ} (h : |s| ≤ 1) (n : ℕ) : |basis s (n + 2)| ≤ 1 := by
  have p n := (abs_pow s n).trans_le (pow_le_one₀ (abs_nonneg s) h)
  --> p : ∀ (n : ℕ), |s ^ n| ≤ 1
  rw [basis, if_neg (Nat.le_add_left 2 _).not_gt]
  --> ⊢ |if n + 2 = 2 then 2 * s ^ 2 - 1 else s ^ (n + 2)| ≤ 1
  split
  --> h✝ : n + 2 = 2  ⊢ |2 * s ^ 2 - 1| ≤ 1
  exacts [abs_le.2 ⟨by linarith only [sq_nonneg s], by linarith only [le_of_abs_le (p 2)]⟩, p _]

def ends (t δ : ℝ) (n a : ℕ) : ℝ := if n < 2 then tay t δ 0 a + tay t δ 2 a - (-1) ^ n * tay t δ 1 a else tay t δ n a

theorem sum_ends (t δ s : ℝ) {a N : ℕ} (h : a < N) :
    ∑ n ∈ range (N + 2), basis s n * ends t δ n a = (s * δ + t) ^ a := by
  trans ∑ n ∈ range (N + 2), s ^ n * ((if n = 2 then 2 else 1) * tay t δ n a)
  --> ⊢ … = ∑ n ∈ range (N + 2), s ^ n * ((if n = 2 then 2 else 1) * tay t δ n a)
  · obtain ⟨N, rfl⟩ := Nat.exists_add_one_eq.2 h.pos
    --> h : a < N + 1  ⊢ ∑ n ∈ range (N + 1 + 2), basis s n * ends t δ n a = ∑ n ∈ range (N + 1 + 2), …
    simp only [sum_range_succ', basis, ends, Nat.add_assoc, Nat.reduceAdd, Nat.reduceLT, Nat.reduceEqDiff, show ∀ n, ¬n + 3 < 2 by omega, if_true, if_false, one_mul]
    --> ⊢ ∑ x ∈ range N, s ^ (x + 3) * tay t δ (x + 3) a + (2 * s ^ 2 - 1) * tay t δ 2 a + (1 - (-1) ^ 1 * s) / 2 * (tay t δ 0 a + tay t δ 2 a - (-1) ^ 1 * tay t δ 1 a) + (1 - (-1) ^ 0 * s) / 2 * (tay t δ 0 a + tay t δ 2 a - (-1) ^ 0 * tay t δ 1 a) = ∑ x ∈ range N, s ^ (x + 3) * tay t δ (x + 3) a + s ^ 2 * (2 * tay t δ 2 a) + s ^ 1 * tay t δ 1 a + s ^ 0 * tay t δ 0 a
    ring
  --> ⊢ ∑ n ∈ range (N + 2), s ^ n * ((if n = 2 then 2 else 1) * tay t δ n a) = (s * δ + t) ^ a
  rw [add_pow]
  --> ⊢ … = ∑ m ∈ range (a + 1), (s * δ) ^ m * t ^ (a - m) * ↑(a.choose m)
  refine (sum_subset_zero_on_sdiff (range_mono (by omega)) (fun n hn => ?_) fun n hn => ?_).symm <;> simp only [mem_sdiff, mem_range] at hn
  --> n : ℕ;  hn : n < N + 2 ∧ ¬n < a + 1  ⊢ s ^ n * ((if n = 2 then 2 else 1) * tay t δ n a) = 0
  · rw [tay, if_pos (c := a < n) (by omega), mul_zero, mul_zero]
  --> n : ℕ;  hn : n < a + 1
  --> ⊢ (s * δ) ^ n * t ^ (a - n) * ↑(a.choose n) = s ^ n * ((if n = 2 then 2 else 1) * tay t δ n a)
  · rw [tay, if_neg (c := a < n) (by omega), mul_div_cancel₀ _ (by split <;> simp)]; /-> ⊢ (s * δ) ^ n * t ^ (a - n) * ↑(a.choose n) = s ^ n * (δ ^ n * t ^ (a - n) * ↑(a.choose n)) -/ ring

theorem skip_ends (t δ : ℝ) (n N : ℕ) (f : ℕ → ℝ) :
    ∑ a ∈ range N, f a * ends t δ n a = ∑ a ∈ range (N - (n - 1)), f (n - 1 + a) * ends t δ n (n - 1 + a) := by
  refine .trans (sum_subset (fun _ h => mem_range.2 (mem_Ico.1 h).2) fun a h i => ?_).symm (sum_Ico_eq_sum_range (fun a => f a * ends t δ n a) ..)
  --> a : ℕ;  h : a ∈ range N;  i : a ∉ Ico (n - 1) N  ⊢ f a * ends t δ n a = 0
  simp only [mem_range, mem_Ico] at h i
  --> h : a < N;  i : ¬(n - 1 ≤ a ∧ a < N)
  rw [ends, if_neg (by omega), tay, if_pos (by omega), mul_zero]

structure Major extends Profile where
  (I : MA.Inp) (χ d all nP nA eM eS J om os order : ℕ) (int : ℕ → ℕ → ℕ) (x : ℕ → ℝ) (Φ w : ℕ → ℕ → ℕ → ℝ) (top : ℕ → ℕ → ℝ) (huge : ℝ)

namespace Major

variable (H : Major) (mat sq0 sq3 ket : ℕ → ℕ → ℕ → ℕ) (gram root cost : ℕ → ℕ → ℕ → ℕ → ℝ) (vec bound : ℕ → ℕ → ℕ → ℝ)

def M (g : ℝ) : Sq H.χ := ∑ k ∈ range H.all, ((2 ^ H.eM)⁻¹ * Disc.spline H.x H.nP H.nA (H.Φ k) g) • big H.χ H.I 0 k

def S : Sq H.χ := (2 ^ H.eS : ℝ)⁻¹ • big H.χ H.I 6 0

protected def ket := sym H.χ (H.d + 1) fun k a b => if k < H.d then read H.I 0 (H.int 0 k) (H.int 1 k) H.om k a b else read H.I 6 0 1 H.os 0 a b

def len (k a : ℕ) : ℕ := (min (H.I.bigLen 0 k a) H.χ + 23) / 24

def ms (k a b : ℕ) : ℕ := if a < H.χ ∧ 0 < H.len k a then
  times H.χ (2 ^ 28) H.d 1 H.om H.os ket (fun _ => ket H.d) (k * H.χ + a) (0 * H.χ + b) (H.len k a) (H.int 2 k) else 2 ^ 25

protected def gram (c e i j : ℕ) : ℝ :=
  let E := H.J + H.d
  let row i a := if i < E then i * H.χ + a else E * H.χ
  let x i a := if i < E then mat i a 0 % 2 ^ 26 else 2 ^ 25
  let t i j : ℝ := if i < j ∧ j < E then 0 else ∑ a ∈ range ((H.χ - 1) ^ c), Nat.cast (if e = 1 then if i < j ∧ j < E then 0 else
    rowDot H.χ (2 ^ 26) E E (2 ^ 25) (2 ^ 25) sq0 sq0 (row i (a + c)) (row j (a + c)) ((H.χ + 23) / 24) else x i (a + c) * x j (a + c))
  (if j < i then 2 else 1) * (t i j + t E E - (t i E + t E j))

def cols (k c b : ℕ) : ℕ := ∑ a ∈ range ((H.χ - 1) ^ c),
  if k = 0 then (ket H.d b (a + c)).dist H.os else (sq3 (k - 1) (a + c) b).dist (2 ^ 25) ^ 2

def slack (k σ : ℕ) : ℝ := Nat.cast ((H.int 1 k + 32) * σ + 4 * H.int 1 k * (H.int 2 k + 4))

protected def root (c e k s : ℕ) : ℝ := √(∑ b ∈ range ((H.χ - 1) ^ e), if s = 0 then (H.cols sq3 ket (k + 1) c (b + e) : ℝ) else
  Nat.cast ((H.χ - 1) ^ c) * H.slack k (H.cols sq3 ket 0 0 (b + e) + H.cols sq3 ket 0 1 (b + e)) ^ 2)

def err (c e k : ℕ) : ℝ := if k < H.J then
  if c = 1 ∧ e = 1 then √(33554432 * (H.χ + H.int 5 k + √(33554432 * (H.χ + H.int 6 k + √(33554432 * (H.χ + H.int 7 k + root 1 1 k 0))))))
  else √(gram c e k k)
  else root c e (k - H.J) 1 / Nat.cast (8 * H.int 1 (k - H.J) * H.int 2 (k - H.J))

protected def cost (c e k s : ℕ) : ℝ := H.err gram root c e k + s * √(gram c e k k) + H.huge - H.huge

def unit (k : ℕ) : ℝ := 2 ^ (H.I.bigShift 0 + H.int 0 k + H.I.bigShift 6) * Nat.cast (4 * H.int 1 k * H.int 2 k)

protected def vec (x n k : ℕ) : ℝ := if k < H.J then H.w x n k else ∑ a ∈ range (H.nA - (n - 1)), letI a := n - 1 + a
  (H.unit (k - H.J) / 2 ^ (H.eM + H.eS) * H.Φ (k - H.J) (H.int 3 x) a + H.huge - H.huge) *
    ends (Disc.loc H.x (H.int 3 x) (Disc.mid H.y x)) (Disc.rad H.y x / Disc.rad H.x (H.int 3 x)) n a

def part (v : ℕ → ℝ) (z r : ℕ) : ℝ :=
  let s := ∑ i ∈ range r, v i * if z = 4 then (-1) ^ H.sign * (Nat.cast (mat i 0 0 % 2 ^ 26) - 33554432) else
    ∑ j ∈ range (i + 1), v j * gram (z / 2 % 2) (z % 2) i j
  ∑ k ∈ range (H.J + H.d), |v k| * cost (z / 2 % 2) (z % 2) k (if k < r then 0 else 1) + if z = 4 then s else √s

/-- Only the first `d` matrices are multiplied by `S`. -/
def rest (v : ℕ → ℝ) : ℝ := ∑ k ∈ range (H.all - H.d), |v (H.J + H.d + k)| * (H.top 0 (H.d + k) * H.top 6 0 / H.unit (H.d + k) + H.huge - H.huge)

abbrev Fits (x z : ℕ) : Prop :=
  letI s := ∑ n ∈ range H.nA, bound x (n + 2) (z % 4)
  bound x 0 z + s ≤ H.F x z 0 * (H.y (x + 1) - H.y x) ∧ bound x 1 z + s ≤ H.F x z 1 * (H.y (x + 1) - H.y x) ∧
    H.int 3 x < H.nP ∧ H.x (H.int 3 x) ≤ H.y x ∧ H.y (x + 1) ≤ H.x (H.int 3 x + 1)

abbrev Sizes (k : ℕ) : Prop :=
  k < H.I.bigCount 0 ∧ 0 < H.I.bigCount 6 ∧ H.om < 2 ^ 28 ∧ H.os < 2 ^ 28 ∧ 0 < H.int 2 k ∧ In (2 ^ 30) (H.int 1 k)

/-- If `ctMajor()` is zero, then `C`. -/
def Program (C : Prop) : Prop :=
  ∀ ket, ket = H.ket → ∀ (mix : ℕ → ℕ → ℕ → ℕ) mat,
  mat = (fun k a b : ℕ => if k < H.J then mix k a b else decode H.χ (H.ms ket) (pos H.χ (k - H.J) a b)) →
  ∀ sq0, sq0 = (fun k a b : ℕ => if b = 0 then 2 ^ 25 else mat k a b) →
  ∀ sq1, sq1 = square H.χ (H.J + H.d) H.J sq0 (H.int 5) → ∀ sq2, sq2 = square H.χ H.J H.J sq1 (H.int 6) → ∀ sq3, sq3 = square H.χ H.J H.J sq2 (H.int 7) →
  ∀ gram, gram = H.gram mat sq0 → ∀ root, root = H.root sq3 ket → ∀ cost, cost = H.cost gram root → ∀ vec, vec = H.vec →
  ∀ bound, bound = (fun x n z => H.part mat gram cost (vec x n) z (if n < H.order then H.J + H.d else 0) + H.rest (vec x n)) →
  ∀ fits : ℕ → ℕ → ℕ, fits = (fun x z => if H.Fits bound x z then 0 else 1) →
  letI In q x := (if In q x then 0 else 1) = 0
  ∀ good : ℕ → ℕ → ℕ → ℕ, good = (fun k a b => if In (2 ^ 28) (ket k a b) ∧
    (0 < k ∨ In (2 ^ 28) (ket H.d a b) ∧ (min a 1 = min b 1 ∨ ket H.d a b = H.os)) ∧
    (In (2 ^ 26) (mat (H.J + k) a b) ∧ In (2 ^ 26) (mat (H.J + k) b a)) ∧
    (H.J ≤ k ∨ In (2 ^ 26) (sq1 k a b) ∧ In (2 ^ 26) (sq2 k a b) ∧ In (2 ^ 26) (sq3 k a b)) then 0 else 1) →
  (0 < H.χ ∧ 0 < H.d ∧ H.J ≤ H.d ∧ H.d ≤ H.all ∧ H.y 0 = 0 ∧ H.y H.cells = H.x H.nP) ∧
  (∀ k < H.all, H.Sizes k) ∧ (∀ k < H.d, ∀ a < H.χ, ∀ b < a + 1, good k a b = 0) ∧
  (∀ x < H.cells * 5, fits (x / 5) (x % 5) = 0) → C

def target (k : ℕ) : Sq H.χ := if k < H.J then 0 else (H.unit (k - H.J))⁻¹ • (big H.χ H.I 0 (k - H.J) * big H.χ H.I 6 0)

def Exact : Prop := ∀ a b : Fin H.χ, ket H.d a b < 2 ^ 28 ∧ big H.χ H.I 6 0 b a = 2 ^ H.I.bigShift 6 * (ket H.d a b - H.os)

variable {H mat sq0 sq3 ket gram root cost bound} {c e k z : ℕ}

theorem ms_le (ek : ket = H.ket) (hk : k < H.d) (h : H.Sizes k) (hS : H.Exact ket) (hM : ∀ a < H.χ, ∀ b < a + 1, In (2 ^ 28) (ket k a b))
    (a b : Fin H.χ) (p : 0 < H.ms ket k a b) : |H.target (H.J + k) a b - (H.ms ket k a b - (2 ^ 25 : ℕ))| ≤
      H.slack k (∑ x : Fin H.χ, (ket H.d b x).dist H.os) / Nat.cast (8 * H.int 1 k * H.int 2 k) := by
  obtain ⟨ck, -, om, os, u, U, U'⟩ := h
  --> ck : k < H.I.bigCount 0;  om : H.om < 2 ^ 28;  os : H.os < 2 ^ 28;  u : 0 < H.int 2 k
  --> U : 0 < H.int 1 k;  U' : H.int 1 k < 2 ^ 30
  have i : |(sig H.χ (2 ^ 28) H.om (ket k) * (sig H.χ (2 ^ 28) H.os (ket H.d))ᵀ) a b / (4 * H.int 2 k) - (H.ms ket k a b - (2 ^ 25 : ℕ))| ≤
      (2 * H.int 2 k + 8) / (4 * H.int 2 k) := by
    have z (x) (h : x < H.χ) (l : H.len k a * 24 ≤ x) : ket k a x = H.om :=
      all_pairs (P := fun a b => ¬(b < H.I.bigLen 0 k a ∧ a < H.I.bigLen 0 k b) → ket k a b = H.om)
        (fun _ _ p q => Eq.trans (ek ▸ sym_comm ..) (p (q ·.symm)))
        (fun a ha b hb q => by rw [ek, Major.ket, sym_eq (Nat.lt_succ_of_lt hk) ha (Nat.le_of_lt_succ hb), if_pos hk, read, if_neg q])
        a ⟨x, h⟩ fun ⟨(q : x < _), _⟩ => by rw [len] at l; /-> x : ℕ;  h : x < H.χ;  l : (min (H.I.bigLen 0 k ↑a) H.χ + 23) / 24 * 24 ≤ x;  x✝ : ↑⟨x, h⟩ < H.I.bigLen 0 k ↑a ∧ ↑a < H.I.bigLen 0 k ↑⟨x, h⟩;  q : x < H.I.bigLen 0 k ↑a;  right✝ : ↑a < H.I.bigLen 0 k ↑⟨x, h⟩  ⊢ False -/ omega
    unfold ms at p ⊢
    --> p : 0 < if ↑a < H.χ ∧ 0 < H.len k ↑a then times H.χ (2 ^ 28) H.d 1 H.om H.os ket (fun x => ket H.d) (k * H.χ + ↑a) (0 * H.χ + ↑b) (H.len k ↑a) (H.int 2 k) else 2 ^ 25
    --> ⊢ |… - (↑(if ↑a < H.χ ∧ 0 < H.len k ↑a then times H.χ (2 ^ 28) H.d 1 H.om H.os ket (fun x => ket H.d) (k * H.χ + ↑a) (0 * H.χ + ↑b) (H.len k ↑a) (H.int 2 k) else 2 ^ 25) - ↑(2 ^ 25))| ≤ …
    split_ifs at p ⊢
    --> h✝ : ↑a < H.χ ∧ 0 < H.len k ↑a
    --> p : 0 < times H.χ (2 ^ 28) H.d 1 H.om H.os ket (fun x => ket H.d) (k * H.χ + ↑a) (0 * H.χ + ↑b) (H.len k ↑a) (H.int 2 k)
    --> ⊢ |… - (↑(times H.χ (2 ^ 28) H.d 1 H.om H.os ket (fun x => ket H.d) (k * H.χ + ↑a) (0 * H.χ + ↑b) (H.len k ↑a) (H.int 2 k)) - ↑(2 ^ 25))| ≤ …
    · rw [← rowDot_eq ket (fun _ => ket H.d) (by decide) om os hk one_pos a b (by rw [len]; omega) z]
      exact quot_le u rfl p
    --> h✝ : ¬(↑a < H.χ ∧ 0 < H.len k ↑a);  p : 0 < 2 ^ 25  ⊢ |… - (↑(2 ^ 25) - ↑(2 ^ 25))| ≤ …
    rw [mul_apply, sum_eq_zero fun x _ => by rw [sig, of_apply, z x x.2 (by omega), Nat.mod_eq_of_lt om, sub_self, zero_mul],
      zero_div, sub_self, sub_self, abs_zero]
    --> ⊢ 0 ≤ (2 * ↑(H.int 2 k) + 8) / (4 * ↑(H.int 2 k))
    positivity
  refine (abs_sub_le ..).trans ((add_le_add_right i _).trans ?_)
  --> ⊢ |H.target (H.J + k) a b - (sig H.χ (2 ^ 28) H.om (ket k) * (sig H.χ (2 ^ 28) H.os (ket H.d))ᵀ) a b / (4 * ↑(H.int 2 k))| + (2 * ↑(H.int 2 k) + 8) / (4 * ↑(H.int 2 k)) ≤ …
  clear i p
  have sy : (big H.χ H.I 0 k)ᵀ = _ := Matrix.ext fun _ _ => congrArg Int.cast (H.I.Big_symm two_pos ..)
  --> sy : (big H.χ H.I 0 k)ᵀ = fun x x_1 => ↑(H.I.Big 0 k ↑x ↑x_1)
  rw [target, if_neg (by omega), Nat.add_sub_cancel_left, Matrix.smul_apply, mul_apply, mul_apply, smul_sum, sum_div, ← sum_sub_distrib]
  --> ⊢ |∑ x, ((H.unit k)⁻¹ • (big H.χ H.I 0 k a x * big H.χ H.I 6 0 x b) - sig H.χ (2 ^ 28) H.om (ket k) a x * (sig H.χ (2 ^ 28) H.os (ket H.d))ᵀ x b / (4 * ↑(H.int 2 k)))| + … ≤ …
  refine (add_le_add_left (norm_sum_le_of_le (E := ℝ) _
    (n := fun x : Fin H.χ => (ket H.d b x).dist H.os * ((H.int 1 k + 32) / (8 * H.int 1 k * H.int 2 k))) fun x _ => ?_) _).trans_eq ?_
  swap
  --> ⊢ ∑ b_1, ↑((ket H.d ↑b ↑b_1).dist H.os) * ((↑(H.int 1 k) + 32) / (8 * ↑(H.int 1 k) * ↑(H.int 2 k))) + … = …
  · rw [slack, ← sum_mul]; push_cast; /-> ⊢ (∑ i, ↑((ket H.d ↑b ↑i).dist H.os)) * … + … = ((↑(H.int 1 k) + 32) * ∑ x, ↑((ket H.d ↑b ↑x).dist H.os) + 4 * ↑(H.int 1 k) * (↑(H.int 2 k) + 4)) / (8 * ↑(H.int 1 k) * ↑(H.int 2 k)) -/ field
  --> x : Fin H.χ;  x✝ : x ∈ univ
  --> ⊢ ‖… - …‖ ≤ ↑((ket H.d ↑b ↑x).dist H.os) * ((↑(H.int 1 k) + 32) / (8 * ↑(H.int 1 k) * ↑(H.int 2 k)))
  obtain ⟨l, m⟩ := big_le ck U' sy hM ek (Nat.lt_succ_of_lt hk) (fun _ _ => if_pos hk) x a
  --> l : ket k ↑x ↑a < 2 ^ 28
  --> m : |big H.χ H.I 0 k a x - 2 ^ (H.I.bigShift 0 + H.int 0 k) * ↑(H.int 1 k) * (↑(ket k ↑x ↑a) - ↑H.om)| ≤ 2 ^ H.I.bigShift 0 * (2 ^ H.int 0 k * ↑(H.int 1 k / 2) + 16 * (2 ^ H.int 0 k - 1))
  rw [show ket k x a = ket k a x from ek ▸ sym_comm ..] at l m
  --> l : ket k ↑a ↑x < 2 ^ 28;  m : |big H.χ H.I 0 k a x - … * (↑(ket k ↑a ↑x) - ↑H.om)| ≤ …
  simp only [sig, transpose_apply, of_apply, Nat.mod_eq_of_lt, l, hS b x]
  --> ⊢ ‖(H.unit k)⁻¹ • (big H.χ H.I 0 k a x * (2 ^ H.I.bigShift 6 * (↑(ket H.d ↑b ↑x) - ↑H.os))) - (↑(ket k ↑a ↑x) - ↑H.om) * (↑(ket H.d ↑b ↑x) - ↑H.os) / (4 * ↑(H.int 2 k))‖ ≤ …
  grw [Nat.cast_div_le, sub_le_self _ zero_le_one] at m
  --> m : … ≤ 2 ^ H.I.bigShift 0 * (2 ^ H.int 0 k * (↑(H.int 1 k) / ↑2) + 16 * 2 ^ H.int 0 k)
  refine le_of_eq_of_le (congrArg _ ?_) ((norm_mul_le_of_le (norm_mul_le_of_le (α := ℝ) m (abs_cast_sub (ket H.d b x) H.os).le)
    (norm_of_nonneg (r := 2 ^ H.I.bigShift 6 / H.unit k) (by unfold unit; positivity)).le).trans_eq ?_)
  --> ⊢ … = (big H.χ H.I 0 k a x - 2 ^ (H.I.bigShift 0 + H.int 0 k) * ↑(H.int 1 k) * (↑(ket k ↑a ↑x) - ↑H.om)) * (↑(ket H.d ↑b ↑x) - ↑H.os) * (2 ^ H.I.bigShift 6 / H.unit k)
  all_goals rw [unit]; push_cast [smul_eq_mul, pow_add]; field

theorem norm_sum_sq {χ : ℕ} (A : ℕ → Sq χ) (r : ℕ) : trace ((∑ i ∈ range r, A i) * (∑ i ∈ range r, A i)ᵀ) =
    ∑ i ∈ range r, ∑ j ∈ range (i + 1), (if j < i then 2 else 1) * trace (A i * (A j)ᵀ) := by
  induction r with | zero => simp | succ r h => ?_
  --> h : ((∑ i ∈ range r, A i) * (∑ i ∈ range r, A i)ᵀ).trace = ∑ i ∈ range r, ∑ j ∈ range (i + 1), (if j < i then 2 else 1) * (A i * (A j)ᵀ).trace
  --> ⊢ ((∑ i ∈ range (r + 1), A i) * (∑ i ∈ range (r + 1), A i)ᵀ).trace = ∑ i ∈ range (r + 1), …
  simp only [sum_range_succ _ r]
  --> ⊢ ((∑ i ∈ range r, A i + A r) * (∑ i ∈ range r, A i + A r)ᵀ).trace = ∑ i ∈ range r, … + (∑ j ∈ range r, (if j < r then 2 else 1) * (A r * (A j)ᵀ).trace + (if r < r then 2 else 1) * (A r * (A r)ᵀ).trace)
  rw [← h, sum_congr rfl fun j h => congrArg (· * trace (A r * (A j)ᵀ)) (if_pos (mem_range.1 h)), ← mul_sum, ← trace_sum, ← Finset.mul_sum, ← transpose_sum]
  --> ⊢ … = ((∑ i ∈ range r, A i) * (∑ i ∈ range r, A i)ᵀ).trace + (2 * (A r * (∑ i ∈ range r, A i)ᵀ).trace + …)
  simp only [transpose_add, mul_add, add_mul, trace_add, lt_irrefl, if_false]
  --> ⊢ trace … + trace (A r * (∑ i ∈ range r, A i)ᵀ) + (trace ((∑ i ∈ range r, A i) * (A r)ᵀ) + trace (A r * (A r)ᵀ)) = ((∑ i ∈ range r, A i) * (∑ i ∈ range r, A i)ᵀ).trace + (… + 1 * (A r * (A r)ᵀ).trace)
  rw [← trace_transpose ((∑ i ∈ range r, A i) * (A r)ᵀ), transpose_mul, transpose_transpose]
  --> ⊢ … + ((A r * (∑ i ∈ range r, A i)ᵀ).trace + trace (A r * (A r)ᵀ)) = …
  ring

def Gram (H : Major) (mat : ℕ → ℕ → ℕ → ℕ) (G : ℕ → ℕ → ℝ) (c e : ℕ) : Prop :=
  ∀ i < H.J + H.d, ∀ j ≤ i, G i j = (if j < i then 2 else 1) * trace (blk c e (mid25 H.χ mat i) * (blk c e (mid25 H.χ mat j))ᵀ)

theorem mask (h : sq0 = fun k a b : ℕ => if b = 0 then 2 ^ 25 else mat k a b) (χ k : ℕ) : mid25 χ sq0 k = mid25 χ mat k * proj 1 := by
  ext a ⟨_ | b, _⟩ <;> simp [h, sig, proj, ind]

theorem gram_eq (h0 : 0 < H.χ) (h : ∀ k, mid25 H.χ sq0 k = mid25 H.χ mat k * proj 1) (hc : c < 2) (he : e < 2) :
    H.Gram mat (H.gram mat sq0 c e) c e := fun i hi j l => by
  --> ⊢ H.gram mat sq0 c e i j = (if j < i then 2 else 1) * ((blk c e) (mid25 H.χ mat i) * ((blk c e) (mid25 H.χ mat j))ᵀ).trace
  have hj := l.trans_lt hi
  --> hj : j < H.J + H.d
  simp only [Major.gram, hi, hj, l.not_gt, hj.not_gt, lt_irrefl, false_and, and_false, if_true, if_false, ← sum_add_distrib, ← sum_sub_distrib]
  refine congrArg₂ _ rfl ?_
  rw [blk_eq, blk_eq, mul_assoc (proj c), mul_assoc (proj c) _ (proj e), trace_proj]
  generalize hf : (fun a : ℕ => (_ - _ : ℝ)) = f
  --> f : ℕ → ℝ
  --> ⊢ (range ((H.χ - 1) ^ c)).sum f = ∑ α, ind c ↑α * (mid25 H.χ mat i * proj e * (mid25 H.χ mat j * proj e)ᵀ) α α
  obtain ⟨F, rfl, hF⟩ : ∃ F : ℕ → ℝ, (fun a => F (a + c)) = f ∧
      ∀ a : Fin H.χ, F a = (mid25 H.χ mat i * proj e * (mid25 H.χ mat j * proj e)ᵀ : Sq H.χ) a a := by
    subst hf
    obtain rfl | rfl : e = 0 ∨ e = 1 := by omega
    · refine ⟨fun a => ((mat i a 0 % 2 ^ 26 : ℕ) - (2 ^ 25 : ℕ)) * ((mat j a 0 % 2 ^ 26 : ℕ) - (2 ^ 25 : ℕ)), funext fun a => ?_, fun a => ?_⟩
      --> a : ℕ  ⊢ (long)
      · simp only [zero_ne_one, if_false, Nat.cast_mul]; /-> ⊢ (↑(mat i (a + c) 0 % 2 ^ 26) - ↑(2 ^ 25)) * (↑(mat j (a + c) 0 % 2 ^ 26) - ↑(2 ^ 25)) = ↑(mat i (a + c) 0 % 2 ^ 26) * ↑(mat j (a + c) 0 % 2 ^ 26) + ↑(2 ^ 25) * ↑(2 ^ 25) - (↑(mat i (a + c) 0 % 2 ^ 26) * ↑(2 ^ 25) + ↑(2 ^ 25) * ↑(mat j (a + c) 0 % 2 ^ 26)) -/ ring
      --> a : Fin H.χ
      --> ⊢ (fun a => (↑(mat i a 0 % 2 ^ 26) - ↑(2 ^ 25)) * (↑(mat j a 0 % 2 ^ 26) - ↑(2 ^ 25))) ↑a = (mid25 H.χ mat i * proj 0 * (mid25 H.χ mat j * proj 0)ᵀ) a a
      rw [mul_apply, Fintype.sum_eq_single ⟨0, h0⟩] <;> simp +contextual [proj, sig, ind, Fin.ext_iff, -transpose_mul]
    · simp only [← h]
      let w i j : ℝ := rowDot H.χ (2 ^ 26) (H.J + H.d) (H.J + H.d) (2 ^ 25) (2 ^ 25) sq0 sq0 i j ((H.χ + 23) / 24)
      let z := (H.J + H.d) * H.χ
      exact ⟨fun a => w (i * H.χ + a) (j * H.χ + a) + w z z - (w (i * H.χ + a) z + w z (j * H.χ + a)), rfl,
        fun a => rowDot_eq _ _ (by decide) (by decide) (by decide) hi hj a a le_rfl (by omega)⟩
  --> ⊢ ∑ a ∈ range ((H.χ - 1) ^ c), F (a + c) = …
  simp only [sum_cls h0 hc, hF]

theorem root_op (h0 : 0 < H.χ) (hc : c < 2) (he : e < 2) {A : Sq H.χ} (h : ∀ a b, |A a b| = (sq3 k a b).dist (2 ^ 25)) :
    Op (blk c e A) (H.root sq3 ket c e k 0) := by
  refine (op_entries h0 hc he (fun a b => (sq3 k a b).dist (2 ^ 25)) fun a b => (h a b).le).mono ?_
  --> ⊢ √(∑ b ∈ range ((H.χ - 1) ^ e), ∑ a ∈ range ((H.χ - 1) ^ c), ↑((sq3 k (a + c) (b + e)).dist (2 ^ 25)) ^ 2) ≤ H.root sq3 ket c e k 0
  simp only [Major.root, cols, if_true, k.succ_ne_zero, if_false, Nat.cast_sum, Nat.cast_pow]
  --> ⊢ … ≤ √(∑ x ∈ range ((H.χ - 1) ^ e), ∑ x_1 ∈ range ((H.χ - 1) ^ c), ↑((sq3 (k + 1 - 1) (x_1 + c) (x + e)).dist (2 ^ 25)) ^ 2)
  rfl

theorem root_err (h0 : 0 < H.χ) (hc : c < 2) (he : e < 2) {A : Sq H.χ} {u : ℕ}
    (h : ∀ a b, |A a b| ≤ H.slack k (∑ x : Fin H.χ, (ket H.d b x).dist H.os) / u) : Op (blk c e A) (H.root sq3 ket c e k 1 / u) := by
  refine (op_entries h0 hc he (fun _ b => H.slack k (∑ x : Fin H.χ, (ket H.d b x).dist H.os) / u) h).mono ?_
  --> ⊢ √(∑ b ∈ range ((H.χ - 1) ^ e), ∑ a ∈ range ((H.χ - 1) ^ c), (H.slack k (∑ x, (ket H.d (b + e) ↑x).dist H.os) / ↑u) ^ 2) ≤ H.root sq3 ket c e k 1 / ↑u
  have (b : ℕ) : H.cols sq3 ket 0 0 b + H.cols sq3 ket 0 1 b = ∑ x ∈ range (H.χ - 1 + 1), (ket H.d b x).dist H.os := by
    rw [sum_range_succ', add_comm]; /-> ⊢ H.cols sq3 ket 0 1 b + H.cols sq3 ket 0 0 b = ∑ k ∈ range (H.χ - 1), (ket H.d b (k + 1)).dist H.os + (ket H.d b 0).dist H.os -/ simp [cols]
  simp only [Major.root, this, Nat.sub_add_cancel h0, sum_range (n := H.χ), one_ne_zero, if_false, div_pow, ← sum_div]
  --> ⊢ √((∑ i ∈ range ((H.χ - 1) ^ e), ∑ i_1 ∈ range ((H.χ - 1) ^ c), H.slack k (∑ x, (ket H.d (i + e) ↑x).dist H.os) ^ 2) / ↑u ^ 2) ≤ √(∑ x ∈ range ((H.χ - 1) ^ e), ↑((H.χ - 1) ^ c) * H.slack k (∑ i, (ket H.d (x + e) ↑i).dist H.os) ^ 2) / ↑u
  simp only [sum_const, card_range, nsmul_eq_mul, sqrt_div' _ (sq_nonneg _), sqrt_sq u.cast_nonneg, le_refl]

theorem Gram.op {G} (h : H.Gram mat G c e) (l : k < H.J + H.d) : Op (blk c e (mid25 H.χ mat k)) √(G k k) := by
  rw [h k l k le_rfl, if_neg (lt_irrefl k), one_mul, ← norm_eq]; /-> ⊢ Op ((blk c e) (mid25 H.χ mat k)) ‖(blk c e) (mid25 H.χ mat k)‖ -/ exact .norm _

theorem part_bd (h0 : 0 < H.χ) {r : ℕ} (hr : r ≤ H.J + H.d) (G : H.Gram mat (gram (z / 2 % 2) (z % 2)) (z / 2 % 2) (z % 2))
    (h : ∀ k ∈ range (H.J + H.d), Op (blk (z / 2 % 2) (z % 2) (H.target k - mid25 H.χ mat k)) (H.err gram root (z / 2 % 2) (z % 2) k)) (v : ℕ → ℝ) :
    Bd ((-1) ^ H.sign) z (∑ k ∈ range (H.J + H.d), v k • H.target k) (H.part mat gram (H.cost gram root) v z r) := by
  refine .mono (.add (.of_op h0 _ (op_sum (A := fun k => H.target k - if k ∈ range r then mid25 H.χ mat k else 0) (fun k hk => ?_) v))
    (B := ∑ k ∈ range r, v k • mid25 H.χ mat k) ?_) ?_ le_rfl
  --> k : ℕ;  hk : k ∈ range (H.J + H.d)
  --> ⊢ Op ((blk (z / 2 % 2) (z % 2)) (H.target k - if k ∈ range r then mid25 H.χ mat k else 0)) (H.cost gram root (z / 2 % 2) (z % 2) k (if k < r then 0 else 1))
  · have p := h k hk
    --> p : Op ((blk (z / 2 % 2) (z % 2)) (H.target k - mid25 H.χ mat k)) (H.err gram root (z / 2 % 2) (z % 2) k)
    simp only [mem_range, Major.cost, add_sub_cancel_right]
    --> ⊢ Op ((blk (z / 2 % 2) (z % 2)) (H.target k - if k < r then mid25 H.χ mat k else 0)) (H.err gram root (z / 2 % 2) (z % 2) k + ↑(if k < r then 0 else 1) * √(gram (z / 2 % 2) (z % 2) k k))
    split
    --> h✝ : k < r
    --> ⊢ Op ((blk (z / 2 % 2) (z % 2)) (H.target k - mid25 H.χ mat k)) (… + ↑0 * √(gram (z / 2 % 2) (z % 2) k k))
    · rwa [Nat.cast_zero, zero_mul, add_zero]
    --> h✝ : ¬k < r
    --> ⊢ Op ((blk (z / 2 % 2) (z % 2)) (H.target k - 0)) (… + ↑1 * √(gram (z / 2 % 2) (z % 2) k k))
    · simpa only [← map_add, sub_add_cancel, sub_zero, Nat.cast_one, one_mul] using p.add (G.op (mem_range.1 hk))
  --> ⊢ Bd ((-1) ^ H.sign) z (∑ k ∈ range r, v k • mid25 H.χ mat k) (if z = 4 then ∑ i ∈ range r, v i * if z = 4 then (-1) ^ H.sign * (↑(mat i 0 0 % 2 ^ 26) - 33554432) else ∑ j ∈ range (i + 1), v j * gram (z / 2 % 2) (z % 2) i j else √(∑ i ∈ range r, v i * if z = 4 then (-1) ^ H.sign * (↑(mat i 0 0 % 2 ^ 26) - 33554432) else ∑ j ∈ range (i + 1), v j * gram (z / 2 % 2) (z % 2) i j))
  · simp only [Bd, map_sum, LinearMap.map_smul]
    split
    --> h✝ : z = 4
    --> ⊢ (-1) ^ H.sign * trace (∑ x ∈ range r, v x • (blk 0 0) (mid25 H.χ mat x)) ≤ ∑ x ∈ range r, v x * ((-1) ^ H.sign * (↑(mat x 0 0 % 2 ^ 26) - 33554432))
    · simp only [trace_sum, trace_smul, trace_corner h0, mul_sum]
      --> ⊢ ∑ i ∈ range r, (-1) ^ H.sign * v i • mid25 H.χ mat i ⟨0, h0⟩ ⟨0, h0⟩ ≤ …
      exact sum_le_sum fun _ _ => (mul_left_comm (G := ℝ) ..).le
    --> h✝ : ¬z = 4
    --> ⊢ Op (∑ x ∈ range r, v x • (blk (z / 2 % 2) (z % 2)) (mid25 H.χ mat x)) √(∑ x ∈ range r, v x * ∑ j ∈ range (x + 1), v j * gram (z / 2 % 2) (z % 2) x j)
    refine (Op.norm _).mono ((norm_eq _).trans_le (sqrt_le_sqrt ?_))
    --> ⊢ (… * (∑ x ∈ range r, v x • (blk (z / 2 % 2) (z % 2)) (mid25 H.χ mat x))ᵀ).trace ≤ ∑ x ∈ range r, …
    simp only [norm_sum_sq, mul_sum]
    --> ⊢ ∑ i ∈ range r, ∑ j ∈ range (i + 1), (if j < i then 2 else 1) * (v i • (blk (z / 2 % 2) (z % 2)) (mid25 H.χ mat i) * (v j • (blk (z / 2 % 2) (z % 2)) (mid25 H.χ mat j))ᵀ).trace ≤ ∑ x ∈ range r, ∑ i ∈ range (x + 1), v x * (v i * gram (z / 2 % 2) (z % 2) x i)
    refine sum_le_sum fun i hi => sum_le_sum fun j hj => ?_
    --> i : ℕ;  hi : i ∈ range r;  j : ℕ;  hj : j ∈ range (i + 1)
    --> ⊢ … ≤ v i * (v j * gram (z / 2 % 2) (z % 2) i j)
    rw [G i ((mem_range.1 hi).trans_le hr) j (mem_range_succ_iff.1 hj), transpose_smul, smul_mul_smul_comm, trace_smul, smul_eq_mul, mul_left_comm]
    --> ⊢ v i * v j * ((if j < i then 2 else 1) * trace (… * ((blk (z / 2 % 2) (z % 2)) (mid25 H.χ mat j))ᵀ)) ≤ v i * (v j * ((if j < i then 2 else 1) * ((blk (z / 2 % 2) (z % 2)) (mid25 H.χ mat i) * ((blk (z / 2 % 2) (z % 2)) (mid25 H.χ mat j))ᵀ).trace))
    exact (mul_assoc (G := ℝ) ..).le
  --> ⊢ ∑ i ∈ range (H.J + H.d), v i • (H.target i - if i ∈ range r then mid25 H.χ mat i else 0) + ∑ k ∈ range r, v k • mid25 H.χ mat k = ∑ k ∈ range (H.J + H.d), v k • H.target k
  · simp only [smul_sub, sum_sub_distrib, smul_ite, smul_zero, sum_ite_mem]
    --> ⊢ ∑ x ∈ range (H.J + H.d), v x • H.target x - ∑ i ∈ range (H.J + H.d) ∩ range r, v i • mid25 H.χ mat i + … = …
    rw [inter_eq_right.2 (range_mono (by omega)), sub_add_cancel]

theorem Fits.bd {x : ℕ} (f : H.Fits bound x z) (h0 : 0 < H.χ) (kn : Disc.Knots H.x H.nP) (hu : ∀ k < H.all, H.Sizes k)
    (h : ∀ n z, Bd ((-1) ^ H.sign) z (∑ k ∈ range (H.J + H.all), H.vec x n k • H.target k) (bound x n z)) {g : ℝ}
    (hg : g ∈ Set.Ioc (H.y x) (H.y (x + 1))) : Bd ((-1) ^ H.sign) z (H.M g * H.S) (H.line x z g) := by
  obtain ⟨f0, f1, hP, l0, l1⟩ := f
  --> f0 : bound x 0 z + ∑ n ∈ range H.nA, bound x (n + 2) (z % 4) ≤ H.F x z 0 * (H.y (x + 1) - H.y x)
  --> f1 : bound x 1 z + ∑ n ∈ range H.nA, bound x (n + 2) (z % 4) ≤ H.F x z 1 * (H.y (x + 1) - H.y x)
  --> hP : H.int 3 x < H.nP;  l0 : H.x (H.int 3 x) ≤ H.y x;  l1 : H.y (x + 1) ≤ H.x (H.int 3 x + 1)
  have r : 0 < Disc.rad H.y x := half_pos (sub_pos.2 (hg.1.trans_le hg.2))
  obtain ⟨s, -, e⟩ := Disc.loc_eq r g
  --> s : ℝ;  e : g = Disc.mid H.y x + Disc.rad H.y x * s
  have hs : -1 ≤ s ∧ s ≤ 1 := by
    constructor <;> refine le_of_mul_le_mul_left ?_ r <;> simp only [Disc.rad, Disc.mid] at e ⊢ <;> linarith only [e, hg.1, hg.2]
  have w0 : 0 ≤ (1 - (-1) ^ 0 * s) / 2 := by linarith only [hs.2]
  have w1 : 0 ≤ (1 - (-1) ^ 1 * s) / 2 := by linarith only [hs.1]
  have t n (_ : n ∈ range H.nA) := (h (n + 2) (z % 4)).op (z.mod_lt four_pos)
  --> t : ∀ n ∈ range H.nA, Op ((blk (z % 4 / 2 % 2) (z % 4 % 2)) (∑ k ∈ range (H.J + H.all), H.vec x (n + 2) k • H.target k)) (bound x (n + 2) (z % 4))
  rw [show z % 4 / 2 % 2 = z / 2 % 2 by omega, show z % 4 % 2 = z % 2 by omega] at t
  --> t : ∀ n ∈ range H.nA, Op ((blk (z / 2 % 2) (z % 2)) …) (bound x (n + 2) (z % 4))
  refine (((Bd.of_op h0 _ (op_sum t fun n => basis s (n + 2))).add ((h 1 z).smul w1)).add ((h 0 z).smul w0)).mono ?_ ?_
  swap
  --> ⊢ ∑ i ∈ range H.nA, |basis s (i + 2)| * bound x (i + 2) (z % 4) + (1 - (-1) ^ 1 * s) / 2 * bound x 1 z + (1 - (-1) ^ 0 * s) / 2 * bound x 0 z ≤ H.line x z g
  · grw [sum_le_sum fun n hn => mul_le_of_le_one_left (t n hn).1 (basis_le (abs_le.2 hs) n)]
    --> ⊢ ∑ i ∈ range H.nA, bound x (i + 2) (z % 4) + … + … ≤ H.line x z g
    rw [Profile.line, e, Disc.rad, Disc.mid]
    --> ⊢ … ≤ H.F x z 0 * (H.y (x + 1) - ((H.y (x + 1) + H.y x) / 2 + (H.y (x + 1) - H.y x) / 2 * s)) + H.F x z 1 * ((H.y (x + 1) + H.y x) / 2 + (H.y (x + 1) - H.y x) / 2 * s - H.y x)
    linarith only [mul_le_mul_of_nonneg_left f0 w0, mul_le_mul_of_nonneg_left f1 w1]
  --> ⊢ ∑ i ∈ range H.nA, basis s (i + 2) • ∑ k ∈ range (H.J + H.all), H.vec x (i + 2) k • H.target k + ((1 - (-1) ^ 1 * s) / 2) • ∑ k ∈ range (H.J + H.all), H.vec x 1 k • H.target k + ((1 - (-1) ^ 0 * s) / 2) • ∑ k ∈ range (H.J + H.all), H.vec x 0 k • H.target k = H.M g * H.S
  trans ∑ n ∈ range (H.nA + 2), basis s n • ∑ k ∈ range (H.J + H.all), H.vec x n k • H.target k
  --> ⊢ … = ∑ n ∈ range (H.nA + 2), basis s n • ∑ k ∈ range (H.J + H.all), H.vec x n k • H.target k
  · rw [sum_range_succ', sum_range_succ']; /-> ⊢ … = ∑ k ∈ range H.nA, basis s (k + 1 + 1) • ∑ k_1 ∈ range (H.J + H.all), H.vec x (k + 1 + 1) k_1 • H.target k_1 + basis s (0 + 1) • ∑ k ∈ range (H.J + H.all), H.vec x (0 + 1) k • H.target k + basis s 0 • ∑ k ∈ range (H.J + H.all), H.vec x 0 k • H.target k -/ rfl
  --> ⊢ ∑ n ∈ range (H.nA + 2), basis s n • ∑ k ∈ range (H.J + H.all), H.vec x n k • H.target k = H.M g * H.S
  simp only [smul_sum, smul_smul]
  --> ⊢ ∑ x_1 ∈ range (H.nA + 2), ∑ x_2 ∈ range (H.J + H.all), (basis s x_1 * H.vec x x_1 x_2) • H.target x_2 = H.M g * H.S
  rw [sum_comm, sum_range_add, sum_eq_zero fun k hk => by simp only [target, if_pos (mem_range.1 hk), smul_zero, sum_const_zero],
    zero_add, M, Finset.sum_mul]
  --> ⊢ ∑ x_1 ∈ range H.all, ∑ x_2 ∈ range (H.nA + 2), (basis s x_2 * H.vec x x_2 (H.J + x_1)) • H.target (H.J + x_1) = ∑ i ∈ range H.all, ((2 ^ H.eM)⁻¹ * Disc.spline H.x H.nP H.nA (H.Φ i) g) • big H.χ H.I 0 i * H.S
  refine sum_congr rfl fun k hk => ?_
  --> k : ℕ;  hk : k ∈ range H.all
  --> ⊢ ∑ x_1 ∈ range (H.nA + 2), (basis s x_1 * H.vec x x_1 (H.J + k)) • H.target (H.J + k) = ((2 ^ H.eM)⁻¹ * Disc.spline H.x H.nP H.nA (H.Φ k) g) • big H.χ H.I 0 k * H.S
  simp only [target, Major.vec, (Nat.le_add_right ..).not_gt, if_false, Nat.add_sub_cancel_left, add_sub_cancel_right]
  --> ⊢ ∑ x_1 ∈ range (H.nA + 2), (basis s x_1 * ∑ x_2 ∈ range (H.nA - (x_1 - 1)), H.unit k / 2 ^ (H.eM + H.eS) * H.Φ k (H.int 3 x) (x_1 - 1 + x_2) * ends (Disc.loc H.x (H.int 3 x) (Disc.mid H.y x)) (Disc.rad H.y x / Disc.rad H.x (H.int 3 x)) x_1 (x_1 - 1 + x_2)) • (H.unit k)⁻¹ • (big H.χ H.I 0 k * big H.χ H.I 6 0) = …
  simp only [fun t δ n (c : ℝ) => (skip_ends t δ n H.nA (c * H.Φ k (H.int 3 x) ·)).symm, mul_sum]
  --> ⊢ ∑ x_1 ∈ range (H.nA + 2), (∑ i ∈ range H.nA, basis s x_1 * (H.unit k / 2 ^ (H.eM + H.eS) * H.Φ k (H.int 3 x) i * ends … … x_1 i)) • … = …
  rw [← sum_smul, smul_smul, S, smul_mul_smul_comm, sum_comm, Disc.spline,
    kn.pan_eq hP.le (Disc.pan_last (l0.trans_lt hg.1)) (hg.2.trans l1), Disc.piece, if_pos hP, Disc.poly, mul_sum, sum_mul, sum_mul]
  --> ⊢ (∑ i ∈ range H.nA, (∑ x_1 ∈ range (H.nA + 2), …) * (H.unit k)⁻¹) • (big H.χ H.I 0 k * big H.χ H.I 6 0) = (∑ i ∈ range H.nA, (2 ^ H.eM)⁻¹ * (H.Φ k (H.int 3 x) i * Disc.loc H.x (H.int 3 x) g ^ i) * (2 ^ H.eS)⁻¹) • (big H.χ H.I 0 k * big H.χ H.I 6 0)
  refine congrArg₂ _ (sum_congr rfl fun a ha => ?_) rfl
  --> a : ℕ;  ha : a ∈ range H.nA
  --> ⊢ (∑ x_1 ∈ range (H.nA + 2), basis s x_1 * (H.unit k / 2 ^ (H.eM + H.eS) * H.Φ k (H.int 3 x) a * ends … … x_1 a)) * (H.unit k)⁻¹ = (2 ^ H.eM)⁻¹ * (H.Φ k (H.int 3 x) a * Disc.loc H.x (H.int 3 x) g ^ a) * (2 ^ H.eS)⁻¹
  simp only [mul_left_comm (basis _ _)]
  --> ⊢ (∑ x_1 ∈ range (H.nA + 2), … * (basis s x_1 * …)) * (H.unit k)⁻¹ = …
  obtain ⟨-, -, -, -, u, U, -⟩ := hu k (mem_range.1 hk)
  --> u : 0 < H.int 2 k;  U : 0 < H.int 1 k
  have : H.unit k ≠ 0 := by unfold unit; /-> ⊢ 2 ^ (H.I.bigShift 0 + H.int 0 k + H.I.bigShift 6) * ↑(4 * H.int 1 k * H.int 2 k) ≠ 0 -/ positivity
  rw [← mul_sum, sum_ends _ _ _ (mem_range.1 ha), show s * _ + _ = Disc.loc H.x (H.int 3 x) g by rw [Disc.loc, Disc.loc, e]; ring, pow_add]
  --> ⊢ H.unit k / (2 ^ H.eM * 2 ^ H.eS) * H.Φ k (H.int 3 x) a * Disc.loc H.x (H.int 3 x) g ^ a * (H.unit k)⁻¹ = …
  field

variable (H) in
theorem sound (kn : Disc.Knots H.x H.nP) (sy : (big H.χ H.I 6 0)ᵀ = big H.χ H.I 6 0) (top : ∀ t k, ‖big H.χ H.I t k‖ ≤ H.top t k) :
    H.Program (H.Maj H.M H.S) := by
  rintro ket ek mix mat em sq0 e0 sq1 e1 sq2 e2 sq3 e3 _ rfl _ rfl _ rfl _ rfl _ rfl _ rfl _ rfl ⟨⟨h0, d0, hJ, hd, y0, y1⟩, all, h, f⟩
  --> ket : ℕ → ℕ → ℕ → ℕ;  ek : ket = H.ket;  mix mat : ℕ → ℕ → ℕ → ℕ
  --> em : mat = fun k a b => if k < H.J then mix k a b else decode H.χ (H.ms ket) (pos H.χ (k - H.J) a b)
  --> sq0 : ℕ → ℕ → ℕ → ℕ;  e0 : sq0 = fun k a b => if b = 0 then 2 ^ 25 else mat k a b
  --> sq1 : ℕ → ℕ → ℕ → ℕ;  e1 : sq1 = square H.χ (H.J + H.d) H.J sq0 (H.int 5);  sq2 : ℕ → ℕ → ℕ → ℕ
  --> e2 : sq2 = square H.χ H.J H.J sq1 (H.int 6);  sq3 : ℕ → ℕ → ℕ → ℕ
  --> e3 : sq3 = square H.χ H.J H.J sq2 (H.int 7);  h0 : 0 < H.χ;  d0 : 0 < H.d;  hJ : H.J ≤ H.d
  --> hd : H.d ≤ H.all;  y0 : H.y 0 = 0;  y1 : H.y H.cells = H.x H.nP;  all : ∀ k < H.all, H.Sizes k
  --> f : ∀ x < H.cells * 5, (fun x z => if H.Fits (fun x n z => H.part mat (H.gram mat sq0) (H.cost (H.gram mat sq0) (H.root sq3 ket)) (H.vec x n) z (if n < H.order then H.J + H.d else 0) + H.rest (H.vec x n)) x z then 0 else 1) (x / 5) (x % 5) = 0
  --> ⊢ H.Maj H.M H.S
  have hu k (l : k < H.d) := all k (l.trans_le hd)
  --> hu : ∀ k < H.d, H.Sizes k
  replace e0 := mask e0 H.χ
  --> e0 : ∀ (k : ℕ), mid25 H.χ sq0 k = mid25 H.χ mat k * proj 1
  simp only [ite_eq_left_iff, one_ne_zero, imp_false, not_not] at h f
  --> h : ∀ k < H.d, ∀ a < H.χ, ∀ b < a + 1, In (2 ^ 28) (ket k a b) ∧ (0 < k ∨ In (2 ^ 28) (ket H.d a b) ∧ (min a 1 = min b 1 ∨ ket H.d a b = H.os)) ∧ (In (2 ^ 26) (mat (H.J + k) a b) ∧ In (2 ^ 26) (mat (H.J + k) b a)) ∧ (H.J ≤ k ∨ In (2 ^ 26) (sq1 k a b) ∧ In (2 ^ 26) (sq2 k a b) ∧ In (2 ^ 26) (sq3 k a b))
  --> f : ∀ x < H.cells * 5, H.Fits … (x / 5) (x % 5)
  choose hM hS hB hQ using h
  --> hM : ∀ k < H.d, ∀ a < H.χ, ∀ b < a + 1, In (2 ^ 28) (ket k a b)
  --> hS : ∀ k < H.d, ∀ a < H.χ, ∀ b < a + 1, 0 < k ∨ In (2 ^ 28) (ket H.d a b) ∧ (min a 1 = min b 1 ∨ ket H.d a b = H.os)
  --> hB : ∀ k < H.d, ∀ a < H.χ, ∀ b < a + 1, In (2 ^ 26) (mat (H.J + k) a b) ∧ In (2 ^ 26) (mat (H.J + k) b a)
  --> hQ : ∀ k < H.d, ∀ a < H.χ, ∀ b < a + 1, H.J ≤ k ∨ In (2 ^ 26) (sq1 k a b) ∧ In (2 ^ 26) (sq2 k a b) ∧ In (2 ^ 26) (sq3 k a b)
  replace hS a ha b hb := (hS 0 d0 a ha b hb).resolve_left (lt_irrefl 0)
  --> hS : ∀ a < H.χ, ∀ b < a + 1, In (2 ^ 28) (ket H.d a b) ∧ (min a 1 = min b 1 ∨ ket H.d a b = H.os)
  choose hS dS using hS
  --> hS : ∀ a < H.χ, ∀ b < a + 1, In (2 ^ 28) (ket H.d a b)
  --> dS : ∀ a < H.χ, ∀ b < a + 1, min a 1 = min b 1 ∨ ket H.d a b = H.os
  have ex : H.Exact ket := fun a b => (big_le (u := 1) (hu 0 d0).2.1 (by decide) sy hS ek (lt_add_one _) (fun _ _ => if_neg (lt_irrefl _)) a b).imp_right
    fun h => by simpa [sub_eq_zero] using h
  refine ⟨h0, Matrix.ext fun b a => ?_, y0, fun g hg => sum_eq_zero fun _ _ => ?_, fun x hx z hz g hg => ?_⟩
  --> b a : Fin H.χ  ⊢ (proj 0 * H.S) b a = (H.S * proj 0) b a
  · rw [proj, mul_diagonal, diagonal_mul, S, Matrix.smul_apply, (ex a b).2]
    --> ⊢ ind 0 ↑b * (2 ^ H.eS)⁻¹ • (2 ^ H.I.bigShift 6 * (↑(ket H.d ↑a ↑b) - ↑H.os)) = (2 ^ H.eS)⁻¹ • (2 ^ H.I.bigShift 6 * (↑(ket H.d ↑a ↑b) - ↑H.os)) * ind 0 ↑a
    obtain h | h := all_pairs (fun _ _ => .imp .symm (Eq.trans (ek ▸ sym_comm ..))) dS a b
    --> h : min (↑a) 1 = min (↑b) 1
    · rw [ind, ind, h, mul_comm]
    --> h : ket H.d ↑a ↑b = H.os
    · simp only [h, sub_self, mul_zero, smul_zero, zero_mul]
  --> g : ℝ;  hg : g > H.y H.cells;  x✝¹ : ℕ;  x✝ : x✝¹ ∈ range H.all
  --> ⊢ ((2 ^ H.eM)⁻¹ * Disc.spline H.x H.nP H.nA (H.Φ x✝¹) g) • big H.χ H.I 0 x✝¹ = 0
  · rw [Disc.spline_far _ (y1 ▸ hg), mul_zero, zero_smul]
  --> x : ℕ;  hx : x < H.cells;  z : ℕ;  hz : z < 5;  g : ℝ;  hg : g ∈ Set.Ioc (H.y x) (H.y (x + 1))
  --> ⊢ Bd ((-1) ^ H.sign) z (H.M g * H.S) (H.line x z g)
  replace f := f (x * 5 + z) (by omega)
  --> f : H.Fits … ((x * 5 + z) / 5) ((x * 5 + z) % 5)
  rw [Nat.mul_add_mod_of_lt hz, show _ / 5 = x by omega] at f
  --> f : H.Fits … x z
  refine f.bd h0 kn all (fun n z => ?_) hg
  --> hz : z✝ < 5;  f : H.Fits … x z✝;  n : ℕ
  --> ⊢ Bd ((-1) ^ H.sign) z (∑ k ∈ range (H.J + H.all), H.vec x n k • H.target k) (H.part mat (H.gram mat sq0) (H.cost (H.gram mat sq0) (H.root sq3 ket)) (H.vec x n) z (if n < H.order then H.J + H.d else 0) + H.rest (H.vec x n))
  clear f hg hz hx dS hS
  have hc := (z / 2).mod_lt two_pos
  --> hc : z / 2 % 2 < 2
  have he := z.mod_lt two_pos
  --> he : z % 2 < 2
  have G := gram_eq h0 e0 hc he
  --> G : H.Gram mat (H.gram mat sq0 (z / 2 % 2) (z % 2)) (z / 2 % 2) (z % 2)
  rw [← Nat.add_sub_cancel' hd, ← add_assoc, sum_range_add]
  --> ⊢ Bd ((-1) ^ H.sign) z (∑ x_1 ∈ range (H.J + H.d), H.vec x n x_1 • H.target x_1 + ∑ x_1 ∈ range (H.all - H.d), H.vec x n (H.J + H.d + x_1) • H.target (H.J + H.d + x_1)) …
  refine (part_bd h0 (by split <;> omega) G (fun k hk => ?_) _).add (.of_op h0 _ (op_sum (fun k _ => (((Op.norm _).left_proj _).right_proj _).mono ?_) _))
  swap
  --> k : ℕ;  x✝ : k ∈ range (H.all - H.d)
  --> ⊢ ‖H.target (H.J + H.d + k)‖ ≤ H.top 0 (H.d + k) * H.top 6 0 / H.unit (H.d + k) + H.huge - H.huge
  · have : 0 ≤ H.unit (H.d + k) := by unfold unit; /-> ⊢ 0 ≤ 2 ^ (H.I.bigShift 0 + H.int 0 (H.d + k) + H.I.bigShift 6) * ↑(4 * H.int 1 (H.d + k) * H.int 2 (H.d + k)) -/ positivity
    rw [target, if_neg (by omega), add_assoc, Nat.add_sub_cancel_left, norm_smul_of_nonneg (by positivity), add_sub_cancel_right, inv_mul_eq_div]
    --> ⊢ ‖big H.χ H.I 0 (H.d + k) * big H.χ H.I 6 0‖ / H.unit (H.d + k) ≤ …
    exact div_le_div_of_nonneg_right (norm_mul_le_of_le (top ..) (top ..)) this
  --> k : ℕ;  hk : k ∈ range (H.J + H.d)
  --> ⊢ Op ((blk (z / 2 % 2) (z % 2)) (H.target k - mid25 H.χ mat k)) (H.err (H.gram mat sq0) (H.root sq3 ket) (z / 2 % 2) (z % 2) k)
  generalize z / 2 % 2 = c, z % 2 = e at *
  --> c e : ℕ;  hc : c < 2;  he : e < 2;  G : H.Gram mat (H.gram mat sq0 c e) c e
  --> ⊢ Op ((blk c e) (H.target k - mid25 H.χ mat k)) (H.err (H.gram mat sq0) (H.root sq3 ket) c e k)
  rw [mem_range] at hk
  --> hk : k < H.J + H.d
  rw [err]
  --> ⊢ Op … (if k < H.J then if c = 1 ∧ e = 1 then √(33554432 * (↑H.χ + ↑(H.int 5 k) + √(33554432 * (↑H.χ + ↑(H.int 6 k) + √(33554432 * (↑H.χ + ↑(H.int 7 k) + H.root sq3 ket 1 1 k 0)))))) else √(H.gram mat sq0 c e k k) else H.root sq3 ket c e (k - H.J) 1 / ↑(8 * H.int 1 (k - H.J) * H.int 2 (k - H.J)))
  obtain l | l := lt_or_ge k H.J
  --> l : k < H.J
  · rw [target, if_pos l, if_pos l, zero_sub, map_neg]
    --> ⊢ Op (-(blk c e) (mid25 H.χ mat k)) (if c = 1 ∧ e = 1 then … else √(H.gram mat sq0 c e k k))
    refine .neg ?_
    --> ⊢ Op ((blk c e) (mid25 H.χ mat k)) …
    split
    swap
    --> h✝ : ¬(c = 1 ∧ e = 1)  ⊢ Op ((blk c e) (mid25 H.χ mat k)) √(H.gram mat sq0 c e k k)
    · exact G.op hk
    --> h✝ : c = 1 ∧ e = 1  ⊢ Op ((blk c e) (mid25 H.χ mat k)) …
    obtain ⟨rfl, rfl⟩ := ‹c = 1 ∧ _›
    --> hc he : 1 < 2;  G : H.Gram mat (H.gram mat sq0 1 1) 1 1;  h✝ : 1 = 1 ∧ 1 = 1
    --> ⊢ Op ((blk 1 1) (mid25 H.χ mat k)) …
    choose q1 q2 q3 using fun a ha b hb => (hQ k (l.trans_le hJ) a ha b hb).resolve_left l.not_ge
    --> q1 : ∀ a < H.χ, ∀ b < a + 1, In (2 ^ 26) (sq1 k a b)
    --> q2 : ∀ a < H.χ, ∀ b < a + 1, In (2 ^ 26) (sq2 k a b)
    --> q3 : ∀ a < H.χ, ∀ b < a + 1, In (2 ^ 26) (sq3 k a b)
    refine (op_square h0 e1 hk l q1 (op_square h0 e2 l l q2 (op_square h0 e3 l l q3 (root_op h0 hc he fun a b => ?_)))).congr ?_
    --> a b : Fin H.χ  ⊢ |mid25 H.χ sq3 k a b| = ↑((sq3 k ↑a ↑b).dist (2 ^ 25))
    · rw [mid25, sig, of_apply, Nat.mod_eq_of_lt (sym_in e3 q3 a b).2, abs_cast_sub]
    --> ⊢ (blk 1 1) (mid25 H.χ sq0 k) = (blk 1 1) (mid25 H.χ mat k)
    · simp only [blk_eq, e0, mul_assoc, proj_sq]
  --> l : H.J ≤ k
  obtain ⟨k, rfl⟩ := Nat.le.dest l
  --> hk : H.J + k < H.J + H.d;  l : H.J ≤ H.J + k  ⊢ (long)
  replace hk := Nat.lt_of_add_lt_add_left hk
  --> hk : k < H.d  ⊢ (long)
  rw [if_neg l.not_gt, Nat.add_sub_cancel_left]
  --> ⊢ Op ((blk c e) (H.target (H.J + k) - mid25 H.χ mat (H.J + k))) (H.root sq3 ket c e k 1 / ↑(8 * H.int 1 k * H.int 2 k))
  refine root_err h0 hc he fun a b => ?_
  --> a b : Fin H.χ  ⊢ |… a b| ≤ H.slack k (∑ x, (ket H.d ↑b ↑x).dist H.os) / ↑(8 * H.int 1 k * H.int 2 k)
  obtain ⟨⟨i, j⟩, -⟩ := all_pairs (fun _ _ => .symm) (hB k hk) a b
  --> i : 0 < mat (H.J + k) ↑a ↑b;  j : mat (H.J + k) ↑a ↑b < 2 ^ 26
  simp only [Matrix.sub_apply, sig, of_apply, Nat.mod_eq_of_lt j]
  --> ⊢ |H.target (H.J + k) a b - (↑(mat (H.J + k) ↑a ↑b) - ↑(2 ^ 25))| ≤ …
  simp only [em, if_neg l.not_gt, decode_pos a.2.le b.2, Nat.add_sub_cancel_left] at i ⊢
  --> i : 0 < H.ms ket k ↑a ↑b  ⊢ |H.target (H.J + k) a b - (↑(H.ms ket k ↑a ↑b) - ↑(2 ^ 25))| ≤ …
  exact ms_le ek hk (hu k hk) ex (hM k hk) a b i

end Major

end

end W.Ctr
end

section -- W.Ctr.Mesh
/-! The cells, their Gaussian masses, and the maxima of a profile between them. Cell `n` is both tails. -/

namespace W.Ctr
open Finset Spec MeasureTheory Real
open scoped Matrix.Norms.Frobenius

variable {χ n z : ℕ} {p : Profile} {f : ℕ → ℝ → ℝ → ℕ → ℝ} {a b g : ℝ} {G : Net} {x w : ℕ → ℝ} {B : ℕ → ℕ → ℝ}

def Profile.Peaks (p : Profile) (f : ℕ → ℝ → ℝ → ℕ → ℝ) : Prop := ∀ z a b i, f z a b i =
  if i = 0 ∨ b ≤ p.y 0 ∨ p.y i < a then if z = 4 ∧ 0 < a ∧ b ≤ p.y p.cells then -99 else 0 else
  if b ≤ p.y (i - 8) then f z a b (i - 8) else if b ≤ p.y (i - 1) then f z a b (i - 1) else
  max (f z a b (i - 1)) (max (p.line (i - 1) z (max a (p.y (i - 1)))) (p.line (i - 1) z (min b (p.y i))))

theorem Profile.Peaks.bd {M S} (e : p.Peaks f) (h : p.Maj (χ := χ) M S) (hz : z < 5) (l : 0 < a ∨ 0 < g ∧ g ≤ p.y p.cells → a ≤ g ∧ g ≤ b) :
    Bd ((-1) ^ p.sign) z (if 0 < g then M g * S else 0) (f z a b p.cells) := by
  have key i : f z a b 0 ≤ f z a b i ∧ (i ≤ p.cells → g ≤ p.y i → p.y 0 < g → a ≤ g → g ≤ b → Bd ((-1) ^ p.sign) z (M g * S) (f z a b i)) := by
    induction i using Nat.strong_induction_on with | _ i ih
    --> ih : ∀ m < i, f z a b 0 ≤ f z a b m ∧ (m ≤ p.cells → g ≤ p.y m → p.y 0 < g → a ≤ g → g ≤ b → Bd ((-1) ^ p.sign) z (M g * S) (f z a b m))
    rw [e z a b i, ← (e z a b 0).trans (if_pos (.inl rfl))]
    split_ifs with k l m
    --> k : i = 0 ∨ b ≤ p.y 0 ∨ p.y i < a
    --> ⊢ f z a b 0 ≤ f z a b 0 ∧ (i ≤ p.cells → g ≤ p.y i → p.y 0 < g → a ≤ g → g ≤ b → Bd ((-1) ^ p.sign) z (M g * S) (f z a b 0))
    · refine ⟨le_rfl, fun _ p q r s => ?_⟩
      --> e : p✝.Peaks f;  h : p✝.Maj M S;  l : 0 < a ∨ 0 < g ∧ g ≤ p✝.y p✝.cells → a ≤ g ∧ g ≤ b
      --> ih : ∀ m < i, f z a b 0 ≤ f z a b m ∧ (m ≤ p✝.cells → g ≤ p✝.y m → p✝.y 0 < g → a ≤ g → g ≤ b → Bd ((-1) ^ p✝.sign) z (M g * S) (f z a b m))
      --> k : i = 0 ∨ b ≤ p✝.y 0 ∨ p✝.y i < a;  x✝ : i ≤ p✝.cells;  p : g ≤ p✝.y i;  q : p✝.y 0 < g;  r : a ≤ g
      --> s : g ≤ b  ⊢ Bd ((-1) ^ p✝.sign) z (M g * S) (f z a b 0)
      obtain rfl | k | k := k
      --> ih : ∀ m < 0, f z a b 0 ≤ f z a b m ∧ (m ≤ p✝.cells → g ≤ p✝.y m → p✝.y 0 < g → a ≤ g → g ≤ b → Bd ((-1) ^ p✝.sign) z (M g * S) (f z a b m))
      --> x✝ : 0 ≤ p✝.cells;  p : g ≤ p✝.y 0
      exacts [(q.not_ge p).elim, (q.not_ge (s.trans k)).elim, (k.not_ge (r.trans p)).elim]
    --> k : ¬(i = 0 ∨ b ≤ p.y 0 ∨ p.y i < a);  l : b ≤ p.y (i - 8)
    --> ⊢ f z a b 0 ≤ f z a b (i - 8) ∧ (i ≤ p.cells → g ≤ p.y i → p.y 0 < g → a ≤ g → g ≤ b → Bd ((-1) ^ p.sign) z (M g * S) (f z a b (i - 8)))
    all_goals have lt j := Nat.sub_lt (Nat.pos_of_ne_zero (k <| .inl ·)) (Nat.succ_pos j)
    --> lt : ∀ (j : ℕ), i - j.succ < i
    · exact (ih _ (lt 7)).imp_right fun h _ _ q r s => h (by omega) (s.trans l) q r s
    --> l : ¬b ≤ p.y (i - 8);  m : b ≤ p.y (i - 1);  lt : ∀ (j : ℕ), i - j.succ < i
    --> ⊢ f z a b 0 ≤ f z a b (i - 1) ∧ (i ≤ p.cells → g ≤ p.y i → p.y 0 < g → a ≤ g → g ≤ b → Bd ((-1) ^ p.sign) z (M g * S) (f z a b (i - 1)))
    · exact (ih _ (lt 0)).imp_right fun h _ _ q r s => h (by omega) (s.trans m) q r s
    --> l : ¬b ≤ p.y (i - 8);  m : ¬b ≤ p.y (i - 1);  lt : ∀ (j : ℕ), i - j.succ < i
    --> ⊢ f z a b 0 ≤ max (f z a b (i - 1)) (max (p.line (i - 1) z (max a (p.y (i - 1)))) (p.line (i - 1) z (min b (p.y i)))) ∧ (i ≤ p.cells → g ≤ p.y i → p.y 0 < g → a ≤ g → g ≤ b → Bd ((-1) ^ p.sign) z (M g * S) (max (f z a b (i - 1)) (max (p.line (i - 1) z (max a (p.y (i - 1)))) (p.line (i - 1) z (min b (p.y i))))))
    refine (ih _ (lt 0)).imp le_max_of_le_left fun ih hi hg q r s => ?_
    --> ih : i - Nat.succ 0 ≤ p.cells → g ≤ p.y (i - Nat.succ 0) → p.y 0 < g → a ≤ g → g ≤ b → Bd ((-1) ^ p.sign) z (M g * S) (f z a b (i - Nat.succ 0))
    --> hi : i ≤ p.cells;  hg : g ≤ p.y i;  q : p.y 0 < g;  r : a ≤ g;  s : g ≤ b
    --> ⊢ Bd ((-1) ^ p.sign) z (M g * S) (max (f z a b (i - 1)) (max (p.line (i - 1) z (max a (p.y (i - 1)))) (p.line (i - 1) z (min b (p.y i)))))
    obtain l | l := le_or_gt g (p.y (i - 1))
    --> l : g ≤ p.y (i - 1)
    · exact (ih (by omega) l q r s).mono rfl le_sup_left
    --> l : p.y (i - 1) < g
    refine (h.cell _ ((lt 0).trans_le hi) z hz g ⟨l, (Nat.sub_add_cancel (lt 0).pos).symm ▸ hg⟩).mono rfl (le_max_of_le_right (le_max_iff.2 ?_))
    --> ⊢ p.line (i - Nat.succ 0) z g ≤ p.line (i - 1) z (max a (p.y (i - 1))) ∨ p.line (i - Nat.succ 0) z g ≤ p.line (i - 1) z (min b (p.y i))
    unfold line
    exact (le_total (p.F (i - 1) z 1 - p.F (i - 1) z 0) 0).imp (fun h => by linear_combination mul_le_mul_of_nonpos_left (max_le r l.le) h)
      fun h => by linear_combination mul_le_mul_of_nonneg_left (le_min s hg) h
  by_cases k : 0 < g ∧ g ≤ p.y p.cells
  --> k : 0 < g ∧ g ≤ p.y p.cells
  · exact ((l (.inr k)).elim ((key _).2 le_rfl k.2 (h.zero ▸ k.1))).mono (if_pos k.1).symm le_rfl
  --> k : ¬(0 < g ∧ g ≤ p.y p.cells)
  · rw [ite_eq_right_iff.2 fun i => by rw [h.far g (not_le.1 (not_and.1 k i)), zero_mul]]
    --> ⊢ Bd ((-1) ^ p.sign) z 0 (f z a b p.cells)
    refine .mono ?_ rfl (key _).1
    --> ⊢ Bd ((-1) ^ p.sign) z 0 (f z a b 0)
    rw [e, if_pos (.inl rfl), if_neg fun ⟨_, i, j⟩ => k ((l (.inl i)).imp i.trans_le j.trans')]
    --> ⊢ Bd ((-1) ^ p.sign) z 0 0
    exact .of_op h.pos _ ((Op.norm _).mono (by rw [LinearMap.map_zero, norm_zero]))

structure Mesh (G : Net) (p : Profile) (n : ℕ) (x w : ℕ → ℝ) (B : ℕ → ℕ → ℝ) (f : ℕ → ℝ → ℝ → ℕ → ℝ) : Prop where
  knots : ∀ i, x i = if i = 0 then w 0 else x (i - 1) + |w i|
  peaks : p.Peaks f
  R : ∀ z i j, G.R z i j = if i < n ∧ j < n then f z (x i + 1843 / 1024 - x (j + 1)) (x (i + 1) + 1844 / 1024 - x j) p.cells else
    f z 0 (p.y p.cells) p.cells
  raw : ∀ t i, G.raw t i = letI E i := Disc.erf (√(t / 2 : ℝ) * x i + B 0 n - B 0 n)
    (if t = 0 then theta (max (if i < n then max (x i) (-x (i + 1)) else min (x n) (-x 0)) 0) else
      ((if i < n then E (i + 1) else 2 + E 0) - E i) * √π / (2 * √(t / 2 : ℝ))) + B t i - B t i
  all : ∀ I < G.M + 1, ∀ j < 7, G.At j I

theorem int_theta (t : ℕ) (h : a ≤ b) : letI s := √((t + 1 : ℕ) / 2 : ℝ)
    Gap.HasInt (theta · ^ (t + 1)) (√π / s) ∧ ∫ u in Set.Ioc a b, theta u ^ (t + 1) = (Disc.erf (s * b) - Disc.erf (s * a)) * √π / (2 * s) := by
  have p : (0 : ℝ) < (t + 1 : ℕ) / 2 := by positivity
  have e u : theta u ^ (t + 1) = Disc.G ((t + 1 : ℕ) / 2) u := (exp_nat_mul ..).symm.trans (congrArg _ (by ring))
  simp only [e, ← intervalIntegral.integral_of_le h, ← sqrt_div pi_nonneg]
  --> ⊢ Gap.HasInt (fun x => Disc.G (↑(t + 1) / 2) x) √(π / (↑(t + 1) / 2)) ∧ ∫ (x : ℝ) in a..b, Disc.G (↑(t + 1) / 2) x = …
  refine ⟨⟨integrable_exp_neg_mul_sq p, integral_gaussian _⟩, ?_⟩
  --> ⊢ ∫ (x : ℝ) in a..b, Disc.G (↑(t + 1) / 2) x = (Disc.erf (√(↑(t + 1) / 2) * b) - Disc.erf (√(↑(t + 1) / 2) * a)) * √π / (2 * √(↑(t + 1) / 2))
  simpa only [Disc.mom, sq_sqrt p.le, pow_zero, mul_one, zero_sub, Nat.rec_zero, neg_neg, intervalIntegral.integral_comp_neg]
    using Disc.mom_zero (x := (Nat.casesOn · (-b) fun _ => -a)) (sqrt_pos.2 p).ne' 0 0

theorem exists_cell (h : Monotone x) (n : ℕ) : ∃ c : ℝ → ℕ, Measurable c ∧ (∀ u, c u < n + 1) ∧
    (∀ i < n, c ⁻¹' {i} = Set.Ioc (x i) (x (i + 1))) ∧ ∀ u, x 0 < u → ∀ i ≤ c u, x i < u := by
  have e u : ∃ i, i = n ∨ u ∈ Set.Ioc (x i) (x (i + 1)) := ⟨n, .inl rfl⟩
  refine ⟨_, measurable_find e fun _ => (MeasurableSet.const _).union measurableSet_Ioc, fun u => Nat.lt_succ_of_le (Nat.find_le (.inl rfl)),
    fun i l => Set.ext fun u => (Nat.find_eq_iff _).trans ⟨(·.1.resolve_left l.ne),
      fun k => ⟨.inr k, fun j m => not_or.2 ⟨(m.trans l).ne, fun q => k.1.not_ge (q.2.trans (h m))⟩⟩⟩,
    fun u l => Nat.rec (fun _ => l) fun i ih k => lt_of_not_ge fun m => Nat.find_min (e u) k (.inr ⟨ih (Nat.le_of_lt k), m⟩)⟩

theorem Mesh.eigen (h : Mesh G p n x w B f) {s : State χ} (m : p.Maj s.M s.S) (hs : s.Valid) (hb : s.Bounds G.k)
    (eΛ : s.Λ = .diagonal (G.lam ·.1)) (e : G.N = n + 1 ∧ G.dim = χ ∧ G.sign = p.sign)
    (eS : s.S ⟨0, m.pos⟩ ⟨0, m.pos⟩ = G.S) (eρ : s.ρ 0 ⟨0, m.pos⟩ ⟨0, m.pos⟩ = G.ρ) : ∃ a r, s.Eigen G.k a r := by
  have := NeZero.of_pos m.pos
  --> this : NeZero χ
  have mono i : x i ≤ x (i + 1) := (le_add_of_nonneg_right (abs_nonneg _)).trans (h.knots (i + 1)).ge
  obtain ⟨c, meas, lt, eq, far⟩ := exists_cell (monotone_nat_of_le_succ mono) n
  --> c : ℝ → ℕ;  meas : Measurable c;  lt : ∀ (u : ℝ), c u < n + 1
  --> eq : ∀ i < n, c ⁻¹' {i} = Set.Ioc (x i) (x (i + 1));  far : ∀ (u : ℝ), x 0 < u → ∀ i ≤ c u, x i < u
  have mem {u} (l : c u < n) : u ∈ Set.Ioc (x (c u)) (x (c u + 1)) := (eq _ l).le rfl
  refine Grid.eigen ⟨G, .rm s.S ⟨_, hs.M⟩, c, meas, e.1 ▸ lt, fun t i l => ?_, fun u => le_sup_of_le_left ?_, fun u v z hz => ?_, h.all⟩
    hs hb rfl e.2.1 eΛ m.comm eS eρ
  --> t i : ℕ;  l : i < G.N  ⊢ G.raw (t + 1) i = ∫ (u : ℝ) in c ⁻¹' {i}, theta u ^ (t + 1)
  · simp only [h.raw, add_sub_cancel_right, if_neg t.succ_ne_zero]
    --> ⊢ ((if i < n then Disc.erf (√(↑(t + 1) / 2) * x (i + 1)) else 2 + Disc.erf (√(↑(t + 1) / 2) * x 0)) - Disc.erf (√(↑(t + 1) / 2) * x i)) * √π / (2 * √(↑(t + 1) / 2)) = …
    have k i (l : i < n) := eq i l ▸ (int_theta t (mono i)).2
    --> k : ∀ i < n, ∫ (u : ℝ) in c ⁻¹' {i}, theta u ^ (t + 1) = (Disc.erf (√(↑(t + 1) / 2) * x (i + 1)) - Disc.erf (√(↑(t + 1) / 2) * x i)) * √π / (2 * √(↑(t + 1) / 2))
    split
    --> h✝ : i < n  ⊢ (… - Disc.erf (√(↑(t + 1) / 2) * x i)) * √π / (2 * √(↑(t + 1) / 2)) = …
    · exact (k i ‹_›).symm
    --> h✝ : ¬i < n  ⊢ (… - Disc.erf (√(↑(t + 1) / 2) * x i)) * √π / (2 * √(↑(t + 1) / 2)) = …
    obtain rfl : i = n := by omega
    obtain ⟨⟨p, q⟩, -⟩ := int_theta t (mono 0)
    --> m : p✝.Maj s.M s.S;  h : Mesh G p✝ i x w B f;  e : G.N = i + 1 ∧ G.dim = χ ∧ G.sign = p✝.sign
    --> p : Integrable (fun x => theta x ^ (t + 1)) volume
    --> q : ∫ (x : ℝ), theta x ^ (t + 1) = √π / √(↑(t + 1) / 2)
    rw [(hasInt_cells meas lt fun _ => p).2, sum_range_succ, sum_congr rfl fun i l => k i (mem_range.1 l), ← sum_div, ← sum_mul,
      sum_range_sub fun i => Disc.erf (_ * x i)] at q
    --> q : (Disc.erf (√(↑(t + 1) / 2) * x i) - Disc.erf (√(↑(t + 1) / 2) * x 0)) * √π / (2 * √(↑(t + 1) / 2)) + ∫ (u : ℝ) in c ⁻¹' {i}, theta u ^ (t + 1) = √π / √(↑(t + 1) / 2)
    linear_combination -q
  --> u : ℝ  ⊢ theta u ≤ G.raw 0 (c u)
  · rw [h.raw, add_sub_cancel_right, if_pos rfl, theta, theta, ← sq_abs u]
    --> ⊢ rexp (-|u| ^ 2 / 2) ≤ rexp (-max (if c u < n then max (x (c u)) (-x (c u + 1)) else min (x n) (-x 0)) 0 ^ 2 / 2)
    gcongr
    --> ⊢ max (if c u < n then max (x (c u)) (-x (c u + 1)) else min (x n) (-x 0)) 0 ≤ |u|
    refine max_le ?_ (abs_nonneg u)
    --> ⊢ (if c u < n then max (x (c u)) (-x (c u + 1)) else min (x n) (-x 0)) ≤ |u|
    split_ifs with l
    --> l : c u < n  ⊢ max (x (c u)) (-x (c u + 1)) ≤ |u|
    · exact max_le_max (mem l).1.le (neg_le_neg (mem l).2)
    --> l : ¬c u < n  ⊢ min (x n) (-x 0) ≤ |u|
    exact le_abs.2 ((lt_or_ge (x 0) u).imp (fun k => min_le_of_left_le (far u k n (not_lt.1 l)).le) fun k => min_le_of_right_le (neg_le_neg k))
  --> u v : ℝ;  z : ℕ;  hz : z < 5
  --> ⊢ Bd ((-1) ^ G.sign) z (if 0 < u + 9 / 5 - v then (St.rm s.S { f := s.M, site := ⋯ }).f (u + 9 / 5 - v) else 0) (G.R z (c u) (c v))
  · rw [h.R, e.2.2]
    --> ⊢ Bd ((-1) ^ p.sign) z … (if c u < n ∧ c v < n then f z (x (c u) + 1843 / 1024 - x (c v + 1)) (x (c u + 1) + 1844 / 1024 - x (c v)) p.cells else f z 0 (p.y p.cells) p.cells)
    by_cases l : c u < n ∧ c v < n
    --> l : c u < n ∧ c v < n
    · rw [if_pos l]
      --> ⊢ Bd ((-1) ^ p.sign) z … (f z … … p.cells)
      exact h.peaks.bd m hz fun _ => ⟨by linear_combination (mem l.1).1 + (mem l.2).2, by linear_combination (mem l.1).2 + (mem l.2).1⟩
    --> l : ¬(c u < n ∧ c v < n)
    rw [if_neg l]
    --> ⊢ Bd ((-1) ^ p.sign) z … (f z 0 (p.y p.cells) p.cells)
    exact h.peaks.bd m hz fun k => (k.resolve_left (lt_irrefl 0)).imp_left le_of_lt

end W.Ctr
end

section -- W.MA.Syntax
/-! What the calculator can evaluate. -/

namespace W.MA

/-- An integer combination. -/
abbrev Lin (α : Type) := List (ℤ × α)

namespace Lin
variable {α β : Type} {M N : Type*} [AddCommGroup M] [AddCommGroup N]

def eval (l : Lin α) (f : α → M) : M := (l.map fun p => p.1 • f p.2).sum

def one (a : α) : Lin α := [(1, a)]

def scale (c : ℤ) (l : Lin α) : Lin α := l.map fun p => (c * p.1, p.2)

def bind (l : Lin α) (f : α → Lin β) : Lin β := l.flatMap fun p => scale p.1 (f p.2)

def image (l : Lin α) (f : α → β) : Lin β := l.map fun p => (p.1, f p.2)

variable (l l' : Lin α) (f : α → M)

@[simp] theorem eval_nil : eval [] f = 0 := rfl

@[simp] theorem eval_cons (p : ℤ × α) : eval (p :: l) f = p.1 • f p.2 + eval l f := List.sum_cons

@[simp] theorem eval_one (a : α) : eval (one a) f = f a := by simp [one]

@[simp] theorem eval_append : eval (l ++ l') f = eval l f + eval l' f := by simp [eval]

@[simp] theorem eval_scale (c : ℤ) : eval (scale c l) f = c • eval l f := by
  induction l <;> simp_all [scale, mul_smul]

@[simp] theorem eval_bind (g : α → Lin β) (f : β → M) : eval (bind l g) f = eval l fun a => eval (g a) f := by
  induction l <;> simp_all [bind]

@[simp] theorem eval_image (g : α → β) (f : β → M) : eval (image l g) f = eval l fun a => f (g a) := by
  induction l <;> simp_all [image]

theorem map_eval (g : M → N) (h : ∀ x y, g (x + y) = g x + g y) : g (eval l f) = eval l fun a => g (f a) := by
  obtain ⟨g, rfl⟩ : ∃ g' : M →+ N, g' = g := ⟨.mk' g h, rfl⟩
  clear h
  induction l <;> simp_all

end Lin

/-- Letters and witnesses are numbered `2 t` for table `t`, and `2 t + 1` for its transpose. -/
abbrev Word := List ℕ

/-- `T a b l y r` has group `a` in the bra and `b` in the ket, and acts on `l y r`. `A` acts on the constant `w`. -/
inductive Core
  | wit (y : ℕ)
  | T (a b : Fin 3) (l : Word) (y : ℕ) (r : Word)
  | A (z : ℕ) (a b : Fin 3) (w : Word)
  deriving DecidableEq

abbrev Vec := Lin (Word × Core × Word)

abbrev Op := Lin (Word × Fin 3 × Word)

/-- `v` is the variant of `γ`, and `z` that of `row`. -/
inductive Term
  | dot (v : ℕ) (x y : Vec)
  | pair (v : ℕ) (x y : Vec)
  | wSq (v z : ℕ) (F : Lin (Op × Vec))
  | opSq (z : ℕ) (B : Op)
  | witSq (y : Lin (ℕ × Word))
  | coefSq (B : Op)
  | gramSq (z : ℕ) (B : Op)
  | vecSq (x : Vec)

/-- Each term comes with the index of its weight. -/
abbrev Total := Lin (ℕ × Term)

end W.MA

namespace W.Disc.Tab
open MA Matrix

variable {D : Dim} {R : Type*} [CommRing R] (t : Tab D R)

def view (y k : ℕ) : Mat D R :=
  if y % 2 = 0 then mats (t.big (y / 2)) k else (mats (t.big (y / 2)) k)ᵀ

def word (w : Word) : Mat D R := (w.map (t.view · 0)).prod

def unit (a : Fin 3) : Fin 3 → ℕ → Mat D R := fun c i => if c = a then mats t.M i else 0

def core (n : ℕ) : Core → Mat D R
  | .wit y => t.wit (t.view y) n
  | .T a b l y r => t.T (t.unit a) (t.unit b) (fun k => t.word l * t.view y k * t.word r) n
  | .A z a b w => t.gram (t.row z n) (t.unit a) (t.word w) (t.unit b)

def vec (x : Vec) (n : ℕ) : Mat D R := x.eval fun m => t.word m.1 * t.core n m.2.1 * t.word m.2.2

def site (B : Op) (c : Fin 3) (i : ℕ) : Mat D R := B.eval fun m => t.word m.1 * t.unit m.2.1 c i * t.word m.2.2

def wDot (v z : ℕ) (f g : Op × Vec) : R :=
  { t with γ := t.γv v }.dot (t.vec f.2) fun n => t.gram (t.row z n) (t.site f.1) 1 (t.site g.1) * t.vec g.2 n

def term : Term → R
  | .dot v x y => { t with γ := t.γv v }.dot (t.vec x) (t.vec y)
  | .pair v x y => { t with γ := t.γv v }.pair (t.vec x) (t.vec y)
  | .wSq v z F => F.eval fun f => F.eval (t.wDot v z f)
  | .opSq z B => trace (t.gram (t.row z 0) (t.site B) 1 (t.site B))
  | .witSq y => t.witSq fun k => y.eval fun m => t.view m.1 k * t.word m.2
  | .coefSq B => ∑ c : Fin 3, ∑ i ∈ Finset.range D.d, t.ω (D.K + (3 * i + c)) * trace ((t.site B c i)ᵀ * t.site B c i)
  | .gramSq z B => letI G := t.gram (t.row z 0) (t.site B) 1 (t.site B); trace (Gᵀ * G)
  | .vecSq x => letI G := ∑ n ∈ Finset.range D.nN, t.γv 0 n • ((t.vec x n)ᵀ * t.vec x n); trace (Gᵀ * G)

def total (Q : Total) : R := Q.eval fun m => t.w m.1 * t.term m.2

end W.Disc.Tab
end

section -- W.Disc.Sym
/-! Symbolic operations on the calculator's combinations, and their values. -/

namespace W.Disc
open MA Matrix Finset

variable {α : Type}

def trl (e : ℕ) : ℕ := if e / 2 < 2 ∨ 6 ≤ e / 2 ∧ e / 2 < 10 then e else if e % 2 = 0 then e + 1 else e - 1

def trw (w : Word) : Word := (w.map trl).reverse

def trc : Core → Core
  | .wit y => .wit (trl y)
  | .T a b l y r => .T b a (trw r) (trl y) (trw l)
  | .A z a b w => .A z b a (trw w)

abbrev Poly (α : Type) := Lin (Word × α × Word)

def atom (a : α) : Poly α := .one ([], a, [])

def mulC (A B : Lin Word) : Lin Word := A.bind fun w => B.image (w ++ ·)

def mulL (A : Lin Word) (x : Poly α) : Poly α := A.bind fun w => x.image fun m => (w ++ m.1, m.2)

def mulR (x : Poly α) (A : Lin Word) : Poly α := x.bind fun m => A.image fun w => (m.1, m.2.1, m.2.2 ++ w)

def tr (τ : α → α) (x : Poly α) : Poly α := x.image fun m => (trw m.2.2, τ m.2.1, trw m.1)

def symW (y : Poly ℕ) : Vec := y.image fun m => (m.1, .wit m.2.1, m.2.2)

def symT (B C : Op) (y : Poly ℕ) : Vec := B.bind fun b => C.bind fun c => y.image fun m =>
  (trw b.2.2, .T b.2.1 c.2.1 (trw b.1 ++ m.1) m.2.1 (m.2.2 ++ c.1), c.2.2)

def symA (z : ℕ) (B C : Op) : Vec := B.bind fun b => C.image fun c => (trw b.2.2, .A z b.2.1 c.2.1 (trw b.1 ++ c.1), c.2.2)

variable {D : Dim}

section
variable (l : Lin α) (f : α → Mat D ℝ) (A : Mat D ℝ)

theorem eval_mul : l.eval f * A = l.eval fun a => f a * A := l.map_eval f (· * A) fun _ _ => add_mul ..

theorem mul_eval : A * l.eval f = l.eval fun a => A * f a := l.map_eval f _ (mul_add A)

theorem smul_eval (c : ℝ) : c • l.eval f = l.eval fun a => c • f a := l.map_eval f _ (smul_add c)

theorem eval_tp : (l.eval f)ᵀ = l.eval fun a => (f a)ᵀ := l.map_eval f _ transpose_add

theorem sum_eval {ι : Type} (s : Finset ι) (f : ι → α → Mat D ℝ) : ∑ i ∈ s, l.eval (f i) = l.eval fun a => ∑ i ∈ s, f i a := by
  induction l <;> simp_all only [Lin.eval_nil, Lin.eval_cons, sum_const_zero, sum_add_distrib, smul_sum]

end

namespace Tab

variable (t : Tab D ℝ)

def ev (x : Poly α) (f : α → Mat D ℝ) : Mat D ℝ := x.eval fun m => t.word m.1 * f m.2.1 * t.word m.2.2

structure Symm : Prop where
  M : t.M = t.big 0
  I (r c i c' j : ℕ) : t.I r c i c' j = t.I r c' j c i
  mats {j : ℕ} (hj : j < 2 ∨ 6 ≤ j ∧ j < 10) (k : ℕ) : (mats (t.big j) k : Mat D ℝ)ᵀ = mats (t.big j) k

variable {t} (x : Poly α) (f : α → Mat D ℝ) (A B : Lin Word)

theorem word_app (w w' : Word) : t.word (w ++ w') = t.word w * t.word w' := by simp [word]

theorem ev_atom (a : α) : t.ev (atom a) f = f a := by simp [ev, atom, word]

theorem eval_mulC : (mulC A B).eval t.word = A.eval t.word * B.eval t.word := by
  rw [eval_mul]; /-> ⊢ (mulC A B).eval t.word = A.eval fun a => t.word a * B.eval t.word -/ simp only [mulC, Lin.eval_bind, Lin.eval_image, word_app, mul_eval]

theorem ev_mulL : t.ev (mulL A x) f = A.eval t.word * t.ev x f := by
  rw [eval_mul]; /-> ⊢ t.ev (mulL A x) f = A.eval fun a => t.word a * t.ev x f -/ simp only [ev, mulL, Lin.eval_bind, Lin.eval_image, word_app, mul_eval, mul_assoc]

theorem ev_mulR : t.ev (mulR x A) f = t.ev x f * A.eval t.word := by
  rw [ev, ev, eval_mul]; /-> ⊢ (Lin.eval (mulR x A) fun m => t.word m.1 * f m.2.1 * t.word m.2.2) = Lin.eval x fun a => t.word a.1 * f a.2.1 * t.word a.2.2 * A.eval t.word -/ simp only [mulR, Lin.eval_bind, Lin.eval_image, word_app, mul_eval, mul_assoc]

theorem vec_symW (y : Poly ℕ) (n : ℕ) : t.ev (symW y) (t.core n) = t.wit (fun k => t.ev y (t.view · k)) n := by
  simp only [ev, symW, Lin.eval_image, core, wit, smul_eval, sum_eval, mul_sum, sum_mul, mul_smul_comm, smul_mul_assoc]

namespace Symm

variable (h : t.Symm)
include h

theorem gram_tp (r : ℕ) (B C : Fin 3 → ℕ → Mat D ℝ) (X : Mat D ℝ) : (t.gram r B X C)ᵀ = t.gram r C Xᵀ B := by
  have swap (f : Fin 3 → ℕ → Fin 3 → ℕ → Mat D ℝ) := sum_comm (s := univ ×ˢ range D.d) (t := univ ×ˢ range D.d)
    (f := fun x y => f x.1 x.2 y.1 y.2)
  --> swap : ∀ (f : Fin 3 → ℕ → Fin 3 → ℕ → Mat D ℝ), ∑ x ∈ univ ×ˢ range D.d, ∑ y ∈ univ ×ˢ range D.d, f x.1 x.2 y.1 y.2 = ∑ y ∈ univ ×ˢ range D.d, ∑ x ∈ univ ×ˢ range D.d, f x.1 x.2 y.1 y.2
  simp only [sum_product] at swap
  --> swap : ∀ (f : Fin 3 → ℕ → Fin 3 → ℕ → Mat D ℝ), ∑ x, ∑ x_1 ∈ range D.d, ∑ x_2, ∑ x_3 ∈ range D.d, f x x_1 x_2 x_3 = ∑ x, ∑ x_1 ∈ range D.d, ∑ x_2, ∑ x_3 ∈ range D.d, f x_2 x_3 x x_1
  rw [gram, swap]
  --> ⊢ (∑ x, ∑ x_1 ∈ range D.d, ∑ x_2, ∑ x_3 ∈ range D.d, t.I r (↑x_2) x_3 (↑x) x_1 • ((B x_2 x_3)ᵀ * X * C x x_1))ᵀ = t.gram r C Xᵀ B
  simp only [gram, transpose_sum, transpose_smul, transpose_mul, transpose_transpose, mul_assoc]
  --> ⊢ ∑ x, ∑ x_1 ∈ range D.d, ∑ x_2, ∑ i ∈ range D.d, t.I r (↑x_2) i (↑x) x_1 • ((C x x_1)ᵀ * (Xᵀ * B x_2 i)) = ∑ x, ∑ x_1 ∈ range D.d, ∑ x_2, ∑ x_3 ∈ range D.d, t.I r (↑x) x_1 (↑x_2) x_3 • ((C x x_1)ᵀ * (Xᵀ * B x_2 x_3))
  iterate 4 refine sum_congr rfl fun _ _ => ?_
  --> x✝⁷ : Fin 3;  x✝⁶ : x✝⁷ ∈ univ;  x✝⁴ : x✝⁵ ∈ range D.d;  x✝³ : Fin 3;  x✝² : x✝³ ∈ univ
  --> x✝ : x✝¹ ∈ range D.d
  --> ⊢ t.I r (↑x✝³) x✝¹ (↑x✝⁷) x✝⁵ • ((C x✝⁷ x✝⁵)ᵀ * (Xᵀ * B x✝³ x✝¹)) = t.I r (↑x✝⁷) x✝⁵ (↑x✝³) x✝¹ • ((C x✝⁷ x✝⁵)ᵀ * (Xᵀ * B x✝³ x✝¹))
  rw [h.I]
theorem view (k e : ℕ) : t.view (trl e) k = (t.view e k)ᵀ := by
  unfold trl
  --> ⊢ t.view (if e / 2 < 2 ∨ 6 ≤ e / 2 ∧ e / 2 < 10 then e else if e % 2 = 0 then e + 1 else e - 1) k = (t.view e k)ᵀ
  split_ifs with a b
  --> a : e / 2 < 2 ∨ 6 ≤ e / 2 ∧ e / 2 < 10  ⊢ t.view e k = (t.view e k)ᵀ
  · simp only [Tab.view, h.mats a, ite_self]
  --> a : ¬(e / 2 < 2 ∨ 6 ≤ e / 2 ∧ e / 2 < 10);  b : e % 2 = 0  ⊢ t.view (e + 1) k = (t.view e k)ᵀ
  · rw [Tab.view, Tab.view, if_pos b, if_neg (by omega), show (e + 1) / 2 = e / 2 by omega]
  --> a : ¬(e / 2 < 2 ∨ 6 ≤ e / 2 ∧ e / 2 < 10);  b : ¬e % 2 = 0  ⊢ t.view (e - 1) k = (t.view e k)ᵀ
  · rw [Tab.view, Tab.view, if_neg b, if_pos (by omega), show (e - 1) / 2 = e / 2 by omega]; /-> ⊢ Disc.mats (t.big (e / 2)) k = (Disc.mats (t.big (e / 2)) k)ᵀᵀ -/ rfl

theorem word (w : Word) : t.word (trw w) = (t.word w)ᵀ := by
  simp only [Tab.word, trw, transpose_list_prod, List.map_reverse, List.map_map, Function.comp_def, h.view]

theorem unit (i : Fin 3 × ℕ) (a : Fin 3) : t.unit (id a) i.1 i.2 = (t.unit a i.1 i.2)ᵀ := by
  simp only [Tab.unit, apply_ite transpose, h.M, h.mats (.inl two_pos), transpose_zero, id]

theorem core (n : ℕ) (c : Core) : t.core n (trc c) = (t.core n c)ᵀ := by
  cases c <;> simp only [trc, Tab.core, wit, T, coef, transpose_sum, transpose_smul, transpose_mul, h.gram_tp, h.view, h.word, mul_assoc]

theorem ev {τ : α → α} (hτ : ∀ a, f (τ a) = (f a)ᵀ) : t.ev (tr τ x) f = (t.ev x f)ᵀ := by
  simp only [Tab.ev, tr, Lin.eval_image, eval_tp, h.word, hτ, transpose_mul, mul_assoc]

theorem gram (r : ℕ) (B C : Op) (X : Mat D ℝ) : t.gram r (t.site B) X (t.site C) = B.eval fun b => C.eval fun c =>
    t.word (trw b.2.2) * t.gram r (t.unit b.2.1) (t.word (trw b.1) * X * t.word c.1) (t.unit c.2.1) * t.word c.2.2 := by
  simp only [Tab.gram, site.eq_1 t B, eval_tp, eval_mul, smul_eval, sum_eval]
  --> ⊢ (Lin.eval B fun a => ∑ i, ∑ i_1 ∈ range D.d, ∑ i_2, ∑ i_3 ∈ range D.d, t.I r (↑i) i_1 (↑i_2) i_3 • ((t.word a.1 * t.unit a.2.1 i i_1 * t.word a.2.2)ᵀ * X * t.site C i_2 i_3)) = Lin.eval B fun b => Lin.eval C fun c => (t.word (trw b.2.2) * ∑ c_1, ∑ i ∈ range D.d, ∑ c', ∑ j ∈ range D.d, t.I r (↑c_1) i (↑c') j • ((t.unit b.2.1 c_1 i)ᵀ * (t.word (trw b.1) * X * t.word c.1) * t.unit c.2.1 c' j)) * t.word c.2.2
  simp only [site, mul_eval, smul_eval, sum_eval, mul_sum, sum_mul, mul_smul_comm, smul_mul_assoc, h.word, transpose_mul, mul_assoc]

theorem symT (B C : Op) (y : Poly ℕ) (n : ℕ) :
    t.ev (symT B C y) (t.core n) = t.T (t.site B) (t.site C) (fun k => t.ev y (t.view · k)) n := by
  simp only [T, h.gram, sum_eval, Tab.ev, Disc.symT, Lin.eval_bind, Lin.eval_image, Tab.core]
  refine congrArg _ (funext fun b => congrArg _ (funext fun c => ?_))
  --> b c : Word × Fin 3 × Word  ⊢ (long)
  simp only [Tab.gram, coef, word_app, mul_eval, eval_mul, smul_eval, sum_eval]
  simp only [mul_sum, sum_mul, mul_smul_comm, smul_mul_assoc, mul_assoc]

theorem symA (z : ℕ) (B C : Op) (n : ℕ) : t.ev (symA z B C) (t.core n) = t.gram (t.row z n) (t.site B) 1 (t.site C) := by
  simp only [h.gram, Tab.ev, Disc.symA, Lin.eval_bind, Lin.eval_image, Tab.core, word_app, mul_one]

end Symm

end Tab

end W.Disc
end

section -- W.Disc.Bump
/-! Bounds on a sum of Gaussians that see its cancellations. It is a smoothing of a sum of slightly narrower ones, whose `L²` norm is explicit. -/

namespace W.Disc
open MeasureTheory Finset Real RealInnerProductSpace
open Complex (I)

noncomputable section

variable {E : Type*} [NormedAddCommGroup E] [InnerProductSpace ℝ E]

theorem gaussian_gram {k : ℕ → ℝ} (hk : ∀ i, 0 < k i) (d : ℕ → ℝ) (b : ℕ → E) (n : ℕ) :
    0 ≤ ∑ i ∈ range n, ∑ j ∈ range n, √(π / (k i + k j)) * (G (k i * k j / (k i + k j)) (d i - d j) * ⟪b i, b j⟫) := by
  have : 0 ≤ ∫ u, (_ : ℝ) := integral_nonneg fun u => real_inner_self_nonneg (x := ∑ i ∈ range n, G (k i) (u - d i) • b i)
  --> this : 0 ≤ ∫ (u : ℝ), ⟪∑ i ∈ range n, G (k i) (u - d i) • b i, ∑ i ∈ range n, G (k i) (u - d i) • b i⟫
  have p (i j) := add_pos (hk i) (hk j)
  --> p : ∀ (i j : ℕ), 0 < k i + k j
  simp only [sum_inner, real_inner_smul_left] at this
  --> this : 0 ≤ ∫ (u : ℝ), ∑ x ∈ range n, G (k x) (u - d x) * ⟪b x, ∑ i ∈ range n, G (k i) (u - d i) • b i⟫
  simp only [inner_sum, real_inner_smul_right, mul_sum, ← mul_assoc, G_mul (p _ _).ne', ← sum_product'] at this ⊢
  --> this : 0 ≤ ∫ (u : ℝ), ∑ x ∈ range n ×ˢ range n, G (k x.1 * k x.2 / (k x.1 + k x.2)) (d x.1 - d x.2) * G (k x.1 + k x.2) (u - (k x.1 * d x.1 + k x.2 * d x.2) / (k x.1 + k x.2)) * ⟪b x.1, b x.2⟫
  --> ⊢ 0 ≤ ∑ x ∈ range n ×ˢ range n, √(π / (k x.1 + k x.2)) * G (k x.1 * k x.2 / (k x.1 + k x.2)) (d x.1 - d x.2) * ⟪b x.1, b x.2⟫
  rw [integral_finsetSum _ fun _ _ => ((integrable_G (p _ _) _).const_mul _).mul_const _] at this
  --> this : 0 ≤ ∑ i ∈ range n ×ˢ range n, ∫ (a : ℝ), G (k i.1 * k i.2 / (k i.1 + k i.2)) (d i.1 - d i.2) * G (k i.1 + k i.2) (a - (k i.1 * d i.1 + k i.2 * d i.2) / (k i.1 + k i.2)) * ⟪b i.1, b i.2⟫
  refine this.trans_eq (sum_congr rfl fun i _ => ?_)
  --> i : ℕ × ℕ;  x✝ : i ∈ range n ×ˢ range n
  --> ⊢ ∫ (a : ℝ), G (k i.1 * k i.2 / (k i.1 + k i.2)) (d i.1 - d i.2) * G (k i.1 + k i.2) (a - (k i.1 * d i.1 + k i.2 * d i.2) / (k i.1 + k i.2)) * ⟪b i.1, b i.2⟫ = √(π / (k i.1 + k i.2)) * G (k i.1 * k i.2 / (k i.1 + k i.2)) (d i.1 - d i.2) * ⟪b i.1, b i.2⟫
  rw [integral_mul_const, integral_const_mul, integral_sub_right_eq_self (G _), ← integral_gaussian, mul_comm (G _ _)]
  --> ⊢ (∫ (x : ℝ), G (k i.1 + k i.2) x ∂volume) * … * ⟪b i.1, b i.2⟫ = (∫ (x : ℝ), rexp (-(k i.1 + k i.2) * x ^ 2)) * … * ⟪b i.1, b i.2⟫
  rfl

theorem norm_sum_G {k : ℝ} (hk : 0 < k) (d : ℕ → ℝ) (b : ℕ → E) (n : ℕ) (x : ℝ) : ‖∑ i ∈ range n, G k (x - d i) • b i‖
    ≤ √(257 / 32 * ∑ i ∈ range n, ∑ j ∈ range n, G (257 / 512 * k) (d i - d j) * ⟪b i, b j⟫) := by
  generalize hv : ∑ i ∈ range n, G k (x - d i) • b i = v
  --> v : E;  hv : ∑ i ∈ range n, G k (x - d i) • b i = v
  --> ⊢ ‖v‖ ≤ √(257 / 32 * ∑ i ∈ range n, ∑ j ∈ range n, G (257 / 512 * k) (d i - d j) * ⟪b i, b j⟫)
  have e : ∑ i ∈ range n, G k (x - d i) * ⟪v, b i⟫ = ‖v‖ ^ 2 := by simp only [← real_inner_smul_right, ← inner_sum, hv, real_inner_self_eq_norm_sq]
  have H (t : ℝ) : 0 ≤ √(π / (514 * k)) * ‖v‖ ^ 2 * (t * t) + 2 * √(π / (66049 / 256 * k)) * ‖v‖ ^ 2 * t
      + √(π / (257 / 128 * k)) * ∑ i ∈ range n, ∑ j ∈ range n, G (257 / 512 * k) (d i - d j) * ⟪b i, b j⟫ := by
    have := gaussian_gram (k := (Nat.casesOn · (257 * k) fun _ => 257 / 256 * k)) (by rintro (_ | _) <;> dsimp <;> positivity)
      (Nat.casesOn · x d) (E := E) (Nat.casesOn · (t • v) b) (n + 1)
    have r (a b c : ℝ) : a * k * (b * k) / (c * k) = a * b / c * k := by field_simp
    have s (i) : G k (d i - x) = G k (x - d i) := congrArg exp (by ring)
    norm_num only [sum_range_succ', Nat.rec_zero, ← add_mul, r, sum_add_distrib, ← mul_sum, one_mul, s, real_inner_smul_left, real_inner_smul_right,
      real_inner_comm v (b _), mul_left_comm _ t, e, real_inner_self_eq_norm_sq, sub_self, G.eq_1 _ 0, mul_zero, exp_zero] at this
    --> this : 0 ≤ √(π / (257 / 128 * k)) * ∑ x ∈ range n, ∑ x_1 ∈ range n, G (257 / 512 * k) (d x - d x_1) * ⟪b x, b x_1⟫ + t * (√(π / (66049 / 256 * k)) * ‖v‖ ^ 2) + t * (√(π / (66049 / 256 * k)) * ‖v‖ ^ 2 + t * (√(π / (514 * k)) * ‖v‖ ^ 2))
    linarith only [this]
  have r (a : ℝ) (ha : 0 < a := by norm_num) : √(π / (a * k)) ^ 2 = π / (a * k) := sq_sqrt (by positivity)
  have D := discrim_le_zero H
  --> D : discrim (√(π / (514 * k)) * ‖v‖ ^ 2) (2 * √(π / (66049 / 256 * k)) * ‖v‖ ^ 2) (√(π / (257 / 128 * k)) * ∑ i ∈ range n, ∑ j ∈ range n, G (257 / 512 * k) (d i - d j) * ⟪b i, b j⟫) ≤ 0
  have Q0 := nonneg_of_mul_nonneg_right (by simpa only [mul_zero, zero_add] using H 0) (by positivity)
  --> Q0 : 0 ≤ ∑ i ∈ range n, ∑ j ∈ range n, G (257 / 512 * k) (d i - d j) * ⟪b i, b j⟫
  generalize ∑ i ∈ range n, ∑ j ∈ range n, G _ _ * _ = Q at D Q0 ⊢
  --> Q : ℝ
  --> D : discrim (√(π / (514 * k)) * ‖v‖ ^ 2) (2 * √(π / (66049 / 256 * k)) * ‖v‖ ^ 2) (√(π / (257 / 128 * k)) * Q) ≤ 0
  --> Q0 : 0 ≤ Q  ⊢ ‖v‖ ≤ √(257 / 32 * Q)
  rw [discrim, mul_pow, mul_pow, r _, ← mul_assoc 4, mul_mul_mul_comm, mul_assoc 4, ← sqrt_mul (by positivity),
    show π / _ * (π / _) = (8 / 257 * π / k) ^ 2 by ring, sqrt_sq (by positivity)] at D
  --> D : 2 ^ 2 * (π / (66049 / 256 * k)) * (‖v‖ ^ 2) ^ 2 - 4 * (8 / 257 * π / k) * (‖v‖ ^ 2 * Q) ≤ 0
  obtain v0 | v0 := (norm_nonneg v).eq_or_lt
  --> v0 : 0 = ‖v‖
  · exact v0 ▸ sqrt_nonneg _
  --> v0 : 0 < ‖v‖
  exact le_sqrt_of_sq_le (le_of_mul_le_mul_left (a := π / k * ‖v‖ ^ 2) (by linear_combination 66049 / 1024 * D) (by positivity))

/-- Centres `c - m h` for `m < n`. -/
structure Bumps where
  (κ c h : ℝ) (n : ℕ)

namespace Bumps

variable (B : Bumps) (β : ℕ → ℝ) (a b y : ℝ)

def fn (u : ℝ) : ℝ := ∑ m ∈ range B.n, G B.κ (u - (B.c - m * B.h)) * β m

def height (m : ℕ) : ℝ := exp ((B.κ * (B.c - m * B.h) - b / 2) ^ 2 / (B.κ - a) - B.κ * (B.c - m * B.h) ^ 2)

def kernel (d : ℝ) : ℝ := G (257 / 512 / (B.κ - a)) (B.κ * B.h * d) * cos (2 * B.κ * B.h * d * y)

def size : ℝ := √(257 / 32 * ∑ i ∈ range B.n, B.height a b i * β i * ∑ j ∈ range B.n, B.kernel a y (i - j + (j - i) : ℕ) * (B.height a b j * β j))

variable {B a}

theorem norm_le (ha : a < B.κ) (x t : ℝ) : ‖∑ m ∈ range B.n, Complex.exp (-B.κ * (x + t * I - (B.c - m * B.h)) ^ 2) * β m‖
    ≤ exp (B.κ * t ^ 2 + b * x + -a * x ^ 2) * B.size β a b |t| := by
  have k0 := sub_pos.2 ha
  --> k0 : 0 < B.κ - a
  refine le_of_eq_of_le (congrArg _ ?_) ((norm_mul_le_of_le (Complex.norm_exp ⟨B.κ * t ^ 2 + b * x + -a * x ^ 2, -2 * B.κ * t * x⟩).le
    (norm_sum_G k0 (fun m => (B.κ * (B.c - m * B.h) - b / 2) / (B.κ - a))
      (fun m => (B.height a b m * β m) • Complex.exp ((2 * B.κ * t * (B.c - m * B.h) : ℝ) * I)) B.n x)).trans_eq congr(_ * √(_ * $(?_))))
  --> ⊢ … = Complex.exp { re := B.κ * t ^ 2 + b * x + -a * x ^ 2, im := -2 * B.κ * t * x } * ∑ i ∈ range B.n, G (B.κ - a) (x - (B.κ * (B.c - ↑i * B.h) - b / 2) / (B.κ - a)) • (B.height a b i * β i) • Complex.exp (↑(2 * B.κ * t * (B.c - ↑i * B.h)) * I)
  · refine (sum_congr rfl fun m _ => ?_).trans (mul_sum ..).symm
    --> m : ℕ;  x✝ : m ∈ range B.n
    --> ⊢ … = … * G (B.κ - a) (x - (B.κ * (B.c - ↑m * B.h) - b / 2) / (B.κ - a)) • (B.height a b m * β m) • Complex.exp (↑(2 * B.κ * t * (B.c - ↑m * B.h)) * I)
    simp only [Complex.real_smul, Complex.ofReal_mul, G, height, Complex.ofReal_exp, ← mul_assoc, mul_right_comm _ (β m : ℂ), ← Complex.exp_add, Complex.mk_eq_add_mul_I]
    --> ⊢ … = Complex.exp (↑(B.κ * t ^ 2 + b * x + -a * x ^ 2) + ↑(-2) * ↑B.κ * ↑t * ↑x * I + (↑(-(B.κ - a)) * ↑(… ^ 2) + (↑((B.κ * (B.c - ↑m * B.h) - b / 2) ^ 2 / (B.κ - a) - B.κ * (B.c - ↑m * B.h) ^ 2) + ↑2 * ↑B.κ * ↑t * ↑(B.c - ↑m * B.h) * I))) * ↑(β m)
    have := Complex.ofReal_ne_zero.2 k0.ne'
    --> this : ↑(B.κ - a) ≠ 0
    push_cast at this ⊢
    --> this : ↑B.κ - ↑a ≠ 0
    --> ⊢ … = Complex.exp (↑B.κ * ↑t ^ 2 + ↑b * ↑x + -↑a * ↑x ^ 2 + -2 * ↑B.κ * ↑t * ↑x * I + (-(↑B.κ - ↑a) * (↑x - (↑B.κ * (↑B.c - ↑m * ↑B.h) - ↑b / 2) / (↑B.κ - ↑a)) ^ 2 + ((↑B.κ * (↑B.c - ↑m * ↑B.h) - ↑b / 2) ^ 2 / (↑B.κ - ↑a) - ↑B.κ * (↑B.c - ↑m * ↑B.h) ^ 2 + 2 * ↑B.κ * ↑t * (↑B.c - ↑m * ↑B.h) * I))) * ↑(β m)
    congr 2
    --> ⊢ -↑B.κ * … = … + …
    field_simp
    --> ⊢ -(↑B.κ * … * 2 ^ 2 * (↑B.κ - ↑a)) = 2 ^ 2 * (↑B.κ * ↑t ^ 2 + ↑x * ↑b + -(↑x ^ 2 * ↑a) + -(↑B.κ * ↑x * ↑t * I * 2)) * (↑B.κ - ↑a) + (-(↑x * 2 * (↑B.κ - ↑a) - (↑B.κ * (↑B.c - ↑m * ↑B.h) * 2 - ↑b)) ^ 2 + ((↑B.κ * (↑B.c - ↑m * ↑B.h) * 2 - ↑b) ^ 2 - ↑B.κ * (↑B.c - ↑m * ↑B.h) ^ 2 * 2 ^ 2 * (↑B.κ - ↑a) + ↑B.κ * ↑t * I * (↑B.c - ↑m * ↑B.h) * 2 ^ 3 * (↑B.κ - ↑a)))
    linear_combination -4 * B.κ * t ^ 2 * (B.κ - a) * Complex.I_sq
  · refine sum_congr rfl fun i _ => (sum_congr rfl fun j _ => ?_).trans (mul_sum ..).symm
    --> i : ℕ;  x✝¹ : i ∈ range B.n;  j : ℕ;  x✝ : j ∈ range B.n
    --> ⊢ G (257 / 512 * (B.κ - a)) ((B.κ * (B.c - ↑i * B.h) - b / 2) / (B.κ - a) - (B.κ * (B.c - ↑j * B.h) - b / 2) / (B.κ - a)) * ⟪(B.height a b i * β i) • Complex.exp (↑(2 * B.κ * t * (B.c - ↑i * B.h)) * I), (B.height a b j * β j) • Complex.exp (↑(2 * B.κ * t * (B.c - ↑j * B.h)) * I)⟫ = B.height a b i * β i * (B.kernel a |t| ↑(i - j + (j - i)) * (B.height a b j * β j))
    have e : B.kernel a |t| (i - j + (j - i) : ℕ) = B.kernel a t (j - i) := by
      rw [show ((i - j + (j - i) : ℕ) : ℝ) = |(j - i : ℝ)| by norm_cast; /-> ⊢ ↑(i - j + (j - i)) = |Int.subNatNat j i| -/ grind]
      --> ⊢ B.kernel a |t| |↑j - ↑i| = B.kernel a t (↑j - ↑i)
      obtain h | h := abs_choice t <;> obtain h' | h' := abs_choice (j - i : ℝ) <;> simp only [h, h', kernel, G, mul_neg, neg_mul, neg_sq, cos_neg]
    have c (x y : ℝ) : ⟪Complex.exp (x * I), Complex.exp (y * I)⟫ = cos (x - y) := by simp [cos_sub, mul_comm (cos y), mul_comm (sin y)]
    rw [e, real_inner_smul_left, real_inner_smul_right, c, kernel, G, G]
    --> ⊢ rexp (-(257 / 512 * (B.κ - a)) * … ^ 2) * (B.height a b i * β i * (B.height a b j * β j * cos (2 * B.κ * t * (B.c - ↑i * B.h) - 2 * B.κ * t * (B.c - ↑j * B.h)))) = B.height a b i * β i * (rexp (-(257 / 512 / (B.κ - a)) * (B.κ * B.h * (↑j - ↑i)) ^ 2) * cos (2 * B.κ * B.h * (↑j - ↑i) * t) * (B.height a b j * β j))
    generalize B.κ - a = k at k0
    --> k : ℝ;  k0 : 0 < k
    --> ⊢ rexp (-(257 / 512 * k) * ((B.κ * (B.c - ↑i * B.h) - b / 2) / k - (B.κ * (B.c - ↑j * B.h) - b / 2) / k) ^ 2) * … = B.height a b i * β i * (rexp (-(257 / 512 / k) * (B.κ * B.h * (↑j - ↑i)) ^ 2) * cos (2 * B.κ * B.h * (↑j - ↑i) * t) * (B.height a b j * β j))
    field_simp
    --> ⊢ rexp (-(257 * (B.κ * (B.c - ↑i * B.h) * 2 - b - (B.κ * 2 * (B.c - B.h * ↑j) - b)) ^ 2 / (512 * k * 2 ^ 2))) * B.height a b i * β i * B.height a b j * β j * cos (B.κ * 2 * t * (B.c - ↑i * B.h - (B.c - B.h * ↑j))) = B.height a b i * β i * B.height a b j * β j * rexp (-(257 * B.κ ^ 2 * B.h ^ 2 * (↑j - ↑i) ^ 2 / (512 * k))) * cos (B.κ * B.h * 2 * t * (↑j - ↑i))
    ring_nf

theorem ent (ha : a < B.κ) : Ent scalar y a (exp (B.κ * y ^ 2) * B.size β a 0 y) (B.fn β) :=
  ⟨fun z => ∑ m ∈ range B.n, Complex.exp (-B.κ * (z - (B.c - m * B.h)) ^ 2) * β m, fun y => exp (B.κ * y ^ 2) * B.size β a 0 y,
    .sum fun _ _ => .mul (.gauss _ (.add .id (.const (-_)))) (.const _),
    by unfold size kernel; fun_prop, by simp [fn, G], rfl, fun x t => (norm_le β 0 ha x t).trans_eq (by simp [exp_add, G, mul_right_comm _ (B.size ..)])⟩

theorem abs_le (ha : a < B.κ) (x : ℝ) : ‖G (-a) x * B.fn β x‖ ≤ exp (b * x) * B.size β a b 0 := by
  refine (norm_mul_le_of_le (norm_G _ _).le (le_of_eq_of_le ?_ (norm_le β b ha x 0))).trans_eq (by simp [G, ← mul_assoc, ← exp_add])
  --> ⊢ ‖B.fn β x‖ = ‖∑ m ∈ range B.n, Complex.exp (-↑B.κ * (↑x + ↑0 * I - (↑B.c - ↑m * ↑B.h)) ^ 2) * ↑(β m)‖
  rw [← Complex.norm_real]
  --> ⊢ ‖↑(B.fn β x)‖ = ‖∑ m ∈ range B.n, Complex.exp (-↑B.κ * (↑x + ↑0 * I - (↑B.c - ↑m * ↑B.h)) ^ 2) * ↑(β m)‖
  simp [fn, G]

end Bumps

end

end W.Disc
end

section -- W.Disc.Rep
/-! Functions that the nodes resolve. All bounds are a *mass* `C` times a number from the *shape*. -/

namespace W.Disc
open MeasureTheory Finset Real

noncomputable section

/-- The decay rate and size at height `y`, the sizes of the left and right tails, and the rounding error. -/
structure Shape where
  (a α L R δ : ℝ)

def Shape.mul (s s' : Shape) : Shape := ⟨s.a + s'.a, s.α * s'.α, s.L * s'.L, s.R * s'.R, s.δ + (1 + s.δ) * s'.δ⟩

def Shape.flip (s : Shape) : Shape := { s with L := s.R, R := s.L }

structure Grid where
  (h y : ℝ)
  H : ℕ

def Grid.U (p : Grid) : ℝ := (p.H + 1) * p.h

variable {E E₁ E₂ Z Z₁ Z₂ : Type*} [NormedAddCommGroup E] [NormedSpace ℝ E] [NormedAddCommGroup E₁] [NormedSpace ℝ E₁]
  [NormedAddCommGroup E₂] [NormedSpace ℝ E₂] [NormedAddCommGroup Z] [NormedSpace ℂ Z] [NormedAddCommGroup Z₁] [NormedSpace ℂ Z₁]
  [NormedAddCommGroup Z₂] [NormedSpace ℂ Z₂]

structure Fun (ι : Emb E Z) (y U a α L C : ℝ) (F : ℝ → E) : Prop where
  ent : Ent ι y a (α * C) F
  le : ∀ u, ‖F u‖ ≤ C
  left : ∀ u ≤ -U, ‖F u‖ ≤ L * C

structure Near (ι : Emb E Z) (p : Grid) (N : ℕ) (s : Shape) (C : ℝ) (F : ℝ → E) (f : ℕ → E) : Prop extends Fun ι p.y p.U s.a s.α s.L C F where
  right : ∀ u ≥ p.U, ‖F u‖ ≤ s.R * C
  near : ∀ n < N, ‖F (node p.h p.H n) - f n‖ ≤ s.δ * C

/-- `F` is `G η` times a function whose values, times `2 ^ e`, are in `f`. -/
def Rep (ι : Emb E Z) (p : Grid) (N : ℕ) (η : ℝ) (s : Shape) (e : ℕ) (C : ℝ) (F : ℝ → E) (f : ℕ → E) : Prop :=
  ∃ F' f', Near ι p N s C F' f' ∧ F = (fun u => G η u • F' u) ∧ f = fun n => (2 ^ e : ℝ) • f' n

/-- `γ` holds `2 ^ e` times the trapezoid weights for `G η`. -/
structure Weight (p : Grid) (N : ℕ) (η : ℝ) (s : Shape) (e : ℕ) (γ : ℕ → ℝ) : Prop extends Fine p.h p.y η s.a where
  η0 : 0 < η
  wide : 1 ≤ 2 * η * p.h * p.U ∧ p.U ≤ node p.h p.H N
  near : ∑ n ∈ range N, |p.h * G η (node p.h p.H n) - γ n / 2 ^ e| ≤ s.δ
  sum : ∑ n ∈ range N, |γ n / 2 ^ e| ≤ 2

def Grid.err (p : Grid) (N : ℕ) (η : ℝ) (s : Shape) : ℝ :=
  aliasing p.h p.y η s.a * s.α + 2 * p.h * (G η (node p.h p.H N) * s.R + G η p.U * s.L) + 3 * s.δ

structure Close (s U q q' : ℝ) : Prop where
  near : |q - q'| ≤ s
  bound : |q'| ≤ U

variable {ι : Emb E Z} {ι₁ : Emb E₁ Z₁} {ι₂ : Emb E₂ Z₂} {y U a α L C C' η η' : ℝ} {F F' : ℝ → E} {f f' : ℕ → E} {F₁ : ℝ → E₁} {f₁ : ℕ → E₁}
  {p : Grid} {s s' : Shape} {N e e' : ℕ}

theorem Fun.cont (h : Fun ι y U a α L C F) : Continuous F :=
  have ⟨_, _, d, _, e, _⟩ := h.ent
  ι.comp_continuous_iff.1 ((d.continuous.comp Complex.continuous_ofReal).congr e)

theorem Fun.nonneg (h : Fun ι y U a α L C F) : 0 ≤ C := (norm_nonneg _).trans (h.le 0)

theorem Bumps.isFun (B : Bumps) (β : ℕ → ℝ) {k b : ℝ} (hκ : k < B.κ ∧ k + a < B.κ)
    (ent : exp ((B.κ - k) * y ^ 2) * B.size β (k + a) 0 y ≤ α * C) (le : B.size β k 0 0 ≤ C)
    (left : exp (-(|b| * U)) * B.size β k |b| 0 ≤ L * C) : Fun scalar y U a α L C fun u => G (-k) u * B.fn β u := by
  refine ⟨.mono ?_ ent, fun u => (B.abs_le β 0 hκ.1 u).trans (by simpa), fun u hu => (B.abs_le β |b| hκ.1 u).trans (le_trans ?_ left)⟩
  --> ⊢ Ent scalar y a (rexp ((B.κ - k) * y ^ 2) * B.size β (k + a) 0 y) fun u => G (-k) u * B.fn β u
  · simpa only [neg_add_cancel_left, sub_eq_neg_add, add_mul, exp_add, mul_assoc, smul_eq_mul] using (B.ent β hκ.2 (y := y)).gauss (-k)
  --> u : ℝ;  hu : u ≤ -U  ⊢ rexp (|b| * u) * B.size β k |b| 0 ≤ rexp (-(|b| * U)) * B.size β k |b| 0
  · exact mul_le_mul_of_nonneg_right (by grw [hu, mul_neg]) (sqrt_nonneg _)

theorem Fun.theta : Fun scalar y U (1 / 5) (exp (1 / 2 * y ^ 2)) 1 1 (G (1 / 2)) :=
  have le := norm_G_le one_half_pos.le
  ⟨⟨fun z => Complex.exp (-(1 / 2 : ℝ) * z ^ 2), fun t => exp (1 / 2 * t ^ 2) * 1, .gauss _ .id, by fun_prop, by simp [G], rfl, fun x t => by
    --> ⊢ ‖(fun z => Complex.exp (-↑(1 / 2) * z ^ 2)) (↑x + ↑t * Complex.I)‖ ≤ (fun t => rexp (1 / 2 * t ^ 2) * 1) |t| * G (1 / 5) x
    simp only [norm_cG, sq_abs, mul_one, G]; gcongr; norm_num⟩, le, fun u _ => (le u).trans (mul_one 1).ge⟩

theorem Fun.conv [CompleteSpace E] [CompleteSpace Z] {f : ℝ → ℝ} {X l : ℝ} (h : Fun scalar y (U - 9 / 5) (1 / 5) α L C f) (hF : Continuous F) (hX : 0 ≤ X)
    (hl : 0 < l) (hC : ∫ g in 0..X, (G (1 / 8) (9 / 5 - g) + l) * ‖F g‖ ≤ l * C') :
    Fun ι y U (-1 / 3) (l * α) L (C' * C) fun u => ∫ g in 0..X, f (u + 9 / 5 - g) • F g := by
  have key {φ : ℝ → ℂ} {x : ℝ} (H : ∀ g > 0, ‖φ g‖ ≤ x * (G (1 / 8) (9 / 5 - g) + l)) : ‖∫ g in 0..X, φ g • ι (F g)‖ ≤ x * (l * C') := by
    have := nonneg_of_mul_nonneg_left ((norm_nonneg _).trans (H 1 one_pos)) (add_pos (G_pos _ _) hl)
    --> this : 0 ≤ x
    grw [← hC, ← intervalIntegral.integral_const_mul]
    --> ⊢ ‖∫ (g : ℝ) in 0..X, φ g • ι (F g)‖ ≤ ∫ (x_1 : ℝ) in 0..X, x * ((G (1 / 8) (9 / 5 - x_1) + l) * ‖F x_1‖)
    refine intervalIntegral.norm_integral_le_of_norm_le hX (.of_forall fun g hg => ?_) (Continuous.intervalIntegrable (by fun_prop) _ _)
    --> g : ℝ;  hg : g ∈ Set.Ioc 0 X  ⊢ ‖φ g • ι (F g)‖ ≤ x * ((G (1 / 8) (9 / 5 - g) + l) * ‖F g‖)
    grw [norm_smul, ι.norm_map, H g hg.1, mul_assoc]
  have e (f : ℝ → ℝ) : ∫ g in 0..X, (f g : ℂ) • ι (F g) = ι (∫ g in 0..X, f g • F g) := by simp [← ι.intervalIntegral_comp_comm]
  have real {u x : ℝ} (H : ∀ g > 0, ‖f (u + 9 / 5 - g)‖ ≤ x) : ‖∫ g in 0..X, f (u + 9 / 5 - g) • F g‖ ≤ C' * x := by
    rw [← ι.norm_map, ← e]
    --> ⊢ ‖∫ (g : ℝ) in 0..X, ↑(f (u + 9 / 5 - g)) • ι (F g)‖ ≤ C' * x
    have := (norm_nonneg _).trans (H 1 one_pos)
    --> this : 0 ≤ x
    refine (key (x := x / l) fun g hg => ?_).trans_eq (by field_simp)
    --> g : ℝ;  hg : g > 0  ⊢ ‖↑(f (u + 9 / 5 - g))‖ ≤ x / l * (G (1 / 8) (9 / 5 - g) + l)
    grw [Complex.norm_real, H g hg, ← (G_pos _ _).le, zero_add, div_mul_cancel₀ _ hl.ne']
  obtain ⟨φ, β, d, c, eφ, eβ, le⟩ := h.ent
  --> φ : ℂ → ℂ;  β : ℝ → ℝ;  d : Holo φ;  c : Continuous β;  eφ : ∀ (u : ℝ), φ ↑u = scalar (f u)
  --> eβ : β y = α * C;  le : ∀ (x t : ℝ), ‖φ (↑x + ↑t * Complex.I)‖ ≤ β |t| * G (1 / 5) x
  refine ⟨⟨_, _, d.conv (w := fun g => (9 / 5 - g : ℝ)) (by fun_prop) (ι.continuous.comp' hF) 0 X, c.mul_const (l * C'), fun u => ?_, by rw [eβ]; ring, fun x t => ?_⟩,
    fun u => real fun _ _ => h.le _, fun u hu => (real fun g hg => h.left _ (by linarith only [hu, hg])).trans (mul_left_comm ..).le⟩
  --> u : ℝ  ⊢ ∫ (g : ℝ) in 0..X, φ (↑(9 / 5 - g) + ↑u) • ι (F g) = ι ((fun u => …) u)
  · simp only [← Complex.ofReal_add, eφ, add_comm _ u, add_sub]; /-> ⊢ ∫ (g : ℝ) in 0..X, scalar (f (u + 9 / 5 - g)) • ι (F g) = ι (∫ (g : ℝ) in 0..X, f (u + 9 / 5 - g) • F g) -/ exact e _
  --> x t : ℝ
  --> ⊢ ‖∫ (g : ℝ) in 0..X, φ (↑(9 / 5 - g) + (↑x + ↑t * Complex.I)) • ι (F g)‖ ≤ β |t| * (l * C') * G (-1 / 3) x
  · refine (key fun g _ => ?_).trans (mul_right_comm ..).le
    --> g : ℝ;  x✝ : g > 0
    --> ⊢ ‖φ (↑(9 / 5 - g) + (↑x + ↑t * Complex.I))‖ ≤ β |t| * G (-1 / 3) x * (G (1 / 8) (9 / 5 - g) + l)
    have := nonneg_of_mul_nonneg_left ((norm_nonneg _).trans (le 0 t)) (G_pos _ _)
    --> this : 0 ≤ β |t|
    have := G_pos (-1 / 3) x
    --> this : 0 < G (-1 / 3) x
    generalize 9 / 5 - g = w
    --> w : ℝ  ⊢ ‖φ (↑w + (↑x + ↑t * Complex.I))‖ ≤ β |t| * G (-1 / 3) x * (G (1 / 8) w + l)
    grw [← add_assoc, ← Complex.ofReal_add, le, ← hl.le, add_zero, mul_assoc, G, G, G, ← exp_add]
    --> ⊢ β |t| * rexp (-(1 / 5) * (w + x) ^ 2) ≤ β |t| * rexp (-(-1 / 3) * x ^ 2 + -(1 / 8) * w ^ 2)
    gcongr
    --> ⊢ -(1 / 5) * (w + x) ^ 2 ≤ -(-1 / 3) * x ^ 2 + -(1 / 8) * w ^ 2
    linarith only [sq_nonneg (8 * x + 3 * w)]

theorem Fun.near {δ : ℝ} (h : Fun ι p.y p.U a α L C F) (h' : ∀ n < N, ‖F (node p.h p.H n) - f n‖ ≤ δ * C) : Near ι p N ⟨a, α, L, 1, δ⟩ C F f :=
  ⟨h, fun u _ => (h.le u).trans (one_mul C).ge, h'⟩

variable (ι ι₁) in
/-- The complexification of `T` has norm at most `a`. -/
def Bounded (T : E →ₗ[ℝ] E₁) (a : ℝ) : Prop := 0 ≤ a ∧ ∃ T' : Z →ₗ[ℂ] Z₁, (∀ v, T' (ι v) = ι₁ (T v)) ∧ ∀ v, ‖T' v‖ ≤ a * ‖v‖

namespace Near

theorem add (h : Near ι p N s C F f) (h' : Near ι p N s C' F' f') : Near ι p N s (C + C') (fun u => F u + F' u) fun n => f n + f' n := by
  have k {v v' : E} {a : ℝ} (i : ‖v‖ ≤ a * C) (j : ‖v'‖ ≤ a * C') := (norm_add_le_of_le i j).trans (mul_add ..).ge
  --> k : ∀ {v v' : E} {a : ℝ}, ‖v‖ ≤ a * C → ‖v'‖ ≤ a * C' → ‖v + v'‖ ≤ a * (C + C')
  obtain ⟨φ, β, d, c, e, eβ, le⟩ := h.ent
  --> φ : ℂ → Z;  β : ℝ → ℝ;  d : Holo φ;  c : Continuous β;  e : ∀ (u : ℝ), φ ↑u = ι (F u)
  --> eβ : β p.y = s.α * C;  le : ∀ (x t : ℝ), ‖φ (↑x + ↑t * Complex.I)‖ ≤ β |t| * G s.a x
  obtain ⟨φ', β', d', c', e', eβ', le'⟩ := h'.ent
  --> φ' : ℂ → Z;  β' : ℝ → ℝ;  d' : Holo φ';  c' : Continuous β';  e' : ∀ (u : ℝ), φ' ↑u = ι (F' u)
  --> eβ' : β' p.y = s.α * C';  le' : ∀ (x t : ℝ), ‖φ' (↑x + ↑t * Complex.I)‖ ≤ β' |t| * G s.a x
  exact ⟨⟨⟨_, _, d.add d', c.add c', by simp [e, e'], by simp [eβ, eβ', mul_add], fun x t => (norm_add_le_of_le (le x t) (le' x t)).trans (add_mul ..).ge⟩,
    fun u => norm_add_le_of_le (h.le u) (h'.le u), fun u i => k (h.left u i) (h'.left u i)⟩, fun u i => k (h.right u i) (h'.right u i),
    fun n i => add_sub_add_comm _ _ (f n) _ ▸ k (h.near n i) (h'.near n i)⟩

theorem sum {c : ℕ → ℝ} {F : ℕ → ℝ → E} {f : ℕ → ℕ → E} : ∀ K, (∀ i < K, Near ι p N s (c i) (F i) (f i)) →
    Near ι p N s (∑ i ∈ range K, c i) (fun u => ∑ i ∈ range K, F i u) fun n => ∑ i ∈ range K, f i n
  | 0, _ => ⟨⟨⟨_, _, .const 0, continuous_zero, by simp⟩, by simp, by simp⟩, by simp, by simp⟩
  | K + 1, h => by
    --> ⊢ Near ι p N s (∑ i ∈ range (K + 1), c i) (fun u => ∑ i ∈ range (K + 1), F i u) fun n => ∑ i ∈ range (K + 1), f i n
    rw [Nat.forall_lt_succ_right] at h
    --> h : (∀ m < K, Near ι p N s (c m) (F m) (f m)) ∧ Near ι p N s (c K) (F K) (f K)
    simpa only [sum_range_succ] using (sum K h.1).add h.2

theorem mono (h : Near ι p N s C F f) (hC : C ≤ C') : 0 ≤ s.α ∧ 0 ≤ s.L ∧ 0 ≤ s.R ∧ 0 ≤ s.δ → Near ι p N s C' F f := fun ⟨α, L, R, δ⟩ =>
  have k {a : ℝ} (a0 : 0 ≤ a) := mul_le_mul_of_nonneg_left hC a0
  ⟨⟨h.ent.mono (k α), fun u => (h.le u).trans hC, fun u i => (h.left u i).trans (k L)⟩, fun u i => (h.right u i).trans (k R), fun n i => (h.near n i).trans (k δ)⟩

theorem map (h : Near ι p N s C F f) {T : E →ₗ[ℝ] E₁} (hT : Bounded ι ι₁ T a) : Near ι₁ p N s (a * C) (fun u => T (F u)) fun n => T (f n) := by
  obtain ⟨a0, T', eT, hT⟩ := hT
  --> a0 : 0 ≤ a;  T' : Z →ₗ[ℂ] Z₁;  eT : ∀ (v : E), T' (ι v) = ι₁ (T v);  hT : ∀ (v : Z), ‖T' v‖ ≤ a * ‖v‖
  have k {v : E} {c : ℝ} (i : ‖v‖ ≤ c) : ‖T v‖ ≤ a * c := by grw [← ι₁.norm_map, ← eT, hT, ι.norm_map, i]
  have k' {v : E} {b : ℝ} (i : ‖v‖ ≤ b * C) := (k i).trans (mul_left_comm ..).le
  --> k' : ∀ {v : E} {b : ℝ}, ‖v‖ ≤ b * C → ‖T v‖ ≤ b * (a * C)
  obtain ⟨φ, β, d, c, e, eβ, le⟩ := h.ent
  --> φ : ℂ → Z;  β : ℝ → ℝ;  d : Holo φ;  c : Continuous β;  e : ∀ (u : ℝ), φ ↑u = ι (F u)
  --> eβ : β p.y = s.α * C;  le : ∀ (x t : ℝ), ‖φ (↑x + ↑t * Complex.I)‖ ≤ β |t| * G s.a x
  exact ⟨⟨⟨_, _, d.map (T'.mkContinuous a hT), c.const_mul a, by simp [e, eT], by rw [eβ, mul_left_comm],
    fun x t => (hT _).trans (by grw [le, mul_assoc])⟩, fun u => k (h.le u), fun u i => k' (h.left u i)⟩, fun u i => k' (h.right u i),
    fun n i => T.map_sub .. ▸ k' (h.near n i)⟩

theorem flip (h : Near ι p N s C F f) {N' : ℕ} (h' : ∀ n < N', ‖F (-node p.h p.H n) - f' n‖ ≤ s.δ * C) : Near ι p N' s.flip C (fun u => F (-u)) f' :=
  have ⟨φ, β, d, c, e, eβ, le⟩ := h.ent
  ⟨⟨⟨_, _, (Holo.id.map (-.id ℂ ℂ)).comp d, c, by simp [← e], eβ, fun x t => by simpa [G, Shape.flip, add_comm] using le (-x) (-t)⟩, fun _ => h.le _,
    fun _ i => h.right _ (le_neg.1 i)⟩, fun _ i => h.left _ (neg_le_neg i), h'⟩

theorem node_le (h : Near ι p N s C F f) {n : ℕ} (hn : n < N) : ‖f n‖ ≤ (1 + s.δ) * C :=
  (norm_le_norm_add_norm_sub _ _).trans ((add_le_add (h.le _) (h.near n hn)).trans (one_add_mul ..).ge)

end Near

namespace Rep

theorem of_near (h : Near ι p N s C' F' f') (hC : C' = 2 ^ e * C) (hF : ∀ u, G η u • F' u = (2 ^ e : ℝ) • F u)
    (hf : ∀ n, (1 / 2 ^ e' : ℝ) • f n = f' n) : Rep ι p N η s (e + e') C F f := by
  have p0 : (0 : ℝ) < 2 ^ e := by positivity
  have := h.map (ι₁ := ι) (T := (2 ^ e : ℝ)⁻¹ • .id) ⟨(inv_pos.2 p0).le, (2 ^ e : ℝ)⁻¹ • .id, by simp, by simp [norm_smul]⟩
  --> this : Near ι p N s ((2 ^ e)⁻¹ * C') (fun u => ((2 ^ e)⁻¹ • LinearMap.id) (F' u)) fun n => ((2 ^ e)⁻¹ • LinearMap.id) (f' n)
  simp only [hC, inv_mul_cancel_left₀ p0.ne', LinearMap.smul_apply, LinearMap.id_apply] at this
  --> this : Near ι p N s C (fun u => (2 ^ e)⁻¹ • F' u) fun n => (2 ^ e)⁻¹ • f' n
  refine ⟨_, _, this, funext fun u => ?_, funext fun n => ?_⟩
  --> u : ℝ  ⊢ F u = G η u • (2 ^ e)⁻¹ • F' u
  · rw [smul_comm, hF, inv_smul_smul₀ p0.ne']
  --> n : ℕ  ⊢ f n = 2 ^ (e + e') • (2 ^ e)⁻¹ • f' n
  · rw [← hf, pow_add]; match_scalars; /-> ⊢ 1 = 2 ^ e * 2 ^ e' * ((2 ^ e)⁻¹ * (1 / 2 ^ e' * 1)) -/ field_simp

variable (h : Rep ι p N η s e C F f)
include h

theorem fewer {N' : ℕ} (le : N' ≤ N) : Rep ι p N' η s e C F f :=
  have ⟨F, f, h, e⟩ := h
  ⟨F, f, ⟨h.1, h.2, fun n i => h.3 n (i.trans_le le)⟩, e⟩

theorem flip (hN : N = 2 * p.H + 1) : Rep ι p N η s.flip e C (fun u => F (-u)) fun n => f (N - 1 - n) := by
  obtain ⟨F, f, h, rfl, rfl⟩ := h
  --> h : Near ι p N s C F f
  --> ⊢ Rep ι p N η s.flip e C (fun u => (fun u => G η u • F u) (-u)) fun n => (fun n => 2 ^ e • f n) (N - 1 - n)
  refine ⟨_, _, h.flip fun n hn => le_of_eq_of_le (congrArg (‖F · - _‖) ?_) (h.near (N - 1 - n) (by omega)), by simp only [G, neg_sq], rfl⟩
  --> n : ℕ;  hn : n < N  ⊢ -node p.h p.H n = node p.h p.H (N - 1 - n)
  rw [node, node, Nat.cast_sub (Nat.le_sub_one_of_lt hn), hN]; push_cast; /-> ⊢ -((↑n - ↑p.H) * p.h) = (2 * ↑p.H - ↑n - ↑p.H) * p.h -/ ring

theorem add (h' : Rep ι p N η s e C' F' f') : Rep ι p N η s e (C + C') (F + F') (f + f') := by
  obtain ⟨F, f, h, rfl, rfl⟩ := h
  --> h : Near ι p N s C F f
  --> ⊢ Rep ι p N η s e (C + C') ((fun u => G η u • F u) + F') ((fun n => 2 ^ e • f n) + f')
  obtain ⟨F', f', h', rfl, rfl⟩ := h'
  --> h' : Near ι p N s C' F' f'
  --> ⊢ Rep ι p N η s e (C + C') ((fun u => G η u • F u) + fun u => G η u • F' u) ((fun n => 2 ^ e • f n) + fun n => 2 ^ e • f' n)
  exact ⟨_, _, h.add h', by simp only [smul_add]; /-> ⊢ (… = fun u => G η u • F u + G η u • F' u) ∧ … = fun n => 2 ^ e • f n + 2 ^ e • f' n -/ exact ⟨rfl, rfl⟩⟩

theorem map (e' : ℕ) {T : E →ₗ[ℝ] E₁} (hT : Bounded ι ι₁ T a) : Rep ι₁ p N η s (e' + e) (a * C) (fun u => T (F u)) fun n => (2 ^ e' : ℝ) • T (f n) := by
  obtain ⟨F, f, h, rfl, rfl⟩ := h
  --> h : Near ι p N s C F f
  --> ⊢ Rep ι₁ p N η s (e' + e) (a * C) (fun u => T ((fun u => G η u • F u) u)) fun n => 2 ^ e' • T ((fun n => 2 ^ e • f n) n)
  simp only [map_smul, smul_smul, ← pow_add]
  --> ⊢ Rep ι₁ p N η s (e' + e) (a * C) (fun u => G η u • T (F u)) fun n => 2 ^ (e' + e) • T (f n)
  exact ⟨_, _, h.map hT, rfl, rfl⟩

theorem mul (h' : Rep ι₁ p N η' s' e' C' F₁ f₁) (b : E →ₗ[ℝ] E₁ →ₗ[ℝ] E₂) (B : Z →ₗ[ℂ] Z₁ →ₗ[ℂ] Z₂) (eB : ∀ v w, B (ι v) (ι₁ w) = ι₂ (b v w))
    (hB : ∀ v w, ‖B v w‖ ≤ ‖v‖ * ‖w‖) : Rep ι₂ p N (η' + η) (s.mul s') (e' + e) (C * C') (fun u => b (F u) (F₁ u)) fun n => b (f n) (f₁ n) := by
  obtain ⟨F, f, h, rfl, rfl⟩ := h
  --> h : Near ι p N s C F f
  --> ⊢ Rep ι₂ p N (η' + η) (s.mul s') (e' + e) (C * C') (fun u => (b ((fun u => G η u • F u) u)) (F₁ u)) fun n => (b ((fun n => 2 ^ e • f n) n)) (f₁ n)
  obtain ⟨F', f', h', rfl, rfl⟩ := h'
  --> F' : ℝ → E₁;  f' : ℕ → E₁;  h' : Near ι₁ p N s' C' F' f'
  --> ⊢ Rep ι₂ p N (η' + η) (s.mul s') (e' + e) (C * C') (fun u => (b ((fun u => G η u • F u) u)) ((fun u => G η' u • F' u) u)) fun n => (b ((fun n => 2 ^ e • f n) n)) ((fun n => 2 ^ e' • f' n) n)
  have g (a b x : ℝ) : G a x * G b x = G (a + b) x := by simp only [G, neg_add, add_mul, exp_add]
  simp only [map_smul, LinearMap.smul_apply, smul_smul, ← pow_add, g]
  --> ⊢ Rep ι₂ p N (η' + η) (s.mul s') (e' + e) (C * C') (fun u => G (η' + η) u • (b (F u)) (F' u)) fun n => 2 ^ (e' + e) • (b (f n)) (f' n)
  have K {v w} {c c' : ℝ} (i : ‖v‖ ≤ c) (j : ‖w‖ ≤ c') := (hB v w).trans (mul_le_mul i j (norm_nonneg _) ((norm_nonneg _).trans i))
  --> K : ∀ {v : Z} {w : Z₁} {c c' : ℝ}, ‖v‖ ≤ c → ‖w‖ ≤ c' → ‖(B v) w‖ ≤ c * c'
  have k {v w} {c c' : ℝ} (i : ‖v‖ ≤ c) (j : ‖w‖ ≤ c') : ‖b v w‖ ≤ c * c' := by
    rw [← ι₂.norm_map, ← eB]; /-> ⊢ ‖(B (ι v)) (ι₁ w)‖ ≤ c * c' -/ exact K ((ι.norm_map v).trans_le i) ((ι₁.norm_map w).trans_le j)
  have k' {v w} {a a' : ℝ} (i : ‖v‖ ≤ a * C) (j : ‖w‖ ≤ a' * C') := (k i j).trans (mul_mul_mul_comm ..).le
  --> k' : ∀ {v : E} {w : E₁} {a a' : ℝ}, ‖v‖ ≤ a * C → ‖w‖ ≤ a' * C' → ‖(b v) w‖ ≤ a * a' * (C * C')
  obtain ⟨φ, β, d, c, e, eβ, le⟩ := h.ent
  --> φ : ℂ → Z;  β : ℝ → ℝ;  d : Holo φ;  c : Continuous β;  e : ∀ (u : ℝ), φ ↑u = ι (F u)
  --> eβ : β p.y = s.α * C;  le : ∀ (x t : ℝ), ‖φ (↑x + ↑t * Complex.I)‖ ≤ β |t| * G s.a x
  --> ⊢ Rep ι₂ p N (η' + η) (s.mul s') (e' + e✝) (C * C') … fun n => 2 ^ (e' + e✝) • (b (f n)) (f' n)
  obtain ⟨φ', β', d', c', e', eβ', le'⟩ := h'.ent
  --> φ' : ℂ → Z₁;  β' : ℝ → ℝ;  d' : Holo φ';  c' : Continuous β';  e' : ∀ (u : ℝ), φ' ↑u = ι₁ (F' u)
  --> eβ' : β' p.y = s'.α * C';  le' : ∀ (x t : ℝ), ‖φ' (↑x + ↑t * Complex.I)‖ ≤ β' |t| * G s'.a x
  --> ⊢ Rep ι₂ p N (η' + η) (s.mul s') (e'✝ + e✝) (C * C') … fun n => 2 ^ (e'✝ + e✝) • (b (f n)) (f' n)
  refine ⟨_, _, ⟨⟨⟨fun z => B (φ z) (φ' z), _, (d.map (B.mkContinuous₂ 1 (by simpa only [one_mul] using hB))).app d', c.fun_mul c',
    by simp [e, e', eB], by rw [eβ, eβ']; exact mul_mul_mul_comm .., fun x t => (K (le x t) (le' x t)).trans (by rw [mul_mul_mul_comm, g]; /-> x t : ℝ  ⊢ β |t| * β' |t| * G (s.a + s'.a) x ≤ β |t| * β' |t| * G (s.mul s').a x -/ rfl)⟩,
    fun u => k (h.le u) (h'.le u), fun u i => k' (h.left u i) (h'.left u i)⟩, fun u i => k' (h.right u i) (h'.right u i), fun n i => ?_⟩, rfl, rfl⟩
  --> n : ℕ;  i : n < N
  --> ⊢ ‖(b (F (node p.h p.H n))) (F' (node p.h p.H n)) - (b (f n)) (f' n)‖ ≤ (s.mul s').δ * (C * C')
  have := norm_add_le_of_le (k (h.near n i) (h'.le (node p.h p.H n))) (k' (h.node_le i) (h'.near n i))
  --> this : ‖(b (F (node p.h p.H n) - f n)) (F' (node p.h p.H n)) + (b (f n)) (F' (node p.h p.H n) - f' n)‖ ≤ s.δ * C * C' + (1 + s.δ) * s'.δ * (C * C')
  simpa only [map_sub, LinearMap.sub_apply, sub_add_sub_cancel, mul_assoc _ C, ← add_mul, Shape.mul] using this

omit h

theorem int {F : ℝ → ℝ} {f γ : ℕ → ℝ} (h : Rep scalar p N η s e C F f) (W : Weight p N η s e' γ) :
    Close (p.err N η s * C) (2 * |(1 + s.δ) * C|) (∫ u, F u) ((∑ n ∈ range N, γ n * f n) / 2 ^ (e + e')) := by
  obtain ⟨F, f, h, rfl, rfl⟩ := h
  --> h : Near scalar p N s C F f
  --> ⊢ Close (p.err N η s * C) (2 * |(1 + s.δ) * C|) (∫ (u : ℝ), (fun u => G η u • F u) u) ((∑ n ∈ range N, γ n * (fun n => 2 ^ e • f n) n) / 2 ^ (e + e'))
  obtain ⟨W, η0, ⟨wide, hN⟩, near, sum⟩ := W
  --> W : Fine p.h p.y η s.a;  η0 : 0 < η
  --> near : ∑ n ∈ range N, |p.h * G η (node p.h p.H n) - γ n / 2 ^ e'| ≤ s.δ
  --> sum : ∑ n ∈ range N, |γ n / 2 ^ e'| ≤ 2;  wide : 1 ≤ 2 * η * p.h * p.U;  hN : p.U ≤ node p.h p.H N
  have h0 := W.h0
  --> h0 : 0 < p.h
  have sm {w z : ℕ → ℝ} {a c : ℝ} (hw : ∑ n ∈ range N, |w n| ≤ a) (i : ∀ n < N, ‖z n‖ ≤ c) (c0 : 0 ≤ c) : ‖∑ n ∈ range N, w n * z n‖ ≤ a * c := by
    grw [← hw, sum_mul]
    --> ⊢ ‖∑ n ∈ range N, w n * z n‖ ≤ ∑ i ∈ range N, |w i| * c
    exact norm_sum_le_of_le _ fun n hn => norm_mul_le_of_le le_rfl (i n (mem_range.1 hn))
  simp only [sum_div, smul_eq_mul, show ∀ n, γ n * (2 ^ e * f n) / 2 ^ (e + e') = γ n / 2 ^ e' * f n from fun n => by rw [pow_add]; /-> n : ℕ  ⊢ γ n * (2 ^ e * f n) / (2 ^ e * 2 ^ e') = γ n / 2 ^ e' * f n -/ field_simp]
  --> ⊢ Close (p.err N η s * C) (2 * |(1 + s.δ) * C|) (∫ (u : ℝ), G η u * F u) (∑ x ∈ range N, γ x / 2 ^ e' * f x)
  refine ⟨?_, sm sum (fun n i => (h.node_le i).trans (le_abs_self _)) (abs_nonneg _)⟩
  --> ⊢ |(∫ (u : ℝ), G η u * F u) - ∑ x ∈ range N, γ x / 2 ^ e' * f x| ≤ p.err N η s * C
  have far {U x c : ℝ} (j : ℕ) (hU : p.U ≤ U) (e : x ^ 2 = (U + j * p.h) ^ 2) (i : 0 ≤ j * p.h → ‖F x‖ ≤ c) : ‖G η x * F x‖ ≤ G η U * c * (1 / 2) ^ j :=
    (norm_mul_le_of_le ((norm_G _ _).trans_le (G_le_half η0.le (by grw [← hU, wide]) e)) (i (by positivity))).trans (mul_right_comm ..).le
  have T := (tail (f := fun n : ℤ => G η (n * p.h) * F (n * p.h)) p.H N
    (fun j => far j hN (by push_cast [node]; ring) fun i => h.right _ (by push_cast [node] at hN ⊢; /-> hN : p.U ≤ (↑N - ↑p.H) * p.h;  j : ℕ;  i : 0 ≤ ↑j * p.h  ⊢ (↑j + ↑N - ↑p.H) * p.h ≥ p.U -/ linarith only [hN, i]))
    fun j => far j le_rfl (by push_cast [Grid.U]; ring) fun i => h.left _ (by push_cast [Grid.U]; linarith only [i])).2
  --> T : ‖∑' (n : ℤ), G η (↑n * p.h) * F (↑n * p.h) - ∑ n ∈ range N, G η (↑(↑n - ↑p.H) * p.h) * F (↑(↑n - ↑p.H) * p.h)‖ ≤ G η (node p.h p.H N) * (s.R * C) * 2 + G η p.U * (s.L * C) * 2
  refine le_of_eq_of_le (congrArg _ ?_) ((norm_add_le_of_le (norm_add_le_of_le (h.ent.trapezoid W 0) (norm_mul_le_of_le (abs_of_pos h0).le T))
    (norm_add_le_of_le (sm near (fun n _ => h.le (node p.h p.H n)) h.nonneg) (sm sum h.near (mul_nonneg (le_trans (by positivity) near) h.nonneg)))).trans_eq ?_)
  --> ⊢ … = (∫ (u : ℝ), G η u * F u) - p.h * ∑' (n : ℤ), G η ((0 + ↑n) * p.h) * F ((0 + ↑n) * p.h) + p.h * (∑' (n : ℤ), G η (↑n * p.h) * F (↑n * p.h) - ∑ n ∈ range N, G η (↑(↑n - ↑p.H) * p.h) * F (↑(↑n - ↑p.H) * p.h)) + (∑ n ∈ range N, (p.h * G η (node p.h p.H n) - γ n / 2 ^ e') * F (node p.h p.H n) + ∑ n ∈ range N, γ n / 2 ^ e' * (F (node p.h p.H n) - f n))
  · push_cast [zero_add, ← node.eq_1, mul_sub, sub_mul _ _ (F _), sum_sub_distrib, mul_sum, mul_assoc]
    --> ⊢ … = (∫ (u : ℝ), G η u * F u) - p.h * … + (p.h * ∑' (n : ℤ), G η (↑n * p.h) * F (↑n * p.h) - ∑ i ∈ range N, p.h * (G η (node p.h p.H i) * F (node p.h p.H i))) + (∑ x ∈ range N, p.h * (G η (node p.h p.H x) * F (node p.h p.H x)) - ∑ x ∈ range N, γ x / 2 ^ e' * F (node p.h p.H x) + (∑ x ∈ range N, γ x / 2 ^ e' * F (node p.h p.H x) - ∑ x ∈ range N, γ x / 2 ^ e' * f x))
    simp only [sub_add_sub_cancel]
  --> ⊢ aliasing p.h p.y η s.a * (s.α * C) + p.h * (G η (node p.h p.H N) * (s.R * C) * 2 + G η p.U * (s.L * C) * 2) + (s.δ * C + 2 * (s.δ * C)) = p.err N η s * C
  · rw [Grid.err]; /-> ⊢ … = (aliasing p.h p.y η s.a * s.α + 2 * p.h * (G η (node p.h p.H N) * s.R + G η p.U * s.L) + 3 * s.δ) * C -/ ring

theorem sup {F : ℝ → ℝ} {f : ℕ → ℝ} (h : Rep scalar p N η s e C F f) (W : Fine a p.y η s.a) (η0 : 0 < η) (F0 : ∀ u, 0 ≤ F u) (u : ℝ) :
    a * F u ≤ (∫ u, F u) + aliasing a p.y η s.a * (s.α * C) := by
  obtain ⟨F, f, h, rfl, rfl⟩ := h
  --> h : Near scalar p N s C F f;  F0 : ∀ (u : ℝ), 0 ≤ (fun u => G η u • F u) u
  --> ⊢ a * (fun u => G η u • F u) u ≤ (∫ (u : ℝ), (fun u => G η u • F u) u) + aliasing a p.y η s.a * (s.α * C)
  exact h.ent.sup W η0 (fun u => nonneg_of_mul_nonneg_right (F0 u) (G_pos _ _)) h.le u

end Rep

end

end W.Disc
end

section -- W.Disc.Fro
/-! Real and complex matrices with the Frobenius norm, and bilinear combinations of stacks of them. -/

namespace W.Disc
open MeasureTheory Finset Real Matrix
open scoped Matrix.Norms.Frobenius

noncomputable section

variable {D : Dim} {𝕜 : Type} [RCLike 𝕜] {a c c' x : ℝ}

def fro : Mat D 𝕜 →ₗ[𝕜] Mat D 𝕜 →ₗ[𝕜] 𝕜 :=
  (LinearMap.mul 𝕜 _ ∘ₗ (transposeLinearEquiv _ _ 𝕜 𝕜).toLinearMap).compr₂ (traceLinearMap _ 𝕜 𝕜)

theorem fro_eq (A B : Mat D 𝕜) : fro A B = ∑ i, ∑ j, A i j * B i j := by rw [sum_comm]; /-> ⊢ (fro A) B = ∑ y, ∑ x, A x y * B x y -/ rfl

theorem norm_sq_eq (A : Mat D 𝕜) : ‖A‖ ^ 2 = ∑ i, ∑ j, ‖A i j‖ ^ 2 := by
  rw [frobenius_norm_def, ← sqrt_eq_rpow, sq_sqrt (by positivity)]; /-> ⊢ ∑ i, ∑ j, ‖A i j‖ ^ 2 = ∑ i, ∑ j, ‖A i j‖ ^ 2 -/ simp

theorem fro_self (A : Mat D ℝ) : fro A A = ‖A‖ ^ 2 := by rw [norm_sq_eq, fro_eq]; /-> ⊢ ∑ i, ∑ j, A i j * A i j = ∑ i, ∑ j, ‖A i j‖ ^ 2 -/ simp [sq]

theorem fro_le (A B : Mat D 𝕜) : ‖fro A B‖ ≤ ‖A‖ * ‖B‖ := by
  rw [fro_eq, ← sum_product']
  --> ⊢ ‖∑ x ∈ univ ×ˢ univ, A x.1 x.2 * B x.1 x.2‖ ≤ ‖A‖ * ‖B‖
  refine (norm_sum_le _ _).trans (le_of_sq_le_sq ?_ (by positivity))
  --> ⊢ (∑ i ∈ univ ×ˢ univ, ‖A i.1 i.2 * B i.1 i.2‖) ^ 2 ≤ (‖A‖ * ‖B‖) ^ 2
  simp only [mul_pow, norm_sq_eq, ← sum_product', norm_mul]
  --> ⊢ (∑ x ∈ univ ×ˢ univ, ‖A x.1 x.2‖ * ‖B x.1 x.2‖) ^ 2 ≤ (∑ x ∈ univ ×ˢ univ, ‖A x.1 x.2‖ ^ 2) * ∑ x ∈ univ ×ˢ univ, ‖B x.1 x.2‖ ^ 2
  exact sum_mul_sq_le_sq_mul_sq _ _ _

def cx : Emb (Mat D ℝ) (Mat D ℂ) where
  toFun A := A.map (↑)
  map_add' _ _ := by ext; /-> i✝ j✝ : Fin D.χ  ⊢ Matrix.map (x✝¹ + x✝) Complex.ofReal i✝ j✝ = (Matrix.map x✝¹ Complex.ofReal + Matrix.map x✝ Complex.ofReal) i✝ j✝ -/ simp
  map_smul' _ _ := Matrix.ext fun _ _ => Complex.ofReal_mul ..
  norm_map' A := frobenius_norm_map_eq A Complex.ofReal Complex.norm_real

@[simp] theorem cx_apply (A : Mat D ℝ) (i j) : cx A i j = A i j := rfl

theorem bounded {T : Mat D ℝ →ₗ[ℝ] Mat D ℝ} (ha : 0 ≤ a) (h : ∀ v, ‖T v‖ ≤ a * ‖v‖) : Bounded cx cx T a := by
  let T' := (stdBasis ℂ _ _).constr ℂ fun i => cx (T (stdBasis ℝ _ _ i))
  have e : ∀ A, T' (cx A) = cx (T A) := LinearMap.congr_fun (f := T'.restrictScalars ℝ ∘ₗ cx.1) (g := cx.1 ∘ₗ T) <| (stdBasis ℝ _ _).ext fun (i, j) =>
    (congrArg T' (by rw [stdBasis_eq_single, stdBasis_eq_single]; exact map_single i j 1 Complex.ofRealHom)).trans (Module.Basis.constr_basis _ _ _ (i, j))
  have n (A B : Mat D ℝ) : ‖cx A + Complex.I • cx B‖ ^ 2 = ‖A‖ ^ 2 + ‖B‖ ^ 2 := by
    simp [norm_sq_eq, Complex.sq_norm, Complex.normSq, ← sq, sum_add_distrib]
  refine ⟨ha, T', e, fun X => le_of_sq_le_sq ?_ (by positivity)⟩
  --> X : Mat D ℂ  ⊢ ‖T' X‖ ^ 2 ≤ (a * ‖X‖) ^ 2
  obtain ⟨A, B, rfl⟩ : ∃ A B, X = cx A + Complex.I • cx B := ⟨X.map (·.re), X.map (·.im), by ext; /-> i✝ j✝ : Fin D.χ  ⊢ X i✝ j✝ = (cx (Matrix.map X fun x => x.re) + Complex.I • cx (Matrix.map X fun x => x.im)) i✝ j✝ -/ simp [mul_comm Complex.I]⟩
  --> ⊢ ‖T' (cx A + Complex.I • cx B)‖ ^ 2 ≤ (a * ‖cx A + Complex.I • cx B‖) ^ 2
  grw [T'.map_add, T'.map_smul, e, e, mul_pow, n, n, h, h, mul_pow, mul_pow, mul_add]

theorem bounded_smul (A : Mat D ℝ) : Bounded scalar cx (.toSpanSingleton ℝ _ A) ‖A‖ :=
  ⟨norm_nonneg A, .toSpanSingleton ℂ _ (cx A), by simp, by simp [norm_smul, mul_comm]⟩

theorem norm_one_sq : ‖(1 : Mat D ℝ)‖ ^ 2 = D.χ := (fro_self 1).symm.trans (show trace ((1 : Mat D ℝ)ᵀ * 1) = _ by simp)

def Mid (X : Mat D ℝ) (x : ℝ) : Prop := 0 ≤ x ∧ ∀ A B : Mat D ℝ, ‖A * X * B‖ ≤ ‖A‖ * x * ‖B‖

theorem Mid.norm (X : Mat D ℝ) : Mid X ‖X‖ := ⟨norm_nonneg X, fun _ _ => norm_mul₃_le⟩

theorem Mid.one : Mid (1 : Mat D ℝ) 1 := ⟨zero_le_one, by simpa only [mul_one] using norm_mul_le⟩

theorem cauchy {ι : Type} {s : Finset ι} {a ω : ι → ℝ} (x : ι → ℝ) (h : ∀ i ∈ s, 0 < ω i) :
    (∑ i ∈ s, a i * x i) ^ 2 ≤ (∑ i ∈ s, a i ^ 2 / ω i) * ∑ i ∈ s, ω i * x i ^ 2 := by
  apply sum_sq_le_sum_mul_sum_of_sq_le_mul <;> intro i hi <;> specialize h i hi
  --> i : ι;  h : 0 < ω i;  hi : i ∈ s  ⊢ 0 ≤ a i ^ 2 / ω i
  exacts [by positivity, by positivity, le_of_eq (by field_simp)]

/-- A group and a local function. -/
abbrev Ix := Fin 3 × ℕ

abbrev Dim.ix (D : Dim) : Finset Ix := univ ×ˢ range D.d

variable (J : Ix → Ix → ℝ) (s : Ix → ℝ) (B : Fin 3 → ℕ → Mat D ℝ) (X : Mat D ℝ) (C : Fin 3 → ℕ → Mat D ℝ) (n : ℕ)

def bil : Mat D ℝ := ∑ i ∈ D.ix, ∑ j ∈ D.ix, J i j • ((B i.1 i.2)ᵀ * X * C j.1 j.2)

def Groups : Prop := ∀ i : Ix, n ≤ i.1 → B i.1 i.2 = 0

variable (D) in
def Small (a : ℝ) : Prop := ∀ i ∈ D.ix, ∀ j ∈ D.ix, i.1 < n → j.1 < n → ‖J i j‖ ≤ a * (s i * s j)

theorem Groups.all : Groups B 3 := fun i h => absurd i.1.2 h.not_gt

variable {J s B X C n}

theorem bil_sub (J' : Ix → Ix → ℝ) : bil J B X C - a • bil J' B X C = bil (fun i j => J i j - a * J' i j) B X C := by
  simp only [bil, sum_sub_distrib, sub_smul, smul_sum, smul_smul]

theorem Small.sum {E : Type} [NormedAddCommGroup E] [NormedSpace ℝ E] {v : Ix → Ix → E} (h : Small D J s n a) (gB : Groups B n) (gC : Groups C n)
    (hx : 0 ≤ x) (hv : ∀ i j, ‖v i j‖ ≤ ‖B i.1 i.2‖ * x * ‖C j.1 j.2‖) :
    ‖∑ i ∈ D.ix, ∑ j ∈ D.ix, J i j • v i j‖ ≤ (∑ i ∈ D.ix, s i * ‖B i.1 i.2‖) * (∑ i ∈ D.ix, s i * ‖C i.1 i.2‖) * (a * x) := by
  simp only [sum_mul_sum, sum_mul _ _ (a * x)]
  --> ⊢ … ≤ ∑ x_1 ∈ D.ix, ∑ i ∈ D.ix, s x_1 * ‖B x_1.1 x_1.2‖ * (s i * ‖C i.1 i.2‖) * (a * x)
  refine norm_sum_le_of_le _ fun i hi => norm_sum_le_of_le _ fun j hj => ?_
  --> i : Ix;  hi : i ∈ D.ix;  j : Ix;  hj : j ∈ D.ix
  --> ⊢ ‖J i j • v i j‖ ≤ s i * ‖B i.1 i.2‖ * (s j * ‖C j.1 j.2‖) * (a * x)
  grw [norm_smul, hv]
  --> ⊢ ‖J i j‖ * (‖B i.1 i.2‖ * x * ‖C j.1 j.2‖) ≤ s i * ‖B i.1 i.2‖ * (s j * ‖C j.1 j.2‖) * (a * x)
  obtain li | li := le_or_gt n i.1
  --> li : n ≤ ↑i.1
  · simp [gB i li]
  --> li : ↑i.1 < n
  obtain lj | lj := le_or_gt n j.1
  --> lj : n ≤ ↑j.1
  · simp [gC j lj]
  --> lj : ↑j.1 < n
  grw [h i hi j hj li lj]
  --> ⊢ a * (s i * s j) * (‖B i.1 i.2‖ * x * ‖C j.1 j.2‖) ≤ s i * ‖B i.1 i.2‖ * (s j * ‖C j.1 j.2‖) * (a * x)
  exact le_of_eq (by ring)

theorem trace_bil : trace (bil J B 1 B) = ∑ i ∈ D.ix, ∑ j ∈ D.ix, J i j * fro (B i.1 i.2) (B j.1 j.2) := by
  simp only [bil, trace_sum, trace_smul, mul_one]; /-> ⊢ ∑ x ∈ D.ix, ∑ x_1 ∈ D.ix, J x x_1 • ((B x.1 x.2)ᵀ * B x_1.1 x_1.2).trace = … -/ rfl

/-- Diagonal dominance. -/
theorem Small.neg {b : Ix → ℝ} (h : Small D (fun i j => J i j + if i = j then b i else 0) s n a) (gB : Groups B n) (a0 : 0 ≤ a) (b0 : ∀ i, 0 < b i)
    (le : (∑ i ∈ D.ix, s i ^ 2 / b i) * a ≤ 1) : trace (bil J B 1 B) ≤ 0 := by
  have := le_of_abs_le (h.sum gB gB zero_le_one fun i j => (fro_le (B i.1 i.2) (B j.1 j.2)).trans (by rw [mul_one]))
  --> this : ∑ i ∈ D.ix, ∑ j ∈ D.ix, (J i j + if i = j then b i else 0) • (fro (B i.1 i.2)) (B j.1 j.2) ≤ ((∑ i ∈ D.ix, s i * ‖B i.1 i.2‖) * ∑ i ∈ D.ix, s i * ‖B i.1 i.2‖) * (a * 1)
  have _ : 0 ≤ ∑ i ∈ D.ix, b i * ‖B i.1 i.2‖ ^ 2 := sum_nonneg fun i _ => mul_nonneg (b0 i).le (sq_nonneg _)
  grw [← sq, cauchy _ fun i _ => b0 i, mul_one, mul_right_comm, le] at this
  --> this : … ≤ 1 * ∑ i ∈ D.ix, b i * ‖B i.1 i.2‖ ^ 2
  simpa +contextual only [trace_bil, smul_eq_mul, add_mul, sum_add_distrib, ite_mul, zero_mul, sum_ite_eq, if_true, fro_self, one_mul, add_le_iff_nonpos_left] using this

end

end W.Disc
end

section -- W.Disc.Model
/-! The functions that a real table stands for. Vectors are divided by `θ`, so the weight of a product is `e^{-u²}`. -/

namespace W.Disc
open MeasureTheory Finset Real Matrix
open scoped Matrix.Norms.Frobenius

noncomputable section

attribute [local instance high] Module.Free.self Module.Free.of_divisionRing -- The default route is through Dedekind domains.

variable {D : Dim}

/-- `k` has the bounds below. -/
structure Par extends Grid where
  (κ E c0 : ℝ)
  (eW eμ eb nX nJ : ℕ)
  (ex round eB : ℕ → ℕ)
  (x ms k : ℕ → ℝ)

namespace Par

variable (p : Par)

/-- The floor in the weight of an operator's norm, and the ratio of its coefficients to that norm. -/
def l := p.k 0
def Λ := p.k 1
/-- The least size of a local function, the rounding error of a fine row, and the mass of a witness as a vector. -/
def floor (c : ℕ) := |p.k (8 + c)|
def δ := p.k 3
def lift := p.k 4
/-- The shapes of `O B C y` and `O B C 1`. -/
def vec : Shape := ⟨-1 / 3, p.l * p.k 5, p.k 6, 1, p.k 7⟩
def one : Shape := ⟨-1 / 3, p.l * exp (1 / 2 * p.y ^ 2), 1, 1, p.k 2⟩

def cen (m : ℕ) : ℝ := p.c0 - m * p.h

def bumps (D : Dim) : Bumps := ⟨p.κ, p.c0, p.h, D.nM⟩

end Par

def wt (k y l g : ℝ) : ℝ := G k (y + 9 / 5 - g) + l

@[fun_prop] theorem continuous_wt (k y l : ℝ) : Continuous (wt k y l) := by unfold wt; /-> ⊢ Continuous fun g => G k (y + 9 / 5 - g) + l -/ fun_prop

theorem int_sum {ι E : Type} [NormedAddCommGroup E] [NormedSpace ℝ E] {s : Finset ι} {f : ι → ℝ → E} {v : ι → E} {X : ℝ}
    (h : ∀ i ∈ s, Continuous (f i) ∧ ∫ g in 0..X, f i g = v i) : (Continuous fun g => ∑ i ∈ s, f i g) ∧ ∫ g in 0..X, ∑ i ∈ s, f i g = ∑ i ∈ s, v i :=
  ⟨continuous_finsetSum _ fun i hi => (h i hi).1,
    (intervalIntegral.integral_finsetSum fun i hi => (h i hi).1.intervalIntegrable _ _).trans (sum_congr rfl fun i hi => (h i hi).2)⟩

theorem int_map {E : Type} [NormedAddCommGroup E] [NormedSpace ℝ E] [FiniteDimensional ℝ E] (l : E →ₗ[ℝ] ℝ) {f : ℝ → E} {X : ℝ} (h : Continuous f) :
    ∫ g in 0..X, l (f g) = l (∫ g in 0..X, f g) := l.toContinuousLinearMap.intervalIntegral_comp_comm (h.intervalIntegrable _ _)

namespace Tab

variable (t : Tab D ℝ) (p : Par) (B C : Fin 3 → ℕ → Mat D ℝ) (y : ℕ → Mat D ℝ)

def phi (c i : ℕ) : ℝ → ℝ := spline p.x D.nP D.nA (t.Φ c i)

def op (g : ℝ) : Mat D ℝ := ∑ i ∈ D.ix, t.phi p i.1 i.2 g • B i.1 i.2

def bas (k : ℕ) (u : ℝ) : ℝ := exp (u ^ 2) * ∑ m ∈ range D.nM, G p.κ (u - p.cen m) * t.β k m

def coefs (c i : ℕ) : ℝ := ∑ P ∈ range D.nP, ∑ a ∈ range D.nA, |t.Φ c i P a|

def size (i : Ix) : ℝ := p.floor i.1 + t.coefs i.1 i.2

def crude : ℝ := ∑ i ∈ D.ix, t.size p i * ‖B i.1 i.2‖

def line (r : ℕ) (i j : Ix) : ℝ := t.I r i.1 i.2 j.1 j.2

def exact (w : ℝ → ℝ) (i j : Ix) : ℝ := ∫ g in 0..p.x D.nP, w g * (t.phi p i.1 i.2 g * t.phi p j.1 j.2 g)

def int (X : Mat D ℝ) (w : ℝ → ℝ) : Mat D ℝ := ∫ g in 0..p.x D.nP, w g • ((t.op p B g)ᵀ * X * t.op p C g)

/-- `J` has the integrals against `w`, for the first `n` groups. -/
def Mom (J : Ix → Ix → ℝ) (w : ℝ → ℝ) (δ : ℝ) (n : ℕ) : Prop := Small D (fun i j => t.exact p w i j - 1 / 2 ^ p.eμ * J i j) (t.size p) n (δ / p.Λ ^ 2)

def Over (J : Ix → Ix → ℝ) (w : ℝ → ℝ) : Prop :=
  t.Mom p J w p.one.δ 2 ∧ ∀ B, Groups (D := D) B 2 → trace (bil (t.exact p w) B 1 B) ≤ 1 / 2 ^ p.eμ * trace (bil J B 1 B)

def Ders (i P a : ℕ) : Prop := 2 ^ p.eW * der D.nA (t.Φ 0 i P) a = rad p.x P * t.Φ 1 i P a ∧
  10 * 2 ^ p.eW * der D.nA (t.Φ 1 i P) a = rad p.x P * (2 ^ p.eW * ((10 * mid p.x P - 18) * t.Φ 1 i P a
    + 2 ^ p.eW * (10 * a - 5 * p.E) * t.Φ 0 i P a) - 5 * t.Φ 2 i P a)

structure Ok : Prop where
  pos : 0 < p.l ∧ 0 < p.Λ ∧ 0 ≤ p.δ ∧ 0 ≤ p.lift ∧ 0 ≤ p.one.δ
  shape : 0 ≤ p.vec.α ∧ 0 ≤ p.vec.L ∧ 0 ≤ p.vec.R ∧ 0 ≤ p.vec.δ
  nF : D.nF = 2 * p.H + 1 ∧ D.nF ≤ D.nN
  x0 : p.x 0 = 0
  knots : Knots p.x D.nP
  joins : ∀ i < D.d, ∀ c < 3, Joins D.nP D.nA (t.Φ c i)
  zero : ∀ i < D.d, poly D.nA (t.Φ 0 i 0) (-1) = 0
  ders : ∀ i < D.d, ∀ P < D.nP, ∀ a < D.nA, t.Ders p i P a
  rows : ∀ n < D.nN, ∀ m < D.nM, t.Mom p (t.line (n + m)) (wt p.κ (node p.h p.H n - p.cen m) 0) p.δ 3
  row0 : t.Mom p (t.line (t.row 0 0)) (wt (1 / 8) 0 p.l) p.δ 3
  row1 : t.Mom p (t.line (t.row 1 0)) (wt (1 / 4) 0 0) p.δ 3
  row2 : ∀ n < D.nN, t.Over p (t.line (t.row 2 n)) (wt (1 / 2) (-node p.h p.H n) 0)
  input : ∀ k < D.K, Fun scalar p.y (p.U - 9 / 5) (1 / 5) (p.k 5) p.vec.L (p.ms k) ((p.bumps D).fn (t.β k))
  mass : ∀ k < D.K, p.δ * ∑ m ∈ range D.nM, |t.β k m| ≤ p.vec.δ * p.ms k
  bas : ∀ k < D.K, Near scalar p.toGrid D.nN p.vec (p.lift * p.ms k) (t.bas p k) fun n => 1 / 2 ^ p.eb * t.b k n

structure OpMass (c : ℝ) : Prop where
  pos : 0 < c
  crude : t.crude p B ≤ p.Λ * c
  sharp : ∫ g in 0..p.x D.nP, wt (1 / 8) 0 p.l g * ‖t.op p B g‖ ^ 2 ≤ p.l * c ^ 2

variable {t p B C y} {w f : ℝ → ℝ} {a c c' x δ α L : ℝ} {n : ℕ} {X : Mat D ℝ} {J : Ix → Ix → ℝ}

theorem size_nonneg (i : Ix) : 0 ≤ t.size p i := by unfold size coefs Par.floor; /-> ⊢ 0 ≤ |p.k (8 + ↑i.1)| + ∑ P ∈ range D.nP, ∑ a ∈ range D.nA, |t.Φ (↑i.1) i.2 P a| -/ positivity

theorem coefs_le (i : Ix) : t.coefs i.1 i.2 ≤ t.size p i := le_add_of_nonneg_left (abs_nonneg _)

theorem crude_nonneg : 0 ≤ t.crude p B := by unfold crude size coefs Par.floor; /-> ⊢ 0 ≤ ∑ i ∈ D.ix, (|p.k (8 + ↑i.1)| + ∑ P ∈ range D.nP, ∑ a ∈ range D.nA, |t.Φ (↑i.1) i.2 P a|) * ‖B i.1 i.2‖ -/ positivity

theorem gram_eq (r : ℕ) : t.gram r B X C = bil (t.line r) B X C := by simp only [gram, bil, sum_product, line]

namespace Ok

variable (ok : t.Ok p)
include ok

theorem X0 : 0 ≤ p.x D.nP := ok.x0 ▸ ok.knots.le D.nP.zero_le

theorem continuous_phi {i : Ix} (hi : i ∈ D.ix) : Continuous (t.phi p i.1 i.2) := (ok.joins i.2 (by simpa using hi) _ i.1.2).continuous ok.knots

theorem continuous_op (B : Fin 3 → ℕ → Mat D ℝ) : Continuous (t.op p B) :=
  continuous_finsetSum _ fun _ hi => (ok.continuous_phi hi).smul continuous_const

theorem continuous_mid : Continuous fun g => (t.op p B g)ᵀ * X * t.op p C g :=
  ((ok.continuous_op B).matrix_transpose.matrix_mul continuous_const).matrix_mul (ok.continuous_op C)

theorem continuous_sq (B : Fin 3 → ℕ → Mat D ℝ) : Continuous fun g => ‖t.op p B g‖ ^ 2 :=
  (Continuous.norm (E := Mat D ℝ) (ok.continuous_op B)).pow 2

theorem int_eq (hw : Continuous w) : t.int p B C X w = bil (t.exact p w) B X C := by
  simp only [int, op.eq_1 t p B, transpose_sum, sum_mul]
  --> ⊢ ∫ (g : ℝ) in 0..p.x D.nP, w g • ∑ i ∈ D.ix, (t.phi p (↑i.1) i.2 g • B i.1 i.2)ᵀ * X * t.op p C g = bil (t.exact p w) B X C
  simp only [op, mul_sum, smul_sum, transpose_smul, smul_mul_assoc _ _ X, smul_mul_smul, smul_smul]
  --> ⊢ ∫ (g : ℝ) in 0..p.x D.nP, ∑ x ∈ D.ix, ∑ x_1 ∈ D.ix, (w g * (t.phi p (↑x.1) x.2 g * t.phi p (↑x_1.1) x_1.2 g)) • ((B x.1 x.2)ᵀ * X * C x_1.1 x_1.2) = bil (t.exact p w) B X C
  exact (int_sum fun i hi => int_sum fun j hj => ⟨(hw.fun_mul ((ok.continuous_phi hi).fun_mul (ok.continuous_phi hj))).fun_smul continuous_const,
    intervalIntegral.integral_smul_const _ _⟩).2

theorem int_err (h : t.Mom p J w δ n) (hw : Continuous w) (hδ : 0 ≤ δ) (hB : t.crude p B ≤ p.Λ * c) (hC : t.crude p C ≤ p.Λ * c') (hX : Mid X x)
    (gB : Groups B n := by exact .all _) (gC : Groups C n := by exact .all _) : ‖t.int p B C X w - (1 / 2 ^ p.eμ : ℝ) • bil J B X C‖ ≤ δ * (c * c' * x) := by
  have := ok.pos.2.1
  --> this : 0 < p.Λ
  have := hX.1
  --> this : 0 ≤ x
  rw [ok.int_eq hw, bil_sub]
  --> ⊢ ‖bil (fun i j => t.exact p w i j - 1 / 2 ^ p.eμ * J i j) B X C‖ ≤ δ * (c * c' * x)
  refine (h.sum (E := Mat D ℝ) gB gC hX.1 fun i _ => frobenius_norm_transpose (B i.1 i.2) ▸ hX.2 _ _).trans ?_
  --> ⊢ ((∑ i ∈ D.ix, t.size p i * ‖B i.1 i.2‖) * ∑ i ∈ D.ix, t.size p i * ‖C i.1 i.2‖) * (δ / p.Λ ^ 2 * x) ≤ δ * (c * c' * x)
  exact (mul_le_mul_of_nonneg_right (mul_le_mul hB hC crude_nonneg (crude_nonneg.trans hB)) (by positivity)).trans_eq (by field_simp)

theorem sq_err (h : t.Mom p J w p.δ 3) (hw : Continuous w) (hB : t.crude p B ≤ p.Λ * c) :
    |(∫ g in 0..p.x D.nP, w g * ‖t.op p B g‖ ^ 2) - 1 / 2 ^ p.eμ * trace (bil J B 1 B)| ≤ D.χ * (p.δ * c ^ 2) := by
  have := (fro_le 1 _).trans (mul_le_mul_of_nonneg_left (ok.int_err h hw ok.pos.2.2.1 hB hB (.norm 1)) (norm_nonneg _))
  --> this : ‖(fro 1) (t.int p B B 1 w - (1 / 2 ^ p.eμ) • bil J B 1 B)‖ ≤ ‖1‖ * (p.δ * (c * c * ‖1‖))
  have e (A : Mat D ℝ) : fro 1 A = trace A := congrArg trace (show 1ᵀ * A = A by simp)
  have e' (A : Mat D ℝ) : trace (Aᵀ * A) = ‖A‖ ^ 2 := fro_self A
  rw [map_sub, int, ← int_map _ (hw.fun_smul ok.continuous_mid)] at this
  --> this : ‖(∫ (g : ℝ) in 0..p.x D.nP, (fro 1) (w g • ((t.op p B g)ᵀ * 1 * t.op p B g))) - (fro 1) ((1 / 2 ^ p.eμ) • bil J B 1 B)‖ ≤ ‖1‖ * (p.δ * (c * c * ‖1‖))
  simp only [e, trace_smul, mul_one, e'] at this
  --> this : ‖(∫ (g : ℝ) in 0..p.x D.nP, w g • ‖t.op p B g‖ ^ 2) - (1 / 2 ^ p.eμ) • trace (bil J B 1 B)‖ ≤ ‖1‖ * (p.δ * (c * c * ‖1‖))
  rw [← norm_one_sq]
  --> ⊢ … ≤ ‖1‖ ^ 2 * (p.δ * c ^ 2)
  exact this.trans_eq (by ring)

theorem conv (hB : t.OpMass p B c) (hC : t.OpMass p C c') (hX : Mid X x) (h : Fun scalar p.y (p.U - 9 / 5) (1 / 5) α L a f) :
    Fun cx p.y p.U (-1 / 3) (p.l * α) L (c * c' * x * a) fun u => t.int p B C X fun g => f (u + 9 / 5 - g) := by
  have c0 := hB.pos
  --> c0 : 0 < c
  have c0' := hC.pos
  --> c0' : 0 < c'
  have x0 := hX.1
  --> x0 : 0 ≤ x
  have i (B) (c : ℝ) := ((continuous_wt (1 / 8) 0 p.l).fun_mul (ok.continuous_sq B)).mul_const (c ^ 2)
  --> i : ∀ (B : Fin 3 → ℕ → Mat D ℝ) (c : ℝ), Continuous fun x => wt (1 / 8) 0 p.l x * ‖t.op p B x‖ ^ 2 * c ^ 2
  refine h.conv ok.continuous_mid ok.X0 ok.pos.1 ((intervalIntegral.integral_mono ok.X0 ((Continuous.fun_mul (by fun_prop)
    (.norm (E := Mat D ℝ) ok.continuous_mid)).intervalIntegrable _ _) (((((i B c').fun_add (i C c)).div_const (2 * c * c')).mul_const x).intervalIntegrable _ _)
    fun g => ?_).trans ?_)
  --> g : ℝ
  --> ⊢ (G (1 / 8) (9 / 5 - g) + p.l) * ‖(t.op p B g)ᵀ * X * t.op p C g‖ ≤ (wt (1 / 8) 0 p.l g * ‖t.op p B g‖ ^ 2 * c' ^ 2 + wt (1 / 8) 0 p.l g * ‖t.op p C g‖ ^ 2 * c ^ 2) / (2 * c * c') * x
  · have := add_pos (G_pos (1 / 8) (9 / 5 - g)) ok.pos.1
    --> this : 0 < G (1 / 8) (9 / 5 - g) + p.l
    simp only [wt, zero_add]
    --> ⊢ … ≤ ((G (1 / 8) (9 / 5 - g) + p.l) * ‖t.op p B g‖ ^ 2 * c' ^ 2 + (G (1 / 8) (9 / 5 - g) + p.l) * ‖t.op p C g‖ ^ 2 * c ^ 2) / (2 * c * c') * x
    generalize G _ _ + p.l = w at this
    --> w : ℝ;  this : 0 < w
    --> ⊢ w * ‖(t.op p B g)ᵀ * X * t.op p C g‖ ≤ (w * ‖t.op p B g‖ ^ 2 * c' ^ 2 + w * ‖t.op p C g‖ ^ 2 * c ^ 2) / (2 * c * c') * x
    grw [hX.2, frobenius_norm_transpose, div_mul_eq_mul_div, le_div_iff₀ (by positivity)]
    --> ⊢ w * (‖t.op p B g‖ * x * ‖t.op p C g‖) * (2 * c * c') ≤ … * x
    linear_combination w * x * sq_nonneg (‖t.op p B g‖ * c' - ‖t.op p C g‖ * c)
  --> ⊢ ∫ (u : ℝ) in 0..p.x D.nP, (wt (1 / 8) 0 p.l u * ‖t.op p B u‖ ^ 2 * c' ^ 2 + wt (1 / 8) 0 p.l u * ‖t.op p C u‖ ^ 2 * c ^ 2) / (2 * c * c') * x ≤ p.l * (c * c' * x)
  · simp only [intervalIntegral.integral_mul_const, intervalIntegral.integral_div, intervalIntegral.integral_add, (i _ _).intervalIntegrable]
    --> ⊢ ((∫ (x : ℝ) in 0..p.x D.nP, wt (1 / 8) 0 p.l x * ‖t.op p B x‖ ^ 2) * c' ^ 2 + (∫ (x : ℝ) in 0..p.x D.nP, wt (1 / 8) 0 p.l x * ‖t.op p C x‖ ^ 2) * c ^ 2) / (2 * c * c') * x ≤ p.l * (c * c' * x)
    grw [hB.sharp, hC.sharp]
    --> ⊢ (p.l * c ^ 2 * c' ^ 2 + p.l * c' ^ 2 * c ^ 2) / (2 * c * c') * x ≤ p.l * (c * c' * x)
    exact le_of_eq (by field_simp; /-> ⊢ p.l * (1 + 1) * x = p.l * 2 * x -/ ring)

theorem wit (h : ∑ k ∈ range D.K, p.ms k * ‖y k‖ ≤ a) :
    Near cx p.toGrid D.nN p.vec (p.lift * a) (fun u => ∑ k ∈ range D.K, t.bas p k u • y k) fun n => (1 / 2 ^ p.eb : ℝ) • t.wit y n := by
  simp only [Tab.wit, smul_sum, smul_smul]
  --> ⊢ Near cx p.toGrid D.nN p.vec (p.lift * a) … fun n => ∑ x ∈ range D.K, (1 / 2 ^ p.eb * t.b x n) • y x
  refine (Near.sum D.K fun k hk => (ok.bas k hk).map (bounded_smul (y k))).mono (le_trans ?_ (mul_le_mul_of_nonneg_left h ok.pos.2.2.2.1)) ok.shape
  --> ⊢ ∑ i ∈ range D.K, ‖y i‖ * (p.lift * p.ms i) ≤ p.lift * ∑ k ∈ range D.K, p.ms k * ‖y k‖
  simp only [mul_sum, mul_rotate' ‖y _‖, le_rfl]

theorem T (hB : t.OpMass p B c) (hC : t.OpMass p C c') (h : ∑ k ∈ range D.K, p.ms k * ‖y k‖ ≤ a) : Near cx p.toGrid D.nN p.vec (c * c' * a)
    (fun u => ∑ k ∈ range D.K, t.int p B C (y k) fun g => (p.bumps D).fn (t.β k) (u + 9 / 5 - g)) fun n => (1 / 2 ^ p.eμ : ℝ) • t.T B C y n := by
  have c0 := mul_pos hB.pos hC.pos
  --> c0 : 0 < c * c'
  have e (n) : t.T B C y n = ∑ k ∈ range D.K, ∑ m ∈ range D.nM, t.β k m • bil (t.line (n + m)) B (y k) C := by
    simp only [Tab.T, gram_eq, bil, coef, mul_sum, sum_mul, smul_sum, mul_smul_comm, smul_mul_assoc, smul_comm (t.β _ _), sum_comm (s := range D.K)]
  simp only [e, smul_sum]
  --> ⊢ Near cx p.toGrid D.nN p.vec (c * c' * a) … fun n => ∑ x ∈ range D.K, ∑ x_1 ∈ range D.nM, (1 / 2 ^ p.eμ) • t.β x x_1 • bil (t.line (n + x_1)) B (y x) C
  refine (Near.sum D.K fun k hk => (ok.conv hB hC (.norm _) (ok.input k hk)).near fun n hn => ?_).mono ?_ ok.shape
  --> k : ℕ;  hk : k < D.K;  n : ℕ;  hn : n < D.nN
  --> ⊢ ‖(t.int p B C (y k) fun g => (p.bumps D).fn (t.β k) (node p.h p.H n + 9 / 5 - g)) - ∑ x ∈ range D.nM, (1 / 2 ^ p.eμ) • t.β k x • bil (t.line (n + x)) B (y k) C‖ ≤ p.k 7 * (c * c' * ‖y k‖ * p.ms k)
  · grw [mul_left_comm, ← show _ ≤ p.k 7 * _ from ok.mass k hk, mul_sum, mul_sum]
    --> ⊢ … ≤ ∑ i ∈ range D.nM, c * c' * ‖y k‖ * (p.δ * |t.β k i|)
    refine le_of_eq_of_le (congrArg _ ?_) (norm_sum_le_of_le _ fun m hm => (norm_smul_le (t.β k m) _).trans ((mul_le_mul_of_nonneg_left
      (ok.int_err (ok.rows n hn m (mem_range.1 hm)) (continuous_wt _ _ _) ok.pos.2.2.1 hB.crude hC.crude (.norm (y k))) (abs_nonneg _)).trans_eq (by ring)))
    --> ⊢ … = ∑ b ∈ range D.nM, t.β k b • (t.int p B C (y k) (wt p.κ (node p.h p.H n - p.cen b) 0) - (1 / 2 ^ p.eμ) • bil (t.line (n + b)) B (y k) C)
    simp only [smul_sub, sum_sub_distrib, smul_comm (_ / _ : ℝ), int, Bumps.fn, sum_smul, mul_comm _ (t.β _ _), mul_smul, wt, add_zero, sub_left_inj]
    --> ⊢ ∫ (g : ℝ) in 0..p.x D.nP, ∑ x ∈ range (p.bumps D).n, t.β k x • G (p.bumps D).κ (node p.h p.H n + 9 / 5 - g - ((p.bumps D).c - ↑x * (p.bumps D).h)) • ((t.op p B g)ᵀ * y k * t.op p C g) = ∑ x ∈ range D.nM, t.β k x • ∫ (g : ℝ) in 0..p.x D.nP, G p.κ (node p.h p.H n - p.cen x + 9 / 5 - g) • ((t.op p B g)ᵀ * y k * t.op p C g)
    refine (int_sum fun m _ => ⟨(Continuous.fun_smul (by fun_prop) ok.continuous_mid).fun_const_smul _, ?_⟩).2
    --> m : ℕ;  x✝ : m ∈ range (p.bumps D).n
    --> ⊢ ∫ (g : ℝ) in 0..p.x D.nP, t.β k m • G (p.bumps D).κ (node p.h p.H n + 9 / 5 - g - ((p.bumps D).c - ↑m * (p.bumps D).h)) • ((t.op p B g)ᵀ * y k * t.op p C g) = t.β k m • ∫ (g : ℝ) in 0..p.x D.nP, G p.κ (node p.h p.H n - p.cen m + 9 / 5 - g) • ((t.op p B g)ᵀ * y k * t.op p C g)
    simp only [intervalIntegral.integral_smul, Par.bumps, Par.cen, sub_add_eq_add_sub, sub_right_comm]
  --> ⊢ ∑ i ∈ range D.K, c * c' * ‖y i‖ * p.ms i ≤ c * c' * a
  · grw [← h, mul_sum]
    --> ⊢ ∑ i ∈ range D.K, c * c' * ‖y i‖ * p.ms i ≤ ∑ i ∈ range D.K, c * c' * (p.ms i * ‖y i‖)
    exact sum_le_sum fun k _ => le_of_eq (by ring)

theorem norm_op_le (B : Fin 3 → ℕ → Mat D ℝ) {g : ℝ} (hg : 0 ≤ g) : ‖t.op p B g‖ ≤ t.crude p B :=
  norm_sum_le_of_le _ fun _ _ => (norm_smul_le _ _).trans (mul_le_mul_of_nonneg_right
    (le_add_of_nonneg_of_le (abs_nonneg _) (abs_spline_le ok.knots (ok.x0.trans_le hg) _)) (norm_nonneg _))

theorem basis {i : ℕ} (hi : i < D.d) : Basis p.x D.nP D.nA p.E fun c P a => (2 ^ (p.ex 0 + c * p.eW))⁻¹ * t.Φ c i P a := by
  refine ⟨fun c hc P hP => ?_, by rw [poly_mul, ok.zero i hi, mul_zero], fun P hP a ha => ?_, fun P hP a ha => ?_⟩
  --> c : ℕ;  hc : c < 3;  P : ℕ;  hP : P < D.nP
  --> ⊢ poly D.nA (fun a => …) 1 = if P + 1 < D.nP then poly D.nA (fun a => (2 ^ (p.ex 0 + c * p.eW))⁻¹ * t.Φ c i (P + 1) a) (-1) else 0
  · simp only [poly_mul, ok.joins i hi c hc P hP, mul_ite, mul_zero]
  --> P : ℕ;  hP : P < D.nP;  a : ℕ;  ha : a < D.nA
  --> ⊢ der D.nA (fun a => (2 ^ (p.ex 0 + 0 * p.eW))⁻¹ * t.Φ 0 i P a) a = rad p.x P * ((2 ^ (p.ex 0 + 1 * p.eW))⁻¹ * t.Φ 1 i P a)
  all_goals
    have e (s : ℝ) (c : ℕ → ℝ) : der D.nA (fun a => s * c a) a = s * der D.nA c a := by
      simp only [der, mul_ite, mul_zero, mul_left_comm]
    obtain ⟨d1, d2⟩ := ok.ders i hi P hP a ha
    simp only [e, pow_add, pow_mul']
    field_simp
  --> e : ∀ (s : ℝ) (c : ℕ → ℝ), der D.nA (fun a => s * c a) a = s * der D.nA c a
  --> d1 : 2 ^ p.eW * der D.nA (t.Φ 0 i P) a = rad p.x P * t.Φ 1 i P a
  --> d2 : 10 * 2 ^ p.eW * der D.nA (t.Φ 1 i P) a = rad p.x P * (2 ^ p.eW * ((10 * mid p.x P - 18) * t.Φ 1 i P a + 2 ^ p.eW * (10 * ↑a - 5 * p.E) * t.Φ 0 i P a) - 5 * t.Φ 2 i P a)
  --> ⊢ der D.nA (t.Φ 0 i P) a * 2 ^ p.eW = rad p.x P * t.Φ 1 i P a
  · linear_combination d1
  --> e : ∀ (s : ℝ) (c : ℕ → ℝ), der D.nA (fun a => s * c a) a = s * der D.nA c a
  --> d1 : 2 ^ p.eW * der D.nA (t.Φ 0 i P) a = rad p.x P * t.Φ 1 i P a
  --> d2 : 10 * 2 ^ p.eW * der D.nA (t.Φ 1 i P) a = rad p.x P * (2 ^ p.eW * ((10 * mid p.x P - 18) * t.Φ 1 i P a + 2 ^ p.eW * (10 * ↑a - 5 * p.E) * t.Φ 0 i P a) - 5 * t.Φ 2 i P a)
  --> ⊢ 2 ^ p.eW * der D.nA (t.Φ 1 i P) a * 5 * 2 = rad p.x P * (2 ^ p.eW * ((mid p.x P * 5 - 9) * t.Φ 1 i P a + 2 ^ p.eW * 5 * ↑a * t.Φ 0 i P a) * 2 - 5 * (t.Φ 2 i P a + (2 ^ p.eW) ^ 2 * t.Φ 0 i P a * p.E))
  · linear_combination d2

end Ok

end Tab

end

end W.Disc
end

section -- W.Disc.Link
/-! From tables to functions. Each object has a scale `2 ^ e`, a mass `c`, a meaning, and a symbolic form. -/

namespace W.Disc
open MA Matrix Finset MeasureTheory Real
open scoped Matrix.Norms.Frobenius

noncomputable section

variable {D : Dim} {α ι : Type} {e e' e'' : ℕ} {c c' c'' U : ℝ} {F F' F'' : ℝ → Mat D ℝ}

abbrev Rel (D : Dim) (ι : Type) := ℕ → ℝ → (ℝ → Mat D ℝ) → (ι → Mat D ℝ) → Prop

structure Laws (R : Rel D ι) : Prop where
  add {e c c' F F' x x'} : R e c F x → R e c' F' x' → R e (c + c') (F + F') fun i => x i + x' i
  map {e c F x} : R e c F x → ∀ (e' : ℕ) (L : Mat D ℝ →ₗ[ℝ] Mat D ℝ) {a : ℝ}, 0 ≤ a → (∀ v, ‖L v‖ ≤ a * ‖v‖) →
    R (e' + e) (a * c) (fun u => L (F u)) fun i => (2 ^ e' : ℝ) • L (x i)

theorem Laws.rep {p : Grid} {s : Shape} : Laws (D := D) (Rep cx p D.nN (1 / 2) s) := ⟨Rep.add, fun h e' _ _ ha hL => h.map e' (bounded ha hL)⟩

theorem Rep.mulR {p N η s f} (h : Rep cx p N η s e c F f) (A : Mat D ℝ) : Rep cx p N η s e (‖A‖ * c) (F · * A) (f · * A) := by
  simpa only [zero_add, pow_zero, one_smul] using! h.map 0 (bounded (T := .mulRight ℝ A) (norm_nonneg A) fun v => (norm_mul_le v A).trans_eq (mul_comm ..))

theorem Rep.fro {p N η η' s s' f f'} (h : Rep cx p N η s e c F f) (h' : Rep cx p N η' s' e' c' F' f') :
    Rep scalar p N (η' + η) (s.mul s') (e' + e) (c * c') (fun u => fro (F u) (F' u)) fun n => fro (f n) (f' n) :=
  h.mul h' Disc.fro Disc.fro (by simp [fro_eq]) fro_le

theorem Rep.prod {p N η η' s s' f f'} (h : Rep cx p N η s e c F f) (h' : Rep cx p N η' s' e' c' F' f') :
    Rep cx p N (η' + η) (s.mul s') (e' + e) (c * c') (fun u => F u * F' u) fun n => f n * f' n :=
  h.mul h' (.mul ℝ _) (.mul ℂ _) (fun _ _ => by ext; simp [Matrix.mul_apply]) norm_mul_le

def Comb (s : Finset ι) (φ : ι → ℝ → ℝ) (a : ι → ℝ) : Rel D ι := fun e c F x =>
  (∀ u, ∑ i ∈ s, φ i u • x i = (2 ^ e : ℝ) • F u) ∧ ∑ i ∈ s, a i * ‖x i‖ ≤ 2 ^ e * c

theorem two_pow_pos (e : ℕ) : (0 : ℝ) < 2 ^ e := pow_pos two_pos e

theorem norm_scale (e : ℕ) (A : Mat D ℝ) : ‖(2 ^ e : ℝ) • A‖ = 2 ^ e * ‖A‖ := norm_smul_of_nonneg (two_pow_pos e).le A

theorem Laws.comb {s : Finset ι} {φ : ι → ℝ → ℝ} {a : ι → ℝ} (a0 : ∀ i ∈ s, 0 ≤ a i) : Laws (D := D) (Comb s φ a) := by
  refine ⟨fun h h' => ⟨fun u => ?_, ?_⟩, @fun e c F x h e' L b hb hL => ⟨fun u => ?_, ?_⟩⟩
  --> e✝ : ℕ;  c✝ c'✝ : ℝ;  F✝ F'✝ : ℝ → Mat D ℝ;  x✝ x'✝ : ι → Mat D ℝ;  h : Comb s φ a e✝ c✝ F✝ x✝
  --> h' : Comb s φ a e✝ c'✝ F'✝ x'✝;  u : ℝ
  --> ⊢ ∑ i ∈ s, φ i u • (fun i => x✝ i + x'✝ i) i = 2 ^ e✝ • (F✝ + F'✝) u
  · simp only [smul_add, sum_add_distrib, h.1, h'.1, Pi.add_apply]
  --> e✝ : ℕ;  c✝ c'✝ : ℝ;  F✝ F'✝ : ℝ → Mat D ℝ;  x✝ x'✝ : ι → Mat D ℝ;  h : Comb s φ a e✝ c✝ F✝ x✝
  --> h' : Comb s φ a e✝ c'✝ F'✝ x'✝  ⊢ ∑ i ∈ s, a i * ‖(fun i => x✝ i + x'✝ i) i‖ ≤ 2 ^ e✝ * (c✝ + c'✝)
  · refine le_trans ?_ ((add_le_add h.2 h'.2).trans (mul_add ..).ge)
    --> ⊢ ∑ i ∈ s, a i * ‖(fun i => x✝ i + x'✝ i) i‖ ≤ ∑ i ∈ s, a i * ‖x✝ i‖ + ∑ i ∈ s, a i * ‖x'✝ i‖
    rw [← sum_add_distrib]
    --> ⊢ ∑ i ∈ s, a i * ‖(fun i => x✝ i + x'✝ i) i‖ ≤ ∑ x ∈ s, (a x * ‖x✝ x‖ + a x * ‖x'✝ x‖)
    exact sum_le_sum fun i hi => (mul_le_mul_of_nonneg_left (norm_add_le _ _) (a0 i hi)).trans_eq (mul_add ..)
  --> e : ℕ;  c : ℝ;  F : ℝ → Mat D ℝ;  x : ι → Mat D ℝ;  h : Comb s φ a e c F x;  e' : ℕ
  --> L : Mat D ℝ →ₗ[ℝ] Mat D ℝ;  b : ℝ;  hb : 0 ≤ b;  hL : ∀ (v : Mat D ℝ), ‖L v‖ ≤ b * ‖v‖;  u : ℝ
  --> ⊢ ∑ i ∈ s, φ i u • (fun i => 2 ^ e' • L (x i)) i = 2 ^ (e' + e) • (fun u => L (F u)) u
  · rw [pow_add, mul_smul, ← L.map_smul, ← h.1, map_sum, smul_sum]
    --> ⊢ ∑ i ∈ s, φ i u • (fun i => 2 ^ e' • L (x i)) i = ∑ x_1 ∈ s, 2 ^ e' • L (φ x_1 u • x x_1)
    exact sum_congr rfl fun i _ => by rw [L.map_smul, smul_comm]
  --> e : ℕ;  c : ℝ;  F : ℝ → Mat D ℝ;  x : ι → Mat D ℝ;  h : Comb s φ a e c F x;  e' : ℕ
  --> L : Mat D ℝ →ₗ[ℝ] Mat D ℝ;  b : ℝ;  hb : 0 ≤ b;  hL : ∀ (v : Mat D ℝ), ‖L v‖ ≤ b * ‖v‖
  --> ⊢ ∑ i ∈ s, a i * ‖(fun i => 2 ^ e' • L (x i)) i‖ ≤ 2 ^ (e' + e) * (b * c)
  · rw [pow_add, mul_mul_mul_comm]
    --> ⊢ ∑ i ∈ s, a i * ‖(fun i => 2 ^ e' • L (x i)) i‖ ≤ 2 ^ e' * b * (2 ^ e * c)
    refine le_trans ?_ (mul_le_mul_of_nonneg_left h.2 (mul_nonneg (two_pow_pos e').le hb))
    --> ⊢ ∑ i ∈ s, a i * ‖(fun i => 2 ^ e' • L (x i)) i‖ ≤ 2 ^ e' * b * ∑ i ∈ s, a i * ‖x i‖
    rw [mul_sum]
    --> ⊢ ∑ i ∈ s, a i * ‖(fun i => 2 ^ e' • L (x i)) i‖ ≤ ∑ i ∈ s, 2 ^ e' * b * (a i * ‖x i‖)
    refine sum_le_sum fun i hi => ?_
    --> i : ι;  hi : i ∈ s  ⊢ a i * ‖(fun i => 2 ^ e' • L (x i)) i‖ ≤ 2 ^ e' * b * (a i * ‖x i‖)
    specialize a0 i hi
    --> a0 : 0 ≤ a i
    grw [norm_scale, hL, ← mul_assoc _ b, mul_left_comm]

/-- The transfer operator. -/
def O (B C y : ℝ → Mat D ℝ) : ℝ → Mat D ℝ := fun u => of fun i j =>
  G (1 / 2) u * ∫ g in Set.Ioi 0, G (1 / 2) (u + 9 / 5 - g) * ((B g)ᵀ * y (u + 9 / 5 - g) * C g) i j

theorem integral_far {f : ℝ → ℝ} {X : ℝ} (hX : 0 ≤ X) (h : ∀ g, X < g → f g = 0) : ∫ g in Set.Ioi 0, f g = ∫ g in 0..X, f g := by
  rw [intervalIntegral.integral_of_le hX]
  --> ⊢ ∫ (g : ℝ) in Set.Ioi 0, f g = ∫ (x : ℝ) in Set.Ioc 0 X, f x ∂volume
  exact setIntegral_eq_of_subset_of_forall_sdiff_eq_zero measurableSet_Ioi Set.Ioc_subset_Ioi_self fun g hg =>
    h g (not_le.1 fun le => hg.2 ⟨hg.1, le⟩)

/-- A nonnegative quantity `q ≤ U`, which `q'` gives to within `s`. -/
structure Base (s U q q' : ℝ) : Prop where
  nonneg : 0 ≤ q
  le : q ≤ U
  near : |q - q'| ≤ s

theorem Base.exact (h : 0 ≤ c) (h' : c ≤ U) : Base 0 U c c := ⟨h, h', by simp⟩

namespace Tab

variable (t : Tab D ℝ) (p : Par)

/-- `M`, `M'` and `(h - E) M`. -/
def fn (a : ℕ) (g : ℝ) : Mat D ℝ := ∑ i ∈ range D.d, ((2 ^ (p.ex 0 + a * p.eW))⁻¹ * t.phi p a i g) • mats t.M i

/-- The witness of table `j`, with the envelope `θ`. -/
def wfn (θ : ℝ → ℝ) (j : ℕ) (u : ℝ) : Mat D ℝ := (2 ^ p.ex j : ℝ)⁻¹ • ∑ k ∈ range D.K, (θ u * t.bas p k u) • t.view (2 * j) k

def letter (j : ℕ) : Mat D ℝ := (2 ^ p.ex j : ℝ)⁻¹ • t.view (2 * j) 0

def Top (m : ℕ → ℕ → ℝ) : Prop := ∀ j k, ‖(mats (t.big j) k : Mat D ℝ)‖ ≤ m j k

structure Con (e : ℕ) (c : ℝ) (A : Mat D ℝ) (x : Lin Word) : Prop where
  eq : x.eval t.word = (2 ^ e : ℝ) • A
  le : ‖A‖ ≤ c

structure Is (f : ι → α → Mat D ℝ) (R : Rel D ι) (e : ℕ) (c : ℝ) (F : ℝ → Mat D ℝ) (x : Poly α) : Prop where
  laws : Laws R
  rel : R e c F fun i => t.ev x (f i)

abbrev IsOp := t.Is (fun (i : Ix) a => t.unit a i.1 i.2) (Comb D.ix (fun i => t.phi p i.1 i.2) (t.size p))

abbrev IsWit := t.Is (fun k y => t.view y k) (Comb (range D.K) (fun k u => G (1 / 2) u * t.bas p k u) p.ms)

abbrev IsVec := t.Is t.core (Rep cx p.toGrid D.nN (1 / 2) p.vec)

def Mirror (e : ℕ) (c : ℝ) (F : ℝ → Mat D ℝ) (x : Vec) : Prop := Rep cx p.toGrid D.nN (1 / 2) p.one e c (fun u => F (-u)) fun n => t.ev x (t.core n)

def Quad (N : ℕ) (η : ℝ) (s : Shape) (e v : ℕ) (ε U : ℝ) : Prop := ∀ ⦃e' c F f⦄, Rep scalar p.toGrid N η s e' c F f →
  Close (ε * c) (U * |c|) (∫ u, F u) ((∑ n ∈ range N, t.γv v n * f n) / 2 ^ (e' + e))

def ideal (n : ℕ) (i j : Ix) : ℝ := 2 ^ p.eμ * t.exact p (wt (1 / 2) (-node p.h p.H n) 0) i j

def form (J : ℕ → Ix → Ix → ℝ) (B C : ℕ → Fin 3 → ℕ → Mat D ℝ) : ℝ := ∑ n ∈ range D.nN, t.γv 1 n * trace (bil (J n) (B n) 1 (C n))

def act (f : Op × Vec) (n : ℕ) (c : Fin 3) (i : ℕ) : Mat D ℝ := t.site f.1 c i * t.vec f.2 n

structure Sharp (e : ℕ) (c : ℝ) (F : ℝ → Mat D ℝ) (B : Op) : Prop where
  eq : ∀ g, t.op p (t.site B) g = (2 ^ e : ℝ) • F g
  mass : t.OpMass p (t.site B) (2 ^ e * c)

def wint (κ l : ℝ) (F : ℝ → Mat D ℝ) : ℝ := ∫ g in 0..p.x D.nP, wt κ 0 l g * ‖F g‖ ^ 2

variable {t p} {A A' : Mat D ℝ} {w w' : Lin Word} {m : ℕ → ℕ → ℝ}

theorem view_even (j k : ℕ) : t.view (2 * j) k = mats (t.big j) k := by simp [view]

theorem Top.con (h : t.Top m) (p : Par) (j : ℕ) : t.Con (p.ex j) (m j 0 / 2 ^ p.ex j) (t.letter p j) (.one [2 * j]) :=
  ⟨by simp [word, Tab.letter], by
    --> ⊢ ‖t.letter p j‖ ≤ m j 0 / 2 ^ p.ex j
    rw [le_div_iff₀' (two_pow_pos _), ← norm_scale, letter, smul_inv_smul₀ (two_pow_pos _).ne', view_even]; /-> ⊢ ‖mats (t.big j) 0‖ ≤ m j 0 -/ exact h j 0⟩

theorem Con.sub (h : t.Con e c A w) (h' : t.Con e' c' A' w') (he : e' = e) : t.Con e (c + c') (A - A') (w ++ w'.scale (-1)) :=
  ⟨by rw [Lin.eval_append, Lin.eval_scale, h.eq, h'.eq, he]; module, norm_sub_le_of_le h.le h'.le⟩

theorem Con.mul (h : t.Con e c A w) (h' : t.Con e' c' A' w') : t.Con (e + e') (c * c') (A * A') (mulC w w') :=
  ⟨by rw [eval_mulC, h.eq, h'.eq, smul_mul_smul, pow_add], norm_mul_le_of_le h.le h'.le⟩

theorem Con.tp (h : t.Con e c A w) (s : t.Symm) : t.Con e c Aᵀ (w.image trw) :=
  ⟨by simp only [Lin.eval_image, s.word, ← eval_tp, h.eq, transpose_smul], (frobenius_norm_transpose A).trans_le h.le⟩

namespace Is

variable {f : ι → α → Mat D ℝ} {R : Rel D ι} {x x' : Poly α} (h : t.Is f R e c F x)
include h

theorem add (h' : t.Is f R e' c' F' x') (he : e' = e) : t.Is f R e (c + c') (fun u => F u + F' u) (x ++ x') :=
  ⟨h.laws, by simpa only [ev, Pi.add_def, Lin.eval_append] using h.laws.add h.rel (he ▸ h'.rel)⟩

theorem map (e' : ℕ) (L : Mat D ℝ →ₗ[ℝ] Mat D ℝ) (ha : 0 ≤ c') (hL : ∀ v, ‖L v‖ ≤ c' * ‖v‖)
    (hx : ∀ i, t.ev x' (f i) = (2 ^ e' : ℝ) • L (t.ev x (f i))) : t.Is f R (e' + e) (c' * c) (fun u => L (F u)) x' :=
  ⟨h.laws, funext hx ▸ h.laws.map h.rel e' L ha hL⟩

theorem zsmul (n : ℤ) : t.Is f R e (|(n : ℝ)| * c) ((n : ℝ) • F) (x.scale n) := by
  have := h.map (x' := x.scale n) 0 (LinearMap.lsmul ℝ _ n) (norm_nonneg (n : ℝ))
    (fun v => by rw [LinearMap.lsmul_apply, norm_smul]) fun _ => by
      --> x✝ : ι  ⊢ t.ev (Lin.scale n x) (f x✝) = 2 ^ 0 • ((LinearMap.lsmul ℝ (Mat D ℝ)) ↑n) (t.ev x (f x✝))
      rw [pow_zero, one_smul, ev, Lin.eval_scale, LinearMap.lsmul_apply, Int.cast_smul_eq_zsmul, ev]
  --> this : t.Is f R (0 + e) (‖↑n‖ * c) (fun u => ((LinearMap.lsmul ℝ (Mat D ℝ)) ↑n) (F u)) (Lin.scale n x)
  rwa [zero_add] at this

theorem nsmul (n : ℕ) : t.Is f R e (n * c) (fun u => n • F u) (x.scale n) := by
  simpa only [Pi.smul_def, Int.cast_natCast, Nat.abs_cast, Nat.cast_smul_eq_nsmul] using h.zsmul n

theorem sub (h' : t.Is f R e' c' F' x') (he : e' = e) : t.Is f R e (c + c') (fun u => F u - F' u) (x ++ x'.scale (-1)) := by
  simpa only [Pi.neg_apply, Int.cast_neg, Int.cast_one, abs_neg, abs_one, one_mul, neg_one_smul, sub_eq_add_neg] using h.add (h'.zsmul (-1)) he

theorem mulL (k : t.Con e' c' A w) : t.Is f R (e' + e) (c' * c) (fun u => A * F u) (mulL w x) :=
  h.map e' (.mulLeft ℝ A) ((norm_nonneg _).trans k.le) (fun _ => norm_mul_le_of_le k.le le_rfl) fun _ => by
    --> ⊢ t.ev (Disc.mulL w x) (f x✝) = 2 ^ e' • (LinearMap.mulLeft ℝ A) (t.ev x (f x✝))
    rw [ev_mulL, k.eq, smul_mul_assoc]; /-> ⊢ 2 ^ e' • (A * t.ev x (f x✝)) = 2 ^ e' • (LinearMap.mulLeft ℝ A) (t.ev x (f x✝)) -/ rfl

theorem mulR (k : t.Con e' c' A w) : t.Is f R (e' + e) (c' * c) (fun u => F u * A) (mulR x w) :=
  h.map e' (.mulRight ℝ A) ((norm_nonneg _).trans k.le) (fun _ => (norm_mul_le_of_le le_rfl k.le).trans_eq (mul_comm ..)) fun _ => by
    --> ⊢ t.ev (Disc.mulR x w) (f x✝) = 2 ^ e' • (LinearMap.mulRight ℝ A) (t.ev x (f x✝))
    rw [ev_mulR, k.eq, mul_smul_comm]; /-> ⊢ 2 ^ e' • (t.ev x (f x✝) * A) = 2 ^ e' • (LinearMap.mulRight ℝ A) (t.ev x (f x✝)) -/ rfl

theorem tp (s : t.Symm) (τ : α → α) (hτ : ∀ i a, f i (τ a) = (f i a)ᵀ) : t.Is f R e c (fun u => (F u)ᵀ) (tr τ x) :=
  zero_add e ▸ one_mul c ▸ h.map 0 (transposeLinearEquiv _ _ ℝ ℝ).toLinearMap zero_le_one
    (fun v => (frobenius_norm_transpose v).trans_le (one_mul _).ge) fun i => (s.ev x _ (hτ i)).trans (one_smul ..).symm

theorem onePlus (k : t.Con e' c' A w) (he : e' + e = e) : t.Is f R e (c + c' * c) (fun u => (1 + A) * F u) (x ++ Disc.mulL w x) := by
  simpa only [add_mul, one_mul] using h.add (h.mulL k) he

end Is

def Fit (s : Finset ι) (n : ℝ) (a ω : ι → ℝ) : Prop := (∀ i ∈ s, 0 < ω i ∧ ω i ≤ n * a i ^ 2) ∧ ∑ i ∈ s, a i ^ 2 / ω i ≤ 1 ∧ 0 ≤ n

theorem Is.measure {f : ι → α → Mat D ℝ} {s : Finset ι} {φ a n ω} {x : Poly α} (h : t.Is f (Comb s φ a) e c F x) (a0 : ∀ i ∈ s, 0 ≤ a i)
    (hω : Fit s n a ω) {q : ℝ} (hq : q = ∑ i ∈ s, ω i * fro (t.ev x (f i)) (t.ev x (f i))) :
    Base 0 (n * c ^ 2) (q / 2 ^ (e * 2)) (q / 2 ^ (e * 2)) ∧ ∀ U, q / 2 ^ (e * 2) ≤ U → t.Is f (Comb s φ a) e √U F x := by
  have z0 (i hi) := mul_nonneg (a0 i hi) (norm_nonneg (t.ev x (f i)))
  --> z0 : ∀ i ∈ s, 0 ≤ a i * ‖t.ev x (f i)‖
  obtain ⟨hω, le, n0⟩ := hω
  --> hω : ∀ i ∈ s, 0 < ω i ∧ ω i ≤ n * a i ^ 2;  le : ∑ i ∈ s, a i ^ 2 / ω i ≤ 1;  n0 : 0 ≤ n
  have q0 := sum_nonneg fun i hi => mul_nonneg (hω i hi).1.le (sq_nonneg ‖t.ev x (f i)‖)
  --> q0 : 0 ≤ ∑ i ∈ s, ω i * ‖t.ev x (f i)‖ ^ 2
  simp only [hq, fro_self, pow_mul]
  --> ⊢ Base 0 (n * c ^ 2) ((∑ x_1 ∈ s, ω x_1 * ‖t.ev x (f x_1)‖ ^ 2) / (2 ^ e) ^ 2) ((∑ x_1 ∈ s, ω x_1 * ‖t.ev x (f x_1)‖ ^ 2) / (2 ^ e) ^ 2) ∧ ∀ (U : ℝ), (∑ x_1 ∈ s, ω x_1 * ‖t.ev x (f x_1)‖ ^ 2) / (2 ^ e) ^ 2 ≤ U → t.Is f (Comb s φ a) e (√U) F x
  refine ⟨.exact (by positivity) ?_, fun U hU => ⟨h.laws, h.rel.1, (div_le_iff₀' (two_pow_pos _)).1 (le_sqrt_of_sq_le ?_)⟩⟩
  --> ⊢ (∑ x_1 ∈ s, ω x_1 * ‖t.ev x (f x_1)‖ ^ 2) / (2 ^ e) ^ 2 ≤ n * c ^ 2
  · rw [div_le_iff₀ (by positivity), mul_assoc, ← mul_pow, mul_comm c]
    --> ⊢ ∑ x_1 ∈ s, ω x_1 * ‖t.ev x (f x_1)‖ ^ 2 ≤ n * (2 ^ e * c) ^ 2
    grw [← pow_le_pow_left₀ (sum_nonneg z0) h.rel.2 2, ← sum_sq_le_sq_sum_of_nonneg z0, mul_sum]
    --> ⊢ ∑ x_1 ∈ s, ω x_1 * ‖t.ev x (f x_1)‖ ^ 2 ≤ ∑ i ∈ s, n * (a i * ‖t.ev x (f i)‖) ^ 2
    exact sum_le_sum fun i hi => (mul_le_mul_of_nonneg_right (hω i hi).2 (sq_nonneg _)).trans_eq (by ring)
  --> U : ℝ;  hU : (∑ x_1 ∈ s, ω x_1 * ‖t.ev x (f x_1)‖ ^ 2) / (2 ^ e) ^ 2 ≤ U
  --> ⊢ ((∑ i ∈ s, a i * ‖(fun i => t.ev x (f i)) i‖) / 2 ^ e) ^ 2 ≤ U
  · grw [div_pow, cauchy _ fun i hi => (hω i hi).1, le, one_mul, hU]

theorem quad {N η s v} (W : Weight p.toGrid N η s e (t.γv v)) : t.Quad p N η s e v (p.err N η s) (2 * |1 + s.δ|) :=
  fun _ _ _ _ h => by simpa only [abs_mul, mul_assoc] using h.int W

variable {B C : Op} {y : Poly ℕ} {J : ℕ → Ix → Ix → ℝ}

def low (B : Op) : Bool := B.all (·.2.2.1.1 < 2)

theorem groups (h : low B) : Groups (t.site B) 2 := fun i hi => List.sum_eq_zero <| List.forall_mem_map.2 fun m hm => by
  --> ⊢ m.1 • (fun m => t.word m.1 * t.unit m.2.1 i.1 i.2 * t.word m.2.2) m.2 = 0
  simp [unit, Fin.ne_of_gt ((of_decide_eq_true (List.all_eq_true.1 h m hm)).trans_le hi)]

theorem groups_act (h : low B) (x : Vec) (n : ℕ) : Groups (t.act (B, x) n) 2 := fun i hi => mul_eq_zero_of_left (groups h i hi) _

theorem form_act (f g : Op × Vec) : t.form J (t.act f) (t.act g) =
    ∑ n ∈ range D.nN, t.γv 1 n * trace ((t.vec f.2 n)ᵀ * (bil (J n) (t.site f.1) 1 (t.site g.1) * t.vec g.2 n)) := by
  simp only [form, act, bil, mul_sum, sum_mul, mul_smul_comm, smul_mul_assoc, transpose_mul, mul_assoc]

theorem wDot_eq (f g : Op × Vec) : t.wDot 1 2 f g = t.form (fun n => t.line (t.row 2 n)) (t.act f) (t.act g) := by
  simp only [form_act, ← gram_eq]; /-> ⊢ t.wDot 1 2 f g = ∑ x ∈ range D.nN, t.γv 1 x * ((t.vec f.2 x)ᵀ * (t.gram (t.row 2 x) (t.site f.1) 1 (t.site g.1) * t.vec g.2 x)).trace -/ rfl

theorem form_add (B C) : t.form J (B + B + C) (B + B + C) = 4 * t.form J B B + 2 * (t.form J B C + t.form J C B) + t.form J C C := by
  simp only [form, bil, Pi.add_apply, transpose_add, add_mul, mul_add, smul_add, sum_add_distrib, trace_add]
  ring

theorem form_comm (h : ∀ n i j, J n i j = J n j i) (B C) : t.form J B C = t.form J C B := sum_congr rfl fun n _ => by
  --> ⊢ t.γv 1 n * trace (bil (J n) (B n) 1 (C n)) = t.γv 1 n * trace (bil (J n) (C n) 1 (B n))
  rw [← trace_transpose, bil, bil, sum_comm]
  --> ⊢ t.γv 1 n * (∑ y ∈ D.ix, ∑ x ∈ D.ix, J n x y • ((B n x.1 x.2)ᵀ * 1 * C n y.1 y.2))ᵀ.trace = t.γv 1 n * trace (∑ i ∈ D.ix, ∑ j ∈ D.ix, J n i j • ((C n i.1 i.2)ᵀ * 1 * B n j.1 j.2))
  simp only [transpose_sum, transpose_smul, transpose_mul, mul_one, transpose_transpose, h]

theorem Top.op (h : t.Top m) (p : Par) (s : t.Symm) (a : Fin 3) :
    t.IsOp p (p.ex 0 + a * p.eW) ((∑ i ∈ range D.d, t.size p (a, i) * m 0 i) / 2 ^ (p.ex 0 + a * p.eW)) (t.fn p a) (atom a) := by
  refine ⟨.comb fun _ _ => size_nonneg _, fun g => ?_, ?_⟩ <;>
    simp only [ev_atom, unit, sum_product_right, smul_ite, smul_zero, apply_ite norm, norm_zero, mul_ite, mul_zero, Fintype.sum_ite_eq']
  --> g : ℝ  ⊢ ∑ x ∈ range D.d, t.phi p (↑a) x g • mats t.M x = 2 ^ (p.ex 0 + ↑a * p.eW) • t.fn p (↑a) g
  · simp only [fn, smul_sum, smul_smul, mul_inv_cancel_left₀ (two_pow_pos _).ne']
  --> ⊢ ∑ x ∈ range D.d, t.size p (a, x) * ‖mats t.M x‖ ≤ 2 ^ (p.ex 0 + ↑a * p.eW) * …
  · rw [mul_div_cancel₀ _ (two_pow_pos _).ne', s.M]
    --> ⊢ ∑ x ∈ range D.d, t.size p (a, x) * ‖mats (t.big 0) x‖ ≤ ∑ i ∈ range D.d, t.size p (a, i) * m 0 i
    exact sum_le_sum fun i _ => mul_le_mul_of_nonneg_left (h 0 i) (size_nonneg _)

theorem Is.op (h : t.IsOp p e c F B) : (∀ g, t.op p (t.site B) g = (2 ^ e : ℝ) • F g) ∧ t.crude p (t.site B) ≤ 2 ^ e * c := h.rel

theorem far_of_op {B : Fin 3 → ℕ → Mat D ℝ} (h : ∀ g, t.op p B g = (2 ^ e : ℝ) • F g) {g : ℝ} (hg : p.x D.nP < g) : F g = 0 := by
  simpa [op, phi, spline_far _ hg] using (h g).symm

def opGram (B : ℝ → Mat D ℝ) : Mat D ℝ := of fun i j => ∫ g in Set.Ioi 0, G (1 / 4) (0 + 9 / 5 - g) * ((B g)ᵀ * B g) i j

def gain (F : ℝ → Mat D ℝ) : ℝ := √(fro (opGram F) (opGram F))

theorem trace_div (A : Mat D ℝ) : trace (Aᵀ * A) / 2 ^ (e * 2) = ‖(2 ^ e : ℝ)⁻¹ • A‖ ^ 2 := by
  rw [norm_smul_of_nonneg (by positivity), inv_mul_eq_div, div_pow, pow_mul, ← fro_self]; /-> ⊢ (Aᵀ * A).trace / (2 ^ e) ^ 2 = (fro A) A / (2 ^ e) ^ 2 -/ rfl

namespace Ok

variable (ok : t.Ok p)
include ok

theorem m0 (k) (h : k ∈ range D.K) : 0 ≤ p.ms k := (ok.input k (mem_range.1 h)).nonneg

theorem isWit (h : t.Top m) (j : ℕ) :
    t.IsWit p (p.ex j) ((∑ k ∈ range D.K, p.ms k * m j k) / 2 ^ p.ex j) (t.wfn p (G (1 / 2)) j) (atom (2 * j)) := by
  refine ⟨.comb ok.m0, fun u => ?_, ?_⟩ <;> simp only [ev_atom]
  --> u : ℝ
  --> ⊢ ∑ x ∈ range D.K, (G (1 / 2) u * t.bas p x u) • t.view (2 * j) x = 2 ^ p.ex j • t.wfn p (G (1 / 2)) j u
  · exact (smul_inv_smul₀ (two_pow_pos _).ne' _).symm
  --> ⊢ ∑ x ∈ range D.K, p.ms x * ‖t.view (2 * j) x‖ ≤ 2 ^ p.ex j * ((∑ k ∈ range D.K, p.ms k * m j k) / 2 ^ p.ex j)
  · simp only [mul_div_cancel₀ _ (two_pow_pos _).ne', view_even]
    --> ⊢ ∑ x ∈ range D.K, p.ms x * ‖mats (t.big j) x‖ ≤ ∑ k ∈ range D.K, p.ms k * m j k
    exact sum_le_sum fun k hk => mul_le_mul_of_nonneg_left (h j k) (ok.m0 k hk)

theorem witSq (h : t.IsWit p e c F y) (hy : y = (y.image (·.2)).image ([], ·)) (hω : Fit (range D.K) (p.k 11) p.ms t.ω) :
    letI q := t.term (.witSq (y.image (·.2))) / 2 ^ (e * 2)
    Base 0 (p.k 11 * c ^ 2) q q ∧ ∀ U, q ≤ U → t.IsWit p e √U F y :=
  h.measure ok.m0 hω <| by
    --> ⊢ t.term (Term.witSq (Lin.image y fun x => x.2)) = ∑ i ∈ range D.K, t.ω i * (fro (t.ev y fun y => t.view y i)) (t.ev y fun y => t.view y i)
    conv_rhs => rw [hy]
    --> ⊢ … = ∑ i ∈ range D.K, t.ω i * (fro (t.ev ((Lin.image y fun x => x.2).image fun x => ([], x)) fun y => t.view y i)) (t.ev ((Lin.image y fun x => x.2).image fun x => ([], x)) fun y => t.view y i)
    simp only [term, ev, Lin.eval_image, show t.word [] = 1 from rfl, one_mul]
    --> ⊢ (t.witSq fun k => Lin.eval y fun a => t.view a.2.1 k * t.word a.2.2) = ∑ x ∈ range D.K, t.ω x * (fro (Lin.eval y fun a => t.view a.2.1 x * t.word a.2.2)) (Lin.eval y fun a => t.view a.2.1 x * t.word a.2.2)
    rfl

omit ok in
theorem coefSq (h : t.IsOp p e c F B) (hω : Fit D.ix (p.k 11) (t.size p) fun i => t.ω (D.K + (3 * i.2 + i.1))) :
    letI q := t.term (.coefSq B) / 2 ^ (e * 2)
    Base 0 (p.k 11 * c ^ 2) q q ∧ ∀ U, q ≤ U → t.IsOp p e √U F B :=
  h.measure (fun _ _ => size_nonneg _) hω (by rw [sum_product]; /-> ⊢ t.term (Term.coefSq B) = ∑ x, ∑ y ∈ range D.d, t.ω (D.K + (3 * (x, y).2 + ↑(x, y).1)) * (fro (t.ev B fun a => t.unit a (x, y).1 (x, y).2)) (t.ev B fun a => t.unit a (x, y).1 (x, y).2) -/ rfl)

variable {κ l : ℝ}

theorem baseOp {z} (h : t.IsOp p e c F B) (hr : t.Mom p (t.line (t.row z 0)) (wt κ 0 l) p.δ 3) (l0 : 0 ≤ l) (k0 : 0 ≤ κ := by positivity) :
    Base (D.χ * p.δ * (c / p.Λ) ^ 2) ((1 + l) * c ^ 2 * p.x D.nP) (wint p κ l F) (t.term (.opSq z B) / 2 ^ (e * 2 + p.eμ)) := by
  obtain ⟨eq, cr⟩ := h.op
  --> eq : ∀ (g : ℝ), t.op p (t.site B) g = 2 ^ e • F g;  cr : t.crude p (t.site B) ≤ 2 ^ e * c
  refine ⟨intervalIntegral.integral_nonneg ok.X0 fun g _ => mul_nonneg (add_nonneg (G_pos _ _).le l0) (sq_nonneg _), ?_, ?_⟩
  --> ⊢ wint p κ l F ≤ (1 + l) * c ^ 2 * p.x D.nP
  · refine (le_of_abs_le (intervalIntegral.norm_integral_le_of_norm_le_const (E := ℝ) fun g hg =>
      norm_mul_le_of_le (norm_add_le_of_le (norm_G_le k0 _) (abs_of_nonneg l0).le) (?_ : _ ≤ c ^ 2))).trans_eq ?_
    --> g : ℝ;  hg : g ∈ Set.uIoc 0 (p.x D.nP)  ⊢ ‖‖F g‖ ^ 2‖ ≤ c ^ 2
    · rw [norm_pow, norm_norm]
      --> ⊢ ‖F g‖ ^ 2 ≤ c ^ 2
      refine pow_le_pow_left₀ (norm_nonneg _) (le_of_mul_le_mul_left (le_trans ?_ cr) (two_pow_pos e)) 2
      --> ⊢ 2 ^ e * ‖F g‖ ≤ t.crude p (t.site B)
      rw [← norm_scale, ← eq]
      --> ⊢ ‖t.op p (t.site B) g‖ ≤ t.crude p (t.site B)
      exact ok.norm_op_le _ ((le_min le_rfl ok.X0).trans hg.1.le)
    --> ⊢ (1 + l) * c ^ 2 * |p.x D.nP - 0| = (1 + l) * c ^ 2 * p.x D.nP
    · rw [sub_zero, abs_of_nonneg ok.X0]
  --> ⊢ |wint p κ l F - t.term (Term.opSq z B) / 2 ^ (e * 2 + p.eμ)| ≤ ↑D.χ * p.δ * (c / p.Λ) ^ 2
  · have := ok.sq_err hr (by fun_prop) (cr.trans (mul_div_cancel₀ _ ok.pos.2.1.ne').ge)
    --> this : |(∫ (g : ℝ) in 0..p.x D.nP, wt κ 0 l g * ‖t.op p (t.site B) g‖ ^ 2) - 1 / 2 ^ p.eμ * trace (bil (t.line (t.row z 0)) (t.site B) 1 (t.site B))| ≤ ↑D.χ * (p.δ * (2 ^ e * c / p.Λ) ^ 2)
    simp only [eq, norm_scale, mul_pow, mul_left_comm _ ((2 ^ e : ℝ) ^ 2), intervalIntegral.integral_const_mul] at this
    --> this : |((2 ^ e) ^ 2 * ∫ (x : ℝ) in 0..p.x D.nP, wt κ 0 l x * ‖F x‖ ^ 2) - …| ≤ …
    refine le_of_mul_le_mul_left (le_of_eq_of_le ?_ (this.trans_eq (by ring))) (two_pow_pos (e * 2))
    --> ⊢ 2 ^ (e * 2) * … = |((2 ^ e) ^ 2 * ∫ (x : ℝ) in 0..p.x D.nP, wt κ 0 l x * ‖F x‖ ^ 2) - 1 / 2 ^ p.eμ * trace (bil (t.line (t.row z 0)) (t.site B) 1 (t.site B))|
    refine (norm_smul_of_nonneg (E := ℝ) (two_pow_pos _).le _).symm.trans ?_
    --> ⊢ ‖2 ^ (e * 2) • (wint p κ l F - …)‖ = …
    rw [pow_add, smul_eq_mul, mul_sub, mul_div,
      mul_div_mul_left _ _ (two_pow_pos _).ne', one_div_mul_eq_div, pow_mul, ← gram_eq]
    --> ⊢ ‖(2 ^ e) ^ 2 * wint p κ l F - t.term (Term.opSq z B) / 2 ^ p.eμ‖ = |… - trace (t.gram (t.row z 0) (t.site B) 1 (t.site B)) / 2 ^ p.eμ|
    rfl

theorem sharp (h : t.IsOp p e c F B) (hU : wint p (1 / 8) p.l F ≤ U) : t.Sharp p e (√(U / p.l) + c / p.Λ + 1 / 2 ^ e) F B := by
  obtain ⟨hl, Λ0, -⟩ := ok.pos
  --> hl : 0 < p.l;  Λ0 : 0 < p.Λ
  obtain ⟨eq, cr⟩ := h.op
  --> eq : ∀ (g : ℝ), t.op p (t.site B) g = 2 ^ e • F g;  cr : t.crude p (t.site B) ≤ 2 ^ e * c
  have c0 := div_nonneg (nonneg_of_mul_nonneg_right (crude_nonneg.trans cr) (two_pow_pos e)) Λ0.le
  --> c0 : 0 ≤ c / p.Λ
  have s0 := sqrt_nonneg (U / p.l)
  --> s0 : 0 ≤ √(U / p.l)
  have e0 := one_div_pos.2 (two_pow_pos e)
  --> e0 : 0 < 1 / 2 ^ e
  refine ⟨eq, mul_pos (two_pow_pos e) (by positivity), cr.trans ?_, ?_⟩
  --> ⊢ 2 ^ e * c ≤ p.Λ * (2 ^ e * (√(U / p.l) + c / p.Λ + 1 / 2 ^ e))
  · rw [mul_left_comm, mul_le_mul_iff_right₀ (two_pow_pos e), ← div_le_iff₀' Λ0]
    --> ⊢ c / p.Λ ≤ √(U / p.l) + c / p.Λ + 1 / 2 ^ e
    linarith only [s0, e0]
  --> ⊢ ∫ (g : ℝ) in 0..p.x D.nP, wt (1 / 8) 0 p.l g * ‖t.op p (t.site B) g‖ ^ 2 ≤ p.l * (2 ^ e * (√(U / p.l) + c / p.Λ + 1 / 2 ^ e)) ^ 2
  · simp only [eq, norm_scale, mul_pow, mul_left_comm _ ((2 ^ e : ℝ) ^ 2), intervalIntegral.integral_const_mul]
    --> ⊢ (2 ^ e) ^ 2 * ∫ (x : ℝ) in 0..p.x D.nP, wt (1 / 8) 0 p.l x * ‖F x‖ ^ 2 ≤ (2 ^ e) ^ 2 * (p.l * (√(U / p.l) + c / p.Λ + 1 / 2 ^ e) ^ 2)
    exact mul_le_mul_of_nonneg_left (hU.trans ((div_le_iff₀' hl).1 (sqrt_le_iff.1 (by linarith only [c0, e0])).2)) (sq_nonneg _)

theorem vec (h : t.IsWit p e c F y) : t.IsVec p (e + p.eb) (p.lift * c) F (symW y) :=
  ⟨.rep, .of_near (ok.wit h.rel.2) (mul_left_comm ..) (fun u => by simp only [← h.rel.1, smul_sum, smul_smul]) fun n => by rw [vec_symW]⟩

theorem transfer (hB : t.Sharp p e c F B) (hC : t.Sharp p e' c' F' C) (u s : ℝ) {n : ℕ} {w : ℕ → ℝ → ℝ} {X : ℕ → Mat D ℝ}
    (hw : ∀ m, Continuous (w m)) (h : ∀ v, ∑ m ∈ range n, w m v • X m = s • G (1 / 2) v • F'' v) :
    G (1 / 2) u • ∑ m ∈ range n, t.int p (t.site B) (t.site C) (X m) (fun g => w m (u + 9 / 5 - g)) = (2 ^ (e + e') * s) • O F F' F'' u := by
  have ⟨c, i⟩ := int_sum (E := Mat D ℝ) (s := range n) (X := p.x D.nP) fun m _ =>
    ⟨((hw m).comp' (continuous_sub_left (u + 9 / 5))).fun_smul (ok.continuous_mid (B := t.site B) (C := t.site C) (X := X m)), rfl⟩
  --> hB : t.Sharp p e c✝ F B
  --> c : Continuous fun g => ∑ i ∈ range n, w i (u + 9 / 5 - g) • ((t.op p (t.site B) g)ᵀ * X i * t.op p (t.site C) g)
  --> i : ∫ (g : ℝ) in 0..p.x D.nP, ∑ i ∈ range n, w i (u + 9 / 5 - g) • ((t.op p (t.site B) g)ᵀ * X i * t.op p (t.site C) g) = ∑ i ∈ range n, ∫ (g : ℝ) in 0..p.x D.nP, w i (u + 9 / 5 - g) • ((t.op p (t.site B) g)ᵀ * X i * t.op p (t.site C) g)
  refine (congrArg _ i.symm).trans (Matrix.ext fun i j => (congrArg (_ * ·) ((int_map (entryLinearMap ℝ ℝ i j) c).symm.trans ?_)).trans (mul_left_comm ..))
  --> i j : Fin D.χ
  --> ⊢ ∫ (g : ℝ) in 0..p.x D.nP, (entryLinearMap ℝ ℝ i j) (∑ i ∈ range n, w i (u + 9 / 5 - g) • ((t.op p (t.site B) g)ᵀ * X i * t.op p (t.site C) g)) = 2 ^ (e + e') * s * ∫ (g : ℝ) in Set.Ioi 0, G (1 / 2) (u + 9 / 5 - g) * ((F g)ᵀ * F'' (u + 9 / 5 - g) * F' g) i j
  rw [integral_far ok.X0 fun g hg => by simp only [far_of_op hC.eq hg, mul_zero, Matrix.zero_apply], ← intervalIntegral.integral_const_mul]
  --> ⊢ … = ∫ (x : ℝ) in 0..p.x D.nP, 2 ^ (e + e') * s * (G (1 / 2) (u + 9 / 5 - x) * ((F x)ᵀ * F'' (u + 9 / 5 - x) * F' x) i j)
  refine intervalIntegral.integral_congr fun g _ => ?_
  --> g : ℝ;  x✝ : g ∈ Set.uIcc 0 (p.x D.nP)
  --> ⊢ … = 2 ^ (e + e') * s * (G (1 / 2) (u + 9 / 5 - g) * ((F g)ᵀ * F'' (u + 9 / 5 - g) * F' g) i j)
  have := congrArg (fun Y => ((t.op p (t.site B) g)ᵀ * Y * t.op p (t.site C) g) i j) (h (u + 9 / 5 - g))
  --> this : (((t.op p (t.site B) g)ᵀ * ∑ m ∈ range n, w m (u + 9 / 5 - g) • X m) * t.op p (t.site C) g) i j = ((t.op p (t.site B) g)ᵀ * s • G (1 / 2) (u + 9 / 5 - g) • F'' (u + 9 / 5 - g) * t.op p (t.site C) g) i j
  simp only [mul_sum, sum_mul, mul_smul_comm, smul_mul_assoc] at this
  --> this : (∑ x ∈ range n, w x (u + 9 / 5 - g) • ((t.op p (t.site B) g)ᵀ * X x * t.op p (t.site C) g)) i j = (s • G (1 / 2) (u + 9 / 5 - g) • ((t.op p (t.site B) g)ᵀ * F'' (u + 9 / 5 - g) * t.op p (t.site C) g)) i j
  refine this.trans ?_
  --> ⊢ (s • G (1 / 2) (u + 9 / 5 - g) • ((t.op p (t.site B) g)ᵀ * F'' (u + 9 / 5 - g) * t.op p (t.site C) g)) i j = …
  simp only [hB.eq, hC.eq, transpose_smul, mul_smul_comm, smul_mul_assoc, Matrix.smul_apply, smul_eq_mul]
  --> ⊢ s * (G (1 / 2) (u + 9 / 5 - g) * (2 ^ e' * (2 ^ e * …))) = 2 ^ (e + e') * s * (G (1 / 2) (u + 9 / 5 - g) * ((F g)ᵀ * F'' (u + 9 / 5 - g) * F' g) i j)
  ring

theorem hop (s : t.Symm) (hB : t.Sharp p e c F B) (hC : t.Sharp p e' c' F' C) (h : t.IsWit p e'' c'' F'' y) :
    t.IsVec p (e + e' + e'' + p.eμ) (c * c' * c'') (O F F' F'') (symT B C y) := by
  refine ⟨.rep, .of_near (ok.T hB.mass hC.mass h.rel.2) (by ring) (fun u => ?_) fun n => by rw [s.symT]⟩
  --> u : ℝ
  --> ⊢ (G (1 / 2) u • ∑ k ∈ range D.K, t.int p (t.site B) (t.site C) (t.ev y fun y => t.view y k) fun g => (p.bumps D).fn (t.β k) (u + 9 / 5 - g)) = 2 ^ (e + e' + e'') • O F F' F'' u
  rw [pow_add]
  --> ⊢ … = (2 ^ (e + e') * 2 ^ e'') • O F F' F'' u
  refine ok.transfer hB hC u _ (w := fun k => (p.bumps D).fn (t.β k)) (by unfold Bumps.fn; fun_prop) fun v => ?_
  --> v : ℝ
  --> ⊢ (∑ m ∈ range D.K, (p.bumps D).fn (t.β m) v • t.ev y fun y => t.view y m) = 2 ^ e'' • G (1 / 2) v • F'' v
  rw [smul_comm, ← h.rel.1]
  --> ⊢ … = G (1 / 2) v • ∑ i ∈ range D.K, (fun k u => G (1 / 2) u * t.bas p k u) i v • (fun i => t.ev y fun y => t.view y i) i
  simp only [smul_sum, smul_smul, Tab.bas, ← mul_assoc, show G (1 / 2) v * G (1 / 2) v * exp (v ^ 2) = 1 by
    simp only [G, ← exp_add, exp_eq_one_iff]; ring, one_mul]
  --> ⊢ … = ∑ x ∈ range D.K, (∑ m ∈ range D.nM, G p.κ (v - p.cen m) * t.β x m) • t.ev y fun y => t.view y x
  rfl

theorem gram (hB : t.Sharp p e c F B) (hC : t.Sharp p e' c' F' C) (gB : low B) (gC : low C) {δ} (hδ : 0 ≤ δ)
    (hJ : ∀ n < D.nN, t.Mom p (J n) (wt (1 / 2) (-node p.h p.H n) 0) δ 2) :
    Rep cx p.toGrid D.nN (1 / 2) { p.one with δ } (e + e' + p.eμ) (c * c') (fun u => O F F' 1 (-u)) fun n => bil (J n) (t.site B) 1 (t.site C) := by
  refine .of_near (((ok.conv hB.mass hC.mass .one .theta).near (N := 0) (f := 0) (δ := δ) nofun).flip fun n hn =>
    (ok.int_err (hJ n hn) (continuous_wt _ _ _) hδ hB.mass.crude hC.mass.crude .one (groups gB) (groups gC)).trans_eq' ?_ |>.trans_eq (by ring))
    (by ring) (fun u => ?_) fun _ => rfl
  --> n : ℕ;  hn : n < D.nN
  --> ⊢ ‖t.int p (t.site B) (t.site C) 1 (wt (1 / 2) (-node p.h p.H n) 0) - (1 / 2 ^ p.eμ) • bil (J n) (t.site B) 1 (t.site C)‖ = ‖(t.int p (t.site B) (t.site C) 1 fun g => G (1 / 2) (-node p.h p.H n + 9 / 5 - g)) - (1 / 2 ^ p.eμ) • bil (J n) (t.site B) 1 (t.site C)‖
  · unfold wt; /-> ⊢ ‖(t.int p (t.site B) (t.site C) 1 fun g => … + 0) - …‖ = ‖(t.int p (t.site B) (t.site C) 1 fun g => G (1 / 2) (-node p.h p.H n + 9 / 5 - g)) - (1 / 2 ^ p.eμ) • bil (J n) (t.site B) 1 (t.site C)‖ -/ simp only [add_zero]
  --> u : ℝ
  --> ⊢ (G (1 / 2) u • t.int p (t.site B) (t.site C) 1 fun g => G (1 / 2) (-u + 9 / 5 - g)) = 2 ^ (e + e') • O F F' 1 (-u)
  · simpa only [sum_range_one, mul_one, G, neg_sq] using ok.transfer (F'' := 1) (n := 1) (X := fun _ => 1) hB hC (-u) 1 (fun _ => continuous_G (1 / 2)) (by simp)

theorem ideal_le {B} (γ0 : ∀ n < D.nN, 0 ≤ t.γv 1 n) (g : ∀ n, Groups (B n) 2) : t.form (t.ideal p) B B ≤ t.form (fun n => t.line (t.row 2 n)) B B := by
  refine sum_le_sum fun n hn => mul_le_mul_of_nonneg_left ?_ (γ0 n (mem_range.1 hn))
  --> n : ℕ;  hn : n ∈ range D.nN
  --> ⊢ trace (bil (t.ideal p n) (B n) 1 (B n)) ≤ trace (bil ((fun n => t.line (t.row 2 n)) n) (B n) 1 (B n))
  have := (ok.row2 n (mem_range.1 hn)).2 _ (g n)
  --> this : trace (bil (t.exact p (wt (1 / 2) (-node p.h p.H n) 0)) (B n) 1 (B n)) ≤ 1 / 2 ^ p.eμ * trace (bil (t.line (t.row 2 n)) (B n) 1 (B n))
  rw [one_div (2 ^ _), le_inv_mul_iff₀ (two_pow_pos _)] at this
  --> this : 2 ^ p.eμ * … ≤ …
  simpa only [trace_bil, ideal, mul_sum, mul_assoc] using this

theorem wint_eq (h : t.IsOp p e c F B) : ∫ g in Set.Ioi 0, G κ (0 + 9 / 5 - g) * trace ((F g)ᵀ * F g) = wint p κ 0 F := by
  rw [integral_far ok.X0 fun g hg => by simp only [far_of_op h.op.1 hg, mul_zero, trace_zero]]
  --> ⊢ ∫ (g : ℝ) in 0..p.x D.nP, G κ (0 + 9 / 5 - g) * ((F g)ᵀ * F g).trace = wint p κ 0 F
  simp only [wint, wt, add_zero, ← fro_self]
  --> ⊢ … = ∫ (g : ℝ) in 0..p.x D.nP, G κ (0 + 9 / 5 - g) * (fro (F g)) (F g)
  rfl

theorem gain_le (h : t.IsOp p e c F B) : ‖opGram F‖ ≤ wint p (1 / 4) 0 F ∧
    ‖opGram F - (2 ^ (e * 2 + p.eμ) : ℝ)⁻¹ • t.gram (t.row 1 0) (t.site B) 1 (t.site B)‖ ≤ p.δ * (c / p.Λ) ^ 2 := by
  have cr := h.op.2.trans (mul_div_cancel₀ _ ok.pos.2.1.ne').ge
  --> cr : t.crude p (t.site B) ≤ p.Λ * (2 ^ e * c / p.Λ)
  have k := (ok.continuous_op (t.site B)).fun_const_smul (2 ^ e : ℝ)⁻¹
  --> k : Continuous fun i => (2 ^ e)⁻¹ • t.op p (t.site B) i
  simp only [h.op.1, inv_smul_smul₀ (two_pow_pos e).ne'] at k
  --> k : Continuous fun i => F i
  have eq : opGram F = ∫ g in 0..p.x D.nP, wt (1 / 4) 0 0 g • ((F g)ᵀ * F g) := Matrix.ext fun i j =>
    (integral_far ok.X0 fun g hg => by simp only [far_of_op h.op.1 hg, mul_zero, Matrix.zero_apply]).trans <| by
      --> i j : Fin D.χ
      --> ⊢ ∫ (g : ℝ) in 0..p.x D.nP, G (1 / 4) (0 + 9 / 5 - g) * ((F g)ᵀ * F g) i j = (∫ (g : ℝ) in 0..p.x D.nP, wt (1 / 4) 0 0 g • ((F g)ᵀ * F g)) i j
      simp only [wt, add_zero]
      --> ⊢ … = (∫ (g : ℝ) in 0..p.x D.nP, G (1 / 4) (0 + 9 / 5 - g) • ((F g)ᵀ * F g)) i j
      exact int_map (entryLinearMap ℝ ℝ i j) ((continuous_G _).comp' (continuous_sub_left _) |>.fun_smul (k.matrix_transpose.matrix_mul k))
  have := ok.int_err ok.row1 (by fun_prop) ok.pos.2.2.1 cr cr .one
  --> this : ‖t.int p (t.site B) (t.site B) 1 (wt (1 / 4) 0 0) - (1 / 2 ^ p.eμ) • bil (t.line (t.row 1 0)) (t.site B) 1 (t.site B)‖ ≤ p.δ * (2 ^ e * c / p.Λ * (2 ^ e * c / p.Λ) * 1)
  simp only [int, h.op.1, transpose_smul, mul_one, smul_mul_smul, smul_comm (wt ..), intervalIntegral.integral_smul] at this
  --> this : ‖((2 ^ e * 2 ^ e) • ∫ (x : ℝ) in 0..p.x D.nP, wt (1 / 4) 0 0 x • ((F x)ᵀ * F x)) - …‖ ≤ p.δ * (2 ^ e * c / p.Λ * (2 ^ e * c / p.Λ))
  rw [eq, gram_eq]
  --> ⊢ ‖∫ (g : ℝ) in 0..p.x D.nP, wt (1 / 4) 0 0 g • ((F g)ᵀ * F g)‖ ≤ wint p (1 / 4) 0 F ∧ ‖(∫ (g : ℝ) in 0..p.x D.nP, wt (1 / 4) 0 0 g • ((F g)ᵀ * F g)) - (2 ^ (e * 2 + p.eμ))⁻¹ • bil (t.line (t.row 1 0)) (t.site B) 1 (t.site B)‖ ≤ p.δ * (c / p.Λ) ^ 2
  constructor
  --> ⊢ ‖∫ (g : ℝ) in 0..p.x D.nP, wt (1 / 4) 0 0 g • ((F g)ᵀ * F g)‖ ≤ wint p (1 / 4) 0 F
  · refine intervalIntegral.norm_integral_le_of_norm_le ok.X0 (.of_forall fun g _ => ?_)
      (((continuous_wt ..).fun_mul ((k.norm (E := Mat D ℝ)).fun_pow 2)).intervalIntegrable ..)
    --> g : ℝ;  x✝ : g ∈ Set.Ioc 0 (p.x D.nP)
    --> ⊢ ‖wt (1 / 4) 0 0 g • ((F g)ᵀ * F g)‖ ≤ wt (1 / 4) 0 0 g * ‖F g‖ ^ 2
    have w : 0 ≤ wt (1 / 4) 0 0 g := add_nonneg (G_pos ..).le le_rfl
    grw [norm_smul_of_nonneg w, norm_mul_le, frobenius_norm_transpose, sq]
  --> ⊢ ‖(∫ (g : ℝ) in 0..p.x D.nP, wt (1 / 4) 0 0 g • ((F g)ᵀ * F g)) - (2 ^ (e * 2 + p.eμ))⁻¹ • bil (t.line (t.row 1 0)) (t.site B) 1 (t.site B)‖ ≤ p.δ * (c / p.Λ) ^ 2
  refine le_of_mul_le_mul_left (((norm_scale ..).symm.trans (congrArg _ ?_)).trans_le (this.trans_eq (by ring))) (two_pow_pos (e * 2))
  --> ⊢ 2 ^ (e * 2) • (… - …) = ((2 ^ e * 2 ^ e) • ∫ (x : ℝ) in 0..p.x D.nP, wt (1 / 4) 0 0 x • ((F x)ᵀ * F x)) - (1 / 2 ^ p.eμ) • bil (t.line (t.row 1 0)) (t.site B) 1 (t.site B)
  match_scalars <;> field

end Ok

theorem baseFour {x : Vec} (h : t.term (.dot 0 x x) / 2 ^ e ≤ U) (γ0 : ∀ n < D.nN, 0 ≤ t.γv 0 n) :
    Base 0 (U ^ 2) (t.term (.vecSq x) / 2 ^ (e * 2)) (t.term (.vecSq x) / 2 ^ (e * 2)) := by
  rw [show t.term (.vecSq x) / _ = _ from trace_div _, norm_smul_of_nonneg (by positivity), inv_mul_eq_div]
  --> ⊢ Base 0 (U ^ 2) ((‖∑ n ∈ range D.nN, t.γv 0 n • ((t.vec x n)ᵀ * t.vec x n)‖ / 2 ^ e) ^ 2) ((‖∑ n ∈ range D.nN, t.γv 0 n • ((t.vec x n)ᵀ * t.vec x n)‖ / 2 ^ e) ^ 2)
  refine .exact (sq_nonneg _) (pow_le_pow_left₀ (by positivity) (le_trans (div_le_div_of_nonneg_right (norm_sum_le_of_le _ fun n i => ?_) (two_pow_pos e).le) h) 2)
  --> n : ℕ;  i : n ∈ range D.nN
  --> ⊢ ‖…‖ ≤ { M := t.M, big := t.big, Φ := t.Φ, μ := t.μ, β := t.β, b := t.b, γ := t.γv 0, ω := t.ω, w := t.w, γv := t.γv, row := t.row, I := t.I }.γ n * ((t.vec x n)ᵀ * t.vec x n).trace
  have := γ0 n (mem_range.1 i)
  --> this : 0 ≤ t.γv 0 n
  grw [norm_smul_of_nonneg this, norm_mul_le, frobenius_norm_transpose, ← sq, ← fro_self]
  --> ⊢ t.γv 0 n * (fro (t.vec x n)) (t.vec x n) ≤ …
  rfl

theorem four_le {x : Vec} (h : t.term (.vecSq x) / 2 ^ (e * 2) ≤ U) (A : Mat D ℝ) :
    (∑ n ∈ range D.nN, t.γv 0 n * fro (t.vec x n) (t.vec x n * A)) / 2 ^ e ≤ √U * ‖A‖ := by
  grw [← le_sqrt_of_sq_le ((trace_div _).ge.trans h), ← frobenius_norm_transpose, ← le_of_abs_le (fro_le (𝕜 := ℝ) ..)]
  --> ⊢ … ≤ (fro ((2 ^ e)⁻¹ • ∑ n ∈ range D.nN, t.γv 0 n • ((t.vec x n)ᵀ * t.vec x n))ᵀ) A
  simp only [show ∀ G, fro Gᵀ A = trace (G * A) from fun _ => rfl, smul_mul_assoc, sum_mul, trace_smul, trace_sum, div_eq_inv_mul, mul_assoc]
  --> ⊢ (2 ^ e)⁻¹ * ∑ n ∈ range D.nN, … ≤ (2 ^ e)⁻¹ • ∑ x_1 ∈ range D.nN, t.γv 0 x_1 • ((t.vec x x_1)ᵀ * (t.vec x x_1 * A)).trace
  rfl

theorem baseDot {x : Vec} (h : |t.term (.dot 0 x x) / 2 ^ e| ≤ U) (γ0 : ∀ n < D.nN, 0 ≤ t.γv 0 n) :
    Base 0 U (t.term (.dot 0 x x) / 2 ^ e) (t.term (.dot 0 x x) / 2 ^ e) :=
  .exact (div_nonneg (sum_nonneg fun n hn => mul_nonneg (γ0 n (mem_range.1 hn)) ((sq_nonneg _).trans (fro_self _).ge))
    (two_pow_pos _).le) (le_of_abs_le h)

end Tab

/-- A sum of nonnegative quantities. If it is at most 1, then `P` holds. -/
def All (s U : ℝ) (P : Prop) (q' : ℝ) : Prop := ∃ q, Base s U q q' ∧ (q ≤ 1 → P)

variable {t : Tab D ℝ} {δ s s' U' q q' a : ℝ} {m : Term} {Q Q' : Total} {P P' : Prop}

theorem total_one {j : ℕ} (h : t.w j * 2 ^ e = a * 2 ^ e') : t.total (.one (j, m)) / 2 ^ e' = a * (t.term m / 2 ^ e) := by
  rw [Tab.total, Lin.eval_one, mul_div, div_eq_div_iff (two_pow_pos _).ne' (two_pow_pos _).ne', mul_right_comm, h, mul_right_comm]

theorem total_app : t.total (Q ++ Q') / 2 ^ e = t.total Q / 2 ^ e + t.total Q' / 2 ^ e := by
  rw [Tab.total, Lin.eval_append]; /-> ⊢ ((Lin.eval Q fun m => t.w m.1 * t.term m.2) + Lin.eval Q' fun m => t.w m.1 * t.term m.2) / 2 ^ e = … -/ exact add_div ..

theorem Base.one (h : Base s U q (t.term m / 2 ^ e)) (j : ℕ) (hw : t.w j * 2 ^ e = a * 2 ^ e') (ha : 0 < a) :
    All (a * s) (a * U) (q ≤ 1 / a) (t.total (.one (j, m)) / 2 ^ e') :=
  ⟨a * q, ⟨mul_nonneg ha.le h.1, mul_le_mul_of_nonneg_left h.2 ha.le, by
    --> ⊢ |a * q - t.total (Lin.one (j, m)) / 2 ^ e'| ≤ a * s
    rw [total_one hw, ← mul_sub]; exact norm_mul_le_of_le (α := ℝ) (abs_of_pos ha).le h.3⟩, (le_div_iff₀' ha).2⟩

theorem All.app (h : All s U P (t.total Q / 2 ^ e)) (h' : All s' U' P' (t.total Q' / 2 ^ e)) :
    All (s + s') (U + U') (P ∧ P') (t.total (Q ++ Q') / 2 ^ e) := by
  obtain ⟨q, h, i⟩ := h
  --> q : ℝ;  h : Base s U q (t.total Q / 2 ^ e);  i : q ≤ 1 → P
  obtain ⟨q', h', i'⟩ := h'
  --> q' : ℝ;  h' : Base s' U' q' (t.total Q' / 2 ^ e);  i' : q' ≤ 1 → P'
  refine ⟨q + q', ⟨add_nonneg h.1 h'.1, add_le_add h.2 h'.2, ?_⟩, fun le => ⟨i (by linarith only [le, h'.1]), i' (by linarith only [le, h.1])⟩⟩
  --> ⊢ |q + q' - t.total (Q ++ Q') / 2 ^ e| ≤ s + s'
  rw [total_app, add_sub_add_comm]
  --> ⊢ |q - t.total Q / 2 ^ e + (q' - t.total Q' / 2 ^ e)| ≤ s + s'
  exact norm_add_le_of_le (E := ℝ) h.3 h'.3

theorem known (h : |q / 2 ^ e| ≤ c) (ma : |q| ≤ U → q = q') (hU : c * 2 ^ e ≤ U) : q = q' := by
  rw [abs_div, abs_of_pos (two_pow_pos e), div_le_iff₀ (two_pow_pos e)] at h
  --> h : |q| ≤ c * 2 ^ e
  exact ma (h.trans hU)

theorem All.get (h : All s U P (a / 2 ^ e)) (ma : |a| ≤ U' → a = q') (hU : (U + s) * 2 ^ e ≤ U') (le : q' / 2 ^ e + s ≤ 1) : P := by
  obtain ⟨q, ⟨q0, qU, h⟩, i⟩ := h
  --> q : ℝ;  i : q ≤ 1 → P;  q0 : 0 ≤ q;  qU : q ≤ U;  h : |q - a / 2 ^ e| ≤ s
  obtain ⟨h1, h2⟩ := abs_le.1 h
  --> h1 : -s ≤ q - a / 2 ^ e;  h2 : q - a / 2 ^ e ≤ s
  obtain rfl := known (abs_le.2 ⟨by linarith only [h2, q0, qU], by linarith only [h1, qU]⟩) ma hU
  --> ma : |a| ≤ U' → a = a;  le : a / 2 ^ e + s ≤ 1
  exact i (by linarith only [le, h2])

end

end W.Disc
end

section -- W.Disc.Tables
/-! The assertions about the small tables, as num/gen/tables.py (`CHECKS`) makes them. -/

namespace W.Disc
open Finset Real

noncomputable section

/-- Rounds a ball. -/
def trim (x B : ℝ) : ℝ := x + B - B

theorem trim_eq (x B : ℝ) : trim x B = x := add_sub_cancel_right x B

/-- The first moment, and the coefficients of the recurrence. -/
def recur (x : ℕ → ℝ) (k y : ℝ) (P j : ℕ) : ℝ :=
  if j < 2 then ((-1) ^ j * G k (y - x P) - G k (y - x (P + 1))) / (2 * k * rad x P)
  else if j = 2 then (y - mid x P) / rad x P else if j = 3 then 1 / (2 * k * rad x P ^ 2)
  else (erf (√k * (y - x P)) - erf (√k * (y - x (P + 1)))) * √π / (2 * √k)

namespace Par

variable (p : Par) (D : Dim) (B β : ℕ → ℝ) (r z : ℕ)

def rk : ℝ := if r < D.nR then p.κ else 1 / 2 ^ (3 - min (r - D.nR) 2)

def ry : ℝ := if r < D.nR then node p.h p.H r - p.c0 else if r < D.nR + 2 then 0 else -node p.h p.H (r - (D.nR + 2))

def recur (P j : ℕ) : ℝ := trim (Disc.recur p.x (p.rk D r) (trim (p.ry D r + 9 / 5) (B P)) P j) (B P)

/-- Bounds on `e^{z u²}` times a sum of bumps: at height `y`, on the real line, and on the left. -/
def norm (j : ℕ) : ℝ :=
  letI a : ℝ := if j = 0 then z + (3 - 8 * z) / 15 else z
  letI x (m) := trim ((p.bumps D).height a (if j = 2 then |p.k (12 + z)| else 0) m) (B (D.nP + 2)) * β m
  √(257 / 32 * ∑ m ∈ range D.nM, x m * ∑ n ∈ range D.nM, trim ((p.bumps D).kernel a (if j = 0 then p.y else 0) (m - n + (n - m) : ℕ)) (B (D.nP + 2)) * x n)

def Sized (U α C : ℝ) : Prop := exp ((p.κ - z) * p.y ^ 2) * p.norm D B β z 0 ≤ α * C ∧ p.norm D B β z 1 ≤ C ∧
  exp (-(|p.k (12 + z)| * U)) * p.norm D B β z 2 ≤ p.vec.L * C

def tol : ℝ := p.δ / 2 / p.Λ ^ 2

def boost (c : ℕ) : ℝ := 1 / 2 ^ p.eμ * 2 ^ p.eB c

/-- The rounding of `I` is small, and the boost on the diagonal dominates it. -/
def Coarse (s : ℕ → ℕ → ℝ) : Prop := (∀ c < 3, p.boost c ≤ p.k 15 * (p.floor c * p.floor c) ∧
  ∀ b < 3, ∀ k < 2, 1 / 2 ^ p.eμ * (2 * 2 ^ (p.round k + (c + b) * p.eW)) ≤ (if k = 0 then p.tol else p.k 14) * (p.floor c * p.floor b)) ∧
  (∀ i < D.d, ∀ j < D.d, ∀ c < 3, ∀ b < 3, p.tol * ((p.floor c + s c i) * (p.floor b + s b j)) ≤ p.k 14 * (p.floor c * p.floor b)) ∧
  (∑ c ∈ range 3, ∑ _ ∈ range D.d, p.floor c ^ 2 / p.boost c) * (2 * p.k 14) ≤ 1 ∧ 2 * p.k 14 + p.k 15 ≤ p.one.δ / p.Λ ^ 2

end Par

def Recurs (c m : ℕ → ℕ → ℕ → ℝ) (B : ℕ → ℝ) : Prop := ∀ r P a, m r P a = if a = 0 then c r P 4 else
  trim (c r P 2 * m r P (a - 1) + c r P 3 * (a - 1 : ℕ) * m r P (a - 1 - 1) + c r P ((a - 1) % 2)) (B P)

theorem Recurs.eq {D : Dim} {p : Par} {B : ℕ → ℝ} {m : ℕ → ℕ → ℕ → ℝ} (h : Recurs (p.recur D B) m B) {r P : ℕ} (hk : 0 < p.rk D r)
    (hP : 0 < rad p.x P) (a : ℕ) : m r P a = mom p.x (fun g => G (p.rk D r) (p.ry D r + 9 / 5 - g)) P a := by
  induction a using Nat.case_strong_induction_on with
  --> ⊢ m r P 0 = mom p.x (fun g => G (p.rk D r) (p.ry D r + 9 / 5 - g)) P 0
  | hz => simpa [h r P 0, Par.recur, recur, trim_eq, hk.le] using (mom_zero (x := p.x) (sqrt_pos.2 hk).ne' (p.ry D r + 9 / 5) P).symm
  | hi a i =>
    --> i : ∀ m_1 ≤ a, m r P m_1 = mom p.x (fun g => G (p.rk D r) (p.ry D r + 9 / 5 - g)) P m_1
    --> ⊢ m r P (a + 1) = mom p.x (fun g => G (p.rk D r) (p.ry D r + 9 / 5 - g)) P (a + 1)
    rw [h, if_neg a.succ_ne_zero, Nat.add_sub_cancel, i a le_rfl, i _ (a.sub_le 1), mom_succ hP hk.ne', neg_one_pow_eq_pow_mod_two]
    simp only [Par.recur, recur, trim_eq, a.mod_lt two_pos, Nat.reduceLT, Nat.reduceEqDiff, if_true, if_false]
    generalize mom _ _ _ = μ
    --> μ : ℕ → ℝ  ⊢ (long)
    generalize G _ = f
    --> f : ℝ → ℝ
    --> ⊢ (p.ry D r + 9 / 5 - mid p.x P) / rad p.x P * μ a + 1 / (2 * p.rk D r * rad p.x P ^ 2) * ↑a * μ (a - 1) + ((-1) ^ (a % 2) * f (p.ry D r + 9 / 5 - p.x P) - f (p.ry D r + 9 / 5 - p.x (P + 1))) / (2 * p.rk D r * rad p.x P) = ((p.ry D r + 9 / 5 - mid p.x P) * μ a + (↑a / rad p.x P * μ (a - 1) + ((-1) ^ (a % 2) * f (p.ry D r + 9 / 5 - p.x P) - f (p.ry D r + 9 / 5 - p.x (P + 1)))) / (2 * p.rk D r)) / rad p.x P
    ring

variable {D : Dim} (t : Tab D ℝ) (p : Par) (B : ℕ → ℝ) (m : ℕ → ℕ → ℕ → ℝ)

def Tables : Prop :=
  (1 < p.κ ∧ (∀ i < 16, 0 < p.k i) ∧ (D.nF = 2 * p.H + 1 ∧ D.nF ≤ D.nN) ∧ D.nN + D.nM ≤ D.nR + 1 ∧ p.nX = 2 + D.nN ∧ p.x 0 = 0 ∧ Knots p.x D.nP) ∧
  (∀ i < D.d, (∀ c < 3, Joins D.nP D.nA (t.Φ c i)) ∧ poly D.nA (t.Φ 0 i 0) (-1) = 0 ∧ ∀ P < D.nP, ∀ a < D.nA, t.Ders p i P a) ∧
  (∀ r < D.nR + p.nX, ∀ P < D.nP, ∀ a < 2 * D.nA - 1, |t.μ r P a| ≤ 2 ^ p.nJ ∧
    |(if r = D.nR then m r P a + p.l * rad p.x P * (1 + (-1) ^ a) / (a + 1 : ℕ) else m r P a) - 1 / 2 ^ p.eμ * t.μ r P a| ≤ trim p.tol (B D.nP)) ∧
  (t.row 0 0 = D.nR ∧ t.row 1 0 = D.nR + 1 ∧ ∀ n < D.nN, t.row 2 n = D.nR + 2 + n) ∧ p.Coarse D t.coefs ∧
  ∀ k < D.K, p.Sized D B (t.β k) 0 (p.U - 9 / 5) (p.k 5) (p.ms k) ∧ p.Sized D B (t.β k) 1 p.U p.vec.α (p.lift * p.ms k) ∧
    p.δ * ∑ m ∈ range D.nM, |t.β k m| ≤ p.vec.δ * p.ms k ∧ ∀ n < D.nN, |trim (exp (node p.h p.H n ^ 2)) (B D.nP) *
    ∑ j ∈ range D.nM, trim (G p.κ (node p.h p.H (n + j) - p.c0)) (B D.nP) * t.β k j - 1 / 2 ^ p.eb * t.b k n| ≤ p.vec.δ * (p.lift * p.ms k)

variable {t p B m}

theorem Tab.floor_le (i j : Ix) : p.floor i.1 * p.floor j.1 ≤ t.size p i * t.size p j :=
  have h (i : Ix) : p.floor i.1 ≤ t.size p i := le_add_of_nonneg_right (by unfold coefs; /-> ⊢ 0 ≤ ∑ P ∈ range D.nP, ∑ a ∈ range D.nA, |t.Φ (↑i.1) i.2 P a| -/ positivity)
  mul_le_mul (h i) (h j) (abs_nonneg _) (size_nonneg i)

theorem Tab.norm_J {μ : ℕ → ℕ → ℝ} {a : ℝ} (a0 : 0 ≤ a) (h : ∀ P < D.nP, ∀ k < 2 * D.nA - 1, |μ P k| ≤ a) (i j : Ix) :
    ‖({ t with μ := fun _ => μ } : Tab D ℝ).J 0 i.1 i.2 j.1 j.2‖ ≤ t.coefs i.1 i.2 * (a * t.coefs j.1 j.2) := by
  rw [coefs, sum_mul]
  --> ⊢ … ≤ ∑ i_1 ∈ range D.nP, (∑ a ∈ range D.nA, |t.Φ (↑i.1) i.2 i_1 a|) * (a * t.coefs (↑j.1) j.2)
  refine norm_sum_le_of_le _ fun P hP => ?_
  --> P : ℕ;  hP : P ∈ range D.nP  ⊢ (long)
  grw [← show _ ≤ t.coefs j.1 j.2 from single_le_sum (fun _ _ => by positivity) hP, mul_sum _ _ a, sum_mul_sum]
  refine norm_sum_le_of_le _ fun k hk => norm_sum_le_of_le _ fun l hl => ?_
  --> k : ℕ;  hk : k ∈ range D.nA;  l : ℕ;  hl : l ∈ range D.nA
  --> ⊢ ‖….Φ (↑i.1) i.2 P k * { M := t.M, big := t.big, Φ := t.Φ, μ := fun x => μ, β := t.β, b := t.b, γ := t.γ, ω := t.ω, w := t.w, γv := t.γv, row := t.row, I := t.I }.Φ (↑j.1) j.2 P l * { M := t.M, big := t.big, Φ := t.Φ, μ := fun x => μ, β := t.β, b := t.b, γ := t.γ, ω := t.ω, w := t.w, γv := t.γv, row := t.row, I := t.I }.μ 0 P (k + l)‖ ≤ |t.Φ (↑i.1) i.2 P k| * (a * |t.Φ (↑j.1) j.2 P l|)
  rw [mem_range] at hP hk hl
  --> hP : P < D.nP;  hk : k < D.nA;  hl : l < D.nA
  exact (norm_mul_le_of_le (abs_mul ..).le (h P hP _ (by omega))).trans_eq (by ring)

theorem Small.add {J J' J'' s s' s'' n a a' a''} (h : Small D J s n a) (h' : Small D J' s' n a') (e : ∀ i j, J'' i j = J i j + J' i j)
    (le : ∀ i ∈ D.ix, ∀ j ∈ D.ix, a * (s i * s j) + a' * (s' i * s' j) ≤ a'' * (s'' i * s'' j)) : Small D J'' s'' n a'' := fun i hi j hj x y => by
  --> ⊢ ‖J'' i j‖ ≤ a'' * (s'' i * s'' j)
  grw [e, norm_add_le, h i hi j hj x y, h' i hi j hj x y, le i hi j hj]

theorem Tables.ok (h : Tables t p B m) (hm : Recurs (p.recur D B) m B) (R : MA.Rounded t p.nX p.nJ p.eW t.coefs p.round p.eB) : t.Ok p := by
  obtain ⟨⟨κ1, pos, nF, nR, nX, x0, knots⟩, φ, μ, ⟨r0, r1, r2⟩, ⟨unit, size, dom, δ⟩, b⟩ := h
  --> κ1 : 1 < p.κ;  pos : ∀ i < 16, 0 < p.k i;  nF : D.nF = 2 * p.H + 1 ∧ D.nF ≤ D.nN
  --> nR : D.nN + D.nM ≤ D.nR + 1;  nX : p.nX = 2 + D.nN;  x0 : p.x 0 = 0;  knots : Knots p.x D.nP
  --> φ : ∀ i < D.d, (∀ c < 3, Joins D.nP D.nA (t.Φ c i)) ∧ poly D.nA (t.Φ 0 i 0) (-1) = 0 ∧ ∀ P < D.nP, ∀ a < D.nA, t.Ders p i P a
  --> μ : ∀ r < D.nR + p.nX, ∀ P < D.nP, ∀ a < 2 * D.nA - 1, |t.μ r P a| ≤ 2 ^ p.nJ ∧ |(if r = D.nR then m r P a + p.l * rad p.x P * (1 + (-1) ^ a) / ↑(a + 1) else m r P a) - 1 / 2 ^ p.eμ * t.μ r P a| ≤ trim p.tol (B D.nP)
  --> r0 : t.row 0 0 = D.nR;  r1 : t.row 1 0 = D.nR + 1;  r2 : ∀ n < D.nN, t.row 2 n = D.nR + 2 + n
  --> b : ∀ k < D.K, p.Sized D B (t.β k) 0 (p.U - 9 / 5) (p.k 5) (p.ms k) ∧ p.Sized D B (t.β k) 1 p.U p.vec.α (p.lift * p.ms k) ∧ p.δ * ∑ m ∈ range D.nM, |t.β k m| ≤ p.vec.δ * p.ms k ∧ ∀ n < D.nN, |trim (rexp (node p.h p.H n ^ 2)) (B D.nP) * ∑ j ∈ range D.nM, trim (G p.κ (node p.h p.H (n + j) - p.c0)) (B D.nP) * t.β k j - 1 / 2 ^ p.eb * t.b k n| ≤ p.vec.δ * (p.lift * p.ms k)
  --> unit : ∀ c < 3, p.boost c ≤ p.k 15 * (p.floor c * p.floor c) ∧ ∀ b < 3, ∀ k < 2, 1 / 2 ^ p.eμ * (2 * 2 ^ (p.round k + (c + b) * p.eW)) ≤ (if k = 0 then p.tol else p.k 14) * (p.floor c * p.floor b)
  --> size : ∀ i < D.d, ∀ j < D.d, ∀ c < 3, ∀ b < 3, p.tol * ((p.floor c + t.coefs c i) * (p.floor b + t.coefs b j)) ≤ p.k 14 * (p.floor c * p.floor b)
  --> dom : (∑ c ∈ range 3, ∑ x ∈ range D.d, p.floor c ^ 2 / p.boost c) * (2 * p.k 14) ≤ 1
  --> δ : 2 * p.k 14 + p.k 15 ≤ p.one.δ / p.Λ ^ 2
  have P (i) (h : i < 16 := by omega) := pos i h
  --> P : ∀ (i : ℕ), autoParam (i < 16) ok._auto_1_1 → 0 < p.k i
  have u : (0 : ℝ) < 1 / 2 ^ p.eμ := by positivity
  have F (c : ℕ) : 0 < p.boost c := mul_pos u (pow_pos two_pos _)
  have T : 0 < p.tol := div_pos (half_pos (P 3)) (pow_pos (P 1) 2)
  have N (n m) : node p.h p.H n - p.cen m = node p.h p.H (n + m) - p.c0 := by push_cast [node, Par.cen]; /-> ⊢ (↑n - ↑p.H) * p.h - (p.c0 - ↑m * p.h) = (↑n + ↑m - ↑p.H) * p.h - p.c0 -/ ring
  have S {β z U α C} (h : p.Sized D B β z U α C) (hz : (z : ℝ) ≤ 1) : Fun scalar p.y U ((3 - 8 * z) / 15) α p.vec.L C fun u => G (-z) u * (p.bumps D).fn β u := by
    simp only [Par.Sized, Par.norm, trim_eq] at h
    exact Bumps.isFun _ β ⟨hz.trans_lt κ1, κ1.trans_le' (by linarith only [hz])⟩ h.1 h.2.1 h.2.2
  simp only [trim_eq, ← N] at μ b
  --> μ : ∀ r < D.nR + p.nX, ∀ P < D.nP, ∀ a < 2 * D.nA - 1, |t.μ r P a| ≤ 2 ^ p.nJ ∧ … ≤ p.tol
  --> b : ∀ k < D.K, … ∧ … ∧ … ∧ ∀ n < D.nN, |rexp (node p.h p.H n ^ 2) * ∑ x ∈ range D.nM, G p.κ (node p.h p.H n - p.cen x) * t.β k x - 1 / 2 ^ p.eb * t.b k n| ≤ p.vec.δ * (p.lift * p.ms k)
  let w (r) := wt (p.rk D r) (p.ry D r) (if r = D.nR then p.l else 0)
  have J {r n} (hr : r < D.nR + p.nX) : t.Mom p (fun i j => t.J r i.1 i.2 j.1 j.2) (w r) (p.δ / 2) n := fun i hi j hj _ _ => by
    --> r n : ℕ;  hr : r < D.nR + p.nX;  i : Ix;  hi : i ∈ D.ix;  j : Ix;  hj : j ∈ D.ix;  x✝¹ : ↑i.1 < n
    --> x✝ : ↑j.1 < n
    --> ⊢ ‖(fun i j => t.exact p (w r) i j - 1 / 2 ^ p.eμ * (fun i j => t.J r (↑i.1) i.2 (↑j.1) j.2) i j) i j‖ ≤ p.δ / 2 / p.Λ ^ 2 * (t.size p i * t.size p j)
    refine le_of_eq_of_le (congrArg _ ?_) ((t.norm_J T.le (fun P h a h' => (μ r hr P h a h').2) i j).trans ((mul_le_mul (t.coefs_le (p := p) i)
      (mul_le_mul_of_nonneg_left (t.coefs_le (p := p) j) T.le) (by unfold Tab.coefs; positivity) (t.size_nonneg i)).trans_eq (by rw [Par.tol]; /-> ⊢ t.size p i * (p.δ / 2 / p.Λ ^ 2 * t.size p j) = p.δ / 2 / p.Λ ^ 2 * (t.size p i * t.size p j) -/ ring)))
    --> ⊢ … = { M := t.M, big := t.big, Φ := t.Φ, μ := fun x P a => (if r = D.nR then m r P a + p.l * rad p.x P * (1 + (-1) ^ a) / ↑(a + 1) else m r P a) - 1 / 2 ^ p.eμ * t.μ r P a, β := t.β, b := t.b, γ := t.γ, ω := t.ω, w := t.w, γv := t.γv, row := t.row, I := t.I }.J 0 (↑i.1) i.2 (↑j.1) j.2
    have join {i : Ix} (hi : i ∈ D.ix) := (φ i.2 (by simpa using hi)).1 _ i.1.2
    --> join : ∀ {i : Ix}, i ∈ D.ix → Joins D.nP D.nA (t.Φ (↑i.1) i.2)
    dsimp only [Tab.exact, Tab.phi]
    --> ⊢ (∫ (g : ℝ) in 0..p.x D.nP, w r g * (spline p.x D.nP D.nA (t.Φ (↑i.1) i.2) g * spline p.x D.nP D.nA (t.Φ (↑j.1) j.2) g)) - 1 / 2 ^ p.eμ * t.J r (↑i.1) i.2 (↑j.1) j.2 = …
    rw [← x0, integral_spline knots (join hi) (join hj) (continuous_wt _ _ _)]
    --> ⊢ ∑ P ∈ range D.nP, ∑ a ∈ range D.nA, ∑ a' ∈ range D.nA, t.Φ (↑i.1) i.2 P a * t.Φ (↑j.1) j.2 P a' * mom p.x (wt (p.rk D r) (p.ry D r) (if r = D.nR then p.l else 0)) P (a + a') - … = …
    simp only [Tab.J, mul_sum, ← sum_sub_distrib]
    refine sum_congr rfl fun P hP => sum_congr rfl fun _ _ => sum_congr rfl fun _ _ => ?_
    --> P : ℕ;  hP : P ∈ range D.nP;  x✝² : x✝³ ∈ range D.nA;  x✝ : x✝¹ ∈ range D.nA
    --> ⊢ t.Φ (↑i.1) i.2 P x✝³ * t.Φ (↑j.1) j.2 P x✝¹ * mom p.x … P (x✝³ + x✝¹) - 1 / 2 ^ p.eμ * (t.Φ (↑i.1) i.2 P x✝³ * t.Φ (↑j.1) j.2 P x✝¹ * t.μ r P (x✝³ + x✝¹)) = t.Φ (↑i.1) i.2 P x✝³ * t.Φ (↑j.1) j.2 P x✝¹ * ((if r = D.nR then m r P (x✝³ + x✝¹) + p.l * rad p.x P * (1 + (-1) ^ (x✝³ + x✝¹)) / ↑(x✝³ + x✝¹ + 1) else m r P (x✝³ + x✝¹)) - 1 / 2 ^ p.eμ * t.μ r P (x✝³ + x✝¹))
    have k := knots P (mem_range.1 hP)
    --> k : 0 < rad p.x P
    unfold wt
    --> ⊢ … * mom p.x (fun g => G (p.rk D r) (p.ry D r + 9 / 5 - g) + if r = D.nR then p.l else 0) P (x✝³ + x✝¹) - … = …
    rw [mom_add_const k (by fun_prop), ← hm.eq (by unfold Par.rk; positivity) k]
    --> ⊢ … * (m r P (x✝³ + x✝¹) + (if r = D.nR then p.l else 0) * rad p.x P * (1 + (-1) ^ (x✝³ + x✝¹)) / ↑(x✝³ + x✝¹ + 1)) - … = …
    split <;> ring
  have I (r k) (hr : r < D.nR + p.nX) (hk : (if r < D.nR + 2 then 0 else 1) = k) : Small D (fun i j => 1 / 2 ^ p.eμ *
      (t.J r i.1 i.2 j.1 j.2 - t.line r i j + if k = 1 ∧ i = j then 2 ^ p.eB i.1 else 0)) (p.floor ·.1) (3 - k) (if k = 0 then p.tol else p.k 14) := by
    intro i hi j hj x y
    --> i : Ix;  hi : i ∈ D.ix;  j : Ix;  hj : j ∈ D.ix;  x : ↑i.1 < 3 - k;  y : ↑j.1 < 3 - k
    --> ⊢ ‖… i j‖ ≤ (if k = 0 then p.tol else p.k 14) * ((fun x => p.floor ↑x.1) i * (fun x => p.floor ↑x.1) j)
    have := R r hr
    --> this : ∀ c < 3 - if r < D.nR + 2 then 0 else 1, ∀ i < D.d, ∀ b < 3 - if r < D.nR + 2 then 0 else 1, ∀ j < D.d, |t.J r c i b j| ≤ t.coefs c i * t.coefs b j * 2 ^ p.nJ → |t.I r c i b j - t.J r c i b j - if (if r < D.nR + 2 then 0 else 1) = 1 ∧ c = b ∧ i = j then 2 ^ p.eB c else 0| ≤ 2 * 2 ^ (p.round (if r < D.nR + 2 then 0 else 1) + (c + b) * p.eW)
    simp only [hk] at this
    --> this : ∀ c < 3 - k, ∀ i < D.d, ∀ b < 3 - k, ∀ j < D.d, … → |t.I r c i b j - t.J r c i b j - if k = 1 ∧ c = b ∧ i = j then 2 ^ p.eB c else 0| ≤ 2 * 2 ^ (p.round k + (c + b) * p.eW)
    grw [← (unit _ i.1.2).2 _ j.1.2 k (by split at hk <;> omega),
      ← this _ x i.2 (by simpa using hi) _ y j.2 (by simpa using hj) ((t.norm_J (by positivity) (fun P h a h' => (μ r hr P h a h').1) i j).trans_eq (by ring))]
    --> ⊢ … ≤ 1 / 2 ^ p.eμ * |t.I r (↑i.1) i.2 (↑j.1) j.2 - t.J r (↑i.1) i.2 (↑j.1) j.2 - if k = 1 ∧ ↑i.1 = ↑j.1 ∧ i.2 = j.2 then 2 ^ p.eB ↑i.1 else 0|
    refine le_of_eq_of_le ((congrArg _ ?_).trans (norm_neg _)) (norm_smul_of_nonneg (E := ℝ) u.le _).le
    --> ⊢ … = -((1 / 2 ^ p.eμ) • (… - …))
    simp only [Prod.ext_iff, Fin.ext_iff, Tab.line]
    --> ⊢ 1 / 2 ^ p.eμ * (t.J r (↑i.1) i.2 (↑j.1) j.2 - t.I r (↑i.1) i.2 (↑j.1) j.2 + …) = -((1 / 2 ^ p.eμ) • (t.I r (↑i.1) i.2 (↑j.1) j.2 - t.J r (↑i.1) i.2 (↑j.1) j.2 - if k = 1 ∧ ↑i.1 = ↑j.1 ∧ i.2 = j.2 then 2 ^ p.eB ↑i.1 else 0))
    ring
  have fine (r) (hr : r < D.nR + 2 := by omega) : t.Mom p (t.line r) (w r) p.δ 3 := (J (r := r) (by omega)).add (I r 0 (by omega) (if_pos hr))
    (by simp [mul_sub]) fun i _ j _ => by grw [if_pos rfl, t.floor_le, Par.tol]; /-> r : ℕ;  hr : r < D.nR + 2;  i : Ix;  x✝¹ : i ∈ D.ix;  j : Ix;  x✝ : j ∈ D.ix  ⊢ p.δ / 2 / p.Λ ^ 2 * (t.size p i * t.size p j) + p.δ / 2 / p.Λ ^ 2 * (t.size p i * t.size p j) ≤ p.δ / p.Λ ^ 2 * (t.size p i * t.size p j) -/ exact le_of_eq (by ring)
  refine ⟨⟨P 0, P 1, (P 3).le, (P 4).le, (P 2).le⟩, ⟨(mul_pos (P 0) (P 5)).le, (P 6).le, zero_le_one, (P 7).le⟩, nF, x0, knots, fun i h => (φ i h).1,
    fun i h => (φ i h).2.1, fun i h => (φ i h).2.2, fun n _ m _ => ?_, ?_, ?_, fun n hn => ?_, fun k h => ?_, fun k h => (b k h).2.2.1,
    fun k h => Fun.near ?_ (b k h).2.2.2⟩
  --> hm : Recurs (p.recur D B) m✝ B
  --> μ : ∀ r < D.nR + p.nX, ∀ P < D.nP, ∀ a < 2 * D.nA - 1, |t.μ r P a| ≤ 2 ^ p.nJ ∧ |(if r = D.nR then m✝ r P a + … else m✝ r P a) - 1 / 2 ^ p.eμ * t.μ r P a| ≤ p.tol
  --> n : ℕ;  x✝¹ : n < D.nN;  m : ℕ;  x✝ : m < D.nM
  --> ⊢ t.Mom p (t.line (n + m)) (wt p.κ (node p.h p.H n - p.cen m) 0) p.δ 3
  · have : n + m < D.nR := by omega
    simpa [w, Par.rk, Par.ry, this, this.ne, N] using fine (n + m)
  --> ⊢ t.Mom p (t.line (t.row 0 0)) (wt (1 / 8) 0 p.l) p.δ 3
  · convert fine D.nR <;> norm_num [w, Par.rk, Par.ry]
  --> ⊢ t.Mom p (t.line (t.row 1 0)) (wt (1 / 4) 0 0) p.δ 3
  · convert fine (D.nR + 1) <;> norm_num [w, Par.rk, Par.ry]
  --> n : ℕ;  hn : n < D.nN  ⊢ t.Over p (t.line (t.row 2 n)) (wt (1 / 2) (-node p.h p.H n) 0)
  · rw [r2 n hn, show wt _ _ _ = w (D.nR + 2 + n) by simp [w, Par.rk, Par.ry]; /-> ⊢ wt 2⁻¹ (-node p.h p.H n) 0 = wt (if D.nR + 2 + n < D.nR then p.κ else (2 ^ (3 - min (D.nR + 2 + n - D.nR) 2))⁻¹) (if D.nR + 2 + n < D.nR then node p.h p.H (D.nR + 2 + n) - p.c0 else -node p.h p.H n) (if D.nR + 2 + n = D.nR then p.l else 0) -/ simp [add_assoc]]
    --> ⊢ t.Over p (t.line (D.nR + 2 + n)) (w (D.nR + 2 + n))
    have : Small D (fun i j => t.exact p (w (D.nR + 2 + n)) i j - 1 / 2 ^ p.eμ * t.line (D.nR + 2 + n) i j + if i = j then p.boost i.1 else 0)
        (p.floor ·.1) 2 (2 * p.k 14) :=
      (J (r := D.nR + 2 + n) (by omega)).add (I (D.nR + 2 + n) 1 (by omega) (if_neg (by omega))) (fun _ _ => by simp only [true_and, Par.boost]; /-> x✝¹ x✝ : Ix  ⊢ (t.exact p (w (D.nR + 2 + n)) x✝¹ x✝ - 1 / 2 ^ p.eμ * t.line (D.nR + 2 + n) x✝¹ x✝ + if x✝¹ = x✝ then 1 / 2 ^ p.eμ * 2 ^ p.eB ↑x✝¹.1 else 0) = t.exact p (w (D.nR + 2 + n)) x✝¹ x✝ - 1 / 2 ^ p.eμ * t.J (D.nR + 2 + n) (↑x✝¹.1) x✝¹.2 (↑x✝.1) x✝.2 + 1 / 2 ^ p.eμ * (t.J (D.nR + 2 + n) (↑x✝¹.1) x✝¹.2 (↑x✝.1) x✝.2 - t.line (D.nR + 2 + n) x✝¹ x✝ + if x✝¹ = x✝ then 2 ^ p.eB ↑x✝¹.1 else 0) -/ split <;> ring)
        fun i hi j hj => (add_le_add (size i.2 (by simpa using hi) j.2 (by simpa using hj) _ i.1.2 _ j.1.2) le_rfl).trans_eq (by rw [two_mul, add_mul]; /-> i : Ix;  hi : i ∈ D.ix;  j : Ix;  hj : j ∈ D.ix  ⊢ p.k 14 * (p.floor ↑i.1 * p.floor ↑j.1) + (if 1 = 0 then p.tol else p.k 14) * (p.floor ↑i.1 * p.floor ↑j.1) = p.k 14 * (p.floor ↑i.1 * p.floor ↑j.1) + p.k 14 * (p.floor ↑i.1 * p.floor ↑j.1) -/ rfl)
    refine ⟨this.add (J' := fun i j => -if i = j then p.boost i.1 else 0) (s' := (p.floor ·.1)) (fun i _ j _ _ _ => ?_) (by simp) fun i _ j _ =>
      (add_mul ..).ge.trans (mul_le_mul δ (t.floor_le i j) (by unfold Par.floor; positivity) (div_nonneg (P 2).le (sq_nonneg _))), fun B g => ?_⟩
    --> i : Ix;  x✝³ : i ∈ D.ix;  j : Ix;  x✝² : j ∈ D.ix;  x✝¹ : ↑i.1 < 2;  x✝ : ↑j.1 < 2
    --> ⊢ ‖(fun i j => -if i = j then p.boost ↑i.1 else 0) i j‖ ≤ p.k 15 * ((fun x => p.floor ↑x.1) i * (fun x => p.floor ↑x.1) j)
    · have := P 15
      --> this : 0 < p.k 15
      rw [norm_neg]
      --> ⊢ ‖if i = j then p.boost ↑i.1 else 0‖ ≤ p.k 15 * ((fun x => p.floor ↑x.1) i * (fun x => p.floor ↑x.1) j)
      split
      --> h✝ : i = j  ⊢ ‖p.boost ↑i.1‖ ≤ p.k 15 * ((fun x => p.floor ↑x.1) i * (fun x => p.floor ↑x.1) j)
      · rw [norm_of_nonneg (F _).le, ‹i = j›]; /-> ⊢ p.boost ↑j.1 ≤ p.k 15 * ((fun x => p.floor ↑x.1) j * (fun x => p.floor ↑x.1) j) -/ exact (unit _ j.1.2).1
      --> h✝ : ¬i = j  ⊢ ‖0‖ ≤ p.k 15 * ((fun x => p.floor ↑x.1) i * (fun x => p.floor ↑x.1) j)
      · rw [norm_zero]; unfold Par.floor; /-> ⊢ 0 ≤ p.k 15 * ((fun x => |p.k (8 + ↑x.1)|) i * (fun x => |p.k (8 + ↑x.1)|) j) -/ positivity
    --> hm : Recurs (p.recur D B✝) m B✝;  S : ∀ {β : ℕ → ℝ} {z : ℕ} {U α C : ℝ}, p.Sized D B✝ β z U α C → …
    --> b : ∀ k < D.K, p.Sized D B✝ (t.β k) 0 (p.U - 9 / 5) (p.k 5) (p.ms k) ∧ p.Sized D B✝ (t.β k) 1 p.U p.vec.α (p.lift * p.ms k) ∧ …
    --> B : Fin 3 → ℕ → Mat D ℝ;  g : Groups B 2
    --> ⊢ Matrix.trace (bil (t.exact p (w (D.nR + 2 + n))) B 1 B) ≤ 1 / 2 ^ p.eμ * Matrix.trace (bil (t.line (D.nR + 2 + n)) B 1 B)
    · simpa only [← bil_sub, Matrix.trace_sub, Matrix.trace_smul, sub_nonpos, smul_eq_mul] using this.neg g (mul_pos two_pos (P 14)).le (F ·.1) (by rwa [sum_range, ← sum_product'] at dom)
  --> k : ℕ;  h : k < D.K
  --> ⊢ Fun scalar p.y (p.U - 9 / 5) (1 / 5) (p.k 5) p.vec.L (p.ms k) ((p.bumps D).fn (t.β k))
  · convert S (b k h).1 (by simp) using 1 <;> norm_num [G]
  --> k : ℕ;  h : k < D.K
  --> ⊢ Fun scalar p.y p.U (-1 / 3) (p.l * p.k 5) (p.k 6) (p.lift * p.ms k) (t.bas p k)
  · convert S (b k h).2.1 (by simp) using 1 <;> first | rfl | norm_num [funext_iff, G, Tab.bas, Bumps.fn, Par.bumps, Par.cen]

end

end W.Disc
end

section -- W.Disc.Valid
/-! Regularity of the functions, and the table that a program defines. -/

namespace W.Disc
open MA Matrix Finset MeasureTheory Real
open scoped Matrix.Norms.Frobenius

noncomputable section

variable {D : Dim} {t : Tab D ℝ} {p : Par}

theorem abs_entry_le (A : Mat D ℝ) (i j : Fin D.χ) : |A i j| ≤ ‖A‖ := by
  refine abs_le_of_sq_le_sq ?_ (norm_nonneg A)
  --> ⊢ A i j ^ 2 ≤ ‖A‖ ^ 2
  rw [← fro_self, fro_eq, ← Fintype.sum_prod_type', sq]
  --> ⊢ A i j * A i j ≤ ∑ x, A x.1 x.2 * A x.1 x.2
  exact single_le_sum (f := fun x : _ × _ => A x.1 x.2 * A x.1 x.2) (fun _ _ => mul_self_nonneg _) (mem_univ (i, j))

namespace Tab

theorem fn_apply (a : ℕ) (g : ℝ) (α β : Fin D.χ) :
    t.fn p a g α β = ∑ i ∈ range D.d, (2 ^ (p.ex 0 + a * p.eW))⁻¹ * t.phi p a i g * t.M i α β := Matrix.sum_apply ..

theorem fn_far (a : ℕ) {g : ℝ} (hg : p.x D.nP < g) : t.fn p a g = 0 := by simp [fn, phi, spline_far _ hg]

theorem Symm.fn (s : t.Symm) (a : ℕ) (g : ℝ) : (t.fn p a g)ᵀ = t.fn p a g := by
  simp only [Tab.fn, transpose_sum, transpose_smul, s.M, s.mats (.inl two_pos)]

theorem Symm.wfn (s : t.Symm) (θ : ℝ → ℝ) (u : ℝ) : (t.wfn p θ 1 u)ᵀ = t.wfn p θ 1 u := by
  simp only [Tab.wfn, transpose_sum, transpose_smul, view_even, s.mats (.inl one_lt_two)]

theorem Symm.letter (s : t.Symm) {j : ℕ} (hj : 6 ≤ j ∧ j < 10) : (t.letter p j)ᵀ = t.letter p j := by
  simp only [Tab.letter, transpose_smul, view_even, s.mats (.inr hj)]

namespace Ok

variable (ok : t.Ok p)
include ok

theorem continuous_fn (a : Fin 3) : Continuous (t.fn p a) :=
  continuous_finsetSum _ fun _ hi => ((ok.continuous_phi (mk_mem_product (mem_univ a) hi)).const_mul _).smul continuous_const

theorem fn_zero : t.fn p 0 0 = 0 := sum_eq_zero fun i hi => by
  --> ⊢ ((2 ^ (p.ex 0 + 0 * p.eW))⁻¹ * t.phi p 0 i 0) • mats t.M i = 0
  have := (ok.basis (mem_range.1 hi)).at_zero ok.knots
  --> this : spline p.x D.nP D.nA (fun P a => (2 ^ (p.ex 0 + 0 * p.eW))⁻¹ * t.Φ 0 i P a) (p.x 0) = 0
  rw [spline_mul, ok.x0] at this
  --> this : (fun g => (2 ^ (p.ex 0 + 0 * p.eW))⁻¹ * spline p.x D.nP D.nA (t.Φ 0 i) g) 0 = 0
  exact smul_eq_zero_of_left this _

theorem d1 (g : ℝ) (α β : Fin D.χ) : HasDerivAt (t.fn p 0 · α β) (t.fn p 1 g α β) g := by
  simp only [fn_apply]
  --> ⊢ HasDerivAt (fun x => ∑ i ∈ range D.d, (2 ^ (p.ex 0 + 0 * p.eW))⁻¹ * t.phi p 0 i x * t.M i ↑α ↑β) (∑ i ∈ range D.d, (2 ^ (p.ex 0 + 1 * p.eW))⁻¹ * t.phi p 1 i g * t.M i ↑α ↑β) g
  exact .fun_sum fun i hi => .mul_const (by simpa only [spline_mul, phi] using (ok.basis (mem_range.1 hi)).deriv1 ok.knots g) _

theorem d2 (g : ℝ) (α β : Fin D.χ) :
    HasDerivAt (t.fn p 1 · α β) ((g - 9 / 5) * t.fn p 1 g α β - (t.fn p 2 g α β + p.E * t.fn p 0 g α β) / 2) g := by
  simp only [fn_apply, mul_sum, ← sum_add_distrib, sum_div, ← sum_sub_distrib, phi]
  --> ⊢ HasDerivAt (fun x => ∑ i ∈ range D.d, (2 ^ (p.ex 0 + 1 * p.eW))⁻¹ * spline p.x D.nP D.nA (t.Φ 1 i) x * t.M i ↑α ↑β) (∑ x ∈ range D.d, ((g - 9 / 5) * ((2 ^ (p.ex 0 + 1 * p.eW))⁻¹ * spline p.x D.nP D.nA (t.Φ 1 x) g * t.M x ↑α ↑β) - ((2 ^ (p.ex 0 + 2 * p.eW))⁻¹ * spline p.x D.nP D.nA (t.Φ 2 x) g * t.M x ↑α ↑β + p.E * ((2 ^ (p.ex 0 + 0 * p.eW))⁻¹ * spline p.x D.nP D.nA (t.Φ 0 x) g * t.M x ↑α ↑β)) / 2)) g
  refine .fun_sum fun i hi => ?_
  --> i : ℕ;  hi : i ∈ range D.d
  --> ⊢ HasDerivAt (fun x => …) ((g - 9 / 5) * ((2 ^ (p.ex 0 + 1 * p.eW))⁻¹ * spline p.x D.nP D.nA (t.Φ 1 i) g * t.M i ↑α ↑β) - ((2 ^ (p.ex 0 + 2 * p.eW))⁻¹ * spline p.x D.nP D.nA (t.Φ 2 i) g * t.M i ↑α ↑β + p.E * ((2 ^ (p.ex 0 + 0 * p.eW))⁻¹ * spline p.x D.nP D.nA (t.Φ 0 i) g * t.M i ↑α ↑β)) / 2) g
  have := (ok.basis (mem_range.1 hi)).deriv2 ok.knots g
  --> this : HasDerivAt (spline p.x D.nP D.nA fun P a => (2 ^ (p.ex 0 + 1 * p.eW))⁻¹ * t.Φ 1 i P a) ((g - 9 / 5) * spline p.x D.nP D.nA (fun P a => (2 ^ (p.ex 0 + 1 * p.eW))⁻¹ * t.Φ 1 i P a) g - (spline p.x D.nP D.nA (fun P a => (2 ^ (p.ex 0 + 2 * p.eW))⁻¹ * t.Φ 2 i P a) g + p.E * spline p.x D.nP D.nA (fun P a => (2 ^ (p.ex 0 + 0 * p.eW))⁻¹ * t.Φ 0 i P a) g) / 2) g
  simp only [spline_mul] at this
  --> this : HasDerivAt (fun g => (2 ^ (p.ex 0 + 1 * p.eW))⁻¹ * spline p.x D.nP D.nA (t.Φ 1 i) g) ((g - 9 / 5) * ((2 ^ (p.ex 0 + 1 * p.eW))⁻¹ * spline p.x D.nP D.nA (t.Φ 1 i) g) - ((2 ^ (p.ex 0 + 2 * p.eW))⁻¹ * spline p.x D.nP D.nA (t.Φ 2 i) g + p.E * ((2 ^ (p.ex 0 + 0 * p.eW))⁻¹ * spline p.x D.nP D.nA (t.Φ 0 i) g)) / 2) g
  exact (this.mul_const _).congr_deriv (by ring)

end Ok

end Tab

variable {θ : ℝ → ℝ} {F F' y : ℝ → Mat D ℝ}

def Tame (θ : ℝ → ℝ) (F : ℝ → Mat D ℝ) : Prop := ∃ (f : ℝ → Mat D ℝ) (K : _), Continuous f ∧ IsCompact K ∧ (∀ u, f u ∈ K) ∧ F = fun u => θ u • f u

theorem Rep.tame {p N η s e c f} (h : Rep cx p N η s e c F f) : Tame (G η) F :=
  have ⟨f, _, h, e, _⟩ := h
  ⟨f, _, h.cont, (FiniteDimensional.proper_real (Mat D ℝ)).1 0 c, fun u => mem_closedBall_zero_iff.2 (h.le u), e⟩

theorem Tame.map (h : Tame θ F) (h' : Tame θ F') (L : Mat D ℝ × Mat D ℝ → Mat D ℝ) (hL : Continuous L)
    (e : ∀ (a : ℝ) x y, L (a • x, a • y) = a • L (x, y) := by simp only [smul_sub, smul_add, two_nsmul, smul_mul_assoc, implies_true]) :
    Tame θ fun u => L (F u, F' u) := by
  obtain ⟨f, K, c, k, m, rfl⟩ := h
  --> f : ℝ → Mat D ℝ;  K : Set (Mat D ℝ);  c : Continuous f;  k : IsCompact K;  m : ∀ (u : ℝ), f u ∈ K
  --> ⊢ Tame θ fun u => L ((fun u => θ u • f u) u, F' u)
  obtain ⟨f', K', c', k', m', rfl⟩ := h'
  --> f' : ℝ → Mat D ℝ;  K' : Set (Mat D ℝ);  c' : Continuous f';  k' : IsCompact K'
  --> m' : ∀ (u : ℝ), f' u ∈ K'  ⊢ Tame θ fun u => L ((fun u => θ u • f u) u, (fun u => θ u • f' u) u)
  exact ⟨_, _, hL.comp (c.prodMk c'), (k.prod k').image hL, fun u => ⟨_, ⟨m u, m' u⟩, rfl⟩, funext fun _ => e ..⟩

theorem Tame.env (h : Tame θ F) (hθ : Continuous θ) (θ0 : ∀ u, 0 ≤ θ u) : Continuous F ∧ ∃ C, ∀ u α β, |F u α β| ≤ C * θ u := by
  obtain ⟨f, K, c, k, m, rfl⟩ := h
  --> f : ℝ → Mat D ℝ;  K : Set (Mat D ℝ);  c : Continuous f;  k : IsCompact K;  m : ∀ (u : ℝ), f u ∈ K
  --> ⊢ (Continuous fun u => θ u • f u) ∧ ∃ C, ∀ (u : ℝ) (α β : Fin D.χ), |(fun u => θ u • f u) u α β| ≤ C * θ u
  obtain ⟨C, h⟩ := k.exists_bound_of_continuousOn (E := Mat D ℝ) continuousOn_id
  --> C : ℝ;  h : ∀ x ∈ K, ‖id x‖ ≤ C
  exact ⟨hθ.smul c, C, fun u α β => (norm_mul_le_of_le (α := ℝ) (abs_of_nonneg (θ0 u)).le ((abs_entry_le _ α β).trans (h _ (m u)))).trans_eq (mul_comm ..)⟩

theorem O_push {X : ℝ} (hB : Continuous F) (hC : Continuous F') (hy : Continuous y) (hX : 0 ≤ X) (h : ∀ g, X < g → F' g = 0)
    (A A' : Mat D ℝ) (u : ℝ) : Aᵀ * O F F' y u * A' = O (fun g => F g * A) (fun g => F' g * A') y u := by
  have e (g) (Y : Mat D ℝ) : (F g * A)ᵀ * Y * (F' g * A') = Aᵀ * ((F g)ᵀ * Y * F' g) * A' := by simp only [transpose_mul, mul_assoc]
  obtain ⟨Z, hZ, c, z⟩ : ∃ Z : ℝ → Mat D ℝ, (∀ g, (F g)ᵀ * y (u + 9 / 5 - g) * F' g = Z g) ∧ Continuous Z ∧ ∀ g, X < g → Z g = 0 :=
    ⟨_, fun _ => rfl, by fun_prop, fun g hg => by simp [h g hg]⟩
  have far (i j) := integral_far (f := fun g => G (1 / 2) (u + 9 / 5 - g) * Z g i j) hX fun g hg => by simp [z g hg]
  --> far : ∀ (i j : Fin D.χ), ∫ (g : ℝ) in Set.Ioi 0, G (1 / 2) (u + 9 / 5 - g) * Z g i j = ∫ (g : ℝ) in 0..X, G (1 / 2) (u + 9 / 5 - g) * Z g i j
  ext i j
  --> i j : Fin D.χ  ⊢ (Aᵀ * O F F' y u * A') i j = O (fun g => F g * A) (fun g => F' g * A') y u i j
  simp only [O, e, hZ, of_apply, far]
  --> ⊢ ((Aᵀ * of fun i j => G (1 / 2) u * ∫ (g : ℝ) in 0..X, G (1 / 2) (u + 9 / 5 - g) * Z g i j) * A') i j = G (1 / 2) u * ∫ (g : ℝ) in Set.Ioi 0, G (1 / 2) (u + 9 / 5 - g) * (Aᵀ * Z g * A') i j
  rw [integral_far hX fun g hg => by simp [z g hg]]
  --> ⊢ … = G (1 / 2) u * ∫ (g : ℝ) in 0..X, …
  simp only [Matrix.mul_apply, of_apply, sum_mul, mul_sum, ← intervalIntegral.integral_const_mul, ← intervalIntegral.integral_mul_const]
  --> ⊢ ∑ x, ∑ x_1, ∫ (x_2 : ℝ) in 0..X, Aᵀ i x_1 * (G (1 / 2) u * (G (1 / 2) (u + 9 / 5 - x_2) * Z x_2 x_1 x)) * A' x j = ∫ (x : ℝ) in 0..X, ∑ x_1, ∑ i_1, G (1 / 2) u * (G (1 / 2) (u + 9 / 5 - x) * (Aᵀ i i_1 * Z x i_1 x_1 * A' x_1 j))
  iterate 2 rw [intervalIntegral.integral_finsetSum fun _ _ => Continuous.intervalIntegrable (by fun_prop) _ _]; refine sum_congr rfl fun _ _ => ?_
  --> x✝² : x✝³ ∈ univ;  x✝ : x✝¹ ∈ univ
  --> ⊢ ∫ (x : ℝ) in 0..X, Aᵀ i x✝¹ * (G (1 / 2) u * (G (1 / 2) (u + 9 / 5 - x) * Z x x✝¹ x✝³)) * A' x✝³ j = ∫ (x : ℝ) in 0..X, G (1 / 2) u * (G (1 / 2) (u + 9 / 5 - x) * (Aᵀ i x✝¹ * Z x x✝¹ x✝³ * A' x✝³ j))
  exact intervalIntegral.integral_congr fun _ _ => by ring

variable (I : Inp)

def val (t i j k : ℕ) : ℝ := 2 ^ I.smallShift t * ∑ l ∈ range (I.smallLen t), 2 ^ (32 * l) * ((I.small t i j k l : ℝ) - 2147483648)

def table (D : Dim) : Tab D ℝ :=
  { I.tab D ℝ with Φ := val I, μ := val I 3, β := val I 4 0, b := val I 5 0, γ := val I 6 0 0, γv := val I 6 0, ω := val I 7 0 0, w := val I 8 0 0 }

theorem table_eq : I.tab D ℝ = table I D := by
  simp only [table, Inp.tab, show ∀ t i j k, I.Small t i j k = val I t i j k by simp [Inp.Small, limbs, val]]

/-- At least the size of a word, in units of `2 ^ s`. -/
def up (s e m : ℕ) : ℕ := (m - 2251799813685248 + (2251799813685248 - m)) * 2 ^ (e - s) / 2 ^ min (s - e) 63 + 1

theorem le_up (s e m : ℕ) : |2 ^ e * ((m : ℤ) - 2251799813685248)| ≤ 2 ^ s * up s e m := by
  rw [up, abs_mul, abs_pow, abs_two, abs_eq_max_neg, show max _ _ = ((m - 2251799813685248 + (2251799813685248 - m) : ℕ) : ℤ) by omega]
  --> ⊢ 2 ^ e * ↑(m - 2251799813685248 + (2251799813685248 - m)) ≤ 2 ^ s * ↑((m - 2251799813685248 + (2251799813685248 - m)) * 2 ^ (e - s) / 2 ^ min (s - e) 63 + 1)
  norm_cast
  --> ⊢ 2 ^ e * … ≤ 2 ^ s * …
  rw [← pow_sub_mul_pow 2 (show min (s - e) 63 ≤ s by omega), mul_assoc]
  --> ⊢ … ≤ 2 ^ (s - min (s - e) 63) * (2 ^ min (s - e) 63 * …)
  refine le_trans ?_ (Nat.mul_le_mul_left _ (Nat.lt_mul_div_succ _ (Nat.two_pow_pos _)).le)
  --> ⊢ … ≤ 2 ^ (s - min (s - e) 63) * (… * 2 ^ (e - s))
  rw [mul_left_comm, mul_comm, ← pow_add]
  --> ⊢ … * 2 ^ e ≤ … * 2 ^ (s - min (s - e) 63 + (e - s))
  exact Nat.mul_le_mul_left _ (Nat.pow_le_pow_right two_pos (by omega))

def upWord (s t w : ℕ) : ℕ := up s (min (w / 4503599627370496 % 256) t) (w % 4503599627370496)

def ups (s j k α β : ℕ) : ℕ :=
  ∑ l ∈ range (I.big j k α β 0 / 1152921504606846976 % 16), upWord s (I.bigTop j) (I.big j k α β (l + 1)) + upWord s (I.bigTop j) (I.big j k α β 0)

/-- The witnesses are measured later, so they need not be read. -/
def top (D : Dim) (s : ℕ → ℕ → ℕ) (j k : ℕ) : ℝ := if 1 < j ∧ j < 4 then D.χ * 2 ^ (I.bigShift j + (55 + I.bigTop j)) else
  if k < I.bigCount j then 2 ^ (I.bigShift j + s j k) *
  √(∑ α ∈ range D.χ, ∑ β ∈ range (I.bigLen j k α), if α < I.bigLen j k β then
    ups I (s j k) j k (if j < 2 then min α β else α) (if j < 2 then max α β else β) ^ 2 else 0 : ℕ) else 0

theorem table_top (D : Dim) (s : ℕ → ℕ → ℕ) : (table I D).Top (top I D s) := fun j k => by
  --> ⊢ ‖mats ((table I D).big j) k‖ ≤ top I D s j k
  refine le_of_sq_le_sq ?_ (by unfold top; /-> ⊢ 0 ≤ if 1 < j ∧ j < 4 then ↑D.χ * 2 ^ (I.bigShift j + (55 + I.bigTop j)) else if k < I.bigCount j then 2 ^ (I.bigShift j + s j k) * √↑(∑ α ∈ range D.χ, ∑ β ∈ range (I.bigLen j k α), if α < I.bigLen j k β then ups I (s j k) j k (if j < 2 then min α β else α) (if j < 2 then max α β else β) ^ 2 else 0) else 0 -/ positivity)
  --> ⊢ ‖mats ((table I D).big j) k‖ ^ 2 ≤ top I D s j k ^ 2
  simp only [← fro_self, fro_eq, top, ← sq, mats, mat, table, Inp.tab, of_apply]
  --> ⊢ ∑ x, ∑ j_1, ↑(I.Big j k ↑x ↑j_1) ^ 2 ≤ (if 1 < j ∧ j < 4 then ↑D.χ * 2 ^ (I.bigShift j + (55 + I.bigTop j)) else if k < I.bigCount j then 2 ^ (I.bigShift j + s j k) * √↑(∑ α ∈ range D.χ, ∑ β ∈ range (I.bigLen j k α), if α < I.bigLen j k β then ups I (s j k) j k (if j < 2 then min α β else α) (if j < 2 then max α β else β) ^ 2 else 0) else 0) ^ 2
  split
  --> h✝ : 1 < j ∧ j < 4
  --> ⊢ ∑ x, ∑ j_1, ↑(I.Big j k ↑x ↑j_1) ^ 2 ≤ (↑D.χ * 2 ^ (I.bigShift j + (55 + I.bigTop j))) ^ 2
  · refine (sum_le_sum fun α _ => sum_le_sum fun β _ => (?_ : _ ≤ (2 ^ (I.bigShift j + (55 + I.bigTop j)) : ℝ) ^ 2)).trans_eq (by simp; /-> ⊢ ↑D.χ * (↑D.χ * (2 ^ (I.bigShift j + (55 + I.bigTop j))) ^ 2) = … -/ ring)
    --> α : Fin D.χ;  x✝¹ : α ∈ univ;  β : Fin D.χ;  x✝ : β ∈ univ
    --> ⊢ ↑(I.Big j k ↑α ↑β) ^ 2 ≤ (2 ^ (I.bigShift j + (55 + I.bigTop j))) ^ 2
    exact sq_le_sq.2 (le_abs.2 (.inl (mod_cast I.abs_Big_le j k α β)))
  --> h✝ : ¬(1 < j ∧ j < 4)  ⊢ … ≤ (if k < I.bigCount j then … else 0) ^ 2
  simp only [Inp.Big, ite_and]
  --> ⊢ ∑ x, ∑ x_1, ↑(if k < I.bigCount j then if ↑x_1 < I.bigLen j k ↑x then if ↑x < I.bigLen j k ↑x_1 then 2 ^ I.bigShift j * words (I.bigTop j) (if j < 2 then I.big j k (min ↑x ↑x_1) (max ↑x ↑x_1) else I.big j k ↑x ↑x_1) else 0 else 0 else 0) ^ 2 ≤ …
  split
  swap
  --> h✝ : ¬k < I.bigCount j  ⊢ ∑ x, ∑ x, ↑0 ^ 2 ≤ 0 ^ 2
  · simp
  --> h✝ : k < I.bigCount j
  --> ⊢ ∑ x, ∑ x_1, ↑(if ↑x_1 < I.bigLen j k ↑x then … else 0) ^ 2 ≤ (2 ^ (I.bigShift j + s j k) * …) ^ 2
  rw [mul_pow, sq_sqrt (Nat.cast_nonneg _), sum_range, Nat.cast_sum, mul_sum]
  --> ⊢ … ≤ ∑ i, (2 ^ (I.bigShift j + s j k)) ^ 2 * ↑(∑ β ∈ range (I.bigLen j k ↑i), if ↑i < I.bigLen j k β then ups I (s j k) j k (if j < 2 then min (↑i) β else ↑i) (if j < 2 then max (↑i) β else β) ^ 2 else 0)
  refine sum_le_sum fun α _ => ?_
  --> α : Fin D.χ;  x✝ : α ∈ univ
  --> ⊢ ∑ x, ↑(if ↑x < I.bigLen j k ↑α then if ↑α < I.bigLen j k ↑x then 2 ^ I.bigShift j * words (I.bigTop j) (if j < 2 then I.big j k (min ↑α ↑x) (max ↑α ↑x) else I.big j k ↑α ↑x) else 0 else 0) ^ 2 ≤ (2 ^ (I.bigShift j + s j k)) ^ 2 * ↑(∑ β ∈ range (I.bigLen j k ↑α), if ↑α < I.bigLen j k β then ups I (s j k) j k (if j < 2 then min (↑α) β else ↑α) (if j < 2 then max (↑α) β else β) ^ 2 else 0)
  grw [← sum_le_sum_of_subset (inter_subset_right (s₁ := range D.χ) (s₂ := range _))]
  --> ⊢ … ≤ (2 ^ (I.bigShift j + s j k)) ^ 2 * ↑(∑ x ∈ range D.χ ∩ range (I.bigLen j k ↑α), if ↑α < I.bigLen j k x then ups I (s j k) j k (if j < 2 then min (↑α) x else ↑α) (if j < 2 then max (↑α) x else x) ^ 2 else 0)
  rw [← sum_ite_mem, sum_range, Nat.cast_sum, mul_sum]
  --> ⊢ … ≤ ∑ i, (2 ^ (I.bigShift j + s j k)) ^ 2 * ↑(if ↑i ∈ range (I.bigLen j k ↑α) then if ↑α < I.bigLen j k ↑i then ups I (s j k) j k (if j < 2 then min ↑α ↑i else ↑α) (if j < 2 then max ↑α ↑i else ↑i) ^ 2 else 0 else 0)
  refine sum_le_sum fun β _ => ?_
  --> β : Fin D.χ;  x✝ : β ∈ univ
  --> ⊢ ↑(if ↑β < I.bigLen j k ↑α then if ↑α < I.bigLen j k ↑β then 2 ^ I.bigShift j * words (I.bigTop j) (if j < 2 then I.big j k (min ↑α ↑β) (max ↑α ↑β) else I.big j k ↑α ↑β) else 0 else 0) ^ 2 ≤ (2 ^ (I.bigShift j + s j k)) ^ 2 * ↑(if ↑β ∈ range (I.bigLen j k ↑α) then if ↑α < I.bigLen j k ↑β then ups I (s j k) j k (if j < 2 then min ↑α ↑β else ↑α) (if j < 2 then max ↑α ↑β else ↑β) ^ 2 else 0 else 0)
  simp only [mem_range, ← ite_and]
  --> ⊢ ↑(if ↑β < I.bigLen j k ↑α ∧ ↑α < I.bigLen j k ↑β then … else 0) ^ 2 ≤ (2 ^ (I.bigShift j + s j k)) ^ 2 * ↑(if ↑β < I.bigLen j k ↑α ∧ ↑α < I.bigLen j k ↑β then … else 0)
  split
  swap
  --> h✝ : ¬(↑β < I.bigLen j k ↑α ∧ ↑α < I.bigLen j k ↑β)  ⊢ ↑0 ^ 2 ≤ (2 ^ (I.bigShift j + s j k)) ^ 2 * ↑0
  · simp
  --> h✝ : ↑β < I.bigLen j k ↑α ∧ ↑α < I.bigLen j k ↑β
  --> ⊢ ↑(2 ^ I.bigShift j * …) ^ 2 ≤ (2 ^ (I.bigShift j + s j k)) ^ 2 * ↑(… ^ 2)
  have (a b : ℕ) : |words (I.bigTop j) (I.big j k a b)| ≤ 2 ^ s j k * ups I (s j k) j k a b := by
    rw [ups, ← sum_range_succ' fun l => upWord _ _ (I.big j k a b l), Nat.cast_sum, mul_sum]
    --> ⊢ … ≤ ∑ i ∈ range (I.big j k a b 0 / 1152921504606846976 % 16 + 1), 2 ^ s j k * ↑(upWord (s j k) (I.bigTop j) (I.big j k a b i))
    exact (abs_sum_le_sum_abs _ _).trans (sum_le_sum fun _ _ => le_up ..)
  rw [Nat.cast_pow, ← mul_pow, ← sq_abs, ← apply_ite₂, pow_add, mul_assoc, Int.cast_mul, abs_mul]
  --> ⊢ (|↑(2 ^ I.bigShift j)| * |↑(words (I.bigTop j) (I.big j k (if j < 2 then min ↑α ↑β else ↑α) (if j < 2 then max ↑α ↑β else ↑β)))|) ^ 2 ≤ (2 ^ I.bigShift j * (2 ^ s j k * ↑(ups I (s j k) j k (if j < 2 then min ↑α ↑β else ↑α) (if j < 2 then max ↑α ↑β else ↑β)))) ^ 2
  gcongr
  --> ⊢ |↑(2 ^ I.bigShift j)| ≤ 2 ^ I.bigShift j
  · simp
  --> ⊢ … ≤ 2 ^ s j k * …
  · exact_mod_cast this _ _

def SymmS (D : Dim) : Prop := ∀ j < 4, ∀ k < I.bigCount (6 + j), ∀ α < D.χ, ∀ β < I.bigLen (6 + j) k α, I.bigLen (6 + j) k β ≤ α ∨
  ∀ l < I.big (6 + j) k α β 0 / 1152921504606846976 % 16 + 1, I.big (6 + j) k α β l = I.big (6 + j) k β α l

theorem SymmS.symm {I : Inp} (h : SymmS I D) : (table I D).Symm := by
  refine ⟨rfl, I.I_symm D ℝ, fun hj k => Matrix.ext fun β α => congrArg Int.cast ?_⟩
  --> j✝ : ℕ;  hj : j✝ < 2 ∨ 6 ≤ j✝ ∧ j✝ < 10;  k : ℕ;  β α : Fin D.χ
  --> ⊢ I.Big j✝ k ↑α ↑β = I.Big j✝ k ↑β ↑α
  obtain hj | ⟨lo, hi⟩ := hj
  --> hj : j✝ < 2
  · exact I.Big_symm hj ..
  --> lo : 6 ≤ j✝;  hi : j✝ < 10
  obtain ⟨j, rfl⟩ := Nat.exists_eq_add_of_le lo
  --> j : ℕ;  lo : 6 ≤ 6 + j;  hi : 6 + j < 10  ⊢ I.Big (6 + j) k ↑α ↑β = I.Big (6 + j) k ↑β ↑α
  refine ite_congr (congrArg _ (propext and_comm)) (fun ⟨hk, hα, hβ⟩ => congrArg _ ?_) fun _ => rfl
  --> x✝ : k < I.bigCount (6 + j) ∧ ↑α < I.bigLen (6 + j) k ↑β ∧ ↑β < I.bigLen (6 + j) k ↑α
  --> hk : k < I.bigCount (6 + j);  hα : ↑α < I.bigLen (6 + j) k ↑β;  hβ : ↑β < I.bigLen (6 + j) k ↑α
  --> ⊢ words (I.bigTop (6 + j)) (if 6 + j < 2 then I.big (6 + j) k (min ↑α ↑β) (max ↑α ↑β) else I.big (6 + j) k ↑α ↑β) = words (I.bigTop (6 + j)) (if 6 + j < 2 then I.big (6 + j) k (min ↑β ↑α) (max ↑β ↑α) else I.big (6 + j) k ↑β ↑α)
  have := (h j (by omega) k hk α α.2 β hβ).resolve_left hα.not_ge
  --> this : ∀ l < I.big (6 + j) k (↑α) (↑β) 0 / 1152921504606846976 % 16 + 1, I.big (6 + j) k (↑α) (↑β) l = I.big (6 + j) k (↑β) (↑α) l
  simp only [words, show ¬6 + j < 2 by omega, if_false, ← this 0 (Nat.succ_pos _)]
  --> ⊢ ∑ x ∈ range (I.big (6 + j) k (↑α) (↑β) 0 / 1152921504606846976 % 16 + 1), word (I.bigTop (6 + j)) (I.big (6 + j) k (↑α) (↑β) x) = ∑ x ∈ range (I.big (6 + j) k (↑α) (↑β) 0 / 1152921504606846976 % 16 + 1), word (I.bigTop (6 + j)) (I.big (6 + j) k (↑β) (↑α) x)
  exact sum_congr rfl fun l hl => congrArg _ (this l (mem_range.1 hl))

def entry (j α : ℕ) : ℝ := if α < I.bigLen j 0 α then 2 ^ I.bigShift j * (2 ^ min (I.big j 0 α α 0 / 4503599627370496 % 256) (I.bigTop j) *
  ((I.big j 0 α α 0 % 4503599627370496 : ℕ) - 2251799813685248)) else 0

def Diag (D : Dim) (j : ℕ) : Prop :=
  0 < I.bigCount j ∧ ∀ α < D.χ, I.bigLen j 0 α ≤ α ∨ I.bigLen j 0 α = α + 1 ∧ I.big j 0 α α 0 / 1152921504606846976 = 0

theorem Diag.eq {I : Inp} {j : ℕ} (h : Diag I D (7 + j)) :
    (table I D).letter p (7 + j) = diagonal fun α : Fin D.χ => entry I (7 + j) α / 2 ^ p.ex (7 + j) := by
  ext α β
  --> α β : Fin D.χ
  --> ⊢ (table I D).letter p (7 + j) α β = diagonal (fun α => entry I (7 + j) ↑α / 2 ^ p.ex (7 + j)) α β
  have := h.2 α α.2
  --> this : I.bigLen (7 + j) 0 ↑α ≤ ↑α ∨ I.bigLen (7 + j) 0 ↑α = ↑α + 1 ∧ I.big (7 + j) 0 (↑α) (↑α) 0 / 1152921504606846976 = 0
  have := h.2 β β.2
  --> this : I.bigLen (7 + j) 0 ↑β ≤ ↑β ∨ I.bigLen (7 + j) 0 ↑β = ↑β + 1 ∧ I.big (7 + j) 0 (↑β) (↑β) 0 / 1152921504606846976 = 0
  simp only [Tab.letter, Tab.view_even, Matrix.smul_apply, mats, mat, table, Inp.tab, of_apply, Inp.Big, h.1, true_and, entry]
  obtain rfl | e := eq_or_ne α β
  --> this : I.bigLen (7 + j) 0 ↑α ≤ ↑α ∨ I.bigLen (7 + j) 0 ↑α = ↑α + 1 ∧ I.big (7 + j) 0 (↑α) (↑α) 0 / 1152921504606846976 = 0
  --> ⊢ (long)
  · by_cases e : α < I.bigLen (7 + j) 0 α
    --> e : ↑α < I.bigLen (7 + j) 0 ↑α  ⊢ (long)
    · simp [e, words, word, show ¬7 + j < 2 by omega, show I.big (7 + j) 0 α α 0 / 1152921504606846976 = 0 by omega, inv_mul_eq_div]
      --> ⊢ ↑(↑(I.big (7 + j) 0 (↑α) (↑α) 0) % 4503599627370496) = ↑(I.big (7 + j) 0 (↑α) (↑α) 0 % 4503599627370496)
      norm_cast
    --> e : ¬↑α < I.bigLen (7 + j) 0 ↑α  ⊢ (long)
    · simp [e]
  --> e : α ≠ β  ⊢ (long)
  · simp [e, show ¬(β < I.bigLen (7 + j) 0 α ∧ α < I.bigLen (7 + j) 0 β) by omega]

/-- Everything that the assertions refer to. `k` and `n` are the constants, `m` the moments, and `Q` the claimed totals. -/
structure Ctx (D : Dim) where
  (I : Inp) (p : Par) (k Q B : ℕ → ℝ) (n : ℕ → ℕ) (m : ℕ → ℕ → ℕ → ℝ) (s : ℕ → ℕ → ℕ) (eγ bits : ℕ)

structure Ctx.Ok (X : Ctx D) : Prop where
  tables : Tables (table X.I D) X.p X.B X.m
  symm : SymmS X.I D
  diag : (∀ j < 3, Diag X.I D (7 + j)) ∧ ∀ α < D.χ, entry X.I 8 α / 2 ^ X.p.ex 8 * (entry X.I 9 α / 2 ^ X.p.ex 9) = 1 ∧
    1 + entry X.I 7 α / 2 ^ X.p.ex 7 = if α = 0 then X.k 107 else 1
  ω : ((∀ k < D.K, 0 < val X.I 7 0 0 k ∧ val X.I 7 0 0 k ≤ X.p.k 11 * X.p.ms k ^ 2) ∧ ∑ k ∈ range D.K, X.p.ms k ^ 2 / val X.I 7 0 0 k ≤ 1) ∧
    letI ω (c i) := val X.I 7 0 0 (D.K + (3 * i + c))
    letI a (c i) := (X.p.floor c + (table X.I D).coefs c i) ^ 2
    (∀ c < 3, ∀ i < D.d, 0 < ω c i ∧ ω c i ≤ X.p.k 11 * a c i) ∧ ∑ c ∈ range 3, ∑ i ∈ range D.d, a c i / ω c i ≤ 1
  recurs : Recurs (X.p.recur D X.B) X.m X.B
  rounded : Rounded (X.I.tab D ℝ) X.p.nX X.p.nJ X.p.eW (table X.I D).coefs X.p.round X.p.eB

theorem Ctx.Ok.ok {X : Ctx D} (h : X.Ok) : (table X.I D).Ok X.p := h.tables.ok h.recurs (by simpa only [table_eq] using h.rounded)

theorem Ctx.Ok.fit {X : Ctx D} (h : X.Ok) : letI t := table X.I D
    Tab.Fit (range D.K) (X.p.k 11) X.p.ms t.ω ∧ Tab.Fit D.ix (X.p.k 11) (t.size X.p) fun i => t.ω (D.K + (3 * i.2 + i.1)) :=
  have p := (h.tables.1.2.1 11 (by decide)).le
  ⟨⟨fun k hk => h.ω.1.1 k (mem_range.1 hk), h.ω.1.2, p⟩, fun i hi => h.ω.2.1 _ i.1.2 _ (by simpa using hi), h.ω.2.2.trans_eq' (by rw [sum_range, sum_product]; rfl), p⟩

theorem Ctx.Ok.L {X : Ctx D} (h : X.Ok) : ((table X.I D).letter X.p 8)ᵀ * (table X.I D).letter X.p 9 = 1 := by
  simp [(h.diag.1 1 (by decide)).eq, (h.diag.1 2 (by decide)).eq, fun α : Fin D.χ => (h.diag.2 α α.2).1]

theorem Ctx.Ok.Λ {X : Ctx D} (h : X.Ok) : 1 + (table X.I D).letter X.p 7 = diagonal fun α => if α.1 = 0 then X.k 107 else 1 := by
  simp only [(h.diag.1 0 (by decide)).eq, ← diagonal_one, diagonal_add, fun α : Fin D.χ => (h.diag.2 α α.2).2]

set_option hygiene false in
macro "ctx% " I:term : term => `(open Numerics in ⟨$I, ⟨⟨dsStep, dsY, dsH⟩, dsKappa, dsE, dsC0, dsEw, dsEmu, dsEb, nX, nJ,
  dsEx, dsRound, dsBoost, dsX, dsMs, dsFix⟩, dsPar, maQ, dsB, dsInt, dsMom, dsScale, dsEgam, nBits⟩)

end

end W.Disc
end

section -- W.Disc.Drift
/-! In a product, the rounding error of one vector multiplies the measured norm of the other, which is far below its mass. -/

namespace W.Disc
open Finset Real
open scoped Matrix.Norms.Frobenius

variable {D : Dim} {N N' e e' : ℕ} {γ γ' : ℕ → ℝ} {f g f' g' A : ℕ → Mat D ℝ} {a a' b b' c δ η V : ℝ}

structure Drift (N : ℕ) (γ : ℕ → ℝ) (g f : ℕ → Mat D ℝ) (a b : ℝ) : Prop where
  nonneg : 0 ≤ a
  near : ∀ n < N, ‖g n - f n‖ ≤ a
  sum : ∑ n ∈ range N, |γ n| * (‖f n‖ + a) ≤ b

theorem Drift.mono (h : Drift N γ g f a b) (le : N' ≤ N) (hγ : ∀ n < N', |γ' n| ≤ |γ n|) : Drift N' γ' g f a b := by
  have := h.1
  --> this : 0 ≤ a
  refine ⟨h.1, fun n i => h.2 n (i.trans_le le), ?_⟩
  --> ⊢ ∑ n ∈ range N', |γ' n| * (‖f n‖ + a) ≤ b
  grw [← h.3, ← sum_le_sum_of_subset_of_nonneg (range_mono le) fun _ _ _ => by positivity]
  --> ⊢ ∑ n ∈ range N', |γ' n| * (‖f n‖ + a) ≤ ∑ i ∈ range N', |γ i| * (‖f i‖ + a)
  gcongr 2 with n i
  --> n : ℕ;  i : n ∈ range N'  ⊢ |γ' n| ≤ |γ n|
  exact hγ n (mem_range.1 i)

theorem Drift.flip (h : Drift N γ g f a b) : Drift N (fun n => γ (N - 1 - n)) (fun n => g (N - 1 - n)) (fun n => f (N - 1 - n)) a b :=
  ⟨h.1, fun _ i => h.2 _ (Nat.sub_one_sub_lt i), (sum_range_reflect _ N).trans_le h.3⟩

theorem Drift.mulR (h : Drift N γ g f a b) (A : Mat D ℝ) : Drift N γ (g · * A) (f · * A) (a * ‖A‖) (b * ‖A‖) := by
  refine ⟨mul_nonneg h.1 (norm_nonneg A), fun n i => by grw [← sub_mul, norm_mul_le, h.2 n i], ?_⟩
  --> ⊢ ∑ n ∈ range N, |γ n| * (‖f n * A‖ + a * ‖A‖) ≤ b * ‖A‖
  grw [← h.3, sum_mul]
  --> ⊢ ∑ n ∈ range N, |γ n| * (‖f n * A‖ + a * ‖A‖) ≤ ∑ i ∈ range N, |γ i| * (‖f i‖ + a) * ‖A‖
  exact sum_le_sum fun n _ => by grw [norm_mul_le, mul_assoc, add_mul]

theorem Drift.fro (h : Drift N γ g f a b) (h' : Drift N γ g' f' a' b') (c0 : 0 ≤ c) (hA : ∀ n < N, ∀ v, ‖A n * v‖ ≤ c * ‖v‖) :
    ‖∑ n ∈ range N, γ n * fro (g n) (A n * g' n) - ∑ n ∈ range N, γ n * fro (f n) (A n * f' n)‖ ≤ c * (a * b' + a' * b) := by
  have := h.1
  --> this : 0 ≤ a
  have := h'.1
  --> this : 0 ≤ a'
  grw [← h.3, ← h'.3, ← sum_sub_distrib, mul_sum, mul_sum, ← sum_add_distrib, mul_sum]
  --> ⊢ ‖∑ x ∈ range N, (γ x * (Disc.fro (g x)) (A x * g' x) - γ x * (Disc.fro (f x)) (A x * f' x))‖ ≤ ∑ i ∈ range N, c * (a * (|γ i| * (‖f' i‖ + a')) + a' * (|γ i| * (‖f i‖ + a)))
  refine norm_sum_le_of_le _ fun n i => ?_
  --> n : ℕ;  i : n ∈ range N
  --> ⊢ ‖γ n * (Disc.fro (g n)) (A n * g' n) - γ n * (Disc.fro (f n)) (A n * f' n)‖ ≤ c * (a * (|γ n| * (‖f' n‖ + a')) + a' * (|γ n| * (‖f n‖ + a)))
  rw [mem_range] at i
  --> i : n < N
  grw [← mul_sub, ← sub_add_sub_cancel _ (Disc.fro (f n) (A n * g' n)), ← LinearMap.map_sub₂, ← map_sub, ← mul_sub, norm_mul, norm_add_le, fro_le, fro_le,
    hA n i, hA n i, norm_le_norm_add_norm_sub' (g' n) (f' n), h.2 n i, h'.2 n i, norm_eq_abs]
  --> ⊢ |γ n| * (a * (c * (‖f' n‖ + a')) + ‖f n‖ * (c * a')) ≤ …
  linear_combination (by positivity : 0 ≤ c * a * a' * |γ n|)

theorem Drift.dot (h : Drift N γ g f a b) (h' : Drift N γ g' f' a' b') :
    ‖∑ n ∈ range N, γ n * Disc.fro (g n) (g' n) - ∑ n ∈ range N, γ n * Disc.fro (f n) (f' n)‖ ≤ a * b' + a' * b := by
  simpa only [one_mul] using h.fro (A := fun _ => 1) h' zero_le_one (by simp)

theorem Rep.drift {p s F} (h : Rep cx p N η s e c F f) (s0 : 0 ≤ s.δ) (δ0 : 0 ≤ δ) (γ0 : ∀ n < N, 0 ≤ γ n) (hγ : ∑ n ∈ range N, |γ n / 2 ^ e'| ≤ 2)
    (hV : (∑ n ∈ range N, γ n * Disc.fro (f n) (f n)) / 2 ^ (e + e + e') ≤ V) (V0 : 0 < V) :
    ∃ g, Rep cx p N η { s with δ } e c F g ∧ Drift N γ g f (2 ^ e * (s.δ * c)) (2 ^ (e + e') * (2 * (√V + s.δ * c))) := by
  obtain ⟨F, f, h, rfl, rfl⟩ := h
  --> h : Near cx p N s c F f
  --> hV : (∑ n ∈ range N, γ n * (Disc.fro ((fun n => 2 ^ e • f n) n)) ((fun n => 2 ^ e • f n) n)) / 2 ^ (e + e + e') ≤ V
  --> ⊢ ∃ g, Rep cx p N η … e c (fun u => G η u • F u) g ∧ Drift N γ g (fun n => 2 ^ e • f n) (2 ^ e * (s.δ * c)) …
  have := h.nonneg
  --> this : 0 ≤ c
  have r0 := sqrt_pos.2 V0
  --> r0 : 0 < √V
  refine ⟨_, ⟨F, fun n => F (node p.h p.H n), ⟨h.1, h.2, fun _ _ => by rw [sub_self, norm_zero]; exact mul_nonneg δ0 this⟩, rfl, rfl⟩,
    by positivity, fun n i => by grw [← smul_sub, norm_scale, h.3 n i], ?_⟩
  --> ⊢ ∑ n ∈ range N, |γ n| * (‖2 ^ e • f n‖ + 2 ^ e * (s.δ * c)) ≤ 2 ^ (e + e') * (2 * (√V + s.δ * c))
  rw [← sq_sqrt V0.le] at hV
  --> hV : (∑ n ∈ range N, γ n * (Disc.fro ((fun n => 2 ^ e • f n) n)) ((fun n => 2 ^ e • f n) n)) / 2 ^ (e + e + e') ≤ √V ^ 2
  generalize √V = r at *
  --> r : ℝ
  --> hV : (∑ n ∈ range N, γ n * (Disc.fro ((fun n => 2 ^ e • f n) n)) ((fun n => 2 ^ e • f n) n)) / 2 ^ (e + e + e') ≤ r ^ 2
  --> r0 : 0 < r
  --> ⊢ ∑ n ∈ range N, |γ n| * (‖2 ^ e • f n‖ + 2 ^ e * (s.δ * c)) ≤ 2 ^ (e + e') * (2 * (r + s.δ * c))
  refine le_trans ?_ (mul_le_mul_of_nonneg_left ((add_le_add (div_le_div_of_nonneg_right hV r0.le)
    (mul_le_mul_of_nonneg_right (a := r / 2 + s.δ * c) hγ (by positivity))).trans_eq (by field)) (two_pow_pos _).le)
  --> ⊢ … ≤ 2 ^ (e + e') * ((∑ n ∈ range N, γ n * (Disc.fro ((fun n => 2 ^ e • f n) n)) ((fun n => 2 ^ e • f n) n)) / 2 ^ (e + e + e') / r + (∑ n ∈ range N, |γ n / 2 ^ e'|) * (r / 2 + s.δ * c))
  simp only [sum_div, sum_mul, ← sum_add_distrib, mul_sum, fro_self, norm_scale, abs_div, abs_pow, abs_two, pow_add]
  --> ⊢ ∑ x ∈ range N, |γ x| * (2 ^ e * ‖f x‖ + 2 ^ e * (s.δ * c)) ≤ ∑ i ∈ range N, 2 ^ e * 2 ^ e' * (γ i * (2 ^ e * ‖f i‖) ^ 2 / (2 ^ e * 2 ^ e * 2 ^ e') / r + |γ i| / 2 ^ e' * (r / 2 + s.δ * c))
  refine sum_le_sum fun n i => ?_
  --> n : ℕ;  i : n ∈ range N
  --> ⊢ |γ n| * (2 ^ e * ‖f n‖ + 2 ^ e * (s.δ * c)) ≤ 2 ^ e * 2 ^ e' * (γ n * (2 ^ e * ‖f n‖) ^ 2 / (2 ^ e * 2 ^ e * 2 ^ e') / r + |γ n| / 2 ^ e' * (r / 2 + s.δ * c))
  have γ0 := γ0 n (mem_range.1 i)
  --> γ0 : 0 ≤ γ n
  rw [abs_of_nonneg γ0, ← sub_nonneg]
  --> ⊢ 0 ≤ 2 ^ e * 2 ^ e' * (… + γ n / 2 ^ e' * (r / 2 + s.δ * c)) - γ n * (2 ^ e * ‖f n‖ + 2 ^ e * (s.δ * c))
  exact le_of_le_of_eq (b := γ n * 2 ^ e * ((‖f n‖ - r) ^ 2 + ‖f n‖ ^ 2) / (2 * r)) (by positivity) (by field)

theorem Rep.mul_le {p s F} (h : Rep cx p N η s e c F f) (s0 : s.δ = 0) : 0 ≤ 2 ^ e * c ∧ ∀ n < N, ∀ v, ‖f n * v‖ ≤ 2 ^ e * c * ‖v‖ := by
  obtain ⟨F, f, h, -, rfl⟩ := h
  --> h : Near cx p N s c F f
  --> ⊢ 0 ≤ 2 ^ e * c ∧ ∀ n < N, ∀ (v : Mat D ℝ), ‖(fun n => 2 ^ e • f n) n * v‖ ≤ 2 ^ e * c * ‖v‖
  exact ⟨mul_nonneg (two_pow_pos e).le h.nonneg, fun n i v => by grw [norm_mul_le, norm_scale, h.node_le i, s0, add_zero, one_mul]⟩

end W.Disc
end

section -- W.Disc.Rules
/-! The rules that `derive` applies backwards. Premises are solved in order, and numerical ones become assertions. -/

namespace W.Disc
open MA Matrix Finset MeasureTheory Real

open scoped Matrix.Norms.Frobenius

noncomputable section

variable {D : Dim} {e e' e'' j o : ℕ} {a b c c' c'' q q' q'' s s' s'' U U' U'' : ℝ} {F F' F'' F₁ F₂ : ℝ → Mat D ℝ} {P : Prop}
  {B C : Op} {y : Poly ℕ} {x x' : Vec} {m : Term} {Q Q' : Total}

/-- `n` numbers the pairs `(tag, key)` of one kind: 0 weights, 1 totals. The converter reads `key`. -/
def Index {α : Type} (tag : α) (key : List ℝ) (kind n : ℕ) : Prop := True

/-- The rule applies only if `c` involves no matrix. -/
def Numeric (c : ℝ) : Prop := True

/-- To be proved without the value of the sum of squares. -/
def Early (P : Prop) : Prop := P

/-- A member of the sum of squares. -/
def Square (_ : All s U P q) : Prop := P

/-- To be proved by the kernel. -/
def Decided (b : Bool) : Prop := b = true

/-- Marks a witness whose mass is to be measured, or a sum that is one term. -/
def whole {α : Type} (x : α) : α := x

def pairing (F F' : ℝ → Mat D ℝ) : ℝ := ∫ u, trace ((F u)ᵀ * F' (-u))

def Normed (F : ℝ → Mat D ℝ) (U : ℝ) : Prop := ∫ u, trace ((F u)ᵀ * F u) ≤ U

theorem Normed.le (h : Normed F U) (le : U ≤ U') : ∫ u, trace ((F u)ᵀ * F u) ≤ U' := le_trans h le

/-- Here and below, the flag says whether to evaluate a quartic term, for a sharper bound. -/
def Flat (_ : Bool) (F F' : ℝ → Mat D ℝ) (d z a y b : ℝ) : Prop := let n := √(∫ u, fro (F' u) (F' u))
  n ≤ d ∧ (0 ≤ z - a * n ∧ ∀ A, ∫ u, fro (F u) (F u * A) ≤ √(fro A A) * (z - a * n) ^ 2) ∧ ∀ u A, |fro A (F u * A)| ≤ (y - b * n) * fro A A

def Shared (q U q' U' : ℝ) : Prop := 0 < U ∧ 0 < U' ∧ 0 ≤ q' ∧ q / U + q' / U' ≤ 1

/-- The maximum of `√((√q' + s') / w) + a * √(q + s)`, with the Lagrange multipliers `b` and `c`. -/
theorem Shared.le {w n y : ℝ} (h : Shared q U q' U') (w0 : 0 < w) (b0 : 0 < b) (c0 : 0 < c) (hn : n ^ 2 - q ≤ s)
    (le : (a ^ 2 * U + c ^ 2 * U') / (4 * b) + b * (1 + s / U) + 1 / (4 * c * w) + c * |s'| ≤ y) : 0 ≤ y - a * n ∧ √q' + |s'| ≤ w * (y - a * n) ^ 2 := by
  obtain ⟨U0, V0, q0, h⟩ := h
  --> U0 : 0 < U;  V0 : 0 < U';  q0 : 0 ≤ q';  h : q / U + q' / U' ≤ 1
  have am (t x y : ℝ) (h : 0 < t) : x * y ≤ x ^ 2 / (4 * t) + t * y ^ 2 :=
    sub_nonneg.1 ((show 0 ≤ (x - 2 * t * y) ^ 2 / (4 * t) by positivity).trans_eq (by field))
  have i := (am _ a n (div_pos b0 U0)).trans_eq (c := a ^ 2 * U / (4 * b) + b / U * n ^ 2) (by field)
  --> i : a * n ≤ a ^ 2 * U / (4 * b) + b / U * n ^ 2
  have j := (am _ c √q' (div_pos b0 V0)).trans_eq (c := c ^ 2 * U' / (4 * b) + b / U' * q') (by rw [sq_sqrt q0]; /-> ⊢ c ^ 2 / (4 * (b / U')) + b / U' * q' = c ^ 2 * U' / (4 * b) + b / U' * q' -/ field)
  --> j : c * √q' ≤ c ^ 2 * U' / (4 * b) + b / U' * q'
  replace le : 1 / (4 * c * w) + c * (√q' + |s'|) ≤ y - a * n := by linear_combination le + i + j + b * h + b / U * hn
  refine ⟨le_trans (by positivity) le, ?_⟩
  --> ⊢ √q' + |s'| ≤ w * (y - a * n) ^ 2
  grw [← le]
  --> ⊢ √q' + |s'| ≤ w * (1 / (4 * c * w) + c * (√q' + |s'|)) ^ 2
  exact sub_nonneg.1 ((show 0 ≤ w * (1 / (4 * c * w) - c * (√q' + |s'|)) ^ 2 by positivity).trans_eq (by field))

theorem Close.side (h : Close s U q q') : a * (q - q') ≤ |a| * s ∧ |q'| ≤ U := ⟨le_of_abs_le (norm_mul_le_of_le (α := ℝ) le_rfl h.1), h.2⟩

namespace Ctx

variable (X : Ctx D)

abbrev t : Tab D ℝ := table X.I D

def fn (a : Fin 3) : ℝ → Mat D ℝ := X.t.fn X.p a

def Claim (Q : Total) (o : ℕ) : Prop := |X.t.total Q| ≤ 2 ^ X.bits → X.t.total Q = X.Q o

def Claims : List Total → ℕ → Prop
  | [], _ => True
  | Q :: l, o => X.Claim Q o ∧ Claims l (o + 1)

theorem claims : ∀ l n, (∀ o, ∀ h : o < l.length, |(X.I.tab D ℝ).total l[o]| ≤ 2 ^ X.bits → (X.I.tab D ℝ).total l[o] = X.Q (o + n)) → X.Claims l n
  | [], _, _ => trivial
  | _ :: l, n, h => ⟨by simpa [table_eq, Claim] using h 0, claims l _ fun o ho => Nat.succ_add_eq_add_succ o n ▸ h (o + 1) (Nat.succ_lt_succ ho)⟩

abbrev weight (j e : ℕ) : ℝ := X.t.w j * 2 ^ e / 2 ^ X.n 0

def Measured (_ : Ctx D) (_ : Base s U q q') (U' : ℝ) : Prop := q ≤ U'

def Leaf (a s U q : ℝ) (m : Term) (e : ℕ) : Prop := a * (q - X.t.term m / 2 ^ e) ≤ |a| * s ∧ |X.t.term m / 2 ^ e| ≤ U

structure Cross (s U q : ℝ) (B C : ℕ → Fin 3 → ℕ → Mat D ℝ) (e : ℕ) : Prop where
  near : |q - X.t.form (X.t.ideal X.p) B C / 2 ^ e| ≤ s
  bound : |X.t.form (fun n => X.t.line (X.t.row 2 n)) B C / 2 ^ e| ≤ U
  low : ∀ n, Groups (B n) 2

def Part (a s U q : ℝ) (Q : Total) (e : ℕ) : Prop := a * q - X.t.total Q / 2 ^ e ≤ s ∧ |X.t.total Q / 2 ^ e| ≤ U

def Size (e : ℕ) (c : ℝ) (F : ℝ → Mat D ℝ) (B : Op) (U : ℝ) : Prop := X.t.IsOp X.p e c F B ∧ Tab.wint X.p (1 / 8) X.p.l F ≤ U

/-- The shape of a vector with exact nodes. Its `δ` only allows for the rounding of γ. -/
def fine : Shape := { X.p.vec with δ := D.nN / 2 ^ X.eγ }

/-- `U` bounds the square of the finite vector, and `b` its mean norm. -/
def Gauged (e : ℕ) (c U b : ℝ) (F : ℝ → Mat D ℝ) (x : Vec) : Prop := X.t.IsVec X.p e c F x ∧ X.t.term (.dot 0 x x) / 2 ^ (e + e + X.eγ) ≤ U ∧
  ∃ g, Rep cx X.p.toGrid D.nN (1 / 2) X.fine e c F g ∧ Drift D.nN (X.t.γv 0) g (X.t.vec x) (2 ^ e * (X.p.k 7 * c)) (2 ^ (e + X.eγ) * b)

def Four (_ : Bool) (_ _ : ℝ → Mat D ℝ) (x x' : Vec) (e e' : ℕ) (U U' : ℝ) : Prop :=
  Shared (X.t.term (.dot 0 x' x') / 2 ^ (e' + e' + X.eγ)) U' (X.t.term (.vecSq x) / 2 ^ ((e + e + X.eγ) * 2)) U

def Slack (F : ℝ → Mat D ℝ) (x : Vec) (e : ℕ) (s : ℝ) : Prop :=
  ∀ A, ∫ u, fro (F u) (F u * A) ≤ ‖A‖ * (√(X.t.term (.vecSq x) / 2 ^ ((e + e + X.eγ) * 2)) + s)

theorem shift (h : |q - q' / 2 ^ e| ≤ s) (h' : ‖q' - q''‖ ≤ a) (eq : a = s' * 2 ^ e) : |q - q'' / 2 ^ e| ≤ s + s' := by
  grw [abs_sub_le _ (q' / 2 ^ e), h, ← sub_div, abs_div, abs_pow, abs_two, ← norm_eq_abs, h', eq, mul_div_cancel_right₀ _ (two_pow_pos e).ne']

theorem all_nil : All 0 0 True (X.t.total [] / 2 ^ X.n 0) := ⟨_, .exact (zero_div _).ge (zero_div _).le, fun _ => trivial⟩

theorem all_get (h : All s U P (X.t.total Q / 2 ^ e)) (_ : Index () [] 1 o) (ma : X.Claim Q o) (hU : (U + s) * 2 ^ e ≤ 2 ^ X.bits)
    (le : X.Q o / 2 ^ e + s ≤ 1) : P := h.get ma hU le

variable {X}

theorem early (h : Base s U q q') : X.Measured h U := h.le

theorem late (h : Base s U q (X.t.term m / 2 ^ e)) (_ : Index m [e] 0 j) (ha : 0 < X.t.w j * 2 ^ e / 2 ^ X.n 0)
    (g : Square (h.one j (div_mul_cancel₀ _ (two_pow_pos _).ne').symm ha)) : X.Measured h (1 / (X.t.w j * 2 ^ e / 2 ^ X.n 0)) := g

theorem Part.add (h : X.Part a s U q Q e) (h' : X.Part a s' U' q' Q' e) : X.Part a (s + s') (U + U') (q + q') (Q ++ Q') e := by
  rw [Part, mul_add, total_app, add_sub_add_comm]; /-> ⊢ a * q - X.t.total Q / 2 ^ e + (a * q' - X.t.total Q' / 2 ^ e) ≤ s + s' ∧ |X.t.total Q / 2 ^ e + X.t.total Q' / 2 ^ e| ≤ U + U' -/ exact ⟨add_le_add h.1 h'.1, norm_add_le_of_le (E := ℝ) h.2 h'.2⟩

theorem Part.mul (_ : Numeric b) (h : X.Part (a * b) s U q Q e) : X.Part a s U (b * q) Q e := by rwa [Part, ← mul_assoc]

theorem Part.one (h : X.Leaf a s U q m e) (_ : Index e' [e, a] 0 j) (hw : X.t.w j * 2 ^ e = a * 2 ^ e') :
    X.Part a (|a| * s) (|a| * U) q (.one (j, m)) e' := by
  rw [Part, total_one hw, ← mul_sub]; /-> ⊢ a * (q - X.t.term m / 2 ^ e) ≤ |a| * s ∧ |a * (X.t.term m / 2 ^ e)| ≤ |a| * U -/ exact ⟨h.1, norm_mul_le_of_le (α := ℝ) le_rfl h.2⟩

theorem Part.le (_ : Numeric U') (_ : X.Ok) (_ : Index q [] 1 o) (h : X.Part 1 s U q Q (X.n (o + 1))) (ma : X.Claim Q o)
    (hU : U * 2 ^ X.n (o + 1) ≤ 2 ^ X.bits) (le : X.Q o / 2 ^ X.n (o + 1) + s ≤ U') : q ≤ U' := by
  rw [← known h.2 ma hU] at le; /-> le : X.t.total Q / 2 ^ X.n (o + 1) + s ≤ U' -/ linarith only [le, h.1]

theorem Four.crude {b'} (h : X.Gauged e c U b F x) (h' : X.Gauged e' c' U' b' F' x') (γ0 : ∀ n < D.nN, 0 ≤ X.t.γv 0 n) (U0 : 0 < U) (V0 : 0 < U') :
    X.Four false F F' x x' e e' (2 * U ^ 2) (2 * U') :=
  have k := Tab.baseFour h.2.1 γ0
  ⟨by positivity, by positivity, k.1, by grw [k.2, h'.2.1]; /-> ⊢ U' / (2 * U') + U ^ 2 / (2 * U ^ 2) ≤ 1 -/ exact le_of_eq (by field)⟩

theorem both {m' j'} (h : Base 0 U q (X.t.term m / 2 ^ e)) (h' : Base 0 U' q' (X.t.term m' / 2 ^ e')) (a0 : 0 < X.weight j e) (b0 : 0 < X.weight j' e') :
    All 0 (X.weight j e * U + X.weight j' e' * U') (Shared q (1 / X.weight j e) q' (1 / X.weight j' e')) (X.t.total (.one (j, m) ++ .one (j', m')) / 2 ^ X.n 0) := by
  have w (j e) := (div_mul_cancel₀ (X.t.w j * 2 ^ e) (two_pow_pos (X.n 0)).ne').symm
  --> w : ∀ (j e : ℕ), X.t.w j * 2 ^ e = X.t.w j * 2 ^ e / 2 ^ X.n 0 * 2 ^ X.n 0
  rw [total_app, total_one (w j e), total_one (w j' e'), ← eq_of_abs_sub_nonpos h.3, ← eq_of_abs_sub_nonpos h'.3]
  --> ⊢ All 0 … … (X.t.w j * 2 ^ e / 2 ^ X.n 0 * q + X.t.w j' * 2 ^ e' / 2 ^ X.n 0 * q')
  refine ⟨X.weight j e * q + X.weight j' e' * q', .exact (add_nonneg (mul_nonneg a0.le h.1) (mul_nonneg b0.le h'.1)) (by grw [h.2, h'.2]), fun l =>
    ⟨one_div_pos.2 a0, one_div_pos.2 b0, h'.1, l.trans_eq' (by field)⟩⟩

theorem Four.sharp {j'} (h : Early (X.t.IsVec X.p e c F x)) (h' : Early (X.t.IsVec X.p e' c' F' x'))
    (W : X.t.Quad X.p D.nN (1 / 2 + 1 / 2) (X.p.vec.mul X.p.vec) X.eγ 0 s U') (γ0 : ∀ n < D.nN, 0 ≤ X.t.γv 0 n)
    (_ : Index x' [(e' + e' + X.eγ : ℕ)] 0 j') (_ : Index x [((e + e + X.eγ) * 2 : ℕ)] 0 j) (a0 b0)
    (g : Square (both (j := j') (j' := j) (Tab.baseDot (x := x') (W (h'.rel.fro h'.rel)).2 γ0) (Tab.baseFour (x := x) (le_of_abs_le (W (h.rel.fro h.rel)).2) γ0) a0 b0)) :
    X.Four true F F' x x' e e' (1 / X.weight j ((e + e + X.eγ) * 2)) (1 / X.weight j' (e' + e' + X.eγ)) := g

namespace Ok

variable (ok : X.Ok)
include ok

theorem sym : X.t.Symm := ok.symm.symm

omit ok in
theorem top (_ : X.Ok) : X.t.Top (top X.I D X.s) := table_top _ _ _

theorem fn (a : Fin 3) : X.t.IsOp X.p (X.p.ex 0 + a * X.p.eW)
    ((∑ i ∈ range D.d, X.t.size X.p (a, i) * Disc.top X.I D X.s 0 i) / 2 ^ (X.p.ex 0 + a * X.p.eW)) (X.fn a) (atom a) := ok.top.op _ ok.sym a

theorem tpOp (h : X.t.IsOp X.p e c F B) : X.t.IsOp X.p e c (fun u => (F u)ᵀ) (tr id B) := h.tp ok.sym _ ok.sym.unit

theorem tpWit (h : X.t.IsWit X.p e c F y) : X.t.IsWit X.p e c (fun u => (F u)ᵀ) (tr trl y) := h.tp ok.sym _ ok.sym.view

theorem tpVec (h : X.t.IsVec X.p e c F x) : X.t.IsVec X.p e c (fun u => (F u)ᵀ) (tr trc x) := h.tp ok.sym _ ok.sym.core

theorem plain : X.t.IsWit X.p (X.p.ex j) ((∑ k ∈ range D.K, X.p.ms k * Disc.top X.I D X.s j k) / 2 ^ X.p.ex j) (whole (X.t.wfn X.p (G (1 / 2)) j)) (atom (2 * j)) :=
  ok.ok.isWit ok.top j

theorem weigh (h : X.t.IsWit X.p e c F y) (hy : Decided (y = (y.image (·.2)).image ([], ·)))
    (hU : X.Measured (ok.ok.witSq h (of_decide_eq_true hy) ok.fit.1).1 U) : X.t.IsWit X.p e √U (whole F) y :=
  (ok.ok.witSq h (of_decide_eq_true hy) ok.fit.1).2 U hU

theorem weighed (h : X.t.IsWit X.p e c (whole F) y) : X.t.IsVec X.p (e + X.p.eb) (X.p.lift * c) (whole F) (symW y) := ok.ok.vec h

theorem size (h : X.t.IsOp X.p e c F B) (hc : X.Measured (Tab.Ok.coefSq h ok.fit.2).1 U')
    (hU : X.Measured (ok.ok.baseOp h ok.ok.row0 ok.ok.pos.1.le) U) : X.Size e √U' F B U := ⟨(Tab.Ok.coefSq h ok.fit.2).2 U' hc, hU⟩

theorem sharp (h : X.Size e c F B U) : X.t.Sharp X.p e (√(U / X.p.l) + c / X.p.Λ + 1 / 2 ^ e) F B := ok.ok.sharp h.1 h.2

theorem hopOne (hB : X.t.Sharp X.p e c F B) (hC : X.t.Sharp X.p e' c' F' C) (gB : Decided (Tab.low B)) (gC : Decided (Tab.low C)) :
    X.t.Mirror X.p (e + e' + X.p.eμ) (c * c') (O F F' 1) (symA 2 B C) := by
  simp only [Tab.Mirror, ok.sym.symA, Tab.gram_eq]
  --> ⊢ Rep cx X.p.toGrid D.nN (1 / 2) X.p.one (e + e' + X.p.eμ) (c * c') (fun u => O F F' 1 (-u)) fun n => bil (X.t.line (X.t.row 2 n)) (X.t.site B) 1 (X.t.site C)
  exact ok.ok.gram hB hC gB gC ok.ok.pos.2.2.2.2 fun n hn => (ok.ok.row2 n hn).1

theorem gauged (h : X.t.IsVec X.p e c F x) (h' : Early (X.t.IsVec X.p e c' F x)) (W : X.t.Quad X.p D.nN (1 / 2 + 1 / 2) (X.p.vec.mul X.p.vec) X.eγ 0 s U')
    (γ0 : ∀ n < D.nN, 0 ≤ X.t.γv 0 n) (hγ : ∑ n ∈ range D.nN, |X.t.γv 0 n / 2 ^ X.eγ| ≤ 2)
    (hU : X.Measured (Tab.baseDot (x := x) (W (h'.rel.fro h'.rel)).2 γ0) U) (U0 : 0 < U) : X.Gauged e c U (2 * (√U + X.p.k 7 * c)) F x :=
  ⟨h, hU, h.rel.drift ok.ok.shape.2.2.2 (by positivity) γ0 hγ hU U0⟩

omit ok in
theorem dot (h : X.Gauged e c U' b F x) (W : X.t.Quad X.p D.nN (1 / 2 + 1 / 2) (X.fine.mul X.fine) X.eγ 0 s U) (γ0 : ∀ n < D.nN, 0 ≤ X.t.γv 0 n) :
    X.Leaf a (s * (c * c) + X.p.k 7 * (c * b + c * b)) U' (∫ u, trace ((F u)ᵀ * F u)) (.dot 0 x x) (e + e + X.eγ) := by
  obtain ⟨-, le, g, r, d⟩ := h
  --> le : X.t.term (Term.dot 0 x x) / 2 ^ (e + e + X.eγ) ≤ U';  g : ℕ → Mat D ℝ
  --> r : Rep cx X.p.toGrid D.nN (1 / 2) X.fine e c F g
  --> d : Drift D.nN (X.t.γv 0) g (X.t.vec x) (2 ^ e * (X.p.k 7 * c)) (2 ^ (e + X.eγ) * b)
  exact Close.side ⟨shift (W (r.fro r)).1 (d.dot d) (by ring), (abs_of_nonneg (Tab.baseDot le_rfl γ0).1).trans_le le⟩

theorem pair {b'} (h : X.Gauged e c q b F x) (h' : X.Gauged e' c' q' b' F' x') (W : X.t.Quad X.p D.nF (1 / 2 + 1 / 2) (X.fine.mul X.fine.flip) X.eγ 0 s U')
    (W' : X.t.Quad X.p D.nF (1 / 2 + 1 / 2) (X.p.vec.mul X.p.vec.flip) X.eγ 0 s' U) (hγ : ∀ n < D.nF, |X.t.γv 0 n| ≤ |X.t.γv 0 (D.nF - 1 - n)|) :
    X.Leaf a (s * (c * c') + X.p.k 7 * (c * b' + c' * b)) (U * |c * c'|) (pairing F F') (.pair 0 x x') (e' + e + X.eγ) := by
  obtain ⟨h, -, g, r, d⟩ := h
  --> h : X.t.IsVec X.p e c F x;  g : ℕ → Mat D ℝ;  r : Rep cx X.p.toGrid D.nN (1 / 2) X.fine e c F g
  --> d : Drift D.nN (X.t.γv 0) g (X.t.vec x) (2 ^ e * (X.p.k 7 * c)) (2 ^ (e + X.eγ) * b)
  obtain ⟨h', -, g', r', d'⟩ := h'
  --> h' : X.t.IsVec X.p e' c' F' x';  g' : ℕ → Mat D ℝ
  --> r' : Rep cx X.p.toGrid D.nN (1 / 2) X.fine e' c' F' g'
  --> d' : Drift D.nN (X.t.γv 0) g' (X.t.vec x') (2 ^ e' * (X.p.k 7 * c')) (2 ^ (e' + X.eγ) * b')
  obtain ⟨n, le⟩ := ok.ok.nF
  --> n : D.nF = 2 * X.p.H + 1;  le : D.nF ≤ D.nN
  have := (d.mono le fun _ _ => le_rfl).dot ((d'.mono le fun _ _ => le_rfl).flip.mono le_rfl hγ)
  --> this : ‖∑ n ∈ range D.nF, X.t.γv 0 n * (fro (g n)) (g' (D.nF - 1 - n)) - ∑ n ∈ range D.nF, X.t.γv 0 n * (fro (X.t.vec x n)) (X.t.vec x' (D.nF - 1 - n))‖ ≤ 2 ^ e * (X.p.k 7 * c) * (2 ^ (e' + X.eγ) * b') + 2 ^ e' * (X.p.k 7 * c') * (2 ^ (e + X.eγ) * b)
  exact Close.side ⟨shift (W ((r.fewer le).fro ((r'.fewer le).flip n))).1 this (by ring), (W' ((h.rel.fewer le).fro ((h'.rel.fewer le).flip n))).2⟩

theorem pairA (h : X.Gauged e c q b F x) (h' : X.t.Mirror X.p e' c' (O F₁ F₂ 1) x')
    (W : X.t.Quad X.p D.nN (1 / 2 + 1 / 2) (X.fine.mul { X.p.one with δ := 0 }) X.eγ 0 s U')
    (W' : X.t.Quad X.p D.nN (1 / 2 + 1 / 2) (X.p.vec.mul X.p.one) X.eγ 0 s' U) (W'' : X.t.Quad X.p D.nN (1 / 2 + 1 / 2) (X.p.one.mul X.p.one) X.eγ 0 s'' U'')
    (γ0 : ∀ n < D.nN, 0 ≤ X.t.γv 0 n) (hγ : ∑ n ∈ range D.nN, |X.t.γv 0 n / 2 ^ X.eγ| ≤ 2) (U0 : 0 < U'' * |c' * c'|) :
    X.Leaf a (s * (c * c') + (X.p.k 7 * c * (2 * (√(U'' * |c' * c'|) + X.p.k 2 * c')) + X.p.k 2 * c' * b)) (U * |c * c'|) (pairing F (O F₁ F₂ 1))
      (.dot 0 x x') (e' + e + X.eγ) := by
  obtain ⟨h, -, g, r, d⟩ := h
  --> h : X.t.IsVec X.p e c F x;  g : ℕ → Mat D ℝ;  r : Rep cx X.p.toGrid D.nN (1 / 2) X.fine e c F g
  --> d : Drift D.nN (X.t.γv 0) g (X.t.vec x) (2 ^ e * (X.p.k 7 * c)) (2 ^ (e + X.eγ) * b)
  obtain ⟨g', r', d'⟩ := Rep.drift h' ok.ok.pos.2.2.2.2 le_rfl γ0 hγ (le_of_abs_le (W'' (h'.fro h')).2) U0
  --> g' : ℕ → Mat D ℝ
  --> r' : Rep cx X.p.toGrid D.nN (1 / 2) { a := X.p.one.a, α := X.p.one.α, L := X.p.one.L, R := X.p.one.R, δ := 0 } e' c' (fun u => O F₁ F₂ 1 (-u)) g'
  --> d' : Drift D.nN (X.t.γv 0) g' (fun n => X.t.ev x' (X.t.core n)) (2 ^ e' * (X.p.one.δ * c')) (2 ^ (e' + X.eγ) * (2 * (√(U'' * |c' * c'|) + X.p.one.δ * c')))
  exact Close.side ⟨shift (W (r.fro r')).1 (d.dot d') (by simp only [Par.one]; ring), (W' (h.rel.fro h')).2⟩

theorem pairAA (h : X.t.Mirror X.p e c (O F F' 1) x) (h' : X.t.Mirror X.p e' c' F'' x')
    (W : X.t.Quad X.p D.nF (1 / 2 + 1 / 2) (X.p.one.mul X.p.one) X.eγ 0 s U) :
    X.Leaf a (s * (c * c')) (U * |c * c'|) (pairing (O F F' 1) F'') (.pair 0 x x') (e' + e + X.eγ) := by
  rw [pairing, ← integral_neg_eq_self]
  --> ⊢ X.Leaf a (s * (c * c')) (U * |c * c'|) (∫ (x : ℝ), ((O F F' 1 (-x))ᵀ * F'' (- -x)).trace) (Term.pair 0 x x') (e' + e + X.eγ)
  exact (W ((h.fewer ok.ok.nF.2).fro ((h'.fewer ok.ok.nF.2).flip ok.ok.nF.1))).side

theorem above {B} (h : X.Cross s U q B B e) (γ0 : ∀ n < D.nN, 0 ≤ X.t.γv 1 n) (a0 : 0 ≤ a)
    (eq : X.t.term m = X.t.form (fun n => X.t.line (X.t.row 2 n)) B B) : X.Leaf a s U q m e := by
  refine ⟨?_, eq ▸ h.2⟩
  --> ⊢ a * (q - X.t.term m / 2 ^ e) ≤ |a| * s
  grw [eq, ← ok.ok.ideal_le γ0 h.3, abs_of_nonneg a0, le_of_abs_le h.1]

theorem wSq {f} (h : X.Cross s U q (X.t.act f) (X.t.act f) e) (γ0 : ∀ n < D.nN, 0 ≤ X.t.γv 1 n) (a0 : 0 ≤ a) :
    X.Leaf a s U (whole q) (.wSq 1 2 (.one f)) e := ok.above h γ0 a0 (by simp only [Tab.term, Lin.eval_one, Tab.wDot_eq])

theorem far {f g} (h : X.Cross s U q (X.t.act f) (X.t.act f) e) (h' : X.Cross s' U' q' (X.t.act f) (X.t.act g) e')
    (h'' : X.Cross s'' U'' q'' (X.t.act g) (X.t.act g) e'') (he : e = e' ∧ e = e'') (γ0 : ∀ n < D.nN, 0 ≤ X.t.γv 1 n) (a0 : 0 ≤ a) :
    X.Leaf a (4 * (s + s') + s'') (4 * (U + U') + U'') (whole (4 * whole q + 4 * q' + whole q'')) (.wSq 1 2 [(2, f), (1, g)]) e := by
  obtain ⟨rfl, rfl⟩ := he
  --> h' : X.Cross s' U' q' (X.t.act f) (X.t.act g) e;  h'' : X.Cross s'' U'' q'' (X.t.act g) (X.t.act g) e
  have k {x y z a b c : ℝ} (h : ‖x‖ ≤ a) (h' : ‖y‖ ≤ b) (h'' : ‖z‖ ≤ c) := norm_add_le_of_le (norm_mul_le_of_le (norm_ofNat 4).le (norm_add_le_of_le h h')) h''
  --> k : ∀ {x y z a b c : ℝ}, ‖x‖ ≤ a → ‖y‖ ≤ b → ‖z‖ ≤ c → ‖OfNat.ofNat 4 * (x + y) + z‖ ≤ OfNat.ofNat 4 * (a + b) + c
  refine ok.above (B := X.t.act f + X.t.act f + X.t.act g) ⟨(k h.1 h'.1 h''.1).trans_eq' (congrArg abs ?_), (k h.2 h'.2 h''.2).trans_eq' (congrArg abs ?_),
    fun n i hi => by simp only [Pi.add_apply, h.3 n i hi, h''.3 n i hi, add_zero]⟩ γ0 a0 ?_ <;> rw [Tab.form_add]
  · rw [Tab.form_comm (by simp only [Tab.ideal, Tab.exact, mul_comm, implies_true]) (X.t.act f) (X.t.act g)]; unfold whole; ring
  · rw [Tab.form_comm (J := fun _ => X.t.line _) (fun _ _ _ => ok.sym.I ..) (X.t.act f) (X.t.act g)]; ring
  --> ⊢ X.t.term (Term.wSq 1 2 [(2, f), (1, g)]) = 4 * X.t.form (fun n => X.t.line (X.t.row 2 n)) (X.t.act f) (X.t.act f) + 2 * (X.t.form (fun n => X.t.line (X.t.row 2 n)) (X.t.act f) (X.t.act g) + X.t.form (fun n => X.t.line (X.t.row 2 n)) (X.t.act g) (X.t.act f)) + X.t.form (fun n => X.t.line (X.t.row 2 n)) (X.t.act g) (X.t.act g)
  · simp only [Tab.term, Lin.eval_cons, Lin.eval_nil, Tab.wDot_eq]; /-> ⊢ 2 • (2 • … + (1 • … + 0)) + (1 • (2 • … + (1 • … + 0)) + 0) = 4 * X.t.form (fun n => X.t.line (X.t.row 2 n)) (X.t.act f) (X.t.act f) + 2 * (X.t.form (fun n => X.t.line (X.t.row 2 n)) (X.t.act f) (X.t.act g) + X.t.form (fun n => X.t.line (X.t.row 2 n)) (X.t.act g) (X.t.act f)) + X.t.form (fun n => X.t.line (X.t.row 2 n)) (X.t.act g) (X.t.act g) -/ ring

theorem wDot {e₁ e₂ c₁ c₂ b'} (hB : X.t.Sharp X.p e₁ c₁ F₁ B) (hC : X.t.Sharp X.p e₂ c₂ F₂ C) (gB : Decided (Tab.low B)) (gC : Decided (Tab.low C))
    (h : X.Gauged e c q b F x) (h' : X.Gauged e' c' q' b' F' x')
    (W : X.t.Quad X.p D.nN (1 / 2 + 1 / 2 + 1 / 2) (X.fine.mul (.mul { X.p.one with δ := 0 } X.fine)) X.eγ 1 s U')
    (W' : X.t.Quad X.p D.nN (1 / 2 + 1 / 2 + 1 / 2) (X.p.vec.mul (X.p.one.mul X.p.vec)) X.eγ 1 s' U) (hγ : ∀ n < D.nN, |X.t.γv 1 n| ≤ |X.t.γv 0 n|) :
    X.Cross (s * (c * (c₁ * c₂ * c')) + c₁ * c₂ * (X.p.k 7 * (c * b' + c' * b))) (U * |c * (c₁ * c₂ * c')|) (∫ u, trace ((F u)ᵀ * (O F₁ F₂ 1 (-u) * F' u)))
      (X.t.act (B, x)) (X.t.act (C, x')) (e' + (e₁ + e₂ + X.p.eμ) + e + X.eγ) := by
  obtain ⟨h, -, g, r, d⟩ := h
  --> h : X.t.IsVec X.p e c F x;  g : ℕ → Mat D ℝ;  r : Rep cx X.p.toGrid D.nN (1 / 2) X.fine e c F g
  --> d : Drift D.nN (X.t.γv 0) g (X.t.vec x) (2 ^ e * (X.p.k 7 * c)) (2 ^ (e + X.eγ) * b)
  obtain ⟨h', -, g', r', d'⟩ := h'
  --> h' : X.t.IsVec X.p e' c' F' x';  g' : ℕ → Mat D ℝ
  --> r' : Rep cx X.p.toGrid D.nN (1 / 2) X.fine e' c' F' g'
  --> d' : Drift D.nN (X.t.γv 0) g' (X.t.vec x') (2 ^ e' * (X.p.k 7 * c')) (2 ^ (e' + X.eγ) * b')
  have A := ok.ok.gram (J := X.t.ideal X.p) hB hC gB gC le_rfl (by simp [Tab.Mom, Small, Tab.ideal])
  --> A : Rep cx X.p.toGrid D.nN (1 / 2) (have __src := X.p.one; { a := __src.a, α := __src.α, L := __src.L, R := __src.R, δ := 0 }) (e₁ + e₂ + X.p.eμ) (c₁ * c₂) (fun u => O F₁ F₂ 1 (-u)) fun n => bil (X.t.ideal X.p n) ((table X.I D).site B) 1 ((table X.I D).site C)
  refine ⟨?_, ?_, Tab.groups_act gB x⟩ <;> rw [Tab.form_act]
  --> ⊢ |… - (∑ n ∈ range D.nN, X.t.γv 1 n * ((X.t.vec (B, x).2 n)ᵀ * (bil (X.t.ideal X.p n) (X.t.site (B, x).1) 1 (X.t.site (C, x').1) * X.t.vec (C, x').2 n)).trace) / 2 ^ …| ≤ s * (c * (c₁ * c₂ * c')) + c₁ * c₂ * (X.p.k 7 * (c * b' + c' * b))
  · exact shift (W (r.fro (A.prod r'))).1 ((A.mul_le rfl).elim (d.mono le_rfl hγ |>.fro (d'.mono le_rfl hγ))) (by ring)
  --> ⊢ |(∑ n ∈ range D.nN, X.t.γv 1 n * ((X.t.vec (B, x).2 n)ᵀ * (bil (X.t.line (X.t.row 2 n)) (X.t.site (B, x).1) 1 (X.t.site (C, x').1) * X.t.vec (C, x').2 n)).trace) / 2 ^ …| ≤ U * |c * (c₁ * c₂ * c')|
  · exact (W' (h.rel.fro ((ok.ok.gram hB hC gB gC ok.ok.pos.2.2.2.2 fun n hn => (ok.ok.row2 n hn).1).prod h'.rel))).2

theorem gain (h : X.t.IsOp X.p e c F B) (a0 : 0 ≤ a) (k0 : 0 < X.k 108) (_ : Index e' [((e * 2 + X.p.eμ) * 2 : ℕ), a * X.k 108] 0 j)
    (hw : X.t.w j * 2 ^ ((e * 2 + X.p.eμ) * 2) = a * X.k 108 * 2 ^ e') : X.Part a (a * (1 / (4 * X.k 108) + X.p.δ * (c / X.p.Λ) ^ 2))
    (|a * X.k 108| * (c ^ 2 * X.p.x D.nP + X.p.δ * (c / X.p.Λ) ^ 2) ^ 2) (Tab.gain F) (.one (j, .gramSq 1 B)) e' := by
  obtain ⟨le, near⟩ := ok.ok.gain_le h
  --> le : ‖Tab.opGram F‖ ≤ Tab.wint X.p (1 / 4) 0 F
  --> near : ‖Tab.opGram F - (2 ^ (e * 2 + X.p.eμ))⁻¹ • (table X.I D).gram ((table X.I D).row 1 0) ((table X.I D).site B) 1 ((table X.I D).site B)‖ ≤ X.p.δ * (c / X.p.Λ) ^ 2
  have le := le.trans (ok.ok.baseOp h ok.ok.row1 le_rfl).le
  --> le : ‖Tab.opGram F‖ ≤ (1 + 0) * c ^ 2 * X.p.x D.nP
  obtain ⟨l, r⟩ := abs_le.1 ((abs_norm_sub_norm_le ..).trans near)
  --> l : -(X.p.δ * (c / X.p.Λ) ^ 2) ≤ ‖Tab.opGram F‖ - ‖(2 ^ (e * 2 + X.p.eμ))⁻¹ • (table X.I D).gram ((table X.I D).row 1 0) ((table X.I D).site B) 1 ((table X.I D).site B)‖
  --> r : ‖Tab.opGram F‖ - ‖(2 ^ (e * 2 + X.p.eμ))⁻¹ • (table X.I D).gram ((table X.I D).row 1 0) ((table X.I D).site B) 1 ((table X.I D).site B)‖ ≤ X.p.δ * (c / X.p.Λ) ^ 2
  rw [Part, total_one hw, show X.t.term (.gramSq 1 B) / _ = _ from Tab.trace_div _, Tab.gain, fro_self, sqrt_sq (norm_nonneg _)]
  --> ⊢ a * ‖Tab.opGram F‖ - a * X.k 108 * ‖(2 ^ (e * 2 + X.p.eμ))⁻¹ • X.t.gram (X.t.row 1 0) (X.t.site B) 1 (X.t.site B)‖ ^ 2 ≤ a * … ∧ |a * X.k 108 * ‖(2 ^ (e * 2 + X.p.eμ))⁻¹ • X.t.gram (X.t.row 1 0) (X.t.site B) 1 (X.t.site B)‖ ^ 2| ≤ |a * X.k 108| * …
  refine ⟨?_, norm_mul_le_of_le (α := ℝ) le_rfl ((abs_sq _).trans_le (pow_le_pow_left₀ (norm_nonneg _) (by linarith only [l, le]) 2))⟩
  --> ⊢ a * ‖Tab.opGram F‖ - a * X.k 108 * ‖(2 ^ (e * 2 + X.p.eμ))⁻¹ • X.t.gram (X.t.row 1 0) (X.t.site B) 1 (X.t.site B)‖ ^ 2 ≤ a * (1 / (4 * X.k 108) + X.p.δ * (c / X.p.Λ) ^ 2)
  grw [sub_le_iff_le_add.1 r]
  --> ⊢ a * (X.p.δ * (c / X.p.Λ) ^ 2 + ‖(2 ^ (e * 2 + X.p.eμ))⁻¹ • (table X.I D).gram ((table X.I D).row 1 0) ((table X.I D).site B) 1 ((table X.I D).site B)‖) - … ≤ …
  generalize ‖(_ : Mat D ℝ)‖ = y
  --> y : ℝ
  --> ⊢ a * (X.p.δ * (c / X.p.Λ) ^ 2 + y) - a * X.k 108 * y ^ 2 ≤ a * (1 / (4 * X.k 108) + X.p.δ * (c / X.p.Λ) ^ 2)
  exact sub_nonneg.1 ((show 0 ≤ a * (2 * X.k 108 * y - 1) ^ 2 / (4 * X.k 108) by positivity).trans_eq (by field))

theorem opSq_le (h : X.t.IsOp X.p e c F B) (hU : X.Measured (ok.ok.baseOp h ok.ok.row1 le_rfl) U) (le : U ≤ U') :
    ∫ g in Set.Ioi 0, G (1 / 4) (0 + 9 / 5 - g) * trace ((F g)ᵀ * F g) ≤ U' := (ok.ok.wint_eq h).trans_le (le_trans hU le)

omit ok

theorem norm (h : X.Leaf 1 s U (∫ u, trace ((F u)ᵀ * F u)) m e) : Normed F (U + s) :=
  le_add_of_le_add_right (sub_le_iff_le_add'.1 (by simpa only [abs_one, one_mul] using h.1)) (le_of_abs_le h.2)

theorem slack (h : X.Gauged e c U b F x) (W : X.t.Quad X.p D.nN (1 / 2 + 1 / 2) (X.fine.mul X.fine) X.eγ 0 s U') :
    X.Slack F x e (s * (c * c) + X.p.k 7 * (c * b + c * b)) := fun A => by
  --> ⊢ ∫ (u : ℝ), (fro (F u)) (F u * A) ≤ ‖A‖ * (√(X.t.term (Term.vecSq x) / 2 ^ ((e + e + X.eγ) * 2)) + (s * (c * c) + X.p.k 7 * (c * b + c * b)))
  obtain ⟨-, -, g, r, d⟩ := h
  --> g : ℕ → Mat D ℝ;  r : Rep cx X.p.toGrid D.nN (1 / 2) X.fine e c F g
  --> d : Drift D.nN (X.t.γv 0) g (X.t.vec x) (2 ^ e * (X.p.k 7 * c)) (2 ^ (e + X.eγ) * b)
  have := shift (s' := ‖A‖ * X.p.k 7 * (c * b + c * b)) (W (r.fro (r.mulR A))).1 (d.dot (d.mulR A)) (by ring)
  --> this : |(∫ (u : ℝ), (fro (F u)) (F u * A)) - (∑ n ∈ range D.nN, X.t.γv 0 n * (fro (X.t.vec x n)) (X.t.vec x n * A)) / 2 ^ (e + e + X.eγ)| ≤ s * (c * (‖A‖ * c)) + ‖A‖ * X.p.k 7 * (c * b + c * b)
  linear_combination le_of_abs_le this + Tab.four_le (t := X.t) (x := x) (e := e + e + X.eγ) le_rfl A

theorem flat {f d z y} (h : X.t.IsVec X.p e c F x) (h' : X.Leaf 1 s' U'' (∫ u, trace ((F' u)ᵀ * F' u)) (.dot 0 x' x') (e' + e' + X.eγ)) (g : X.Slack F x e s)
    (hU : X.Four f F F' x x' e e' U U') (W : Fine (X.k 104) X.p.y (1 / 2 + 1 / 2) (X.p.vec.mul X.p.vec).a) (d0 : 0 ≤ d) (hd : U' + s' ≤ d ^ 2)
    (k0 : 0 < X.k 109) (k1 : 0 < X.k 110) (k2 : 0 < X.k 111) (k3 : 0 < X.k 112)
    (hz : (a ^ 2 * U' + X.k 110 ^ 2 * U) / (4 * X.k 109) + X.k 109 * (1 + s' / U') + 1 / (4 * X.k 110 * 1) + X.k 110 * |s| ≤ z)
    (hy : (b ^ 2 * U' + X.k 112 ^ 2 * U) / (4 * X.k 111) + X.k 111 * (1 + s' / U') + 1 / (4 * X.k 112 * X.k 104) +
      X.k 112 * |(|s|) + aliasing (X.k 104) X.p.y (1 / 2 + 1 / 2) (X.p.vec.mul X.p.vec).a * ((X.p.vec.mul X.p.vec).α * (c * c))| ≤ y) : Flat f F F' d z a y b := by
  replace h' := h'.1
  --> h' : 1 * ((∫ (u : ℝ), ((F' u)ᵀ * F' u).trace) - X.t.term (Term.dot 0 x' x') / 2 ^ (e' + e' + X.eγ)) ≤ |1| * s'
  rw [abs_one, one_mul, one_mul] at h'
  --> h' : (∫ (u : ℝ), ((F' u)ᵀ * F' u).trace) - X.t.term (Term.dot 0 x' x') / 2 ^ (e' + e' + X.eγ) ≤ s'
  replace h' := (sub_le_sub_right (sq_sqrt (integral_nonneg fun u => (sq_nonneg _).trans (fro_self (F' u)).ge)).le _).trans h'
  --> h' : √(∫ (x : ℝ), (fro (F' x)) (F' x)) ^ 2 - X.t.term (Term.dot 0 x' x') / 2 ^ (e' + e' + X.eγ) ≤ s'
  replace hz := hU.le one_pos k0 k1 h' hz
  --> hz : 0 ≤ z - a * √(∫ (x : ℝ), (fro (F' x)) (F' x)) ∧ √(X.t.term (Term.vecSq x) / 2 ^ ((e + e + X.eγ) * 2)) + |s| ≤ 1 * (z - a * √(∫ (x : ℝ), (fro (F' x)) (F' x))) ^ 2
  obtain ⟨y0, hy⟩ := hU.le W.h0 k2 k3 h' hy
  --> y0 : 0 ≤ y - b * √(∫ (x : ℝ), (fro (F' x)) (F' x))
  --> hy : √(X.t.term (Term.vecSq x) / 2 ^ ((e + e + X.eγ) * 2)) + … ≤ X.k 104 * (y - b * √(∫ (x : ℝ), (fro (F' x)) (F' x))) ^ 2
  refine ⟨le_of_sq_le_sq (by linear_combination h' + hd + (div_le_one hU.1).1 (le_of_add_le_of_nonneg_left hU.2.2.2 (div_nonneg hU.2.2.1 hU.2.1.le))) d0,
    ⟨hz.1, fun A => by grw [g A, fro_self A, sqrt_sq (norm_nonneg A), ← one_mul (_ ^ 2), ← hz.2, ← le_abs_self]⟩, fun u A => ?_⟩
  --> u : ℝ;  A : Mat D ℝ  ⊢ |(fro A) (F u * A)| ≤ (y - b * √(∫ (u : ℝ), (fro (F' u)) (F' u))) * (fro A) A
  generalize y - b * _ = V at *
  --> V : ℝ;  y0 : 0 ≤ V;  hy : … ≤ X.k 104 * V ^ 2  ⊢ |(fro A) (F u * A)| ≤ V * (fro A) A
  have r := h.rel.mulR A
  --> r : Rep cx X.p.toGrid D.nN (1 / 2) X.p.vec e (‖A‖ * c) (fun x => F x * A) fun x_1 => X.t.ev x (X.t.core x_1) * A
  have := (r.fro r).sup W (by positivity) (fun _ => (sq_nonneg _).trans (fro_self _).ge) u
  --> this : X.k 104 * (fro (F u * A)) (F u * A) ≤ (∫ (u : ℝ), (fro (F u * A)) (F u * A)) + aliasing (X.k 104) X.p.y (1 / 2 + 1 / 2) (X.p.vec.mul X.p.vec).a * ((X.p.vec.mul X.p.vec).α * (‖A‖ * c * (‖A‖ * c)))
  have I : ∫ u, fro (F u * A) (F u * A) ≤ _ := le_of_eq_of_le (congrArg _ (funext fun u => by
    --> this : X.k 104 * (fro (F u✝ * A)) (F u✝ * A) ≤ …
    --> ⊢ (fro (F u * A)) (F u * A) = (fro (F u)) (F u * (A * Aᵀ))
    show _ = trace ((F u)ᵀ * (F u * (A * Aᵀ)))
    --> ⊢ (fro (F u * A)) (F u * A) = ((F u)ᵀ * (F u * (A * Aᵀ))).trace
    rw [← mul_assoc (F u), ← mul_assoc, trace_mul_cycle, ← transpose_mul]; rfl)) (g (A * Aᵀ))
  --> I : ∫ (u : ℝ), (fro (F u * A)) (F u * A) ≤ ‖A * Aᵀ‖ * (√(X.t.term (Term.vecSq x) / 2 ^ ((e + e + X.eγ) * 2)) + s)
  grw [le_abs_self s, norm_mul_le, frobenius_norm_transpose] at I
  --> I : … ≤ ‖A‖ * ‖A‖ * (… + |s|)
  rw [fro_self] at this
  --> this : X.k 104 * ‖F u * A‖ ^ 2 ≤ …
  grw [← le_abs_self (_ + _)] at hy
  --> hy : … + (|s| + …) ≤ X.k 104 * V ^ 2
  have : ‖F u * A‖ ≤ V * ‖A‖ := le_of_sq_le_sq (le_of_mul_le_mul_left (by linear_combination this + I + ‖A‖ ^ 2 * hy) W.h0) (by positivity)
  exact (fro_le A _).trans (by grw [this, mul_left_comm, ← sq, ← fro_self])

end Ok

end Ctx

end

end W.Disc
end

section -- W.Disc.Derive
/-! `#derive name : statement := tactic` proves the goals that the tactic leaves, by the rules of W.Disc.Rules. It defines `name.spec`, the
totals to evaluate, `name.Asserts`, the numerical conditions, and `name.Keys`. The theorem `name` has the first two as further hypotheses. -/

namespace W.Disc.Derive
open Lean Meta Elab

open Ctx Tab in
def rules (crude : Bool) : Name → List Name
  | ``Tab.Ok => [``Ok.ok]
  | ``Symm => [``Ok.sym]
  | ``Tab.Top => [``Ok.top]
  | ``Tab.Con => [``Top.con, ``Tab.Con.mul, ``Con.tp, ``Con.sub]
  | ``Is => [``Ok.fn, ``Ok.plain, ``Ok.weigh, ``Ok.weighed, ``Is.onePlus, ``Is.mulL, ``Is.mulR, ``Is.add, ``Is.sub, ``Is.nsmul, ``Ok.isWit, ``Ok.hop,
    ``Ok.tpOp, ``Ok.tpWit, ``Ok.tpVec]
  | ``Sharp => [``Ctx.Ok.sharp]
  | ``Mirror => [``Ok.hopOne]
  | ``Quad => [``quad]
  | ``Size => [``Ok.size]
  | ``Gauged => [``Ok.gauged]
  | ``Measured => [if crude then ``early else ``late]
  | ``Leaf => [``Ok.pairAA, ``Ok.pairA, ``Ctx.Ok.pair, ``Ok.far, ``Ok.wSq, ``Ctx.Ok.dot]
  | ``Cross => [``Ctx.Ok.wDot]
  | ``Ctx.Part => [``Part.add, ``Part.mul, ``Ok.gain, ``Part.one]
  | ``Normed => [``Ok.norm]
  | ``Four => [``Four.crude, ``Four.sharp]
  | ``Slack => [``Ok.slack]
  | ``Flat => [``Ok.flat]
  | ``LE.le => [``Normed.le, ``Ok.opSq_le, ``Ctx.Part.le]
  | _ => []

def numeric (e : Expr) : Bool := (e.find? fun e => e.constName ∈ [``Tab.letter, ``Tab.wfn, ``Ctx.fn]).isNone

def typeOf (g : Expr) : MetaM Expr := do instantiateMVars (← inferType g)

/-- The state has the postponed goals, with a key to recognise repeats. -/
partial def solve (crude : Bool) (g : Expr) : StateRefT (Array (Expr × Expr)) MetaM Unit := do
  if (← g.mvarId!.isAssigned) || !(← isProof g) then return
  let t ← whnfR (← typeOf g)
  let head := t.getAppFn.constName
  if head == ``Early then return ← solve true (.mvar (← g.mvarId!.replaceTargetDefEq t.appArg!))
  if head == ``Numeric then return ← g.mvarId!.assign (mkConst ``trivial)
  if head == ``Decided then return ← g.mvarId!.assign reflBoolTrue
  if head == ``Ctx.Ok then return ← g.mvarId!.assumption
  let rs := if head == ``LE.le && numeric t then [] else rules crude head
  let env ← getEnv
  for r in if rs.isEmpty && isStructure env head then [(getStructureCtor env head).name] else rs do
    let s ← getMCtx
    let (xs, _, c) ← forallMetaTelescope (← getConstInfo r).type
    if ← withReducible (isDefEq c t) <&&> xs.allM fun x => return !(← inferType x).isAppOf ``Numeric || numeric (← typeOf x) then
      g.mvarId!.assign (mkAppN (mkConst r) xs)
      return ← xs.forM (solve crude)
    setMCtx s
  unless rs.isEmpty do throwError "no rule for {t}"
  let key := if head == ``Index || head == ``Square then t.appFn! else t
  if let some (_, h) := (← get).find? (·.1 == key) then return ← discard (isDefEq t (← typeOf h)) *> g.mvarId!.assign h
  if head == ``Index then discard <| isDefEq t.appArg! <| mkNatLit <| (← get).countP fun x => x.1.isAppOf head && x.1.appArg! == key.appArg!
  modify (·.push (key, g))

def project (gs : Array Expr) (h : Expr) : MetaM Expr :=
  gs.foldlM (fun h g => g.mvarId!.assign (.proj ``And 0 h) *> pure (.proj ``And 1 h)) h

def define (name : Name) (xs : Array Expr) (e : Expr) : MetaM Expr := do
  let value := ShareCommon.shareCommon' (← mkLambdaFVars xs e)
  addDecl <| .defnDecl { name, levelParams := [], type := ← typeOf value, value, hints := .abbrev, safety := .safe }
  return mkAppN (mkConst name) xs

def run (name : Name) (xs : Array Expr) (goal : Expr) (gs : List MVarId) : StateRefT (Array (Expr × Expr)) MetaM Unit := do
  gs.forM fun g => solve false (.mvar g)
  let later (f : Name → Bool) : StateRefT (Array (Expr × Expr)) MetaM _ := return ((← get).filter (f ·.1.getAppFn.constName)).map (·.2)
  let squares ← later (· == ``Square)
  let all ← squares.foldrM (fun g h => do mkAppM ``All.app #[(← typeOf g).appArg!, h]) (← mkAppM ``Ctx.all_nil #[xs[1]!])
  let (ys, _, _) ← forallMetaTelescope (← getConstInfo ``Ctx.all_get).type
  discard <| isDefEq ys[ys.size - 5]! all
  ys.forM (solve false)
  discard <| project squares (mkAppN (mkConst ``Ctx.all_get) ys)
  let conj (n : Name) (gs : Array Expr) := do define (name ++ n) (xs.take 2) (mkAndN (← gs.toList.mapM (typeOf ·)))
  let (keys, claims, conds) := (← later (· == ``Index), ← later (· == ``Ctx.Claim), ← later (· ∉ [``Square, ``Index, ``Ctx.Claim]))
  discard <| conj `Keys keys
  keys.forM (·.mvarId!.assign (mkConst ``trivial))
  let spec ← define (name ++ `spec) #[] (← mkListLit (mkConst ``MA.Total) (← claims.toList.mapM fun g => return (← typeOf g).getArg! 2))
  compileDecls #[name ++ `spec]
  withLocalDeclD `ma (← mkAppM ``Ctx.Claims #[xs[1]!, spec, mkNatLit 0]) fun ma => do withLocalDeclD `h (← conj `Asserts conds) fun h => do
    discard <| project claims ma
    conds.back!.mvarId!.assign (← project conds.pop h)
    let value ← mkLambdaFVars (xs ++ #[ma, h]) (ShareCommon.shareCommon' (← instantiateMVars goal))
    addDecl <| .thmDecl { name, levelParams := [], type := ← mkForallFVars (xs ++ #[ma, h]) (← typeOf goal), value }

elab "#derive " name:ident " : " t:term " := " tac:tacticSeq : command => Command.liftTermElabM do
  forallTelescope (← Term.elabTermAndSynthesize t none) fun xs t => do
    let goal ← mkFreshExprMVar t
    (run ((← getCurrNamespace) ++ name.getId) xs goal (← Tactic.run goal.mvarId! (Tactic.evalTactic tac))).run' #[]

/-- Field `i` of the structure is `X.k (9 + i)` or `X.n (9 + i)`. -/
elab "consts% " X:ident c:ident : term => do
  let mk := mkConst ((← realizeGlobalConstNoOverload c) ++ `mk)
  let (xs, _, _) ← forallMetaTelescope (← inferType mk)
  mkAppN mk <$> xs.mapIdxM fun i x => do
    mkAppM (if (← inferType x).isConstOf ``Nat then ``Ctx.n else ``Ctx.k) #[← Term.elabTerm X none, mkNatLit (9 + i)]

end W.Disc.Derive
end

section -- W.Disc.Code
/-! `#encode name` turns `name.Asserts` into a table of instructions, which g++ compiles far faster than formulas. It defines the table
`name.code` and the operations `name.nat`, `name.real`, `name.test`, and proves `name.of_runs : Runs .. → name.Asserts`. -/

namespace W.Disc.Derive

abbrev Ops (α : Type) := ℕ → ℕ → ℕ → ℝ → ℝ → α

def exec {α : Type} (f : Ops α) (N : ℕ → ℕ) (R : ℕ → ℝ) (i w : ℕ) : α :=
  f (w % 256) (N (i - 1 - w / 256 % 4096)) (N (i - 1 - w / 1048576)) (R (i - 1 - w / 256 % 4096)) (R (i - 1 - w / 1048576))

structure Runs (code : ℕ → ℕ) (f : Ops ℕ) (g : Ops ℝ) (P : Ops Prop) (len : ℕ) (N : ℕ → ℕ) (R : ℕ → ℝ) : Prop where
  nat : ∀ i, N i = if i = 0 then 0 else exec f N (fun _ => 0) i (code i)
  real : ∀ i, R i = if i = 0 then 0 else exec g N R i (code i)
  test : ∀ i < len, exec P N R i (code i)

theorem Runs.step {code f g P len N R} (h : Runs code f g P len N R) (i w k a b m n : ℕ) (x y : ℝ) (hw : code i = w)
    (hi : (Nat.ble 1 i && Nat.ble i.succ len && (w.mod 256).beq k && ((i.sub 1).sub ((w.div 256).mod 4096)).beq a &&
      ((i.sub 1).sub (w.div 1048576)).beq b) = true) (hm : N a = m) (hn : N b = n) (hx : R a = x) (hy : R b = y) :
    (N i = f k m n 0 0 ∧ R i = g k m n x y) ∧ P k m n x y := by
  simp only [Bool.and_eq_true, Nat.ble_eq, Nat.beq_eq, and_assoc] at hi
  --> hi : 1 ≤ i ∧ i.succ ≤ len ∧ w.mod 256 = k ∧ (i.sub 1).sub ((w.div 256).mod 4096) = a ∧ (i.sub 1).sub (w.div 1048576) = b
  obtain ⟨i0, il, rfl, rfl, rfl⟩ := hi
  --> i0 : 1 ≤ i;  il : i.succ ≤ len;  hm : N ((i.sub 1).sub ((w.div 256).mod 4096)) = m
  --> hx : R ((i.sub 1).sub ((w.div 256).mod 4096)) = x;  hn : N ((i.sub 1).sub (w.div 1048576)) = n
  --> hy : R ((i.sub 1).sub (w.div 1048576)) = y
  --> ⊢ (N i = f (w.mod 256) m n 0 0 ∧ R i = g (w.mod 256) m n x y) ∧ P (w.mod 256) m n x y
  subst_vars
  exact ⟨⟨(h.1 i).trans (if_neg (by omega)), (h.2 i).trans (if_neg (by omega))⟩, h.3 i il⟩

def half (w k : ℕ) : ℕ := w / 4294967296 ^ (k % 2) % 4294967296

open Lean Meta Elab

def sorts : Array Expr := #[mkConst ``Nat, mkConst ``Real, .sort 0]

structure Code where
  index : ExprMap ℕ := {}
  /-- The sort and the body of each operation. -/
  ops : Array (ℕ × Expr) := #[(3, default)]
  /-- The value, the operation and the operands. -/
  nodes : Array (Expr × ℕ × Array ℕ) := #[default]

/-- Unfolds our definitions, except the tables. -/
partial def plain (e : Expr) : MetaM Expr := do
  let f := e.getAppFn.constName
  unless f.getRoot ∈ [`W, ``Prod] && f ∉ [`W.Disc.G, `W.Disc.top, `W.Disc.Tab.coefs] do return e
  match ← unfoldDefinition e with
  | .proj _ i s => if let some x ← project? s i then plain x else pure e
  | x => if x.getAppFn.isProj then pure e else plain x

partial def visit (e : Expr) : StateRefT Code MetaM ℕ := do
  let e ← plain e
  if let some i := (← get).index[e]? then return i
  let mut (xs, args) := (e.getAppArgs, #[])
  unless [``OfNat.ofNat, ``OfScientific.ofScientific, ``Fin.val].any e.isAppOf do for j in [:xs.size] do
    let s := sorts.idxOf (← inferType xs[j]!)
    if s < 2 && args.size < 2 then (xs, args) := (xs.set! j (.bvar (3 - 2 * s - args.size)), args.push (← visit xs[j]!))
  let op := (sorts.idxOf (← inferType e), mkAppN e.getAppFn xs)
  modifyGet fun ⟨index, ops, nodes⟩ =>
    let k := ops.idxOf op
    (nodes.size, ⟨index.insert e nodes.size, if k < ops.size then ops else ops.push op, nodes.push (e, k, args)⟩)

partial def select (t i : Expr) (f : ℕ → Expr) (lo hi : ℕ) (step := 1) : Expr :=
  let m := (lo + hi) / 2 / step * step
  if m == lo then f lo else
  let (a, b) := (select t i f lo m step, select t i f m hi step)
  if a == b then a else mkApp5 (mkConst ``ite [1]) t (mkApp4 (mkConst ``LT.lt [0]) sorts[0]! (mkConst ``instLTNat) i (mkNatLit m))
    (mkApp2 (mkConst ``Nat.decLt) i (mkNatLit m)) a b

/-- Makes each branch of a tree a closed function of the variables, of types `ts`. Then the kernel only visits the branches that it takes. -/
partial def nest (ts : Array Expr) (e : Expr) : Expr :=
  let call (a) := (List.range ts.size).foldr (fun i f => f.app (.bvar i)) (nest ts a)
  ts.foldr (mkLambda `x .default) (if e.isAppOf ``ite then mkApp2 e.appFn!.appFn! (call e.appFn!.appArg!) (call e.appArg!) else e)

def conjuncts : Expr → List Expr
  | .app (.app (.const ``And _) a) b => a :: conjuncts b
  | e => [e]

def build (name : Name) (xs : Array Expr) (goal : Expr) : MetaM Unit := do
  let (conds, ⟨_, old, nodes⟩) ← ((conjuncts goal).mapM visit).run {}
  let ops := old.qsort (·.1 < ·.1)
  let nodes := nodes.map fun (e, k, args) => (e, ops.idxOf old[k]!, args)
  let word (i : ℕ) := nodes[i]?.elim 0 fun (_, k, args) => k + 256 * args.foldr (fun a w => i - 1 - a + 4096 * w) 0
  let tree := select sorts[0]! (.bvar 0) (fun i => mkNatLit (word i + 2 ^ 32 * word (i + 1))) 0 (nodes.size + nodes.size % 2) 2
  let lam (s : ℕ) (b : Expr) := mkLambda `x .default sorts[s]! b
  let mut ps := #[← define (name ++ `code) #[] (lam 0 (mkApp2 (mkConst ``half) tree (.bvar 0)))]
  let mut qs := #[lam 0 (mkApp2 (mkConst ``half) ((nest #[sorts[0]!] tree).app (.bvar 0)) (.bvar 0))]
  for s in [:3], z in [mkNatLit 0, ← mkNumeral sorts[1]! 0, mkNatEq (mkNatLit 0) (mkNatLit 0)] do
    let tree := select sorts[s]! (.bvar 4) (fun k => if ops[k]!.1 == s then ops[k]!.2 else z) 0 ops.size
    ps := ps.push (← define (name ++ [`nat, `real, `test][s]!) xs ([0, 0, 0, 1, 1].foldr lam tree))
    qs := qs.push (nest (#[0, 0, 0, 1, 1].map (sorts[·]!)) tree)
  let runs' := mkAppN (mkConst ``Runs) (qs.push (mkNatLit nodes.size))
  let runs := mkAppN (mkConst ``Runs) (ps.push (mkNatLit nodes.size))
  forallTelescope (← inferType runs) fun T _ => withLocalDeclD `h (mkAppN runs T) fun h => do
    let mut proofs := #[h]
    for i in [1:nodes.size] do
      let (e, k, args) := nodes[i]!
      let args := args.rightpad 2 (i - 1)
      let entry (s a : ℕ) := T[s]!.app (mkNatLit a)
      let refl := mkApp2 (mkConst ``Eq.refl [1])
      let (vs, hs) := Array.unzip <| (Array.range 4).map fun j =>
        let (s, a) := (j / 2, args[j % 2]!)
        if ops[nodes[a]!.2.1]!.1 == s then (nodes[a]!.1, proofs[a]!) else (entry s a, refl sorts[s]! (entry s a))
      let p := mkAppN (mkConst ``Runs.step) (runs'.getAppArgs ++ T ++ #[mkExpectedPropHint h (mkAppN runs' T)]
        ++ (#[i, word i, k] ++ args).map mkNatLit ++ vs ++ #[refl sorts[0]! (mkNatLit (word i)), reflBoolTrue] ++ hs)
      let s := ops[k]!.1
      proofs := proofs.push <| if s == 2 then mkExpectedPropHint (.proj ``And 1 p) e
        else mkExpectedPropHint (.proj ``And s (.proj ``And 0 p)) (mkApp3 (mkConst ``Eq [1]) sorts[s]! (entry s i) e)
    let pairs := conds.toArray.map fun i => (nodes[i]!.1, proofs[i]!)
    let (_, p) := pairs.pop.foldr (fun (a, p) (b, q) => (mkAnd a b, mkApp4 (mkConst ``And.intro) a b p q)) pairs.back!
    let type ← mkForallFVars (xs ++ T.push h) (mkAppN (mkConst (name ++ `Asserts)) xs)
    addDecl <| .thmDecl { name := name ++ `of_runs, levelParams := [], type, value := ShareCommon.shareCommon' (← mkLambdaFVars (xs ++ T.push h) p) }

elab "#encode " name:ident : command => Command.liftTermElabM do
  let name ← realizeGlobalConstNoOverload name
  lambdaTelescope (← getConstInfo (name ++ `Asserts)).value! fun xs e => build name xs e

end W.Disc.Derive
end

section -- W.Disc.List
/-! The state that the tables stand for, and the hypotheses of W.Spec for it. -/

namespace W.Disc
open Spec Matrix

noncomputable section

variable {D : Dim} (X : Ctx D)

def Ctx.state : State D.χ :=
  let L := X.t.letter X.p
  let y := X.t.wfn X.p Spec.theta
  { E := X.p.E, S := L 6, W := L 4, Z := L 5 - (L 5)ᵀ, M := X.fn 0, M' := X.fn 1, Mh := X.fn 2, ρ := whole (y 1),
    Λ := 1 + L 7, L := L 8, L' := L 9, ν := whole fun u => y 2 u - y 1 u * L 4 * L 6,
    π := whole fun u => y 3 u + 2 • (y 2 u * (L 4)ᵀ * L 6) + y 1 u * (L 5 - (L 5)ᵀ - L 4 * L 6 * (L 4)ᵀ)ᵀ * L 6 }

def Ctx.consts : Consts := consts% X Consts

variable {X}

theorem theta_eq : Spec.theta = G (1 / 2) := funext fun _ => congrArg Real.exp (by ring)

theorem Ctx.Ok.valid (h : X.Ok) : X.state.Valid := by
  have ok := h.ok
  --> ok : (table X.I D).Ok X.p
  have site (a) : Site (X.fn a) := ⟨ok.continuous_fn a, (Filter.eventually_gt_atTop _).mono fun _ => Tab.fn_far _⟩
  have y (j) : Tame Spec.theta (X.t.wfn X.p Spec.theta j) := theta_eq ▸ (ok.vec (ok.isWit h.top j)).rel.tame
  have env {F : Fn D.χ} (h : Tame Spec.theta F) : Env F := (h.env (by unfold Spec.theta; fun_prop) fun _ => Real.exp_nonneg _).elim .mk
  exact ⟨h.sym.letter (by decide), (transpose_sub ..).trans (neg_sub ..).symm, funext (h.sym.fn _), ok.fn_zero, ok.d1, ok.d2, site 0, site 1, site 2,
    env (y 1), env ((y 2).map (y 1) (fun a => a.1 - a.2 * _ * _) (by fun_prop)),
    env (((y 3).map (y 2) (fun a => a.1 + 2 • (a.2 * _ * _)) (by fun_prop)).map (y 1) (fun a => a.1 + a.2 * _ * _) (by fun_prop)), funext (h.sym.wfn _)⟩

theorem wg_eq (g : ℝ) : wg g = G (1 / 4) (0 + 9 / 5 - g) := congrArg Real.exp (by ring)

namespace Push

variable (s : State D.χ) (A : Mat D ℝ) (B C x y : Fn D.χ)

theorem O_eq : Spec.O B C y = O B C y := by unfold O; rw [← theta_eq]; /-> ⊢ Spec.O B C y = fun u => of fun i j => theta u * ∫ (g : ℝ) in Set.Ioi 0, theta (u + 9 / 5 - g) * ((B g)ᵀ * y (u + 9 / 5 - g) * C g) i j -/ rfl

theorem gain_eq : gain B = Tab.gain B := by simp only [Tab.gain, Tab.opGram, ← wg_eq]; /-> ⊢ gain B = √((fro (of fun i j => ∫ (g : ℝ) in Set.Ioi 0, wg g * ((B g)ᵀ * B g) i j)) (of fun i j => ∫ (g : ℝ) in Set.Ioi 0, wg g * ((B g)ᵀ * B g) i j)) -/ rfl

theorem pair_eq : pair x y = pairing x y := rfl

theorem wSq_eq : wSq B x = whole (wDot B x B x) := rfl

theorem far_eq : wSq2 B x C y = whole (4 * wSq B x + 4 * wDot B x C y + wSq C y) := rfl

theorem flat_eq (z : Bool) (a b c d e : ℝ) : Spec.Flat x y a b c d e = Flat z x y a b c d e := propext ⟨fun h => ⟨h.1, h.2, h.3⟩, fun h => ⟨h.1, h.2.1, h.2.2⟩⟩

theorem inp_add : s.inp (x + y) = s.inp x + s.inp y := funext fun _ => by simp [State.inp, mul_add, add_mul]

theorem inp_two : s.inp (2 • x) = 2 • s.inp x := by simp only [two_nsmul, inp_add]

theorem lm_add : lm A (x + y) = lm A x + lm A y := funext fun _ => mul_add ..

theorem lm_two : lm A (2 • x) = 2 • lm A x := by simp only [two_nsmul, lm_add]

theorem inverse (h : X.Ok) : X.state.Lᵀ * X.state.L' = 1 := by simp only [Ctx.state, h.L]

variable {s B C y}

theorem inp_tp (h : s.Valid) : s.inp (Spec.tp x) = Spec.tp (s.inp x) := funext fun _ => by simp [State.inp, Spec.tp, h.S, mul_assoc]

theorem push (A' : Mat D ℝ) (hB : Continuous B) (hC : Site C) (hy : Continuous y) (u : ℝ) :
    Aᵀ * Spec.O B C y u * A' = Spec.O (rm B A) (rm C A') y u := by
  obtain ⟨a, ha⟩ := Filter.eventually_atTop.1 hC.far
  --> a : ℝ;  ha : ∀ (b : ℝ), a ≤ b → C b = 0
  rw [O_eq, O_eq]
  --> ⊢ Aᵀ * O B C y u * A' = O (rm B A) (rm C A') y u
  exact O_push hB hC.cont hy (abs_nonneg a) (fun g hg => ha g (le_of_abs_le hg.le)) A A' u

theorem inp_O (h : s.Valid) (hB : Continuous B) (hC : Site C) (hy : Continuous y) : s.inp (Spec.O B C y) = Spec.O (rm B s.S) (rm C s.S) y :=
  funext fun u => by rw [← push _ _ hB hC hy, h.S]; /-> ⊢ s.inp (Spec.O B C y) u = s.S * Spec.O B C y u * s.S -/ rfl

theorem lm_O (h : s.Valid) (hB : Continuous B) (hC : Site C) (hy : Continuous y) : lm s.S (Spec.O B C y) = Spec.O (rm B s.S) C y :=
  funext fun u => by simpa +unfoldPartialApp only [h.S, mul_one, rm, lm] using push s.S 1 hB hC hy u

theorem regular (h : s.Valid) : (Site s.M ∧ Site s.N ∧ Site (Spec.tp s.N) ∧ Site s.R) ∧
    Continuous s.M ∧ Continuous s.N ∧ Continuous s.ρ ∧ Continuous s.ν ∧ Continuous s.π := by
  cases s
  --> E✝ : ℝ;  S✝ W✝ Z✝ Λ✝ L✝ L'✝ : Spec.Mat D.χ;  M✝ M'✝ Mh✝ ρ✝ ν✝ π✝ : Fn D.χ
  --> h : { E := E✝, S := S✝, W := W✝, Z := Z✝, Λ := Λ✝, L := L✝, L' := L'✝, M := M✝, M' := M'✝, Mh := Mh✝, ρ := ρ✝, ν := ν✝, π := π✝ }.Valid
  --> ⊢ (long)
  unfold Fn at *
  --> M✝ M'✝ Mh✝ ρ✝ ν✝ π✝ : ℝ → Spec.Mat D.χ  ⊢ (long)
  obtain ⟨⟨a, a'⟩, ⟨b, b'⟩, c, c'⟩ := And.intro h.M (And.intro h.M' h.Mh)
  --> a : Continuous { E := E✝, S := S✝, W := W✝, Z := Z✝, Λ := Λ✝, L := L✝, L' := L'✝, M := M✝, M' := M'✝, Mh := Mh✝, ρ := ρ✝, ν := ν✝, π := π✝ }.M
  --> a' : ∀ᶠ (g : ℝ) in Filter.atTop, { E := E✝, S := S✝, W := W✝, Z := Z✝, Λ := Λ✝, L := L✝, L' := L'✝, M := M✝, M' := M'✝, Mh := Mh✝, ρ := ρ✝, ν := ν✝, π := π✝ }.M g = 0
  --> b : Continuous { E := E✝, S := S✝, W := W✝, Z := Z✝, Λ := Λ✝, L := L✝, L' := L'✝, M := M✝, M' := M'✝, Mh := Mh✝, ρ := ρ✝, ν := ν✝, π := π✝ }.M'
  --> b' : ∀ᶠ (g : ℝ) in Filter.atTop, { E := E✝, S := S✝, W := W✝, Z := Z✝, Λ := Λ✝, L := L✝, L' := L'✝, M := M✝, M' := M'✝, Mh := Mh✝, ρ := ρ✝, ν := ν✝, π := π✝ }.M' g = 0
  --> c : Continuous { E := E✝, S := S✝, W := W✝, Z := Z✝, Λ := Λ✝, L := L✝, L' := L'✝, M := M✝, M' := M'✝, Mh := Mh✝, ρ := ρ✝, ν := ν✝, π := π✝ }.Mh
  --> c' : ∀ᶠ (g : ℝ) in Filter.atTop, { E := E✝, S := S✝, W := W✝, Z := Z✝, Λ := Λ✝, L := L✝, L' := L'✝, M := M✝, M' := M'✝, Mh := Mh✝, ρ := ρ✝, ν := ν✝, π := π✝ }.Mh g = 0
  --> ⊢ (long)
  dsimp only at a b c a' b' c'
  --> a : Continuous M✝;  a' : ∀ᶠ (g : ℝ) in Filter.atTop, M✝ g = 0;  b : Continuous M'✝
  --> b' : ∀ᶠ (g : ℝ) in Filter.atTop, M'✝ g = 0;  c : Continuous Mh✝
  --> c' : ∀ᶠ (g : ℝ) in Filter.atTop, Mh✝ g = 0  ⊢ (long)
  refine ⟨⟨h.M, ?_, ?_, ?_⟩, a, by unfold State.N; dsimp only; fun_prop, h.ρ.1, h.ν.1, h.π.1⟩ <;>
    exact ⟨by simp +unfoldPartialApp only [State.N, State.R, Spec.tp]; fun_prop, (a'.and (b'.and c')).mono fun g e => by simp [State.N, State.R, Spec.tp, e]⟩

end Push

set_option hygiene false in
local macro "expand" z:term:max : tactic => `(tactic| open State Push in
  constructorm* _ ∧ _, Bounds _ _, Consts.OK _ _ _ _
  all_goals try simp only [inverse ok]
  all_goals simp -failIfUnchanged only [State.total, common, far, near, far_eq, mean, off, μ, o, State.X, State.J, Dπ, Dν, ΛD, State.D, K, K', Push.inp_add, inp_two, Push.lm_add, lm_two,
    Push.inp_tp _ ok.valid, Push.inp_O ok.valid, Push.lm_O ok.valid, regular ok.valid, continuous_one]
  all_goals try simp +unfoldPartialApp only [R, N, Y, sqn, wSq_eq, wDot, dot, opSq, gain_eq, pair_eq, O_eq, Ctx.state, Ctx.consts, lm, rm,
    theta_eq, wg_eq, Pi.add_def, Pi.sub_def, Pi.smul_def, Spec.tp, Spec.fro, flat_eq _ _ $z])

#derive upper : ∀ {D : Dim} {X : Ctx D} (ok : X.Ok), letI k := X.consts
    X.state.Bounds k ∧ k.OK D.χ (X.k 101) (X.k 103) ∧ X.state.common k (X.k 102) (X.k 101) ≤ 0 ∧ k.t = 0 := expand false

#derive lower : ∀ {D : Dim} {X : Ctx D} (ok : X.Ok), letI k := X.consts
    X.state.Bounds k ∧ k.OK D.χ (X.k 101) (X.k 103) ∧ X.state.total k (X.k 102) (X.k 101) ≤ 0 ∧
    1 + 40000 * k.ε ≤ 3.9999 * k.t ∧ X.k 103 + 2 * k.Ca * k.δ ≤ 1 / 10 ^ 12 ∧ X.p.E + 2 * k.Ca * k.δ ≤ 0.40645 := expand true

#encode upper
#encode lower
end

end W.Disc
end

section -- W.MA.Plan
/-! A plan (num/gen/plan.py), what its stages stand for, and the test that it computes a given list. -/

namespace W.MA

/-- Evaluates the argument first, so that the kernel's cache can recognise a repeated call. -/
def memo {β : Type} (f : ℕ → β) (n : ℕ) : β := n.rec (f 0) fun m _ => f (m + 1)

@[simp] theorem memo_eq {β : Type} (f : ℕ → β) (n : ℕ) : memo f n = f n := by cases n <;> rfl

/-- Appends a value to a number. The kernel compares numbers far faster than structures. -/
class Key (α : Type) where
  key : α → ℕ → ℕ
  inj (a b m n) : key a m = key b n ↔ a = b ∧ m = n

namespace Key
variable {α β : Type} [Key α] [Key β]

instance : Key ℕ := ⟨fun a n => ((n.mul 2).add 1).shiftLeft a, fun a b m n => by
  --> ⊢ ((m.mul 2).add 1).shiftLeft a = ((n.mul 2).add 1).shiftLeft b ↔ a = b ∧ m = n
  change (m * 2 + 1) <<< a = (n * 2 + 1) <<< b ↔ _
  --> ⊢ (m * 2 + 1) <<< a = (n * 2 + 1) <<< b ↔ a = b ∧ m = n
  induction a generalizing b with
  --> ⊢ (m * 2 + 1) <<< 0 = (n * 2 + 1) <<< b ↔ 0 = b ∧ m = n
  | zero => cases b <;> simp only [Nat.shiftLeft_succ, Nat.shiftLeft_zero, true_and] <;> omega
  --> ih : ∀ (b : ℕ), (m * 2 + 1) <<< a = (n * 2 + 1) <<< b ↔ a = b ∧ m = n
  --> ⊢ (m * 2 + 1) <<< (a + 1) = (n * 2 + 1) <<< b ↔ a + 1 = b ∧ m = n
  | succ a ih => cases b <;> simp [Nat.shiftLeft_succ, ih]; /-> ⊢ ¬2 * (m * 2 + 1) <<< a = n * 2 + 1 -/ omega⟩

instance : Key (Fin 3) := ⟨fun a => key a.1, by simp [inj, Fin.ext_iff]⟩

instance : Key (α × β) := ⟨fun p n => p.rec fun a b => key a (key b n), by simp [inj, and_assoc]⟩

instance : Key (List α) := ⟨fun l n => l.rec (n.mul 2) fun a _ r => ((key a r).mul 2).add 1, fun a b m n => by
  --> ⊢ List.rec (m.mul 2) (fun a x r => ((key a r).mul 2).add 1) a = List.rec (n.mul 2) (fun a x r => ((key a r).mul 2).add 1) b ↔ a = b ∧ m = n
  induction a generalizing b <;> cases b <;> simp_all [inj, and_assoc] <;> omega⟩

instance : Key Core where
  key c n := match c with | .wit y => key 0 (key y n) | .T a b l y r => key 1 (key (a, b, l, y, r) n) | .A z a b w => key 2 (key (z, a, b, w) n)
  inj a b := by cases a <;> cases b <;> simp [inj, and_assoc]

end Key

namespace Lin
variable {α : Type} {M : Type*} [AddCommGroup M] {l l' : Lin α}

def pick (p : ℕ → Bool) (l : Lin ℕ) : Lin ℕ := l.rec [] fun a _ r => a.rec fun _ k => (p k).rec r (a :: r)

/-- Whether the combination is zero, given enough fuel. The terms unlike the first are split by a hash. -/
def null (n : ℕ) : Lin ℕ → Bool := n.rec (fun _ => false) fun n f l => l.rec true fun a _ _ =>
  letI rest := pick (fun k => (a.2.beq k).rec true false) l
  letI half (b) := f (pick (fun k => ((k.mod ((n.mul 2).add 1)).mod 2).beq b) rest)
  ((pick a.2.beq l).rec 0 fun b _ s => b.1.add s : ℤ).natAbs.beq 0 && half 0 && half 1

abbrev Same [Key α] (l l' : Lin α) : Prop := null 1000 ((l ++ scale (-1) l').image (Key.key · 0)) = true

theorem eval_pick (p : ℕ → Bool) (l : Lin ℕ) (f : ℕ → M) : eval (pick p l) f = eval l fun k => if p k then f k else 0 := by
  induction l with
  --> ⊢ (pick p []).eval f = eval [] fun k => if p k = true then f k else 0
  | nil => rfl
  --> a : ℤ × ℕ;  l : List (ℤ × ℕ);  ih : (pick p l).eval f = eval l fun k => if p k = true then f k else 0
  --> ⊢ (pick p (a :: l)).eval f = eval (a :: l) fun k => if p k = true then f k else 0
  | cons a l ih => obtain ⟨c, k⟩ := a; /-> c : ℤ;  k : ℕ  ⊢ (pick p ((c, k) :: l)).eval f = eval ((c, k) :: l) fun k => if p k = true then f k else 0 -/ cases h : p k <;> simp_all [pick]

theorem eval_null {n : ℕ} {l : Lin ℕ} (h : null n l = true) (f : ℕ → M) : eval l f = 0 := by
  induction n generalizing l with
  --> h : null 0 l = true
  | zero => cases h
  | succ n ih =>
    --> ih : ∀ {l : Lin ℕ}, null n l = true → l.eval f = 0;  h : null (n + 1) l = true
    obtain _ | ⟨a, l⟩ := l
    --> h : null (n + 1) [] = true  ⊢ eval [] f = 0
    · rfl
    --> a : ℤ × ℕ;  l : List (ℤ × ℕ);  h : null (n + 1) (a :: l) = true  ⊢ eval (a :: l) f = 0
    obtain ⟨⟨h, h0⟩, h1⟩ := (Bool.and_eq_true_iff.1 h).imp_left Bool.and_eq_true_iff.1
    --> h : (List.rec 0 (fun b x s => b.1.add s) (pick a.2.beq (a :: l))).natAbs.beq 0 = true
    have e := congr($(Int.natAbs_eq_zero.1 (Nat.eq_of_beq_eq_true h)) • f a.2 + $(ih h0) + $(ih h1))
    --> e : List.rec 0 (fun b x s => b.1.add s) (pick a.2.beq (a :: l)) • f a.2 + (pick (fun k => ((k.mod ((n.mul 2).add 1)).mod 2).beq 0) (pick (fun k => Bool.rec true false (a.2.beq k)) (a :: l))).eval f + (pick (fun k => ((k.mod ((n.mul 2).add 1)).mod 2).beq 1) (pick (fun k => Bool.rec true false (a.2.beq k)) (a :: l))).eval f = 0 • f a.2 + 0 + 0
    simp only [eval_pick, zero_smul, add_zero] at e
    --> e : ((… + eval (a :: l) fun k => if Bool.rec true false (a.2.beq k) = true then if … = true then f k else 0 else 0) + eval (a :: l) fun k => if Bool.rec true false (a.2.beq k) = true then if … = true then f k else 0 else 0) = 0
    refine .trans ?_ e
    --> ⊢ eval (a :: l) f = (List.rec 0 (fun b x s => b.1.add s) (pick a.2.beq (a :: l)) • f a.2 + eval (a :: l) fun k => if Bool.rec true false (a.2.beq k) = true then if ((k.mod ((n.mul 2).add 1)).mod 2).beq 0 = true then f k else 0 else 0) + eval (a :: l) fun k => if Bool.rec true false (a.2.beq k) = true then if ((k.mod ((n.mul 2).add 1)).mod 2).beq 1 = true then f k else 0 else 0
    induction a :: l with
    --> ⊢ eval [] f = (List.rec 0 (fun b x s => b.1.add s) (pick a.2.beq []) • f a.2 + eval [] …) + eval [] …
    | nil => simp [pick]
    | cons b l ih =>
      --> h✝ : null (n + 1) (a :: l✝) = true
      --> h : (List.rec 0 (fun b x s => b.1.add s) (pick a.2.beq (a :: l✝))).natAbs.beq 0 = true
      --> e : ((List.rec 0 (fun b x s => b.1.add s) (pick a.2.beq (a :: l✝)) • f a.2 + eval (a :: l✝) …) + eval (a :: l✝) …) = 0
      --> b : ℤ × ℕ
      --> ih : eval l f = (List.rec 0 (fun b x s => b.1.add s) (pick a.2.beq l) • f a.2 + eval l fun k => if Bool.rec true false (a.2.beq k) = true then if ((k.mod ((n.mul 2).add 1)).mod 2).beq 0 = true then f k else 0 else 0) + eval l fun k => if Bool.rec true false (a.2.beq k) = true then if ((k.mod ((n.mul 2).add 1)).mod 2).beq 1 = true then f k else 0 else 0
      --> ⊢ eval (b :: l) f = (List.rec 0 (fun b x s => b.1.add s) (pick a.2.beq (b :: l)) • f a.2 + eval (b :: l) …) + eval (b :: l) …
      obtain ⟨c, k⟩ := b
      --> c : ℤ;  k : ℕ
      --> ⊢ eval ((c, k) :: l) f = (List.rec 0 (fun b x s => b.1.add s) (pick a.2.beq ((c, k) :: l)) • f a.2 + eval ((c, k) :: l) …) + eval ((c, k) :: l) …
      have hk : (k.mod (n * 2 + 1)).mod 2 = 0 ∨ (k.mod (n * 2 + 1)).mod 2 = 1 := Nat.mod_two_eq_zero_or_one _
      cases e : a.2.beq k
      --> e : a.2.beq k = false
      · rcases hk with hk | hk <;> simp [ih, pick, hk, e] <;> module
      --> e : a.2.beq k = true
      · cases Nat.eq_of_beq_eq_true e
        --> hk : (a.2.mod (n * 2 + 1)).mod 2 = 0 ∨ (a.2.mod (n * 2 + 1)).mod 2 = 1;  e : a.2.beq a.2 = true
        --> ⊢ eval ((c, a.2) :: l) f = (List.rec 0 (fun b x s => b.1.add s) (pick a.2.beq ((c, a.2) :: l)) • f a.2 + eval ((c, a.2) :: l) …) + eval ((c, a.2) :: l) …
        simp [ih, pick]
        module

theorem Same.eval [Key α] (h : Same l l') (f : α → M) : eval l f = eval l' f := by
  have i : (Key.key (α := α) · 0).Injective := fun _ _ h => ((Key.inj ..).1 h).1
  simpa [add_neg_eq_zero, i.extend_apply] using eval_null h (Function.extend (Key.key · 0) f 0)

def sum (n : ℕ) (f : ℕ → Lin α) : Lin α := (List.range n).flatMap f

@[simp] theorem eval_sum (n : ℕ) (f : ℕ → Lin α) (g : α → M) : eval (sum n f) g = ∑ i ∈ .range n, eval (f i) g := by
  induction n <;> simp_all [sum, List.range_succ, Finset.sum_range_succ]

@[simp] theorem eval_ite (c : Prop) [Decidable c] (f : α → M) : eval (if c then l else l') f = if c then eval l f else eval l' f := apply_ite (eval · f) ..

def mul (A : Lin (Word × Unit)) (l : Lin (Word × α)) : Lin (Word × α) := A.bind fun w => l.image fun u => (w.1 ++ u.1, u.2)

end Lin

def int (c : ℕ) : ℤ := c - 128

def dia (e : ℕ) : Word := if e = 0 then [] else [12 + 2 * e]

def trl (e : ℕ) : ℕ := if e = 12 ∨ e = 14 then e else if e % 2 = 0 then e + 1 else e - 1

def trw (w : Word) : Word := w.reverse.map trl

def gramOf (z : ℕ) (B : Op) : Vec := B.bind fun g => B.image fun f => (trw f.2.2, .A z f.2.1 g.2.1 (trw f.1 ++ g.1), g.2.2)

/-- The only vector whose `vecSq` can be computed is `defect [] [12]`. -/
def defect (l r : Word) : Vec := [(1, l ++ [12], .T 0 0 [] 2 [], r), (-1, l, .wit 2, [])]

def part (B : Op) (c : Fin 3) : Lin (Word × Word) := B.bind fun b => if c = b.2.1 then .one (b.1, b.2.2) else []

structure Fam (α : Type) where
  n : ℕ
  pos : 0 < n
  get : ℕ → Lin (Word × α)

def Fam.flip (F : Fam Unit) : Fam Unit :=
  ⟨2 * F.n, mul_pos two_pos F.pos, fun s => if s % 2 = 0 then F.get (s / 2) else (F.get (s / 2)).image fun u => (trw u.1, ())⟩

structure Plan where
  n : ℕ → ℕ
  row : ℕ → ℕ → ℕ
  pos : ∀ st, 0 < n st

set_option synthInstance.maxSize 1000 in
deriving instance DecidableEq for Term

namespace Plan
variable (P : Plan) {α : Type}

def co : ℕ → Lin (Word × Unit) := memo fun c =>
  .sum 5 fun t => let w := P.row 0 c / 4096 ^ t; if w = 0 then [] else [(int (w % 256), dia (w / 256 % 4) ++ dia (w / 1024 % 4), ())]

def comb (st : ℕ) (F : Fam α) : ℕ → Lin (Word × α) := memo fun o =>
  .sum 5 fun k => let b := (F.n * P.n 0) ^ k; if P.row st o < b then [] else (P.co (P.row st o / b / F.n % P.n 0)).mul (F.get (P.row st o / b % F.n))

def level (count : ℕ) (A : ℕ → Lin (Word × Unit)) (st : ℕ) (F : Fam α) : Fam α :=
  ⟨F.n + P.n (st + 1), add_pos F.pos (P.pos _), fun s => if s < F.n then F.get s else
    let w := P.row (st + 1) (s - F.n); (A (w % count)).mul (P.comb st F (w / count % P.n st))⟩

def square (st : ℕ) (F : Fam Unit) : Fam Unit := (P.level (P.n st) (P.comb st F) (st + 1) F).flip

def next : ℕ → Fam α → Fam α := P.level (P.n 7) (P.comb 7 (P.square 4 (P.square 1 (.flip ⟨3, three_pos, fun s => .one ([8 + 2 * s], ())⟩))))

def x := P.comb 12 (P.next 10 (P.next 8 ⟨1, one_pos, fun _ => .one ([], ())⟩))

def y (p : ℕ) : Lin (Word × ℕ × Word) := let w := P.row 22 p; (P.x (w / 6 % P.n 12)).image fun u => ([], min (2 * (w % 6)) (w % 6 + 2), u.1)

def yx := P.comb 23 ⟨_, P.pos 22, P.y⟩

def ket := P.comb 15 (P.next 13 ⟨_, P.pos 12, fun s => (P.x s).image ([], ·.1)⟩)

def g (p : ℕ) : Lin (Word × ℕ × Word × Word) := let w := P.row 16 p; (P.ket (w / 6 % P.n 15)).image fun u => ([], min (2 * (w % 6)) (w % 6 + 2), u)

def grp := P.comb 19 (P.next 17 ⟨_, P.pos 16, P.g⟩)

def run (o : ℕ) := Lin.sum (P.row 21 o / 65536) fun p => let w := P.row 20 (P.row 21 o % 256 + p)
  .scale (int (w / 9)) ((P.grp (P.row 21 o / 256 % 256 + p)).image (Fin.ofNat 3 (w / 3), Fin.ofNat 3 w, ·))

def out (o : ℕ) : Vec :=
  if o < P.n 21 + P.n 22 then
    if o < P.n 21 then (P.run o).image fun (a, b, l, y, r, w) => ([], .T a b l y r, w)
    else (P.y (o - P.n 21)).image fun m => (m.1, .wit m.2.1, m.2.2)
  else
    let w := P.row 25 (o - (P.n 21 + P.n 22))
    (P.ket (P.row 24 (w / 9 % P.n 24) % P.n 15)).image fun m => ([], .A (w / 9 / P.n 24) (.ofNat 3 (w / 3)) (.ofNat 3 w) m.1, m.2)

def vec := P.comb 32 (P.next 30 (P.next 28 (P.next 26 ⟨_, add_pos (add_pos (P.pos 21) (P.pos 22)) (P.pos 25), P.out⟩)))

def slot (s : ℕ) := (P.co (P.row 33 s % P.n 0)).mul ((P.vec (P.row 33 s / P.n 0)).image ([], ·))

def u (b : ℕ) := Lin.sum 3 fun c => (P.ket (P.row 36 1 + c)).image (([] : Word), Fin.ofNat 3 b, Fin.ofNat 3 c, ·)

def us := P.comb 39 (P.next 37 ⟨3, three_pos, P.u⟩)

/-- `Tab.back` gives the meaning of these monomials. -/
def back (s : ℕ) : Vec :=
  if s < P.n 39 then (P.us s).image fun (w, b, c, l, r) => ([], .A (P.row 36 0) b c (w ++ l), r)
  else if 1 < P.n 43 then .one ([], if s < P.n 39 + 1 then .T 0 0 [] 2 [] else .wit 2, []) else []

def gx := P.comb 42 (P.next 40 ⟨P.n 39 + 2, Nat.succ_pos _, P.back⟩)

def gives (c v' z' e s : ℕ) : Term → Bool
  | .dot v x y => c = 0 ∧ v' = v ∧ (P.vec e).Same x ∧ (P.vec s).Same y
  | .pair v x y => c = 1 ∧ v' = v ∧ (P.vec e).Same x ∧ (P.vec s).Same y
  | .witSq y => c = 2 ∧ (P.yx e).Same (y.image ([], ·))
  | .wSq v z F => c = 3 ∧ v' = v ∧ z' = z ∧ (s ≤ 3 ∧ e + s ≤ P.n 33) ∧ ∀ b : Fin 3, Lin.Same (if b < s then P.slot (e + b) else [])
    (F.bind fun f => (part f.1 b).bind fun u => f.2.image fun m => (u.1, u.2 ++ m.1, m.2))
  | .opSq z B => c = 4 ∧ z' = z ∧ (s ≤ 3 ∧ s ≤ P.n 33 ∧ e < P.n 35) ∧ ∀ b : Fin 3, Lin.Same (if b < s then P.ket (P.n 15 + (3 * e + b)) else []) (part B b)
  | .coefSq B => c = 5 ∧ (s ≤ 3 ∧ s ≤ P.n 33 ∧ e < P.n 35) ∧ ∀ b : Fin 3, Lin.Same (if b < s then P.ket (P.n 15 + (3 * e + b)) else []) (part B b)
  | .gramSq z B => c = 6 ∧ (P.gx 0).Same (gramOf z B)
  | .vecSq x => c = 7 ∧ (P.gx 1).Same (defect [] []) ∧ x.Same (defect [] [12]) ∧
    (P.vec (P.row 43 0)).Same (defect [12] [12]) ∧ (P.vec (P.row 43 1)).Same (defect [] [12])

abbrev Gives (T : ℕ → Term) : Prop :=
  (∀ o < P.n 21, P.row 21 o % 256 + P.row 21 o / 65536 ≤ P.n 20 ∧ P.row 21 o / 256 % 256 + P.row 21 o / 65536 ≤ P.n 19) ∧
    ∀ j < P.n 34, letI w := P.row 34 j; P.gives (w % 8) (w / 8 % 16) (w / 128 % 16) (w / 2048 % 256) (w / 524288) (T j)

def Computes (spec : List Total) : Prop :=
  letI all := Lin.sum 2 fun o => (spec.getD o []).image (o, ·)
  letI T (j) := (all.getD j (0, 0, 0, .witSq [])).2.2.2
  spec.length ≤ 2 ∧ P.Gives T ∧ all = .sum (P.n 34) fun j => [(int (P.row 35 j / 2 % 256), P.row 35 j % 2, P.row 35 j / 512, T j)]

set_option synthInstance.maxSize 1000 in
instance (spec : List Total) : Decidable (P.Computes spec) := by unfold Computes; infer_instance

end Plan

end W.MA
end

section -- W.MA.Gemm
/-! The packed tables and Winograd dot products of num/gen/macros.py. The generated code equals these definitions by unfolding. -/

namespace W.MA
open Finset

abbrev N3 := ℕ → ℕ → ℕ → ℕ
abbrev N4 := ℕ → ℕ → ℕ → ℕ → ℕ

theorem sum_range_congr {M : Type*} [AddCommMonoid M] {n : ℕ} {f g : ℕ → M} (h : ∀ i, i < n → f i = g i) :
    (range n).sum f = (range n).sum g := sum_congr rfl fun i hi => h i (mem_range.1 hi)

theorem sum_below {M : Type*} [AddCommMonoid M] {n m : ℕ} (f : ℕ → M) (h : n ≤ m) :
    ∑ i ∈ range m, (if i < n then f i else 0) = ∑ i ∈ range n, f i := by
  rw [← sum_filter]; congr 1; ext; simp; /-> ⊢ a✝ < n → a✝ < m -/ omega

theorem digit {j b : ℕ} (h : j < b) (i : ℕ) : (i * b + j) / b = i ∧ (i * b + j) % b = j := (Nat.div_mod_unique (by omega)).2 ⟨by ring, h⟩

theorem digit_lt {i j a b : ℕ} (hi : i < a) (hj : j < b) : i * b + j < a * b := by nlinarith

def wsub (x y : ℕ) : ℕ := if x < y then 18446744073709551615 - (y - x - 1) else x - y

def cap (i n : ℕ) : ℕ := i % if n < 65536 then 65536 else 4294967296 * (n / 4294967296 + 1)

theorem cap_eq {i n : ℕ} (h : i < n) : cap i n = i := Nat.mod_eq_of_lt (by split <;> omega)

def fit (n u : ℕ) : ℕ := (n - 1) / (2 * ((n - 1) / (2 * u) + 1)) + 1

def twin (q n s : ℕ) (f : ℕ → ℕ) (l : ℕ) : ℕ :=
  letI g (e) := (if l < (n + 1 - e) / 2 then f (l * 2 + e) % q else 0) % 4294967296
  g s + g (1 - s) * 4294967296

structure Lay where
  (a b c m n t u : ℕ)

namespace Lay
variable (L : Lay) (z : ℕ)

def U : ℕ := fit L.n L.u
def w : ℕ := (L.n - 1) / (2 * L.U) + 1
def nb : ℕ := (L.b - 1) / L.t + 1
def T : ℕ := L.c * L.t
def step : ℕ := L.T * L.U
def pos (g r p : ℕ) : ℕ := ((g + z) * L.m + p) * (L.w * L.step) + r * L.U
def start (i j k p : ℕ) : ℕ := L.pos z (i * L.nb + j / L.t) (k * L.t + j % L.t) p
def num (i j k : ℕ) : ℕ := (i * L.nb + j / L.t) * L.T + (k * L.t + j % L.t)
def rows : ℕ := L.a * L.nb * L.T
def place (x p : ℕ) : ℕ := L.pos 1 (x / L.T) (x % L.T) p

def flat (i j k x g r : ℕ) : ℕ := Nat.rec
  (cap i L.a * (L.nb * g) + cap k L.c * (L.t * r) + (cap j L.b / L.t * (g - L.t * r) + cap j L.b * r + x))
  (fun _ _ => x + ((i * L.nb + j / L.t) * g + (k * L.t + j % L.t) * r)) (L.t * r - g)

def start' (i j k p : ℕ) : ℕ := L.flat i j k (z * L.m * L.w * L.step + p * (L.w * L.step)) (L.m * L.w * L.step) L.U

def word (s q : ℕ) (f : ℕ → N4) (x : ℕ) : ℕ :=
  let h := x / L.step; let g := h / L.w / L.m; let r := x % L.step / L.U; let i := (g - z) / L.nb; let j := (g - z) % L.nb * L.t + r % L.t
  if z ≤ g ∧ i < L.a ∧ j < L.b then twin q L.n s (f i j (r / L.t) (h / L.w % L.m)) (h % L.w * L.U + x % L.step % L.U) else 0

def get (A : ℕ → ℕ) (i j k p l : ℕ) : ℕ :=
  letI w := A (L.start' z i j k p + l / 2 / L.U * L.step + l / 2 % L.U)
  if l % 2 = 0 then w % 4294967296 else w / 4294967296

end Lay

/-- Adds up at most `7 m + 7` blocks, for `m = 0` or `6`. A block is given the address of its last word, as a function of start and step. -/
abbrev loop (m U N : ℕ) (f : (ℕ → ℕ → ℕ) → ℕ) : ℕ :=
  letI run (r) := ∑ l ∈ range (min (N - r % 8 * 7) 7 % 8),
    f fun a d => a + ((7 * m + 6) * d + (U - 1)) - (m * 7 * d - r % 8 * (7 * d)) - (6 * d - l % 8 * d)
  Nat.rec (run 0) (fun _ _ => ∑ r ∈ range (min ((N + 6) / 7) 7 % 8), run r) m

def kernel (add : ℕ → ℕ → ℕ) (h d : ℕ) (A : ℕ → ℕ) (L : Lay) (B : ℕ → ℕ) (a b N : ℕ) : ℕ :=
  let m := if 7 < L.m * L.w then 6 else 0
  let F (a b N) := loop m L.U N fun x =>
    letI s := Nat.rec 0 (fun u s => letI w := A (wsub (x a d) (L.U - 1 - u)) + B (wsub (x b L.step) (L.U - 1 - u)); add s (w / 4294967296 * (w % 4294967296))) L.U
    wsub s (s / 1099511627776 * (h % 1099511627776))
  Nat.rec (F a b N) (fun k s => letI n := (k + 1) * (7 * m + 7); s + if N ≤ n then 0 else F (a + n * d) (b + n * L.step) (N - n)) ((L.m * L.w - 1) / (7 * m + 7))

def windows (mod : ℕ → ℕ) (count : ℕ) (win : ℕ → ℕ) (c : ℕ) (F : N4) (L M : Lay) (i j k i' j' k' : ℕ) : ℕ :=
  let first := count * L.rows
  let C (x) := let z := x - first; let u := win (x / L.rows); let v := win (z / M.rows)
    let q := mod (if x < first then x % L.rows / L.T / L.nb else z % M.rows / M.T / M.nb)
    q - (if x < first then F q (L.place (x % L.rows) (u % 256)) 0 (u / 65536 * M.w) else F q 0 (M.place (z % M.rows) (v / 256 % 256)) (v / 65536 * M.w)) % q
  let c := cap c count
  F (mod i) (L.start' 1 i j k (win c % 256)) (M.start' 1 i' j' k' (win c / 256 % 256)) (win c / 65536 * M.w) +
    C (L.flat i j k (c * L.rows) L.T 1) + C (M.flat i' j' k' (first + c * M.rows) M.T 1)

def wholes (mod : ℕ → ℕ) (F : N4) (L : Lay) := windows mod 1 (fun _ => L.m * 65536) 0 F L

def window (q count : ℕ) (win : ℕ → ℕ) (c : ℕ) (F : N3) := windows (fun _ => q) count win c fun _ => F

def whole (q : ℕ) (F : N3) := wholes (fun _ => q) fun _ => F

def ragged (owner : ℕ → ℕ) (n K q : ℕ) (f : N4) (x : ℕ) : ℕ :=
  let h := owner (x / fit n 14); let r := h / 256 - 1; let i := r / n / K
  if h / 256 = 0 then 0 else twin q n 0 (f (min (2 * i) (i + 2)) (r / n % K) (r % n)) (h % 256 * fit n 14 + x % fit n 14)

def rag (row : ℕ → ℕ) (n K views q : ℕ) (F : N3) (M : Lay) (e k a i' j' k' : ℕ) : ℕ :=
  let first := views * K * n + 1; let x := cap e views * (K * n) + cap k K * n + (cap a n + 1); let o := row x % 256
  let C (x) := q - (if x < first then F (row x / 256 * M.U) 0 (row x % 256) else F 0 (M.place ((x - first) % M.rows) 0) ((x - first) / M.rows)) % q
  if o = 0 then 0 else F (row x / 256 * M.U) (M.start' 1 i' j' k' 0) o + C x + C (M.flat i' j' k' (first + o * M.rows) M.T 1)

variable {q n s z i j k p x u : ℕ} {f g : ℕ → ℕ}

theorem fit_pos : 0 < fit n u := Nat.succ_pos _

theorem half_lt : x < (n + 1 - s) / 2 ↔ x * 2 + s < n := by omega

theorem ragged_congr {owner K} {f g : N4} (hn : 0 < n) (hK : 0 < K) (h : ∀ v k a b, k < K → a < n → b < n → f v k a b = g v k a b) :
    ragged owner n K q f = ragged owner n K q g := by ext; /-> ⊢ ragged owner n K q f x✝ = ragged owner n K q g x✝ -/ simp +contextual only [ragged, twin, half_lt, h, Nat.mod_lt, hn, hK]

def Halves (w : ℕ) : Prop := w % 4294967296 < 2 ^ 29 ∧ w / 4294967296 < 2 ^ 29

def cross (x y : ℕ) : ℕ := x % 4294967296 * (y / 4294967296) + x / 4294967296 * (y % 4294967296)

namespace Lay
variable {L : Lay} {f : ℕ → N4}

theorem n_le (L : Lay) : L.n ≤ L.w * (2 * L.U) := Nat.le_of_pred_lt (Nat.lt_mul_of_div_lt (Nat.lt_succ_self _) (mul_pos two_pos fit_pos))

theorem word_zero (hT : 0 < L.T) (hx : x < L.m * L.w) (hu : u < L.U) : L.word 1 s q f (x * L.step + u) = 0 := by
  simp [word, digit (show u < L.step from hu.trans_le (Nat.le_mul_of_pos_left _ hT)), Nat.div_eq_of_lt (Nat.div_lt_of_lt_mul (mul_comm L.m _ ▸ hx))]

variable (h : 0 < L.t ∧ i < L.a ∧ j < L.b ∧ k < L.c)
include h

theorem bounds : j % L.t < L.t ∧ j / L.t < L.nb ∧ k * L.t + j % L.t < L.T :=
  ⟨j.mod_lt h.1, Nat.lt_succ_of_le (Nat.div_le_div_right (by omega)), digit_lt h.2.2.2 (j.mod_lt h.1)⟩

theorem flat_eq (x g r) : L.flat i j k x g r = x + ((i * L.nb + j / L.t) * g + (k * L.t + j % L.t) * r) := by
  rw [flat]
  --> ⊢ Nat.rec (cap i L.a * (L.nb * g) + cap k L.c * (L.t * r) + (cap j L.b / L.t * (g - L.t * r) + cap j L.b * r + x)) (fun x_1 x_2 => …) (L.t * r - g) = x + ((i * L.nb + j / L.t) * g + (k * L.t + j % L.t) * r)
  cases e : L.t * r - g
  --> e : L.t * r - g = 0  ⊢ Nat.rec … … 0 = …
  · obtain ⟨g, rfl⟩ := Nat.exists_eq_add_of_le (Nat.le_of_sub_eq_zero e)
    --> e : L.t * r - (L.t * r + g) = 0
    --> ⊢ Nat.rec (cap i L.a * (L.nb * (L.t * r + g)) + cap k L.c * (L.t * r) + (cap j L.b / L.t * (L.t * r + g - L.t * r) + cap j L.b * r + x)) (fun x_1 x_2 => x + ((i * L.nb + j / L.t) * (L.t * r + g) + (k * L.t + j % L.t) * r)) 0 = x + ((i * L.nb + j / L.t) * (L.t * r + g) + (k * L.t + j % L.t) * r)
    simp only [Nat.rec_zero, cap_eq, h, Nat.add_sub_cancel_left]
    --> ⊢ i * (L.nb * (L.t * r + g)) + k * (L.t * r) + (j / L.t * g + j * r + x) = …
    linear_combination r * (j.div_add_mod L.t).symm
  --> e : L.t * r - g = n✝ + 1  ⊢ Nat.rec … … (n✝ + 1) = …
  · rfl

theorem unflat : (∀ x, L.flat i j k x L.T 1 = x + L.num i j k) ∧ ∀ z p, L.start' z i j k p = L.start z i j k p := by
  simp only [start', flat_eq h, num, start, pos]
  --> ⊢ (∀ (x : ℕ), x + ((i * L.nb + j / L.t) * L.T + (k * L.t + j % L.t) * 1) = x + ((i * L.nb + j / L.t) * L.T + (k * L.t + j % L.t))) ∧ ∀ (z p : ℕ), z * L.m * L.w * L.step + p * (L.w * L.step) + ((i * L.nb + j / L.t) * (L.m * L.w * L.step) + (k * L.t + j % L.t) * L.U) = ((i * L.nb + j / L.t + z) * L.m + p) * (L.w * L.step) + (k * L.t + j % L.t) * L.U
  constructor <;> intros <;> ring

theorem place_num : L.place (L.num i j k) p = L.start 1 i j k p := by simp only [place, num, start, digit, bounds h]

theorem num_lt : L.num i j k < L.rows := digit_lt (digit_lt h.2.1 (bounds h).2.1) (bounds h).2.2

theorem num_div : L.num i j k / L.T / L.nb = i := by simp only [num, digit, bounds h]

theorem word_eq (hp : p < L.m) (hx : x < L.w) (hu : u < L.U) :
    L.word z s q f (L.start z i j k p + x * L.step + u) = twin q L.n s (f i j k p) (x * L.U + u) := by
  have e (g r) : L.pos z g r p + x * L.step + u = (((g + z) * L.m + p) * L.w + x) * L.step + (r * L.U + u) := by rw [pos]; /-> ⊢ ((g + z) * L.m + p) * (L.w * L.step) + r * L.U + x * L.step + u = … -/ ring
  have : _ < L.step := digit_lt (bounds h).2.2 hu
  --> this : (k * L.t + j % L.t) * L.U + u < L.step
  simp only [word, start, e, digit, this, hp, hx, hu, bounds h, Nat.add_sub_cancel, Nat.div_add_mod', h, Nat.le_add_left, and_self, if_true]

end Lay

structure Arith (add : ℕ → ℕ → ℕ) (h q : ℕ) : Prop where
  pos : 0 < q
  le : q ≤ 2 ^ 29
  add : ∀ x y, x + y < 2 ^ 64 → add x y = x + y
  h : h = 1099511627775 / q * q

theorem loop_eq {m U N : ℕ} (hm : m = 6 ∨ m = 0) (f) : loop m U N f = ∑ x ∈ range (min N (7 * m + 7)), f fun a d => a + x * d + (U - 1) := by
  have run (r n) (hr : r ≤ m) : ∑ l ∈ range (min n 7 % 8), f (fun a d => a + ((7 * m + 6) * d + (U - 1)) - (m * 7 * d - r % 8 * (7 * d)) - (6 * d - l % 8 * d)) =
      ∑ l ∈ range (min n 7), f fun a d => a + (r * 7 + l) * d + (U - 1) := by
    rw [Nat.mod_eq_of_lt (by omega)]
    --> ⊢ (∑ l ∈ range (min n 7), …) = …
    refine sum_range_congr fun l hl => congrArg f (funext₂ fun a d => ?_)
    --> l : ℕ;  hl : l < min n 7;  a d : ℕ  ⊢ … = a + (r * 7 + l) * d + (U - 1)
    rw [← mul_assoc, ← Nat.sub_mul, ← Nat.sub_mul 6, show 7 * m + 6 = r * 7 + l + (m * 7 - r % 8 * 7) + (6 - l % 8) by omega, add_mul, add_mul]
    --> ⊢ a + ((r * 7 + l) * d + (m * 7 - r % 8 * 7) * d + (6 - l % 8) * d + (U - 1)) - (m * 7 - r % 8 * 7) * d - (6 - l % 8) * d = a + (r * 7 + l) * d + (U - 1)
    omega
  rcases hm with rfl | rfl
  --> run : ∀ (r n : ℕ), r ≤ 6 → (∑ l ∈ range (min n 7 % 8), f fun a d => a + ((7 * 6 + 6) * d + (U - 1)) - (6 * 7 * d - r % 8 * (7 * d)) - (6 * d - l % 8 * d)) = …
  --> ⊢ loop 6 U N f = ∑ x ∈ range (min N (7 * 6 + 7)), f fun a d => a + x * d + (U - 1)
  · rw [show min N _ = min N (min ((N + 6) / 7) 7 % 8 * 7) by omega, ← Kern.sum_chunks]
    --> ⊢ loop 6 U N f = ∑ k ∈ range (min ((N + 6) / 7) 7 % 8), ∑ l ∈ range (min (N - k * 7) 7), f fun a d => a + (k * 7 + l) * d + (U - 1)
    exact sum_range_congr fun r hr => (run r _ (by omega)).trans (by congr 2; /-> r : ℕ;  hr : r < min ((N + 6) / 7) 7 % 8  ⊢ min (N - r % 8 * 7) 7 = min (N - r * 7) 7 -/ omega)
  --> run : ∀ (r n : ℕ), r ≤ 0 → (∑ l ∈ range (min n 7 % 8), f fun a d => a + ((7 * 0 + 6) * d + (U - 1)) - (0 * 7 * d - r % 8 * (7 * d)) - (6 * d - l % 8 * d)) = …
  --> ⊢ loop 0 U N f = ∑ x ∈ range (min N (7 * 0 + 7)), f fun a d => a + x * d + (U - 1)
  · simpa [loop] using run 0 N le_rfl

namespace Arith
variable {add : ℕ → ℕ → ℕ} {h : ℕ} (ok : Arith add h q)
include ok

theorem twin_eq : twin q n s f x % 4294967296 = (if x * 2 + s < n then f (x * 2 + s) else 0) % q ∧
    twin q n s f x / 4294967296 = (if x * 2 + (1 - s) < n then f (x * 2 + (1 - s)) else 0) % q := by
  have := And.intro ok.le (And.intro ((f (x * 2 + s)).mod_lt ok.pos) ((f (x * 2 + (1 - s))).mod_lt ok.pos))
  --> this : q ≤ 2 ^ 29 ∧ f (x * 2 + s) % q < q ∧ f (x * 2 + (1 - s)) % q < q
  have := q.zero_mod
  --> this : 0 % q = 0
  simp only [twin, half_lt]
  --> ⊢ ((if x * 2 + s < n then f (x * 2 + s) % q else 0) % 4294967296 + (if x * 2 + (1 - s) < n then f (x * 2 + (1 - s)) % q else 0) % 4294967296 * 4294967296) % 4294967296 = … ∧ ((if x * 2 + s < n then f (x * 2 + s) % q else 0) % 4294967296 + (if x * 2 + (1 - s) < n then f (x * 2 + (1 - s)) % q else 0) % 4294967296 * 4294967296) / 4294967296 = …
  split_ifs <;> omega

theorem halves : Halves 0 ∧ ∀ n s f x, Halves (twin q n s f x) := by simp +decide only [Halves, ok.twin_eq, (Nat.mod_lt _ ok.pos).trans_le ok.le, and_self, implies_true]

theorem word_halves {L : Lay} {f} (x) : Halves (L.word z s q f x) := by simp only [Lay.word, apply_ite Halves, ok.halves, ite_self]

theorem sum_cross {p : ℕ} (w U : ℕ) : ∑ x ∈ range w, ∑ u ∈ range U, (cross (twin q n 0 f (x * U + u)) (twin q n 1 g (x * U + u)) : ZMod p) =
    ∑ l ∈ range (w * (2 * U)), if l < n then ((f l % q : ℕ) * (g l % q : ℕ) : ZMod p) else 0 := by
  rw [mul_comm 2, ← mul_assoc, ← Kern.sum_blocks, ← Kern.sum_blocks]
  --> ⊢ … = ∑ k ∈ range w, ∑ l ∈ range U, ∑ l_1 ∈ range 2, if (k * U + l) * 2 + l_1 < n then ↑(f ((k * U + l) * 2 + l_1) % q) * ↑(g ((k * U + l) * 2 + l_1) % q) else 0
  simp +contextual [cross, ok.twin_eq, apply_ite (· % q), sum_range_succ]

theorem kernel_cast {d a b N : ℕ} {L : Lay} (hu : L.u = 14) (hf : ∀ x, Halves (f x)) (hg : ∀ x, Halves (g x)) (hN : N ≤ L.m * L.w) :
    (kernel add h d f L g a b N : ZMod q) = ∑ x ∈ range N, ((∑ u ∈ range L.U,
      letI v := f (a + x * d + u); letI w := g (b + x * L.step + u); (v / 4294967296 + w / 4294967296) * (v % 4294967296 + w % 4294967296) : ℕ) : ZMod q) := by
  generalize hG : (fun a b : ℕ => (f a / 4294967296 + g b / 4294967296) * (f a % 4294967296 + g b % 4294967296)) = G
  --> G : ℕ → ℕ → ℕ
  --> hG : (fun a b => (f a / 4294967296 + g b / 4294967296) * (f a % 4294967296 + g b % 4294967296)) = G
  have le := ok.le
  --> le : q ≤ 2 ^ 29
  have e (a b) : (f a + g b) / 4294967296 * ((f a + g b) % 4294967296) = G a b ∧ G a b ≤ 2 ^ 30 * 2 ^ 30 := by
    cases hf a; cases hg b; subst hG
    --> left✝¹ : f a % 4294967296 < 2 ^ 29;  right✝¹ : f a / 4294967296 < 2 ^ 29
    --> left✝ : g b % 4294967296 < 2 ^ 29;  right✝ : g b / 4294967296 < 2 ^ 29
    --> ⊢ … = (fun a b => (f a / 4294967296 + g b / 4294967296) * (f a % 4294967296 + g b % 4294967296)) a b ∧ (fun a b => (f a / 4294967296 + g b / 4294967296) * (f a % 4294967296 + g b % 4294967296)) a b ≤ 2 ^ 30 * 2 ^ 30
    exact ⟨by congr 1 <;> omega, Nat.mul_le_mul (by omega) (by omega)⟩
  have hU : L.U ≤ 14 := Nat.div_lt_of_lt_mul (by rw [hu]; /-> ⊢ L.n - 1 < 2 * ((L.n - 1) / (2 * 14) + 1) * 14 -/ omega)
  have sub (a k) (h : k ≤ a) : wsub a k = a - k := if_neg h.not_gt
  have c (a u) : wsub (a + (L.U - 1)) (L.U - 1 - u) = a + (L.U - 1) - (L.U - 1 - u) := sub _ _ (by omega)
  have block (a b n) (hn : n ≤ L.U) : (Nat.rec 0 (fun u s => add s (G (a + (L.U - 1) - (L.U - 1 - u)) (b + (L.U - 1) - (L.U - 1 - u)))) n : ℕ) =
      ∑ u ∈ range n, G (a + u) (b + u) ∧ ∑ u ∈ range n, G (a + u) (b + u) ≤ n * 2 ^ 60 := by
    induction n with
    --> hn : 0 ≤ L.U
    --> ⊢ Nat.rec 0 … 0 = ∑ u ∈ range 0, G (a + u) (b + u) ∧ ∑ u ∈ range 0, G (a + u) (b + u) ≤ 0 * 2 ^ 60
    | zero => simp
    | succ n ih =>
      --> ih : n ≤ L.U → Nat.rec 0 (fun u s => add s (G (a + (L.U - 1) - (L.U - 1 - u)) (b + (L.U - 1) - (L.U - 1 - u)))) n = ∑ u ∈ range n, G (a + u) (b + u) ∧ ∑ u ∈ range n, G (a + u) (b + u) ≤ n * 2 ^ 60
      --> hn : n + 1 ≤ L.U
      --> ⊢ Nat.rec 0 … (n + 1) = ∑ u ∈ range (n + 1), G (a + u) (b + u) ∧ ∑ u ∈ range (n + 1), G (a + u) (b + u) ≤ (n + 1) * 2 ^ 60
      have c (a) : a + (L.U - 1) - (L.U - 1 - n) = a + n := by omega
      specialize ih (by omega)
      --> ih : Nat.rec 0 (fun u s => add s (G (a + (L.U - 1) - (L.U - 1 - u)) (b + (L.U - 1) - (L.U - 1 - u)))) n = ∑ u ∈ range n, G (a + u) (b + u) ∧ ∑ u ∈ range n, G (a + u) (b + u) ≤ n * 2 ^ 60
      simp only [ih.1, c, sum_range_succ]
      --> ⊢ add (∑ u ∈ range n, G (a + u) (b + u)) (G (a + n) (b + n)) = ∑ u ∈ range n, G (a + u) (b + u) + G (a + n) (b + n) ∧ ∑ u ∈ range n, G (a + u) (b + u) + G (a + n) (b + n) ≤ (n + 1) * 2 ^ 60
      have := (e (a + n) (b + n)).2
      --> this : G (a + n) (b + n) ≤ 2 ^ 30 * 2 ^ 30
      exact ⟨ok.add _ _ (by omega), by omega⟩
  have fold (s) : (wsub s (s / 1099511627776 * (h % 1099511627776)) : ZMod q) = s := by
    have : h < 1099511627776 := ok.h ▸ Nat.lt_succ_of_le (Nat.div_mul_le_self ..)
    have le := (Nat.mul_le_mul_left _ this.le).trans (s.div_mul_le_self _)
    --> le : s / 1099511627776 * h ≤ s
    rw [Nat.mod_eq_of_lt this, sub _ _ le, Nat.cast_sub le]
    --> ⊢ ↑s - ↑(s / 1099511627776 * h) = ↑s
    simp [ok.h]
  unfold kernel
  extract_lets m F
  --> m : ℕ;  F : ℕ → ℕ → ℕ → ℕ
  --> ⊢ ↑(Nat.rec (F a b N) (fun k s => s + if N ≤ (k + 1) * (7 * m + 7) then 0 else F (a + (k + 1) * (7 * m + 7) * d) (b + (k + 1) * (7 * m + 7) * L.step) (N - (k + 1) * (7 * m + 7))) ((L.m * L.w - 1) / (7 * m + 7))) = …
  have hF (a b N) : (F a b N : ZMod q) = ∑ x ∈ range (min N (7 * m + 7)), ((∑ u ∈ range L.U, G (a + x * d + u) (b + x * L.step + u) : ℕ) : ZMod q) := by
    simp only [F, loop_eq (m := m) (ite_eq_or_eq ..), e, c, block _ _ _ le_rfl, fold, Nat.cast_sum]
  have : N = min N (((L.m * L.w - 1) / (7 * m + 7) + 1) * (7 * m + 7)) :=
    (min_eq_left (hN.trans (Nat.le_of_pred_lt (Nat.lt_mul_of_div_lt (Nat.lt_succ_self _) (by omega))))).symm
  conv_rhs => rw [this, ← Kern.sum_chunks]
  --> ⊢ … = ∑ k ∈ range ((L.m * L.w - 1) / (7 * m + 7) + 1), ∑ l ∈ range (min (N - k * (7 * m + 7)) (7 * m + 7)), ↑(∑ u ∈ range L.U, (f (a + (k * (7 * m + 7) + l) * d + u) / 4294967296 + g (b + (k * (7 * m + 7) + l) * L.step + u) / 4294967296) * (f (a + (k * (7 * m + 7) + l) * d + u) % 4294967296 + g (b + (k * (7 * m + 7) + l) * L.step + u) % 4294967296))
  subst hG
  --> e : ∀ (a b : ℕ), … = (fun a b => (f a / 4294967296 + g b / 4294967296) * (f a % 4294967296 + g b % 4294967296)) a b ∧ (fun a b => (f a / 4294967296 + g b / 4294967296) * (f a % 4294967296 + g b % 4294967296)) a b ≤ 2 ^ 30 * 2 ^ 30
  --> hF : ∀ (a b N : ℕ), ↑(F a b N) = ∑ x ∈ range (min N (7 * m + 7)), ↑(∑ u ∈ range L.U, (fun a b => (f a / 4294967296 + g b / 4294967296) * (f a % 4294967296 + g b % 4294967296)) (a + x * d + u) (b + x * L.step + u))
  induction (L.m * L.w - 1) / (7 * m + 7) with
  --> ⊢ ↑(Nat.rec (F a b N) … 0) = ∑ k ∈ range (0 + 1), …
  | zero => simp [hF]
  | succ n ih =>
    --> n : ℕ  ⊢ ↑(Nat.rec (F a b N) … (n + 1)) = ∑ k ∈ range (n + 1 + 1), …
    rw [sum_range_succ, ← ih]
    dsimp only
    split_ifs with c <;> simp [c, hF, add_mul _ _ d, add_mul _ _ L.step, add_assoc]

theorem wino {d a b N : ℕ} {L : Lay} {F : N3} (e : F = kernel add h d f L g) (hu : L.u = 14) (hf : ∀ x, Halves (f x)) (hg : ∀ x, Halves (g x))
    (hN : N ≤ L.m * L.w) (h0 : ∀ x < N, ∀ u < L.U, f (x * d + u) = 0 ∧ g (x * L.step + u) = 0) :
    ((F a b N + (q - F a 0 N % q) + (q - F 0 b N % q) : ℕ) : ZMod q) =
      ∑ x ∈ range N, ∑ u ∈ range L.U, (cross (f (a + x * d + u)) (g (b + x * L.step + u)) : ZMod q) := by
  simp only [e, Nat.cast_add, Nat.cast_sub (Nat.mod_lt _ ok.pos).le, ZMod.natCast_mod, ZMod.natCast_self, zero_sub, ok.kernel_cast hu hf hg hN,
    Nat.cast_sum, ← sum_neg_distrib, ← sum_add_distrib]
  refine sum_range_congr fun x hx => sum_range_congr fun u hu => ?_
  --> x : ℕ;  hx : x < N;  u : ℕ;  hu : u < L.U  ⊢ (long)
  simp [h0 x hx u hu, cross]
  ring

variable {a b c m t a' b' c' m' t' i' j' k' l : ℕ} {f g : ℕ → N4}

theorem get_eq (H : (0 < t ∧ i < a ∧ j < b ∧ k < c) ∧ p < m ∧ l < n) :
    letI L := Lay.mk a b c m n t u; L.get z (L.word z 0 q f) i j k p l = f i j k p l % q := by
  rw [Lay.get, (Lay.unflat H.1).2, Lay.word_eq H.1 H.2.1 _ (Nat.mod_lt _ fit_pos), Nat.div_add_mod', ok.twin_eq.1, ok.twin_eq.2]
  --> ⊢ (if l % 2 = 0 then (if l / 2 * 2 + 0 < ….n then f i j k p (l / 2 * 2 + 0) else 0) % q else (if l / 2 * 2 + (1 - 0) < ….n then f i j k p (l / 2 * 2 + (1 - 0)) else 0) % q) = f i j k p l % q
  · split
    --> h✝ : l % 2 = 0  ⊢ … = f i j k p l % q
    · simp [show l / 2 * 2 = l by omega, H]
    --> h✝ : ¬l % 2 = 0  ⊢ … = f i j k p l % q
    · simp [show l / 2 * 2 + 1 = l by omega, H]
  --> ⊢ l / 2 / ….U < ….w
  · exact Nat.lt_succ_of_le ((Nat.div_div_eq_div_mul ..).trans_le (Nat.div_le_div_right (Nat.le_sub_one_of_lt H.2.2)))

theorem get_cast (H : (0 < t ∧ i < a ∧ j < b ∧ k < c) ∧ p < m ∧ l < n) :
    letI L := Lay.mk a b c m n t u; (L.get z (L.word z 0 q f) i j k p l : ZMod q) = f i j k p l := by rw [ok.get_eq H, ZMod.natCast_mod]

theorem windows_cast {h' Q mod} (pk : Arith add h' Q) (hi : mod i = q) (hi' : mod i' = q) {F : N4}
    {count o : ℕ} {win : ℕ → ℕ} (H : 0 < t ∧ i < a ∧ j < b ∧ k < c) (H' : 0 < t' ∧ i' < a' ∧ j' < b' ∧ k' < c')
    (ho : o < count ∧ win o % 256 + win o / 65536 ≤ m ∧ win o / 256 % 256 + win o / 65536 ≤ m') :
    letI L := Lay.mk a b c m n t 14; letI M := Lay.mk a' b' c' m' n t' 14
    F q = kernel add h L.step (L.word 1 0 Q f) M (M.word 1 1 Q g) → (windows mod count win o F L M i j k i' j' k' : ZMod q) =
      ∑ p ∈ range (win o / 65536), ∑ l ∈ range n, ((f i j k (win o % 256 + p) l % Q : ℕ) * (g i' j' k' (win o / 256 % 256 + p) l % Q : ℕ) : ZMod q) := by
  set L := Lay.mk a b c m n t 14
  --> ⊢ F q = kernel add h L.step (L.word 1 0 Q f) … … → ↑(windows mod count win o F L … i j k i' j' k') = …
  set M := Lay.mk a' b' c' m' n t' 14
  --> ⊢ F q = kernel add h L.step (L.word 1 0 Q f) M (M.word 1 1 Q g) → ↑(windows mod count win o F L M i j k i' j' k') = …
  have lt := digit_lt ho.1 (L.num_lt H)
  --> lt : o * L.rows + L.num i j k < count * L.rows
  intro e
  --> e : F q = kernel add h L.step (L.word 1 0 Q f) M (M.word 1 1 Q g)
  simp only [windows, cap_eq ho.1, L.unflat H, M.unflat H', add_assoc (count * L.rows), L.num_div H, M.num_div H', hi, hi', lt, if_true, (Nat.le_add_right ..).not_gt, if_false, Nat.add_sub_cancel_left,
    digit (L.num_lt H), digit (M.num_lt H'), L.place_num H, M.place_num H']
  --> ⊢ ↑(F q (L.start 1 i j k (win o % 256)) (M.start 1 i' j' k' (win o / 256 % 256)) (win o / 65536 * M.w) + (q - F q (L.start 1 i j k (win o % 256)) 0 (win o / 65536 * M.w) % q) + (q - F q 0 (M.start 1 i' j' k' (win o / 256 % 256)) (win o / 65536 * M.w) % q)) = …
  have le {m} (h : win o / 65536 ≤ m) := Nat.mul_le_mul_right M.w h
  --> le : ∀ {m : ℕ}, win o / 65536 ≤ m → win o / 65536 * M.w ≤ m * M.w
  rw [ok.wino e rfl pk.word_halves pk.word_halves (@le m' (by omega)) fun x hx u hu => ⟨L.word_zero (L.bounds H).2.2.pos
    (hx.trans_le (@le m (by omega))) hu, M.word_zero (M.bounds H').2.2.pos (hx.trans_le (@le m' (by omega))) hu⟩, ← Kern.sum_blocks]
  --> ⊢ ∑ k_1 ∈ range (win o / 65536), ∑ l ∈ range M.w, ∑ u ∈ range M.U, ↑(cross (L.word 1 0 Q f (L.start 1 i j k (win o % 256) + (k_1 * M.w + l) * L.step + u)) (M.word 1 1 Q g (M.start 1 i' j' k' (win o / 256 % 256) + (k_1 * M.w + l) * M.step + u))) = …
  refine sum_range_congr fun p hp => .trans (sum_range_congr fun x hx => sum_range_congr fun u hu => ?_) ((pk.sum_cross ..).trans (sum_below _ M.n_le))
  --> p : ℕ;  hp : p < win o / 65536;  x : ℕ;  hx : x < M.w;  u : ℕ;  hu : u < M.U
  --> ⊢ ↑(cross (L.word 1 0 Q f (L.start 1 i j k (win o % 256) + (p * M.w + x) * L.step + u)) (M.word 1 1 Q g (… + (p * M.w + x) * M.step + u))) = ↑(cross (twin Q n 0 (f i j k (win o % 256 + p)) (x * M.U + u)) (twin Q n 1 (g i' j' k' (win o / 256 % 256 + p)) (x * M.U + u)))
  have e (L : Lay) (i j k o) : L.start 1 i j k o + (p * L.w + x) * L.step = L.start 1 i j k (o + p) + x * L.step := by simp only [Lay.start, Lay.pos]; /-> ⊢ ((i * L.nb + j / L.t + 1) * L.m + o) * (L.w * L.step) + (k * L.t + j % L.t) * L.U + (p * L.w + x) * L.step = ((i * L.nb + j / L.t + 1) * L.m + (o + p)) * (L.w * L.step) + (k * L.t + j % L.t) * L.U + x * L.step -/ ring
  erw [e M, e L, L.word_eq H (show _ < m by omega) hx hu, M.word_eq H' (show _ < m' by omega) hx hu]
  --> ⊢ ↑(cross (twin Q L.n 0 (f i j k (win o % 256 + p)) (x * L.U + u)) (twin Q M.n 1 … (x * M.U + u))) = ↑(cross (twin Q n 0 (f i j k (win o % 256 + p)) (x * M.U + u)) (twin Q n 1 (g i' j' k' (win o / 256 % 256 + p)) (x * M.U + u)))
  rfl

theorem window_cast {count o : ℕ} {win : ℕ → ℕ} (H : 0 < t ∧ i < a ∧ j < b ∧ k < c) (H' : 0 < t' ∧ i' < a' ∧ j' < b' ∧ k' < c')
    (ho : o < count ∧ win o % 256 + win o / 65536 ≤ m ∧ win o / 256 % 256 + win o / 65536 ≤ m') :
    letI L := Lay.mk a b c m n t 14; letI M := Lay.mk a' b' c' m' n t' 14
    (window q count win o (kernel add h L.step (L.word 1 0 q f) M (M.word 1 1 q g)) L M i j k i' j' k' : ZMod q) =
      ∑ p ∈ range (win o / 65536), ∑ l ∈ range n, (f i j k (win o % 256 + p) l * g i' j' k' (win o / 256 % 256 + p) l : ZMod q) := by
  simpa only [ZMod.natCast_mod] using! ok.windows_cast (mod := fun _ => q) (F := fun _ => _) ok rfl rfl H H' ho rfl

theorem whole_cast (H : 0 < t ∧ i < a ∧ j < b ∧ k < c) (H' : 0 < t' ∧ i' < a' ∧ j' < b' ∧ k' < c') :
    letI L := Lay.mk a b c m n t 14; letI M := Lay.mk a' b' c' m n t' 14
    (whole q (kernel add h L.step (L.word 1 0 q f) M (M.word 1 1 q g)) L M i j k i' j' k' : ZMod q) =
      ∑ p ∈ range m, ∑ l ∈ range n, (f i j k p l * g i' j' k' p l : ZMod q) := by
  have e : m * 65536 % 256 = 0 ∧ m * 65536 / 256 % 256 = 0 := by omega
  exact (ok.window_cast H H' (by simp [e])).trans (by simp [e])

omit ok in
theorem wholes_cast {h' Q} {mod : ℕ → ℕ} (ok : Arith add (1099511627775 / mod i * mod i) (mod i)) (pk : Arith add h' Q)
    (H : 0 < t ∧ i < a ∧ j < b ∧ k < c) (H' : 0 < t' ∧ i < a' ∧ j' < b' ∧ k' < c') :
    letI L := Lay.mk a b c m n t 14; letI M := Lay.mk a' b' c' m n t' 14
    (wholes mod (fun q => kernel add (1099511627775 / q * q) L.step (L.word 1 0 Q f) M (M.word 1 1 Q g)) L M i j k i j' k' : ZMod (mod i)) =
      ∑ p ∈ range m, ∑ l ∈ range n, ((f i j k p l % Q : ℕ) * (g i j' k' p l % Q : ℕ) : ZMod (mod i)) := by
  have e : m * 65536 % 256 = 0 ∧ m * 65536 / 256 % 256 = 0 := by omega
  exact (ok.windows_cast pk rfl rfl H H' (by simp [e]) (by rfl)).trans (by simp [e])

omit ok in
def _root_.W.MA.Rows (row owner : ℕ → ℕ) (len : N3) (n K : ℕ) : Prop :=
  ∀ e < 6, ∀ a < n, ∀ k < K, letI x := (e * K + k) * n + a + 1
    min (len (min (2 * e) (e + 2) / 2) k a) n ≤ row x % 256 * (2 * fit n 14) ∧ row x % 256 ≤ (n - 1) / (2 * fit n 14) + 1 ∧
      ∀ l < row x % 256, owner l = l ∧ owner (row x / 256 + l) = x * 256 + l

theorem rag_cast {row owner len K} {f : N4} (rows : Rows row owner len n K) (hf : ∀ v k a l, len (v / 2) k a ≤ l → f v k a l = 0)
    (views a' b' c' t' g e k a i' j' k') (H : views ≤ 6 ∧ e < views ∧ k < K ∧ a < n) (H' : 0 < t' ∧ i' < a' ∧ j' < b' ∧ k' < c') :
    letI M := Lay.mk a' b' c' 1 n t' 14
    (rag row n K views q (kernel add h (fit n 14) (ragged owner n K q f) M (M.word 1 1 q g)) M e k a i' j' k' : ZMod q) =
      ∑ l ∈ range n, (f (min (2 * e) (e + 2)) k a l * g i' j' k' 0 l : ZMod q) := by
  set M := Lay.mk a' b' c' 1 n t' 14
  --> ⊢ ↑(rag row n K views q (kernel add h (fit n 14) (ragged owner n K q f) M (M.word 1 1 q g)) M e k a i' j' k') = …
  obtain ⟨hv, he, hk, ha⟩ := H
  --> hv : views ≤ 6;  he : e < views;  hk : k < K;  ha : a < n
  obtain ⟨h1, h2 : _ ≤ M.w, h3⟩ := rows e (by omega) a ha k hk
  --> h1 : min (len (min (2 * e) (e + 2) / 2) k a) n ≤ row ((e * K + k) * n + a + 1) % 256 * (2 * fit n 14)
  --> h2 : row ((e * K + k) * n + a + 1) % 256 ≤ M.w
  --> h3 : ∀ l < row ((e * K + k) * n + a + 1) % 256, owner l = l ∧ owner (row ((e * K + k) * n + a + 1) / 256 + l) = ((e * K + k) * n + a + 1) * 256 + l
  have x : cap e views * (K * n) + cap k K * n + (cap a n + 1) = (e * K + k) * n + a + 1 := by simp only [cap_eq, he, hk, ha]; /-> ⊢ e * (K * n) + k * n + (a + 1) = (e * K + k) * n + a + 1 -/ ring
  simp only [rag, x, M.unflat H', add_assoc (views * K * n + 1), Nat.add_lt_add_right (digit_lt (digit_lt he hk) ha), if_true, (Nat.le_add_right ..).not_gt, if_false, Nat.add_sub_cancel_left,
    digit (M.num_lt H'), M.place_num H']
  generalize row _ = r at *
  --> r : ℕ;  h1 : min (len (min (2 * e) (e + 2) / 2) k a) n ≤ r % 256 * (2 * fit n 14);  h2 : r % 256 ≤ M.w
  --> h3 : ∀ l < r % 256, owner l = l ∧ owner (r / 256 + l) = ((e * K + k) * n + a + 1) * 256 + l
  --> ⊢ ↑(if r % 256 = 0 then 0 else kernel add h (fit n 14) (ragged owner n K q f) M (M.word 1 1 q g) (r / 256 * M.U) (M.start 1 i' j' k' 0) (r % 256) + (q - kernel add h (fit n 14) (ragged owner n K q f) M (M.word 1 1 q g) (r / 256 * M.U) 0 (r % 256) % q) + (q - kernel add h (fit n 14) (ragged owner n K q f) M (M.word 1 1 q g) 0 (M.start 1 i' j' k' 0) (r % 256) % q)) = …
  trans ∑ l ∈ range (r % 256 * (2 * fit n 14)), if l < n then (f (min (2 * e) (e + 2)) k a l * g i' j' k' 0 l : ZMod q) else 0
  --> ⊢ … = ∑ l ∈ range (r % 256 * (2 * fit n 14)), if l < n then … else 0
  · split_ifs with c
    --> c : r % 256 = 0
    --> ⊢ ↑0 = ∑ l ∈ range (r % 256 * (2 * fit n 14)), if l < n then ↑(f (min (2 * e) (e + 2)) k a l) * ↑(g i' j' k' 0 l) else 0
    · simp [c]
    --> c : ¬r % 256 = 0  ⊢ (long)
    rw [ok.wino (f := ragged owner n K q f) rfl rfl (fun _ => by simp only [ragged, apply_ite Halves, ok.halves, ite_self]) ok.word_halves (h2.trans (one_mul _).ge)
      fun x hx u (hu : u < fit n 14) => ⟨if_pos (by rw [(digit hu x).1, (h3 x hx).1]; omega), M.word_zero (M.bounds H').2.2.pos (show _ < 1 * _ by omega) hu⟩]
    --> ⊢ ∑ x ∈ range (r % 256), ∑ u ∈ range M.U, ↑(cross (ragged owner n K q f (r / 256 * M.U + x * fit n 14 + u)) (M.word 1 1 q g (M.start 1 i' j' k' 0 + x * M.step + u))) = …
    refine .trans (sum_range_congr fun x hx => sum_range_congr fun u (hu : u < fit n 14) => ?_)
      ((ok.sum_cross (n := n) (f := f (min (2 * e) (e + 2)) k a) (g := g i' j' k' 0) ..).trans (by simp only [ZMod.natCast_mod]; /-> ⊢ (∑ x ∈ range (r % 256 * (2 * M.U)), if x < n then ↑(f (min (2 * e) (e + 2)) k a x) * ↑(g i' j' k' 0 x) else 0) = ∑ x ∈ range (r % 256 * (2 * fit n 14)), if x < n then ↑(f (min (2 * e) (e + 2)) k a x) * ↑(g i' j' k' 0 x) else 0 -/ rfl))
    --> x : ℕ;  hx : x < r % 256;  u : ℕ;  hu : u < fit n 14
    --> ⊢ … = ↑(cross (twin q n 0 (f (min (2 * e) (e + 2)) k a) (x * M.U + u)) (twin q n 1 (g i' j' k' 0) (x * M.U + u)))
    rw [M.word_eq H' one_pos (by omega) hu]
    --> ⊢ ↑(cross … (twin q M.n 1 (g i' j' k' 0) (x * M.U + u))) = …
    simp only [M, Lay.U, ← add_mul, ragged, digit, hu, hk, ha, h3 x hx, show x < 256 by omega, Nat.add_sub_cancel, Nat.add_one_ne_zero, if_false]
  --> ⊢ (∑ l ∈ range (r % 256 * (2 * fit n 14)), if l < n then … else 0) = ∑ l ∈ range n, ↑(f (min (2 * e) (e + 2)) k a l) * ↑(g i' j' k' 0 l)
  · rw [← sum_filter]
    --> ⊢ ∑ a_1 ∈ range (r % 256 * (2 * fit n 14)) with a_1 < n, ↑(f (min (2 * e) (e + 2)) k a a_1) * ↑(g i' j' k' 0 a_1) = …
    exact sum_subset (by simp [subset_iff]) fun l hl h => by simp [hf (min (2 * e) (e + 2)) k a l (by simp at hl h; /-> ok : Arith add h✝ q;  l : ℕ;  hl : l < n;  h : l < r % 256 * (2 * fit n 14) → n ≤ l  ⊢ len (min (2 * e) (e + 2) / 2) k a ≤ l -/ omega)]

end Arith

end W.MA
end

section -- W.MA.Crt
/-! The table `I`: the leading bits of `J`, from its residues. See `ROUND` in num/gen/ma.py. -/

namespace W.MA
open Finset Disc

/-- `W l + f l / 2 ^ 35` is the weight of residue `l`, and that of the whole modulus if `l = n`. -/
def crt (n : ℕ) (x f W : ℕ → ℕ) : ℤ :=
  let s := ∑ l ∈ range n, (x l * f l / 134217728 * 16384 + x l / 2097152); let c := (s % 16384 + 160) / 256
  (∑ l ∈ range n, x l * W l + s / 4194304 : ℕ) - (c * W n + c * f n / 34359738368 : ℕ)

def others (q : ℕ → ℕ) (n l : ℕ) : ℕ := ∏ m ∈ range n, if m = l then 1 else q m

theorem crt_near {q x f W : ℕ → ℕ} {n : ℕ} {J : ℤ} {e : ℝ} (hn : n < 48) (hq : ∀ l < n, 536866816 ≤ q l ∧ q l ≤ 536870912 ∧ x l < q l)
    (hx : ∀ l < n, ∃ m : ZMod (q l), m * others q n l = 1 ∧ x l = J * m) (hJ : 4 * |J| ≤ others q n n)
    (hW : ∀ l < n + 1, |others q n l / e - W l - f l / 34359738368| ≤ 1 / 34359738368) : |crt n x f W - J / e| ≤ 2 := by
  have all : others q n n = ∏ l ∈ range n, q l := prod_congr rfl fun l h => if_neg (mem_range.1 h).ne
  obtain ⟨k, hk⟩ : (others q n n : ℤ) ∣ (∑ l ∈ range n, x l * others q n l : ℕ) - J := by
    have dvd {l m} (h : l ∈ range n) (ne : m ≠ l) : q l ∣ others q n m := .trans (by rw [if_neg ne.symm]) (dvd_prod_of_mem _ h)
    rw [all, Nat.cast_prod]
    --> ⊢ ∏ i ∈ range n, ↑(q i) ∣ ↑(∑ l ∈ range n, x l * others q n l) - J
    refine prod_dvd_of_coprime (fun l hl m hm ne => ?_) fun l hl => ?_ <;> obtain ⟨u, h, h'⟩ := hx l (mem_range.1 hl)
    --> l : ℕ;  hl : l ∈ ↑(range n);  m : ℕ;  hm : m ∈ ↑(range n);  ne : l ≠ m;  u : ZMod (q l)
    --> h : u * ↑(others q n l) = 1;  h' : ↑(x l) = ↑J * u  ⊢ Function.onFun IsCoprime (fun i => ↑(q i)) l m
    · exact (((ZMod.isUnit_iff_coprime ..).1 (.of_mul_eq_one_right _ h)).coprime_dvd_left (dvd hm ne)).symm.isCoprime
    --> l : ℕ;  hl : l ∈ range n;  u : ZMod (q l);  h : u * ↑(others q n l) = 1;  h' : ↑(x l) = ↑J * u
    --> ⊢ ↑(q l) ∣ ↑(∑ l ∈ range n, x l * others q n l) - J
    · rw [← ZMod.intCast_eq_intCast_iff_dvd_sub, Int.cast_natCast, Nat.cast_sum,
        sum_eq_single_of_mem l hl fun m _ ne => (ZMod.natCast_eq_zero_iff ..).2 ((dvd hl ne).mul_left _)]
      --> ⊢ ↑J = ↑(x l * others q n l)
      simp [h', mul_assoc, h]
  have pos : 0 < others q n n := all ▸ prod_pos fun l h => (hq l (mem_range.1 h)).2.2.pos
  have sum {a b : ℕ → ℕ} (h : ∀ l < n, a l ≤ b l) := sum_le_sum fun l hl => h l (mem_range.1 hl)
  --> sum : ∀ {a b : ℕ → ℕ}, (∀ l < n, a l ≤ b l) → ∑ i ∈ range n, a i ≤ ∑ i ∈ range n, b i
  have est (l) (h : l < n) : x l / 2097152 * others q n n ≤ x l * others q n l * 256 ∧ x l * others q n l * 256 ≤ (x l / 2097152 + 2) * others q n n := by
    rw [all, ← mul_prod_erase _ _ (mem_range.2 h), show ∏ m ∈ (range n).erase l, q m = others q n l by simp [others, prod_ite, filter_ne'],
      mul_right_comm, ← mul_assoc, ← mul_assoc]
    --> ⊢ x l / 2097152 * q l * others q n l ≤ x l * 256 * others q n l ∧ x l * 256 * others q n l ≤ (x l / 2097152 + 2) * q l * others q n l
    obtain ⟨a, b, _⟩ := hq l h
    --> a : 536866816 ≤ q l;  b : q l ≤ 536870912;  right✝ : x l < q l
    exact ⟨Nat.mul_le_mul_right _ (by grw [b]; omega), Nat.mul_le_mul_right _ (by grw [← a]; /-> ⊢ x l * 256 ≤ (x l / 2097152 + 2) * 536866816 -/ omega)⟩
  have h1 := And.intro (sum fun l h => (est l h).1) (sum fun l h => (est l h).2)
  --> h1 : ∑ i ∈ range n, x i / 2097152 * others q n n ≤ ∑ i ∈ range n, x i * others q n i * 256 ∧ ∑ i ∈ range n, x i * others q n i * 256 ≤ ∑ i ∈ range n, (x i / 2097152 + 2) * others q n n
  have h2 := @sum (x · / 2097152) (fun _ => 256) fun l h => by have := hq l h; /-> l : ℕ;  h : l < n;  this : 536866816 ≤ q l ∧ q l ≤ 536870912 ∧ x l < q l  ⊢ x l / 2097152 ≤ 256 -/ omega
  --> h2 : ∑ i ∈ range n, x i / 2097152 ≤ ∑ i ∈ range n, 256
  have h3 := And.intro (sum fun l _ => (x l * f l).div_mul_le_self 134217728) (sum fun l _ => (@Nat.lt_div_mul_add (x l * f l) 134217728 (by omega)).le)
  --> h3 : ∑ i ∈ range n, x i * f i / 134217728 * 134217728 ≤ ∑ i ∈ range n, x i * f i ∧ ∑ i ∈ range n, x i * f i ≤ ∑ i ∈ range n, (x i * f i / 134217728 * 134217728 + 134217728)
  simp only [crt, sum_add_distrib, ← sum_mul, sum_const, card_range, smul_eq_mul] at h1 h2 h3 ⊢
  --> h1 : (∑ i ∈ range n, x i / 2097152) * others q n n ≤ (∑ i ∈ range n, x i * others q n i) * 256 ∧ (∑ i ∈ range n, x i * others q n i) * 256 ≤ (∑ i ∈ range n, x i / 2097152 + n * 2) * others q n n
  --> h2 : ∑ i ∈ range n, x i / 2097152 ≤ n * 256
  --> h3 : (∑ i ∈ range n, x i * f i / 134217728) * 134217728 ≤ ∑ i ∈ range n, x i * f i ∧ ∑ i ∈ range n, x i * f i ≤ (∑ i ∈ range n, x i * f i / 134217728) * 134217728 + n * 134217728
  --> ⊢ |↑(↑(∑ l ∈ range n, x l * W l + ((∑ i ∈ range n, x i * f i / 134217728) * 16384 + ∑ x_1 ∈ range n, x x_1 / 2097152) / 4194304) - ↑((((∑ i ∈ range n, x i * f i / 134217728) * 16384 + ∑ x_1 ∈ range n, x x_1 / 2097152) % 16384 + 160) / 256 * W n + (((∑ i ∈ range n, x i * f i / 134217728) * 16384 + ∑ x_1 ∈ range n, x x_1 / 2097152) % 16384 + 160) / 256 * f n / 34359738368)) - ↑J / e| ≤ 2
  generalize ∑ l ∈ range n, x l / 2097152 = a, ∑ l ∈ range n, x l * f l / 134217728 = b at *
  --> a b : ℕ;  h1 : a * others q n n ≤ … ∧ … ≤ (a + n * 2) * others q n n;  h2 : a ≤ n * 256
  --> h3 : b * 134217728 ≤ ∑ i ∈ range n, x i * f i ∧ ∑ i ∈ range n, x i * f i ≤ b * 134217728 + n * 134217728
  --> ⊢ |↑(↑(∑ l ∈ range n, x l * W l + (b * 16384 + a) / 4194304) - ↑(((b * 16384 + a) % 16384 + 160) / 256 * W n + ((b * 16384 + a) % 16384 + 160) / 256 * f n / 34359738368)) - ↑J / e| ≤ 2
  generalize hc : ((b * 16384 + a) % 16384 + 160) / 256 = c
  --> c : ℕ;  hc : ((b * 16384 + a) % 16384 + 160) / 256 = c
  --> ⊢ |↑(↑(∑ l ∈ range n, x l * W l + (b * 16384 + a) / 4194304) - ↑(c * W n + c * f n / 34359738368)) - ↑J / e| ≤ 2
  have : a ≤ 256 * k + 64 ∧ 256 * k ≤ a + 2 * n + 64 := by
    zify at h1 hk pos
    --> h1 : ↑a * ↑(others q n n) ≤ (∑ x_1 ∈ range n, ↑(x x_1) * ↑(others q n x_1)) * 256 ∧ (∑ x_1 ∈ range n, ↑(x x_1) * ↑(others q n x_1)) * 256 ≤ (↑a + ↑n * 2) * ↑(others q n n)
    --> hk : ∑ x_1 ∈ range n, ↑(x x_1) * ↑(others q n x_1) - J = ↑(others q n n) * k
    --> pos : 0 < ↑(others q n n)
    constructor <;> exact le_of_mul_le_mul_right (by linarith only [h1.1, h1.2, hk, hJ, le_abs_self J, neg_abs_le J]) pos
  obtain rfl : k = c := by omega
  have term {l x : ℕ} (hl : l < n + 1) (hx : x ≤ 2 ^ 29) : |(x * others q n l : ℕ) / e - (x * W l : ℕ) - (x * f l : ℕ) / 2 ^ 35| ≤ 1 / 64 := by
    refine le_of_eq_of_le ?_ ((mul_le_mul (Nat.cast_le.2 hx) (hW l hl) (abs_nonneg _) (by simp)).trans (by norm_num))
    --> ⊢ … = ↑x * |↑(others q n l) / e - ↑(W l) - ↑(f l) / 34359738368|
    rw [← x.abs_cast (R := ℝ), ← abs_mul]
    --> ⊢ … = |↑x * (↑(others q n l) / e - ↑(W l) - ↑(f l) / 34359738368)|
    exact congrArg _ (by push_cast; /-> ⊢ ↑x * ↑(others q n l) / e - ↑x * ↑(W l) - ↑x * ↑(f l) / 2 ^ 35 = … -/ ring)
  have h4 := abs_le.1 (@term n c (by omega) (by omega))
  --> h4 : -(1 / 64) ≤ ↑(c * others q n n) / e - ↑(c * W n) - ↑(c * f n) / 2 ^ 35 ∧ ↑(c * others q n n) / e - ↑(c * W n) - ↑(c * f n) / 2 ^ 35 ≤ 1 / 64
  have h5 := abs_le.1 ((abs_sum_le_sum_abs _ _).trans (sum_le_card_nsmul (range n) _ _ fun l h =>
    @term l (x l) (by grind only [mem_range]) (by have := hq l (mem_range.1 h); /-> l : ℕ;  h : l ∈ range n;  this : 536866816 ≤ q l ∧ q l ≤ 536870912 ∧ x l < q l  ⊢ x l ≤ 2 ^ 29 -/ omega)))
  --> h5 : -(#(range n) • (1 / 64)) ≤ ∑ i ∈ range n, (↑(x i * others q n i) / e - ↑(x i * W i) - ↑(x i * f i) / 2 ^ 35) ∧ ∑ i ∈ range n, (↑(x i * others q n i) / e - ↑(x i * W i) - ↑(x i * f i) / 2 ^ 35) ≤ #(range n) • (1 / 64)
  simp only [sum_sub_distrib, ← sum_div, ← Nat.cast_sum, card_range, nsmul_eq_mul] at h5
  --> h5 : -(↑n * (1 / 64)) ≤ ↑(∑ x_1 ∈ range n, x x_1 * others q n x_1) / e - ↑(∑ x_1 ∈ range n, x x_1 * W x_1) - ↑(∑ x_1 ∈ range n, x x_1 * f x_1) / 2 ^ 35 ∧ ↑(∑ x_1 ∈ range n, x x_1 * others q n x_1) / e - ↑(∑ x_1 ∈ range n, x x_1 * W x_1) - ↑(∑ x_1 ∈ range n, x x_1 * f x_1) / 2 ^ 35 ≤ ↑n * (1 / 64)
  generalize ∑ l ∈ range n, x l * f l = F, ∑ l ∈ range n, x l * W l = G, ∑ l ∈ range n, x l * others q n l = H, c * f n = K at *
  --> F G H K : ℕ;  h1 : a * others q n n ≤ H * 256 ∧ H * 256 ≤ (a + n * 2) * others q n n
  --> h3 : b * 134217728 ≤ F ∧ F ≤ b * 134217728 + n * 134217728;  hk : ↑H - J = ↑(others q n n) * ↑c
  --> h4 : -(1 / 64) ≤ … - ↑K / 2 ^ 35 ∧ … - ↑K / 2 ^ 35 ≤ 1 / 64
  --> h5 : -(↑n * (1 / 64)) ≤ ↑H / e - ↑G - ↑F / 2 ^ 35 ∧ ↑H / e - ↑G - ↑F / 2 ^ 35 ≤ ↑n * (1 / 64)
  --> ⊢ |↑(↑(G + (b * 16384 + a) / 4194304) - ↑(c * W n + K / 34359738368)) - ↑J / e| ≤ 2
  generalize hu : (b * 16384 + a) / 4194304 = u, hv : K / 34359738368 = v
  --> u v : ℕ;  hu : (b * 16384 + a) / 4194304 = u;  hv : K / 34359738368 = v
  --> ⊢ |↑(↑(G + u) - ↑(c * W n + v)) - ↑J / e| ≤ 2
  have : u * 2 ^ 35 + K ≤ F + v * 2 ^ 35 + 2 ^ 35 ∧ F + v * 2 ^ 35 ≤ u * 2 ^ 35 + K + 304 * 2 ^ 27 := by
    obtain ⟨⟨a, b⟩, c, d⟩ : (u * 256 ≤ b ∧ b ≤ u * 256 + 256) ∧ v * 34359738368 ≤ K ∧ K < v * 34359738368 + 34359738368 :=
      ⟨by omega, hv ▸ ⟨K.div_mul_le_self _, Nat.lt_div_mul_add (by simp)⟩⟩
    constructor <;> linarith only [a, b, c, d, hn, h3.1, h3.2]
  obtain rfl : J = H - (c * others q n n : ℕ) := by rw [Nat.cast_mul]; /-> ⊢ J = ↑H - ↑c * ↑(others q n n) -/ linarith only [hk]
  --> ⊢ |↑(↑(G + u) - ↑(c * W n + v)) - ↑(↑H - ↑(c * others q n n)) / e| ≤ 2
  rify at this hn h4 ⊢
  --> this : ↑u * 2 ^ 35 + ↑K ≤ ↑F + ↑v * 2 ^ 35 + 2 ^ 35 ∧ ↑F + ↑v * 2 ^ 35 ≤ ↑u * 2 ^ 35 + ↑K + 304 * 2 ^ 27
  --> hn : ↑n < 48
  --> h4 : -(1 / 64) ≤ ↑c * ↑(others q n n) / e - ↑c * ↑(W n) - ↑K / 2 ^ 35 ∧ ↑c * ↑(others q n n) / e - ↑c * ↑(W n) - ↑K / 2 ^ 35 ≤ 1 / 64
  --> ⊢ |↑G + ↑u - (↑c * ↑(W n) + ↑v) - (↑H - ↑c * ↑(others q n n)) / e| ≤ 2
  rw [sub_div, abs_le]
  --> ⊢ -2 ≤ ↑G + ↑u - (↑c * ↑(W n) + ↑v) - (↑H / e - ↑c * ↑(others q n n) / e) ∧ ↑G + ↑u - (↑c * ↑(W n) + ↑v) - (↑H / e - ↑c * ↑(others q n n) / e) ≤ 2
  constructor <;> linarith only [this.1, this.2, hn, h4.1, h4.2, h5.1, h5.2]

structure Crt where
  (maL maZ maY maWins maLimbs maClasses dsEw nJ : ℕ)
  (maMod maKey maMult maOff maPage maIdx maWin maZeros maCut maFrac dsRound dsBoost : ℕ → ℕ)
  (wadd maProd maWeight maBase maCount : ℕ → ℕ → ℕ)
  (maPow maInv maClass maLive : N3)
  dsSize : ℕ → ℕ → ℝ
  maJ : ℕ → ℕ → ℕ

namespace Crt
variable (E : Crt) (D : Dim) (I : Inp)

abbrev zp (l g s : ℕ) : ℕ := E.maPow g s (E.maMod l)

def gram (r u v : ℕ) : ℤ :=
  let k := if r < D.nR + 2 then 0 else 1; let w := E.maClass k u v * 48
  crt (E.maLive r u v) (fun l => E.maJ (E.maOff (r / 16) + E.maBase u v + l * 32) (r % 16)) (fun l => E.maFrac (w + l))
    (fun l => ∑ j ∈ range E.maLimbs, 34359738368 ^ j * E.maWeight (w + l) j) * 2 ^ (E.dsRound k + (u / D.d + v / D.d) * E.dsEw) +
      if k = 1 ∧ u = v then 2 ^ E.dsBoost (u / D.d) else 0

structure Ok : Prop where
  pow : ∀ a e q, E.maPow a e q = if e = 0 then 1 else E.maPow (a * a % q) (e / 2) q * (if e % 2 = 0 then 1 else a) % q
  add : E.wadd = fun x y => wsub x (wsub 0 y)

variable {E} {q : ℕ} (ok : E.Ok)
include ok

theorem Ok.arith (hq : 0 < q ∧ q ≤ 2 ^ 29) : Arith E.wadd (1099511627775 / q * q) q :=
  ⟨hq.1, hq.2, fun _ _ _ => by simp only [ok.add, wsub]; split_ifs <;> omega, rfl⟩

theorem Ok.pow_cast (a e : ℕ) : (E.maPow a e q : ZMod q) = a ^ e := by
  induction e using Nat.strong_induction_on generalizing a with | _ e ih =>
  --> ih : ∀ m < e, ∀ (a : ℕ), ↑(E.maPow a m q) = ↑a ^ m
  rw [ok.pow]
  --> ⊢ ↑(if e = 0 then 1 else (E.maPow (a * a % q) (e / 2) q * if e % 2 = 0 then 1 else a) % q) = ↑a ^ e
  split
  --> h✝ : e = 0  ⊢ ↑1 = ↑a ^ e
  · simp [*]
  --> h✝ : ¬e = 0  ⊢ ↑((E.maPow (a * a % q) (e / 2) q * if e % 2 = 0 then 1 else a) % q) = ↑a ^ e
  conv_rhs => rw [← e.div_add_mod 2]
  --> ⊢ ↑((E.maPow (a * a % q) (e / 2) q * if e % 2 = 0 then 1 else a) % q) = ↑a ^ (2 * (e / 2) + e % 2)
  rcases e.mod_two_eq_zero_or_one with h | h <;> simp [h, ih (e / 2) (by omega)] <;> ring

end Crt

theorem interpolate {R : Type} [CommRing R] {n a : ℕ} {V : ℕ → ℕ → R} (f : ℕ → R) (ha : a < n)
    (h : ∀ s < n, ∑ g ∈ range n, V g s * (g : R) ^ a = (if s = a then 1 else 0 : ℕ)) : f a = ∑ g ∈ range n, (∑ s ∈ range n, V g s * f s) * g ^ a := by
  simp only [sum_mul, mul_right_comm _ (f _)]
  --> ⊢ f a = ∑ x ∈ range n, ∑ x_1 ∈ range n, V x x_1 * ↑x ^ a * f x_1
  rw [sum_comm]
  --> ⊢ f a = ∑ y ∈ range n, ∑ x ∈ range n, V x y * ↑x ^ a * f y
  rw [sum_range_congr fun s hs => (sum_mul ..).symm.trans (congrArg (· * f s) (h s hs))]
  --> ⊢ f a = ∑ s ∈ range n, ↑(if s = a then 1 else 0) * f s
  simp [ha]

theorem mod_lt_of {a n m : ℕ} (h : 0 < n ∧ n ≤ m) : a % n < m := (a.mod_lt h.1).trans_le h.2

open Lean Meta in
/-- Simplifies a summand just once, knowing that its index is in range. -/
simproc_decl underRange (Finset.sum (Finset.range _) _) := fun e =>
  return .done ((← Simp.trySimpCongrTheorem? ⟨``sum_range_congr, ``Finset.sum, #[5], 0⟩ e).getD { expr := e })

open Lean Meta Elab Tactic in
/-- Restates each hypothesis `f = fun x => e` as `∀ x, f x = e`. -/
elab "pointwise_defs" : tactic => withMainContext do
  for h in ← getLCtx do
    let some (_, f, v) := (← instantiateMVars h.type).eq? | continue
    unless v.isLambda do continue
    let (t, p) ← lambdaTelescope v fun xs b =>
      return (← mkForallFVars xs (← mkEq (mkAppN f xs) b), ← mkLambdaFVars xs (← xs.foldlM (mkCongrFun · ·) h.toExpr))
    liftMetaTactic fun g => return [(← g.note h.userName p t).2]

open Lean in
def conjuncts (p : Expr) : Expr → List (Expr × Expr)
  | .app (.app (.const ``And _) a) b => conjuncts (mkApp3 (mkConst ``And.left) a b p) a ++ conjuncts (mkApp3 (mkConst ``And.right) a b p) b
  | .mdata _ e => conjuncts p e
  | .forallE .. => []
  | e => [(e, p)]

open Lean Meta Elab Tactic in
/-- `omega`, but fast when the goal is made of conjuncts of the hypotheses. -/
elab "in_range" : tactic => withMainContext do
  let hs ← (← getLCtx).getFVars.toList.flatMapM fun h => return conjuncts h (← instantiateMVars (← inferType h))
  let mut gs := [← getMainGoal]
  repeat
    let g :: rest := gs | break
    gs := rest
    let t := (← instantiateMVars (← g.getType)).consumeMData
    if let some p := hs.lookup t then g.assign p
    else if t.isAppOf ``And then gs := (← g.constructor) ++ gs
    else if (hs.lookup (mkNot t)).isSome then failure
    else if let some p ← observing? (withReducible (g.applyConst ``mod_lt_of <|> g.applyConst `W.MA.Plan.pos <|> g.applyConst ``Nat.le_refl)) then gs := p ++ gs
    else discard <| evalTacticAt (← if t.hasFVar then `(tactic| omega) else `(tactic| decide)) g

set_option hygiene false in
scoped macro "step " x:ident " : " t:term " := " p:term : tactic =>
  `(tactic| (intro $x:ident e; have $(Lean.mkIdent (x.getId.appendBefore "h")):ident : $t := $p; clear e))

set_option hygiene false in
scoped macro "cs " "[" l:Lean.Parser.Tactic.simpLemma,* "]" : tactic =>
  `(tactic| (pointwise_defs; intros; simp (disch := in_range) only [Nat.cast_add, Nat.cast_mul, Nat.cast_sum, ZMod.natCast_mod,
    ↓ar.get_cast, ↓ar.whole_cast, ↓sum_range_one, word_eqs, one_mul, ↓underRange, ↓if_pos, ↓if_neg, Lin.eval_image, $l,*] <;> try simp only [Lin.mul_eval, Lin.sum_eval, ap_sum, ap_smul]))

end W.MA
end

section -- W.MA.Stage
/-! The chains of matrix products in num/gen/ma.py, and what they compute. -/

namespace W.MA
open Finset Matrix Disc

structure Aux extends Crt where
  (advice lag : N3)
  (adviceLen maRow maOwner : ℕ → ℕ)
  maCheb : ℕ → N4
  adviceShift : ℕ

def Aux.adv (E : Aux) (o i : ℕ) : ℤ := limbs (E.adviceLen o) (E.advice o i) * 2 ^ E.adviceShift

def Inp.len (I : Inp) (t k a : ℕ) : ℕ := if k < I.bigCount t then I.bigLen t k a else 0

def lin (P : Plan) (q : ℕ) (co : ℕ → ℕ → ℕ) (st : ℕ) (X : N3) (n o i a : ℕ) : ℕ :=
  let f (k : ℕ) := let b := (n * P.n 0) ^ k; if P.row st o < b then 0 else co (P.row st o / b / n % P.n 0) a * X (P.row st o / b % n) i a
  (f 0 + f 1 + f 2 + f 3 + f 4) % q

section Ring
variable {R : Type*} [CommRing R] {α : Type} (l : Lin α) (c : R) {D : Dim} (x : Fin D.χ → R) (V V' : Mat D R)
  {ι : Type} (s : Finset ι) (G : ι → Mat D R) {a : ℕ}

theorem Lin.mul_eval {R : Type*} [Ring R] (f : α → R) (c : R) : c * l.eval f = l.eval fun m => c * f m := l.map_eval f _ (mul_add c)

theorem Lin.eval_mul {R : Type*} [Ring R] (f : α → R) (c : R) : l.eval f * c = l.eval fun m => f m * c := l.map_eval f (· * c) (add_mul · · c)

theorem Lin.sum_eval {M : Type*} [AddCommGroup M] (f : ι → α → M) :
    ∑ i ∈ s, l.eval (f i) = l.eval fun m => ∑ i ∈ s, f i m := by
  induction l <;> simp [*, sum_add_distrib, smul_sum]

/-- An entry of `V x`. -/
def ap (a : ℕ) : R := if h : a < D.χ then (V *ᵥ x) ⟨a, h⟩ else 0

theorem ap_sum : ap x (∑ i ∈ s, G i) a = ∑ i ∈ s, ap x (G i) a := by
  unfold ap; /-> ⊢ (if h : a < D.χ then ((∑ i ∈ s, G i) *ᵥ x) ⟨a, h⟩ else 0) = ∑ i ∈ s, if h : a < D.χ then (G i *ᵥ x) ⟨a, h⟩ else 0 -/ split <;> simp [sum_mulVec]

theorem ap_smul : ap x (c • V) a = c * ap x V a := by
  unfold ap; /-> ⊢ (if h : a < D.χ then ((c • V) *ᵥ x) ⟨a, h⟩ else 0) = c * if h : a < D.χ then (V *ᵥ x) ⟨a, h⟩ else 0 -/ split <;> simp [smul_mulVec]

theorem ap_eval (f : α → Mat D R) : ap x (l.eval f) a = l.eval fun m => ap x (f m) a :=
  l.map_eval f (ap x · a) fun _ _ => by unfold ap; /-> ⊢ (if h : a < D.χ then ((x✝¹ + x✝) *ᵥ x) ⟨a, h⟩ else 0) = (if h : a < D.χ then (x✝¹ *ᵥ x) ⟨a, h⟩ else 0) + if h : a < D.χ then (x✝ *ᵥ x) ⟨a, h⟩ else 0 -/ split <;> simp [add_mulVec]

theorem ap_mul (A : ℕ → ℕ → R) (h : a < D.χ) : ap x (mat A * V) a = ∑ k ∈ range D.χ, A a k * ap x V k := by
  simp only [ap, h, ← mulVec_mulVec, sum_range, Fin.is_lt, dite_true]
  --> ⊢ (mat A *ᵥ V *ᵥ x) ⟨a, ⋯⟩ = ∑ x_1, A a ↑x_1 * (V *ᵥ x) ⟨↑x_1, ⋯⟩
  rfl

def col (i : ℕ) (k : Fin D.χ) : R := if k = i then 1 else 0

theorem ap_col {i : ℕ} (h : i < D.χ ∧ a < D.χ) : ap (col i) V a = V ⟨a, h.2⟩ ⟨i, h.1⟩ := by
  rw [show col i = Pi.single ⟨i, h.1⟩ (1 : R) by ext; /-> x✝ : Fin D.χ  ⊢ col i x✝ = Pi.single ⟨i, ⋯⟩ 1 x✝ -/ simp [col, Pi.single_apply, Fin.ext_iff]]
  --> ⊢ ap (Pi.single ⟨i, ⋯⟩ 1) V a = V ⟨a, ⋯⟩ ⟨i, ⋯⟩
  simp [ap, h]

end Ring

variable {q : ℕ} {D : Dim} (t : Tab D (ZMod q)) {α : Type}

theorem word_eqs {R : Type*} [CommRing R] (t : Tab D R) : t.word [] = 1 ∧ (∀ e, t.word [e] = t.view e 0) ∧ ∀ u v, t.word (u ++ v) = t.word u * t.word v := by simp [Tab.word]

theorem word_tr (h : t.view 12 0 = t.view 13 0) (h' : t.view 14 0 = t.view 15 0) (w : Word) : (t.word w)ᵀ = t.word (trw w) := by
  have h1 (e) : t.view (trl e) 0 = (t.view e 0)ᵀ := by
    unfold trl
    --> ⊢ t.view (if e = 12 ∨ e = 14 then e else if e % 2 = 0 then e + 1 else e - 1) 0 = (t.view e 0)ᵀ
    split_ifs with a b
    --> a : e = 12 ∨ e = 14  ⊢ t.view e 0 = (t.view e 0)ᵀ
    · exact a.elim (· ▸ h) (· ▸ h')
    --> a : ¬(e = 12 ∨ e = 14);  b : e % 2 = 0  ⊢ t.view (e + 1) 0 = (t.view e 0)ᵀ
    · simp [Tab.view, b, show (e + 1) % 2 = 1 ∧ (e + 1) / 2 = e / 2 by omega]
    --> a : ¬(e = 12 ∨ e = 14);  b : ¬e % 2 = 0  ⊢ t.view (e - 1) 0 = (t.view e 0)ᵀ
    · simp [Tab.view, b, show (e - 1) % 2 = 0 ∧ (e - 1) / 2 = e / 2 by omega]
  simp [trw, Tab.word, transpose_list_prod, Function.comp_def, h1]

/-- `X i` is `l` applied to the probe `x i`, where `V` gives the meaning of a monomial without its first word. -/
abbrev Rep (x : ℕ → Fin D.χ → ZMod q) (m : ℕ) (V : α → ℕ → Mat D (ZMod q)) (X : ℕ → ℕ → ℕ) (l : Lin (Word × α)) : Prop :=
  ∀ i a, i < m ∧ a < D.χ → (X i a : ZMod q) = l.eval fun u => ap (x i) (t.word u.1 * V u.2 i) a

structure Chain (P : Plan) (add co : ℕ → ℕ → ℕ) (h : ℕ) : Prop where
  ar : Arith add h q
  sym : ∀ w, (t.word w)ᵀ = t.word (trw w)
  co : ∀ {α : Type} (l : Lin (Word × α)) (V : Word × α → Mat D (ZMod q)) x c a, a < D.χ →
    ((P.co c).eval fun w => l.eval fun u => ap x (t.word (w.1 ++ u.1) * V u) a) = co c a * l.eval fun u => ap x (t.word u.1 * V u) a

namespace Chain
variable {t} {P : Plan} {add co : ℕ → ℕ → ℕ} {h m st : ℕ} (ok : Chain t P add co h) {x : ℕ → Fin D.χ → ZMod q} {V : α → ℕ → Mat D (ZMod q)} {Y : N3}
  {F : Fam α}
include ok

theorem comb (hY : ∀ s < F.n, Rep t x m V (Y s) (F.get s)) (o : ℕ) : Rep t x m V (lin P q co st Y F.n o) (P.comb st F o) := by
  intro i a H
  --> i a : ℕ;  H : i < m ∧ a < D.χ
  --> ⊢ ↑(lin P q co st Y F.n o i a) = (P.comb st F o).eval fun u => ap (x i) (t.word u.1 * V u.2 i) a
  simp only [lin, Plan.comb, memo_eq, Lin.eval_sum, sum_range_succ, sum_range_zero, zero_add, Lin.eval_ite, Lin.eval_nil, Lin.mul, Lin.eval_bind,
    Lin.eval_image, ok.co _ _ _ _ _ H.2, ZMod.natCast_mod, Nat.cast_add, Nat.cast_ite, Nat.cast_mul, Nat.cast_zero, hY _ (Nat.mod_lt _ F.pos) i a H]

theorem flip {F : Fam Unit} {C : N3 → N3 → Prop} (hY : ∀ s < F.n, Rep t col D.χ (fun _ _ => 1) (Y s) (F.get s))
    (H : ∀ X A, (∀ s < F.flip.n, Rep t col D.χ (fun _ _ => 1) (X s) (F.flip.get s)) → (∀ o, Rep t col D.χ (fun _ _ => 1) (A o) (P.comb st F.flip o)) → C X A) :
    ∀ X, X = (fun s i a => if s % 2 = 0 then Y (s / 2) i a else Y (s / 2) a i) → ∀ A, A = lin P q co st X (2 * F.n) → C X A := by
  rintro X e _ rfl
  --> X : ℕ → ℕ → ℕ → ℕ;  e : X = fun s i a => if s % 2 = 0 then Y (s / 2) i a else Y (s / 2) a i
  --> ⊢ C X (lin P q co st X (2 * F.n))
  refine (fun h => H X (lin P q co st X F.flip.n) h (ok.comb (F := F.flip) h)) ?_
  --> ⊢ ∀ s < F.flip.n, Rep t col D.χ (fun x x_1 => 1) (X s) (F.flip.get s)
  intro s hs i a H
  --> s : ℕ;  hs : s < F.flip.n;  i a : ℕ;  H : i < D.χ ∧ a < D.χ
  --> ⊢ ↑(X s i a) = (F.flip.get s).eval fun u => ap (col i) (t.word u.1 * (fun x x_1 => 1) u.2 i) a
  have := hY _ (Nat.div_lt_of_lt_mul hs)
  --> this : Rep t col D.χ (fun x x_1 => 1) (Y (s / 2)) (F.get (s / 2))
  simp only [e, Fam.flip]
  --> ⊢ ↑(if s % 2 = 0 then Y (s / 2) i a else Y (s / 2) a i) = (if s % 2 = 0 then F.get (s / 2) else (F.get (s / 2)).image fun u => (trw u.1, ())).eval fun u => ap (col i) (t.word u.1 * 1) a
  split
  --> h✝ : s % 2 = 0  ⊢ ↑(Y (s / 2) i a) = (F.get (s / 2)).eval fun u => ap (col i) (t.word u.1 * 1) a
  · exact this i a H
  --> h✝ : ¬s % 2 = 0
  --> ⊢ ↑(Y (s / 2) a i) = ((F.get (s / 2)).image fun u => (trw u.1, ())).eval fun u => ap (col i) (t.word u.1 * 1) a
  · simp only [this a i H.symm, Lin.eval_image, ← ok.sym, mul_one, ap_col _ H, ap_col _ H.symm, transpose_apply]

theorem level {A : N3} {τ} {c w : ℕ} {C : N3 → Prop} (hw : 0 < w) (hA : ∀ o, Rep t col D.χ (fun _ _ => 1) (A o) (τ o)) (hY : ∀ s < F.n, Rep t x m V (Y s) (F.get s))
    (H : letI G := P.level (P.n c) τ st F; ∀ X, (∀ s < G.n, Rep t x m V (X s) (G.get s)) → C X) :
    letI L := Lay.mk (P.n c) D.χ 1 1 D.χ 1 14; letI M := Lay.mk (P.n st) m 1 1 D.χ w 14; letI N := Lay.mk (P.n (st + 1)) m 1 1 D.χ w 14
    ∀ l, l = lin P q co st Y F.n → ∀ B, B = M.word 1 1 q (fun c i _ _ k => l c i k) →
    ∀ f, f = kernel add h L.step (L.word 1 0 q fun e a _ _ k => A e k a) M B → ∀ d, d = (fun i j i' j' => whole q f L M i j 0 i' j' 0) →
    ∀ S, S = (fun p i a => N.get 0 (N.word 0 0 q fun p i _ _ a => letI w := P.row (st + 1) p; d (w % P.n c) a (w / P.n c % P.n st) i) p i 0 0 a) →
    ∀ X, X = (fun s i a => if s < F.n then Y s i a else S (s - F.n) i a) → C X := by
  rintro _ rfl _ rfl _ rfl _ rfl _ rfl _ rfl
  refine H _ fun s hs i a b => ?_
  --> s : ℕ;  hs : s < (P.level (P.n c) τ st F).n;  i a : ℕ;  b : i < m ∧ a < D.χ  ⊢ (long)
  simp only [Plan.level] at hs ⊢
  --> hs : s < F.n + P.n (st + 1)  ⊢ (long)
  split
  --> h✝ : s < F.n  ⊢ ↑(Y s i a) = (F.get s).eval fun u => ap (x i) (t.word u.1 * V u.2 i) a
  · exact hY s ‹_› i a b
  --> h✝ : ¬s < F.n  ⊢ (long)
  rw [ok.ar.get_cast (by omega), ok.ar.whole_cast (by simp [Nat.mod_lt, P.pos, b]) (by simp [Nat.mod_lt, P.pos, b, hw]), sum_range_one,
    sum_range_congr fun l hl => congrArg₂ _ (hA _ l a ⟨hl, b.2⟩) (ok.comb hY _ i l ⟨b.1, hl⟩)]
  --> ⊢ (∑ l ∈ range D.χ, ((τ (P.row (st + 1) (s - F.n) % P.n c)).eval fun u => ap (col l) (t.word u.1 * (fun x x_1 => 1) u.2 l) a) * (P.comb st F (P.row (st + 1) (s - F.n) / P.n c % P.n st)).eval fun u => ap (x i) (t.word u.1 * V u.2 i) l) = ((τ (P.row (st + 1) (s - F.n) % P.n c)).mul (P.comb st F (P.row (st + 1) (s - F.n) / P.n c % P.n st))).eval fun u => ap (x i) (t.word u.1 * V u.2 i) a
  simp only [Lin.eval_mul]
  --> ⊢ (∑ x_1 ∈ range D.χ, … fun m => ap (col x_1) (t.word m.1 * 1) a * … fun u => ap (x i) (t.word u.1 * V u.2 i) x_1) = …
  simp only [Lin.mul_eval, Lin.sum_eval, Lin.mul, Lin.eval_bind, Lin.eval_image, word_eqs, mul_assoc, mul_one, sum_range, ap_col _ ⟨Fin.is_lt _, b.2⟩]
  --> ⊢ (… fun m_1 => … fun m_2 => ∑ x_1, t.word m_1.1 ⟨a, ⋯⟩ ⟨↑x_1, ⋯⟩ * ap (x i) (t.word m_2.1 * V m_2.2 i) ↑x_1) = ….eval fun a_1 => ….eval fun a_2 => ap (x i) (t.word a_1.1 * (t.word a_2.1 * V a_2.2 i)) a
  simp only [ap, b, Fin.is_lt, dite_true, ← mulVec_mulVec]
  --> ⊢ (… fun m_1 => … fun m_2 => ∑ x_1, t.word m_1.1 ⟨a, ⋯⟩ ⟨↑x_1, ⋯⟩ * (t.word m_2.1 *ᵥ V m_2.2 i *ᵥ x i) ⟨↑x_1, ⋯⟩) = … fun a_1 => … fun a_2 => (t.word a_1.1 *ᵥ t.word a_2.1 *ᵥ V a_2.2 i *ᵥ x i) ⟨a, ⋯⟩
  rfl

end Chain

end W.MA
end

section -- W.MA.Cheb
/-! The probe. Its entries are orthogonal polynomials, so a wrong trace makes a nonzero polynomial. -/

namespace W.MA
open Finset Matrix Polynomial

attribute [local instance high] DivisionRing.toNontrivial -- The default route is through regular local rings.

def cheb {R : Type*} [CommRing R] (y : R) : ℕ → R
  | 0 => 1
  | 1 => y
  | n + 2 => y * cheb y (n + 1) - cheb y n

def qf {R : Type*} [CommRing R] {n : ℕ} (x : Fin n → R) (Y : Matrix (Fin n) (Fin n) R) : R := x ⬝ᵥ Y *ᵥ x

variable {F : Type} [Field F]

theorem cheb_orth : ∃ L : F[X] →ₗ[F] F, ∀ i j, L (cheb X i * cheb X j) = if i = j then 1 else 0 := by
  obtain ⟨J, hJ⟩ : ∃ J : Module.End F (ℕ → F), ∀ f k, J f k = f (k + 1) + (if k = 0 then 0 else 1) * f (k - 1) :=
    ⟨.pi fun k => .proj (k + 1) + (if k = 0 then 0 else 1 : F) • .proj (k - 1), fun _ _ => rfl⟩
  have h (i) : ∀ f, aeval J (cheb (X : F[X]) i) f 0 = f i := by
    induction i using Nat.twoStepInduction <;> simp [cheb, mul_comm X, *]
  have h' (j) : ∀ i, aeval J (cheb (X : F[X]) j) (fun i => if i = 0 then 1 else 0) i = if i = j then 1 else 0 := by
    induction j using Nat.twoStepInduction <;> rintro (_ | i) <;> simp [cheb, *]
  exact ⟨.proj 0 ∘ₗ LinearMap.applyₗ (fun i => if i = 0 then 1 else 0) ∘ₗ (aeval J).toLinearMap, by simp [h, h']⟩

theorem cheb_degree (i : ℕ) : (cheb (X : F[X]) i).degree = i := by
  induction i using Nat.twoStepInduction with
  --> a : (cheb X i).degree = ↑i;  b : (cheb X (i + 1)).degree = ↑(i + 1)
  --> ⊢ (cheb X (i + 2)).degree = ↑(i + 2)
  | more i a b => rw [cheb, degree_sub_eq_left_of_degree_lt] <;> simp only [degree_mul, degree_X, a, b] <;> norm_cast <;> omega
  | _ => simp [cheb]

/-- One identity gives two traces, since they depend only on the remainders by two coprime polynomials. -/
theorem few_roots {n : ℕ} (hn : 0 < n) (Y : ℕ → Matrix (Fin n) (Fin n) F) (a : ℕ → ℕ → F) (s : Finset F) (hc : 3 * n + 1 < #s)
    (hs : ∀ y ∈ s, ∑ o ∈ range 2, cheb y (n + 1 - o) * qf (fun i => cheb y i) (Y o) =
      ∑ i ∈ range (n + 1), (a 0 i * cheb y (n + 1) + (a 1 i + a 2 i * cheb y (n + 1)) * cheb y n) * cheb y i) : ∀ o < 2, trace (Y o) = a o 0 := by
  have ev (y : F) (i) : (cheb X i).eval y = cheb y i := by induction i using Nat.twoStepInduction <;> simp [cheb, *]
  have deg (i) := natDegree_eq_of_degree_eq_some (cheb_degree (F := F) i)
  --> deg : ∀ (i : ℕ), (cheb X i).natDegree = i
  have co (i) : IsCoprime (cheb (X : F[X]) i) (cheb X (i + 1)) := by
    induction i with
    --> ⊢ IsCoprime (cheb X 0) (cheb X (0 + 1))
    | zero => exact isCoprime_one_left
    --> ih : IsCoprime (cheb X i) (cheb X (i + 1))  ⊢ IsCoprime (cheb X (i + 1)) (cheb X (i + 1 + 1))
    | succ i ih => obtain ⟨u, v, h⟩ := ih; /-> u v : F[X];  h : u * cheb X i + v * cheb X (i + 1) = 1 -/ exact ⟨v + u * X, -u, by rw [cheb, ← h]; /-> ⊢ (v + u * X) * cheb X (i + 1) + -u * (X * cheb X (i + 1) - cheb X i) = u * cheb X i + v * cheb X (i + 1) -/ ring⟩
  obtain ⟨L, hL⟩ := cheb_orth (F := F)
  --> L : F[X] →ₗ[F] F;  hL : ∀ (i j : ℕ), L (cheb X i * cheb X j) = if i = j then 1 else 0
  have pow (k) : ∀ m, k < m → L (cheb X m * X ^ k) = 0 := by
    induction k with
    --> ⊢ ∀ (m : ℕ), 0 < m → L (cheb X m * X ^ 0) = 0
    | zero => exact fun m h => (hL m 0).trans (if_neg h.ne')
    | succ k ih =>
      --> ih : ∀ (m : ℕ), k < m → L (cheb X m * X ^ k) = 0
      --> ⊢ ∀ (m : ℕ), k + 1 < m → L (cheb X m * X ^ (k + 1)) = 0
      rintro (_ | m) h
      --> h : k + 1 < 0  ⊢ L (cheb X 0 * X ^ (k + 1)) = 0
      · omega
      --> m : ℕ;  h : k + 1 < m + 1  ⊢ L (cheb X (m + 1) * X ^ (k + 1)) = 0
      rw [show cheb X (m + 1) * X ^ (k + 1) = cheb X (m + 2) * X ^ k + cheb X m * (X : F[X]) ^ k by rw [cheb]; ring, map_add, ih, ih, add_zero] <;> omega
  have low {m f} (h : cheb X m ∣ f) (hd : f.natDegree < 2 * m) : L f = 0 := by
    obtain ⟨g, rfl⟩ := h
    --> g : F[X];  hd : (cheb X m * g).natDegree < 2 * m  ⊢ L (cheb X m * g) = 0
    rcases eq_or_ne g 0 with rfl | h
    --> hd : (cheb X m * 0).natDegree < 2 * m  ⊢ L (cheb X m * 0) = 0
    · simp
    --> h : g ≠ 0
    rw [natDegree_mul (ne_zero_of_coe_le_degree (cheb_degree m).ge) h, deg] at hd
    --> hd : m + g.natDegree < 2 * m
    rw [g.as_sum_range' m (by omega)]
    --> ⊢ L (cheb X m * ∑ i ∈ range m, (monomial i) (g.coeff i)) = 0
    simp only [mul_sum, map_sum, ← smul_X_eq_monomial, mul_smul_comm, map_smul]
    --> ⊢ ∑ x ∈ range m, g.coeff x • L (cheb X m * X ^ x) = 0
    exact sum_eq_zero (by simp +contextual [pow])
  let r (o) : F[X] := ∑ i ∈ range (n + 1), a o i • (cheb X i * cheb X 0)
  let f (o) : F[X] := ∑ i : Fin n, ∑ j : Fin n, Y o i j • (cheb X i * cheb X j) - r o
  have d (c : F) {i j m} (h : i + j ≤ m) := (natDegree_smul_le c _).trans ((natDegree_mul_le_of_le (deg i).le (deg j).le).trans h)
  --> d : ∀ (c : F) {i j m : ℕ}, i + j ≤ m → (c • (cheb X i * cheb X j)).natDegree ≤ m
  have dr (o) : (r o).natDegree ≤ n := natDegree_sum_le_of_forall_le _ _ fun i hi => d _ (mem_range_succ_iff.1 hi)
  have df (o) : (f o).natDegree ≤ 2 * n - 1 := (natDegree_sub_le _ _).trans
    (max_le (natDegree_sum_le_of_forall_le _ _ fun i _ => natDegree_sum_le_of_forall_le _ _ fun j _ => d _ (by omega)) ((dr o).trans (by omega)))
  have e : cheb X (n + 1) * (f 0 - cheb X n * r 2) = -(cheb X n * f 1) := by
    refine eq_of_natDegree_lt_card_of_eval_eq' _ _ s (fun y hy => ?_) ?_
    --> y : F;  hy : y ∈ s  ⊢ eval y (cheb X (n + 1) * (f 0 - cheb X n * r 2)) = eval y (-(cheb X n * f 1))
    · specialize hs y hy
      --> hs : ∑ o ∈ range 2, cheb y (n + 1 - o) * qf (fun i => cheb y ↑i) (Y o) = ∑ i ∈ range (n + 1), (a 0 i * cheb y (n + 1) + (a 1 i + a 2 i * cheb y (n + 1)) * cheb y n) * cheb y i
      have c (a b c u v w : F) : (a * u + (b + c * u) * v) * w = u * (a * w) + v * (b * w) + u * v * (c * w) := by ring
      simp only [c, sum_add_distrib, ← mul_sum, sum_range_succ _ 1] at hs
      --> hs : ∑ o ∈ range 1, … + cheb y (n + 1 - 1) * qf (fun i => cheb y ↑i) (Y 1) = cheb y (n + 1) * ∑ i ∈ range (n + 1), a 0 i * cheb y i + cheb y n * ∑ i ∈ range (n + 1), a 1 i * cheb y i + cheb y (n + 1) * cheb y n * ∑ i ∈ range (n + 1), a 2 i * cheb y i
      have h (Y : Matrix (Fin n) (Fin n) F) : ∑ i, ∑ j, Y i j * (cheb y i * cheb y j) = qf (fun i => cheb y i) Y := by
        simp [qf, mulVec, dotProduct, mul_sum, mul_left_comm]
      simp [f, r, eval_finsetSum, ev, cheb, h] at hs ⊢
      --> hs : cheb y (n + 1) * qf (fun i => cheb y ↑i) (Y 0) + cheb y n * qf (fun i => cheb y ↑i) (Y 1) = …
      --> ⊢ cheb y (n + 1) * (qf (fun i => cheb y ↑i) (Y 0) - ∑ x ∈ range (n + 1), a 0 x * cheb y x - cheb y n * ∑ x ∈ range (n + 1), a 2 x * cheb y x) = -(cheb y n * (qf (fun i => cheb y ↑i) (Y 1) - ∑ x ∈ range (n + 1), a 1 x * cheb y x))
      linear_combination hs
    --> ⊢ max (cheb X (n + 1) * (f 0 - cheb X n * r 2)).natDegree (-(cheb X n * f 1)).natDegree < #s
    · grw [natDegree_neg, natDegree_mul_le, natDegree_mul_le, natDegree_sub_le (f 0), natDegree_mul_le, df, df, dr, deg, deg]
      --> ⊢ max (n + 1 + max (2 * n - 1) (n + n)) (n + (2 * n - 1)) < #s
      omega
  intro o ho
  --> o : ℕ;  ho : o < 2
  suffices L (f o) = 0 by simpa [f, r, hL, trace, Fin.val_inj, sub_eq_zero]
  have := df o
  --> this : (f o).natDegree ≤ 2 * n - 1
  interval_cases o
  --> ho : 0 < 2;  this : (f 0).natDegree ≤ 2 * n - 1  ⊢ L (f 0) = 0
  · exact low ((dvd_sub_left (dvd_mul_right _ _)).1 ((co n).dvd_of_dvd_mul_left ⟨_, e.trans (mul_neg ..).symm⟩)) (by omega)
  --> ho : 1 < 2;  this : (f 1).natDegree ≤ 2 * n - 1  ⊢ L (f 1) = 0
  · exact low ((co n).symm.dvd_of_dvd_mul_left (dvd_neg.1 ⟨_, e.symm⟩)) (by omega)

end W.MA
end

section -- W.MA.Cut
/-! Each term as the trace of a matrix, and its reduction modulo a prime. -/

namespace W.MA
open Finset Matrix Disc

variable {R : Type*} [CommRing R] {D : Dim} (t : Tab D R) {α : Type} (l : Lin α) (x : Fin D.χ → R) (X Y : Mat D R)

def quad (J : ℕ → ℕ → ℕ → ℕ → R) (B C : Fin 3 → ℕ → Mat D R) : Mat D R :=
  ∑ b : Fin 3, ∑ i ∈ range D.d, ∑ c : Fin 3, ∑ j ∈ range D.d, J b i c j • ((B b i)ᵀ * C c j)

def piece (n : ℕ) : Term → Mat D R
  | .dot v x y => t.γv v n • ((t.vec x n)ᵀ * t.vec y n)
  | .pair v x y => t.γv v n • ((t.vec x n)ᵀ * t.vec y (D.nF - 1 - n))
  | .wSq v z F => let B (c i) := F.eval fun f => t.site f.1 c i * t.vec f.2 n; t.γv v n • quad (t.I (t.row z n)) B B
  | .opSq z B => quad (t.I (t.row z 0)) (t.site B) (t.site B)
  | .witSq y => let Y := y.eval fun m => t.view m.1 n * t.word m.2; t.ω n • (Yᵀ * Y)
  | .coefSq B => quad (fun b i c j => if b = c ∧ i = j then t.ω (D.K + (3 * i + b)) else 0) (t.site B) (t.site B)
  | .gramSq z B => letI G := t.gram (t.row z 0) (t.site B) 1 (t.site B); Gᵀ * G
  | .vecSq x => letI G := ∑ n ∈ range D.nN, t.γv 0 n • ((t.vec x n)ᵀ * t.vec x n); Gᵀ * G

/-- The steps of the last loop that add to a term. -/
def nodes (D : Dim) (e : ℕ) : Term → Finset ℕ
  | .dot .. | .wSq .. => range D.nN
  | .pair .. => range D.nF
  | .witSq _ => range D.K
  | .gramSq .. | .vecSq _ => range 1
  | .opSq .. | .coefSq _ => {D.nN + e}

def cut (T : Term) : Mat D R := ∑ n ∈ nodes D 0 T, piece t n T

def cutAll (Q : Total) : Mat D R := Q.eval fun m => t.w m.1 • cut t m.2

theorem trace_cutAll (Q : Total) : trace (cutAll t Q) = t.total Q := by
  refine (Q.map_eval _ _ trace_add).trans (congrArg Q.eval (funext fun m => ?_))
  --> m : ℕ × Term  ⊢ trace (t.w m.1 • cut t m.2) = t.w m.1 * t.term m.2
  cases m.2 <;> simp +unfoldPartialApp only [cut, nodes, piece, sum_singleton, Tab.term, Tab.wDot, Tab.dot, Tab.pair, Tab.witSq, trace_smul, trace_sum, smul_eq_mul]
  --> v✝ z✝ : ℕ;  F✝ : Lin (Op × Vec)
  --> ⊢ t.w m.1 * ∑ x ∈ range D.nN, t.γv v✝ x * trace (quad (t.I (t.row z✝ x)) (fun c i => F✝.eval fun f => t.site f.1 c i * t.vec f.2 x) fun c i => F✝.eval fun f => t.site f.1 c i * t.vec f.2 x) = t.w m.1 * F✝.eval fun f => F✝.eval fun g => ∑ x ∈ range D.nN, t.γv v✝ x * ((t.vec f.2 x)ᵀ * (t.gram (t.row z✝ x) (t.site f.1) 1 (t.site g.1) * t.vec g.2 x)).trace
  case wSq v z F =>
    --> v z : ℕ;  F : Lin (Op × Vec)
    --> ⊢ t.w m.1 * ∑ x ∈ range D.nN, t.γv v x * trace (quad (t.I (t.row z x)) (fun c i => F.eval …) fun c i => F.eval …) = t.w m.1 * F.eval fun f => F.eval fun g => ∑ x ∈ range D.nN, t.γv v x * ((t.vec f.2 x)ᵀ * (t.gram (t.row z x) (t.site f.1) 1 (t.site g.1) * t.vec g.2 x)).trace
    simp only [← Lin.sum_eval, ← Lin.mul_eval, quad, Tab.gram, sum_mul, mul_sum (R := Mat D R), trace_sum, smul_mul_assoc, mul_smul_comm, trace_smul, smul_eq_mul]
    have h (f g : _ → Mat D R) : trace ((F.eval f)ᵀ * F.eval g) = F.eval fun u => F.eval fun v => trace ((f u)ᵀ * g v) := by
      rw [F.map_eval f _ transpose_add, Lin.eval_mul]
      --> ⊢ (F.eval fun m => (f m)ᵀ * F.eval g).trace = F.eval fun u => F.eval fun v => ((f u)ᵀ * g v).trace
      simp only [Lin.mul_eval, F.map_eval (M := Mat D R) _ _ trace_add]
    simp only [h, transpose_mul, mul_one, mul_assoc]
  --> z✝ : ℕ;  B✝ : Op
  --> ⊢ t.w m.1 * trace (quad (t.I (t.row z✝ 0)) (t.site B✝) (t.site B✝)) = t.w m.1 * trace (t.gram (t.row z✝ 0) (t.site B✝) 1 (t.site B✝))
  all_goals simp +contextual [quad, Tab.gram, ite_and, Fin.val_inj, ← mem_range, -Finset.mem_range]

theorem total_cast (I : Inp) (Q : Total) : ((I.tab D ℤ).total Q : R) = (I.tab D R).total Q := by
  obtain ⟨f, hT, hs, hm, ht⟩ : ∃ f : Mat D ℤ →+* Mat D R, (∀ X, f Xᵀ = (f X)ᵀ) ∧ (∀ (c : ℤ) X, f (c • X) = c • f X) ∧
      (∀ A, f (mat A) = mat fun a b => (A a b : R)) ∧ ∀ X, (trace X : ℤ) = trace (f X) :=
    ⟨(Int.castRingHom R).mapMatrix, fun _ => rfl, map_zsmul _, fun _ => rfl, AddMonoidHom.map_trace (Int.castRingHom R)⟩
  have he {α : Type} (l : Lin α) (g) := l.map_eval g f f.map_add
  --> he : ∀ {α : Type} (l : Lin α) (g : α → Mat D ℤ), f (l.eval g) = l.eval fun a => f (g a)
  have hv (y k) : f ((I.tab D ℤ).view y k) = (I.tab D R).view y k := by simp only [Tab.view, apply_ite f, hT, mats, hm]; /-> ⊢ (if y % 2 = 0 then mat fun a b => ↑((I.tab D ℤ).big (y / 2) k a b) else (mat fun a b => ↑((I.tab D ℤ).big (y / 2) k a b))ᵀ) = if y % 2 = 0 then mat ((I.tab D R).big (y / 2) k) else (mat ((I.tab D R).big (y / 2) k))ᵀ -/ rfl
  have hu (a c k) : f ((I.tab D ℤ).unit a c k) = (I.tab D R).unit a c k := by simp only [Tab.unit, apply_ite f, map_zero, mats, hm]; /-> ⊢ (if c = a then mat fun a b => ↑((I.tab D ℤ).M k a b) else 0) = if c = a then mat ((I.tab D R).M k) else 0 -/ rfl
  have hw (w) : f ((I.tab D ℤ).word w) = (I.tab D R).word w := by simp [Tab.word, map_list_prod, Function.comp_def, hv]
  have hI (r a i b j) : (I.tab D R).I r a i b j = (I.tab D ℤ).I r a i b j := rfl
  have hp (i j) : (I.tab D R).β i j = (I.tab D ℤ).β i j ∧ (I.tab D R).b i j = (I.tab D ℤ).b i j ∧ (I.tab D R).γv i j = (I.tab D ℤ).γv i j ∧
    (I.tab D R).row i j = (I.tab D ℤ).row i j := ⟨rfl, rfl, rfl, rfl⟩
  have hq (i) : (I.tab D R).ω i = (I.tab D ℤ).ω i ∧ (I.tab D R).w i = (I.tab D ℤ).w i := ⟨rfl, rfl⟩
  have hc (n c) : f ((I.tab D ℤ).core n c) = (I.tab D R).core n c := by
    cases c <;> simp only [Tab.core, Tab.wit, Tab.T, Tab.gram, Tab.coef, map_sum, map_mul, Int.cast_smul_eq_zsmul, *]
  rw [← trace_cutAll, ← trace_cutAll, ht, cutAll, he]
  --> ⊢ trace (Lin.eval Q fun a => f ((I.tab D ℤ).w a.1 • cut (I.tab D ℤ) a.2)) = trace (cutAll (I.tab D R) Q)
  refine congrArg _ (congrArg Q.eval (funext fun m => ?_))
  --> m : ℕ × Term  ⊢ f ((I.tab D ℤ).w m.1 • cut (I.tab D ℤ) m.2) = (I.tab D R).w m.1 • cut (I.tab D R) m.2
  cases m.2 <;> simp only [cut, piece, quad, Tab.gram, map_one, Tab.vec, Tab.site, map_sum, map_mul, Int.cast_smul_eq_zsmul, ite_smul, zero_smul, apply_ite f, map_zero, *]

theorem qf_sum (s : Finset α) (G : α → Mat D R) : qf x (∑ i ∈ s, G i) = ∑ i ∈ s, qf x (G i) := by
  simp [qf, sum_mulVec, dotProduct_sum]

theorem qf_smul (c : R) : qf x (c • X) = c * qf x X := by simp [qf, smul_mulVec]

theorem qf_eval (G : α → Mat D R) : qf x (l.eval G) = l.eval fun m => qf x (G m) := l.map_eval G _ (by simp [qf, add_mulVec])

theorem qf_mul : qf x (Xᵀ * Y) = ∑ a ∈ range D.χ, ap x X a * ap x Y a := by
  rw [qf, ← mulVec_mulVec, dotProduct_mulVec, vecMul_transpose]
  --> ⊢ X *ᵥ x ⬝ᵥ Y *ᵥ x = ∑ a ∈ range D.χ, ap x X a * ap x Y a
  simp [sum_range, ap, dotProduct]

theorem site_part (B : Op) (c : Fin 3) (i : ℕ) : t.site B c i = (part B c).eval fun u => t.word u.1 * (mats t.M i * t.word u.2) := by
  simp [Tab.site, part, Tab.unit, mul_assoc]

def _root_.W.Disc.Tab.back (Z : ℕ → ℕ → Mat D R) : Core × Word → Mat D R
  | (c@(.A ..), w) => t.core 0 c * t.word w
  | (c@(.T ..), _) => ∑ n ∈ range D.nN, t.core n c * Z 0 n
  | (c@(.wit _), _) => ∑ n ∈ range D.nN, t.core n c * Z 1 n

variable (Z : ℕ → ℕ → Mat D R)

theorem back_wit : t.back Z (.wit 2, []) = ∑ k ∈ range D.K, t.view 2 k * ∑ n ∈ range D.nN, t.b k n • Z 1 n := by
  simp only [Tab.back, Tab.core, Tab.wit, sum_mul, mul_sum, smul_mul_assoc, mul_smul_comm, sum_comm (t := range D.nN)]

section
variable (gram : ∀ r (a b : Fin 3) X, t.gram r (t.unit a) X (t.unit b) = ∑ j ∈ range D.d, ∑ i ∈ range D.d, t.I r a j b i • (t.view 0 j * X * t.view 0 i))
include gram

theorem back_T {J : ℕ → ℕ → ℕ → R} (h : D.nN + D.nM ≤ D.nR + 1) (hT : ∀ r i j, r < D.nR ∧ i < D.d ∧ j < D.d → t.I r 0 j 0 i = ∑ s ∈ range D.nR, J s j i * s ^ r) :
    t.back Z (.T 0 0 [] 2 [], []) = ∑ j ∈ range D.d, t.view 0 j * ∑ k ∈ range D.K, t.view 2 k *
      ∑ r ∈ range D.nR, (∑ m ∈ range D.nM, r ^ m * t.β k m) • ∑ i ∈ range D.d, J r j i • (t.view 0 i * ∑ n ∈ range D.nN, (r ^ n : R) • Z 0 n) := by
  simp (disch := in_range) only [Tab.back, Tab.core, Tab.T, ↓underRange, gram, Fin.val_zero, hT]
  --> ⊢ ∑ i ∈ range D.nN, (∑ i_1 ∈ range D.nM, ∑ i_2 ∈ range D.d, ∑ i_3 ∈ range D.d, (∑ s ∈ range D.nR, J s i_2 i_3 * ↑s ^ (i + i_1)) • (t.view 0 i_2 * t.coef (fun k => t.word [] * t.view 2 k * t.word []) i_1 * t.view 0 i_3)) * Z 0 i = …
  simp only [Tab.coef, word_eqs, mul_one, one_mul, sum_mul, mul_sum, smul_mul_assoc, mul_smul_comm, smul_sum, sum_smul, mul_assoc]
  simp only [sum_comm (t := range D.nR)]
  congr! 1
  --> x✝ : ℕ;  a✝ : x✝ ∈ range D.nR
  --> ⊢ ∑ x ∈ range D.nN, ∑ x_1 ∈ range D.nM, ∑ x_2 ∈ range D.d, ∑ x_3 ∈ range D.d, ∑ x_4 ∈ range D.K, (J x✝ x_2 x_3 * ↑x✝ ^ (x + x_1)) • t.β x_4 x_1 • (t.view 0 x_2 * (t.view 2 x_4 * (t.view 0 x_3 * Z 0 x))) = ∑ x ∈ range D.d, ∑ x_1 ∈ range D.K, ∑ x_2 ∈ range D.d, ∑ x_3 ∈ range D.nN, ∑ x_4 ∈ range D.nM, (↑x✝ ^ x_4 * t.β x_1 x_4) • J x✝ x x_2 • ↑x✝ ^ x_3 • (t.view 0 x * (t.view 2 x_1 * (t.view 0 x_2 * Z 0 x_3)))
  simp only [sum_comm (t := range D.nN)]
  --> ⊢ … = ∑ y ∈ range D.nN, ∑ x ∈ range D.d, ∑ x_1 ∈ range D.K, ∑ x_2 ∈ range D.d, ∑ x_3 ∈ range D.nM, (↑x✝ ^ x_3 * t.β x_1 x_3) • J x✝ x x_2 • ↑x✝ ^ y • (t.view 0 x * (t.view 2 x_1 * (t.view 0 x_2 * Z 0 y)))
  congr! 1
  --> a✝¹ : x✝¹ ∈ range D.nR;  a✝ : x✝ ∈ range D.nN
  --> ⊢ ∑ x ∈ range D.nM, ∑ x_1 ∈ range D.d, ∑ x_2 ∈ range D.d, ∑ x_3 ∈ range D.K, (J x✝¹ x_1 x_2 * ↑x✝¹ ^ (x✝ + x)) • t.β x_3 x • (t.view 0 x_1 * (t.view 2 x_3 * (t.view 0 x_2 * Z 0 x✝))) = ∑ x ∈ range D.d, ∑ x_1 ∈ range D.K, ∑ x_2 ∈ range D.d, ∑ x_3 ∈ range D.nM, (↑x✝¹ ^ x_3 * t.β x_1 x_3) • J x✝¹ x x_2 • ↑x✝¹ ^ x✝ • (t.view 0 x * (t.view 2 x_1 * (t.view 0 x_2 * Z 0 x✝)))
  simp only [sum_comm (t := range D.nM)]
  --> ⊢ … = ∑ y ∈ range D.nM, ∑ x ∈ range D.d, ∑ x_1 ∈ range D.K, ∑ x_2 ∈ range D.d, (↑x✝¹ ^ y * t.β x_1 y) • …
  congr! 1
  --> a✝² : x✝² ∈ range D.nR;  a✝¹ : x✝¹ ∈ range D.nN;  a✝ : x✝ ∈ range D.nM
  --> ⊢ ∑ x ∈ range D.d, ∑ x_1 ∈ range D.d, ∑ x_2 ∈ range D.K, (J x✝² x x_1 * ↑x✝² ^ (x✝¹ + x✝)) • t.β x_2 x✝ • (t.view 0 x * (t.view 2 x_2 * (t.view 0 x_1 * Z 0 x✝¹))) = ∑ x ∈ range D.d, ∑ x_1 ∈ range D.K, ∑ x_2 ∈ range D.d, (↑x✝² ^ x✝ * t.β x_1 x✝) • J x✝² x x_2 • ↑x✝² ^ x✝¹ • (t.view 0 x * (t.view 2 x_1 * (t.view 0 x_2 * Z 0 x✝¹)))
  simp only [sum_comm (t := range D.K)]
  --> ⊢ ∑ y ∈ range D.K, ∑ x ∈ range D.d, ∑ x_1 ∈ range D.d, (J x✝² x x_1 * ↑x✝² ^ (x✝¹ + x✝)) • t.β y x✝ • (t.view 0 x * (t.view 2 y * (t.view 0 x_1 * Z 0 x✝¹))) = ∑ y ∈ range D.K, ∑ x ∈ range D.d, ∑ x_1 ∈ range D.d, (↑x✝² ^ x✝ * t.β y x✝) • J x✝² x x_1 • ↑x✝² ^ x✝¹ • (t.view 0 x * (t.view 2 y * (t.view 0 x_1 * Z 0 x✝¹)))
  congr! 3
  --> a✝⁵ : x✝⁵ ∈ range D.nR;  a✝⁴ : x✝⁴ ∈ range D.nN;  a✝³ : x✝³ ∈ range D.nM;  a✝² : x✝² ∈ range D.K
  --> a✝¹ : x✝¹ ∈ range D.d;  a✝ : x✝ ∈ range D.d
  --> ⊢ (J x✝⁵ x✝¹ x✝ * ↑x✝⁵ ^ (x✝⁴ + x✝³)) • t.β x✝² x✝³ • (t.view 0 x✝¹ * (t.view 2 x✝² * (t.view 0 x✝ * Z 0 x✝⁴))) = (↑x✝⁵ ^ x✝³ * t.β x✝² x✝³) • J x✝⁵ x✝¹ x✝ • ↑x✝⁵ ^ x✝⁴ • (t.view 0 x✝¹ * (t.view 2 x✝² * (t.view 0 x✝ * Z 0 x✝⁴)))
  module

theorem back_defect (hv : ∀ v < 3, ∀ k, (t.view v k)ᵀ = t.view v k) (hI : ∀ r i j, t.I r 0 i 0 j = t.I r 0 j 0 i) (hS : (t.word [12])ᵀ = t.word [12])
    {x : Vec} {y : ℕ → Vec} (eZ : ∀ z n, Z z n = t.γv 0 n • t.vec (y z) n) (h : x.Same (defect [] [12]) ∧ (y 0).Same (defect [12] [12]) ∧ (y 1).Same (defect [] [12])) :
    ∑ n ∈ range D.nN, t.γv 0 n • ((t.vec x n)ᵀ * t.vec x n) = (defect [] []).eval fun u => t.word u.1 * t.back Z u.2 := by
  have sym (n) : (t.core n (.wit 2))ᵀ = t.core n (.wit 2) ∧ (t.core n (.T 0 0 [] 2 []))ᵀ = t.core n (.T 0 0 [] 2 []) := by
    simp +decide only [Tab.core, Tab.wit, Tab.T, Tab.coef, gram, word_eqs, one_mul, mul_one, transpose_sum, transpose_smul, transpose_mul, hv, mul_assoc, true_and]
    --> ⊢ ∑ x ∈ range D.nM, ∑ x_1 ∈ range D.d, ∑ i ∈ range D.d, t.I (n + x) (↑0) x_1 (↑0) i • (t.view 0 i * ((∑ i ∈ range D.K, t.β i x • t.view 2 i) * t.view 0 x_1)) = ∑ x ∈ range D.nM, ∑ x_1 ∈ range D.d, ∑ x_2 ∈ range D.d, t.I (n + x) (↑0) x_1 (↑0) x_2 • (t.view 0 x_1 * ((∑ x_3 ∈ range D.K, t.β x_3 x • t.view 2 x_3) * t.view 0 x_2))
    refine sum_congr rfl fun m _ => sum_comm.trans ?_
    --> m : ℕ;  x✝ : m ∈ range D.nM
    --> ⊢ ∑ y ∈ range D.d, ∑ x ∈ range D.d, t.I (n + m) (↑0) x (↑0) y • (t.view 0 y * ((∑ i ∈ range D.K, t.β i m • t.view 2 i) * t.view 0 x)) = ∑ x ∈ range D.d, ∑ x_1 ∈ range D.d, t.I (n + m) (↑0) x (↑0) x_1 • (t.view 0 x * ((∑ x ∈ range D.K, t.β x m • t.view 2 x) * t.view 0 x_1))
    congr! 3
    --> a✝¹ : x✝¹ ∈ range D.d;  a✝ : x✝ ∈ range D.d
    --> ⊢ t.I (n + m) (↑0) x✝ (↑0) x✝¹ = t.I (n + m) (↑0) x✝¹ (↑0) x✝
    apply hI
  simp only [Tab.vec, h.1.eval]
  --> ⊢ ∑ x ∈ range D.nN, t.γv 0 x • ((Lin.eval (defect [] [12]) fun m => t.word m.1 * t.core x m.2.1 * t.word m.2.2)ᵀ * Lin.eval (defect [] [12]) fun m => t.word m.1 * t.core x m.2.1 * t.word m.2.2) = …
  simp only [defect, Lin.eval_cons, Tab.back, eZ, Tab.vec, h.2.1.eval, h.2.2.eval, Lin.eval_nil, (word_eqs t).1, (word_eqs t).2.2, mul_sum, smul_sum, add_zero, ← sum_add_distrib]
  congr! 1
  --> x✝ : ℕ;  a✝ : x✝ ∈ range D.nN  ⊢ (long)
  simp only [transpose_add, transpose_smul, transpose_mul, sym, hS, mul_one, one_mul, mul_add, add_mul, smul_mul_assoc, mul_smul_comm, mul_assoc]
  module

end

theorem gram_site (h : ∀ w, (t.word w)ᵀ = t.word (trw w)) (z : ℕ) (B : Op) :
    t.gram (t.row z 0) (t.site B) 1 (t.site B) = (gramOf z B).eval fun u => t.word u.1 * t.back Z u.2 := by
  simp only [Tab.back, gramOf, Lin.eval_bind, Lin.eval_image, Tab.core, Tab.gram, Tab.site, mul_one, Lin.mul_eval]
  simp only [B.map_eval (M := Mat D R) _ _ transpose_add, fun (c : R) f => B.map_eval (M := Mat D R) f _ (smul_add c), Lin.eval_mul, Lin.sum_eval,
    transpose_mul, h, word_eqs, mul_assoc, mul_sum, sum_mul, smul_mul_assoc, mul_smul_comm]

theorem sum_symm (f : ℕ → ℕ → R) (h : ∀ i j, f i j = f j i) (n : ℕ) :
    ∑ i ∈ range n, ∑ j ∈ range (i + 1), f i j * (if i = j then 1 else 2 : ℕ) = ∑ i ∈ range n, ∑ j ∈ range n, f i j := by
  induction n with
  --> ⊢ ∑ i ∈ range 0, ∑ j ∈ range (i + 1), f i j * ↑(if i = j then 1 else 2) = ∑ i ∈ range 0, ∑ j ∈ range 0, f i j
  | zero => rfl
  | succ n ih =>
    --> ih : ∑ i ∈ range n, ∑ j ∈ range (i + 1), f i j * ↑(if i = j then 1 else 2) = ∑ i ∈ range n, ∑ j ∈ range n, f i j
    --> ⊢ ∑ i ∈ range (n + 1), … = ∑ i ∈ range (n + 1), ∑ j ∈ range (n + 1), f i j
    rw [sum_range_succ, ih]
    --> ⊢ ∑ i ∈ range n, ∑ j ∈ range n, f i j + ∑ j ∈ range (n + 1), f n j * ↑(if n = j then 1 else 2) = …
    simp only [sum_range_succ, sum_add_distrib, h _ n]
    --> ⊢ ∑ i ∈ range n, ∑ j ∈ range n, f i j + (∑ j ∈ range n, f n j * ↑(if n = j then 1 else 2) + f n n * ↑(if True then 1 else 2)) = ∑ i ∈ range n, ∑ j ∈ range n, f i j + ∑ j ∈ range n, f n j + (∑ j ∈ range n, f n j + f n n)
    simp (disch := omega) only [↓underRange, if_neg, if_true]
    --> ⊢ ∑ i ∈ range n, ∑ j ∈ range n, f i j + (∑ i ∈ range n, f n i * ↑2 + f n n * ↑1) = …
    rw [← sum_mul]
    --> ⊢ ∑ i ∈ range n, ∑ j ∈ range n, f i j + ((∑ i ∈ range n, f n i) * ↑2 + f n n * ↑1) = …
    ring

theorem qf_quad {m : ℕ} (hm : m ≤ 3) {J : ℕ → ℕ → ℕ → ℕ → R} (hJ : ∀ b i c j, J b i c j = J c j b i) {B : Fin 3 → ℕ → Mat D R} {K : ℕ → ℕ → ℕ → R}
    (h : ∀ (c : Fin 3) (i : Fin D.d) (a : Fin D.χ), ap x (B c i) a = if c < m then K c i a else 0) : qf x (quad J B B) =
    ∑ i ∈ range D.d, ∑ j ∈ range (i + 1), ∑ b ∈ range (m % 4), ∑ c ∈ range (m % 4), J b i c j * (∑ a ∈ range D.χ, K b i a * K c j a) * (if i = j then 1 else 2 : ℕ) := by
  simp only [← sum_mul, show m % 4 = m by omega]
  --> ⊢ qf x (quad J B B) = ∑ x ∈ range D.d, ∑ x_1 ∈ range (x + 1), (∑ i ∈ range m, ∑ i_1 ∈ range m, J i x i_1 x_1 * ∑ a ∈ range D.χ, K i x a * K i_1 x_1 a) * ↑(if x = x_1 then 1 else 2)
  rw [sum_symm _ fun i j => by rw [sum_comm]; /-> i j : ℕ  ⊢ ∑ y ∈ range m, ∑ x ∈ range m, J x i y j * ∑ a ∈ range D.χ, K x i a * K y j a = ∑ i_1 ∈ range m, ∑ i_2 ∈ range m, J i_1 j i_2 i * ∑ a ∈ range D.χ, K i_1 j a * K i_2 i a -/ simp only [hJ _ i _ j, mul_comm]]
  --> ⊢ qf x (quad J B B) = ∑ i ∈ range D.d, ∑ j ∈ range D.d, ∑ i_1 ∈ range m, ∑ i_2 ∈ range m, J i_1 i i_2 j * ∑ a ∈ range D.χ, K i_1 i a * K i_2 j a
  simp only [sum_comm (s := range D.d) (t := range m)]
  --> ⊢ qf x (quad J B B) = ∑ x ∈ range m, ∑ y ∈ range m, ∑ x_1 ∈ range D.d, ∑ x_2 ∈ range D.d, J x x_1 y x_2 * ∑ a ∈ range D.χ, K x x_1 a * K y x_2 a
  rw [sum_congr rfl fun _ _ => sum_comm]
  --> ⊢ qf x (quad J B B) = ∑ x ∈ range m, ∑ y ∈ range D.d, ∑ x_1 ∈ range m, ∑ x_2 ∈ range D.d, J x y x_1 x_2 * ∑ a ∈ range D.χ, K x y a * K x_1 x_2 a
  simp only [← sum_below _ hm]
  --> ⊢ qf x (quad J B B) = ∑ i ∈ range 3, if i < m then ∑ x ∈ range D.d, ∑ i_1 ∈ range 3, if i_1 < m then ∑ x_1 ∈ range D.d, J i x i_1 x_1 * ∑ a ∈ range D.χ, K i x a * K i_1 x_1 a else 0 else 0
  simp [quad, qf_sum, qf_smul, qf_mul, sum_range, h, -Fin.val_fin_lt, -sum_ite_irrel]
  --> ⊢ (∑ x, ∑ x_1, ∑ x_2, ∑ x_3, J ↑x ↑x_1 ↑x_2 ↑x_3 * ∑ x_4, if ↑x_2 < m then if ↑x < m then K ↑x ↑x_1 ↑x_4 * K ↑x_2 ↑x_3 ↑x_4 else 0 else 0) = ∑ i, if ↑i < m then ∑ i_1, ∑ i_2, if ↑i_2 < m then ∑ i_3, J ↑i ↑i_1 ↑i_2 ↑i_3 * ∑ i_4, K ↑i ↑i_1 ↑i_4 * K ↑i_2 ↑i_3 ↑i_4 else 0 else 0
  refine sum_congr rfl fun b _ => ?_
  --> b : Fin 3;  x✝ : b ∈ univ
  --> ⊢ (∑ x, ∑ x_1, ∑ x_2, J ↑b ↑x ↑x_1 ↑x_2 * ∑ x_3, if ↑x_1 < m then if ↑b < m then K ↑b ↑x ↑x_3 * K ↑x_1 ↑x_2 ↑x_3 else 0 else 0) = if ↑b < m then ∑ i, ∑ i_1, if ↑i_1 < m then ∑ i_2, J ↑b ↑i ↑i_1 ↑i_2 * ∑ i_3, K ↑b ↑i ↑i_3 * K ↑i_1 ↑i_2 ↑i_3 else 0 else 0
  split <;> simp

end W.MA
end

section -- W.MA.Calc
/-! A trial that passes has evaluated both sides of the polynomial identity. -/

namespace W.MA
open Finset Matrix Disc

structure Aux.Ok (E : Aux) (D : Dim) (I : Inp) : Prop extends Crt.Ok E.toCrt where
  cheb : ∀ i a b y q, E.maCheb i a b y q = if i = 0 then a else E.maCheb (i - 1) b ((y * b + a * (q - 1)) % q) y q
  gram : I.gram = E.gram D
  dim : 0 < D.χ ∧ 0 < D.d ∧ 0 < D.K ∧ 0 < D.nP ∧ 1 < D.nM ∧ 0 < I.nX ∧ D.nF ≤ D.nN ∧ D.nN + D.nM ≤ D.nR + 1 ∧ D.K ≤ D.nN
  rows : Rows E.maRow E.maOwner I.len D.χ (max D.K D.d)

variable {E : Aux} {D : Dim} {I : Inp} {P : Plan} {q : ℕ} (ok : E.Ok D I)
include ok

theorem Aux.Ok.cheb_cast (hq : 0 < q) (y i : ℕ) {a b k : ℕ} (ha : a = MA.cheb (y : ZMod q) k) (hb : b = MA.cheb (y : ZMod q) (k + 1)) :
    E.maCheb i a b y q = MA.cheb (y : ZMod q) (i + k) := by
  induction i generalizing a b k with
  --> ⊢ ↑(E.maCheb 0 a b y q) = MA.cheb (↑y) (0 + k)
  | zero => rw [ok.cheb]; /-> ⊢ ↑(if 0 = 0 then a else E.maCheb (0 - 1) b ((y * b + a * (q - 1)) % q) y q) = MA.cheb (↑y) (0 + k) -/ simpa
  --> ih : ∀ {a b k : ℕ}, ↑a = MA.cheb (↑y) k → ↑b = MA.cheb (↑y) (k + 1) → ↑(E.maCheb i a b y q) = MA.cheb (↑y) (i + k)
  --> ⊢ ↑(E.maCheb (i + 1) a b y q) = MA.cheb (↑y) (i + 1 + k)
  | succ i ih => rw [ok.cheb, add_right_comm]; /-> ⊢ ↑(if i + 1 = 0 then a else E.maCheb (i + 1 - 1) b ((y * b + a * (q - 1)) % q) y q) = MA.cheb (↑y) (i + k + 1) -/ exact ih hb (by simp [MA.cheb, ha, hb, hq, sub_eq_add_neg])

attribute [local irreducible] kernel window whole rag ragged Lay.word Lay.get lin Plan.comb

set_option maxHeartbeats 1500000 in
theorem Aux.Ok.trial {T : ℕ → Term} (wf : P.Gives T) (hq : 0 < q ∧ q ≤ 2 ^ 29) (y : ℕ) : Trial D I E P q y fun v => v = 0 →
    letI S := MA.cheb (y : ZMod q); letI a (o i) : ZMod q := E.adv o i
    ∑ j ∈ range (P.n 34), (letI u := P.row 35 j; S (D.χ + 1 - u % 2) * (int (u / 2 % 256) * (I.tab D (ZMod q)).w (u / 512))) *
      qf (fun i => S i) (cut (I.tab D (ZMod q)) (T j)) = ∑ i ∈ range (D.χ + 1), (a 0 i * S (D.χ + 1) + (a 1 i + a 2 i * S (D.χ + 1)) * S D.χ) * S i := by
  generalize ht : I.tab D (ZMod q) = t
  --> t : Tab D (ZMod q);  ht : I.tab D (ZMod q) = t
  --> ⊢ Trial D I E P q y fun v => v = 0 → ∑ j ∈ range (P.n 34), … * (↑(int (P.row 35 j / 2 % 256)) * t.w (P.row 35 j / 512)) * qf (fun i => MA.cheb ↑y ↑i) (cut t (T j)) = …
  generalize hx : (fun i : Fin D.χ => MA.cheb (y : ZMod q) i) = x
  --> x : Fin D.χ → ZMod q;  hx : (fun i => MA.cheb ↑y ↑i) = x
  --> ⊢ Trial D I E P q y fun v => v = 0 → ∑ j ∈ range (P.n 34), … * qf x (cut t (T j)) = …
  have dim := ok.dim
  --> dim : 0 < D.χ ∧ 0 < D.d ∧ 0 < D.K ∧ 0 < D.nP ∧ 1 < D.nM ∧ 0 < I.nX ∧ D.nF ≤ D.nN ∧ D.nN + D.nM ≤ D.nR + 1 ∧ D.K ≤ D.nN
  have zero : min (2 * 0) (0 + 2) = 0 := rfl
  unfold Trial
  beta_reduce
  intro h e
  --> h : ℕ;  e : h = 1099511627775 / q * q  ⊢ (long)
  have ar : Arith E.wadd h q := e ▸ ok.arith hq
  clear e
  step two : ∀ k, (two k : ZMod q) = 2 ^ (32 * k) := by simp [e, ok.pow_cast]
  --> two : ℕ → ℕ;  htwo : ∀ (k : ℕ), ↑(two k) = 2 ^ (32 * k)  ⊢ (long)
  step n31 : (n31 : ZMod q) = -2147483648 := by simp [e, hq]
  --> n31 : ℕ;  hn31 : ↑n31 = -2147483648  ⊢ (long)
  step n51 : (n51 : ZMod q) = -2251799813685248 := by simp [e, hq]
  --> n51 : ℕ;  hn51 : ↑n51 = -2251799813685248  ⊢ (long)
  intro tw etw
  --> tw : ℕ → ℕ → ℕ
  --> etw : tw = fun t e => E.maPow 2 (if t < 9 then I.smallShift t else I.bigShift (t - 9) + min e (I.bigTop (t - 9))) q
  --> ⊢ (long)
  step sm : ∀ t i j k, t < 9 → (sm t i j k : ZMod q) = I.Small t i j k := by
    --> sm : ℕ → ℕ → ℕ → ℕ → ℕ
    --> e : sm = fun t i j k => (∑ l ∈ range (I.smallLen t), two l * (I.small t i j k l + n31) % q) % q * tw t 0 % q
    --> ⊢ ∀ (t i j k : ℕ), t < 9 → ↑(sm t i j k) = ↑(I.Small t i j k)
    simp +contextual [e, etw, ok.pow_cast, htwo, hn31, Inp.Small, limbs, sub_eq_add_neg, mul_comm]
  --> sm : ℕ → ℕ → ℕ → ℕ → ℕ;  hsm : ∀ (t i j k : ℕ), t < 9 → ↑(sm t i j k) = ↑(I.Small t i j k)  ⊢ (long)
  step ad : ∀ o i, (ad o i : ZMod q) = E.adv o i := by simp [e, htwo, hn31, Aux.adv, ok.pow_cast, limbs, sub_eq_add_neg]
  --> ad : ℕ → ℕ → ℕ;  had : ∀ (o i : ℕ), ↑(ad o i) = ↑(E.adv o i)  ⊢ (long)
  step sg : ∀ m, (sg m : ZMod q) = m - 2251799813685248 := by
    --> sg : ℕ → ℕ
    --> e : sg = fun m => if 2251797666201600 ≤ m ∧ m < 2251801961168896 then m - 2251797666201600 + n31 else (m + n51) % q
    --> ⊢ ∀ (m : ℕ), ↑(sg m) = ↑m - 2251799813685248
    have (a b m : ℕ) (h : (a : ZMod q) = 2251799813685248 + n31) : (if a ≤ m ∧ m < b then m - a + n31 else (m + n51) % q : ℕ) = (m - 2251799813685248 : ZMod q) := by
      split_ifs with c <;> simp [c, h, hn51] <;> ring
    subst e
    --> ⊢ ∀ (m : ℕ), ↑((fun m => if 2251797666201600 ≤ m ∧ m < 2251801961168896 then m - 2251797666201600 + n31 else (m + n51) % q) m) = ↑m - 2251799813685248
    exact fun m => this _ _ m (by rw [hn31]; /-> m : ℕ  ⊢ ↑2251797666201600 = 2251799813685248 + -2147483648 -/ ring)
  --> sg : ℕ → ℕ;  hsg : ∀ (m : ℕ), ↑(sg m) = ↑m - 2251799813685248  ⊢ (long)
  rintro wd ewd raw eraw ent e _ rfl _ rfl _ rfl _ rfl YA eYA
  --> wd : ℕ → ℕ → ℕ
  --> ewd : wd = fun t w => tw (t + 9) (w / 4503599627370496 % 256) * sg (w % 4503599627370496)
  --> raw : ℕ → ℕ → ℕ → ℕ → ℕ
  --> eraw : raw = fun t k a b => (if I.big t k a b 0 / 1152921504606846976 = 0 then 0 else ∑ l ∈ range (I.big t k a b 0 / 1152921504606846976 % 16), wd t (I.big t k a b (l + 1))) + wd t (I.big t k a b 0)
  --> ent : ℕ → ℕ → ℕ → ℕ → ℕ
  --> e : ent = fun v k a b => if b < I.len (v / 2) k a ∧ a < I.len (v / 2) k b then raw (v / 2) k (if v / 2 < 2 then min a b else if v % 2 = 0 then a else b) (a + b - if v / 2 < 2 then min a b else if v % 2 = 0 then a else b) else 0
  --> YA : ℕ → ℕ  ⊢ (long)
  obtain rfl : YA = ragged E.maOwner D.χ (max D.K D.d) q ent := by
    refine eYA.trans (ragged_congr dim.1 (by omega) fun v k a b hk ha hb => ?_)
    --> v k a b : ℕ;  hk : k < max D.K D.d;  ha : a < D.χ;  hb : b < D.χ  ⊢ (long)
    simp only [e, digit, hk, ha, hb, digit (Nat.mod_lt _ (by omega : 0 < 256))]
    exact if_congr .rfl (ite_eq_right_iff.2 fun h => by simp only [eraw, ewd, h, if_true, zero_add]) rfl
  have hwd : ∀ t w, (wd t w : ZMod q) = 2 ^ I.bigShift t * word (I.bigTop t) w := by
    simp [ewd, etw, ok.pow_cast, hsg, word, sub_eq_add_neg, pow_add, mul_assoc, -Int.natCast_emod, -Int.natCast_mod]
  have hraw : ∀ t k a b, (raw t k a b : ZMod q) = 2 ^ I.bigShift t * words (I.bigTop t) (I.big t k a b) := by
    intro t k a b
    --> ht : I.tab D (ZMod q) = t✝;  t k a b : ℕ
    simp only [eraw, words, sum_range_succ']
    --> ⊢ ↑((if I.big t k a b 0 / 1152921504606846976 = 0 then 0 else ∑ l ∈ range (I.big t k a b 0 / 1152921504606846976 % 16), wd t (I.big t k a b (l + 1))) + wd t (I.big t k a b 0)) = 2 ^ I.bigShift t * ↑(∑ k_1 ∈ range (I.big t k a b 0 / 1152921504606846976 % 16), word (I.bigTop t) (I.big t k a b (k_1 + 1)) + word (I.bigTop t) (I.big t k a b 0))
    generalize I.big t k a b 0 / _ = w
    --> w : ℕ
    --> ⊢ ↑((if w = 0 then 0 else ∑ l ∈ range (w % 16), wd t (I.big t k a b (l + 1))) + wd t (I.big t k a b 0)) = 2 ^ I.bigShift t * ↑(∑ k_1 ∈ range (w % 16), … + word (I.bigTop t) (I.big t k a b 0))
    split_ifs with h <;> simp [hwd, h, mul_add, mul_sum]
  have hent : (∀ v k a b, I.len (v / 2) k a ≤ b ∨ I.len (v / 2) k b ≤ a → ent v k a b = 0) ∧ ∀ v k, t.view v k = mat fun a b => (ent v k a b : ZMod q) := by
    refine ⟨by cs [e], fun v k => ?_⟩
    --> v k : ℕ
    ext a b
    --> a b : Fin D.χ  ⊢ t.view v k a b = mat (fun a b => ↑(ent v k a b)) a b
    by_cases h : v % 2 = 0 <;> by_cases c : k < I.bigCount (v / 2) <;> by_cases s : v / 2 ≤ 1 <;>
      simp [Tab.view, h, c, s, ← ht, Inp.tab, mats, mat, e, Inp.Big, Inp.len, hraw, and_comm, min_comm, max_comm, show a + b - min a.1 b = max a.1 b by omega]
  obtain ⟨zent, view⟩ := hent
  --> zent : ∀ (v k a b : ℕ), I.len (v / 2) k a ≤ b ∨ I.len (v / 2) k b ≤ a → ent v k a b = 0
  --> view : ∀ (v k : ℕ), t.view v k = mat fun a b => ↑(ent v k a b)  ⊢ (long)
  have hrag := ar.rag_cast ok.rows fun v k a l h => zent v k a l (.inl h)
  have app (v k V a) (h : a < D.χ) : ap x (t.view v k * V) a = ∑ l ∈ range D.χ, ent v k a l * ap x V l := view v k ▸ ap_mul _ _ _ h
  have M (i) : mats t.M i = t.view 0 i := ht ▸ rfl
  have gram (r a b X) : t.gram r (t.unit a) X (t.unit b) =
      ∑ j ∈ range D.d, ∑ i ∈ range D.d, t.I r a j b i • (t.view 0 j * X * t.view 0 i) := by
    have h (i) : (mats t.M i : Mat D _)ᵀ = mats t.M i := by ext a b; /-> a b : Fin D.χ  ⊢ (mats t.M i)ᵀ a b = mats t.M i a b -/ simp [← ht, Inp.tab, mats, mat, I.Big_symm two_pos i a]
    --> ar : Arith E.wadd h✝ q;  h : ∀ (i : ℕ), (mats t.M i)ᵀ = mats t.M i
    simp [Tab.gram, Tab.unit, apply_ite transpose, smul_ite, h, ← M]
  have small (i j) : sm 4 0 i j = t.β i j ∧ sm 5 0 i j = t.b i j ∧ sm 6 0 i j = t.γv i j := by simp [hsm, ← ht, Inp.tab]
  have small' (i) : sm 7 0 0 i = t.ω i ∧ sm 8 0 0 i = t.w i := by simp [hsm, ← ht, Inp.tab]
  clear etw ewd eraw e eYA hraw hwd hsg hn31 hn51
  step ic : ∀ c, (ic c : ZMod q) = int c := by simp [e, hq, int, sub_eq_add_neg]
  --> ic : ℕ → ℕ;  hic : ∀ (c : ℕ), ↑(ic c) = ↑(int c)  ⊢ (long)
  rintro dg edg _ rfl co eco
  --> dg : ℕ → ℕ → ℕ;  edg : dg = fun e a => if e = 0 then 1 else ent (12 + 2 * e) 0 a a % q
  --> co : ℕ → ℕ → ℕ
  --> eco : co = fun c a => (∑ t ∈ range 5, (fun w a => if w = 0 then 0 else ic (w % 256) * dg (w / 256 % 4) a % q * dg (w / 1024 % 4) a) (P.row 0 c / 4096 ^ t) a) % q
  --> ⊢ (long)
  step ch : ∀ i, ch i = MA.cheb (y : ZMod q) i := fun i => e ▸ ok.cheb_cast hq.1 y i (k := 0) Nat.cast_one rfl

  -- The kernel, transformed so that the convolution is diagonal.
  --> ch : ℕ → ℕ;  hch : ∀ (i : ℕ), ↑(ch i) = MA.cheb (↑y) i  ⊢ (long)
  step zp : ∀ s r, (zp s r : ZMod q) = s ^ r := by simp [e, ok.pow_cast]
  --> zp : ℕ → ℕ → ℕ;  hzp : ∀ (s r : ℕ), ↑(zp s r) = ↑s ^ r  ⊢ (long)
  rintro lag - inv - _ rfl _ rfl _ rfl _ rfl
  --> lag : ℕ → ℕ → ℕ;  inv : ℕ → ℕ  ⊢ (long)
  step gr : ∀ r u v, v ≤ u → (gr r u v : ZMod q) = I.gram r u v := by
    --> gr : ℕ → ℕ → ℕ → ℕ  ⊢ ∀ (r u v : ℕ), v ≤ u → ↑(gr r u v) = ↑(I.gram r u v)
    cs [e, ok.gram, Crt.gram, crt, ↓Int.cast_sub, ↓Int.cast_natCast, ↓Int.cast_add, ↓Int.cast_mul]
    --> edg : ∀ (e a : ℕ), dg e a = if e = 0 then 1 else ent (12 + 2 * e) 0 a a % q
    --> eco : ∀ (c a : ℕ), co c a = …;  a✝ : v✝ ≤ u✝  ⊢ (long)
    simp [ok.pow_cast, hq, sub_eq_add_neg]
  --> gr : ℕ → ℕ → ℕ → ℕ;  hgr : ∀ (r u v : ℕ), v ≤ u → ↑(gr r u v) = ↑(I.gram r u v)  ⊢ (long)
  rintro _ rfl _ rfl _ rfl VV eV _ - ex - bad e
  --> VV : ℕ → ℕ → ℕ → ℕ;  ex : ℕ → ℕ → ℕ;  bad : ℕ
  --> e : bad = ((∑ n ∈ range D.nN, ∑ e ∈ range (D.nR - D.nN), if (∑ s ∈ range D.nN, zp s n * ex s e % q) % q = zp (D.nN + e) n then 0 else 1) + ∑ i ∈ range D.nR, ∑ j ∈ range D.nR, if VV 1 i (3 * D.d * (3 * D.d) + j) % q = if i = j then 1 else 0 then 0 else 1) + ∑ a ∈ range D.χ, ∑ b ∈ range D.χ, if ent 12 0 a b % q = ent 13 0 a b % q ∧ (a = b ∨ ent 14 0 a b + ent 16 0 a b + ent 18 0 a b = 0) then 0 else 1
  --> ⊢ (long)
  rcases ne_or_eq bad 0 with hbad | rfl
  --> hbad : bad ≠ 0  ⊢ (long)
  · intros
    --> a✝¹⁵² : IV✝ = fun i j l => { a := 3 * D.d, b := D.nR + I.nX, c := 1, m := 1, n := 3 * D.d, t := 1, u := 1 }.get 0 ({ a := 3 * D.d, b := D.nR + I.nX, c := 1, m := 1, n := 3 * D.d, t := 1, u := 1 }.word 0 0 q fun u s x x_1 v => if u < v then 0 else if s < D.nR then VV 0 s (u * (3 * D.d) + v) else gr s u v) i j 0 0 l
    --> II✝ : ℕ → ℕ → ℕ → ℕ → ℕ → ℕ
    --> a✝¹⁵¹ : II✝ = fun s b j c i => IV✝ (max (b * D.d + j) (c * D.d + i)) s (min (b * D.d + j) (c * D.d + i))
    --> a✝¹⁵⁰ : w0✝ = fun s i a => ent (8 + 2 * s) 0 a i % q
    --> a✝¹⁴⁹ : w0t✝ = fun s i a => if s % 2 = 0 then w0✝ (s / 2) i a else w0✝ (s / 2) a i
    --> a✝¹⁴⁸ : WAl✝ = lin P q co 1 w0t✝ (2 * 3)
    --> a✝¹⁴⁷ : WA✝ = { a := P.n 1, b := D.χ, c := 1, m := 1, n := D.χ, t := 1, u := 14 }.word 1 0 q fun e a x x_1 k => WAl✝ e k a
    --> a✝¹⁴⁶ : w1l✝ = lin P q co 2 w0t✝ (2 * 3)
    --> a✝¹⁴⁵ : w1B✝ = { a := P.n 2, b := D.χ, c := 1, m := 1, n := D.χ, t := 32, u := 14 }.word 1 1 q fun c i x x_1 k => w1l✝ c i k
    --> a✝¹⁴⁴ : w1Df✝ = kernel E.wadd h { a := P.n 1, b := D.χ, c := 1, m := 1, n := D.χ, t := 1, u := 14 }.step WA✝ { a := P.n 2, b := D.χ, c := 1, m := 1, n := D.χ, t := 32, u := 14 } w1B✝
    --> a✝¹⁴³ : w1D✝ = fun i j i' j' => whole q w1Df✝ { a := P.n 1, b := D.χ, c := 1, m := 1, n := D.χ, t := 1, u := 14 } { a := P.n 2, b := D.χ, c := 1, m := 1, n := D.χ, t := 32, u := 14 } i j 0 i' j' 0
    --> a✝¹⁴² : w1S✝ = fun i j l => { a := P.n 3, b := D.χ, c := 1, m := 1, n := D.χ, t := 32, u := 14 }.get 0 ({ a := P.n 3, b := D.χ, c := 1, m := 1, n := D.χ, t := 32, u := 14 }.word 0 0 q fun p i x x_1 a => w1D✝ (P.row 3 p % P.n 1) a (P.row 3 p / P.n 1 % P.n 2) i) i j 0 0 l
    --> a✝¹⁴¹ : w1✝ = fun s i a => if s < 2 * 3 then w0t✝ s i a else w1S✝ (s - 2 * 3) i a
    --> a✝¹⁴⁰ : w1t✝ = fun s i a => if s % 2 = 0 then w1✝ (s / 2) i a else w1✝ (s / 2) a i
    --> a✝¹³⁹ : WBl✝ = lin P q co 4 w1t✝ (2 * (2 * 3 + P.n 3))
    --> a✝¹³⁸ : WB✝ = { a := P.n 4, b := D.χ, c := 1, m := 1, n := D.χ, t := 1, u := 14 }.word 1 0 q fun e a x x_1 k => WBl✝ e k a
    --> a✝¹³⁷ : w2l✝ = lin P q co 5 w1t✝ (2 * (2 * 3 + P.n 3))
    --> a✝¹³⁶ : w2B✝ = { a := P.n 5, b := D.χ, c := 1, m := 1, n := D.χ, t := 32, u := 14 }.word 1 1 q fun c i x x_1 k => w2l✝ c i k
    --> a✝¹³⁵ : w2Df✝ = kernel E.wadd h { a := P.n 4, b := D.χ, c := 1, m := 1, n := D.χ, t := 1, u := 14 }.step WB✝ { a := P.n 5, b := D.χ, c := 1, m := 1, n := D.χ, t := 32, u := 14 } w2B✝
    --> a✝¹³⁴ : w2D✝ = fun i j i' j' => whole q w2Df✝ { a := P.n 4, b := D.χ, c := 1, m := 1, n := D.χ, t := 1, u := 14 } { a := P.n 5, b := D.χ, c := 1, m := 1, n := D.χ, t := 32, u := 14 } i j 0 i' j' 0
    --> a✝¹³³ : w2S✝ = fun i j l => { a := P.n 6, b := D.χ, c := 1, m := 1, n := D.χ, t := 32, u := 14 }.get 0 ({ a := P.n 6, b := D.χ, c := 1, m := 1, n := D.χ, t := 32, u := 14 }.word 0 0 q fun p i x x_1 a => w2D✝ (P.row 6 p % P.n 4) a (P.row 6 p / P.n 4 % P.n 5) i) i j 0 0 l
    --> a✝¹³² : w2✝ = fun s i a => if s < 2 * (2 * 3 + P.n 3) then w1t✝ s i a else w2S✝ (s - 2 * (2 * 3 + P.n 3)) i a
    --> a✝¹³¹ : w2t✝ = fun s i a => if s % 2 = 0 then w2✝ (s / 2) i a else w2✝ (s / 2) a i
    --> a✝¹³⁰ : LAl✝ = lin P q co 7 w2t✝ (2 * (2 * (2 * 3 + P.n 3) + P.n 6))
    --> a✝¹²⁹ : LA✝ = { a := P.n 7, b := D.χ, c := 1, m := 1, n := D.χ, t := 1, u := 14 }.word 1 0 q fun e a x x_1 k => LAl✝ e k a
    --> a✝¹²⁸ : x0✝ = fun s i a => ch a;  a✝¹²⁷ : x1l✝ = lin P q co 8 x0✝ 1
    --> a✝¹²⁶ : x1B✝ = { a := P.n 8, b := 1, c := 1, m := 1, n := D.χ, t := 1, u := 14 }.word 1 1 q fun c i x x_1 k => x1l✝ c i k
    --> a✝¹²⁵ : x1Df✝ = kernel E.wadd h { a := P.n 7, b := D.χ, c := 1, m := 1, n := D.χ, t := 1, u := 14 }.step LA✝ { a := P.n 8, b := 1, c := 1, m := 1, n := D.χ, t := 1, u := 14 } x1B✝
    --> a✝¹²⁴ : x1D✝ = fun i j i' j' => whole q x1Df✝ { a := P.n 7, b := D.χ, c := 1, m := 1, n := D.χ, t := 1, u := 14 } { a := P.n 8, b := 1, c := 1, m := 1, n := D.χ, t := 1, u := 14 } i j 0 i' j' 0
    --> a✝¹²³ : x1S✝ = fun i j l => { a := P.n 9, b := 1, c := 1, m := 1, n := D.χ, t := 1, u := 14 }.get 0 ({ a := P.n 9, b := 1, c := 1, m := 1, n := D.χ, t := 1, u := 14 }.word 0 0 q fun p i x x_1 a => x1D✝ (P.row 9 p % P.n 7) a (P.row 9 p / P.n 7 % P.n 8) i) i j 0 0 l
    --> a✝¹²² : x1✝ = fun s i a => if s < 1 then x0✝ s i a else x1S✝ (s - 1) i a
    --> a✝¹²¹ : x2l✝ = lin P q co 10 x1✝ (1 + P.n 9)
    --> a✝¹²⁰ : x2B✝ = { a := P.n 10, b := 1, c := 1, m := 1, n := D.χ, t := 1, u := 14 }.word 1 1 q fun c i x x_1 k => x2l✝ c i k
    --> a✝¹¹⁹ : x2Df✝ = kernel E.wadd h { a := P.n 7, b := D.χ, c := 1, m := 1, n := D.χ, t := 1, u := 14 }.step LA✝ { a := P.n 10, b := 1, c := 1, m := 1, n := D.χ, t := 1, u := 14 } x2B✝
    --> a✝¹¹⁸ : x2D✝ = fun i j i' j' => whole q x2Df✝ { a := P.n 7, b := D.χ, c := 1, m := 1, n := D.χ, t := 1, u := 14 } { a := P.n 10, b := 1, c := 1, m := 1, n := D.χ, t := 1, u := 14 } i j 0 i' j' 0
    --> a✝¹¹⁷ : x2S✝ = fun i j l => { a := P.n 11, b := 1, c := 1, m := 1, n := D.χ, t := 1, u := 14 }.get 0 ({ a := P.n 11, b := 1, c := 1, m := 1, n := D.χ, t := 1, u := 14 }.word 0 0 q fun p i x x_1 a => x2D✝ (P.row 11 p % P.n 7) a (P.row 11 p / P.n 7 % P.n 10) i) i j 0 0 l
    --> a✝¹¹⁶ : x2✝ = fun s i a => if s < 1 + P.n 9 then x1✝ s i a else x2S✝ (s - (1 + P.n 9)) i a
    --> a✝¹¹⁵ : xs✝ = lin P q co 12 x2✝ (1 + P.n 9 + P.n 11)
    --> a✝¹¹⁴ : XB✝ = { a := P.n 12, b := 1, c := 1, m := 1, n := D.χ, t := 1, u := 14 }.word 1 1 q fun s x x_1 x_2 k => xs✝ s 0 k
    --> a✝¹¹³ : YXf✝ = kernel E.wadd h (fit D.χ 14) (ragged E.maOwner D.χ (max D.K D.d) q ent) { a := P.n 12, b := 1, c := 1, m := 1, n := D.χ, t := 1, u := 14 } XB✝
    --> a✝¹¹² : YX✝ = fun e k a i' => rag E.maRow D.χ (max D.K D.d) 6 q YXf✝ { a := P.n 12, b := 1, c := 1, m := 1, n := D.χ, t := 1, u := 14 } e k a i' 0 0
    --> a✝¹¹¹ : y0✝ = fun i j l => { a := P.n 22, b := D.K, c := 1, m := 1, n := D.χ, t := D.K, u := 1 }.get 0 ({ a := P.n 22, b := D.K, c := 1, m := 1, n := D.χ, t := D.K, u := 1 }.word 0 0 q fun p k x x_1 a => YX✝ (P.row 22 p % 6) k a (P.row 22 p / 6 % P.n 12)) i j 0 0 l
    --> a✝¹¹⁰ : k0✝ = fun j k l => { a := 1, b := P.n 12, c := D.d, m := 1, n := D.χ, t := P.n 12, u := 1 }.get 0 ({ a := 1, b := P.n 12, c := D.d, m := 1, n := D.χ, t := P.n 12, u := 1 }.word 0 0 q fun x s i x_1 a => YX✝ 0 i a s) 0 j k 0 l
    --> a✝¹⁰⁹ : k1l✝ = lin P q co 13 k0✝ (P.n 12)
    --> a✝¹⁰⁸ : k1B✝ = { a := P.n 13, b := D.d, c := 1, m := 1, n := D.χ, t := D.d, u := 14 }.word 1 1 q fun c i x x_1 k => k1l✝ c i k
    --> a✝¹⁰⁷ : k1Df✝ = kernel E.wadd h { a := P.n 7, b := D.χ, c := 1, m := 1, n := D.χ, t := 1, u := 14 }.step LA✝ { a := P.n 13, b := D.d, c := 1, m := 1, n := D.χ, t := D.d, u := 14 } k1B✝
    --> a✝¹⁰⁶ : k1D✝ = fun i j i' j' => whole q k1Df✝ { a := P.n 7, b := D.χ, c := 1, m := 1, n := D.χ, t := 1, u := 14 } { a := P.n 13, b := D.d, c := 1, m := 1, n := D.χ, t := D.d, u := 14 } i j 0 i' j' 0
    --> a✝¹⁰⁵ : k1S✝ = fun i j l => { a := P.n 14, b := D.d, c := 1, m := 1, n := D.χ, t := D.d, u := 14 }.get 0 ({ a := P.n 14, b := D.d, c := 1, m := 1, n := D.χ, t := D.d, u := 14 }.word 0 0 q fun p i x x_1 a => k1D✝ (P.row 14 p % P.n 7) a (P.row 14 p / P.n 7 % P.n 13) i) i j 0 0 l
    --> a✝¹⁰⁴ : k1✝ = fun s i a => if s < P.n 12 then k0✝ s i a else k1S✝ (s - P.n 12) i a
    --> a✝¹⁰³ : ket✝ = lin P q co 15 k1✝ (P.n 12 + P.n 14)
    --> a✝¹⁰² : CB✝ = { a := P.n 15, b := D.d, c := 1, m := 1, n := D.χ, t := 1, u := 14 }.word 1 1 q fun s i x x_1 k => ket✝ s i k
    --> a✝¹⁰¹ : YCf✝ = kernel E.wadd h (fit D.χ 14) (ragged E.maOwner D.χ (max D.K D.d) q ent) { a := P.n 15, b := D.d, c := 1, m := 1, n := D.χ, t := 1, u := 14 } CB✝
    --> YC✝ : ℕ → ℕ → ℕ → ℕ → ℕ → ℕ
    --> a✝¹⁰⁰ : YC✝ = fun e k a i' j' => rag E.maRow D.χ (max D.K D.d) 6 q YCf✝ { a := P.n 15, b := D.d, c := 1, m := 1, n := D.χ, t := 1, u := 14 } e k a i' j' 0
    --> a✝⁹⁹ : g0✝ = fun p x a => YC✝ (P.row 16 p % 6) (x / D.d % D.K) a (P.row 16 p / 6 % P.n 15) (x % D.d) % q
    --> a✝⁹⁸ : g1l✝ = lin P q co 17 g0✝ (P.n 16)
    --> a✝⁹⁷ : g1B✝ = { a := P.n 17, b := D.K * D.d, c := 1, m := 1, n := D.χ, t := D.d, u := 14 }.word 1 1 q fun c i x x_1 k => g1l✝ c i k
    --> a✝⁹⁶ : g1Df✝ = kernel E.wadd h { a := P.n 7, b := D.χ, c := 1, m := 1, n := D.χ, t := 1, u := 14 }.step LA✝ { a := P.n 17, b := D.K * D.d, c := 1, m := 1, n := D.χ, t := D.d, u := 14 } g1B✝
    --> a✝⁹⁵ : g1D✝ = fun i j i' j' => whole q g1Df✝ { a := P.n 7, b := D.χ, c := 1, m := 1, n := D.χ, t := 1, u := 14 } { a := P.n 17, b := D.K * D.d, c := 1, m := 1, n := D.χ, t := D.d, u := 14 } i j 0 i' j' 0
    --> a✝⁹⁴ : g1S✝ = fun i j l => { a := P.n 18, b := D.K * D.d, c := 1, m := 1, n := D.χ, t := D.d, u := 14 }.get 0 ({ a := P.n 18, b := D.K * D.d, c := 1, m := 1, n := D.χ, t := D.d, u := 14 }.word 0 0 q fun p i x x_1 a => g1D✝ (P.row 18 p % P.n 7) a (P.row 18 p / P.n 7 % P.n 17) i) i j 0 0 l
    --> a✝⁹³ : g1✝ = fun s i a => if s < P.n 16 then g0✝ s i a else g1S✝ (s - P.n 16) i a
    --> a✝⁹² : grp✝ = lin P q co 19 g1✝ (P.n 16 + P.n 18);  a✝⁹¹ : be✝ = fun k m => sm 4 0 k m
    --> a✝⁹⁰ : IN✝ = { a := D.nR, b := 1, c := 1, m := 1, n := D.K, t := 1, u := 14 }.word 1 0 q fun r x x_1 x_2 k => ∑ m ∈ range D.nM, zp r m * be✝ k m % q
    --> a✝⁸⁹ : XA✝ = { a := P.n 19, b := D.χ, c := D.d, m := 1, n := D.K, t := 1, u := 14 }.word 1 1 q fun o a i x k => grp✝ o (k * D.d + i) a
    --> a✝⁸⁸ : XIf✝ = kernel E.wadd h { a := D.nR, b := 1, c := 1, m := 1, n := D.K, t := 1, u := 14 }.step IN✝ { a := P.n 19, b := D.χ, c := D.d, m := 1, n := D.K, t := 1, u := 14 } XA✝
    --> a✝⁸⁷ : XI✝ = fun i i' j' k' => whole q XIf✝ { a := D.nR, b := 1, c := 1, m := 1, n := D.K, t := 1, u := 14 } { a := P.n 19, b := D.χ, c := D.d, m := 1, n := D.K, t := 1, u := 14 } i 0 0 i' j' k'
    --> a✝⁸⁶ : IH✝ = { a := D.nR, b := 1, c := D.d, m := P.n 20, n := D.d, t := 1, u := 14 }.word 1 0 q fun r x j p i => ic (P.row 20 p / 9) * II✝ r (P.row 20 p / 3 % 3) j (P.row 20 p % 3) i
    --> a✝⁸⁵ : XH✝ = { a := 1, b := D.χ, c := D.nR, m := P.n 19, n := D.d, t := 28, u := 14 }.word 1 1 q fun x a r o i => XI✝ r o a i
    --> a✝⁸⁴ : ZZf✝ = kernel E.wadd h { a := D.nR, b := 1, c := D.d, m := P.n 20, n := D.d, t := 1, u := 14 }.step IH✝ { a := 1, b := D.χ, c := D.nR, m := P.n 19, n := D.d, t := 28, u := 14 } XH✝
    --> ZZ✝ : ℕ → ℕ → ℕ → ℕ → ℕ → ℕ
    --> a✝⁸³ : ZZ✝ = fun c i k j' k' => window q (P.n 21) (fun c => P.row 21 c) c ZZf✝ { a := D.nR, b := 1, c := D.d, m := P.n 20, n := D.d, t := 1, u := 14 } { a := 1, b := D.χ, c := D.nR, m := P.n 19, n := D.d, t := 28, u := 14 } i 0 k 0 j' k'
    --> a✝⁸² : EA✝ = { a := D.nN, b := 1, c := 1, m := 1, n := D.nR - D.nN, t := 1, u := 14 }.word 1 0 q fun s x x_1 x_2 e => ex s e
    --> a✝⁸¹ : EB✝ = { a := P.n 21, b := D.χ, c := D.d, m := 1, n := D.nR - D.nN, t := 16, u := 14 }.word 1 1 q fun o a j x e => ZZ✝ o (D.nN + e) j a (D.nN + e)
    --> a✝⁸⁰ : EEf✝ = kernel E.wadd h { a := D.nN, b := 1, c := 1, m := 1, n := D.nR - D.nN, t := 1, u := 14 }.step EA✝ { a := P.n 21, b := D.χ, c := D.d, m := 1, n := D.nR - D.nN, t := 16, u := 14 } EB✝
    --> a✝⁷⁹ : EE✝ = fun i i' j' k' => whole q EEf✝ { a := D.nN, b := 1, c := 1, m := 1, n := D.nR - D.nN, t := 1, u := 14 } { a := P.n 21, b := D.χ, c := D.d, m := 1, n := D.nR - D.nN, t := 16, u := 14 } i 0 0 i' j' k'
    --> a✝⁷⁸ : ZB✝ = { a := P.n 21, b := D.nN, c := D.d, m := 1, n := D.χ, t := 5, u := 14 }.word 1 1 q fun o r j x a => ZZ✝ o r j a r + EE✝ r o a j
    --> a✝⁷⁷ : MZf✝ = kernel E.wadd h (fit D.χ 14) (ragged E.maOwner D.χ (max D.K D.d) q ent) { a := P.n 21, b := D.nN, c := D.d, m := 1, n := D.χ, t := 5, u := 14 } ZB✝
    --> MZ✝ : ℕ → ℕ → ℕ → ℕ → ℕ → ℕ → ℕ
    --> a✝⁷⁶ : MZ✝ = fun e k a i' j' k' => rag E.maRow D.χ (max D.K D.d) 1 q MZf✝ { a := P.n 21, b := D.nN, c := D.d, m := 1, n := D.χ, t := 5, u := 14 } e k a i' j' k'
    --> a✝⁷⁵ : oh✝ = fun i j p l => { a := P.n 21, b := D.nN, c := 1, m := (D.d + 3) / 4, n := D.χ, t := 55, u := 4 }.get 0 ({ a := P.n 21, b := D.nN, c := 1, m := (D.d + 3) / 4, n := D.χ, t := 55, u := 4 }.word 0 0 q fun o r x p a => ∑ j ∈ range (min (D.d - p * 4) 4 % 8), MZ✝ 0 (p * 4 + j) a o r (p * 4 + j)) i j 0 p l
    --> a✝⁷⁴ : OA✝ = { a := 2, b := D.nN, c := 1, m := 1, n := D.nN, t := 1, u := 14 }.word 1 0 q fun z n x x_1 r => if z = 0 then zp r n else if r < D.K then sm 5 0 r n else 0
    --> a✝⁷³ : OB✝ = { a := P.n 21 + P.n 22, b := D.χ, c := 1, m := 1, n := D.nN, t := 1, u := 14 }.word 1 1 q fun o a x x_1 r => if o < P.n 21 then ∑ p ∈ range ((D.d + 3) / 4), oh✝ o r p a else if r < D.K then y0✝ (o - P.n 21) r a else 0
    --> a✝⁷² : OOf✝ = kernel E.wadd h { a := 2, b := D.nN, c := 1, m := 1, n := D.nN, t := 1, u := 14 }.step OA✝ { a := P.n 21 + P.n 22, b := D.χ, c := 1, m := 1, n := D.nN, t := 1, u := 14 } OB✝
    --> a✝⁷¹ : OO✝ = fun i j i' j' => whole q OOf✝ { a := 2, b := D.nN, c := 1, m := 1, n := D.nN, t := 1, u := 14 } { a := P.n 21 + P.n 22, b := D.χ, c := 1, m := 1, n := D.nN, t := 1, u := 14 } i j 0 i' j' 0
    --> a✝⁷⁰ : row✝ = fun z n => D.nR + I.smallRow z n % I.nX
    --> a✝⁶⁹ : AA✝ = { a := P.n 25, b := D.nN, c := 1, m := D.d, n := D.d, t := 1, u := 14 }.word 1 0 q fun o n x i j => II✝ (row✝ (P.row 25 o / 9 / P.n 24) n) (P.row 25 o / 3 % 3) j (P.row 25 o % 3) i
    --> a✝⁶⁸ : AB✝ = { a := P.n 24, b := D.χ, c := 1, m := D.d, n := D.d, t := 1, u := 14 }.word 1 1 q fun o a x i j => YC✝ 0 j a (P.row 24 o % P.n 15) i
    --> a✝⁶⁷ : ADf✝ = kernel E.wadd h { a := P.n 25, b := D.nN, c := 1, m := D.d, n := D.d, t := 1, u := 14 }.step AA✝ { a := P.n 24, b := D.χ, c := 1, m := D.d, n := D.d, t := 1, u := 14 } AB✝
    --> a✝⁶⁶ : AD✝ = fun i j i' j' => whole q ADf✝ { a := P.n 25, b := D.nN, c := 1, m := D.d, n := D.d, t := 1, u := 14 } { a := P.n 24, b := D.χ, c := 1, m := D.d, n := D.d, t := 1, u := 14 } i j 0 i' j' 0
    --> a✝⁶⁵ : v0✝ = fun i j l => { a := P.n 21 + P.n 22 + P.n 25, b := D.nN, c := 1, m := 1, n := D.χ, t := D.nN, u := 14 }.get 0 ({ a := P.n 21 + P.n 22 + P.n 25, b := D.nN, c := 1, m := 1, n := D.χ, t := D.nN, u := 14 }.word 0 0 q fun o n x x_1 a => if o < P.n 21 + P.n 22 then OO✝ (if o < P.n 21 then 0 else 1) n o a else AD✝ (o - (P.n 21 + P.n 22)) n (P.row 25 (o - (P.n 21 + P.n 22)) / 9 % P.n 24) a) i j 0 0 l
    --> a✝⁶⁴ : v1l✝ = lin P q co 26 v0✝ (P.n 21 + P.n 22 + P.n 25)
    --> a✝⁶³ : v1B✝ = { a := P.n 26, b := D.nN, c := 1, m := 1, n := D.χ, t := 32, u := 14 }.word 1 1 q fun c i x x_1 k => v1l✝ c i k
    --> a✝⁶² : v1Df✝ = kernel E.wadd h { a := P.n 7, b := D.χ, c := 1, m := 1, n := D.χ, t := 1, u := 14 }.step LA✝ { a := P.n 26, b := D.nN, c := 1, m := 1, n := D.χ, t := 32, u := 14 } v1B✝
    --> a✝⁶¹ : v1D✝ = fun i j i' j' => whole q v1Df✝ { a := P.n 7, b := D.χ, c := 1, m := 1, n := D.χ, t := 1, u := 14 } { a := P.n 26, b := D.nN, c := 1, m := 1, n := D.χ, t := 32, u := 14 } i j 0 i' j' 0
    --> a✝⁶⁰ : v1S✝ = fun i j l => { a := P.n 27, b := D.nN, c := 1, m := 1, n := D.χ, t := 32, u := 14 }.get 0 ({ a := P.n 27, b := D.nN, c := 1, m := 1, n := D.χ, t := 32, u := 14 }.word 0 0 q fun p i x x_1 a => v1D✝ (P.row 27 p % P.n 7) a (P.row 27 p / P.n 7 % P.n 26) i) i j 0 0 l
    --> a✝⁵⁹ : v1✝ = fun s i a => if s < P.n 21 + P.n 22 + P.n 25 then v0✝ s i a else v1S✝ (s - (P.n 21 + P.n 22 + P.n 25)) i a
    --> a✝⁵⁸ : v2l✝ = lin P q co 28 v1✝ (P.n 21 + P.n 22 + P.n 25 + P.n 27)
    --> a✝⁵⁷ : v2B✝ = { a := P.n 28, b := D.nN, c := 1, m := 1, n := D.χ, t := 32, u := 14 }.word 1 1 q fun c i x x_1 k => v2l✝ c i k
    --> a✝⁵⁶ : v2Df✝ = kernel E.wadd h { a := P.n 7, b := D.χ, c := 1, m := 1, n := D.χ, t := 1, u := 14 }.step LA✝ { a := P.n 28, b := D.nN, c := 1, m := 1, n := D.χ, t := 32, u := 14 } v2B✝
    --> a✝⁵⁵ : v2D✝ = fun i j i' j' => whole q v2Df✝ { a := P.n 7, b := D.χ, c := 1, m := 1, n := D.χ, t := 1, u := 14 } { a := P.n 28, b := D.nN, c := 1, m := 1, n := D.χ, t := 32, u := 14 } i j 0 i' j' 0
    --> a✝⁵⁴ : v2S✝ = fun i j l => { a := P.n 29, b := D.nN, c := 1, m := 1, n := D.χ, t := 32, u := 14 }.get 0 ({ a := P.n 29, b := D.nN, c := 1, m := 1, n := D.χ, t := 32, u := 14 }.word 0 0 q fun p i x x_1 a => v2D✝ (P.row 29 p % P.n 7) a (P.row 29 p / P.n 7 % P.n 28) i) i j 0 0 l
    --> a✝⁵³ : v2✝ = fun s i a => if s < P.n 21 + P.n 22 + P.n 25 + P.n 27 then v1✝ s i a else v2S✝ (s - (P.n 21 + P.n 22 + P.n 25 + P.n 27)) i a
    --> a✝⁵² : v3l✝ = lin P q co 30 v2✝ (P.n 21 + P.n 22 + P.n 25 + P.n 27 + P.n 29)
    --> a✝⁵¹ : v3B✝ = { a := P.n 30, b := D.nN, c := 1, m := 1, n := D.χ, t := 32, u := 14 }.word 1 1 q fun c i x x_1 k => v3l✝ c i k
    --> a✝⁵⁰ : v3Df✝ = kernel E.wadd h { a := P.n 7, b := D.χ, c := 1, m := 1, n := D.χ, t := 1, u := 14 }.step LA✝ { a := P.n 30, b := D.nN, c := 1, m := 1, n := D.χ, t := 32, u := 14 } v3B✝
    --> a✝⁴⁹ : v3D✝ = fun i j i' j' => whole q v3Df✝ { a := P.n 7, b := D.χ, c := 1, m := 1, n := D.χ, t := 1, u := 14 } { a := P.n 30, b := D.nN, c := 1, m := 1, n := D.χ, t := 32, u := 14 } i j 0 i' j' 0
    --> a✝⁴⁸ : v3S✝ = fun i j l => { a := P.n 31, b := D.nN, c := 1, m := 1, n := D.χ, t := 32, u := 14 }.get 0 ({ a := P.n 31, b := D.nN, c := 1, m := 1, n := D.χ, t := 32, u := 14 }.word 0 0 q fun p i x x_1 a => v3D✝ (P.row 31 p % P.n 7) a (P.row 31 p / P.n 7 % P.n 30) i) i j 0 0 l
    --> a✝⁴⁷ : v3✝ = fun s i a => if s < P.n 21 + P.n 22 + P.n 25 + P.n 27 + P.n 29 then v2✝ s i a else v3S✝ (s - (P.n 21 + P.n 22 + P.n 25 + P.n 27 + P.n 29)) i a
    --> a✝⁴⁶ : vec✝ = lin P q co 32 v3✝ (P.n 21 + P.n 22 + P.n 25 + P.n 27 + P.n 29 + P.n 31)
    --> a✝⁴⁵ : yx✝ = lin P q co 23 y0✝ (P.n 22)
    --> a✝⁴⁴ : PA✝ = { a := 2, b := D.nR, c := 1, m := 1, n := D.nN, t := 1, u := 14 }.word 1 0 q fun z r x x_1 n => (if z = 0 then zp r n else if r < D.K then sm 5 0 r n else 0) * sm 6 0 0 n
    --> a✝⁴³ : PB✝ = { a := 2, b := D.χ, c := 1, m := 1, n := D.nN, t := 1, u := 14 }.word 1 1 q fun z a x x_1 n => vec✝ (P.row 43 z) n a
    --> a✝⁴² : PPf✝ = kernel E.wadd h { a := 2, b := D.nR, c := 1, m := 1, n := D.nN, t := 1, u := 14 }.step PA✝ { a := 2, b := D.χ, c := 1, m := 1, n := D.nN, t := 1, u := 14 } PB✝
    --> a✝⁴¹ : PP✝ = fun i j i' j' => whole q PPf✝ { a := 2, b := D.nR, c := 1, m := 1, n := D.nN, t := 1, u := 14 } { a := 2, b := D.χ, c := 1, m := 1, n := D.nN, t := 1, u := 14 } i j 0 i' j' 0
    --> a✝⁴⁰ : MB✝ = { a := D.nR, b := 1, c := 1, m := 1, n := D.χ, t := 1, u := 14 }.word 1 1 q fun r x x_1 x_2 a => PP✝ 0 r 0 a
    --> a✝³⁹ : MMf✝ = kernel E.wadd h (fit D.χ 14) (ragged E.maOwner D.χ (max D.K D.d) q ent) { a := D.nR, b := 1, c := 1, m := 1, n := D.χ, t := 1, u := 14 } MB✝
    --> a✝³⁸ : MM✝ = fun e k a i' => rag E.maRow D.χ (max D.K D.d) 1 q MMf✝ { a := D.nR, b := 1, c := 1, m := 1, n := D.χ, t := 1, u := 14 } e k a i' 0 0
    --> a✝³⁷ : QA✝ = { a := D.nR, b := 1, c := D.d, m := 1, n := D.d, t := 1, u := 14 }.word 1 0 q fun r x j x_1 i => II✝ r 0 j 0 i
    --> a✝³⁶ : QB✝ = { a := D.χ, b := 1, c := D.nR, m := 1, n := D.d, t := 1, u := 14 }.word 1 1 q fun a x r x_1 i => if 1 < P.n 43 then MM✝ 0 i a r else 0
    --> a✝³⁵ : QQf✝ = kernel E.wadd h { a := D.nR, b := 1, c := D.d, m := 1, n := D.d, t := 1, u := 14 }.step QA✝ { a := D.χ, b := 1, c := D.nR, m := 1, n := D.d, t := 1, u := 14 } QB✝
    --> a✝³⁴ : QQ✝ = fun i k i' k' => whole q QQf✝ { a := D.nR, b := 1, c := D.d, m := 1, n := D.d, t := 1, u := 14 } { a := D.χ, b := 1, c := D.nR, m := 1, n := D.d, t := 1, u := 14 } i 0 k i' 0 k'
    --> a✝³³ : RA✝ = { a := D.K, b := 1, c := 1, m := 1, n := D.nR, t := 1, u := 14 }.word 1 0 q fun k x x_1 x_2 r => ∑ m ∈ range D.nM, zp r m * be✝ k m % q
    --> a✝³² : RB✝ = { a := 1, b := D.χ, c := D.d, m := 1, n := D.nR, t := 28, u := 14 }.word 1 1 q fun x a j x_1 r => if 1 < P.n 43 then QQ✝ r j a r else 0
    --> a✝³¹ : RRf✝ = kernel E.wadd h { a := D.K, b := 1, c := 1, m := 1, n := D.nR, t := 1, u := 14 }.step RA✝ { a := 1, b := D.χ, c := D.d, m := 1, n := D.nR, t := 28, u := 14 } RB✝
    --> a✝³⁰ : RR✝ = fun i j' k' => whole q RRf✝ { a := D.K, b := 1, c := 1, m := 1, n := D.nR, t := 1, u := 14 } { a := 1, b := D.χ, c := D.d, m := 1, n := D.nR, t := 28, u := 14 } i 0 0 0 j' k'
    --> a✝²⁹ : SB✝ = { a := 1, b := D.d + 1, c := D.K, m := 1, n := D.χ, t := 4, u := 14 }.word 1 1 q fun x j k x_1 a => if 1 < P.n 43 ∧ j < D.d then RR✝ k a j else PP✝ 1 k 1 a
    --> a✝²⁸ : SSf✝ = kernel E.wadd h (fit D.χ 14) (ragged E.maOwner D.χ (max D.K D.d) q ent) { a := 1, b := D.d + 1, c := D.K, m := 1, n := D.χ, t := 4, u := 14 } SB✝
    --> SS✝ : ℕ → ℕ → ℕ → ℕ → ℕ → ℕ
    --> a✝²⁷ : SS✝ = fun e k a j' k' => rag E.maRow D.χ (max D.K D.d) 2 q SSf✝ { a := 1, b := D.d + 1, c := D.K, m := 1, n := D.χ, t := 4, u := 14 } e k a 0 j' k'
    --> a✝²⁶ : rh✝ = fun i j l => { a := D.K, b := D.d + 1, c := 1, m := 1, n := D.χ, t := D.d + 1, u := 1 }.get 0 ({ a := D.K, b := D.d + 1, c := 1, m := 1, n := D.χ, t := D.d + 1, u := 1 }.word 0 0 q fun k j x x_1 a => if 1 < P.n 43 then SS✝ 1 k a j k else 0) i j 0 0 l
    --> a✝²⁵ : rs✝ = fun j a => (∑ k ∈ range D.K, rh✝ k j a) % q
    --> a✝²⁴ : UA✝ = { a := 3, b := D.d, c := 1, m := 3, n := D.d, t := 1, u := 14 }.word 1 0 q fun b i x c j => II✝ (row✝ (P.row 36 0) 0) b i c j
    --> a✝²³ : UB✝ = { a := D.χ, b := 1, c := 1, m := 3, n := D.d, t := 1, u := 14 }.word 1 1 q fun a x x_1 c j => ket✝ (P.row 36 1 + c) j a
    --> a✝²² : UUf✝ = kernel E.wadd h { a := 3, b := D.d, c := 1, m := 3, n := D.d, t := 1, u := 14 }.step UA✝ { a := D.χ, b := 1, c := 1, m := 3, n := D.d, t := 1, u := 14 } UB✝
    --> a✝²¹ : UU✝ = fun i j i' => whole q UUf✝ { a := 3, b := D.d, c := 1, m := 3, n := D.d, t := 1, u := 14 } { a := D.χ, b := 1, c := 1, m := 3, n := D.d, t := 1, u := 14 } i j 0 i' 0 0
    --> a✝²⁰ : h0✝ = fun b i a => UU✝ b i a % q;  a✝¹⁹ : h1l✝ = lin P q co 37 h0✝ 3
    --> a✝¹⁸ : h1B✝ = { a := P.n 37, b := D.d, c := 1, m := 1, n := D.χ, t := 1, u := 14 }.word 1 1 q fun c i x x_1 k => h1l✝ c i k
    --> a✝¹⁷ : h1Df✝ = kernel E.wadd h { a := P.n 7, b := D.χ, c := 1, m := 1, n := D.χ, t := 1, u := 14 }.step LA✝ { a := P.n 37, b := D.d, c := 1, m := 1, n := D.χ, t := 1, u := 14 } h1B✝
    --> a✝¹⁶ : h1D✝ = fun i j i' j' => whole q h1Df✝ { a := P.n 7, b := D.χ, c := 1, m := 1, n := D.χ, t := 1, u := 14 } { a := P.n 37, b := D.d, c := 1, m := 1, n := D.χ, t := 1, u := 14 } i j 0 i' j' 0
    --> a✝¹⁵ : h1S✝ = fun i j l => { a := P.n 38, b := D.d, c := 1, m := 1, n := D.χ, t := 1, u := 14 }.get 0 ({ a := P.n 38, b := D.d, c := 1, m := 1, n := D.χ, t := 1, u := 14 }.word 0 0 q fun p i x x_1 a => h1D✝ (P.row 38 p % P.n 7) a (P.row 38 p / P.n 7 % P.n 37) i) i j 0 0 l
    --> a✝¹⁴ : h1✝ = fun s i a => if s < 3 then h0✝ s i a else h1S✝ (s - 3) i a
    --> a✝¹³ : us✝ = lin P q co 39 h1✝ (3 + P.n 38)
    --> a✝¹² : GB✝ = { a := P.n 39 + 1, b := D.d, c := 1, m := 1, n := D.χ, t := 1, u := 14 }.word 1 1 q fun s i x x_1 k => if s < P.n 39 then us✝ s i k else rs✝ i k
    --> a✝¹¹ : GGf✝ = kernel E.wadd h (fit D.χ 14) (ragged E.maOwner D.χ (max D.K D.d) q ent) { a := P.n 39 + 1, b := D.d, c := 1, m := 1, n := D.χ, t := 1, u := 14 } GB✝
    --> GG✝ : ℕ → ℕ → ℕ → ℕ → ℕ → ℕ
    --> a✝¹⁰ : GG✝ = fun e k a i' j' => rag E.maRow D.χ (max D.K D.d) 1 q GGf✝ { a := P.n 39 + 1, b := D.d, c := 1, m := 1, n := D.χ, t := 1, u := 14 } e k a i' j' 0
    --> a✝⁹ : t0✝ = fun s i a => if s < P.n 39 + 1 then (∑ j ∈ range D.d, GG✝ 0 j a s j % q) % q else rs✝ D.d a
    --> a✝⁸ : t1l✝ = lin P q co 40 t0✝ (P.n 39 + 2)
    --> a✝⁷ : t1B✝ = { a := P.n 40, b := 1, c := 1, m := 1, n := D.χ, t := 1, u := 14 }.word 1 1 q fun c i x x_1 k => t1l✝ c i k
    --> a✝⁶ : t1Df✝ = kernel E.wadd h { a := P.n 7, b := D.χ, c := 1, m := 1, n := D.χ, t := 1, u := 14 }.step LA✝ { a := P.n 40, b := 1, c := 1, m := 1, n := D.χ, t := 1, u := 14 } t1B✝
    --> a✝⁵ : t1D✝ = fun i j i' j' => whole q t1Df✝ { a := P.n 7, b := D.χ, c := 1, m := 1, n := D.χ, t := 1, u := 14 } { a := P.n 40, b := 1, c := 1, m := 1, n := D.χ, t := 1, u := 14 } i j 0 i' j' 0
    --> a✝⁴ : t1S✝ = fun i j l => { a := P.n 41, b := 1, c := 1, m := 1, n := D.χ, t := 1, u := 14 }.get 0 ({ a := P.n 41, b := 1, c := 1, m := 1, n := D.χ, t := 1, u := 14 }.word 0 0 q fun p i x x_1 a => t1D✝ (P.row 41 p % P.n 7) a (P.row 41 p / P.n 7 % P.n 40) i) i j 0 0 l
    --> a✝³ : t1✝ = fun s i a => if s < P.n 39 + 2 then t0✝ s i a else t1S✝ (s - (P.n 39 + 2)) i a
    --> a✝² : gx✝ = lin P q co 42 t1✝ (P.n 39 + 2 + P.n 41)
    --> a✝ : (bad + if (∑ n ∈ range ((D.nN + P.n 35) / 5 + 1), node✝ n) % q = (∑ i ∈ range (D.χ + 1), (ad 0 i * ch (D.χ + 1) + (ad 1 i + ad 2 i * ch (D.χ + 1)) % q * ch D.χ) % q * ch i % q) % q then 0 else 1) = 0
    --> ⊢ … = ∑ i ∈ range (D.χ + 1), (↑(E.adv 0 i) * MA.cheb (↑y) (D.χ + 1) + (↑(E.adv 1 i) + ↑(E.adv 2 i) * MA.cheb (↑y) (D.χ + 1)) * MA.cheb (↑y) D.χ) * MA.cheb (↑y) i
    exact absurd (Nat.eq_zero_of_add_eq_zero_right ‹_›) hbad
  --> e : 0 = ((∑ n ∈ range D.nN, ∑ e ∈ range (D.nR - D.nN), if (∑ s ∈ range D.nN, zp s n * ex s e % q) % q = zp (D.nN + e) n then 0 else 1) + ∑ i ∈ range D.nR, ∑ j ∈ range D.nR, if VV 1 i (3 * D.d * (3 * D.d) + j) % q = if i = j then 1 else 0 then 0 else 1) + ∑ a ∈ range D.χ, ∑ b ∈ range D.χ, if ent 12 0 a b % q = ent 13 0 a b % q ∧ (a = b ∨ ent 14 0 a b + ent 16 0 a b + ent 18 0 a b = 0) then 0 else 1
  --> ⊢ (long)
  replace e := e.symm
  --> e : (((∑ n ∈ range D.nN, ∑ e ∈ range (D.nR - D.nN), if (∑ s ∈ range D.nN, zp s n * ex s e % q) % q = zp (D.nN + e) n then 0 else 1) + ∑ i ∈ range D.nR, ∑ j ∈ range D.nR, if VV 1 i (3 * D.d * (3 * D.d) + j) % q = if i = j then 1 else 0 then 0 else 1) + ∑ a ∈ range D.χ, ∑ b ∈ range D.χ, if ent 12 0 a b % q = ent 13 0 a b % q ∧ (a = b ∨ ent 14 0 a b + ent 16 0 a b + ent 18 0 a b = 0) then 0 else 1) = 0
  --> ⊢ (long)
  simp only [Nat.add_eq_zero_iff, sum_eq_zero_iff, mem_range, ite_eq_left_iff, one_ne_zero, imp_false, not_not] at e
  --> e : ((∀ i < D.nN, ∀ i_1 < D.nR - D.nN, (∑ s ∈ range D.nN, zp s i * ex s i_1 % q) % q = zp (D.nN + i_1) i) ∧ ∀ i < D.nR, ∀ i_1 < D.nR, VV 1 i (3 * D.d * (3 * D.d) + i_1) % q = if i = i_1 then 1 else 0) ∧ ∀ i < D.χ, ∀ i_1 < D.χ, ent 12 0 i i_1 % q = ent 13 0 i i_1 % q ∧ (i = i_1 ∨ (ent 14 0 i i_1 = 0 ∧ ent 16 0 i i_1 = 0) ∧ ent 18 0 i i_1 = 0)
  --> ⊢ (long)
  obtain ⟨⟨hE, hV⟩, hS⟩ := e
  --> hS : ∀ i < D.χ, ∀ i_1 < D.χ, ent 12 0 i i_1 % q = ent 13 0 i i_1 % q ∧ (i = i_1 ∨ (ent 14 0 i i_1 = 0 ∧ ent 16 0 i i_1 = 0) ∧ ent 18 0 i i_1 = 0)
  --> hE : ∀ i < D.nN, ∀ i_1 < D.nR - D.nN, (∑ s ∈ range D.nN, zp s i * ex s i_1 % q) % q = zp (D.nN + i_1) i
  --> hV : ∀ i < D.nR, ∀ i_1 < D.nR, VV 1 i (3 * D.d * (3 * D.d) + i_1) % q = if i = i_1 then 1 else 0
  --> ⊢ (long)
  have chain : Chain t P E.wadd co h := by
    have d (x) (V : Mat D (ZMod q)) (e a) (h : a < D.χ) : ap x (t.word (dia (e % 4)) * V) a = dg (e % 4) a * ap x V a := by
      simp only [dia, edg]
      --> ⊢ ap x (t.word (if e % 4 = 0 then [] else [12 + 2 * (e % 4)]) * V) a = ↑(if e % 4 = 0 then 1 else ent (12 + 2 * (e % 4)) 0 a a % q) * ap x V a
      split <;> simp only [word_eqs, one_mul, Nat.cast_one, view, ap_mul, h, ZMod.natCast_mod]
      --> ar : Arith E.wadd h✝¹ q
      --> hrag : ∀ (views a' b' c' t' : ℕ) (g : ℕ → N4) (e k a i' j' k' : ℕ), … → … → ↑(rag E.maRow D.χ (max D.K D.d) views q (kernel E.wadd h✝¹ (fit D.χ 14) … … …) … e k a i' j' k') = …
      --> eV : VV = fun i j i' => whole q (kernel E.wadd h✝¹ … … … …) … … i j 0 i' 0 0;  h✝ : ¬e % 4 = 0
      --> ⊢ ∑ k ∈ range D.χ, ↑(ent (12 + 2 * (e % 4)) 0 a k) * ap x V k = ↑(ent (12 + 2 * (e % 4)) 0 a a) * ap x V a
      refine sum_eq_single_of_mem a (mem_range.2 h) fun b hb c => ?_
      --> b : ℕ;  hb : b ∈ range D.χ;  c : b ≠ a  ⊢ ↑(ent (12 + 2 * (e % 4)) 0 a b) * ap x V b = 0
      have z := (hS a h b (mem_range.1 hb)).2.resolve_left c.symm
      --> z : (ent 14 0 a b = 0 ∧ ent 16 0 a b = 0) ∧ ent 18 0 a b = 0
      rcases show e % 4 = 1 ∨ e % 4 = 2 ∨ e % 4 = 3 by omega with e | e | e <;> simp [e, z]
    refine ⟨ar, word_tr t ?_ ?_, ?_⟩
    --> ⊢ t.view 12 0 = t.view 13 0
    · rw [view, view]
      --> ⊢ (mat fun a b => ↑(ent 12 0 a b)) = mat fun a b => ↑(ent 13 0 a b)
      exact Matrix.ext fun a b => (ZMod.natCast_eq_natCast_iff' ..).2 (hS a a.2 b b.2).1
    --> ⊢ t.view 14 0 = t.view 15 0
    · show _ = (t.view 14 0)ᵀ
      --> ⊢ t.view 14 0 = (t.view 14 0)ᵀ
      have z (a b : Fin D.χ) (h : a ≠ b) := ((hS a a.2 b b.2).2.resolve_left (Fin.val_ne_of_ne h)).1.1
      --> z : ∀ (a b : Fin D.χ), a ≠ b → ent 14 0 ↑a ↑b = 0
      exact (IsDiag.isSymm fun a b h => by simp [view, mat, z a b h]).symm
    --> ⊢ ∀ {α : Type} (l : Lin (Word × α)) (V : Word × α → Mat D (ZMod q)) (x : Fin D.χ → ZMod q) (c a : ℕ), a < D.χ → ((P.co c).eval fun w => l.eval fun u => ap x (t.word (w.1 ++ u.1) * V u) a) = ↑(co c a) * l.eval fun u => ap x (t.word u.1 * V u) a
    · intro _ l V x c a h
      --> hx : (fun i => MA.cheb ↑y ↑i) = x✝;  ar : Arith E.wadd h✝ q
      --> app : ∀ (v k : ℕ) (V : Mat D (ZMod q)), ∀ a < D.χ, ap x✝ (t.view v k * V) a = ∑ l ∈ range D.χ, ↑(ent v k a l) * ap x✝ V l
      --> α✝ : Type;  l : Lin (Word × α✝);  V : Word × α✝ → Mat D (ZMod q);  c a : ℕ;  h : a < D.χ
      simp only [Plan.co, memo_eq, eco, Lin.eval_sum, ZMod.natCast_mod, Nat.cast_sum, sum_mul]
      --> ⊢ (∑ i ∈ range 5, (if P.row 0 c / 4096 ^ i = 0 then [] else [(int (P.row 0 c / 4096 ^ i % 256), dia (P.row 0 c / 4096 ^ i / 256 % 4) ++ dia (P.row 0 c / 4096 ^ i / 1024 % 4), ())]).eval …) = ∑ i ∈ range 5, ↑(if P.row 0 c / 4096 ^ i = 0 then 0 else ic (P.row 0 c / 4096 ^ i % 256) * dg (P.row 0 c / 4096 ^ i / 256 % 4) a % q * dg (P.row 0 c / 4096 ^ i / 1024 % 4) a) * …
      refine sum_range_congr fun _ _ => ?_
      --> hx : (fun i => MA.cheb ↑y ↑i) = x✝²
      --> app : ∀ (v k : ℕ) (V : Mat D (ZMod q)), ∀ a < D.χ, ap x✝² (t.view v k * V) a = ∑ l ∈ range D.χ, ↑(ent v k a l) * ap x✝² V l
      --> x✝ : x✝¹ < 5
      --> ⊢ ((if P.row 0 c / 4096 ^ x✝¹ = 0 then [] else [(int (P.row 0 c / 4096 ^ x✝¹ % 256), dia (P.row 0 c / 4096 ^ x✝¹ / 256 % 4) ++ dia (P.row 0 c / 4096 ^ x✝¹ / 1024 % 4), ())]).eval …) = ↑(if P.row 0 c / 4096 ^ x✝¹ = 0 then 0 else ic (P.row 0 c / 4096 ^ x✝¹ % 256) * dg (P.row 0 c / 4096 ^ x✝¹ / 256 % 4) a % q * dg (P.row 0 c / 4096 ^ x✝¹ / 1024 % 4) a) * …
      split
      --> ar : Arith E.wadd h✝¹ q;  h✝ : P.row 0 c / 4096 ^ x✝¹ = 0  ⊢ (Lin.eval [] …) = ↑0 * …
      · simp
      --> ar : Arith E.wadd h✝¹ q;  h✝ : ¬P.row 0 c / 4096 ^ x✝¹ = 0  ⊢ (Lin.eval … …) = ↑(… * …) * …
      · simp [word_eqs, mul_assoc, d, h, hic, Lin.mul_eval]
  clear edg eco hS
  step IV : (∀ u s v, v ≤ u ∧ u < 3 * D.d ∧ D.nR ≤ s ∧ s < D.nR + I.nX → (IV u s v : ZMod q) = I.gram s u v) ∧
      ∀ r u v, r < D.nR ∧ v ≤ u ∧ u < 3 * D.d → I.gram r u v = ∑ s ∈ range D.nR, (IV u s v * s ^ r : ZMod q) := by
    --> IV : ℕ → ℕ → ℕ → ℕ
    --> e : IV = fun i j l => { a := 3 * D.d, b := D.nR + I.nX, c := 1, m := 1, n := 3 * D.d, t := 1, u := 1 }.get 0 ({ a := 3 * D.d, b := D.nR + I.nX, c := 1, m := 1, n := 3 * D.d, t := 1, u := 1 }.word 0 0 q fun u s x x_1 v => if u < v then 0 else if s < D.nR then VV 0 s (u * (3 * D.d) + v) else gr s u v) i j 0 0 l
    --> ⊢ (∀ (u s v : ℕ), v ≤ u ∧ u < 3 * D.d ∧ D.nR ≤ s ∧ s < D.nR + I.nX → ↑(IV u s v) = ↑(I.gram s u v)) ∧ ∀ (r u v : ℕ), r < D.nR ∧ v ≤ u ∧ u < 3 * D.d → ↑(I.gram r u v) = ∑ s ∈ range D.nR, ↑(IV u s v) * ↑s ^ r
    subst e eV
    refine ⟨by cs [hgr], fun r u v b => ?_⟩
    --> r u v : ℕ;  b : r < D.nR ∧ v ≤ u ∧ u < 3 * D.d  ⊢ (long)
    have hv := b.2.1.trans_lt b.2.2
    --> hv : v < 3 * D.d  ⊢ (long)
    have := digit_lt b.2.2 hv
    --> this : u * (3 * D.d) + v < 3 * D.d * (3 * D.d)  ⊢ (long)
    cs [digit hv, hgr]
    --> ⊢ ↑(I.gram r u v) = ∑ i ∈ range D.nR, (∑ i_1 ∈ range D.nR, ↑(lag i i_1) * ↑(inv i) * ↑(I.gram i_1 u v)) * ↑i ^ r
    refine interpolate (fun r => (I.gram r u v : ZMod q)) b.1 fun s hs => ?_
    --> s : ℕ;  hs : s < D.nR  ⊢ ∑ g ∈ range D.nR, ↑(lag g s) * ↑(inv g) * ↑g ^ r = ↑(if s = r then 1 else 0)
    rw [← hV s hs r b.1]
    cs [hzp, Nat.add_sub_cancel_left]
  --> IV : ℕ → ℕ → ℕ → ℕ
  --> hIV : (∀ (u s v : ℕ), v ≤ u ∧ u < 3 * D.d ∧ D.nR ≤ s ∧ s < D.nR + I.nX → ↑(IV u s v) = ↑(I.gram s u v)) ∧ ∀ (r u v : ℕ), r < D.nR ∧ v ≤ u ∧ u < 3 * D.d → ↑(I.gram r u v) = ∑ s ∈ range D.nR, ↑(IV u s v) * ↑s ^ r
  --> ⊢ (long)
  clear eV hV
  intro II e
  --> II : ℕ → ℕ → ℕ → ℕ → ℕ → ℕ
  --> e : II = fun s b j c i => IV (max (b * D.d + j) (c * D.d + i)) s (min (b * D.d + j) (c * D.d + i))
  --> ⊢ (long)
  have lt {a i} (h : a < 3 ∧ i < D.d) := digit_lt h.1 h.2
  --> lt : ∀ {a i : ℕ}, a < 3 ∧ i < D.d → a * D.d + i < 3 * D.d  ⊢ (long)
  have hT (r) (a b : Fin 3) (i j) (h : r < D.nR ∧ i < D.d ∧ j < D.d) : t.I r a j b i = ∑ s ∈ range D.nR, (II s a j b i * s ^ r : ZMod q) := by
    rw [e, ← ht]; /-> ⊢ (I.tab D (ZMod q)).I r (↑a) j (↑b) i = ∑ s ∈ range D.nR, ↑((fun s b j c i => IV (max (b * D.d + j) (c * D.d + i)) s (min (b * D.d + j) (c * D.d + i))) s (↑a) j (↑b) i) * ↑s ^ r -/ exact hIV.2 _ _ _ (by simp [h, lt])
  have hI (z n a b i j) (h : a < 3 ∧ b < 3 ∧ i < D.d ∧ j < D.d) : II (t.row z n) a j b i = t.I (t.row z n) a j b i := by
    rw [e, ← ht]; /-> ⊢ ↑((fun s b j c i => IV (max (b * D.d + j) (c * D.d + i)) s (min (b * D.d + j) (c * D.d + i))) ((I.tab D (ZMod q)).row z n) a j b i) = (I.tab D (ZMod q)).I ((I.tab D (ZMod q)).row z n) a j b i -/ exact hIV.1 _ _ _ (by simp [h, lt, Inp.tab, Nat.mod_lt, dim])
  clear e hIV lt

  -- The words, and then the vectors, from the probe outwards.
  intro w0 e
  --> w0 : ℕ → ℕ → ℕ → ℕ;  e : w0 = fun s i a => ent (8 + 2 * s) 0 a i % q  ⊢ (long)
  refine chain.flip (F := ⟨3, three_pos, fun s => .one ([8 + 2 * s], ())⟩) (fun _ _ _ _ h => by simp [e, ap_col _ h, word_eqs, view, mat]) fun _ _ hX hA => ?_
  --> x✝¹ x✝ : N3
  --> hX : ∀ s < { n := 3, pos := ⋯, get := fun s => Lin.one ([8 + 2 * s], ()) }.flip.n, Rep t col D.χ (fun x x_1 => 1) (x✝¹ s) ({ n := 3, pos := ⋯, get := fun s => Lin.one ([8 + 2 * s], ()) }.flip.get s)
  --> hA : ∀ (o : ℕ), Rep t col D.χ (fun x x_1 => 1) (x✝ o) (P.comb 1 { n := 3, pos := ⋯, get := fun s => Lin.one ([8 + 2 * s], ()) }.flip o)
  --> ⊢ (long)
  rintro _ rfl
  refine chain.level (by omega) hA hX fun _ hX => chain.flip hX fun _ _ hX hA => ?_
  --> hX✝¹ : ∀ s < { n := 3, pos := ⋯, get := fun s => Lin.one ([8 + 2 * s], ()) }.flip.n, Rep t col D.χ (fun x x_1 => 1) (x✝⁴ s) ({ n := 3, pos := ⋯, get := fun s => Lin.one ([8 + 2 * s], ()) }.flip.get s)
  --> hA✝ : ∀ (o : ℕ), Rep t col D.χ (fun x x_1 => 1) (x✝³ o) (P.comb 1 { n := 3, pos := ⋯, get := fun s => Lin.one ([8 + 2 * s], ()) }.flip o)
  --> hX✝ : ∀ s < (P.level (P.n 1) (P.comb 1 { n := 3, pos := ⋯, get := fun s => Lin.one ([8 + 2 * s], ()) }.flip) 2 { n := 3, pos := ⋯, get := fun s => Lin.one ([8 + 2 * s], ()) }.flip).n, Rep t col D.χ (fun x x_1 => 1) (x✝² s) ((P.level (P.n 1) (P.comb 1 { n := 3, pos := ⋯, get := fun s => Lin.one ([8 + 2 * s], ()) }.flip) 2 { n := 3, pos := ⋯, get := fun s => Lin.one ([8 + 2 * s], ()) }.flip).get s)
  --> hX : ∀ s < (P.level (P.n 1) (P.comb 1 …) 2 …).flip.n, Rep t col D.χ (fun x x_1 => 1) (x✝¹ s) ((P.level (P.n 1) (P.comb 1 { n := 3, pos := ⋯, get := fun s => Lin.one ([8 + 2 * s], ()) }.flip) 2 { n := 3, pos := ⋯, get := fun s => Lin.one ([8 + 2 * s], ()) }.flip).flip.get s)
  --> hA : ∀ (o : ℕ), Rep t col D.χ (fun x x_1 => 1) (x✝ o) (P.comb 4 (P.level (P.n 1) (P.comb 1 …) 2 { n := 3, pos := ⋯, get := fun s => Lin.one ([8 + 2 * s], ()) }.flip).flip o)
  --> ⊢ (long)
  rintro _ rfl
  refine chain.level (by omega) hA hX fun _ hX => chain.flip hX fun _ _ _ hA => ?_
  --> hX✝² : ∀ s < { n := 3, pos := ⋯, get := fun s => Lin.one ([8 + 2 * s], ()) }.flip.n, Rep t col D.χ (fun x x_1 => 1) (x✝⁸ s) ({ n := 3, pos := ⋯, get := fun s => Lin.one ([8 + 2 * s], ()) }.flip.get s)
  --> hA✝¹ : ∀ (o : ℕ), Rep t col D.χ (fun x x_1 => 1) (x✝⁷ o) (P.comb 1 { n := 3, pos := ⋯, get := fun s => Lin.one ([8 + 2 * s], ()) }.flip o)
  --> hX✝¹ : ∀ s < (P.level (P.n 1) (P.comb 1 …) 2 …).n, Rep t col D.χ (fun x x_1 => 1) (x✝⁶ s) ((P.level (P.n 1) (P.comb 1 { n := 3, pos := ⋯, get := fun s => Lin.one ([8 + 2 * s], ()) }.flip) 2 { n := 3, pos := ⋯, get := fun s => Lin.one ([8 + 2 * s], ()) }.flip).get s)
  --> hX✝ : ∀ s < ….flip.n, Rep t col D.χ (fun x x_1 => 1) (x✝⁵ s) (….flip.get s)
  --> hA✝ : ∀ (o : ℕ), Rep t col D.χ (fun x x_1 => 1) (x✝⁴ o) (P.comb 4 (P.level (P.n 1) (P.comb 1 …) 2 { n := 3, pos := ⋯, get := fun s => Lin.one ([8 + 2 * s], ()) }.flip).flip o)
  --> hA : ∀ (o : ℕ), Rep t col D.χ (fun x x_1 => 1) (x✝¹ o) (P.comb 7 (P.level (P.n 4) (P.comb 4 …) 5 (P.level (P.n 1) (P.comb 1 { n := 3, pos := ⋯, get := fun s => Lin.one ([8 + 2 * s], ()) }.flip) 2 { n := 3, pos := ⋯, get := fun s => Lin.one ([8 + 2 * s], ()) }.flip).flip).flip o)
  --> ⊢ (long)
  rintro _ rfl x0 e
  --> x0 : ℕ → ℕ → ℕ → ℕ;  e : x0 = fun s i a => ch a  ⊢ (long)
  refine chain.level (x := fun _ => x) (V := fun _ _ => 1) (F := ⟨1, one_pos, fun _ => .one ([], ())⟩) (by omega) hA
    (fun _ _ _ _ h => by simp [e, h, word_eqs, ap, hch, ← hx]) fun _ hX => chain.level (by omega) hA hX fun _ hX => ?_
  --> hX✝⁴ : ∀ s < { n := 3, pos := ⋯, get := fun s => Lin.one ([8 + 2 * s], ()) }.flip.n, Rep t col D.χ (fun x x_1 => 1) (x✝¹⁰ s) ({ n := 3, pos := ⋯, get := fun s => Lin.one ([8 + 2 * s], ()) }.flip.get s)
  --> hA✝¹ : ∀ (o : ℕ), Rep t col D.χ (fun x x_1 => 1) (x✝⁹ o) …
  --> hX✝³ : ∀ s < (P.level (P.n 1) (P.comb 1 { n := 3, pos := ⋯, get := fun s => Lin.one ([8 + 2 * s], ()) }.flip) 2 { n := 3, pos := ⋯, get := fun s => Lin.one ([8 + 2 * s], ()) }.flip).n, Rep t col D.χ (fun x x_1 => 1) (x✝⁸ s) ((P.level (P.n 1) (P.comb 1 { n := 3, pos := ⋯, get := fun s => Lin.one ([8 + 2 * s], ()) }.flip) 2 { n := 3, pos := ⋯, get := fun s => Lin.one ([8 + 2 * s], ()) }.flip).get s)
  --> hX✝² : ∀ s < (P.level (P.n 1) (P.comb 1 …) 2 …).flip.n, Rep t col D.χ (fun x x_1 => 1) (x✝⁷ s) ((P.level (P.n 1) (P.comb 1 { n := 3, pos := ⋯, get := fun s => Lin.one ([8 + 2 * s], ()) }.flip) 2 { n := 3, pos := ⋯, get := fun s => Lin.one ([8 + 2 * s], ()) }.flip).flip.get s)
  --> hA✝ : ∀ (o : ℕ), Rep t col D.χ (fun x x_1 => 1) (x✝⁶ o) …
  --> hA : ∀ (o : ℕ), Rep t col D.χ (fun x x_1 => 1) (x✝³ o) …  ⊢ (long)
  step xs : ∀ o, Rep t (fun _ => x) 1 (fun _ _ => 1) (xs o) (P.x o) := by subst e; /-> ⊢ ∀ (o : ℕ), Rep t (fun x_1 => x) 1 (fun x x_1 => 1) (lin P q co 12 x✝ (1 + P.n 9 + P.n 11) o) (P.x o) -/ exact chain.comb hX
  --> xs : ℕ → ℕ → ℕ → ℕ;  hxs : ∀ (o : ℕ), Rep t (fun x_1 => x) 1 (fun x x_1 => 1) (xs o) (P.x o)
  --> ⊢ (long)
  iterate 3 rintro _ rfl
  step y0 : ∀ s < P.n 22, Rep t (fun _ => x) D.K (fun u k => t.view u.1 k * t.word u.2) (y0 s) (P.y s) := by
    --> y0 : ℕ → ℕ → ℕ → ℕ
    --> ⊢ ∀ s < P.n 22, Rep t (fun x_1 => x) D.K (fun u k => t.view u.1 k * t.word u.2) (y0 s) (P.y s)
    subst e; intro _ _ _; /-> a✝ : s✝ < P.n 22  ⊢ (long) -/ cs [↓hrag, hxs, Plan.y, app, mul_one]
  --> y0 : ℕ → ℕ → ℕ → ℕ
  --> hy0 : ∀ s < P.n 22, Rep t (fun x_1 => x) D.K (fun u k => t.view u.1 k * t.word u.2) (y0 s) (P.y s)
  --> ⊢ (long)
  step k0 : ∀ s < P.n 12, Rep t (fun _ => x) D.d (fun r i => t.view 0 i * t.word r) (k0 s) ((P.x s).image ([], ·.1)) := by
    --> k0 : ℕ → ℕ → ℕ → ℕ
    --> ⊢ ∀ s < P.n 12, Rep t (fun x_1 => x) D.d (fun r i => t.view 0 i * t.word r) (k0 s) ((P.x s).image fun x => ([], x.1))
    subst e; intro _ _ _; /-> a✝ : s✝ < P.n 12  ⊢ (long) -/ cs [↓hrag, hxs, zero, app, mul_one]
  --> k0 : ℕ → ℕ → ℕ → ℕ
  --> hk0 : ∀ s < P.n 12, Rep t (fun x_1 => x) D.d (fun r i => t.view 0 i * t.word r) (k0 s) ((P.x s).image fun x => ([], x.1))
  --> ⊢ (long)
  refine chain.level (F := ⟨_, P.pos 12, _⟩) (by omega) hA hk0 fun _ hX => ?_
  --> hX✝⁵ : ∀ s < { n := 3, pos := ⋯, get := fun s => Lin.one ([8 + 2 * s], ()) }.flip.n, Rep t col D.χ (fun x x_1 => 1) (x✝¹¹ s) ({ n := 3, pos := ⋯, get := fun s => Lin.one ([8 + 2 * s], ()) }.flip.get s)
  --> hA✝¹ : ∀ (o : ℕ), Rep t col D.χ (fun x x_1 => 1) (x✝¹⁰ o) …
  --> hX✝⁴ : ∀ s < (P.level (P.n 1) (P.comb 1 …) 2 …).n, Rep t col D.χ (fun x x_1 => 1) (x✝⁹ s) ((P.level (P.n 1) (P.comb 1 { n := 3, pos := ⋯, get := fun s => Lin.one ([8 + 2 * s], ()) }.flip) 2 { n := 3, pos := ⋯, get := fun s => Lin.one ([8 + 2 * s], ()) }.flip).get s)
  --> hX✝³ : ∀ s < ….flip.n, Rep t col D.χ (fun x x_1 => 1) (x✝⁸ s) (….flip.get s)
  --> hA✝ : ∀ (o : ℕ), Rep t col D.χ (fun x x_1 => 1) (x✝⁷ o) …
  --> hA : ∀ (o : ℕ), Rep t col D.χ (fun x x_1 => 1) (x✝⁴ o) …  ⊢ (long)
  step ket : ∀ o, Rep t (fun _ => x) D.d (fun r i => t.view 0 i * t.word r) (ket o) (P.ket o) := by subst e; /-> ⊢ ∀ (o : ℕ), Rep t (fun x_1 => x) D.d (fun r i => t.view 0 i * t.word r) (lin P q co 15 x✝ (P.n 12 + P.n 14) o) (P.ket o) -/ exact chain.comb hX
  --> ket : ℕ → ℕ → ℕ → ℕ
  --> hket : ∀ (o : ℕ), Rep t (fun x_1 => x) D.d (fun r i => t.view 0 i * t.word r) (ket o) (P.ket o)
  --> ⊢ (long)
  iterate 2 rintro _ rfl
  step YC : ∀ e k a s i, e < 6 ∧ k < max D.K D.d ∧ a < D.χ ∧ s < P.n 15 ∧ i < D.d →
      YC e k a s i = (P.ket s).eval fun u => ap x (t.view (min (2 * e) (e + 2)) k * (t.word u.1 * (t.view 0 i * t.word u.2))) a := by
    --> YC : ℕ → ℕ → ℕ → ℕ → ℕ → ℕ
    --> e : YC = fun e k a i' j' => rag E.maRow D.χ (max D.K D.d) 6 q (kernel E.wadd h (fit D.χ 14) (ragged E.maOwner D.χ (max D.K D.d) q ent) { a := P.n 15, b := D.d, c := 1, m := 1, n := D.χ, t := 1, u := 14 } ({ a := P.n 15, b := D.d, c := 1, m := 1, n := D.χ, t := 1, u := 14 }.word 1 1 q fun s i x x_1 k => ket s i k)) { a := P.n 15, b := D.d, c := 1, m := 1, n := D.χ, t := 1, u := 14 } e k a i' j' 0
    --> ⊢ ∀ (e k a s i : ℕ), e < 6 ∧ k < max D.K D.d ∧ a < D.χ ∧ s < P.n 15 ∧ i < D.d → ↑(YC e k a s i) = (P.ket s).eval fun u => ap x (t.view (min (2 * e) (e + 2)) k * (t.word u.1 * (t.view 0 i * t.word u.2))) a
    subst e; /-> e : x0 = fun s i a => ch a  ⊢ (long) -/ cs [↓hrag, hket, app]
  --> YC : ℕ → ℕ → ℕ → ℕ → ℕ → ℕ
  --> hYC : ∀ (e k a s i : ℕ), e < 6 ∧ k < max D.K D.d ∧ a < D.χ ∧ s < P.n 15 ∧ i < D.d → ↑(YC e k a s i) = (P.ket s).eval fun u => ap x (t.view (min (2 * e) (e + 2)) k * (t.word u.1 * (t.view 0 i * t.word u.2))) a
  --> ⊢ (long)
  step g0 : ∀ s < P.n 16, Rep t (fun _ => x) (D.K * D.d) (fun u i => t.view u.1 (i / D.d % D.K) * (t.word u.2.1 * (t.view 0 (i % D.d) * t.word u.2.2))) (g0 s) (P.g s) := by
    --> g0 : ℕ → ℕ → ℕ → ℕ
    --> e : g0 = fun p x a => YC (P.row 16 p % 6) (x / D.d % D.K) a (P.row 16 p / 6 % P.n 15) (x % D.d) % q
    --> ⊢ ∀ s < P.n 16, Rep t (fun x_1 => x) (D.K * D.d) (fun u i => t.view u.1 (i / D.d % D.K) * (t.word u.2.1 * (t.view 0 (i % D.d) * t.word u.2.2))) (g0 s) (P.g s)
    intro _ _ _; /-> a✝ : s✝ < P.n 16  ⊢ ∀ (a : ℕ), i✝ < D.K * D.d ∧ a < D.χ → ↑(g0 s✝ i✝ a) = (P.g s✝).eval fun u => ap ((fun x_1 => x) i✝) (t.word u.1 * … u.2 i✝) a -/ cs [e, hYC, Plan.g]
  --> g0 : ℕ → ℕ → ℕ → ℕ
  --> hg0 : ∀ s < P.n 16, Rep t (fun x_1 => x) (D.K * D.d) (fun u i => t.view u.1 (i / D.d % D.K) * (t.word u.2.1 * (t.view 0 (i % D.d) * t.word u.2.2))) (g0 s) (P.g s)
  --> ⊢ (long)
  refine chain.level (F := ⟨_, P.pos 16, _⟩) (by omega) hA hg0 fun _ hX => ?_
  --> hX✝⁶ : ∀ s < { n := 3, pos := ⋯, get := fun s => Lin.one ([8 + 2 * s], ()) }.flip.n, Rep t col D.χ (fun x x_1 => 1) (x✝¹² s) ({ n := 3, pos := ⋯, get := fun s => Lin.one ([8 + 2 * s], ()) }.flip.get s)
  --> hA✝¹ : ∀ (o : ℕ), Rep t col D.χ (fun x x_1 => 1) (x✝¹¹ o) …
  --> hX✝⁵ : ∀ s < (P.level (P.n 1) (P.comb 1 …) 2 …).n, Rep t col D.χ (fun x x_1 => 1) (x✝¹⁰ s) ((P.level (P.n 1) (P.comb 1 { n := 3, pos := ⋯, get := fun s => Lin.one ([8 + 2 * s], ()) }.flip) 2 { n := 3, pos := ⋯, get := fun s => Lin.one ([8 + 2 * s], ()) }.flip).get s)
  --> hX✝⁴ : ∀ s < ….flip.n, Rep t col D.χ (fun x x_1 => 1) (x✝⁹ s) (….flip.get s)
  --> hA✝ : ∀ (o : ℕ), Rep t col D.χ (fun x x_1 => 1) (x✝⁸ o) …
  --> hA : ∀ (o : ℕ), Rep t col D.χ (fun x x_1 => 1) (x✝⁵ o) …  ⊢ (long)
  step grp : ∀ o i k a, i < D.d ∧ k < D.K ∧ a < D.χ → grp o (k * D.d + i) a =
      (P.grp o).eval fun u => ap x (t.word u.1 * (t.view u.2.1 k * (t.word u.2.2.1 * (t.view 0 i * t.word u.2.2.2)))) a := by
    --> grp : ℕ → ℕ → ℕ → ℕ;  e : grp = lin P q co 19 x✝ (P.n 16 + P.n 18)
    --> ⊢ ∀ (o i k a : ℕ), i < D.d ∧ k < D.K ∧ a < D.χ → ↑(grp o (k * D.d + i) a) = (P.grp o).eval fun u => ap x (t.word u.1 * (t.view u.2.1 k * (t.word u.2.2.1 * (t.view 0 i * t.word u.2.2.2)))) a
    subst e; /-> e : x0 = fun s i a => ch a  ⊢ ∀ (o i k a : ℕ), i < D.d ∧ k < D.K ∧ a < D.χ → ↑(lin P q co 19 x✝ (P.n 16 + P.n 18) o (k * D.d + i) a) = … -/ exact fun o i k a h => (chain.comb hX o _ a ⟨digit_lt h.2.1 h.1, h.2.2⟩).trans (by simp only [digit h.1, Nat.mod_eq_of_lt h.2.1]; /-> ar : Arith E.wadd h✝ q;  chain : Chain t P E.wadd co h✝;  o i k a : ℕ;  h : i < D.d ∧ k < D.K ∧ a < D.χ  ⊢ (long) -/ rfl)
  --> grp : ℕ → ℕ → ℕ → ℕ
  --> hgrp : ∀ (o i k a : ℕ), i < D.d ∧ k < D.K ∧ a < D.χ → ↑(grp o (k * D.d + i) a) = (P.grp o).eval fun u => ap x (t.word u.1 * (t.view u.2.1 k * (t.word u.2.2.1 * (t.view 0 i * t.word u.2.2.2)))) a
  --> ⊢ (long)
  obtain ⟨Y, eY⟩ : ∃ Y : ℕ → Word × ℕ × Word × Word → Mat D (ZMod q), ∀ r u, Y r u =
    ∑ m ∈ range D.nM, (r ^ m : ZMod q) • t.coef (fun k => t.word u.1 * t.view u.2.1 k * t.word u.2.2.1) m := ⟨_, fun _ _ => rfl⟩
  iterate 4 rintro _ rfl
  step XI : ∀ o r a i, o < P.n 19 ∧ r < D.nR ∧ a < D.χ ∧ i < D.d → XI r o a i = (P.grp o).eval fun u => ap x (Y r u * (t.view 0 i * t.word u.2.2.2)) a := by
    --> XI : ℕ → ℕ → ℕ → ℕ → ℕ
    --> ⊢ ∀ (o r a i : ℕ), o < P.n 19 ∧ r < D.nR ∧ a < D.χ ∧ i < D.d → ↑(XI r o a i) = (P.grp o).eval fun u => ap x (Y r u * (t.view 0 i * t.word u.2.2.2)) a
    subst e
    cs [hgrp, hzp, small, eY, Tab.coef]
    --> e✝ : ∀ (s i a : ℕ), w0 s i a = ent (8 + 2 * s) 0 a i % q;  e : ∀ (s i a : ℕ), x0 s i a = ch a
    --> a✝ : o✝ < P.n 19 ∧ r✝ < D.nR ∧ a✝¹ < D.χ ∧ i✝ < D.d
    --> ⊢ ((P.grp o✝).eval fun m => ∑ i ∈ range D.K, (∑ i_1 ∈ range D.nM, ↑r✝ ^ i_1 * t.β i i_1) * ap x (t.word m.1 * (t.view m.2.1 i * (t.word m.2.2.1 * (t.view 0 i✝ * t.word m.2.2.2)))) a✝¹) = (P.grp o✝).eval fun u => ap x ((∑ i ∈ range D.nM, ↑r✝ ^ i • ∑ i_1 ∈ range D.K, t.β i_1 i • (t.word u.1 * t.view u.2.1 i_1 * t.word u.2.2.1)) * (t.view 0 i✝ * t.word u.2.2.2)) a✝¹
    simp only [ap_sum, ap_smul, sum_mul, mul_sum, smul_mul_assoc, mul_assoc, sum_comm (s := range D.K)]
  --> XI : ℕ → ℕ → ℕ → ℕ → ℕ
  --> hXI : ∀ (o r a i : ℕ), o < P.n 19 ∧ r < D.nR ∧ a < D.χ ∧ i < D.d → ↑(XI r o a i) = (P.grp o).eval fun u => ap x (Y r u * (t.view 0 i * t.word u.2.2.2)) a
  --> ⊢ (long)
  iterate 3 rintro _ rfl
  step ZZ : ∀ o r j a, o < P.n 21 ∧ r < D.nR ∧ j < D.d ∧ a < D.χ → ZZ o r j a r = (P.run o).eval fun u =>
      ap x (∑ i ∈ range D.d, (II r u.1 j u.2.1 i : ZMod q) • (Y r u.2.2 * (t.view 0 i * t.word u.2.2.2.2.2))) a := by
    --> ZZ : ℕ → ℕ → ℕ → ℕ → ℕ → ℕ
    --> ⊢ ∀ (o r j a : ℕ), o < P.n 21 ∧ r < D.nR ∧ j < D.d ∧ a < D.χ → ↑(ZZ o r j a r) = (P.run o).eval fun u => ap x (∑ i ∈ range D.d, ↑(II r (↑u.1) j (↑u.2.1) i) • (Y r u.2.2 * (t.view 0 i * t.word u.2.2.2.2.2))) a
    intro o _ _ _ h
    --> ar : Arith E.wadd h✝ q;  chain : Chain t P E.wadd co h✝;  o : ℕ
    --> h : o < P.n 21 ∧ r✝ < D.nR ∧ j✝ < D.d ∧ a✝ < D.χ
    --> ⊢ ↑(ZZ o r✝ j✝ a✝ r✝) = (P.run o).eval fun u => ap x (∑ i ∈ range D.d, ↑(II r✝ (↑u.1) j✝ (↑u.2.1) i) • (Y r✝ u.2.2 * (t.view 0 i * t.word u.2.2.2.2.2))) a✝
    have := wf.1 o h.1
    --> this : P.row 21 o % 256 + P.row 21 o / 65536 ≤ P.n 20 ∧ P.row 21 o / 256 % 256 + P.row 21 o / 65536 ≤ P.n 19
    subst e
    cs [↓ar.window_cast, hic, hXI, Plan.run, Lin.eval_sum, Lin.eval_scale, zsmul_eq_mul, Fin.val_ofNat]
    --> e✝ : ∀ (s i a : ℕ), w0 s i a = ent (8 + 2 * s) 0 a i % q;  e : ∀ (s i a : ℕ), x0 s i a = ch a
    --> ⊢ (long)
    simp only [mul_sum, mul_assoc]
  --> ZZ : ℕ → ℕ → ℕ → ℕ → ℕ → ℕ
  --> hZZ : ∀ (o r j a : ℕ), o < P.n 21 ∧ r < D.nR ∧ j < D.d ∧ a < D.χ → ↑(ZZ o r j a r) = (P.run o).eval fun u => ap x (∑ i ∈ range D.d, ↑(II r (↑u.1) j (↑u.2.1) i) • (Y r u.2.2 * (t.view 0 i * t.word u.2.2.2.2.2))) a
  --> ⊢ (long)
  iterate 3 rintro _ rfl
  step EE : ∀ n o j a, n < D.nN ∧ o < P.n 21 ∧ j < D.d ∧ a < D.χ →
      ∑ r ∈ range D.nN, (r ^ n * (ZZ o r j a r + EE r o a j) : ZMod q) = ∑ r ∈ range D.nR, (r ^ n * ZZ o r j a r : ZMod q) := by
    --> EE : ℕ → ℕ → ℕ → ℕ → ℕ
    --> ⊢ ∀ (n o j a : ℕ), n < D.nN ∧ o < P.n 21 ∧ j < D.d ∧ a < D.χ → ∑ r ∈ range D.nN, ↑r ^ n * (↑(ZZ o r j a r) + ↑(EE r o a j)) = ∑ r ∈ range D.nR, ↑r ^ n * ↑(ZZ o r j a r)
    subst e
    intro n o j a h
    --> ar : Arith E.wadd h✝ q;  chain : Chain t P E.wadd co h✝;  n o j a : ℕ
    --> h : n < D.nN ∧ o < P.n 21 ∧ j < D.d ∧ a < D.χ  ⊢ (long)
    conv_rhs => rw [show D.nR = D.nN + (D.nR - D.nN) by omega, sum_range_add]
    cs []
    --> e✝ : ∀ (s i a : ℕ), w0 s i a = ent (8 + 2 * s) 0 a i % q;  e : ∀ (s i a : ℕ), x0 s i a = ch a
    --> ⊢ ∑ i ∈ range D.nN, ↑i ^ n * (↑(ZZ o i j a i) + ∑ l ∈ range (D.nR - D.nN), ↑(ex i l) * ↑(ZZ o (D.nN + l) j a (D.nN + l))) = ∑ x ∈ range D.nN, ↑x ^ n * ↑(ZZ o x j a x) + ∑ i ∈ range (D.nR - D.nN), (↑D.nN + ↑i) ^ n * ↑(ZZ o (D.nN + i) j a (D.nN + i))
    simp only [mul_add, sum_add_distrib, add_right_inj, mul_sum]
    --> ⊢ ∑ x ∈ range D.nN, ∑ i ∈ range (D.nR - D.nN), ↑x ^ n * (↑(ex x i) * ↑(ZZ o (D.nN + i) j a (D.nN + i))) = …
    refine sum_comm.trans (sum_range_congr fun e he => ?_)
    --> e : ℕ;  he : e < D.nR - D.nN
    --> ⊢ ∑ x ∈ range D.nN, ↑x ^ n * (↑(ex x e) * ↑(ZZ o (D.nN + e) j a (D.nN + e))) = (↑D.nN + ↑e) ^ n * ↑(ZZ o (D.nN + e) j a (D.nN + e))
    rw [← Nat.cast_add, ← hzp, ← hE n h.1 e he]
    --> ⊢ … = ↑((∑ s ∈ range D.nN, zp s n * ex s e % q) % q) * ↑(ZZ o (D.nN + e) j a (D.nN + e))
    simp [hzp, sum_mul, mul_assoc]
  --> EE : ℕ → ℕ → ℕ → ℕ → ℕ
  --> hEE : ∀ (n o j a : ℕ), n < D.nN ∧ o < P.n 21 ∧ j < D.d ∧ a < D.χ → ∑ r ∈ range D.nN, ↑r ^ n * (↑(ZZ o r j a r) + ↑(EE r o a j)) = ∑ r ∈ range D.nR, ↑r ^ n * ↑(ZZ o r j a r)
  --> ⊢ (long)
  iterate 2 rintro _ rfl
  step MZ : ∀ n o j a, n < D.nN ∧ o < P.n 21 ∧ j < D.d ∧ a < D.χ → ∑ r ∈ range D.nN, (r ^ n * MZ 0 j a o r j : ZMod q) = ∑ r ∈ range D.nR, r ^ n *
      (P.run o).eval fun u => ap x (t.view 0 j * ∑ i ∈ range D.d, (II r u.1 j u.2.1 i : ZMod q) • (Y r u.2.2 * (t.view 0 i * t.word u.2.2.2.2.2))) a := by
    --> MZ : ℕ → ℕ → ℕ → ℕ → ℕ → ℕ → ℕ
    --> ⊢ ∀ (n o j a : ℕ), n < D.nN ∧ o < P.n 21 ∧ j < D.d ∧ a < D.χ → ∑ r ∈ range D.nN, ↑r ^ n * ↑(MZ 0 j a o r j) = ∑ r ∈ range D.nR, ↑r ^ n * (P.run o).eval fun u => ap x (t.view 0 j * ∑ i ∈ range D.d, ↑(II r (↑u.1) j (↑u.2.1) i) • (Y r u.2.2 * (t.view 0 i * t.word u.2.2.2.2.2))) a
    subst e
    intro n o j a h
    --> ar : Arith E.wadd h✝ q;  chain : Chain t P E.wadd co h✝;  n o j a : ℕ
    --> h : n < D.nN ∧ o < P.n 21 ∧ j < D.d ∧ a < D.χ  ⊢ (long)
    simp (disch := in_range) only [↓underRange, ↓hrag, app, ← Lin.sum_eval, ← Lin.mul_eval, ← hZZ, zero, Nat.cast_add]
    --> ⊢ ∑ i ∈ range D.nN, ↑i ^ n * ∑ i_1 ∈ range D.χ, ↑(ent 0 j a i_1) * (↑(ZZ o i j i_1 i) + ↑(EE i o i_1 j)) = ∑ i ∈ range D.nR, ↑i ^ n * ∑ i_1 ∈ range D.χ, ↑(ent 0 j a i_1) * ↑(ZZ o i j i_1 i)
    simp only [mul_sum, @sum_comm ℕ (ZMod q) ℕ _ _ (range D.χ), mul_left_comm (_ ^ n : ZMod q)]
    --> ⊢ ∑ y ∈ range D.χ, ∑ x ∈ range D.nN, ↑(ent 0 j a y) * (↑x ^ n * (↑(ZZ o x j y x) + ↑(EE x o y j))) = ∑ y ∈ range D.χ, ∑ x ∈ range D.nR, ↑(ent 0 j a y) * (↑x ^ n * ↑(ZZ o x j y x))
    exact sum_range_congr fun k hk => by rw [← mul_sum, hEE _ _ _ _ (by in_range), mul_sum]
  --> MZ : ℕ → ℕ → ℕ → ℕ → ℕ → ℕ → ℕ
  --> hMZ : ∀ (n o j a : ℕ), n < D.nN ∧ o < P.n 21 ∧ j < D.d ∧ a < D.χ → ∑ r ∈ range D.nN, ↑r ^ n * ↑(MZ 0 j a o r j) = ∑ r ∈ range D.nR, ↑r ^ n * (P.run o).eval fun u => ap x (t.view 0 j * ∑ i ∈ range D.d, ↑(II r (↑u.1) j (↑u.2.1) i) • (Y r u.2.2 * (t.view 0 i * t.word u.2.2.2.2.2))) a
  --> ⊢ (long)
  step oh : ∀ o r a, o < P.n 21 ∧ r < D.nN ∧ a < D.χ → ∑ p ∈ range ((D.d + 3) / 4), (oh o r p a : ZMod q) = ∑ j ∈ range D.d, (MZ 0 j a o r j : ZMod q) := by
    --> oh : ℕ → ℕ → ℕ → ℕ → ℕ
    --> e : oh = fun i j p l => { a := P.n 21, b := D.nN, c := 1, m := (D.d + 3) / 4, n := D.χ, t := 55, u := 4 }.get 0 ({ a := P.n 21, b := D.nN, c := 1, m := (D.d + 3) / 4, n := D.χ, t := 55, u := 4 }.word 0 0 q fun o r x p a => ∑ j ∈ range (min (D.d - p * 4) 4 % 8), MZ 0 (p * 4 + j) a o r (p * 4 + j)) i j 0 p l
    --> ⊢ ∀ (o r a : ℕ), o < P.n 21 ∧ r < D.nN ∧ a < D.χ → ∑ p ∈ range ((D.d + 3) / 4), ↑(oh o r p a) = ∑ j ∈ range D.d, ↑(MZ 0 j a o r j)
    subst e
    --> e : x0 = fun s i a => ch a  ⊢ (long)
    intro o r a
    --> o r a : ℕ
    --> ⊢ o < P.n 21 ∧ r < D.nN ∧ a < D.χ → ∑ p ∈ range ((D.d + 3) / 4), ↑((fun i j p l => { a := P.n 21, b := D.nN, c := 1, m := (D.d + 3) / 4, n := D.χ, t := 55, u := 4 }.get 0 ({ a := P.n 21, b := D.nN, c := 1, m := (D.d + 3) / 4, n := D.χ, t := 55, u := 4 }.word 0 0 q fun o r x p a => ∑ j ∈ range (min (D.d - p * 4) 4 % 8), MZ 0 (p * 4 + j) a o r (p * 4 + j)) i j 0 p l) o r p a) = ∑ j ∈ range D.d, ↑(MZ 0 j a o r j)
    cs []
    --> e✝ : ∀ (s i a : ℕ), w0 s i a = ent (8 + 2 * s) 0 a i % q;  e : ∀ (s i a : ℕ), x0 s i a = ch a
    --> a✝ : o < P.n 21 ∧ r < D.nN ∧ a < D.χ
    --> ⊢ ∑ i ∈ range ((D.d + 3) / 4), ∑ x ∈ range (min (D.d - i * 4) 4 % 8), ↑(MZ 0 (i * 4 + x) a o r (i * 4 + x)) = ∑ j ∈ range D.d, ↑(MZ 0 j a o r j)
    simp only [show ∀ n, min n 4 % 8 = min n 4 by omega]
    --> ⊢ ∑ x ∈ range ((D.d + 3) / 4), ∑ x_1 ∈ range (min (D.d - x * 4) 4), ↑(MZ 0 (x * 4 + x_1) a o r (x * 4 + x_1)) = ∑ j ∈ range D.d, ↑(MZ 0 j a o r j)
    rw [Kern.sum_chunks fun j => (MZ 0 j a o r j : ZMod q), min_eq_left (by omega)]
  --> oh : ℕ → ℕ → ℕ → ℕ → ℕ
  --> hoh : ∀ (o r a : ℕ), o < P.n 21 ∧ r < D.nN ∧ a < D.χ → ∑ p ∈ range ((D.d + 3) / 4), ↑(oh o r p a) = ∑ j ∈ range D.d, ↑(MZ 0 j a o r j)
  --> ⊢ (long)
  iterate 3 rintro _ rfl
  step OO : ∀ n o a, n < D.nN ∧ o < P.n 21 + P.n 22 ∧ a < D.χ → OO (if o < P.n 21 then 0 else 1) n o a =
      if o < P.n 21 then ∑ j ∈ range D.d, ∑ r ∈ range D.nN, (r ^ n * MZ 0 j a o r j : ZMod q) else ∑ k ∈ range D.K, t.b k n * y0 (o - P.n 21) k a := by
    --> OO : ℕ → ℕ → ℕ → ℕ → ℕ
    --> ⊢ ∀ (n o a : ℕ), n < D.nN ∧ o < P.n 21 + P.n 22 ∧ a < D.χ → ↑(OO (if o < P.n 21 then 0 else 1) n o a) = if o < P.n 21 then ∑ j ∈ range D.d, ∑ r ∈ range D.nN, ↑r ^ n * ↑(MZ 0 j a o r j) else ∑ k ∈ range D.K, t.b k n * ↑(y0 (o - P.n 21) k a)
    subst e
    intro n o a h
    --> ar : Arith E.wadd h✝ q;  chain : Chain t P E.wadd co h✝;  n o a : ℕ
    --> h : n < D.nN ∧ o < P.n 21 + P.n 22 ∧ a < D.χ  ⊢ (long)
    rw [sum_comm]
    split_ifs with c <;> cs []
    --> c : o < P.n 21;  e✝ : ∀ (s i a : ℕ), w0 s i a = ent (8 + 2 * s) 0 a i % q
    --> e : ∀ (s i a : ℕ), x0 s i a = ch a
    --> ⊢ ∑ i ∈ range D.nN, ↑(zp i n) * ∑ x ∈ range ((D.d + 3) / 4), ↑(oh o i x a) = ∑ y ∈ range D.nN, ∑ x ∈ range D.d, ↑y ^ n * ↑(MZ 0 x a o y x)
    · exact sum_range_congr fun r hr => by rw [hoh o r a (by omega), hzp, mul_sum]
    --> c : ¬o < P.n 21;  e✝ : ∀ (s i a : ℕ), w0 s i a = ent (8 + 2 * s) 0 a i % q
    --> e : ∀ (s i a : ℕ), x0 s i a = ch a
    --> ⊢ ∑ i ∈ range D.nN, ↑(if i < D.K then sm 5 0 i n else 0) * ↑(if i < D.K then y0 (o - P.n 21) i a else 0) = …
    · simp [sum_below, small, dim]
  --> OO : ℕ → ℕ → ℕ → ℕ → ℕ
  --> hOO : ∀ (n o a : ℕ), n < D.nN ∧ o < P.n 21 + P.n 22 ∧ a < D.χ → ↑(OO (if o < P.n 21 then 0 else 1) n o a) = if o < P.n 21 then ∑ j ∈ range D.d, ∑ r ∈ range D.nN, ↑r ^ n * ↑(MZ 0 j a o r j) else ∑ k ∈ range D.K, t.b k n * ↑(y0 (o - P.n 21) k a)
  --> ⊢ (long)
  step row : ∀ z n, row z n = t.row z n := by simp [e, ← ht, Inp.tab]
  --> row : ℕ → ℕ → ℕ;  hrow : ∀ (z n : ℕ), row z n = t.row z n  ⊢ (long)
  iterate 4 rintro _ rfl
  step v0 : ∀ s < P.n 21 + P.n 22 + P.n 25, Rep t (fun _ => x) D.nN (fun u n => t.core n u.1 * t.word u.2) (v0 s) (P.out s) := by
    --> v0 : ℕ → ℕ → ℕ → ℕ
    --> ⊢ ∀ s < P.n 21 + P.n 22 + P.n 25, Rep t (fun x_1 => x) D.nN (fun u n => t.core n u.1 * t.word u.2) (v0 s) (P.out s)
    subst e
    intro o _ n a h
    --> ar : Arith E.wadd h✝ q;  chain : Chain t P E.wadd co h✝;  o : ℕ;  a✝ : o < P.n 21 + P.n 22 + P.n 25
    --> n a : ℕ;  h : n < D.nN ∧ a < D.χ  ⊢ (long)
    specialize hOO n o a
    --> hOO : n < D.nN ∧ o < P.n 21 + P.n 22 ∧ a < D.χ → ↑(OO (if o < P.n 21 then 0 else 1) n o a) = if o < P.n 21 then ∑ j ∈ range D.d, ∑ r ∈ range D.nN, ↑r ^ n * ↑(MZ 0 j a o r j) else ∑ k ∈ range D.K, t.b k n * ↑(y0 (o - P.n 21) k a)
    --> ⊢ (long)
    unfold Plan.out
    split_ifs at hOO ⊢
    --> ar : Arith E.wadd h✝² q;  chain : Chain t P E.wadd co h✝²;  h✝¹ : o < P.n 21 + P.n 22
    --> h✝ : o < P.n 21;  hOO : … → ↑(OO 0 n o a) = …  ⊢ (long)
    · cs [↓hOO]
      --> e✝ : ∀ (s i a : ℕ), w0 s i a = ent (8 + 2 * s) 0 a i % q;  e : ∀ (s i a : ℕ), x0 s i a = ch a
      --> ⊢ ∑ j ∈ range D.d, ∑ r ∈ range D.nN, ↑r ^ n * ↑(MZ 0 j a o r j) = (P.run o).eval fun a_1 => ap x (t.core n (Core.T a_1.1 a_1.2.1 a_1.2.2.1 a_1.2.2.2.1 a_1.2.2.2.2.1) * t.word a_1.2.2.2.2.2) a
      rw [sum_range_congr fun j _ => hMZ n o j a (by omega), sum_comm]
      --> ⊢ (∑ y ∈ range D.nR, ∑ x_1 ∈ range D.d, ↑y ^ n * (P.run o).eval fun u => ap x (t.view 0 x_1 * ∑ i ∈ range D.d, ↑(II y (↑u.1) x_1 (↑u.2.1) i) • (Y y u.2.2 * (t.view 0 i * t.word u.2.2.2.2.2))) a) = …
      simp only [← mul_sum]
      --> ⊢ (∑ x_1 ∈ range D.nR, ↑x_1 ^ n * ∑ i ∈ range D.d, (P.run o).eval fun u => ap x (t.view 0 i * ∑ i_1 ∈ range D.d, ↑(II x_1 (↑u.1) i (↑u.2.1) i_1) • (Y x_1 u.2.2 * (t.view 0 i_1 * t.word u.2.2.2.2.2))) a) = …
      simp only [Lin.mul_eval, Lin.sum_eval, ap_sum, ap_smul]
      --> ⊢ ((P.run o).eval fun m => ∑ i ∈ range D.nR, ↑i ^ n * ∑ i_1 ∈ range D.d, ap x (t.view 0 i_1 * ∑ i_2 ∈ range D.d, ↑(II i (↑m.1) i_1 (↑m.2.1) i_2) • (Y i m.2.2 * (t.view 0 i_2 * t.word m.2.2.2.2.2))) a) = …
      refine congrArg (Lin.eval _) (funext fun u => ?_)
      --> u : Fin 3 × Fin 3 × Word × ℕ × Word × Word
      --> ⊢ ∑ i ∈ range D.nR, ↑i ^ n * ∑ i_1 ∈ range D.d, ap x (t.view 0 i_1 * ∑ i_2 ∈ range D.d, ↑(II i (↑u.1) i_1 (↑u.2.1) i_2) • (Y i u.2.2 * (t.view 0 i_2 * t.word u.2.2.2.2.2))) a = ap x (t.core n (Core.T u.1 u.2.1 u.2.2.1 u.2.2.2.1 u.2.2.2.2.1) * t.word u.2.2.2.2.2) a
      cs [Tab.core, Tab.T, gram, hT, eY]
      simp only [sum_mul, mul_sum, smul_mul_assoc, mul_smul_comm, ap_sum, ap_smul]
      simp only [sum_comm (s := range D.nR), sum_comm (s := range D.nM) (t := range D.d), mul_assoc]
      iterate 4 refine sum_range_congr fun _ _ => ?_
      --> hX✝⁶ : ∀ s < …, Rep t col D.χ (fun x x_1 => 1) (x✝²⁰ s) …
      --> hA✝¹ : ∀ (o : ℕ), Rep t col D.χ (fun x x_1 => 1) (x✝¹⁹ o) …
      --> hX✝⁵ : ∀ s < …, Rep t col D.χ (fun x x_1 => 1) (x✝¹⁸ s) …
      --> hX✝⁴ : ∀ s < …, Rep t col D.χ (fun x x_1 => 1) (x✝¹⁷ s) …
      --> hA✝ : ∀ (o : ℕ), Rep t col D.χ (fun x x_1 => 1) (x✝¹⁶ o) …
      --> hA : ∀ (o : ℕ), Rep t col D.χ (fun x x_1 => 1) (x✝¹³ o) …;  x✝⁶ : x✝⁷ < D.d;  x✝⁴ : x✝⁵ < D.d
      --> x✝² : x✝³ < D.nM;  x✝ : x✝¹ < D.nR
      --> ⊢ ↑x✝¹ ^ n * (↑(II x✝¹ (↑u.1) x✝⁷ (↑u.2.1) x✝⁵) * (↑x✝¹ ^ x✝³ * ap x (t.view 0 x✝⁷ * (t.coef (fun k => t.word u.2.2.1 * (t.view u.2.2.2.1 k * t.word u.2.2.2.2.1)) x✝³ * (t.view 0 x✝⁵ * t.word u.2.2.2.2.2))) a)) = ↑(II x✝¹ (↑u.1) x✝⁷ (↑u.2.1) x✝⁵) * (↑x✝¹ ^ (n + x✝³) * ap x (t.view 0 x✝⁷ * (t.coef (fun k => t.word u.2.2.1 * (t.view u.2.2.2.1 k * t.word u.2.2.2.2.1)) x✝³ * (t.view 0 x✝⁵ * t.word u.2.2.2.2.2))) a)
      ring
    --> ar : Arith E.wadd h✝² q;  chain : Chain t P E.wadd co h✝²;  h✝¹ : o < P.n 21 + P.n 22
    --> h✝ : ¬o < P.n 21
    --> hOO : n < D.nN ∧ o < P.n 21 + P.n 22 ∧ a < D.χ → ↑(OO 1 n o a) = ∑ k ∈ range D.K, t.b k n * ↑(y0 (o - P.n 21) k a)
    --> ⊢ (long)
    · cs [↓hOO, hy0, Tab.core, Tab.wit, sum_mul, mul_sum, smul_mul_assoc, mul_smul_comm]
    --> ar : Arith E.wadd h✝² q;  chain : Chain t P E.wadd co h✝²;  h✝¹ : ¬o < P.n 21 + P.n 22
    --> h✝ : o < P.n 21;  hOO : … → ↑(OO 0 n o a) = …  ⊢ (long)
    all_goals
      cs [hrow, hI, hYC, zero, Tab.core, gram, Fin.val_ofNat]
      simp only [sum_mul, smul_mul_assoc, mul_assoc, ap_sum, ap_smul]
      exact congrArg _ (funext fun _ => sum_comm)
  --> v0 : ℕ → ℕ → ℕ → ℕ
  --> hv0 : ∀ s < P.n 21 + P.n 22 + P.n 25, Rep t (fun x_1 => x) D.nN (fun u n => t.core n u.1 * t.word u.2) (v0 s) (P.out s)
  --> ⊢ (long)
  refine chain.level (F := ⟨_, by simp [P.pos], _⟩) (by omega) hA hv0 fun _ hX => chain.level (by omega) hA hX fun _ hX => chain.level (by omega) hA hX fun _ hX => ?_
  --> hX✝⁹ : ∀ s < { n := 3, pos := ⋯, get := fun s => Lin.one ([8 + 2 * s], ()) }.flip.n, Rep t col D.χ (fun x x_1 => 1) (x✝¹⁵ s) ({ n := 3, pos := ⋯, get := fun s => Lin.one ([8 + 2 * s], ()) }.flip.get s)
  --> hA✝¹ : ∀ (o : ℕ), Rep t col D.χ (fun x x_1 => 1) (x✝¹⁴ o) …
  --> hX✝⁸ : ∀ s < (P.level (P.n 1) (P.comb 1 { n := 3, pos := ⋯, get := fun s => Lin.one ([8 + 2 * s], ()) }.flip) 2 { n := 3, pos := ⋯, get := fun s => Lin.one ([8 + 2 * s], ()) }.flip).n, Rep t col D.χ (fun x x_1 => 1) (x✝¹³ s) ((P.level (P.n 1) (P.comb 1 { n := 3, pos := ⋯, get := fun s => Lin.one ([8 + 2 * s], ()) }.flip) 2 { n := 3, pos := ⋯, get := fun s => Lin.one ([8 + 2 * s], ()) }.flip).get s)
  --> hX✝⁷ : ∀ s < (P.level (P.n 1) (P.comb 1 { n := 3, pos := ⋯, get := fun s => Lin.one ([8 + 2 * s], ()) }.flip) 2 { n := 3, pos := ⋯, get := fun s => Lin.one ([8 + 2 * s], ()) }.flip).flip.n, Rep t col D.χ (fun x x_1 => 1) (x✝¹² s) ((P.level (P.n 1) (P.comb 1 { n := 3, pos := ⋯, get := fun s => Lin.one ([8 + 2 * s], ()) }.flip) 2 { n := 3, pos := ⋯, get := fun s => Lin.one ([8 + 2 * s], ()) }.flip).flip.get s)
  --> hA✝ : ∀ (o : ℕ), Rep t col D.χ (fun x x_1 => 1) (x✝¹¹ o) …
  --> hA : ∀ (o : ℕ), Rep t col D.χ (fun x x_1 => 1) (x✝⁸ o) …  ⊢ (long)
  step vec : ∀ o, Rep t (fun _ => x) D.nN (fun u n => t.core n u.1 * t.word u.2) (vec o) (P.vec o) := by subst e; /-> ⊢ ∀ (o : ℕ), Rep t (fun x_1 => x) D.nN (fun u n => t.core n u.1 * t.word u.2) (lin P q co 32 x✝ (P.n 21 + P.n 22 + P.n 25 + P.n 27 + P.n 29 + P.n 31) o) (P.vec o) -/ exact chain.comb hX
  --> vec : ℕ → ℕ → ℕ → ℕ
  --> hvec : ∀ (o : ℕ), Rep t (fun x_1 => x) D.nN (fun u n => t.core n u.1 * t.word u.2) (vec o) (P.vec o)
  --> ⊢ (long)
  step yx : ∀ o, Rep t (fun _ => x) D.K (fun u k => t.view u.1 k * t.word u.2) (yx o) (P.yx o) := by subst e; /-> ⊢ ∀ (o : ℕ), Rep t (fun x_1 => x) D.K (fun u k => t.view u.1 k * t.word u.2) (lin P q co 23 y0 (P.n 22) o) (P.yx o) -/ exact chain.comb (F := ⟨_, P.pos 22, _⟩) hy0

  -- The transposed pipeline, for the Gram matrix of the defect.
  --> yx : ℕ → ℕ → ℕ → ℕ
  --> hyx : ∀ (o : ℕ), Rep t (fun x_1 => x) D.K (fun u k => t.view u.1 k * t.word u.2) (yx o) (P.yx o)
  --> ⊢ (long)
  obtain ⟨Z, eZ⟩ : ∃ Z : ℕ → ℕ → Mat D (ZMod q), ∀ z n, Z z n = t.γv 0 n • t.vec (P.vec (P.row 43 z)) n := ⟨_, fun _ _ => rfl⟩
  iterate 3 rintro _ rfl
  step PP : (∀ r a, r < D.nR ∧ a < D.χ → PP 0 r 0 a = ap x (∑ n ∈ range D.nN, (r ^ n : ZMod q) • Z 0 n) a) ∧
      ∀ k a, k < D.K ∧ a < D.χ → PP 1 k 1 a = ap x (∑ n ∈ range D.nN, t.b k n • Z 1 n) a := by
    --> PP : ℕ → ℕ → ℕ → ℕ → ℕ
    --> ⊢ (∀ (r a : ℕ), r < D.nR ∧ a < D.χ → ↑(PP 0 r 0 a) = ap x (∑ n ∈ range D.nN, ↑r ^ n • Z 0 n) a) ∧ ∀ (k a : ℕ), k < D.K ∧ a < D.χ → ↑(PP 1 k 1 a) = ap x (∑ n ∈ range D.nN, t.b k n • Z 1 n) a
    subst e
    constructor <;> cs [hzp, small, hvec, eZ, Tab.vec, ap_sum, ap_smul, ap_eval, mul_assoc]
  --> PP : ℕ → ℕ → ℕ → ℕ → ℕ
  --> hPP : (∀ (r a : ℕ), r < D.nR ∧ a < D.χ → ↑(PP 0 r 0 a) = ap x (∑ n ∈ range D.nN, ↑r ^ n • Z 0 n) a) ∧ ∀ (k a : ℕ), k < D.K ∧ a < D.χ → ↑(PP 1 k 1 a) = ap x (∑ n ∈ range D.nN, t.b k n • Z 1 n) a
  --> ⊢ (long)
  iterate 2 rintro _ rfl
  step MM : ∀ i a r, i < D.d ∧ a < D.χ ∧ r < D.nR → MM 0 i a r = ap x (t.view 0 i * ∑ n ∈ range D.nN, (r ^ n : ZMod q) • Z 0 n) a := by
    --> MM : ℕ → ℕ → ℕ → ℕ → ℕ
    --> e : MM = fun e k a i' => rag E.maRow D.χ (max D.K D.d) 1 q (kernel E.wadd h (fit D.χ 14) (ragged E.maOwner D.χ (max D.K D.d) q ent) { a := D.nR, b := 1, c := 1, m := 1, n := D.χ, t := 1, u := 14 } ({ a := D.nR, b := 1, c := 1, m := 1, n := D.χ, t := 1, u := 14 }.word 1 1 q fun r x x_1 x_2 a => PP 0 r 0 a)) { a := D.nR, b := 1, c := 1, m := 1, n := D.χ, t := 1, u := 14 } e k a i' 0 0
    --> ⊢ ∀ (i a r : ℕ), i < D.d ∧ a < D.χ ∧ r < D.nR → ↑(MM 0 i a r) = ap x (t.view 0 i * ∑ n ∈ range D.nN, ↑r ^ n • Z 0 n) a
    subst e; cs [↓hrag, hPP.1, zero, app]
  --> MM : ℕ → ℕ → ℕ → ℕ → ℕ
  --> hMM : ∀ (i a r : ℕ), i < D.d ∧ a < D.χ ∧ r < D.nR → ↑(MM 0 i a r) = ap x (t.view 0 i * ∑ n ∈ range D.nN, ↑r ^ n • Z 0 n) a
  --> ⊢ (long)
  iterate 3 rintro _ rfl
  step QQ : ∀ r j a, 1 < P.n 43 ∧ r < D.nR ∧ j < D.d ∧ a < D.χ → QQ r j a r = ∑ i ∈ range D.d, (II r 0 j 0 i * MM 0 i a r : ZMod q) := by subst e; cs []
  --> QQ : ℕ → ℕ → ℕ → ℕ → ℕ
  --> hQQ : ∀ (r j a : ℕ), 1 < P.n 43 ∧ r < D.nR ∧ j < D.d ∧ a < D.χ → ↑(QQ r j a r) = ∑ i ∈ range D.d, ↑(II r 0 j 0 i) * ↑(MM 0 i a r)
  --> ⊢ (long)
  iterate 3 rintro _ rfl
  step RR : ∃ C : ℕ → ℕ → Mat D (ZMod q), t.back Z (.T 0 0 [] 2 [], []) = ∑ j ∈ range D.d, t.view 0 j * ∑ k ∈ range D.K, t.view 2 k * C j k ∧
      ∀ k a j, 1 < P.n 43 ∧ k < D.K ∧ a < D.χ ∧ j < D.d → RR k a j = ap x (C j k) a := by
    --> RR : ℕ → ℕ → ℕ → ℕ
    --> ⊢ ∃ C, t.back Z (Core.T 0 0 [] 2 [], []) = ∑ j ∈ range D.d, t.view 0 j * ∑ k ∈ range D.K, t.view 2 k * C j k ∧ ∀ (k a j : ℕ), 1 < P.n 43 ∧ k < D.K ∧ a < D.χ ∧ j < D.d → ↑(RR k a j) = ap x (C j k) a
    refine ⟨_, back_T t Z gram (by omega) fun r => hT r 0 0, ?_⟩
    --> ⊢ ∀ (k a j : ℕ), … → ↑(RR k a j) = ap x (∑ r ∈ range D.nR, (∑ m ∈ range D.nM, ↑r ^ m * t.β k m) • ∑ i ∈ range D.d, ↑(II r (↑0) j (↑0) i) • (t.view 0 i * ∑ n ∈ range D.nN, ↑r ^ n • Z 0 n)) a
    subst e; cs [hQQ, hMM, hzp, small, Fin.val_zero]
  --> RR : ℕ → ℕ → ℕ → ℕ
  --> hRR : ∃ C, t.back Z (Core.T 0 0 [] 2 [], []) = ∑ j ∈ range D.d, t.view 0 j * ∑ k ∈ range D.K, t.view 2 k * C j k ∧ ∀ (k a j : ℕ), 1 < P.n 43 ∧ k < D.K ∧ a < D.χ ∧ j < D.d → ↑(RR k a j) = ap x (C j k) a
  --> ⊢ (long)
  obtain ⟨C, eC, hRR⟩ := hRR
  --> C : ℕ → ℕ → Mat D (ZMod q)
  --> eC : t.back Z (Core.T 0 0 [] 2 [], []) = ∑ j ∈ range D.d, t.view 0 j * ∑ k ∈ range D.K, t.view 2 k * C j k
  --> hRR : ∀ (k a j : ℕ), 1 < P.n 43 ∧ k < D.K ∧ a < D.χ ∧ j < D.d → ↑(RR k a j) = ap x (C j k) a
  --> ⊢ (long)
  iterate 2 rintro _ rfl
  step SS : ∀ k a j, 1 < P.n 43 ∧ k < D.K ∧ a < D.χ ∧ j < D.d + 1 →
      SS 1 k a j k = ap x (t.view 2 k * if j < D.d then C j k else ∑ n ∈ range D.nN, t.b k n • Z 1 n) a := by
    --> SS : ℕ → ℕ → ℕ → ℕ → ℕ → ℕ
    --> ⊢ ∀ (k a j : ℕ), 1 < P.n 43 ∧ k < D.K ∧ a < D.χ ∧ j < D.d + 1 → ↑(SS 1 k a j k) = ap x (t.view 2 k * if j < D.d then C j k else ∑ n ∈ range D.nN, t.b k n • Z 1 n) a
    subst e; intro _ _ _; split <;> cs [↓hrag, hPP.2, hRR, app, show min (2 * 1) (1 + 2) = 2 from rfl]
  --> SS : ℕ → ℕ → ℕ → ℕ → ℕ → ℕ
  --> hSS : ∀ (k a j : ℕ), 1 < P.n 43 ∧ k < D.K ∧ a < D.χ ∧ j < D.d + 1 → ↑(SS 1 k a j k) = ap x (t.view 2 k * if j < D.d then C j k else ∑ n ∈ range D.nN, t.b k n • Z 1 n) a
  --> ⊢ (long)
  rintro _ rfl
  step rs : ∀ j a, j < D.d + 1 ∧ a < D.χ →
      rs j a = if 1 < P.n 43 then ap x (∑ k ∈ range D.K, t.view 2 k * if j < D.d then C j k else ∑ n ∈ range D.nN, t.b k n • Z 1 n) a else 0 := by
    --> rs : ℕ → ℕ → ℕ
    --> e : rs = fun j a => (∑ k ∈ range D.K, (fun i j l => { a := D.K, b := D.d + 1, c := 1, m := 1, n := D.χ, t := D.d + 1, u := 1 }.get 0 ({ a := D.K, b := D.d + 1, c := 1, m := 1, n := D.χ, t := D.d + 1, u := 1 }.word 0 0 q fun k j x x_1 a => if 1 < P.n 43 then SS 1 k a j k else 0) i j 0 0 l) k j a) % q
    --> ⊢ ∀ (j a : ℕ), j < D.d + 1 ∧ a < D.χ → ↑(rs j a) = if 1 < P.n 43 then ap x (∑ k ∈ range D.K, t.view 2 k * if j < D.d then C j k else ∑ n ∈ range D.nN, t.b k n • Z 1 n) a else 0
    subst e; by_cases 1 < P.n 43 <;> cs [hSS, Nat.cast_zero]
    --> h✝ : ¬1 < P.n 43;  e✝ : ∀ (s i a : ℕ), w0 s i a = ent (8 + 2 * s) 0 a i % q
    --> e : ∀ (s i a : ℕ), x0 s i a = ch a;  a✝ : j✝ < D.d + 1 ∧ a✝¹ < D.χ  ⊢ ∑ i ∈ range D.K, 0 = 0
    exact sum_const_zero
  --> rs : ℕ → ℕ → ℕ
  --> hrs : ∀ (j a : ℕ), j < D.d + 1 ∧ a < D.χ → ↑(rs j a) = if 1 < P.n 43 then ap x (∑ k ∈ range D.K, t.view 2 k * if j < D.d then C j k else ∑ n ∈ range D.nN, t.b k n • Z 1 n) a else 0
  --> ⊢ (long)
  clear hPP hMM hQQ hRR hSS

  -- A Gram matrix, applied to the probe.
  iterate 4 rintro _ rfl
  obtain ⟨U, eU⟩ : ∃ U : Fin 3 × Fin 3 × Word × Word → ℕ → Mat D (ZMod q), ∀ u i, U u i =
    ∑ j ∈ range D.d, t.I (t.row (P.row 36 0) 0) u.1 i u.2.1 j • (t.word u.2.2.1 * (t.view 0 j * t.word u.2.2.2)) := ⟨_, fun _ _ => rfl⟩
  step h0 : ∀ b < 3, Rep t (fun _ => x) D.d U (h0 b) (P.u b) := by
    --> h0 : ℕ → ℕ → ℕ → ℕ  ⊢ ∀ b < 3, Rep t (fun x_1 => x) D.d U (h0 b) (P.u b)
    intro _ _ _
    --> a✝ : b✝ < 3
    --> ⊢ ∀ (a : ℕ), i✝ < D.d ∧ a < D.χ → ↑(h0 b✝ i✝ a) = (P.u b✝).eval fun u => ap ((fun x_1 => x) i✝) (t.word u.1 * U u.2 i✝) a
    cs [e, eU, hrow, hI, hket, Plan.u, Lin.eval_sum, Fin.val_ofNat, Nat.mod_eq_of_lt (b := 3)]
  --> h0 : ℕ → ℕ → ℕ → ℕ;  hh0 : ∀ b < 3, Rep t (fun x_1 => x) D.d U (h0 b) (P.u b)  ⊢ (long)
  refine chain.level (F := ⟨_, three_pos, _⟩) (by omega) hA hh0 fun _ hX => ?_
  --> hX✝¹⁰ : ∀ s < { n := 3, pos := ⋯, get := fun s => Lin.one ([8 + 2 * s], ()) }.flip.n, Rep t col D.χ (fun x x_1 => 1) (x✝¹⁶ s) ({ n := 3, pos := ⋯, get := fun s => Lin.one ([8 + 2 * s], ()) }.flip.get s)
  --> hA✝¹ : ∀ (o : ℕ), Rep t col D.χ (fun x x_1 => 1) (x✝¹⁵ o) …
  --> hX✝⁹ : ∀ s < (P.level (P.n 1) (P.comb 1 …) 2 …).n, Rep t col D.χ (fun x x_1 => 1) (x✝¹⁴ s) ((P.level (P.n 1) (P.comb 1 { n := 3, pos := ⋯, get := fun s => Lin.one ([8 + 2 * s], ()) }.flip) 2 { n := 3, pos := ⋯, get := fun s => Lin.one ([8 + 2 * s], ()) }.flip).get s)
  --> hX✝⁸ : ∀ s < ….flip.n, Rep t col D.χ (fun x x_1 => 1) (x✝¹³ s) (….flip.get s)
  --> hA✝ : ∀ (o : ℕ), Rep t col D.χ (fun x x_1 => 1) (x✝¹² o) …
  --> hA : ∀ (o : ℕ), Rep t col D.χ (fun x x_1 => 1) (x✝⁹ o) …  ⊢ (long)
  step us : ∀ o, Rep t (fun _ => x) D.d U (us o) (P.us o) := by subst e; /-> ⊢ ∀ (o : ℕ), Rep t (fun x_1 => x) D.d U (lin P q co 39 x✝ (3 + P.n 38) o) (P.us o) -/ exact chain.comb hX
  --> us : ℕ → ℕ → ℕ → ℕ;  hus : ∀ (o : ℕ), Rep t (fun x_1 => x) D.d U (us o) (P.us o)  ⊢ (long)
  iterate 2 rintro _ rfl
  step GG : ∀ j a s, j < D.d ∧ a < D.χ ∧ s < P.n 39 + 1 → GG 0 j a s j = if s < P.n 39 then (P.us s).eval fun u => ap x (t.view 0 j * (t.word u.1 * U u.2 j)) a
      else if 1 < P.n 43 then ap x (t.view 0 j * ∑ k ∈ range D.K, t.view 2 k * C j k) a else 0 := by
    --> GG : ℕ → ℕ → ℕ → ℕ → ℕ → ℕ
    --> ⊢ ∀ (j a s : ℕ), j < D.d ∧ a < D.χ ∧ s < P.n 39 + 1 → ↑(GG 0 j a s j) = if s < P.n 39 then (P.us s).eval fun u => ap x (t.view 0 j * (t.word u.1 * U u.2 j)) a else if 1 < P.n 43 then ap x (t.view 0 j * ∑ k ∈ range D.K, t.view 2 k * C j k) a else 0
    subst e; intro _ _ _; split_ifs <;> cs [↓hrag, hus, hrs, zero, app]
    --> h✝¹ : ¬s✝ < P.n 39;  h✝ : ¬1 < P.n 43;  e✝ : ∀ (s i a : ℕ), w0 s i a = ent (8 + 2 * s) 0 a i % q
    --> e : ∀ (s i a : ℕ), x0 s i a = ch a;  a✝ : j✝ < D.d ∧ a✝¹ < D.χ ∧ s✝ < P.n 39 + 1
    --> ⊢ ∑ i ∈ range D.χ, ↑(ent 0 j✝ a✝¹ i) * 0 = 0
    simp
  --> GG : ℕ → ℕ → ℕ → ℕ → ℕ → ℕ
  --> hGG : ∀ (j a s : ℕ), j < D.d ∧ a < D.χ ∧ s < P.n 39 + 1 → ↑(GG 0 j a s j) = if s < P.n 39 then (P.us s).eval fun u => ap x (t.view 0 j * (t.word u.1 * U u.2 j)) a else if 1 < P.n 43 then ap x (t.view 0 j * ∑ k ∈ range D.K, t.view 2 k * C j k) a else 0
  --> ⊢ (long)
  step t0 : ∀ s < P.n 39 + 2, Rep t (fun _ => x) 1 (fun u _ => t.back Z u) (t0 s) (P.back s) := by
    --> t0 : ℕ → ℕ → ℕ → ℕ
    --> e : t0 = fun s i a => if s < P.n 39 + 1 then (∑ j ∈ range D.d, GG 0 j a s j % q) % q else rs D.d a
    --> ⊢ ∀ s < P.n 39 + 2, Rep t (fun x_1 => x) 1 (fun u x => t.back Z u) (t0 s) (P.back s)
    intro _ _ _
    --> a✝ : s✝ < P.n 39 + 2
    --> ⊢ ∀ (a : ℕ), i✝ < 1 ∧ a < D.χ → ↑(t0 s✝ i✝ a) = Lin.eval (P.back s✝) fun u => ap ((fun x_1 => x) i✝) (t.word u.1 * (fun u x => t.back Z u) u.2 i✝) a
    unfold Plan.back
    --> ⊢ ∀ (a : ℕ), i✝ < 1 ∧ a < D.χ → ↑(t0 s✝ i✝ a) = Lin.eval (if s✝ < P.n 39 then (P.us s✝).image fun x => match x with | (w, b, c, l, r) => ([], Core.A (P.row 36 0) b c (w ++ l), r) else if 1 < P.n 43 then Lin.one ([], if s✝ < P.n 39 + 1 then Core.T 0 0 [] 2 [] else Core.wit 2, []) else []) …
    split_ifs
    --> h✝ : s✝ < P.n 39  ⊢ ∀ (a : ℕ), i✝ < 1 ∧ a < D.χ → ↑(t0 s✝ i✝ a) = ((P.us s✝).image …).eval …
    · cs [e, hGG, eU, Tab.back, Tab.core, gram, sum_mul, mul_sum, smul_mul_assoc, mul_smul_comm, mul_assoc]
    --> h✝² : ¬s✝ < P.n 39;  h✝¹ : 1 < P.n 43;  h✝ : s✝ < P.n 39 + 1
    --> ⊢ ∀ (a : ℕ), i✝ < 1 ∧ a < D.χ → ↑(t0 s✝ i✝ a) = (Lin.one ([], Core.T 0 0 [] 2 [], [])).eval …
    · cs [e, hGG, Lin.eval_one, eC]
    --> h✝² : ¬s✝ < P.n 39;  h✝¹ : 1 < P.n 43;  h✝ : ¬s✝ < P.n 39 + 1
    --> ⊢ ∀ (a : ℕ), i✝ < 1 ∧ a < D.χ → ↑(t0 s✝ i✝ a) = (Lin.one ([], Core.wit 2, [])).eval …
    · cs [e, hrs, Lin.eval_one, back_wit]
    --> h✝¹ : ¬s✝ < P.n 39;  h✝ : ¬1 < P.n 43  ⊢ ∀ (a : ℕ), i✝ < 1 ∧ a < D.χ → ↑(t0 s✝ i✝ a) = Lin.eval [] …
    · simp only [e]
      --> ⊢ ∀ (a : ℕ), i✝ < 1 ∧ a < D.χ → ↑(if s✝ < P.n 39 + 1 then (∑ j ∈ range D.d, GG 0 j a s✝ j % q) % q else rs D.d a) = Lin.eval [] fun u => ap x (t.word u.1 * t.back Z u.2) a
      split <;> cs [hGG, hrs, Lin.eval_nil]
      --> h✝ : s✝ < P.n 39 + 1;  e✝¹ : ∀ (s i a : ℕ), w0 s i a = ent (8 + 2 * s) 0 a i % q
      --> e✝ : ∀ (s i a : ℕ), x0 s i a = ch a
      --> e : ∀ (s i a : ℕ), t0 s i a = if s < P.n 39 + 1 then (∑ j ∈ range D.d, GG 0 j a s j % q) % q else rs D.d a
      --> a✝ : i✝ < 1 ∧ a✝¹ < D.χ  ⊢ ∑ i ∈ range D.d, 0 = 0
      simp
  --> t0 : ℕ → ℕ → ℕ → ℕ
  --> ht0 : ∀ s < P.n 39 + 2, Rep t (fun x_1 => x) 1 (fun u x => t.back Z u) (t0 s) (P.back s)  ⊢ (long)
  refine chain.level (F := ⟨P.n 39 + 2, Nat.succ_pos _, _⟩) (by omega) hA ht0 fun _ hX => ?_
  --> hX✝¹¹ : ∀ s < { n := 3, pos := ⋯, get := fun s => Lin.one ([8 + 2 * s], ()) }.flip.n, Rep t col D.χ (fun x x_1 => 1) (x✝¹⁷ s) ({ n := 3, pos := ⋯, get := fun s => Lin.one ([8 + 2 * s], ()) }.flip.get s)
  --> hA✝¹ : ∀ (o : ℕ), Rep t col D.χ (fun x x_1 => 1) (x✝¹⁶ o) …
  --> hX✝¹⁰ : ∀ s < (P.level (P.n 1) (P.comb 1 …) 2 …).n, Rep t col D.χ (fun x x_1 => 1) (x✝¹⁵ s) ((P.level (P.n 1) (P.comb 1 { n := 3, pos := ⋯, get := fun s => Lin.one ([8 + 2 * s], ()) }.flip) 2 { n := 3, pos := ⋯, get := fun s => Lin.one ([8 + 2 * s], ()) }.flip).get s)
  --> hX✝⁹ : ∀ s < ….flip.n, Rep t col D.χ (fun x x_1 => 1) (x✝¹⁴ s) (….flip.get s)
  --> hA✝ : ∀ (o : ℕ), Rep t col D.χ (fun x x_1 => 1) (x✝¹³ o) …
  --> hA : ∀ (o : ℕ), Rep t col D.χ (fun x x_1 => 1) (x✝¹⁰ o) …  ⊢ (long)
  step gx : ∀ o, Rep t (fun _ => x) 1 (fun u _ => t.back Z u) (gx o) (P.gx o) := by subst e; /-> ⊢ ∀ (o : ℕ), Rep t (fun x_1 => x) 1 (fun u x => t.back Z u) (lin P q co 42 x✝ (P.n 39 + 2 + P.n 41) o) (P.gx o) -/ exact chain.comb hX
  --> gx : ℕ → ℕ → ℕ → ℕ;  hgx : ∀ (o : ℕ), Rep t (fun x_1 => x) 1 (fun u x => t.back Z u) (gx o) (P.gx o)
  --> ⊢ (long)
  have defect (x) := back_defect t Z gram (x := x) (fun v h k => by
    --> hx : (fun i => MA.cheb ↑y ↑i) = x✝¹⁸;  ar : Arith E.wadd h✝ q
    --> app : ∀ (v k : ℕ) (V : Mat D (ZMod q)), ∀ a < D.χ, ap x✝¹⁸ (t.view v k * V) a = ∑ l ∈ range D.χ, ↑(ent v k a l) * ap x✝¹⁸ V l
    --> chain : Chain t P E.wadd co h✝
    --> hxs : ∀ (o : ℕ), Rep t (fun x => x✝¹⁸) 1 (fun x x_1 => 1) (xs o) (P.x o)
    --> hy0 : ∀ s < P.n 22, Rep t (fun x => x✝¹⁸) D.K (fun u k => t.view u.1 k * t.word u.2) (y0 s) (P.y s)
    --> hk0 : ∀ s < P.n 12, Rep t (fun x => x✝¹⁸) D.d (fun r i => t.view 0 i * t.word r) (k0 s) ((P.x s).image fun x => ([], x.1))
    --> hket : ∀ (o : ℕ), Rep t (fun x => x✝¹⁸) D.d (fun r i => t.view 0 i * t.word r) (ket o) (P.ket o)
    --> hYC : ∀ (e k a s i : ℕ), … → ↑(YC e k a s i) = (P.ket s).eval fun u => ap x✝¹⁸ … a
    --> hg0 : ∀ s < P.n 16, Rep t (fun x => x✝¹⁸) (D.K * D.d) … (g0 s) (P.g s)
    --> hgrp : ∀ (o i k a : ℕ), i < D.d ∧ k < D.K ∧ a < D.χ → ↑(grp o (k * D.d + i) a) = (P.grp o).eval fun u => ap x✝¹⁸ … a
    --> hXI : ∀ (o r a i : ℕ), … → ↑(XI r o a i) = (P.grp o).eval fun u => ap x✝¹⁸ … a
    --> hZZ : ∀ (o r j a : ℕ), … → ↑(ZZ o r j a r) = (P.run o).eval fun u => ap x✝¹⁸ … a
    --> hMZ : ∀ (n o j a : ℕ), … → … = ∑ r ∈ range D.nR, ↑r ^ n * (P.run o).eval fun u => ap x✝¹⁸ … a
    --> hv0 : ∀ s < P.n 21 + P.n 22 + P.n 25, Rep t (fun x => x✝¹⁸) D.nN … (v0 s) (P.out s)
    --> hvec : ∀ (o : ℕ), Rep t (fun x => x✝¹⁸) D.nN (fun u n => t.core n u.1 * t.word u.2) (vec o) (P.vec o)
    --> hyx : ∀ (o : ℕ), Rep t (fun x => x✝¹⁸) D.K (fun u k => t.view u.1 k * t.word u.2) (yx o) (P.yx o)
    --> hrs : ∀ (j a : ℕ), j < D.d + 1 ∧ a < D.χ → ↑(rs j a) = if 1 < P.n 43 then ap x✝¹⁸ … a else 0
    --> hh0 : ∀ b < 3, Rep t (fun x => x✝¹⁸) D.d U (h0 b) (P.u b)
    --> hus : ∀ (o : ℕ), Rep t (fun x => x✝¹⁸) D.d U (us o) (P.us o)
    --> hGG : ∀ (j a s : ℕ), j < D.d ∧ a < D.χ ∧ s < P.n 39 + 1 → ↑(GG 0 j a s j) = if s < P.n 39 then (P.us s).eval fun u => ap x✝¹⁸ … a else if 1 < P.n 43 then ap x✝¹⁸ … a else 0
    --> ht0 : ∀ s < P.n 39 + 2, Rep t (fun x => x✝¹⁸) 1 (fun u x => t.back Z u) (t0 s) (P.back s)
    --> hgx : ∀ (o : ℕ), Rep t (fun x => x✝¹⁸) 1 (fun u x => t.back Z u) (gx o) (P.gx o);  x : Vec;  v : ℕ
    --> h : v < 3;  k : ℕ  ⊢ (t.view v k)ᵀ = t.view v k
    ext a b; unfold Tab.view; split <;> simp [← ht, Inp.tab, mats, mat, I.Big_symm (show v / 2 < 2 by omega) k a]) (fun _ _ _ => ht ▸ I.I_symm ..) (chain.sym _) eZ

  -- The quadratic forms.
  --> defect : ∀ (x : Vec), Lin.Same x (MA.defect [] [12]) ∧ (P.vec (P.row 43 0)).Same (MA.defect [12] [12]) ∧ (P.vec (P.row 43 1)).Same (MA.defect [] [12]) → ∑ n ∈ range D.nN, t.γv 0 n • ((t.vec x n)ᵀ * t.vec x n) = Lin.eval (MA.defect [] []) fun u => t.word u.1 * t.back Z u.2
  --> ⊢ (long)
  intro node hnode
  --> node : ℕ → ℕ
  --> ⊢ (0 + if (∑ n ∈ range ((D.nN + P.n 35) / 5 + 1), node n) % q = (∑ i ∈ range (D.χ + 1), (ad 0 i * ch (D.χ + 1) + (ad 1 i + ad 2 i * ch (D.χ + 1)) % q * ch D.χ) % q * ch i % q) % q then 0 else 1) = 0 → … = ∑ i ∈ range (D.χ + 1), (↑(E.adv 0 i) * MA.cheb (↑y) (D.χ + 1) + (↑(E.adv 1 i) + ↑(E.adv 2 i) * MA.cheb (↑y) (D.χ + 1)) * MA.cheb (↑y) D.χ) * MA.cheb (↑y) i
  replace hnode (g) : node g = ∑ w ∈ range 5, ∑ j ∈ range (P.n 34), (letI u := P.row 35 j; MA.cheb (y : ZMod q) (D.χ + 1 - u % 2) * (int (u / 2 % 256) * t.w (u / 512))) *
      if g * 5 + w ∈ nodes D (P.row 34 j / 2048 % 256) (T j) then qf x (piece t (g * 5 + w) (T j)) else 0 := by
    refine hnode g (fun v => (v : ZMod q) = _) ?_
    clear hnode
    rintro _ rfl _ rfl _ rfl live el _ rfl _ rfl KF eF _ rfl _ rfl
    --> live : ℕ
    --> el : live = ∑ h ∈ range 5, ∑ t ∈ range (P.n 34), if P.row 34 t % 8 = 3 then sm 6 0 (P.row 34 t / 8 % 16) ((g * 5 + h) % D.nN) else 0
    --> KF : ℕ → ℕ → ℕ → ℕ  ⊢ (long)
    step KK : ∀ s i s' j, s < 5 * P.n 33 ∧ s' < 5 * P.n 33 ∧ i < D.d ∧ j < D.d → KK i s s' j = ∑ a ∈ range D.χ, (KF i s a * KF j s' a : ZMod q) := by
      --> KK : ℕ → ℕ → ℕ → ℕ → ℕ
      --> ⊢ ∀ (s i s' j : ℕ), s < 5 * P.n 33 ∧ s' < 5 * P.n 33 ∧ i < D.d ∧ j < D.d → ↑(KK i s s' j) = ∑ a ∈ range D.χ, ↑(KF i s a) * ↑(KF j s' a)
      subst e eF; cs [↓Nat.cast_ite]
    --> KK : ℕ → ℕ → ℕ → ℕ → ℕ
    --> hKK : ∀ (s i s' j : ℕ), s < 5 * P.n 33 ∧ s' < 5 * P.n 33 ∧ i < D.d ∧ j < D.d → ↑(KK i s s' j) = ∑ a ∈ range D.χ, ↑(KF i s a) * ↑(KF j s' a)
    --> ⊢ (long)
    rintro quad e form eform _ rfl
    --> quad : ℕ → ℕ → ℕ → ℕ → ℕ → ℕ
    --> e : quad = fun z h e m r => (∑ i ∈ range D.d, ∑ j ∈ range (i + 1), ∑ b ∈ range (m % 4), ∑ c ∈ range (m % 4), (if z < 5 then II r b i c j else if b = c ∧ i = j then sm 7 0 0 (D.K + (3 * i + b)) else 0) * (KK i (h * P.n 33 + (e + b)) (h * P.n 33 + (e + c)) j % q) % q * if i = j then 1 else 2) % q
    --> form : ℕ → ℕ → ℕ → ℕ → ℕ → ℕ → ℕ
    --> ⊢ ↑(∑ h ∈ range 5, ∑ t ∈ range (P.n 34), (fun h w u => ch (D.χ + 1 - u % 2) * (ic (u / 2 % 256) * sm 8 0 0 (u / 512) % q) % q * form h (w % 8) (w / 8 % 16) (w / 128 % 16) (w / 2048 % 256) (w / 524288) % q) h (P.row 34 t) (P.row 35 t)) = …
    rw [Nat.cast_sum]
    --> ⊢ ∑ x ∈ range 5, ↑(∑ t ∈ range (P.n 34), … x (P.row 34 t) (P.row 35 t)) = …
    refine sum_range_congr fun w hw => ?_
    --> w : ℕ;  hw : w < 5  ⊢ ↑(∑ t ∈ range (P.n 34), … w (P.row 34 t) (P.row 35 t)) = …
    have le : w * P.n 33 ≤ 4 * P.n 33 := by gcongr; /-> ⊢ w ≤ 4 -/ omega
    generalize en : g * 5 + w = n
    --> n : ℕ;  en : g * 5 + w = n
    --> ⊢ … = ∑ j ∈ range (P.n 34), … * if n ∈ … then qf x (piece t n (T j)) else 0
    have hKF (s i a) (h : s < P.n 33 ∧ i < D.d ∧ a < D.χ) (hl : n < D.nN → live ≠ 0) : KF i (w * P.n 33 + s) a =
        if n < D.nN then (P.slot s).eval fun u => ap x (t.word u.1 * (t.view 0 i * (t.word u.2.1 * (t.core n u.2.2.1 * t.word u.2.2.2)))) a
        else (P.ket (P.n 15 + (3 * (n - D.nN) + s))).eval fun u => ap x (t.word u.1 * (t.view 0 i * t.word u.2)) a := by
      subst eF
      simp only [↓ar.get_cast ⟨⟨(digit_lt hw h.1).pos, h.2.1, digit_lt hw h.1, one_pos⟩, one_pos, h.2.2⟩, digit h.1, en,
        Plan.slot, Lin.mul, Lin.eval_bind, Lin.eval_image (Lin.image _ _), chain.co _ _ _ _ _ h.2.2]
      split <;> cs [↓hrag, hvec, hket, app, zero, en]
    clear eF
    have hquad : ∀ z e m r (J : _ → _ → _ → _ → ZMod q) B, m ≤ 3 ∧ e + m ≤ P.n 33 → (∀ b i c j, J b i c j = J c j b i) → (∀ b i c j, b < 3 ∧ c < 3 ∧ i < D.d ∧ j < D.d →
        (if z < 5 then II r b i c j else if b = c ∧ i = j then sm 7 0 0 (D.K + (3 * i + b)) else 0 : ℕ) = J b i c j) →
        (∀ (c : Fin 3) (i : Fin D.d) (a : Fin D.χ), ap x (B c i) a = if c < m then (KF i (w * P.n 33 + (e + c)) a : ZMod q) else 0) → quad z w e m r = qf x (MA.quad J B B) := by
      intro _ o m r J B h sym hJ hB
      --> ar : Arith E.wadd h✝ q;  chain : Chain t P E.wadd co h✝;  o m r : ℕ;  J : ℕ → ℕ → ℕ → ℕ → ZMod q
      --> B : Fin 3 → ℕ → Mat D (ZMod q);  h : m ≤ 3 ∧ o + m ≤ P.n 33
      --> sym : ∀ (b i c j : ℕ), J b i c j = J c j b i
      --> hJ : ∀ (b i c j : ℕ), b < 3 ∧ c < 3 ∧ i < D.d ∧ j < D.d → ↑(if z✝ < 5 then II r b i c j else if b = c ∧ i = j then sm 7 0 0 (D.K + (3 * i + b)) else 0) = J b i c j
      --> hB : ∀ (c : Fin 3) (i : Fin D.d) (a : Fin D.χ), ap x (B c ↑i) ↑a = if ↑c < m then ↑(KF (↑i) (w * P.n 33 + (o + ↑c)) ↑a) else 0
      --> ⊢ ↑(quad z✝ w o m r) = qf x (MA.quad J B B)
      cs [e, qf_quad x h.1 sym (K := fun c i a => KF i (w * P.n 33 + (o + c)) a) hB, ↓hJ, hKK]
    have hform : ∀ c v z e s T, P.gives c v z e s T → (live = 0 → c = 3 → sm 6 0 v (n % D.nN) = 0) →
        form w c v z e s = if n ∈ nodes D e T then qf x (piece t n T) else 0 := by
      intro c v z o s T h hl
      --> wf : P.Gives T✝;  ar : Arith E.wadd h✝ q;  chain : Chain t P E.wadd co h✝;  c v z o s : ℕ;  T : Term
      --> h : P.gives c v z o s T = true;  hl : live = 0 → c = 3 → sm 6 0 v (n % D.nN) = 0
      --> ⊢ ↑(form w c v z o s) = if n ∈ nodes D o T then qf x (piece t n T) else 0
      subst eform
      cases T <;> simp only [Plan.gives, decide_eq_true_eq] at h <;> obtain ⟨rfl, h⟩ := h <;>
        simp +decide only [↓reduceIte, nodes, piece, mem_range, mem_singleton, ZMod.natCast_mod, Nat.cast_ite, Nat.cast_zero, Nat.cast_mul, qf_smul, hrow, en] <;>
        refine ite_congr rfl (fun hn => ?_) fun _ => rfl
      --> T : ℕ → Term;  wf : P.Gives T;  hX✝¹¹ : ∀ s < …, Rep t col D.χ (fun x x_1 => 1) (x✝¹⁸ s) …
      --> hA✝¹ : ∀ (o : ℕ), Rep t col D.χ (fun x x_1 => 1) (x✝¹⁷ o) …
      --> hX✝¹⁰ : ∀ s < …, Rep t col D.χ (fun x x_1 => 1) (x✝¹⁶ s) …
      --> hX✝⁹ : ∀ s < …, Rep t col D.χ (fun x x_1 => 1) (x✝¹⁵ s) …
      --> hA✝ : ∀ (o : ℕ), Rep t col D.χ (fun x x_1 => 1) (x✝¹⁴ o) …
      --> hA : ∀ (o : ℕ), Rep t col D.χ (fun x x_1 => 1) (x✝¹¹ o) …;  x✝ y✝ : Vec
      --> h : v = v✝ ∧ (P.vec o).Same x✝ ∧ (P.vec s).Same y✝;  hl : live = 0 → 0 = 3 → sm 6 0 v (n % D.nN) = 0
      --> hn : n < D.nN
      --> ⊢ ↑(sm 6 0 v n) * ↑(∑ x ∈ range D.χ, vec o n x * vec s n x % q) = t.γv v✝ n * qf x ((t.vec x✝ n)ᵀ * t.vec y✝ n)
      case dot | pair => cs [small, h.1, qf_mul, Tab.vec, ap_eval, hvec, h.2.1.eval, h.2.2.eval, mul_assoc]
      case witSq => cs [small', qf_mul, ap_eval, hyx, h.eval]
      case gramSq => cs [gram_site t Z chain.sym, qf_mul, ap_eval, hgx, h.eval, Nat.cast_one, Nat.reduceMod]
      case vecSq => rw [defect _ h.2]; cs [qf_mul, ap_eval, hgx, h.1.eval, Nat.cast_one, Nat.reduceMod]
      --> T : ℕ → Term;  wf : P.Gives T;  F✝ : Lin (Op × Vec)
      --> h : v = v✝ ∧ z = z✝ ∧ (s ≤ 3 ∧ o + s ≤ P.n 33) ∧ ∀ (b : Fin 3), (if ↑b < s then P.slot (o + ↑b) else []).Same (F✝.bind fun f => (part f.1 b).bind fun u => Lin.image f.2 fun m => (u.1, u.2 ++ m.1, m.2))
      --> hl : live = 0 → 3 = 3 → sm 6 0 v (n % D.nN) = 0;  hn : n < D.nN
      --> ⊢ ↑(sm 6 0 v n) * ↑(quad 3 w o s (t.row z n)) = t.γv v✝ n * qf x (MA.quad (t.I (t.row z✝ n)) (fun c i => F✝.eval fun f => t.site f.1 c i * t.vec f.2 n) fun c i => F✝.eval fun f => t.site f.1 c i * t.vec f.2 n)
      case wSq =>
        obtain ⟨rfl, rfl, b, h⟩ := h
        --> b : s ≤ 3 ∧ o + s ≤ P.n 33
        --> h : ∀ (b : Fin 3), (if ↑b < s then P.slot (o + ↑b) else []).Same (F✝.bind fun f => (part f.1 b).bind fun u => Lin.image f.2 fun m => (u.1, u.2 ++ m.1, m.2))
        --> ⊢ … = t.γv v n * qf x (MA.quad (t.I (t.row z n)) … …)
        by_cases l : live = 0
        --> l : live = 0
        · simp [← (small ..).2.2, Nat.mod_eq_of_lt hn ▸ hl l rfl]
        --> l : ¬live = 0
        refine congrArg₂ _ (small ..).2.2 (hquad _ _ _ _ _ _ b (ht ▸ I.I_symm _ _ _) (by cs [hI]) fun c i a => .trans ?_
          (((h c).eval fun u => ap x (t.word u.1 * (t.view 0 i * (t.word u.2.1 * (t.core n u.2.2.1 * t.word u.2.2.2)))) a).symm.trans ?_))
        --> c : Fin 3;  i : Fin D.d;  a : Fin D.χ
        --> ⊢ ap x (F✝.eval fun f => t.site f.1 c ↑i * t.vec f.2 n) ↑a = (F✝.bind fun f => (part f.1 c).bind fun u => Lin.image f.2 fun m => (u.1, u.2 ++ m.1, m.2)).eval fun u => ap x (t.word u.1 * (t.view 0 ↑i * (t.word u.2.1 * (t.core n u.2.2.1 * t.word u.2.2.2)))) ↑a
        · simp only [site_part, M, Lin.eval_mul]
          --> ⊢ ap x (F✝.eval fun f => (part f.1 c).eval fun m => t.word m.1 * (t.view 0 ↑i * t.word m.2) * t.vec f.2 n) ↑a = …
          simp [Tab.vec, Lin.mul_eval, ap_eval, word_eqs, mul_assoc]
        --> c : Fin 3;  i : Fin D.d;  a : Fin D.χ
        --> ⊢ ((if ↑c < s then P.slot (o + ↑c) else []).eval fun u => ap x (t.word u.1 * (t.view 0 ↑i * (t.word u.2.1 * (t.core n u.2.2.1 * t.word u.2.2.2)))) ↑a) = if ↑c < s then ↑(KF (↑i) (w * P.n 33 + (o + ↑c)) ↑a) else 0
        · split <;> cs [hKF, Lin.eval_nil]
      --> T : ℕ → Term;  wf : P.Gives T;  B✝ : Op
      --> h : z = z✝ ∧ (s ≤ 3 ∧ s ≤ P.n 33 ∧ o < P.n 35) ∧ ∀ (b : Fin 3), (if ↑b < s then P.ket (P.n 15 + (3 * o + ↑b)) else []).Same (part B✝ b)
      --> hl : live = 0 → 4 = 3 → sm 6 0 v (n % D.nN) = 0;  hn : n = D.nN + o
      --> ⊢ ↑(quad 4 w 0 s (t.row z 0)) = qf x (MA.quad (t.I (t.row z✝ 0)) (t.site B✝) (t.site B✝))
      case' opSq => obtain ⟨rfl, h⟩ := h
      --> h : (s ≤ 3 ∧ s ≤ P.n 33 ∧ o < P.n 35) ∧ ∀ (b : Fin 3), (if ↑b < s then P.ket (P.n 15 + (3 * o + ↑b)) else []).Same (part B✝ b)
      --> ⊢ ↑(quad 4 w 0 s (t.row z 0)) = qf x (MA.quad (t.I (t.row z 0)) (t.site B✝) (t.site B✝))
      all_goals
        refine hquad _ _ _ _ _ _ (by omega) (by first | exact ht ▸ I.I_symm _ _ _ | exact fun _ _ _ _ => ite_congr (by simp only [eq_comm]) (fun h => by rw [h.1, h.2]) fun _ => rfl)
          (by cs [hI, Nat.cast_ite, Nat.cast_zero, small']) fun c i a => ?_
        rw [site_part, ← (h.2 c).eval, ap_eval]
        split <;> cs [hKF, Lin.eval_nil, hn, M, Nat.add_sub_cancel_left, zero_add]
    rw [Nat.cast_sum]
    --> ⊢ ∑ x ∈ range (P.n 34), ↑(… w (P.row 34 x) (P.row 35 x)) = …
    refine sum_range_congr fun j hj => ?_
    --> j : ℕ;  hj : j < P.n 34  ⊢ ↑(… w (P.row 34 j) (P.row 35 j)) = …
    specialize hform _ _ _ _ _ _ (wf.2 j hj) fun h => by
      --> ar : Arith E.wadd h✝ q;  chain : Chain t P E.wadd co h✝;  h : live = 0
      --> ⊢ P.row 34 j % 8 = 3 → sm 6 0 (P.row 34 j / 8 % 16) (n % D.nN) = 0
      simp only [el, sum_eq_zero_iff, mem_range, ite_eq_right_iff] at h
      --> h : ∀ i < 5, ∀ i_1 < P.n 34, P.row 34 i_1 % 8 = 3 → sm 6 0 (P.row 34 i_1 / 8 % 16) ((g * 5 + i) % D.nN) = 0
      exact en ▸ h w hw j hj
    --> hform : ↑(form w (P.row 34 j % 8) (P.row 34 j / 8 % 16) (P.row 34 j / 128 % 16) (P.row 34 j / 2048 % 256) (P.row 34 j / 524288)) = if n ∈ nodes D (P.row 34 j / 2048 % 256) (T j) then qf x (piece t n (T j)) else 0
    cs [hform, hch, hic, small']
  intro h
  --> ar : Arith E.wadd h✝ q;  chain : Chain t P E.wadd co h✝
  --> h : (0 + if (∑ n ∈ range ((D.nN + P.n 35) / 5 + 1), node n) % q = (∑ i ∈ range (D.χ + 1), (ad 0 i * ch (D.χ + 1) + (ad 1 i + ad 2 i * ch (D.χ + 1)) % q * ch D.χ) % q * ch i % q) % q then 0 else 1) = 0
  replace h := (ZMod.natCast_eq_natCast_iff' ..).2 (zero_ne_one.ite_eq_left_iff.1 (Nat.eq_zero_of_add_eq_zero_left h))
  --> h : ↑(∑ n ∈ range ((D.nN + P.n 35) / 5 + 1), node n) = ↑(∑ i ∈ range (D.χ + 1), (ad 0 i * ch (D.χ + 1) + (ad 1 i + ad 2 i * ch (D.χ + 1)) % q * ch D.χ) % q * ch i % q)
  simp only [Nat.cast_sum, Nat.cast_add, Nat.cast_mul, ZMod.natCast_mod, had, hch, hnode] at h
  simp only [← h, sum_comm (t := range (P.n 34)), ← mul_sum]
  --> ⊢ … = ∑ x_1 ∈ range (P.n 34), MA.cheb (↑y) (D.χ + 1 - P.row 35 x_1 % 2) * (↑(int (P.row 35 x_1 / 2 % 256)) * t.w (P.row 35 x_1 / 512)) * ∑ i ∈ range ((D.nN + P.n 35) / 5 + 1), ∑ i_1 ∈ range 5, if i * 5 + i_1 ∈ nodes D (P.row 34 x_1 / 2048 % 256) (T x_1) then qf x (piece t (i * 5 + i_1) (T x_1)) else 0
  refine sum_range_congr fun j hj => congrArg _ ?_
  --> j : ℕ;  hj : j < P.n 34
  --> ⊢ qf x (cut t (T j)) = ∑ i ∈ range ((D.nN + P.n 35) / 5 + 1), ∑ i_1 ∈ range 5, if i * 5 + i_1 ∈ nodes D (P.row 34 j / 2048 % 256) (T j) then qf x (piece t (i * 5 + i_1) (T j)) else 0
  rw [Kern.sum_blocks fun n => if n ∈ nodes D _ (T j) then qf x (piece t n (T j)) else 0]
  --> ⊢ qf x (cut t (T j)) = ∑ x_1 ∈ range (((D.nN + P.n 35) / 5 + 1) * 5), if x_1 ∈ … then qf x (piece t x_1 (T j)) else 0
  replace h := wf.2 j hj
  --> h : P.gives (P.row 34 j % 8) (P.row 34 j / 8 % 16) (P.row 34 j / 128 % 16) (P.row 34 j / 2048 % 256) (P.row 34 j / 524288) (T j) = true
  generalize T j = T at h
  --> wf : P.Gives T✝
  --> hnode : ∀ (g : ℕ), ↑(node g) = ∑ w ∈ range 5, ∑ j ∈ range (P.n 34), … * if g * 5 + w ∈ nodes D (P.row 34 j / 2048 % 256) (T✝ j) then qf x (piece t (g * 5 + w) (T✝ j)) else 0
  --> T : Term
  --> h : P.gives (P.row 34 j % 8) (P.row 34 j / 8 % 16) (P.row 34 j / 128 % 16) (P.row 34 j / 2048 % 256) (P.row 34 j / 524288) T = true
  --> ⊢ qf x (cut t T) = ∑ x_1 ∈ …, if x_1 ∈ nodes D (P.row 34 j / 2048 % 256) T then qf x (piece t x_1 T) else 0
  cases T <;> simp only [Plan.gives, decide_eq_true_eq] at h <;>
    simp (disch := omega) only [cut, qf_sum, nodes, piece, mem_range, mem_singleton, sum_below, sum_singleton, sum_ite_eq', if_pos]

end W.MA
end

section -- W.MA.Round
/-! `I` is close to `J`. -/

namespace W.MA.Crt
open Finset Disc

variable (E : Crt) (D : Dim) (I : Inp)

/-- `SURE` in num/gen/ma.py. -/
def Sure : Prop :=
  letI q := E.maMod; letI A := 2 * D.nA - 1; letI R := D.nR + I.nX; letI rest (n l) := ∏ m ∈ range n, ((if m = l then 1 else q m : ℕ) : ℝ)
  (∀ l < 48, 536866816 ≤ q l ∧ q l ≤ 536870912 ∧ E.maProd 0 l = 1 ∧ ∀ n < 48, E.maProd (n + 1) l = E.maProd n l * (if n = l then 1 else q n) % q l) ∧
  (∀ l < E.maL, ∀ s < A, ∀ a < A, (∑ g ∈ range A, E.maInv l g s * E.zp l g a % q l) % q l = if s = a then 1 else 0) ∧
  (∀ c < 3, ∀ i < D.d, ∀ p < D.nP, ∀ a < D.nA, ∀ e < I.smallLen c, letI z := E.maZeros (c * D.d + i) - I.smallShift c - 32 * e
    I.small c i p a e = 2147483648 ∨ z < 32 ∧ I.small c i p a e % 2 ^ z = 0) ∧
  (∀ r < R, letI w := E.maWin (E.maIdx r); E.maIdx r < E.maWins ∧ w % 256 + w / 65536 ≤ D.nP ∧ w / 256 % 256 = w % 256 ∧
    ∀ p < D.nP, ∀ s < A, ∀ e < I.smallLen 3, w % 256 ≤ p ∧ p < w % 256 + w / 65536 ∨ I.small 3 r p s e = 2147483648) ∧
  (∀ b < (R + 15) / 16, ∀ z < E.maOff (b + 1) - E.maOff b, E.maOff b + z < E.maY ∧ E.maPage (E.maOff b + z) = b) ∧
  (∀ k < 2, ∀ u < (3 - k) * D.d, ∀ v < u + 1, letI n := E.maCount u v; letI c := E.maClass k u v; letI t := E.maZeros u + E.maZeros v
    (n ≤ E.maL ∧ E.maBase u v + n * 32 < E.maZ + 32 ∧ c < E.maClasses ∧ c % 48 = n ∧ E.dsRound k + (u / D.d + v / D.d) * E.dsEw = t + E.maCut c ∧
      n * 29 ≤ E.maLimbs * 35 + E.maCut c) ∧
    E.dsSize (u / D.d) (u % D.d) * E.dsSize (v / D.d) (v % D.d) * 2 ^ E.nJ * 4 ≤ 2 ^ t * rest n n ∧
    (∀ l < n, letI z := E.maBase u v + l * 32; E.maKey z % 64 = l ∧ E.maKey z / 64 / (3 * D.d) = u ∧ E.maKey z / 64 % (3 * D.d) = v ∧ q z = q l ∧
      E.maMult z * E.maProd n l % q l * E.zp l 2 t % q l = 1) ∧
    ∀ r < R, (if r < D.nR + 2 then 0 else 1) ≠ k ∨ E.maLive r u v = n ∧ E.maOff (r / 16) + E.maBase u v + n * 32 < E.maOff (r / 16 + 1) + 32 ∨
      E.maLive r u v = 0 ∧ E.maWin (E.maIdx r) / 65536 = 0) ∧
  ∀ c < E.maClasses, ∀ l < c % 48 + 1, E.maLimbs * 35 + E.maCut c < c % 48 * 29 ∨ |rest (c % 48) l / 2 ^ E.maCut c -
    ∑ j ∈ range E.maLimbs, (34359738368 ^ j * E.maWeight (c * 48 + l) j : ℝ) - E.maFrac (c * 48 + l) / 34359738368| ≤ 1 / 34359738368

variable {E D I} (ok : E.Ok) (H : E.Sure D I)

attribute [local irreducible] kernel windows wholes Lay.word Lay.get

theorem dead {r c i b j p : ℕ} (h : ∀ s < 2 * D.nA - 1, ∀ e < I.smallLen 3, I.small 3 r p s e = 2147483648) : letI t := I.tab D ℤ
    ∑ a ∈ range D.nA, ∑ a' ∈ range D.nA, t.Φ c i p a * t.Φ b j p a' * t.μ r p (a + a') = 0 := by
  refine sum_eq_zero fun a ha => sum_eq_zero fun b hb => mul_eq_zero_of_right _ (mul_eq_zero_of_right _ (sum_eq_zero fun e he => ?_))
  --> a : ℕ;  ha : a ∈ range D.nA;  hb : b ∈ range D.nA;  e : ℕ;  he : e ∈ range (I.smallLen 3)
  --> ⊢ 2 ^ (32 * e) * (↑(I.small 3 r p (a + b) e) - 2147483648) = 0
  rw [mem_range] at *
  --> ha : a < D.nA;  hb : b < D.nA;  he : e < I.smallLen 3
  simp [h (a + b) (by omega) e he]

include ok H

theorem Ok.residues {r u v l z : ℕ} (b : r < D.nR + I.nX ∧ u < 3 * D.d ∧ v < 3 * D.d ∧ l < E.maL ∧ l < 48 ∧ z < E.maZ ∧ z < E.maOff (r / 16 + 1) - E.maOff (r / 16))
    (key : E.maKey z % 64 = l ∧ E.maKey z / 64 / (3 * D.d) = u ∧ E.maKey z / 64 % (3 * D.d) = v ∧ E.maMod z = E.maMod l) :
    Residues D I E fun J => letI x := J (E.maOff (r / 16) + z) (r % 16)
      x < E.maMod l ∧ (x : ZMod (E.maMod l)) = (I.tab D ℤ).J r (u / D.d) (u % D.d) (v / D.d) (v % D.d) * E.maMult z := by
  obtain ⟨hq, hV, -, hW, hP, -⟩ := H
  --> hq : ∀ l < 48, 536866816 ≤ E.maMod l ∧ E.maMod l ≤ 536870912 ∧ E.maProd 0 l = 1 ∧ ∀ n < 48, E.maProd (n + 1) l = (E.maProd n l * if n = l then 1 else E.maMod n) % E.maMod l
  --> hV : ∀ l < E.maL, ∀ s < 2 * D.nA - 1, ∀ a < 2 * D.nA - 1, (∑ g ∈ range (2 * D.nA - 1), E.maInv l g s * E.zp l g a % E.maMod l) % E.maMod l = if s = a then 1 else 0
  --> hW : ∀ r < D.nR + I.nX, E.maIdx r < E.maWins ∧ E.maWin (E.maIdx r) % 256 + E.maWin (E.maIdx r) / 65536 ≤ D.nP ∧ E.maWin (E.maIdx r) / 256 % 256 = E.maWin (E.maIdx r) % 256 ∧ ∀ p < D.nP, ∀ s < 2 * D.nA - 1, ∀ e < I.smallLen 3, E.maWin (E.maIdx r) % 256 ≤ p ∧ p < E.maWin (E.maIdx r) % 256 + E.maWin (E.maIdx r) / 65536 ∨ I.small 3 r p s e = 2147483648
  --> hP : ∀ b < (D.nR + I.nX + 15) / 16, ∀ z < E.maOff (b + 1) - E.maOff b, E.maOff b + z < E.maY ∧ E.maPage (E.maOff b + z) = b
  obtain ⟨⟨lo, hi, -⟩, ⟨_, page⟩, _, _, w, zero⟩ := And.intro (hq l (by omega)) (And.intro (hP (r / 16) (by omega) z (by omega)) (hW r b.1))
  --> lo : 536866816 ≤ E.maMod l;  hi : E.maMod l ≤ 536870912;  left✝² : E.maOff (r / 16) + z < E.maY
  --> page : E.maPage (E.maOff (r / 16) + z) = r / 16;  left✝¹ : E.maIdx r < E.maWins
  --> left✝ : E.maWin (E.maIdx r) % 256 + E.maWin (E.maIdx r) / 65536 ≤ D.nP
  --> w : E.maWin (E.maIdx r) / 256 % 256 = E.maWin (E.maIdx r) % 256
  --> zero : ∀ p < D.nP, ∀ s < 2 * D.nA - 1, ∀ e < I.smallLen 3, E.maWin (E.maIdx r) % 256 ≤ p ∧ p < E.maWin (E.maIdx r) % 256 + E.maWin (E.maIdx r) / 65536 ∨ I.small 3 r p s e = 2147483648
  have ar := ok.arith (q := E.maMod l) (by omega)
  --> ar : Arith E.wadd (1099511627775 / E.maMod l * E.maMod l) (E.maMod l)
  have aQ := ok.arith (q := 536870912) (by omega)
  --> aQ : Arith E.wadd (1099511627775 / 536870912 * 536870912) 536870912
  have red (x) : x % E.maMod l % 536870912 = x % E.maMod l := Nat.mod_eq_of_lt (mod_lt_of (by omega))
  unfold Residues
  step res : ∀ t i p k, ((res l t i p k % 536870912 : ℕ) : ZMod (E.maMod l)) = I.Small t i p k := by
    --> res : ℕ → ℕ → ℕ → ℕ → ℕ → ℕ
    --> e : res = fun l t i p k => (∑ e ∈ range (I.smallLen t), (fun l e => E.zp l 2 (32 * e)) l e * (I.small t i p k e + (8 * E.maMod l - 2147483648)) % E.maMod l) % E.maMod l * (fun l t => E.zp l 2 (I.smallShift t)) l t % E.maMod l
    --> ⊢ ∀ (t i p k : ℕ), ↑(res l t i p k % 536870912) = ↑(I.Small t i p k)
    have : ((8 * E.maMod l - 2147483648 : ℕ) : ZMod (E.maMod l)) = -2147483648 := by rw [Nat.cast_sub (by linarith only [lo])]; /-> ⊢ ↑(8 * E.maMod l) - ↑2147483648 = -2147483648 -/ simp
    simp only [e, red]
    --> ⊢ ∀ (t i p k : ℕ), ↑((∑ x ∈ range (I.smallLen t), E.zp l 2 (32 * x) * (I.small t i p k x + (8 * E.maMod l - 2147483648)) % E.maMod l) % E.maMod l * E.zp l 2 (I.smallShift t) % E.maMod l) = ↑(I.Small t i p k)
    generalize 8 * E.maMod l - 2147483648 = x at this
    --> x : ℕ;  this : ↑x = -2147483648
    --> ⊢ ∀ (t i p k : ℕ), ↑((∑ x_1 ∈ range (I.smallLen t), E.zp l 2 (32 * x_1) * (I.small t i p k x_1 + x) % E.maMod l) % E.maMod l * E.zp l 2 (I.smallShift t) % E.maMod l) = ↑(I.Small t i p k)
    simp [this, ok.pow_cast, Inp.Small, limbs, sub_eq_add_neg, mul_comm]
  --> res : ℕ → ℕ → ℕ → ℕ → ℕ → ℕ
  --> hres : ∀ (t i p k : ℕ), ↑(res l t i p k % 536870912) = ↑(I.Small t i p k)  ⊢ (long)
  iterate 3 rintro _ rfl
  step VV : (∀ g p, g < 2 * D.nA - 1 ∧ p < E.maWin (E.maIdx r) / 65536 → (VV l 0 g l r (E.maWin (E.maIdx r) % 256 + p) : ZMod (E.maMod l)) =
        ∑ s ∈ range (2 * D.nA - 1), (E.maInv l g s * I.Small 3 r (E.maWin (E.maIdx r) % 256 + p) s : ZMod (E.maMod l))) ∧
      ∀ g u p, g < 2 * D.nA - 1 ∧ u < 3 * D.d ∧ p < D.nP →
        VV l 1 g l (D.nR + I.nX + u) p = ∑ a ∈ range D.nA, (g ^ a * I.Small (u / D.d) (u % D.d) p a : ZMod (E.maMod l)) := by
    --> VV : ℕ → ℕ → ℕ → ℕ → ℕ → ℕ → ℕ
    --> ⊢ (∀ (g p : ℕ), g < 2 * D.nA - 1 ∧ p < E.maWin (E.maIdx r) / 65536 → ↑(VV l 0 g l r (E.maWin (E.maIdx r) % 256 + p)) = ∑ s ∈ range (2 * D.nA - 1), ↑(E.maInv l g s) * ↑(I.Small 3 r (E.maWin (E.maIdx r) % 256 + p) s)) ∧ ∀ (g u p : ℕ), g < 2 * D.nA - 1 ∧ u < 3 * D.d ∧ p < D.nP → ↑(VV l 1 g l (D.nR + I.nX + u) p) = ∑ a ∈ range D.nA, ↑g ^ a * ↑(I.Small (u / D.d) (u % D.d) p a)
    subst e
    constructor <;> cs [↓ar.wholes_cast aQ, red, Nat.mod_eq_of_lt b.1, ↓hres, Nat.add_sub_cancel_left, if_pos]
    --> a✝ : g✝ < 2 * D.nA - 1 ∧ u✝ < 3 * D.d ∧ p✝ < D.nP
    --> ⊢ ∑ i ∈ range (2 * D.nA - 1), ↑(E.zp l g✝ i) * ↑((if i < D.nA then res l (u✝ / D.d) (u✝ % D.d) p✝ i else 0) % 536870912) = ∑ a ∈ range D.nA, ↑g✝ ^ a * ↑(I.Small (u✝ / D.d) (u✝ % D.d) p✝ a)
    rw [← sum_below _ (show D.nA ≤ 2 * D.nA - 1 by omega)]
    --> ⊢ … = ∑ i ∈ range (2 * D.nA - 1), if i < D.nA then ↑g✝ ^ i * ↑(I.Small (u✝ / D.d) (u✝ % D.d) p✝ i) else 0
    exact sum_range_congr fun _ _ => by split <;> simp [hres, ok.pow_cast]
  --> VV : ℕ → ℕ → ℕ → ℕ → ℕ → ℕ → ℕ
  --> hVV : (∀ (g p : ℕ), g < 2 * D.nA - 1 ∧ p < E.maWin (E.maIdx r) / 65536 → ↑(VV l 0 g l r (E.maWin (E.maIdx r) % 256 + p)) = ∑ s ∈ range (2 * D.nA - 1), ↑(E.maInv l g s) * ↑(I.Small 3 r (E.maWin (E.maIdx r) % 256 + p) s)) ∧ ∀ (g u p : ℕ), g < 2 * D.nA - 1 ∧ u < 3 * D.d ∧ p < D.nP → ↑(VV l 1 g l (D.nR + I.nX + u) p) = ∑ a ∈ range D.nA, ↑g ^ a * ↑(I.Small (u / D.d) (u % D.d) p a)
  --> ⊢ (long)
  iterate 6 rintro _ rfl
  simp (disch := in_range) only [↓aQ.get_eq, page, Nat.div_add_mod', Nat.add_sub_cancel_left, b.1, ↓reduceIte, key, red, Nat.mod_lt _ ar.pos, true_and,
    ZMod.natCast_mod, Nat.cast_mul]
  rw [ar.windows_cast aQ rfl key.2.2.2 (by omega) (by omega) (by omega) rfl, w]
  refine congrArg (· * _) (.trans ?_ (Int.cast_sum ..).symm)
  rw [← sum_subset (s₁ := Ico (E.maWin (E.maIdx r) % 256) (E.maWin (E.maIdx r) % 256 + E.maWin (E.maIdx r) / 65536)) (s₂ := range D.nP)
    (by grind only [subset_iff, mem_range, mem_Ico]), sum_Ico_eq_sum_range, Nat.add_sub_cancel_left]
  · refine sum_range_congr fun p hp => ?_
    --> p : ℕ;  hp : p < E.maWin (E.maIdx r) / 65536  ⊢ (long)
    have inv (a : ℕ) (ha) := interpolate (V := fun g s => (E.maInv l g s : ZMod (E.maMod l))) (fun s => I.Small 3 r (E.maWin (E.maIdx r) % 256 + p) s) ha
      fun s hs => by rw [← hV l (by omega) s hs a ha]; /-> a : ℕ;  ha : a < 2 * D.nA - 1;  s : ℕ;  hs : s < 2 * D.nA - 1  ⊢ ∑ g ∈ range (2 * D.nA - 1), ↑(E.maInv l g s) * ↑g ^ a = ↑((∑ g ∈ range (2 * D.nA - 1), E.maInv l g s * E.zp l g a % E.maMod l) % E.maMod l) -/ simp [ok.pow_cast]
    --> inv : ∀ a < 2 * D.nA - 1, ↑(I.Small 3 r (E.maWin (E.maIdx r) % 256 + p) a) = ∑ g ∈ range (2 * D.nA - 1), (∑ s ∈ range (2 * D.nA - 1), ↑(E.maInv l g s) * ↑(I.Small 3 r (E.maWin (E.maIdx r) % 256 + p) s)) * ↑g ^ a
    --> ⊢ (long)
    cs [key, digit, red, hVV.1, hVV.2, Int.cast_sum, Int.cast_mul]
    refine .symm ((sum_range_congr fun a _ => sum_range_congr fun a' _ => congrArg _ (inv (a + a') (by omega))).trans ?_)
    simp only [mul_sum _ (fun g => (∑ _ ∈ _, _) * _), sum_comm (s := range D.nA) (t := range (2 * D.nA - 1))]
    refine sum_range_congr fun g _ => ?_
    --> g : ℕ;  x✝ : g < 2 * D.nA - 1  ⊢ (long)
    rw [sum_mul_sum (range D.nA)]
    simp only [mul_sum (range D.nA)]
    exact sum_range_congr fun _ _ => sum_range_congr fun _ _ => by simp only [Inp.tab, Int.cast_id]; /-> x✝² : x✝³ < D.nA;  x✝ : x✝¹ < D.nA  ⊢ (long) -/ ring
  --> ⊢ ∀ x ∈ range D.nP, x ∉ Ico (E.maWin (E.maIdx r) % 256) (E.maWin (E.maIdx r) % 256 + E.maWin (E.maIdx r) / 65536) → ↑(∑ a ∈ range D.nA, ∑ a' ∈ range D.nA, (I.tab D ℤ).Φ (u / D.d) (u % D.d) x a * (I.tab D ℤ).Φ (v / D.d) (v % D.d) x a' * (I.tab D ℤ).μ r x (a + a')) = 0
  · intro p hp h
    --> p : ℕ;  hp : p ∈ range D.nP
    --> h : p ∉ Ico (E.maWin (E.maIdx r) % 256) (E.maWin (E.maIdx r) % 256 + E.maWin (E.maIdx r) / 65536)
    --> ⊢ ↑(∑ a ∈ range D.nA, ∑ a' ∈ range D.nA, (I.tab D ℤ).Φ (u / D.d) (u % D.d) p a * (I.tab D ℤ).Φ (v / D.d) (v % D.d) p a' * (I.tab D ℤ).μ r p (a + a')) = 0
    rw [mem_range] at hp
    --> hp : p < D.nP
    rw [dead fun s hs e he => (zero p hp s hs e he).resolve_left (mt mem_Ico.2 h), Int.cast_zero]

theorem Ok.near (link : ∀ C, Residues D I E C → C E.maJ) {r k u v : ℕ} (hr : r < D.nR + I.nX) (hk : (if r < D.nR + 2 then 0 else 1) = k)
    (hu : u < (3 - k) * D.d) (hv : v ≤ u) : letI J : ℝ := (I.tab D ℤ).J r (u / D.d) (u % D.d) (v / D.d) (v % D.d)
    |J| ≤ E.dsSize (u / D.d) (u % D.d) * E.dsSize (v / D.d) (v % D.d) * 2 ^ E.nJ →
    |E.gram D r u v - J - if k = 1 ∧ u = v then 2 ^ E.dsBoost (u / D.d) else 0| ≤ 2 * 2 ^ (E.dsRound k + (u / D.d + v / D.d) * E.dsEw) := by
  intro hJ
  --> hJ : |↑((I.tab D ℤ).J r (u / D.d) (u % D.d) (v / D.d) (v % D.d))| ≤ E.dsSize (u / D.d) (u % D.d) * E.dsSize (v / D.d) (v % D.d) * 2 ^ E.nJ
  obtain ⟨hq, -, hZ, hW, -, hP, hC⟩ := id H
  --> hq : ∀ l < 48, 536866816 ≤ E.maMod l ∧ E.maMod l ≤ 536870912 ∧ E.maProd 0 l = 1 ∧ ∀ n < 48, E.maProd (n + 1) l = (E.maProd n l * if n = l then 1 else E.maMod n) % E.maMod l
  --> hZ : ∀ c < 3, ∀ i < D.d, ∀ p < D.nP, ∀ a < D.nA, ∀ e < I.smallLen c, I.small c i p a e = 2147483648 ∨ E.maZeros (c * D.d + i) - I.smallShift c - 32 * e < 32 ∧ I.small c i p a e % 2 ^ (E.maZeros (c * D.d + i) - I.smallShift c - 32 * e) = 0
  --> hW : ∀ r < D.nR + I.nX, E.maIdx r < E.maWins ∧ E.maWin (E.maIdx r) % 256 + E.maWin (E.maIdx r) / 65536 ≤ D.nP ∧ E.maWin (E.maIdx r) / 256 % 256 = E.maWin (E.maIdx r) % 256 ∧ ∀ p < D.nP, ∀ s < 2 * D.nA - 1, ∀ e < I.smallLen 3, E.maWin (E.maIdx r) % 256 ≤ p ∧ p < E.maWin (E.maIdx r) % 256 + E.maWin (E.maIdx r) / 65536 ∨ I.small 3 r p s e = 2147483648
  --> hC : ∀ c < E.maClasses, ∀ l < c % 48 + 1, E.maLimbs * 35 + E.maCut c < c % 48 * 29 ∨ |(fun n l => ∏ m ∈ range n, ↑(if m = l then 1 else E.maMod m)) (c % 48) l / 2 ^ E.maCut c - ∑ j ∈ range E.maLimbs, 34359738368 ^ j * ↑(E.maWeight (c * 48 + l) j) - ↑(E.maFrac (c * 48 + l)) / 34359738368| ≤ 1 / 34359738368
  obtain ⟨⟨_, _, hc, en, exp, fit⟩, size, key, live⟩ := hP k (by grind only) u hu v (by omega)
  --> left✝¹ : E.maCount u v ≤ E.maL;  left✝ : E.maBase u v + E.maCount u v * 32 < E.maZ + 32
  --> hc : E.maClass k u v < E.maClasses;  en : E.maClass k u v % 48 = E.maCount u v
  --> exp : E.dsRound k + (u / D.d + v / D.d) * E.dsEw = E.maZeros u + E.maZeros v + E.maCut (E.maClass k u v)
  --> fit : E.maCount u v * 29 ≤ E.maLimbs * 35 + E.maCut (E.maClass k u v)
  --> size : E.dsSize (u / D.d) (u % D.d) * E.dsSize (v / D.d) (v % D.d) * 2 ^ E.nJ * 4 ≤ 2 ^ (E.maZeros u + E.maZeros v) * (fun n l => ∏ m ∈ range n, ↑(if m = l then 1 else E.maMod m)) (E.maCount u v) (E.maCount u v)
  --> key : ∀ l < E.maCount u v, E.maKey (E.maBase u v + l * 32) % 64 = l ∧ E.maKey (E.maBase u v + l * 32) / 64 / (3 * D.d) = u ∧ E.maKey (E.maBase u v + l * 32) / 64 % (3 * D.d) = v ∧ E.maMod (E.maBase u v + l * 32) = E.maMod l ∧ E.maMult (E.maBase u v + l * 32) * E.maProd (E.maCount u v) l % E.maMod l * E.zp l 2 (E.maZeros u + E.maZeros v) % E.maMod l = 1
  --> live : ∀ r < D.nR + I.nX, (if r < D.nR + 2 then 0 else 1) ≠ k ∨ E.maLive r u v = E.maCount u v ∧ E.maOff (r / 16) + E.maBase u v + E.maCount u v * 32 < E.maOff (r / 16 + 1) + 32 ∨ E.maLive r u v = 0 ∧ E.maWin (E.maIdx r) / 65536 = 0
  replace hu : u < 3 * D.d := hu.trans_le (by gcongr; /-> ⊢ 3 - k ≤ 3 -/ omega)
  simp only [gram, hk, Int.cast_add, Int.cast_mul, Int.cast_ite, Int.cast_pow, Int.cast_ofNat, Int.cast_zero, sub_right_comm (_ + _ : ℝ) (Int.cast _),
    add_sub_cancel_right]
  --> ⊢ |↑(crt (E.maLive r u v) (fun l => E.maJ (E.maOff (r / 16) + E.maBase u v + l * 32) (r % 16)) (fun l => E.maFrac (E.maClass k u v * 48 + l)) fun l => ∑ x ∈ range E.maLimbs, 34359738368 ^ x * E.maWeight (E.maClass k u v * 48 + l) x) * … - ↑((I.tab D ℤ).J r (u / D.d) (u % D.d) (v / D.d) (v % D.d))| ≤ 2 * 2 ^ (E.dsRound k + (u / D.d + v / D.d) * E.dsEw)
  obtain ⟨e, _⟩ | ⟨e, _⟩ := ((live r hr).resolve_left (· hk)).symm
  --> e : E.maLive r u v = 0;  right✝ : E.maWin (E.maIdx r) / 65536 = 0
  · rw [Tab.J, sum_eq_zero fun p hp => dead fun s hs e he => ((hW r hr).2.2.2 p (mem_range.1 hp) s hs e he).resolve_left (by omega)]
    --> ⊢ |… - ↑0| ≤ …
    simp [e, crt]
  --> e : E.maLive r u v = E.maCount u v
  --> right✝ : E.maOff (r / 16) + E.maBase u v + E.maCount u v * 32 < E.maOff (r / 16 + 1) + 32
  obtain ⟨J, eJ⟩ : 2 ^ (E.maZeros u + E.maZeros v) ∣ (I.tab D ℤ).J r (u / D.d) (u % D.d) (v / D.d) (v % D.d) := by
    have two {a b} {x : ℤ} (h : 2 ^ (a - b) ∣ x) : 2 ^ a ∣ 2 ^ b * x := .trans (by rw [← pow_add]; exact pow_dvd_pow _ (by omega)) (mul_dvd_mul_left _ h)
    have {u p a} (h : u < 3 * D.d) (hp : p ∈ range D.nP) (ha : a ∈ range D.nA) : 2 ^ E.maZeros u ∣ I.Small (u / D.d) (u % D.d) p a := by
      refine two (dvd_sum fun e he => two ?_)
      --> e : ℕ;  he : e ∈ range (I.smallLen (u / D.d))
      --> ⊢ 2 ^ (E.maZeros u - I.smallShift (u / D.d) - 32 * e) ∣ ↑(I.small (u / D.d) (u % D.d) p a e) - 2147483648
      rw [mem_range] at hp ha he
      --> hp : p < D.nP;  ha : a < D.nA;  he : e < I.smallLen (u / D.d)
      obtain h | ⟨h, h'⟩ := hZ _ (Nat.div_lt_of_lt_mul (by omega)) _ (u.mod_lt (by omega)) p hp a ha e he
      --> h : I.small (u / D.d) (u % D.d) p a e = 2147483648
      · simp [h]
      --> h : E.maZeros (u / D.d * D.d + u % D.d) - I.smallShift (u / D.d) - 32 * e < 32
      --> h' : I.small (u / D.d) (u % D.d) p a e % 2 ^ (E.maZeros (u / D.d * D.d + u % D.d) - I.smallShift (u / D.d) - 32 * e) = 0
      rw [Nat.div_add_mod'] at h h'
      --> h : E.maZeros u - I.smallShift (u / D.d) - 32 * e < 32
      --> h' : I.small (u / D.d) (u % D.d) p a e % 2 ^ (E.maZeros u - I.smallShift (u / D.d) - 32 * e) = 0
      exact dvd_sub (mod_cast Nat.dvd_of_mod_eq_zero h') (pow_dvd_pow 2 (Nat.le_of_lt_succ h))
    rw [pow_add]
    --> ⊢ 2 ^ E.maZeros u * 2 ^ E.maZeros v ∣ (I.tab D ℤ).J r (u / D.d) (u % D.d) (v / D.d) (v % D.d)
    exact dvd_sum fun _ p => dvd_sum fun _ a => dvd_sum fun _ b => (mul_dvd_mul (this hu p a) (this (by omega) p b)).mul_right _
  have res (l hl) := have ⟨a, b, c, d, _⟩ := key l hl; link _ (ok.residues H (r := r) (by omega) ⟨a, b, c, d⟩)
  --> res : ∀ l < E.maCount u v, E.maJ (E.maOff (r / 16) + (E.maBase u v + l * 32)) (r % 16) < E.maMod l ∧ ↑(E.maJ (E.maOff (r / 16) + (E.maBase u v + l * 32)) (r % 16)) = ↑((I.tab D ℤ).J r (u / D.d) (u % D.d) (v / D.d) (v % D.d)) * ↑(E.maMult (E.maBase u v + l * 32))
  simp only [← add_assoc, eJ, ← Nat.cast_prod] at res size hC
  --> res : ∀ l < E.maCount u v, E.maJ (E.maOff (r / 16) + E.maBase u v + l * 32) (r % 16) < E.maMod l ∧ ↑(E.maJ (E.maOff (r / 16) + E.maBase u v + l * 32) (r % 16)) = ↑(2 ^ (E.maZeros u + E.maZeros v) * J) * ↑(E.maMult (E.maBase u v + l * 32))
  --> size : … ≤ 2 ^ (E.maZeros u + E.maZeros v) * ↑(∏ i ∈ range (E.maCount u v), if i = E.maCount u v then 1 else E.maMod i)
  --> hC : ∀ c < E.maClasses, ∀ l < c % 48 + 1, … ∨ |↑(∏ i ∈ range (c % 48), if i = l then 1 else E.maMod i) / 2 ^ E.maCut c - … - …| ≤ 1 / 34359738368
  rw [eJ, Int.cast_mul, Int.cast_pow, Int.cast_ofNat] at hJ ⊢
  --> hJ : |2 ^ (E.maZeros u + E.maZeros v) * ↑J| ≤ …  ⊢ |… - 2 ^ (E.maZeros u + E.maZeros v) * ↑J| ≤ …
  rw [exp, e, pow_add]
  --> ⊢ |↑(crt (E.maCount u v) … … …) * (2 ^ (E.maZeros u + E.maZeros v) * 2 ^ E.maCut (E.maClass k u v)) - …| ≤ 2 * (2 ^ (E.maZeros u + E.maZeros v) * 2 ^ E.maCut (E.maClass k u v))
  generalize E.maZeros u + E.maZeros v = t at *
  --> t : ℕ;  exp : E.dsRound k + (u / D.d + v / D.d) * E.dsEw = t + E.maCut (E.maClass k u v)
  --> key : ∀ l < E.maCount u v, … ∧ … ∧ … ∧ … ∧ … * E.zp l 2 t % E.maMod l = 1
  --> hJ : |2 ^ t * ↑J| ≤ E.dsSize (u / D.d) (u % D.d) * E.dsSize (v / D.d) (v % D.d) * 2 ^ E.nJ
  --> eJ : (I.tab D ℤ).J r (u / D.d) (u % D.d) (v / D.d) (v % D.d) = 2 ^ t * J
  --> res : ∀ l < E.maCount u v, … ∧ … = ↑(2 ^ t * J) * ↑(E.maMult (E.maBase u v + l * 32))
  --> size : E.dsSize (u / D.d) (u % D.d) * E.dsSize (v / D.d) (v % D.d) * 2 ^ E.nJ * 4 ≤ 2 ^ t * ↑(∏ i ∈ range (E.maCount u v), if i = E.maCount u v then 1 else E.maMod i)
  --> ⊢ |… * (2 ^ t * 2 ^ E.maCut (E.maClass k u v)) - 2 ^ t * ↑J| ≤ 2 * (2 ^ t * 2 ^ E.maCut (E.maClass k u v))
  have scale {x a b : ℝ} (ha : 0 < a) (hb : 0 < b) (h : |x - J / b| ≤ 2) : |x * (a * b) - a * J| ≤ 2 * (a * b) := by
    grw [← h, ← abs_of_pos (mul_pos ha hb), ← abs_mul, abs_of_pos (mul_pos ha hb)]
    --> ⊢ |x * (a * b) - a * ↑J| ≤ |(x - ↑J / b) * (a * b)|
    exact (congrArg _ (by field_simp)).le
  refine scale (by positivity) (by positivity) (crt_near (q := E.maMod) (by omega)
    (fun l hl => have h := hq l (by omega); ⟨h.1, h.2.1, (res l hl).1⟩) (fun l hl => ⟨2 ^ t * E.maMult (E.maBase u v + l * 32), ?_, ?_⟩) ?_ fun l hl => ?_)
  --> l : ℕ;  hl : l < E.maCount u v
  --> ⊢ 2 ^ t * ↑(E.maMult (E.maBase u v + l * 32)) * ↑(others E.maMod (E.maCount u v) l) = 1
  · have (n) (hn : n < 48) : (E.maProd n l : ZMod (E.maMod l)) = others E.maMod n l := by
      obtain ⟨-, -, a, b⟩ := hq l (by omega)
      --> a : E.maProd 0 l = 1
      --> b : ∀ n < 48, E.maProd (n + 1) l = (E.maProd n l * if n = l then 1 else E.maMod n) % E.maMod l
      induction n with
      --> hn : 0 < 48  ⊢ ↑(E.maProd 0 l) = ↑(others E.maMod 0 l)
      | zero => rw [a]; /-> ⊢ ↑1 = ↑(others E.maMod 0 l) -/ rfl
      --> ih : n < 48 → ↑(E.maProd n l) = ↑(others E.maMod n l);  hn : n + 1 < 48
      --> ⊢ ↑(E.maProd (n + 1) l) = ↑(others E.maMod (n + 1) l)
      | succ n ih => rw [b n (by omega), ZMod.natCast_mod, others, prod_range_succ, Nat.cast_mul, Nat.cast_mul, ih (by omega), others]
    simpa [this (E.maCount u v) (by omega), ok.pow_cast, mul_rotate (2 ^ t : ZMod _)] using congrArg (Nat.cast (R := ZMod (E.maMod l))) (key l hl).2.2.2.2
  --> l : ℕ;  hl : l < E.maCount u v
  --> ⊢ ↑(E.maJ … (r % 16)) = ↑J * (2 ^ t * ↑(E.maMult (E.maBase u v + l * 32)))
  · rw [(res l hl).2]; push_cast; /-> ⊢ 2 ^ t * ↑J * ↑(E.maMult (E.maBase u v + l * 32)) = ↑J * (2 ^ t * ↑(E.maMult (E.maBase u v + l * 32))) -/ ring
  --> ⊢ 4 * |J| ≤ ↑(others E.maMod (E.maCount u v) (E.maCount u v))
  · rw [abs_mul, abs_pow, abs_two] at hJ
    --> hJ : 2 ^ t * |↑J| ≤ E.dsSize (u / D.d) (u % D.d) * E.dsSize (v / D.d) (v % D.d) * 2 ^ E.nJ
    rw [← others] at size
    --> size : … ≤ 2 ^ t * ↑(others E.maMod (E.maCount u v) (E.maCount u v))
    rify
    --> ⊢ 4 * |↑J| ≤ ↑(others E.maMod (E.maCount u v) (E.maCount u v))
    exact le_of_mul_le_mul_left (by linarith only [hJ, size]) (pow_pos two_pos t)
  --> l : ℕ;  hl : l < E.maCount u v + 1
  --> ⊢ |↑(others E.maMod (E.maCount u v) l) / 2 ^ E.maCut (E.maClass k u v) - ↑(∑ x ∈ range E.maLimbs, …) - ↑(E.maFrac (E.maClass k u v * 48 + l)) / 34359738368| ≤ 1 / 34359738368
  · simpa [en, others] using (hC _ hc l (by omega)).resolve_left (by omega)

theorem Ok.rounded (link : ∀ C, Residues D I E C → C E.maJ) (e : I.gram = E.gram D) :
    Rounded (I.tab D ℝ) I.nX E.nJ E.dsEw E.dsSize E.dsRound E.dsBoost := by
  intro r hr c hc i hi b hb j hj
  --> r : ℕ;  hr : r < D.nR + I.nX;  c : ℕ;  hc : c < 3 - if r < D.nR + 2 then 0 else 1;  i : ℕ
  --> hi : i < D.d;  b : ℕ;  hb : b < 3 - if r < D.nR + 2 then 0 else 1;  j : ℕ;  hj : j < D.d
  --> ⊢ |(I.tab D ℝ).J r c i b j| ≤ E.dsSize c i * E.dsSize b j * 2 ^ E.nJ → |(I.tab D ℝ).I r c i b j - (I.tab D ℝ).J r c i b j - if (if r < D.nR + 2 then 0 else 1) = 1 ∧ c = b ∧ i = j then 2 ^ E.dsBoost c else 0| ≤ 2 * 2 ^ (E.dsRound (if r < D.nR + 2 then 0 else 1) + (c + b) * E.dsEw)
  wlog le : b * D.d + j ≤ c * D.d + i generalizing c i b j
  --> this : ∀ c < 3 - if r < D.nR + 2 then 0 else 1, ∀ i < D.d, ∀ b < 3 - if r < D.nR + 2 then 0 else 1, ∀ j < D.d, b * D.d + j ≤ c * D.d + i → |(I.tab D ℝ).J r c i b j| ≤ E.dsSize c i * E.dsSize b j * 2 ^ E.nJ → |(I.tab D ℝ).I r c i b j - (I.tab D ℝ).J r c i b j - if (if r < D.nR + 2 then 0 else 1) = 1 ∧ c = b ∧ i = j then 2 ^ E.dsBoost c else 0| ≤ 2 * 2 ^ (E.dsRound (if r < D.nR + 2 then 0 else 1) + (c + b) * E.dsEw)
  --> le : ¬b * D.d + j ≤ c * D.d + i
  · have J : (I.tab D ℝ).J r c i b j = (I.tab D ℝ).J r b j c i := sum_congr rfl fun _ _ => sum_comm.trans (by simp only [mul_comm, add_comm])
    rw [I.I_symm, J, mul_comm (E.dsSize c i), add_comm c, if_neg (by grind only)]
    --> ⊢ |(I.tab D ℝ).J r b j c i| ≤ E.dsSize b j * E.dsSize c i * 2 ^ E.nJ → |(I.tab D ℝ).I r b j c i - (I.tab D ℝ).J r b j c i - 0| ≤ 2 * 2 ^ (… + (b + c) * E.dsEw)
    simpa only [show ¬(b = c ∧ j = i) by grind only, and_false, if_false] using this b hb j hj c hc i hi (by omega)
  --> le : b * D.d + j ≤ c * D.d + i
  have eq : c * D.d + i = b * D.d + j ↔ c = b ∧ i = j := by simp only [Nat.ext_div_mod_iff D.d (_ + i), digit, hi, hj]
  simpa [digit hi, digit hj, eq, Inp.tab, Tab.J, e, le, Nat.mod_eq_of_lt, hi, hj] using ok.near H link hr rfl (digit_lt hc hi) le

end W.MA.Crt
end

section -- W.MA.Prob
/-! Random trials, each at a random point modulo a random prime. The density of primes is itself tested by sampling. -/

namespace W.MA
open Finset MeasureTheory ProbabilityTheory Chance

theorem law_pred {n : ℕ} (hn : 0 < n) (p : ℕ → Prop) [DecidablePred p] :
    law.real ((randint · 0 n) ⁻¹' {z | p z}) = #{z ∈ range n | p z} / n := by
  rw [show (randint · 0 n) ⁻¹' {z | p z} = (randint · 0 n) ⁻¹' ({z ∈ range n | p z} : Finset ℕ) by ext; /-> x✝ : Draw  ⊢ x✝ ∈ (fun x => randint x 0 n) ⁻¹' {z | p z} ↔ x✝ ∈ (fun x => randint x 0 n) ⁻¹' ↑({z ∈ range n | p z}) -/ simp [randint_lt, hn],
    ← sum_measureReal_preimage_singleton _ fun _ _ => measurable_randint 0 n trivial,
    sum_eq_card_nsmul fun z hz => by exact law_randint 0 (mem_range.1 (mem_filter.1 hz).1)]
  --> ⊢ #({z ∈ range n | p z}) • (1 / ↑n) = ↑(#({z ∈ range n | p z})) / ↑n
  ring

theorem first_good {n : ℕ} (hn : 0 < n) {g f : ℕ → ℕ} {T : Draw → ℕ → ℕ} {r : ℝ} (r0 : 0 ≤ r)
    (h : ∀ d k, T d k = if k = 0 then 1 else if g (randint (part d 0) 0 n) = 0 then T (part d 1) (k - 1) else f (randint (part d 0) 0 n))
    (hr : #{z ∈ range n | ¬g z = 0 ∧ f z = 0} ≤ r * #{z ∈ range n | ¬g z = 0}) (k : ℕ) :
    MeasurableSet {d | T d k = 0} ∧ law.real {d | T d k = 0} ≤ r := by
  induction k with
  --> ⊢ MeasurableSet {d | T d 0 = 0} ∧ law.real {d | T d 0 = 0} ≤ r
  | zero => simpa [h _ 0]
  | succ k ih =>
    --> ih : MeasurableSet {d | T d k = 0} ∧ law.real {d | T d k = 0} ≤ r
    --> ⊢ MeasurableSet {d | T d (k + 1) = 0} ∧ law.real {d | T d (k + 1) = 0} ≤ r
    have m (s) : MeasurableSet ((randint · 0 n) ⁻¹' s) := measurable_randint 0 n trivial
    have e : {d | T d (k + 1) = 0} = (part · 0) ⁻¹' ((randint · 0 n) ⁻¹' {z | ¬g z = 0 ∧ f z = 0}) ∪
        (part · 0) ⁻¹' ((randint · 0 n) ⁻¹' {z | ¬g z = 0})ᶜ ∩ (part · 1) ⁻¹' {d | T d k = 0} := by
      ext d
      --> d : Draw  ⊢ d ∈ {d | T d (k + 1) = 0} ↔ d ∈ …
      by_cases c : g (randint (part d 0) 0 n) = 0 <;> simp [h d, c]
    rw [e]
    --> ⊢ MeasurableSet ((fun x => part x 0) ⁻¹' (fun x => randint x 0 n) ⁻¹' {z | ¬g z = 0 ∧ f z = 0} ∪ (fun x => part x 0) ⁻¹' ((fun x => randint x 0 n) ⁻¹' {z | ¬g z = 0})ᶜ ∩ (fun x => part x 1) ⁻¹' {d | T d k = 0}) ∧ law.real ((fun x => part x 0) ⁻¹' (fun x => randint x 0 n) ⁻¹' {z | ¬g z = 0 ∧ f z = 0} ∪ (fun x => part x 0) ⁻¹' ((fun x => randint x 0 n) ⁻¹' {z | ¬g z = 0})ᶜ ∩ (fun x => part x 1) ⁻¹' {d | T d k = 0}) ≤ r
    refine ⟨(measurable_part 0 (m _)).union ((measurable_part 0 (m _).compl).inter (measurable_part 1 ih.1)),
      (measureReal_union_le _ _).trans ?_⟩
    --> ⊢ law.real ((fun x => part x 0) ⁻¹' …) + law.real (… ∩ …) ≤ r
    have p (i) {s} (h : MeasurableSet s) := (law_part i).measureReal_preimage h.nullMeasurableSet
    --> p : ∀ (i : ℕ) {s : Set Draw}, MeasurableSet s → law.real ((fun x => part x i) ⁻¹' s) = law.real s
    rw [measureReal_def _ (_ ∩ _), (indep_part.indepFun zero_ne_one).measure_inter_preimage_eq_mul _ _ (m _).compl ih.1,
      ENNReal.toReal_mul, ← measureReal_def, ← measureReal_def, p 0 (m _), p 0 (m _).compl, p 1 ih.1,
      probReal_compl_eq_one_sub (m _)]
    --> ⊢ law.real ((fun x => randint x 0 n) ⁻¹' {z | ¬g z = 0 ∧ f z = 0}) + (1 - law.real …) * law.real {d | T d k = 0} ≤ r
    grw [mul_le_mul_of_nonneg_left ih.2 (sub_nonneg.2 measureReal_le_one), law_pred hn, law_pred hn, hr]
    --> ⊢ r * ↑(#({z ∈ range n | ¬g z = 0})) / ↑n + (1 - ↑(#({z ∈ range n | ¬g z = 0})) / ↑n) * r ≤ r
    exact le_of_eq (by ring)

theorem all_pass {s : Set Draw} {r : ℝ} (h : MeasurableSet s ∧ law.real s ≤ r) (n : ℕ) :
    law.real {d | ∀ i < n, part d i ∈ s} ≤ r ^ n := by
  rw [show {d | ∀ i < n, part d i ∈ s} = ⋂ i ∈ range n, (part · i) ⁻¹' s by ext; simp, measureReal_def,
    indep_part.measure_inter_preimage_eq_mul _ fun _ _ => h.1]
  --> ⊢ (∏ i ∈ range n, law ((fun d => part d i) ⁻¹' s)).toReal ≤ r ^ n
  simp only [(law_part _).measure_preimage h.1.nullMeasurableSet, prod_const, card_range, ENNReal.toReal_pow]
  --> ⊢ (law s).toReal ^ n ≤ r ^ n
  exact pow_le_pow_left₀ (by positivity) h.2 n

theorem card_pairs (w n : ℕ) (p : ℕ → ℕ → Prop) [DecidableRel p] :
    #{z ∈ range (w * n) | p (z % w) (z / w)} = ∑ i ∈ range w, #{y ∈ range n | p i y} := by
  simp only [card_filter]
  --> ⊢ (∑ i ∈ range (w * n), if p (i % w) (i / w) then 1 else 0) = ∑ x ∈ range w, ∑ i ∈ range n, if p x i then 1 else 0
  induction n with
  --> ⊢ (∑ i ∈ range (w * 0), if p (i % w) (i / w) then 1 else 0) = ∑ x ∈ range w, ∑ i ∈ range 0, if p x i then 1 else 0
  | zero => simp
  | succ n ih =>
    --> ih : (∑ i ∈ range (w * n), if p (i % w) (i / w) then 1 else 0) = ∑ x ∈ range w, ∑ i ∈ range n, if p x i then 1 else 0
    --> ⊢ (∑ i ∈ range (w * (n + 1)), if p (i % w) (i / w) then 1 else 0) = ∑ x ∈ range w, ∑ i ∈ range (n + 1), if p x i then 1 else 0
    rw [Nat.mul_succ, sum_range_add, ih, ← sum_add_distrib]
    --> ⊢ ∑ x ∈ range w, ((∑ i ∈ range n, if p x i then 1 else 0) + if p ((w * n + x) % w) ((w * n + x) / w) then 1 else 0) = …
    refine sum_congr rfl fun i hi => ?_
    --> i : ℕ;  hi : i ∈ range w
    --> ⊢ ((∑ i_1 ∈ range n, if p i i_1 then 1 else 0) + if p ((w * n + i) % w) ((w * n + i) / w) then 1 else 0) = ∑ i_1 ∈ range (n + 1), if p i i_1 then 1 else 0
    rw [mem_range] at hi
    --> hi : i < w
    simp only [sum_range_succ, (Nat.div_mod_unique (by omega)).2 ⟨add_comm i (w * n), hi⟩]

structure Odds where
  (lo w bad samples slack trials : ℕ)
  density : ℝ
  free : ℕ → ℕ → ℕ → ℕ
  trial : ℕ → ℕ → ℕ
  run : Draw → ℕ → ℕ

structure Odds.Ok (O : Odds) (deg : ℕ) : Prop where
  free : ∀ p n e, O.free p n e = if n = 0 then 0 else if p < e * e then 1 else if p % e = 0 then 0 else O.free p (n - 1) (e + 1)
  run : ∀ d n, O.run d n = let z := randint (part d 0) 0 (O.w * O.lo)
    if n = 0 then 1 else if O.free (O.lo + z % O.w) 65536 2 = 0 then O.run (part d 1) (n - 1) else O.trial (O.lo + z % O.w) (z / O.w)
  num : 2 ≤ O.lo ∧ 0 < O.w ∧ O.lo + O.w ≤ 536870912 ∧ 0 < O.density ∧ Real.exp (-2 * O.slack ^ 2 / O.samples) ≤ 1 / (10 ^ 9 : ℕ) ∧
    (O.bad / (O.density * O.w) + deg / O.lo) ^ O.trials ≤ 1 / (10 ^ 9 : ℕ)
  passes : (1 : ℝ) / 10 ^ 9 < law.real {d | (O.samples * O.density + O.slack ≤
    (∑ i ∈ range O.samples, min (O.free (O.lo + randint (part d i) 0 O.w) 65536 2) 1 : ℕ) ∧ ∀ i < O.trials, O.run (part d i) 1000 = 0) ∧ True}

theorem Odds.Ok.sound {O : Odds} {deg : ℕ} (ok : O.Ok deg) {Δ : ℕ} (hΔ : Δ < O.lo ^ (O.bad + 1))
    (h : ∀ q, q.Prime → O.lo ≤ q → q ≤ 2 ^ 29 → ¬q ∣ Δ → #{y ∈ range O.lo | O.trial q y = 0} ≤ deg) : Δ = 0 := by
  obtain ⟨free, run, ⟨lo, w, hi, d0, h1, h2⟩, passes⟩ := ok
  --> free : ∀ (p n e : ℕ), O.free p n e = if n = 0 then 0 else if p < e * e then 1 else if p % e = 0 then 0 else O.free p (n - 1) (e + 1)
  --> run : ∀ (d : Draw) (n : ℕ), O.run d n = let z := randint (part d 0) 0 (O.w * O.lo); if n = 0 then 1 else if O.free (O.lo + z % O.w) 65536 2 = 0 then O.run (part d 1) (n - 1) else O.trial (O.lo + z % O.w) (z / O.w)
  --> passes : 1 / 10 ^ 9 < law.real {d | (↑O.samples * O.density + ↑O.slack ≤ ↑(∑ i ∈ range O.samples, min (O.free (O.lo + randint (part d i) 0 O.w) 65536 2) 1) ∧ ∀ i < O.trials, O.run (part d i) 1000 = 0) ∧ True}
  --> lo : 2 ≤ O.lo;  w : 0 < O.w;  hi : O.lo + O.w ≤ 536870912;  d0 : 0 < O.density
  --> h1 : Real.exp (-2 * ↑O.slack ^ 2 / ↑O.samples) ≤ 1 / ↑(10 ^ 9)
  --> h2 : (↑O.bad / (O.density * ↑O.w) + ↑deg / ↑O.lo) ^ O.trials ≤ 1 / ↑(10 ^ 9)
  generalize 65536 = fuel at *
  --> fuel : ℕ
  --> run : ∀ (d : Draw) (n : ℕ), O.run d n = let z := randint (part d 0) 0 (O.w * O.lo); if n = 0 then 1 else if O.free (O.lo + z % O.w) fuel 2 = 0 then O.run (part d 1) (n - 1) else O.trial (O.lo + z % O.w) (z / O.w)
  --> passes : 1 / 10 ^ 9 < law.real {d | (↑O.samples * O.density + ↑O.slack ≤ ↑(∑ i ∈ range O.samples, min (O.free (O.lo + randint (part d i) 0 O.w) fuel 2) 1) ∧ …) ∧ True}
  have prime (p n) (hp : 2 ≤ p) : ∀ e ≤ p.minFac, ¬O.free p n e = 0 → p.Prime := by
    induction n with
    --> ⊢ ∀ e ≤ p.minFac, ¬O.free p 0 e = 0 → Nat.Prime p
    | zero => simp [free p 0]
    | succ n ih =>
      --> ih : ∀ e ≤ p.minFac, ¬O.free p n e = 0 → Nat.Prime p
      --> ⊢ ∀ e ≤ p.minFac, ¬O.free p (n + 1) e = 0 → Nat.Prime p
      intro e he h
      --> e : ℕ;  he : e ≤ p.minFac;  h : ¬O.free p (n + 1) e = 0
      rw [free, if_neg n.succ_ne_zero] at h
      --> h : ¬(if p < e * e then 1 else if p % e = 0 then 0 else O.free p (n + 1 - 1) (e + 1)) = 0
      split_ifs at h with a b
      --> a : p < e * e;  h : ¬False
      · exact not_not.1 fun c => by nlinarith [Nat.minFac_sq_le_self (by omega) c]
      --> a : ¬p < e * e;  b : p % e = 0;  h : ¬0 = 0
      · exact (h rfl).elim
      --> a : ¬p < e * e;  b : ¬p % e = 0;  h : ¬O.free p (n + 1 - 1) (e + 1) = 0
      · exact ih _ (he.lt_of_ne fun c => b (c ▸ Nat.mod_eq_zero_of_dvd p.minFac_dvd)) h
  obtain ⟨G, hG⟩ : ∃ G, G = {i ∈ range O.w | ¬O.free (O.lo + i) fuel 2 = 0} := ⟨_, rfl⟩
  replace prime {i} (h : i ∈ G) : (O.lo + i).Prime :=
    prime _ fuel (by omega) 2 (Nat.minFac_prime (by omega)).two_le (by rw [hG, mem_filter] at h; /-> i : ℕ;  h : i ∈ range O.w ∧ ¬O.free (O.lo + i) fuel 2 = 0  ⊢ ¬O.free (O.lo + i) fuel 2 = 0 -/ exact h.2)
  by_contra ne
  --> ne : ¬Δ = 0  ⊢ False
  rw [Nat.cast_pow, Nat.cast_ofNat] at h1 h2
  --> h1 : Real.exp (-2 * ↑O.slack ^ 2 / ↑O.samples) ≤ 1 / 10 ^ 9
  --> h2 : (↑O.bad / (O.density * ↑O.w) + ↑deg / ↑O.lo) ^ O.trials ≤ 1 / 10 ^ 9
  refine passes.not_ge ?_
  --> ⊢ law.real {d | (↑O.samples * O.density + ↑O.slack ≤ ↑(∑ i ∈ range O.samples, min (O.free (O.lo + randint (part d i) 0 O.w) fuel 2) 1) ∧ ∀ i < O.trials, O.run (part d i) 1000 = 0) ∧ True} ≤ 1 / 10 ^ 9
  rcases le_total (#G : ℝ) (O.density * O.w) with c | c
  --> c : ↑(#G) ≤ O.density * ↑O.w
  · have m : MeasurableSet ((randint · 0 O.w) ⁻¹' {i | ¬O.free (O.lo + i) fuel 2 = 0}) := measurable_randint _ _ trivial
    refine (measureReal_mono fun d hd => ?_).trans ((hoeffding (measurable_one.indicator m) (a := 0) (b := 1)
      (fun d => by unfold Set.indicator; split <;> simp) O.samples O.slack.cast_nonneg).trans (by simpa using h1))
    --> d : Draw
    --> hd : d ∈ {d | (↑O.samples * O.density + ↑O.slack ≤ ↑(∑ i ∈ range O.samples, min (O.free (O.lo + randint (part d i) 0 O.w) fuel 2) 1) ∧ ∀ i < O.trials, O.run (part d i) 1000 = 0) ∧ True}
    --> ⊢ d ∈ {d | ↑O.samples * ∫ (e : Draw), ((fun x => randint x 0 O.w) ⁻¹' {i | ¬O.free (O.lo + i) fuel 2 = 0}).indicator 1 e ∂law + ↑O.slack ≤ ∑ i ∈ range O.samples, ((fun x => randint x 0 O.w) ⁻¹' {i | ¬O.free (O.lo + i) fuel 2 = 0}).indicator 1 (part d i)}
    rw [Set.mem_ofPred, integral_indicator_one m, law_pred w, ← hG]
    --> ⊢ ↑O.samples * (↑(#G) / ↑O.w) + ↑O.slack ≤ …
    grw [div_le_of_le_mul₀ O.w.cast_nonneg d0.le c, hd.1.1, Nat.cast_sum]
    --> ⊢ ∑ x ∈ range O.samples, ↑(min (O.free (O.lo + randint (part d x) 0 O.w) fuel 2) 1) ≤ …
    exact sum_le_sum fun i _ => by by_cases c : O.free (O.lo + randint (part d i) 0 O.w) fuel 2 = 0 <;> simp [c]
  --> c : O.density * ↑O.w ≤ ↑(#G)
  refine (measureReal_mono fun d hd => by exact hd.1.2).trans ((all_pass (first_good (n := O.w * O.lo) (by positivity)
    (g := fun z => O.free (O.lo + z % O.w) fuel 2) (f := fun z => O.trial (O.lo + z % O.w) (z / O.w)) (by positivity) run ?_ 1000) _).trans h2)
  --> ⊢ ↑(#({z ∈ range (O.w * O.lo) | ¬O.free (O.lo + z % O.w) fuel 2 = 0 ∧ O.trial (O.lo + z % O.w) (z / O.w) = 0})) ≤ (↑O.bad / (O.density * ↑O.w) + ↑deg / ↑O.lo) * ↑(#({z ∈ range (O.w * O.lo) | ¬O.free (O.lo + z % O.w) fuel 2 = 0}))
  have few : #{i ∈ G | O.lo + i ∣ Δ} ≤ O.bad := by
    refine Nat.le_of_lt_succ ((Nat.pow_lt_pow_iff_right lo).1 (hΔ.trans_le' ?_))
    --> ⊢ O.lo ^ #({i ∈ G | O.lo + i ∣ Δ}) ≤ Δ
    rw [← card_image_of_injective _ (add_right_injective O.lo)]
    --> ⊢ O.lo ^ #(image (fun x => O.lo + x) ({i ∈ G | O.lo + i ∣ Δ})) ≤ Δ
    exact (pow_card_le_prod _ id _ (forall_mem_image.2 (by simp))).trans (Nat.le_of_dvd (by omega) (prod_primes_dvd _
      (forall_mem_image.2 fun i h => (prime (mem_filter.1 h).1).prime) (forall_mem_image.2 (by simp))))
  rw [card_pairs _ _ fun i y => ¬O.free (O.lo + i) fuel 2 = 0 ∧ O.trial (O.lo + i) y = 0, card_pairs _ _ fun i _ => ¬O.free (O.lo + i) fuel 2 = 0]
  --> ⊢ ↑(∑ i ∈ range O.w, #({y ∈ range O.lo | ¬O.free (O.lo + i) fuel 2 = 0 ∧ O.trial (O.lo + i) y = 0})) ≤ … * ↑(∑ i ∈ range O.w, #({y ∈ range O.lo | ¬O.free (O.lo + i) fuel 2 = 0}))
  calc _ = ((∑ i ∈ G, #{y ∈ range O.lo | O.trial (O.lo + i) y = 0} : ℕ) : ℝ) := by
        rw [hG, sum_filter]; congr 2; ext i; /-> i : ℕ  ⊢ … = if ¬O.free (O.lo + i) fuel 2 = 0 then … else 0 -/ split_ifs with c <;> simp [c]
    _ ≤ (∑ i ∈ G, ((if O.lo + i ∣ Δ then O.lo else 0) + deg) : ℕ) := by
        gcongr with i hi
        --> i : ℕ;  hi : i ∈ G
        --> ⊢ #({y ∈ range O.lo | O.trial (O.lo + i) y = 0}) ≤ (if O.lo + i ∣ Δ then O.lo else 0) + deg
        split_ifs with c
        --> c : O.lo + i ∣ Δ  ⊢ #({y ∈ range O.lo | O.trial (O.lo + i) y = 0}) ≤ O.lo + deg
        · exact (card_filter_le _ _).trans (by simp)
        --> c : ¬O.lo + i ∣ Δ  ⊢ #({y ∈ range O.lo | O.trial (O.lo + i) y = 0}) ≤ 0 + deg
        · have := mem_range.1 (mem_filter.1 (hG ▸ hi)).1
          --> this : i < O.w
          simpa using h _ (prime hi) (by omega) (by omega) c
    _ ≤ O.bad * O.lo * (#G / (O.density * O.w)) + #G * deg := by
        grw [← (one_le_div (by positivity)).2 c, ← few]
        --> ⊢ … ≤ ↑(#({i ∈ G | O.lo + i ∣ Δ})) * ↑O.lo * 1 + ↑(#G) * ↑deg
        simp [sum_add_distrib, ← sum_filter]
    _ = (O.bad / (O.density * O.w) + deg / O.lo) * (∑ i ∈ G, O.lo : ℕ) := by
        have : 0 < O.lo := by omega
        simp only [sum_const, smul_eq_mul, Nat.cast_mul]
        --> ⊢ … = … * (↑(#G) * ↑O.lo)
        clear * - this w d0
        field_simp
    _ = _ := by rw [hG, sum_filter]; congr 3; ext i; /-> i : ℕ  ⊢ (if ¬O.free (O.lo + i) fuel 2 = 0 then O.lo else 0) = #({y ∈ range O.lo | ¬O.free (O.lo + i) fuel 2 = 0}) -/ split_ifs with c <;> simp [c]

end W.MA
end

section -- W.MA.Main
/-! Soundness of the Merlin-Arthur test, and the tactics that connect it to a program. See doc/ma.md. -/

namespace W.MA
open Finset Disc

/-- `q` gives the value of each total, provided that it is at most `2 ^ B`. -/
def Evaluates (D : Dim) (I : Inp) (spec : List Total) (B : ℕ) (q : ℕ → ℝ) : Prop :=
  ∀ o, ∀ h : o < spec.length, |(I.tab D ℝ).total spec[o]| ≤ 2 ^ B → (I.tab D ℝ).total spec[o] = q o

theorem evaluates {D : Dim} {I : Inp} {spec : List Total} {B : ℕ} {Q : ℕ → ℝ} (E : Aux) (P : Plan) (O : Odds)
    (ok : E.Ok D I) (odds : O.Ok (3 * D.χ + 1)) (hP : P.Computes spec)
    (hQ : ∀ o, Q o = 2 ^ E.adviceShift * ∑ l ∈ range (E.adviceLen o), (2 : ℝ) ^ (32 * l) * (E.advice o 0 l - 2147483648))
    (hB : ∀ o < 2, |Q o| + 2 ^ B < O.lo ^ (O.bad + 1)) (link : ∀ q y C, Trial D I E P q y C → C (O.trial q y)) :
    Evaluates D I spec B Q := by
  intro o ho h
  --> o : ℕ;  ho : o < spec.length;  h : |(I.tab D ℝ).total spec[o]| ≤ 2 ^ B
  --> ⊢ (I.tab D ℝ).total spec[o] = Q o
  replace hQ : Q o = E.adv o 0 := by simp [hQ, Aux.adv, mul_comm, limbs]
  specialize hB o (ho.trans_le hP.1)
  --> hB : |Q o| + 2 ^ B < ↑O.lo ^ (O.bad + 1)
  rw [← total_cast] at h ⊢
  --> h : |↑((I.tab D ℤ).total spec[o])| ≤ 2 ^ B  ⊢ ↑((I.tab D ℤ).total spec[o]) = Q o
  rw [hQ] at hB ⊢
  --> hB : |↑(E.adv o 0)| + 2 ^ B < ↑O.lo ^ (O.bad + 1)  ⊢ ↑((I.tab D ℤ).total spec[o]) = ↑(E.adv o 0)
  rw [Int.cast_inj, ← sub_eq_zero, ← Int.natAbs_eq_zero]
  --> ⊢ ((I.tab D ℤ).total spec[o] - E.adv o 0).natAbs = 0
  refine odds.sound ?_ fun q hq lo hi hd => ?_
  --> ⊢ ((I.tab D ℤ).total spec[o] - E.adv o 0).natAbs < O.lo ^ (O.bad + 1)
  · rify
    --> ⊢ |↑((I.tab D ℤ).total spec[o]) - ↑(E.adv o 0)| < ↑O.lo ^ (O.bad + 1)
    exact (abs_sub _ _).trans_lt (by linarith)
  --> q : ℕ;  hq : Nat.Prime q;  lo : O.lo ≤ q;  hi : q ≤ 2 ^ 29
  --> hd : ¬q ∣ ((I.tab D ℤ).total spec[o] - E.adv o 0).natAbs
  --> ⊢ #({y ∈ range O.lo | O.trial q y = 0}) ≤ 3 * D.χ + 1
  have := Fact.mk hq
  --> this : Fact (Nat.Prime q)
  rw [← Int.natCast_dvd, ← ZMod.intCast_eq_intCast_iff_dvd_sub, total_cast, ← trace_cutAll] at hd
  --> hd : ¬↑(E.adv o 0) = Matrix.trace (cutAll (I.tab D (ZMod q)) spec[o])
  rw [← card_image_of_injOn ((CharP.natCast_injOn_Iio (ZMod q) q).mono fun y hy => (mem_range.1 (mem_filter.1 hy).1).trans_le lo)]
  --> ⊢ #(image Nat.cast ({y ∈ range O.lo | O.trial q y = 0})) ≤ 3 * D.χ + 1
  refine not_lt.1 fun c => hd (.symm (List.getD_eq_getElem spec [] ho ▸ few_roots ok.dim.1 (fun o => cutAll (I.tab D _) (spec.getD o []))
    (fun o i => (E.adv o i : ZMod q)) _ c (forall_mem_image.2 fun y hy => ?_) o (ho.trans_le hP.1)))
  --> c : 3 * D.χ + 1 < #(image Nat.cast ({y ∈ range O.lo | O.trial q y = 0}));  y : ℕ
  --> hy : y ∈ {y ∈ range O.lo | O.trial q y = 0}
  --> ⊢ ∑ o ∈ range 2, cheb (↑y) (D.χ + 1 - o) * qf (fun i => cheb ↑y ↑i) (cutAll (I.tab D (ZMod q)) (spec.getD o [])) = ∑ i ∈ range (D.χ + 1), (↑(E.adv 0 i) * cheb (↑y) (D.χ + 1) + (↑(E.adv 1 i) + ↑(E.adv 2 i) * cheb (↑y) (D.χ + 1)) * cheb (↑y) D.χ) * cheb (↑y) i
  refine .trans ?_ (link q y _ (ok.trial hP.2.1 ⟨hq.pos, hi⟩ y) (mem_filter.1 hy).2)
  --> ⊢ … = ∑ j ∈ range (P.n 34), cheb (↑y) (D.χ + 1 - P.row 35 j % 2) * (↑(int (P.row 35 j / 2 % 256)) * (I.tab D (ZMod q)).w (P.row 35 j / 512)) * qf (fun i => cheb ↑y ↑i) (cut (I.tab D (ZMod q)) (List.getD (Lin.sum 2 fun o => Lin.image (spec.getD o []) fun x => (o, x)) j (0, 0, 0, Term.witSq [])).2.2.2)
  simpa only [Lin.eval_sum, Lin.eval_image, Lin.eval_cons, Lin.eval_nil, add_zero, zsmul_eq_mul, cutAll, qf_eval (D := D), qf_smul (D := D),
    Lin.mul_eval, mul_assoc, mul_left_comm (Int.cast _)] using congrArg (Lin.eval · fun m =>
      cheb (y : ZMod q) (D.χ + 1 - m.1) * ((I.tab D (ZMod q)).w m.2.1 * qf (fun i => cheb (y : ZMod q) i) (cut (I.tab D _) m.2.2))) hP.2.2

open Lean Meta Elab Tactic

/-- `fact% h c` is the first assertion in `h : Facts` that mentions the constant `c`. -/
elab "fact% " h:ident c:ident : term => do
  let c ← realizeGlobalConstNoOverloadWithInfo c
  let mut h ← Term.elabTerm h none
  let mut t ← whnf (← inferType h)
  repeat
    let some (a, b) := t.and? | break
    if (a.find? (·.isConstOf c)).isSome then return mkApp3 (mkConst ``And.left) a b h
    (h, t) := (mkApp3 (mkConst ``And.right) a b h, b)
  throwError "no such assertion"

/-- For `e = let x := v; …; b`, proves `∀ C, (∀ x, x = v → … → C b) → C r`, where `r` unfolds to `e`. Names with an underscore are substituted instead:
`hidden` has the type, the variable, its value after that, and the proof. For `node`, the hypothesis is a statement of the same kind. -/
partial def byLets (r e : Expr) (xs vars args : Array Expr := #[]) (hidden : List (Expr × Expr × Expr × Expr) := []) : MetaM (Expr × Expr) := do
  let .letE n t v b d := e.consumeMData
    | withLocalDeclD `C (← mkArrow Nat.mkType (.sort 0)) fun C => do
        withLocalDeclD `H ((← getLCtx).mkForall vars (C.app (e.instantiateRev xs))) fun H =>
          return ((← getLCtx).mkForall #[C, H] (C.app r), ((← getLCtx).mkLambda #[C, H] (mkAppN H args)).abstract xs)
  let w := v.instantiateRev xs
  let deps := hidden.filter ((collectFVars {} w).fvarSet.contains ·.2.1.fvarId!)
  let (f, s) := deps.foldr (fun (t, x, _) (f, s) => (.lam `x t (f.abstract #[x]) .default, .forallE `x t s .default)) (w, t)
  let (_, _, u, p) := deps.foldl (init := (s, f, f, mkApp2 (mkConst ``Eq.refl [1]) s f)) fun (s, f, g, p) (t, x, u, e) =>
    (s.bindingBody!, f.app x, g.app u, mkApp8 (mkConst ``congr [1, 1]) t s.bindingBody! f g x u p e)
  withLocalDeclD n t fun x => do
    let rest (vars args hidden) := Prod.map id (Expr.letE n t v · d) <$> byLets r b (xs.push x) vars args hidden
    if n.toString.contains '_' then return ← rest vars args ((t, x, u, p) :: hidden)
    let (s, p) ← if n != `node0 then pure (mkApp3 (mkConst ``Eq [1]) t x u, p) else lambdaBoundedTelescope w 1 fun i w => do
      let (T, p) ← byLets (mkAppN x i) w
      return ((← getLCtx).mkForall i T, (← getLCtx).mkLambda i p)
    withLocalDeclD `e s fun e => rest (vars ++ #[x, e]) (args ++ #[x, p]) hidden

/-- Proves `∀ q y C, Trial … q y C → C (f q y)`. The proof has exactly the `let`s of `f`, down to the names of binders, and every comparison
under them is syntactic. Otherwise one of the kernels takes exponential time. -/
elab "by_lets " f:ident : tactic => withMainContext do
  let f ← getConstInfo (← realizeGlobalConstNoOverloadWithInfo f)
  let p ← lambdaBoundedTelescope f.value! 2 fun xs e => return (← getLCtx).mkLambda xs (← byLets (mkAppN (mkConst f.name) xs) e).2
  (← getMainGoal).assign (mkConst (← mkAuxLemma [] (← instantiateMVars (← getMainTarget)) p))

partial def byNames (p : Expr) : Expr → Expr
  | .forallE n t (.forallE _ _ b _) _ => let c := mkConst (`Numerics ++ n); byNames (mkApp2 p c (mkApp2 (mkConst ``Eq.refl [1]) t c)) b
  | .lam _ _ b _ | .mdata _ b => byNames p b
  | _ => p

/-- Proves `∀ C, Residues … C → C maJ`. -/
elab "by_names" : tactic => withMainContext do
  let goal ← instantiateMVars (← getMainTarget)
  let p ← forallBoundedTelescope goal (some 2) fun xs _ => return (← getLCtx).mkLambda xs (byNames xs[1]! (← getConstInfo ``Residues).value!)
  (← getMainGoal).assign (mkConst (← mkAuxLemma [] goal p))

/-- `exact`, where only the kernel compares the types. -/
elab "kern_exact " p:term : tactic => withMainContext do
  (← getMainGoal).assign (← mkAuxTheorem (← getMainTarget) (← elabTerm p none))

set_option hygiene false

macro "dim%" : term => `(open Numerics in (⟨nChi, nD, nK, nP, nA, nM, nN, nR, nF⟩ : W.Disc.Dim))

macro "crt%" : term => `(open Numerics in (⟨maL, maZ, maY, maWins, maLimbs, maClasses, dsEw, nJ, maMod, maKey, maMult, maOff, maPage, maIdx, maWin,
  maZeros, maCut, maFrac, dsRound, dsBoost, wadd, maProd, maWeight, maBase, maCount, maPow, maInv, maClass, maLive, dsSize, maJ⟩ : W.MA.Crt))

macro "inp%" : term =>
  `(open Numerics in (⟨big, bigCount, bigShift, bigTop, bigLen, small, smallLen, smallShift, smallRow, nX, W.MA.Crt.gram crt% dim%⟩ : W.MA.Inp))

/-- Proves `Rounded (inp%.tab dim% ℝ) nX nJ dsEw dsSize dsRound dsBoost` from `h : Facts`. -/
macro "rounding " h:ident : tactic => `(tactic| open Numerics in
  refine W.MA.Crt.Ok.rounded (E := crt%) (D := dim%) (I := inp%) ⟨?_, ?_⟩ ?_ ?_ ?_
  kern_exact maPow.eq_def
  kern_exact Eq.refl wadd
  kern_exact fact% $h maRest
  by_names
  kern_exact Eq.refl (inp%).gram)

/-- Proves `Evaluates dim% inp% spec nBits maQ` from `h : Facts`. -/
macro "merlin " h:ident : tactic => `(tactic| open Numerics in
  refine W.MA.evaluates ⟨crt%, advice, maTrial.lag_0, adviceLen, maRow, maOwner, maCheb, adviceShift⟩
    ⟨fun st => maSize st + 1, fun st o => maPlan (o * 64 + st) % maCap st, fun _ => Nat.succ_pos _⟩
    ⟨maLo, maWidth, maBad, maSamples, maSlack, maTrials, maDensity, maFree, maTrial, maTry⟩ ⟨⟨?_, ?_⟩, ?_, ?_, ?_, ?_⟩ ⟨?_, ?_, ?_, ?_⟩ ?_ ?_ ?_ ?_
  kern_exact maPow.eq_def
  kern_exact Eq.refl wadd
  kern_exact maCheb.eq_def
  kern_exact Eq.refl (inp%).gram
  kern_exact (fact% $h maLo).1
  kern_exact (fact% $h maLo).2.1
  kern_exact maFree.eq_def
  kern_exact maTry.eq_def
  kern_exact (fact% $h maLo).2.2.2
  kern_exact fact% $h Passes
  decide +kernel
  kern_exact maQ.eq_def
  kern_exact (fact% $h maLo).2.2.1
  by_lets maTrial)

end W.MA
end

section -- W.Ctr.Link
/-! Tactics that connect the proof to the program. -/

namespace W.Ctr

section
open Disc Finset

variable {D : Dim} (X : Ctx D)

noncomputable def corner (j k : ℕ) : ℝ := (if k < X.I.bigCount j ∧ 0 < X.I.bigLen j k 0 then 2 ^ X.I.bigShift j *
  ∑ l ∈ range (X.I.big j k 0 0 0 / 1152921504606846976 % 16 + 1), 2 ^ min (X.I.big j k 0 0 l / 4503599627370496 % 256) (X.I.bigTop j) *
    ((X.I.big j k 0 0 l % 4503599627370496 : ℕ) - 2251799813685248 : ℝ) else 0) / 2 ^ X.p.ex j

theorem corner_eq (h : 0 < D.χ) (j k : ℕ) : corner X j k = (2 ^ X.p.ex j)⁻¹ * X.t.view (2 * j) k ⟨0, h⟩ ⟨0, h⟩ := by
  simp only [Tab.view_even, mats, mat, Ctx.t, table, MA.Inp.tab, Matrix.of_apply, MA.Inp.Big, and_self, min_self, max_self, ite_self, MA.words, MA.word,
    Int.cast_ite, Int.cast_mul, Int.cast_sum, Int.cast_pow, Int.cast_sub, Int.cast_natCast, Int.cast_ofNat, Int.cast_zero, corner, inv_mul_eq_div]

/-- `c` is compared as a function, because the kernel would run the decoder on a closed term such as `corner X 6 0`. -/
theorem sound (H : Major) (G : Net) (n x w B f c) {k : ℕ} (e : k = 0) (prog : ∀ C, H.Program C → k = 0 → C) (mesh : Mesh G H.1 n x w B f)
    (eH : H = { H with I := X.I, χ := D.χ, all := D.d, nP := D.nP, nA := D.nA, eM := X.p.ex 0, eS := X.p.ex 6, x := X.p.x, Φ := val X.I 0, top := top X.I D X.s })
    (eG : G = ⟨n + 1, D.χ, H.sign, G.bits, X.consts, X.k 107, ∑ k ∈ range D.K, (∑ m ∈ range D.nM,
      trim (Disc.G X.p.κ (node X.p.h X.p.H (X.p.H + m) - X.p.c0)) (X.B D.nP) * val X.I 4 0 k m) * c 1 k, c 6 0, G.raw, G.R, G.hint⟩)
    (ec : c = corner X) (ok : X.Ok) (hb : X.state.Bounds X.consts) : ∃ a r, X.state.Eigen X.consts a r := by
  subst ec; cases H; cases G; cases eH; cases eG
  --> toProfile✝ : Profile;  int✝ : ℕ → ℕ → ℕ;  w✝ : ℕ → ℕ → ℕ → ℝ;  huge✝ : ℝ;  R✝ hint✝ : ℕ → ℕ → ℕ → ℝ
  --> prog : ∀ (C : Prop), { toProfile := toProfile✝, I := X.I, χ := D.χ, d := d✝, all := D.d, nP := D.nP, nA := D.nA, eM := X.p.ex 0, eS := X.p.ex 6, J := J✝, om := om✝, os := os✝, order := order✝, int := int✝, x := X.p.x, Φ := Disc.val X.I 0, w := w✝, top := top X.I D X.s, huge := huge✝ }.Program C → k = 0 → C
  have m := prog _ (Major.sound _ ok.ok.knots (ok.sym.mats (.inr (by decide : 6 ≤ 6 ∧ 6 < 10)) 0) ok.top) e
  refine mesh.eigen (s := X.state) (congr(Profile.Maj _ $(funext fun g => ?_) $(rfl)).mp m) ok.valid hb ok.Λ ⟨rfl, rfl, rfl⟩ (corner_eq X m.pos 6 0).symm ?_
  --> g : ℝ
  --> ⊢ { toProfile := toProfile✝, I := X.I, χ := D.χ, d := d✝, all := D.d, nP := D.nP, nA := D.nA, eM := X.p.ex 0, eS := X.p.ex 6, J := J✝, om := om✝, os := os✝, order := order✝, int := int✝, x := X.p.x, Φ := Disc.val X.I 0, w := w✝, top := top X.I D X.s, huge := huge✝ }.M g = X.state.M g
  · exact (sum_congr rfl fun _ _ => by rw [Fin.val_zero, zero_mul]; rfl).symm
  refine (congrArg (_ * ·) (Matrix.sum_apply ..)).trans ((mul_sum ..).trans (sum_congr rfl fun k _ => ?_))
  --> e : k✝ = 0;  prog : ∀ (C : Prop), … → k✝ = 0 → C;  x✝ : k ∈ range D.K
  --> ⊢ (2 ^ X.p.ex 1)⁻¹ * ((Spec.theta 0 * X.t.bas X.p k 0) • X.t.view (2 * 1) k) ⟨0, ⋯⟩ ⟨0, ⋯⟩ = (∑ m ∈ range D.nM, trim (G X.p.κ (node X.p.h X.p.H (X.p.H + m) - X.p.c0)) (X.B D.nP) * Disc.val X.I 4 0 k m) * corner X 1 k
  rw [corner_eq X m.pos, mul_left_comm]
  --> ⊢ … = (2 ^ X.p.ex 1)⁻¹ * (… * X.t.view (2 * 1) k ⟨0, ⋯⟩ ⟨0, ⋯⟩)
  refine congrArg (_ * ·) (congrArg (· * X.t.view _ k _ _) ?_)
  --> ⊢ Spec.theta 0 * X.t.bas X.p k 0 = ∑ m ∈ range D.nM, …
  simp [Spec.theta, Tab.bas, trim_eq, node, Par.cen, table]

end

open Lean Meta Elab Tactic

theorem of_ite (c : Prop) [Decidable c] (C : Prop) (f : c → C) (h : (if c then 0 else 1) = 0) : C :=
  f (by_contra fun n => one_ne_zero ((if_neg n).symm.trans h))

/-- Like `MA.byLets`, but `e` ends in an `if`, and names that start with `any` get no equation. -/
partial def byLets (T e : Expr) (seen hidden : List (Expr × Expr × Expr)) : MetaM Expr := do
  let .letE n t v b d := e.consumeMData
    | withLocalDeclD `C (.sort 0) fun C => withLocalDeclD `H (T.app C) fun H => do
        let ty ← seen.foldlM (init := mkForall `h .default (e.getArg! 1) C) fun b (x, u, _) => do
          let t ← inferType x
          return .forallE `x t ((if u == x then b else mkForall `e .default (mkApp3 (mkConst ``Eq [1]) t x u) b).abstract #[x]) .default
        mkLambdaFVars #[C, H] (mkApp4 (mkConst ``of_ite) (e.getArg! 1) (e.getArg! 2) C
          (seen.foldr (fun (x, u, e) p => if u == x then p.app x else mkApp2 p x e) (mkApp2 (mkConst ``id [0]) ty H)))
  let deps ← (hidden.filter ((collectFVars {} v).fvarSet.contains ·.1.fvarId!)).mapM fun h => return (← inferType h.1, h)
  let (f, s) := deps.foldr (fun (t, x, _) (f, s) => (.lam `x t (f.abstract #[x]) .default, .forallE `x t s .default)) (v, t)
  let (_, _, r) := deps.foldl (init := (s, f, f, mkApp2 (mkConst ``Eq.refl [1]) s f)) fun (s, f, g, p) (t, x, u, e) =>
    (s.bindingBody!, f.app x, g.app u, mkApp8 (mkConst ``congr [1, 1]) t s.bindingBody! f g x u p e)
  withLocalDeclD n t fun x => do
    let go := byLets T (b.instantiate1 x)
    let r := if n.toString.startsWith "any" then (x, x) else r
    return .letE n t v ((← if n.toString.contains '_' then go seen ((x, r) :: hidden) else go ((x, r) :: seen) hidden).abstract #[x]) d

/-- Proves `∀ C, T C → f = 0 → C`. -/
elab "by_program " f:ident : tactic => withMainContext do
  let f ← getConstInfo (← realizeGlobalConstNoOverloadWithInfo f)
  let goal ← instantiateMVars (← getMainTarget)
  (← getMainGoal).assign (mkConst (← mkAuxLemma [] goal (← byLets goal.bindingBody!.bindingDomain!.appFn! f.value! [] [])))

/-- Replaces each `f … = 0` in `h` by the condition that `f` tests. -/
partial def tested (h : Expr) : MetaM Expr := do
  forallTelescope (← inferType h) fun xs t => do
    let h := mkAppN h xs
    if t.isAppOf ``And then return ← mkLambdaFVars xs (← mkAppM ``And.intro #[← tested (.proj ``And 0 h), ← tested (.proj ``And 1 h)])
    let e := (← unfoldDefinition (t.getArg! 1)).consumeMData.getAppArgs
    mkLambdaFVars xs (mkApp5 (mkConst ``of_ite) e[1]! e[2]! e[1]! (.app (mkConst ``id [0]) e[1]!) h)

elab "tested% " h:term : term => do tested (← Term.elabTerm h none)

set_option hygiene false in
/-- Proves the field `eigen` of `Disc.Ctx.Sound`. -/
macro "ctr_eigen " h:ident : tactic => `(tactic| open Numerics in
  refine W.Ctr.sound _ ⟨⟨ctCells, ctSign, ctY, ctF⟩, inp%, nChi, ctD, nD, nP, nA, dsEx 0, dsEx 6, ctJ, ctOm, ctOs, ctOrder, ctInt, dsX, dsVal 0, ctW, dsTop, ctBig⟩
    ⟨ctCount, nChi, ctSign, ctTiny, W.Disc.Ctx.consts (D := dim%) (ctx% inp%), dsPar 107, ctOrigin 1, ctCorner 6 0, ctRaw, ct_R, ctHint⟩
    ctN ctU ctWidth ctHuge ctPeak ctCorner (fact% $h ctMajor) ?_
    ⟨?_, ?_, ?_, ?_, (forall₄_congr fun _ _ _ _ => W.Ctr.Net.at_iff ..).2 ?_⟩ ?_ ?_ ?_
  by_program ctMajor
  kern_exact ctU.eq_def
  kern_exact ctPeak.eq_def
  kern_exact ct_R.eq_def
  kern_exact ctRaw.eq_def
  kern_exact tested% fact% $h ctIf0
  kern_rfl
  kern_rfl
  kern_rfl)

end W.Ctr
end

section -- W.Spec.Dom
/-! One-site maps are completely positive. -/

namespace W.Spec
open MeasureTheory Matrix Set Filter Topology
open scoped RealInnerProductSpace

noncomputable section

variable {χ : ℕ} {S : Mat χ} (B C : St χ) {x y z x' y' z' : V χ} {c : ℝ}

def quad (x : V χ) (u : ℝ) (F G : Mat χ) : ℝ := fro F (x.f u * G)

def Pos (x : V χ) : Prop := ∀ u F, 0 ≤ quad x u F F

structure PSD (x : V χ) : Prop where
  symm : tV x = x
  pos : Pos x

/-- The block matrix `[[x, y], [yᵀ, z]]` has a nonnegative quadratic form. -/
def Dom (x y z : V χ) : Prop := ∀ u F G, CS (quad x u F F) (quad y u F G) (quad z u G G)

/-- `O B B 1` -/
def St.gram : V χ := cl B B.tp.h

section
variable (u : ℝ) (A F G : Mat χ)

theorem quad_add : quad (x + y) u F G = quad x u F G + quad y u F G := (congrArg _ (add_mul ..)).trans (fro_add ..)

theorem quad_sub : quad (x - y) u F G = quad x u F G - quad y u F G := (congrArg _ (sub_mul ..)).trans (fro_sub ..)

theorem quad_smul : quad (c • x) u F G = c * quad x u F G := (congrArg _ (Matrix.smul_mul ..)).trans (fro_smul ..)

theorem quad_sand (h : Sᵀ = S) : quad (sand S x) u F G = quad x u (S * F) (S * G) := by
  simp only [quad, sand_f, mul_assoc, fro_left F, h]

theorem quad_cl (X : H χ) : quad (cl C X) u F G = hop (fun v g => fro F (X.f v g * (C.f g * G))) u := by
  rw [quad, fro_right, fro_cl]; /-> ⊢ hop (fun v g => fro (F * Gᵀ) (Pre.f X v g * C.f g)) u = hop (fun v g => fro F (Pre.f X v g * (C.f g * G))) u -/ simp only [← fro_right, mul_assoc]

theorem quad_op : quad (cl C (ac B.tp x)) u F G = hop (fun v g => quad x v (B.f g * F) (C.f g * G)) u :=
  (quad_cl ..).trans (hop_congr fun _ _ _ => by rw [ac_f, mul_assoc, fro_left]; /-> ⊢ fro ((B.tp.f x✝¹)ᵀ * F) (Pre.f x x✝² * (C.f x✝¹ * G)) = quad x x✝² (B.f x✝¹ * F) (C.f x✝¹ * G) -/ rfl)

theorem quad_gram : quad B.gram u F F = hop (fun _ g => fro (B.f g * F) (B.f g * F)) u :=
  (quad_cl ..).trans (hop_congr fun _ g _ => (fro_left ..).trans (congrArg (fun X => fro (Xᵀ * F) _) (mul_one (B.f g)ᵀ)))

theorem quad_outer : quad (outer x x) u F F = fro ((x.f u)ᵀ * F) ((x.f u)ᵀ * F) := (congrArg _ (mul_assoc ..)).trans (fro_left ..)

theorem bm_quad : BM2 fun v g => quad x v (B.f g * F) (C.f g * G) := (B.rm F).2.two.fro (x.env.two.mul (C.rm G).2.two)

theorem bm_gram : BM2 fun _ g => fro (B.f g * F) (B.f g * F) := (B.rm F).2.two.fro (B.rm F).2.two

end

theorem PSD.fac (h : PSD x) (u : ℝ) : ∃ F : Mat χ, x.f u = F * Fᵀ := by
  refine (cholesky .univ (x.f u) (congrArg (fun x : V χ => x.f u) h.1) (fun v => ?_) (by simp)).elim fun F e => ⟨(of F)ᵀ, Matrix.ext e⟩
  --> v : Fin χ → ℝ  ⊢ 0 ≤ v ⬝ᵥ Pre.f x u *ᵥ v
  obtain _ | n := χ
  --> x : V 0;  v : Fin 0 → ℝ
  · exact le_refl (0 : ℝ)
  --> n : ℕ;  x : V (n + 1);  v : Fin (n + 1) → ℝ
  have : 0 ≤ ∑ _ : Fin (n + 1), v ⬝ᵥ x.f u *ᵥ v := h.2 u (.of fun i _ => v i)
  --> this : 0 ≤ ∑ x_1, v ⬝ᵥ Pre.f x u *ᵥ v
  exact le_of_not_gt fun lt => this.not_gt (Finset.sum_neg (fun _ _ => lt) Finset.univ_nonempty)

theorem PSD.dom (h : PSD x) : Dom x x x := fun u F G => by
  --> ⊢ CS (quad x u F F) (quad x u F G) (quad x u G G)
  obtain ⟨X, e⟩ := h.fac u
  --> X : Mat χ;  e : Pre.f x u = X * Xᵀ
  simp only [quad, e, mul_assoc, fro_left _ X, fro_cs]

theorem PSD.op (h : PSD x) : PSD (cl B (ac B.tp x)) :=
  ⟨by rw [tV_cl, h.1, St.tp_tp], fun u F => (hop_nonneg fun v _ => h.2 v _).trans (quad_op B B u F F).ge⟩

theorem St.psd : PSD B.gram := ⟨Pre.ext ((tp_O B.f B.f 1).trans (congrArg _ (funext fun _ => transpose_one))),
  fun u F => (hop_nonneg fun _ _ => fro_nonneg _).trans (quad_gram B u F).ge⟩

theorem Pos.sand (h : Pos x) (hS : Sᵀ = S) : Pos (sand S x) := fun u F => (h u _).trans (quad_sand u F F hS).ge

theorem PSD.pr (h : PSD x) (p : Pos y) : 0 ≤ pr x y := integral_nonneg fun u => (h.fac u).elim fun F e =>
  (p (-u) F).trans_eq ((fro_right ..).trans (congrArg (fro · _) e.symm))

theorem Dom.op (h : Dom x y z) : Dom (cl B (ac B.tp x)) (cl C (ac B.tp y)) (cl C (ac C.tp z)) := fun u F G => by
  --> ⊢ CS (quad ((cl B) ((ac B.tp) x)) u F F) (quad ((cl C) ((ac B.tp) y)) u F G) (quad ((cl C) ((ac C.tp) z)) u G G)
  simp only [quad_op]
  --> ⊢ CS (hop (fun v g => quad x v (B.f g * F) (B.f g * F)) u) (hop (fun v g => quad y v (B.f g * F) (C.f g * G)) u) (hop (fun v g => quad z v (C.f g * G) (C.f g * G)) u)
  exact hop_cs (bm_quad B B F F) (bm_quad B C F G) (bm_quad C C G G) fun v _ => h v _ _

theorem Dom.sand (h : Dom x y z) (hS : Sᵀ = S) : Dom (sand S x) (sand S y) (sand S z) := fun u F G => by
  --> ⊢ CS (quad ((Spec.sand S) x) u F F) (quad ((Spec.sand S) y) u F G) (quad ((Spec.sand S) z) u G G)
  simp only [quad_sand u _ _ hS, h u]

theorem int_pr (x y : V χ) : Integrable fun u => fro (x.f u) (y.f (-u)) := y.env.rev.int x.env.bm

theorem Dom.pr (h : Dom x y z) (p : PSD x') : CS (pr x' x) (pr x' y) (pr x' z) :=
  .integral (int_pr _ _) (int_pr _ _) (int_pr _ _) fun u => (p.fac u).elim fun F e => by
    --> ⊢ CS (fro (↑x' u) (↑(rev x) u)) (fro (↑x' u) (↑(rev y) u)) (fro (↑x' u) (↑(rev z) u))
    simpa only [quad, fro_right, ← e] using! h (-u) F F

theorem pr_op (x y : V χ) : pr x (cl C (ac B y)) = pr (cl C.tp (ac B.tp x)) y := by
  rw [pr_cl, tw_comm, ← tV_tV y, ← pr_cl, pr_tV, tV_cl, pr_comm]; /-> ⊢ (pr ((cl C.tp) ((ac B.tp) (tV (tV x))))) y = (pr ((cl C.tp) ((ac B.tp) x))) (tV (tV y)) -/ rfl

theorem PSD.cs (h : PSD x) (hS : Sᵀ = S) : letI f (B C : St χ) := Spec.pr (cl C (ac B.tp x)) (sand S (cl C (ac B.tp x)))
    CS (f B B) (f B C) (f C C) := by
  simpa only [pr_op _ _ x, St.tp_tp] using (((h.dom.op B C).sand hS).op B.tp C.tp).pr h

theorem pr_add_sand (hS : Sᵀ = S) (x y : V χ) : pr (x + y) (sand S (x + y)) = pr x (sand S x) + 2 * pr x (sand S y) + pr y (sand S y) := by
  simp only [map_add, LinearMap.add_apply, pr_sand y x hS, pr_comm _ x]
  --> ⊢ (pr x) ((sand S) x) + (pr x) ((sand S) y) + ((pr x) ((sand S) y) + (pr y) ((sand S) y)) = …
  ring

theorem PSD.ridge (h : PSD (x + z)) (hS : Sᵀ = S) (hz : tV z = z) (l : ∀ u F, quad z u F F ≤ c * fro F F) :
    letI μ x := cl B (ac B.tp x)
    letI p x y := Spec.pr x (sand S y)
    p (μ (x + z)) (μ (x + z)) ≤ p (μ x) (μ x) + 2 * c * p (μ x) B.gram + c ^ 2 * p B.gram B.gram := by
  have p : PSD (c • B.gram - cl B (ac B.tp z)) := ⟨by rw [map_sub, map_smul, B.psd.1, tV_cl, hz, St.tp_tp], fun u F => by
    --> u : ℝ;  F : Mat χ  ⊢ 0 ≤ quad (c • B.gram - (cl B) ((ac B.tp) z)) u F F
    rw [quad_sub, quad_smul, quad_gram, quad_op, sub_nonneg, mul_hop]
    --> ⊢ hop (fun v g => quad z v (B.f g * F) (B.f g * F)) u ≤ hop (fun v g => c * fro (B.f g * F) (B.f g * F)) u
    exact hop_mono (bm_quad B B F F) ((BM.const c).mul (bm_gram B F)) fun v _ => l v _⟩
  have := pr_add_sand hS (cl B (ac B.tp (x + z))) (c • B.gram - cl B (ac B.tp z))
  conv_lhs at this => rw [map_add (ac _), map_add (cl _), add_add_sub_cancel, pr_add_sand hS]; simp only [map_smul, LinearMap.smul_apply, smul_eq_mul]
  linarith only [this, (h.op B).pr (p.2.sand hS), p.pr (p.2.sand hS)]

theorem gram_mono {A : Mat χ} (h : ∀ F, fro F F ≤ fro (A * F) (A * F)) (hS : Sᵀ = S) :
    pr B.gram (sand S B.gram) ≤ pr (B.lm A).gram (sand S B.gram) := by
  rw [← sub_nonneg, ← LinearMap.sub_apply, ← map_sub]
  --> ⊢ 0 ≤ (pr ((St.lm A B).gram - B.gram)) ((sand S) B.gram)
  refine PSD.pr ⟨by simp only [map_sub, (St.psd _).1], fun u F => ?_⟩ (B.psd.2.sand hS)
  --> u : ℝ;  F : Mat χ  ⊢ 0 ≤ quad ((St.lm A B).gram - B.gram) u F F
  rw [quad_sub, quad_gram, quad_gram, sub_nonneg]
  --> ⊢ hop (fun x g => fro (B.f g * F) (B.f g * F)) u ≤ hop (fun x g => fro ((St.lm A B).f g * F) ((St.lm A B).f g * F)) u
  exact hop_mono (bm_gram B F) (bm_gram _ F) fun _ _ => (h _).trans_eq (by rw [← mul_assoc]; /-> ⊢ fro (A * B.f x✝ * F) (A * B.f x✝ * F) = fro ((St.lm A B).f x✝ * F) ((St.lm A B).f x✝ * F) -/ rfl)

theorem pos_schur (X : H χ) (h : ∀ u, hop (fun v g => fro (X.f v g) (X.f v g)) u ≤ c)
    (e : ∀ u A, fro A (x.f u) = hop (fun v g => fro A (X.f v g * C.f g)) u) : Pos (c • C.gram - outer (tV x) (tV x)) := fun u F => by
  --> ⊢ 0 ≤ quad (c • C.gram - outer (tV x) (tV x)) u F F
  rw [quad_sub, quad_smul, quad_outer, quad_gram, sub_nonneg, tV_f, transpose_transpose]
  --> ⊢ fro (Pre.f x u * F) (Pre.f x u * F) ≤ c * hop (fun x g => fro (C.f g * F) (C.f g * F)) u
  have t := X.env2.tp.mul (.const (x.f u * F))
  --> t : Env2 fun u_1 g => (Pre.f X u_1 g)ᵀ * (Pre.f x u * F)
  have cs := (hop_cs (u := u) (t.fro t) (t.fro (C.rm F).2.two) (bm_gram C F) fun _ _ => fro_cs _ _).mono
    (p' := fro (x.f u * F) (x.f u * F) * c) (by
      --> ⊢ hop (fun u_1 g => fro ((Pre.f X u_1 g)ᵀ * (Pre.f x u * F)) ((Pre.f X u_1 g)ᵀ * (Pre.f x u * F))) u ≤ fro (Pre.f x u * F) (Pre.f x u * F) * c
      refine le_trans ?_ (mul_le_mul_of_nonneg_left (h u) (fro_nonneg _))
      --> ⊢ … ≤ fro (Pre.f x u * F) (Pre.f x u * F) * hop (fun v g => fro (Pre.f X v g) (Pre.f X v g)) u
      rw [mul_hop]
      --> ⊢ … ≤ hop (fun v g => fro (Pre.f x u * F) (Pre.f x u * F) * fro (Pre.f X v g) (Pre.f X v g)) u
      exact hop_mono (t.fro t) ((BM.const _).mul (X.env2.fro X.2)) fun _ _ => (fro_mul_le _ _).trans_eq (by rw [fro_tp, mul_comm])) le_rfl
  --> cs : CS (fro (Pre.f x u * F) (Pre.f x u * F) * c) (hop (fun u_1 g => fro ((Pre.f X u_1 g)ᵀ * (Pre.f x u * F)) ((St.rm F C).f g)) u) (hop (fun x g => fro (C.f g * F) (C.f g * F)) u)
  have e := e u (x.f u * F * Fᵀ)
  --> e : fro (Pre.f x u * F * Fᵀ) (Pre.f x u) = hop (fun v g => fro (Pre.f x u * F * Fᵀ) (Pre.f X v g * C.f g)) u
  simp only [← fro_right, fro_left _ (X.f _ _), ← mul_assoc _ _ Fᵀ] at e
  --> e : fro (Pre.f x u * F) (Pre.f x u * F) = hop (fun v g => fro ((Pre.f X v g)ᵀ * (Pre.f x u * F)) (C.f g * F)) u
  have p := mul_nonneg ((hop_nonneg fun _ _ => fro_nonneg _).trans (h u)) cs.right
  --> p : 0 ≤ c * hop (fun x g => fro (C.f g * F) (C.f g * F)) u
  refine le_of_not_gt fun l => (mul_lt_mul_of_pos_left l (p.trans_lt l)).not_ge ?_
  --> l : c * hop (fun x g => fro (C.f g * F) (C.f g * F)) u < fro (Pre.f x u * F) (Pre.f x u * F)
  --> ⊢ fro (Pre.f x u * F) (Pre.f x u * F) * fro (Pre.f x u * F) (Pre.f x u * F) ≤ fro (Pre.f x u * F) (Pre.f x u * F) * (c * …)
  linarith only [(congrArg (· ^ 2) e).trans_le cs.sq]

theorem norm_two (hS : Sᵀ = S) (A : St χ) (X : H χ) (h : ∀ u, √(hop (fun v g => fro (X.f v g) (X.f v g)) u) ≤ c) :
    ‖ac A (lV S (tV (cl C X)))‖ ≤ c * √(pr A.gram (sand S C.gram)) := by
  simp only [Real.sqrt_le_iff] at h
  --> h : ∀ (u : ℝ), 0 ≤ c ∧ hop (fun v g => fro (Pre.f X v g) (Pre.f X v g)) u ≤ c ^ 2
  have := A.psd.pr ((pos_schur C X (h · |>.2) fun _ _ => fro_cl ..).sand hS)
  --> this : 0 ≤ (pr A.gram) ((sand S) (c ^ 2 • C.gram - outer (tV ((cl C) X)) (tV ((cl C) X))))
  simp only [map_sub, map_smul, sub_nonneg] at this
  --> this : (pr A.gram) ((sand S) (outer (tV ((cl C) X)) (tV ((cl C) X)))) ≤ c ^ 2 • (pr A.gram) ((sand S) C.gram)
  rw [← Real.sqrt_sq (h 0).1, ← Real.sqrt_mul (sq_nonneg c), norm_eq_sqrt_real_inner, inner_ac, pr_comm]
  --> ⊢ √((pr ((cl A) A.tp.h)) (outer ((lV S) (tV ((cl C) X))) ((lV S) (tV ((cl C) X))))) ≤ √(c ^ 2 * (pr A.gram) ((sand S) C.gram))
  refine Real.sqrt_le_sqrt (le_of_eq_of_le (congrArg _ (V.ext fun u => ?_)) this)
  --> u : ℝ  ⊢ Pre.f … u = Pre.f ((sand S) (outer (tV ((cl C) X)) (tV ((cl C) X)))) u
  show S * _ * (S * _)ᵀ = S * (_ * _ᵀ) * S
  --> ⊢ S * Pre.f (tV ((cl C) X)) u * (S * Pre.f (tV ((cl C) X)) u)ᵀ = S * (Pre.f (tV ((cl C) X)) u * (Pre.f (tV ((cl C) X)) u)ᵀ) * S
  simp only [transpose_mul, hS, mul_assoc]

/-! The kernel of a one-site map. -/

def ker (B C : Fn χ) (g : ℝ) (X : Mat χ) : Mat χ := (if 0 < g then 1 else 0 : ℝ) • (B g * X * (C g)ᵀ)

theorem fro_ker (B C : Fn χ) (g : ℝ) (A X : Mat χ) : fro A (ker B C g X) = fro (ker (tp B) (tp C) g A) X := by
  rw [ker, ker, fro_smul, smul_fro, fro_right, fro_left, ← mul_assoc]; /-> ⊢ (if 0 < g then 1 else 0) * fro ((B g)ᵀ * A * (C g)ᵀᵀ) X = (if 0 < g then 1 else 0) * fro (tp B g * A * (tp C g)ᵀ) X -/ rfl

theorem BMM.ker {α : Type} [MeasurableSpace α] {F : α → Mat χ} (h : BMM F) (φ : α → ℝ) (m : Measurable φ := by fun_prop) :
    BMM fun x => ker B.f C.f (φ x) (F x) := by
  have b (B : St χ) := B.2.two.bm.comp fun x => (0, φ x)
  --> b : ∀ (B : St χ), BMM fun x => B.f (clamp (0, φ x).2)
  refine ((((b B).mul h).mul (b C).tp).smul (f := fun x => if 0 < φ x then 1 else 0)
    ⟨.ite (m measurableSet_Ioi) measurable_const measurable_const, 1, fun _ => by split <;> simp⟩).congr fun _ => ?_
  --> x✝ : α
  --> ⊢ Spec.ker B.f C.f (φ x✝) (F x✝) = (if 0 < φ x✝ then 1 else 0) • (B.f (clamp (0, φ x✝).2) * F x✝ * (C.f (clamp (0, φ x✝).2))ᵀ)
  simp +contextual only [Spec.ker, clamp, ite_smul, zero_smul, if_true]

theorem fro_op (A : Mat χ) (u : ℝ) :
    fro A ((cl C.tp (ac B x)).f u) = ∫ v, theta u * theta v * fro A (ker B.f C.f (u + 9 / 5 - v) (x.f v)) := by
  rw [fro_cl, hop, ← integral_indicator measurableSet_Ioi, ← integral_sub_left_eq_self _ volume (u + 9 / 5), ← integral_const_mul]
  --> ⊢ ∫ (a : ℝ), theta u * (Ioi 0).indicator (fun g => theta (u + 9 / 5 - g) * fro A (Pre.f ((ac B) x) (u + 9 / 5 - g) g * C.tp.f g)) (u + 9 / 5 - a) = …
  simp only [indicator_apply, mem_Ioi, ker, fro_smul, sub_sub_cancel, ite_mul, mul_ite, one_mul, zero_mul, mul_zero, mul_assoc (theta u)]
  --> ⊢ (∫ (a : ℝ), if 0 < u + 9 / 5 - a then theta u * (theta a * fro A (Pre.f ((ac B) x) a (u + 9 / 5 - a) * C.tp.f (u + 9 / 5 - a))) else 0) = ∫ (v : ℝ), if 0 < u + 9 / 5 - v then theta u * (theta v * fro A (B.f (u + 9 / 5 - v) * Pre.f x v * (C.f (u + 9 / 5 - v))ᵀ)) else 0
  rfl

variable {B} in
def row (h : B.f 0 = 0) (s : ℝ) : Mat χ →ₗ[ℝ] V χ where
  toFun A := Env.v (x := fun v => theta v • theta s • ker B.f B.f (s + 9 / 5 - v) A) <| by
    --> ⊢ Env fun v => theta v • theta s • ker B.f B.f (s + 9 / 5 - v) A
    refine .of (continuous_theta.smul (.const_smul (.comp' (g := (ker B.f B.f · A)) ?_ (by fun_prop)) (theta s)))
      ((((BMM.const A).ker B B (s + 9 / 5 - ·)).smul (.const (theta s))).congr fun v => inv_smul_smul₀ (theta_pos v).ne' _)
    --> ⊢ Continuous fun x => ker B.f B.f x A
    simp only [ker, ite_smul, one_smul, zero_smul, ← not_le, ite_not]
    --> ⊢ Continuous fun x => if x ≤ 0 then 0 else B.f x * A * (B.f x)ᵀ
    exact continuous_const.if_le ((B.2.1.mul continuous_const).mul B.2.tp.1) continuous_id continuous_const (by simp [h])
  map_add' _ _ := by simp only [ker, mul_add, add_mul, smul_add]; /-> ⊢ ⋯.v = ⋯.v + ⋯.v -/ rfl
  map_smul' c A := by simp only [ker, Matrix.mul_smul, Matrix.smul_mul, fun (t : ℝ) (A : Mat χ) => smul_comm t c A]; /-> ⊢ ⋯.v = (RingHom.id ℝ) c • ⋯.v -/ rfl

theorem inner_row (h : B.f 0 = 0) (s : ℝ) (A : Mat χ) (x : V χ) : ⟪row h s A, x⟫ = fro A ((cl B (ac B.tp x)).f s) := by
  refine .trans (congrArg (integral _) (funext fun v => ?_)) (fro_op B.tp B.tp A s).symm
  --> v : ℝ
  --> ⊢ fro (↑((row h s) A) v) (↑x v) = theta s * theta v * fro A (ker B.tp.f B.tp.f (s + 9 / 5 - v) (Pre.f x v))
  rw [fro_ker, mul_comm (theta s), mul_assoc, ← smul_fro, ← smul_fro]; /-> ⊢ fro (↑((row h s) A) v) (↑x v) = fro (theta v • theta s • ker (tp B.tp.f) (tp B.tp.f) (s + 9 / 5 - v) A) (Pre.f x v) -/ rfl

theorem pos_limit (h : B.f 0 = 0) (T : Module.End ℝ (V χ)) (hT : ∀ x, T x = cl B (ac B.tp x)) {r : V χ} (hr : T r = r)
    (l : ∀ x, ∃ c : ℝ, Tendsto (fun n => (T ^ n) x) atTop (𝓝 (c • r))) (p : ∃ u i, 0 < r.f u i i) : Pos r := by
  obtain ⟨K, hK⟩ := (r.env.div.fro r.env.div).2
  --> K : ℝ;  hK : ∀ (x : ℝ), ‖fro ((theta x)⁻¹ • Pre.f r x) ((theta x)⁻¹ • Pre.f r x)‖ ≤ K
  obtain ⟨c, hc⟩ := l (√K • (Env.theta 1).v)
  --> c : ℝ;  hc : Tendsto (fun n => (T ^ n) (√K • ⋯.v)) atTop (𝓝 (c • r))
  have key (t : ℝ) (ht : |t| = 1) (u F) : 0 ≤ (c - t) * quad r u F F := by
    have p (n : ℕ) : Pos ((T ^ n) (√K • (Env.theta 1).v) - t • r) := by
      induction n with intro u F
      | zero =>
        --> ⊢ 0 ≤ quad ((T ^ 0) (√K • ⋯.v) - t • r) u F F
        have := abs_quad _ F (Real.sqrt_le_sqrt (le_of_abs_le (hK u)))
        --> this : |fro F ((theta u)⁻¹ • Pre.f r u * F)| ≤ √K * fro F F
        rw [Matrix.smul_mul, fro_smul, abs_mul, abs_inv, abs_of_pos (theta_pos u), inv_mul_le_iff₀ (theta_pos u)] at this
        --> this : |fro F (Pre.f r u * F)| ≤ theta u * (√K * fro F F)
        grw [pow_zero, quad_sub, quad_smul, le_abs_self (t * _), abs_mul, ht, quad.eq_1 r, this]
        --> ⊢ 0 ≤ quad (1 (√K • ⋯.v)) u F F - 1 * (theta u * (√K * fro F F))
        show _ ≤ fro F (√K • theta u • 1 * F) - _
        --> ⊢ 0 ≤ fro F (√K • theta u • 1 * F) - 1 * (theta u * (√K * fro F F))
        simp only [Matrix.smul_mul, fro_smul, one_mul, mul_left_comm √K, sub_self, le_refl]
      | succ n ih =>
        --> ih : Pos ((T ^ n) (√K • ⋯.v) - t • r)  ⊢ 0 ≤ quad ((T ^ (n + 1)) (√K • ⋯.v) - t • r) u F F
        rw [pow_succ', ← hr, ← map_smul, Module.End.mul_apply, ← map_sub, hT, quad_op]
        --> ⊢ 0 ≤ hop (fun v g => quad ((T ^ n) (√K • ⋯.v) - t • r) v (B.f g * F) (B.f g * F)) u
        exact hop_nonneg fun v _ => ih v _
    rw [← quad_smul, ← hr, ← map_smul, hT, quad, fro_right, ← inner_row B h, sub_smul]
    --> ⊢ 0 ≤ ⟪(row h u) (F * Fᵀ), c • r - t • r⟫
    refine ge_of_tendsto' (tendsto_const_nhds.inner (hc.sub_const _)) fun n => ?_
    --> n : ℕ  ⊢ 0 ≤ ⟪(row h u) (F * Fᵀ), (T ^ n) (√K • ⋯.v) - t • r⟫
    rw [inner_row, ← fro_right, ← quad, quad_op]
    --> ⊢ 0 ≤ hop (fun v g => quad ((T ^ n) (√K • ⋯.v) - t • r) v (B.f g * F) (B.f g * F)) u
    exact hop_nonneg fun v _ => p n v _
  obtain ⟨u, i, p⟩ := p
  --> u : ℝ;  i : Fin χ;  p : 0 < Pre.f r u i i
  have := key 1 abs_one u (single i i 1)
  --> this : 0 ≤ (c - 1) * quad r u (single i i 1) (single i i 1)
  rw [quad, fro_single, mul_single_apply_same, mul_one, mul_nonneg_iff_of_pos_right p] at this
  --> this : 0 ≤ c - 1
  exact fun u F => nonneg_of_mul_nonneg_right (key (-1) (by simp) u F) (by linarith only [this])

end

end W.Spec
end

section -- W.Spec.Ctx
/-! The objects of `State` as vectors, and exact formulas for the errors in `mean` and `off`. -/

namespace W.Spec
open MeasureTheory Matrix
open scoped RealInnerProductSpace

noncomputable section

variable {χ : ℕ} {s : State χ} {k : Consts} (B C : St χ) (x y : V χ) (F G : H χ)

macro "lin_simp" l:(Lean.Parser.Tactic.location)? : tactic => `(tactic| simp only [two_smul, LinearMap.map_add, LinearMap.map_sub,
  LinearMap.map_smul, LinearMap.add_apply, LinearMap.sub_apply, LinearMap.smul_apply, smul_eq_mul] $(l)?)

theorem Site.map₂ {B C : Fn χ} (h : Site B) (h' : Site C) (f : Mat χ → Mat χ → Mat χ) (c : Continuous f.uncurry := by fun_prop)
    (z : f 0 0 = 0 := by simp) : Site fun g => f (B g) (C g) :=
  ⟨c.comp₂ h.1 h'.1, (h.2.and h'.2).mono fun _ e => (congrArg₂ f e.1 e.2).trans z⟩

theorem tw_ac : tw (ac B x) F = pr (tV x) (cl B F) := (pr_cl B (tV x) F).symm

theorem pair_eq : pair x.f (tV (cl B F)).f = tw (ac B x) F := ((tw_ac ..).trans (pr_tV ..)).symm

theorem tw_tp : tw (ac B x) (ac C y) = tw (ac C.tp (tV x)) (ac B.tp (tV y)) := by rw [tw_ac, pr_tV, tV_cl, pr_cl]

theorem wSq2_eq : wSq2 B.f x.f C.f y.f = ‖2 • ac B x + ac C y‖ ^ 2 := by
  simp only [← real_inner_self_eq_norm_sq, wSq2, wSq, wDot_eq, two_smul, inner_add_left, inner_add_right, real_inner_comm (ac B x)]
  --> ⊢ 4 * ⟪(ac B) x, (ac B) x⟫ + 4 * ⟪(ac B) x, (ac C) y⟫ + ⟪(ac C) y, (ac C) y⟫ = ⟪(ac B) x, (ac B) x⟫ + ⟪(ac B) x, (ac B) x⟫ + ⟪(ac B) x, (ac C) y⟫ + (⟪(ac B) x, (ac B) x⟫ + ⟪(ac B) x, (ac B) x⟫ + ⟪(ac B) x, (ac C) y⟫) + (⟪(ac B) x, (ac C) y⟫ + ⟪(ac B) x, (ac C) y⟫ + ⟪(ac C) y, (ac C) y⟫)
  ring

/-- The common hypotheses of `upper` and `lower`. -/
structure Ctx (s : State χ) (k : Consts) where
  {q q' a : ℝ} {r₀ : Fn χ} (hs : s.Valid) (hb : s.Bounds k) (he : s.Eigen k a r₀) (ok : k.OK χ q q')

namespace Ctx

variable (c : Ctx s k)
include c

def M : St χ := ⟨s.M, c.hs.M⟩

def N : St χ := ⟨s.N, c.hs.M'.map₂ c.hs.M (· - · * s.S * s.W)⟩

def R : St χ := ⟨s.R, (c.hs.M.map₂ c.hs.M' fun X Y => s.Y * s.S * X + X * s.S * s.Yᵀ + 2 • (s.W * s.S * Y + Y * s.S * s.Wᵀ)).map₂ c.hs.Mh (· + ·)⟩

def r : V χ := c.he.env.v

def ρ : V χ := c.hs.ρ.v

def ν : V χ := c.hs.ν.tp.v

def π : V χ := c.hs.π.tp.v

def up : H χ →ₗ[ℝ] V χ := sand s.S ∘ₗ cl c.M

/-- One minus the normalised transfer operator. Its kernel is spanned by `Mr`. -/
def L : H χ →ₗ[ℝ] H χ := .id - c.a⁻¹ • ac c.M ∘ₗ c.up

def Mr : H χ := ac c.M c.r

def Ξ : H χ := ac c.R x + 2 • ac c.N (c.up (ac c.N.tp y))

def Ψ : H χ := ac c.R c.ρ + (2 • ac c.N c.ν + ac c.M c.π)

def X : V χ := tV (cl c.R c.Ψ) + cl c.R (c.Ψ - ac c.R c.ρ)

def D : V χ := c.up (ac c.M c.ρ) - c.ρ

def Dν : V χ := c.up (ac c.N.tp c.ρ) - c.ν

def Dπ : V χ := c.up c.Ψ - c.π

def Δ : H χ := 2 • ac c.N c.Dν + ac c.M c.Dπ

def Δ' : H χ := c.Δ - (1 - c.a⁻¹) • ac c.M (c.up c.Ψ)

def Γ : H χ := 2 • ac (c.N.rm s.S) (2 • tV (cl c.N c.Ψ)) + ac (c.M.rm s.S) c.X

def z : V χ := c.r - c.ρ

def z' : V χ := c.a • c.r - c.ρ

def err : H χ := c.Δ' + c.Ξ c.z' c.z

def n : ℝ := tw c.Mr c.Mr

def two : ℝ := tw (ac c.N (c.up (ac c.N.tp c.r))) c.Mr

def var : ℝ := pr (cl c.N (ac c.N.tp c.r)) (sand s.S (cl c.N (ac c.N.tp c.r)))

theorem M_symm (g) : (s.M g)ᵀ = s.M g := congrFun c.hs.symm g

theorem M'_symm (g) : (s.M' g)ᵀ = s.M' g := ext fun i j => (c.hs.d1 g j i).unique (c.hs.symm ▸ c.hs.d1 g i j : HasDerivAt (tp s.M · i j) _ _)

theorem Mh_symm (g) : (s.Mh g)ᵀ = s.Mh g := ext fun i j => by
  --> ⊢ (s.Mh g)ᵀ i j = s.Mh g i j
  have e (g) : s.M' g j i = s.M' g i j := congrFun₂ (c.M'_symm g) i j
  have := c.hs.d2 g j i
  --> this : HasDerivAt (fun x => s.M' x j i) ((g - 9 / 5) * s.M' g j i - (s.Mh g j i + s.E * s.M g j i) / 2) g
  simp only [e, show s.M g j i = _ from congrFun₂ (c.M_symm g) i j] at this
  --> this : HasDerivAt (fun x => s.M' x i j) ((g - 9 / 5) * s.M' g i j - (s.Mh g j i + s.E * s.M g i j) / 2) g
  simpa using this.unique (c.hs.d2 g i j)

theorem R_symm (g) : (s.R g)ᵀ = s.R g := by
  simp only [State.R, transpose_add, transpose_smul, transpose_mul, transpose_transpose, c.M_symm, c.M'_symm, c.Mh_symm, c.hs.S, mul_assoc, add_comm]

theorem hM : c.M.tp = c.M := St.ext c.M_symm

theorem hR : c.R.tp = c.R := St.ext c.R_symm

theorem hr : tV c.r = c.r := Pre.ext c.he.symm

theorem hρ : tV c.ρ = c.ρ := Pre.ext c.hs.ρ_symm

theorem up_def : c.up F = sand s.S (cl c.M F) := rfl

theorem L_def : c.L F = F - c.a⁻¹ • ac c.M (c.up F) := rfl

theorem T_eq : s.T x.f = (c.up (ac c.M x)).f := by rw [State.T, O, c.hs.symm]; /-> ⊢ s.inp (close (act s.M (Pre.f x)) s.M) = Pre.f (c.up ((ac c.M) x)) -/ rfl

theorem eig : c.up c.Mr = c.a • c.r := Pre.ext ((c.T_eq c.r).symm.trans c.he.eq)

theorem o_eq : s.o = (tV (cl c.M (ac c.M c.ρ))).f := by rw [tV_cl, c.hM, c.hρ, State.o, O, c.hs.symm]; /-> ⊢ close (act s.M s.ρ) s.M = Pre.f ((cl c.M) ((ac c.M) c.ρ)) -/ rfl

theorem K_eq {X} (e : X = B.f := by rfl) : s.K X = (tV (cl B c.Ψ)).f := by
  simp only [Ψ, map_add, map_nsmul, tV_cl, c.hM, c.hR, c.hρ, e]; /-> ⊢ s.K B.f = Pre.f ((cl c.R) ((ac B.tp) c.ρ) + (2 • (cl c.N.tp) ((ac B.tp) (tV c.ν)) + (cl c.M) ((ac B.tp) (tV c.π)))) -/ rfl

theorem X_eq : s.X = c.X.f := by
  rw [State.X, c.K_eq c.R, X, ← tV_tV (cl _ (_ - _)), show c.Ψ - _ = _ from add_sub_cancel_left ..]
  --> ⊢ Pre.f (tV ((cl c.R) c.Ψ)) + tp (s.K' s.R) = Pre.f (tV ((cl c.R) c.Ψ) + tV (tV ((cl c.R) (2 • (ac c.N) c.ν + (ac c.M) c.π))))
  simp only [map_add (cl _), map_nsmul, map_add tV (2 • cl _ _), tV_cl _ c.R, c.hM]
  --> ⊢ … = Pre.f (tV ((cl c.R) c.Ψ) + (2 • tV ((cl c.N.tp) ((ac c.R.tp) (tV c.ν))) + tV ((cl c.M) ((ac c.R.tp) (tV c.π)))))
  rfl

theorem J_eq : s.J = (c.up c.Ψ).f := congrArg (s.inp ∘ tp) (c.K_eq c.M rfl)

theorem D_eq : s.D = c.D.f := congrArg (· - s.ρ) (c.T_eq c.ρ)

theorem Dπ_eq : s.Dπ = c.Dπ.f := congrArg (· - tp s.π) c.J_eq

theorem tw_up : tw (ac c.M (c.up F)) G = tw (ac c.M (c.up G)) F := by
  rw [tw_ac, tw_ac, up_def, up_def, pr_tV, ← pr_sand _ _ c.hs.S, pr_comm, tV_sand _ c.hs.S]

theorem tw_L : tw (c.L F) G = tw (c.L G) F := by rw [L_def, L_def]; lin_simp; /-> ⊢ (tw F) G - c.a⁻¹ * (tw ((ac c.M) (c.up F))) G = (tw G) F - c.a⁻¹ * (tw ((ac c.M) (c.up G))) F -/ rw [tw_comm F, tw_up]

theorem tw_eig : tw (ac c.M (c.up F)) c.Mr = c.a * tw F c.Mr := by rw [tw_up, eig, tw_comm]; lin_simp; /-> ⊢ c.a * (tw F) ((ac c.M) c.r) = c.a * (tw F) c.Mr -/ rfl

theorem tw_Ξ (hx : tV x = x) : tw (c.Ξ y y) (ac c.M x) =
    tw (ac c.R y) (ac c.M x) + pr (cl c.M (ac c.N.tp y)) (sand s.S (cl c.M (ac c.N.tp x))) * 2 := by
  rw [Ξ]; lin_simp
  --> ⊢ (tw ((ac c.R) y)) ((ac c.M) x) + ((tw ((ac c.N) (c.up ((ac c.N.tp) y)))) ((ac c.M) x) + (tw ((ac c.N) (c.up ((ac c.N.tp) y)))) ((ac c.M) x)) = …
  rw [tw_ac c.N, pr_tV, tV_cl, hx, c.hM, pr_sand _ _ c.hs.S, up_def, mul_two]

theorem Δ_eq : c.Δ = c.Ξ c.ρ c.ρ + ac c.M (c.up c.Ψ) - c.Ψ := by
  rw [Δ, Dν, Dπ, Ξ]
  --> ⊢ 2 • (ac c.N) (c.up ((ac c.N.tp) c.ρ) - c.ν) + (ac c.M) (c.up c.Ψ - c.π) = (ac c.R) c.ρ + 2 • (ac c.N) (c.up ((ac c.N.tp) c.ρ)) + (ac c.M) (c.up c.Ψ) - c.Ψ
  linear_combination (norm := (lin_simp; abel)) Ψ.eq_1 c

theorem err_eq : c.err = c.Ξ (c.a • c.r) c.r - c.L c.Ψ := by
  simp only [err, Δ', Δ_eq, Ξ, z, z', L_def, sub_smul, one_smul]; lin_simp; abel

theorem mean_eq (a0 : c.a ≠ 0) : c.a⁻¹ * tw c.err c.Mr - s.mean =
    tw (2 • c.Δ' + c.Ξ c.z c.z) (ac c.M c.z) - 2 * (1 - c.a⁻¹) * (tw (ac c.M (c.up c.Ψ)) (ac c.M c.ρ) + c.two) := by
  have e : tw (c.Ξ c.r c.r) (ac c.M c.ρ) = tw (c.Ξ c.ρ c.ρ) (ac c.M c.r) := by
    rw [c.tw_Ξ _ _ c.hr, c.tw_Ξ _ _ c.hρ, tw_tp, tw_comm, c.hr, c.hρ, c.hM, c.hR, pr_sand _ _ c.hs.S, pr_comm]
  have e' : pair (tp s.Dν) (O s.M s.N s.ρ) = tw (ac c.N c.Dν) (ac c.M c.ρ) := c.hM ▸ (tw_ac c.N c.Dν (ac c.M.tp c.ρ)).symm
  have d := congrArg (tw · (ac c.M c.ρ)) c.Δ_eq
  --> d : (tw c.Δ) ((ac c.M) c.ρ) = (tw (Ξ c.ρ c.ρ c + (ac c.M) (c.up c.Ψ) - c.Ψ)) ((ac c.M) c.ρ)
  rw [State.mean, c.Dπ_eq, c.D_eq, c.K_eq c.M, c.o_eq, pair_eq, pair_eq, e', err_eq, Δ', Δ_eq]
  --> ⊢ c.a⁻¹ * (tw (Ξ (c.a • c.r) c.r c - c.L c.Ψ)) c.Mr - ((tw ((ac c.M) c.Dπ)) ((ac c.M) c.ρ) + (tw ((ac c.M) c.D)) c.Ψ + 2 * (tw ((ac c.N) c.Dν)) ((ac c.M) c.ρ)) = (tw (2 • (Ξ c.ρ c.ρ c + (ac c.M) (c.up c.Ψ) - c.Ψ - (1 - c.a⁻¹) • (ac c.M) (c.up c.Ψ)) + Ξ c.z c.z c)) ((ac c.M) c.z) - …
  simp only [Ξ, Δ, z, D, two, L_def] at e d ⊢
  --> e : (tw ((ac c.R) c.r + 2 • (ac c.N) (c.up ((ac c.N.tp) c.r)))) ((ac c.M) c.ρ) = (tw ((ac c.R) c.ρ + 2 • (ac c.N) (c.up ((ac c.N.tp) c.ρ)))) ((ac c.M) c.r)
  --> d : (tw (2 • (ac c.N) c.Dν + (ac c.M) c.Dπ)) ((ac c.M) c.ρ) = (tw ((ac c.R) c.ρ + 2 • (ac c.N) (c.up ((ac c.N.tp) c.ρ)) + (ac c.M) (c.up c.Ψ) - c.Ψ)) ((ac c.M) c.ρ)
  --> ⊢ (long)
  linear_combination (norm := skip) e - d - c.tw_up (ac c.M c.ρ) c.Ψ + tw_comm (ac c.M c.ρ) c.Ψ
  lin_simp
  rw [← Mr, tw_eig]
  field

theorem off_eq : 2 * tw (c.L c.Ψ + 2 • c.err) c.Ψ - c.a ^ 2 * tw (ac c.R c.r) (ac c.R c.r) - s.off = 2 * pr (c.z' - c.D) c.X +
    8 * tw (ac c.N (c.up (ac c.N.tp c.z))) c.Ψ - tw (ac c.R c.z') (ac c.R c.z') - 2 * (1 - c.a⁻¹) * tw (ac c.M (c.up c.Ψ)) c.Ψ := by
  have e : s.off = pr (c.ρ + 2 • c.D) c.X + 4 * tw (ac c.N (c.ν + 2 • c.Dν)) c.Ψ + 2 * tw (ac c.M c.Dπ) c.Ψ := by
    rw [State.off, c.X_eq, c.D_eq, c.Dπ_eq, ← pair_eq, ← pair_eq, ← c.K_eq _ rfl, ← c.K_eq _ rfl]; /-> ⊢ pair (s.ρ + 2 • Pre.f c.D) (Pre.f c.X) + 4 * pair (tp s.ν + 2 • s.Dν) (s.K s.N) + 2 * pair (Pre.f c.Dπ) (s.K s.M) = (pr (c.ρ + 2 • c.D)) c.X + 4 * pair (Pre.f (c.ν + 2 • c.Dν)) (s.K c.N.f) + 2 * pair (Pre.f c.Dπ) (s.K c.M.f) -/ rfl
  have x {x} (h : tV x = x) : pr x c.X = tw (ac c.R x) c.Ψ + tw (ac c.R x) (c.Ψ - ac c.R c.ρ) := by
    rw [X, map_add, ← pr_tV, pr_cl, pr_cl, h, h]
  simp only [e, err, Δ', Δ, Dν, Dπ, Ξ, z, z', L_def]
  linear_combination (norm := (lin_simp; ring)) x c.hρ - 2 * c.a * x c.hr + 2 * congrArg (tw · c.Ψ) (Ψ.eq_1 c) +
    c.a * tw_comm (ac c.R c.r) (ac c.R c.ρ)

theorem far_eq : s.far = ‖lH s.Λ c.Δ‖ ^ 2 := by
  rw [Δ, map_add, map_nsmul, lH_ac, lH_ac, ← wSq2_eq, State.far, c.Dπ_eq]; /-> ⊢ wSq2 (lm s.Λ s.N) s.Dν (lm s.Λ s.M) (Pre.f c.Dπ) = wSq2 (St.lm s.Λ c.N).f (Pre.f c.Dν) (St.lm s.Λ c.M).f (Pre.f c.Dπ) -/ rfl

theorem near_eq : s.near = ‖c.Γ‖ ^ 2 := by rw [Γ, ← wSq2_eq, State.near, c.X_eq, c.K_eq c.N (X := s.N)]; /-> ⊢ wSq2 (rm s.N s.S) (2 • Pre.f (tV ((cl c.N) c.Ψ))) (rm s.M s.S) (Pre.f c.X) = wSq2 (St.rm s.S c.N).f (Pre.f (2 • tV ((cl c.N) c.Ψ))) (St.rm s.S c.M).f (Pre.f c.X) -/ rfl

end Ctx

end

end W.Spec
end

section -- W.Spec.Crude
/-! Bounds on the defects. -/

namespace W.Spec
open MeasureTheory Matrix
open scoped RealInnerProductSpace

noncomputable section

variable {χ : ℕ} {s : State χ} {k : Consts} (B C : St χ) (x y : V χ) (F G : H χ) {t : ℝ}

theorem norm_le_of_sqn (h : sqn x.f ≤ t ^ 2) (h0 : 0 ≤ t := by positivity) : ‖x‖ ≤ t := Real.sqrt_le_iff.2 ⟨h0, h⟩

theorem St.size_le (h : opSq B.f ≤ t ^ 2) (h0 : 0 ≤ t := by positivity) : B.size ≤ t := Real.sqrt_le_iff.2 ⟨h0, h⟩

theorem opSq_le {X : Fn χ} (a b : ℝ) (h : ∀ g, fro (X g) (X g) ≤ a * fro (B.f g) (B.f g) + b * fro (C.f g) (C.f g)) :
    opSq X ≤ a * opSq B.f + b * opSq C.f := by
  simp only [opSq, ← integral_const_mul, ← integral_add (B.2.int.const_mul a) (C.2.int.const_mul b)]
  --> ⊢ ∫ (g : ℝ) in Set.Ioi 0, wg g * fro (X g) (X g) ≤ ∫ (a_1 : ℝ) in Set.Ioi 0, a * (wg a_1 * fro (B.f a_1) (B.f a_1)) + b * (wg a_1 * fro (C.f a_1) (C.f a_1))
  exact integral_mono_of_nonneg (.of_forall fun _ => mul_nonneg (Real.exp_nonneg _) (fro_nonneg _)) ((B.2.int.const_mul a).add (C.2.int.const_mul b))
    (.of_forall fun g => (mul_le_mul_of_nonneg_left (a := wg g) (h g) (Real.exp_nonneg _)).trans_eq (by ring))

theorem fro_opGram (A : Mat χ) : fro A (opGram B.f) = ∫ g in Set.Ioi 0, wg g * fro A ((B.f g)ᵀ * B.f g) := by
  simp only [fro_eq, opGram, of_apply, ← integral_const_mul, Finset.mul_sum, mul_left_comm (wg _)]
  --> ⊢ ∑ p, ∫ (a : ℝ) in Set.Ioi 0, A p.1 p.2 * (wg a * ((B.f a)ᵀ * B.f a) p.1 p.2) = ∫ (g : ℝ) in Set.Ioi 0, ∑ x, A x.1 x.2 * (wg g * ((B.f g)ᵀ * B.f g) x.1 x.2)
  refine (integral_finsetSum _ fun p _ => (B.2.int.mono' (Continuous.aestronglyMeasurable <| .fun_mul (by fun_prop)
    ((B.2.tp.1.mul B.2.1).matrix_elem ..)) (.of_forall fun g => norm_mul_le_of_le (Real.abs_exp _).le ((abs_le_fro ..).trans ?_))).const_mul _).symm
  --> p : Fin χ × Fin χ;  x✝ : p ∈ Finset.univ;  g : ℝ
  --> ⊢ √(fro ((tp B.f * B.f) g) ((tp B.f * B.f) g)) ≤ fro (B.f g) (B.f g)
  exact Real.sqrt_le_iff.2 ⟨fro_nonneg _, (fro_mul_le (B.f g)ᵀ _).trans_eq (by rw [fro_tp, sq])⟩

theorem norm_ac_le (t0 : 0 ≤ t) (h : ∀ A, ⟪x, lV A x⟫ ≤ √(fro A A) * t ^ 2) : ‖ac B x‖ ≤ √(gain B.f) * t := by
  rw [← Real.sqrt_sq t0, ← Real.sqrt_mul' _ (sq_nonneg t)]
  --> ⊢ ‖(ac B) x‖ ≤ √(gain B.f * t ^ 2)
  refine Real.sqrt_le_sqrt ((sq_ac_le B x ((lV (opGram B.f) x).env.int x.env.bm) fun u => ?_).trans (h (opGram B.f)))
  --> u : ℝ  ⊢ opSq (rm B.f (Pre.f x u)) ≤ fro (Pre.f x u) (Pre.f ((lV (opGram B.f)) x) u)
  show _ ≤ fro _ (opGram B.f * x.f u)
  --> ⊢ opSq (rm B.f (Pre.f x u)) ≤ fro (Pre.f x u) (opGram B.f * Pre.f x u)
  rw [fro_right, fro_opGram]
  --> ⊢ opSq (rm B.f (Pre.f x u)) ≤ ∫ (g : ℝ) in Set.Ioi 0, wg g * fro (Pre.f x u * (Pre.f x u)ᵀ) ((B.f g)ᵀ * B.f g)
  simp only [← fro_right, mul_assoc, fro_left (x.f u), transpose_transpose, opSq, rm, le_refl]

theorem norm_ac' : ‖ac B x‖ ≤ √(gain B.f) * ‖x‖ := norm_ac_le B x (norm_nonneg x) fun A => by
  --> ⊢ ⟪x, (lV A) x⟫ ≤ √(fro A A) * ‖x‖ ^ 2
  rw [← real_inner_self_eq_norm_sq]
  --> ⊢ ⟪x, (lV A) x⟫ ≤ √(fro A A) * ⟪x, x⟫
  exact (integral_mono ((lV A x).env.int x.env.bm) ((x.env.int x.env.bm).const_mul _) fun _ => le_of_abs_le (abs_quad A _ le_rfl)).trans_eq (integral_const_mul ..)

namespace Ctx

variable (c : Ctx s k)
include c

theorem signs : 1 ≤ k.B ∧ 0 ≤ nrm s.ΛD := ⟨c.ok.one.2.2.2.2.2.elim le_trans, Real.sqrt_nonneg _⟩

set_option hygiene false in
macro "get_signs" : tactic => `(tactic| obtain ⟨⟨Ca1, Ce1, C1, P1, C'1, N1, NB⟩, ⟨θ0, θ1, ε0, ε1, t0, t1⟩, ⟨_, _, _, _, _, _, p0, _, _, _⟩, B1, _⟩ :=
  And.intro c.ok.one (And.intro c.ok.range (And.intro c.ok.nonneg c.signs)))

theorem le_Λ (A : Mat χ) : fro A A ≤ fro (s.Λ * A) (s.Λ * A) := (c.he.Λ.2.2 A).1

theorem le_lV : ‖x‖ ≤ ‖lV s.Λ x‖ :=
  Real.sqrt_le_sqrt (integral_mono (x.env.int x.env.bm) ((lV s.Λ x).env.int (lV s.Λ x).env.bm) fun _ => c.le_Λ _)

theorem le_lH : ‖F‖ ≤ ‖lH s.Λ F‖ ∧ ‖lH s.Λ F‖ ≤ 10 * ‖F‖ := by
  have b (F : H χ) := F.env2.fro F.env2
  --> b : ∀ (F : H χ), BM2 fun u g => fro (Pre.f F u g) (Pre.f F u g)
  have m {f g} (hf : BM2 f) (hg : BM2 g) (l) := (hasInt_tot f hf).mono (hasInt_tot g hg) fun _ => hop_mono hf hg l
  --> m : ∀ {f g : ℝ → ℝ → ℝ}, BM2 f → BM2 g → (∀ (v g_1 : ℝ), f v g_1 ≤ g v g_1) → tot f ≤ tot g
  refine ⟨Real.sqrt_le_sqrt (m (b F) (b (lH s.Λ F)) fun _ _ => c.le_Λ _), Real.sqrt_le_iff.2 ⟨by positivity,
    (m (b (lH s.Λ F)) ((BM.const 100).mul (b F)) fun _ _ => (c.he.Λ.2.2 _).2).trans (mul_tot.ge.trans ?_)⟩⟩
  --> ⊢ (100 * tot fun x x_1 => fro (Pre.f F x x_1) (Pre.f F x x_1)) ≤ (10 * ‖F‖) ^ 2
  show 100 * ⟪F, F⟫ ≤ _
  --> ⊢ 100 * ⟪F, F⟫ ≤ (10 * ‖F‖) ^ 2
  linarith only [real_inner_self_eq_norm_sq F]

theorem le_opSq : opSq B.f ≤ opSq (lm s.Λ B.f) := by simpa using! opSq_le (B.lm s.Λ) B 1 0 fun g => by simpa using! c.le_Λ (B.f g)

theorem abs_tw (h : ‖rH s.Λ⁻¹ G‖ ≤ t) : |tw F G| ≤ ‖lH s.Λ F‖ * t := by
  grw [← h, ← abs_tw_le, tw_lH, show rH s.Λ (rH s.Λ⁻¹ G) = G from H.ext fun _ _ => nonsing_inv_mul_cancel_right _ _ (c.he.Λ.1.map detMonoidHom)]

def e : ℝ := ‖lH s.Λ (ac c.M c.D)‖

theorem e_nonneg : 0 ≤ c.e := norm_nonneg _

theorem e_eq : s.wnrm (act s.M s.D) = c.e := congrArg (s.wnrm ∘ act s.M) c.D_eq

theorem abs_Mz : |tw F (ac c.M c.z)| ≤ ‖lH s.Λ F‖ * (k.Ce * c.e) := c.abs_tw _ _ (by rw [rH_ac, ← c.e_eq]; /-> ⊢ ‖(ac c.M) ((rV s.Λ⁻¹) c.z)‖ ≤ k.Ce * s.wnrm (act s.M s.D) -/ exact c.he.Mz)

theorem norm_M : ‖lH s.Λ (ac c.M x)‖ ≤ k.M * ‖x‖ := by get_signs; grw [lH_ac, norm_ac, (c.M.lm s.Λ).size_le c.hb.Λ.1]

theorem norm_J : ‖lH s.Λ (ac c.M (c.up c.Ψ))‖ ≤ k.M * k.p := by get_signs; grw [c.norm_M, norm_le_of_sqn _ (c.J_eq ▸ c.hb.J.1)]

theorem up_z : c.up (ac B.tp c.z) = lV s.S (tV (cl B (ac (c.M.lm s.S) c.z))) := by
  rw [tV_cl, z, map_sub tV, c.hr, c.hρ, up_def, sand_eq, rV_cl,
    show (c.M.lm s.S).tp = c.M.rm s.S from St.ext fun g => (transpose_mul ..).trans (congrArg₂ _ (c.M_symm g) c.hs.S)]

theorem tw_Γ : 2 * pr (c.z' - c.D) c.X + 8 * tw (ac c.N (c.up (ac c.N.tp c.z))) c.Ψ = 2 * tw c.Γ (ac (c.M.lm s.S) c.z) := by
  have e (B : St χ) (y) : pr (c.up (ac B.tp c.z)) y = tw (ac (B.rm s.S) y) (ac (c.M.lm s.S) c.z) := by
    rw [pr_comm, up_z, pr_lV, c.hs.S, ← pr_tV, ← tw_ac, ac_lV]
  rw [show c.z' - c.D = c.up (ac c.M.tp c.z) by rw [hM, z', ← eig, D, z, Mr]; lin_simp; abel, tw_ac, pr_tV, e, e, Γ]
  --> ⊢ 2 * (tw ((ac (St.rm s.S c.M)) c.X)) ((ac (St.lm s.S c.M)) c.z) + 8 * (tw ((ac (St.rm s.S c.N)) (tV ((cl c.N) c.Ψ)))) ((ac (St.lm s.S c.M)) c.z) = 2 * (tw (2 • (ac (St.rm s.S c.N)) (2 • tV ((cl c.N) c.Ψ)) + (ac (St.rm s.S c.M)) c.X)) ((ac (St.lm s.S c.M)) c.z)
  lin_simp; /-> ⊢ … = 2 * ((tw ((ac (St.rm s.S c.N)) (tV ((cl c.N) c.Ψ)))) ((ac (St.lm s.S c.M)) c.z) + (tw ((ac (St.rm s.S c.N)) (tV ((cl c.N) c.Ψ)))) ((ac (St.lm s.S c.M)) c.z) + ((tw ((ac (St.rm s.S c.N)) (tV ((cl c.N) c.Ψ)))) ((ac (St.lm s.S c.M)) c.z) + (tw ((ac (St.rm s.S c.N)) (tV ((cl c.N) c.Ψ)))) ((ac (St.lm s.S c.M)) c.z)) + (tw ((ac (St.rm s.S c.M)) c.X)) ((ac (St.lm s.S c.M)) c.z)) -/ ring

theorem norm_SMz : ‖ac (c.M.lm s.S) c.z‖ ≤ k.Cb * nrm s.ΛD := c.he.Bz.1

theorem hD : tV c.D = c.D := by rw [D, map_sub, up_def, tV_sand _ c.hs.S, tV_cl, c.hM, c.hρ]

theorem norm_z : ‖c.z - c.D‖ ≤ 2 * k.Ct * nrm s.ΛD ∧ ‖c.z' - c.D‖ ≤ k.Ct * nrm s.ΛD := (c.D_eq ▸ c.he.z :)

theorem norm_Rz (z : ‖x - c.D‖ ≤ t) : ‖ac B x‖ ≤ √(gain B.f) * (k.z - k.Ct * nrm s.ΛD + t) := by
  grw [← add_sub_cancel c.D x, map_add, norm_add_le, norm_ac_le _ c.D c.hb.D.gram.1, norm_ac', z, mul_add]
  --> ⊢ ∀ (A : Mat χ), ⟪c.D, (lV A) c.D⟫ ≤ √(fro A A) * (k.z - k.Ct * nrm s.ΛD) ^ 2
  intro A
  --> A : Mat χ
  rw [← inner_tV, show tV (lV A c.D) = rV Aᵀ (tV c.D) from V.ext fun _ => transpose_mul .., c.hD, ← fro_tp]
  --> ⊢ ⟪c.D, (rV Aᵀ) c.D⟫ ≤ √(fro Aᵀ Aᵀ) * (k.z - k.Ct * nrm s.ΛD) ^ 2
  exact (c.D_eq ▸ c.hb.D.gram.2 Aᵀ :)

theorem norm_Ξ : ‖lH s.Λ (c.Ξ x c.z)‖ ≤ ‖ac (c.R.lm s.Λ) x‖ + 2 * ‖ac (c.N.lm s.Λ) (lV s.S (tV (cl c.N (ac (c.M.lm s.S) c.z))))‖ := by
  grw [Ξ, map_add, map_nsmul, norm_add_le, norm_nsmul_le, lH_ac, lH_ac, up_z, Nat.cast_two]

theorem norm_D : ‖c.D‖ ≤ k.d := (c.le_lV _).trans ((c.le_lV _).trans ((congrArg (nrm ∘ lm s.Λ ∘ lm s.Λ) c.D_eq).ge.trans c.hb.D.le))

theorem crude : c.e + 2 * k.Cl * k.M * k.p * nrm s.ΛD + ‖lH s.Λ c.Δ‖ + ‖lH s.Λ (c.Ξ c.z' c.z)‖ ≤ k.δ := by
  get_signs
  --> Ca1 : 0 ≤ k.Ca;  Ce1 : 1 ≤ k.Ce;  C1 : 1 ≤ k.C;  P1 : 1 ≤ k.P;  C'1 : 1 ≤ k.C';  N1 : 1 ≤ k.N
  --> NB : k.N ≤ k.B;  θ0 : 1 / 2 ≤ k.θ;  θ1 : k.θ ≤ 0.99;  ε0 : 0 < k.ε;  ε1 : k.ε ≤ 1e-5;  t0 : 0 ≤ k.t
  --> t1 : k.t ≤ 1 / 3;  left✝⁷ : 0 ≤ k.Cl;  left✝⁶ : 0 ≤ k.Ct;  left✝⁵ : 0 ≤ k.Cb;  left✝⁴ : 0 ≤ k.d
  --> left✝³ : 0 ≤ k.dν;  left✝² : 0 ≤ k.dπ;  p0 : 0 ≤ k.p;  left✝¹ : 0 ≤ k.M;  left✝ : 0 ≤ k.l
  --> right✝¹ : 0 ≤ k.l';  B1 : 1 ≤ k.B;  right✝ : 0 ≤ nrm s.ΛD
  grw [e, c.norm_M, c.norm_Ξ, norm_ac _ c.z', (c.R.lm s.Λ).size_le c.hb.Λ.2.2, norm_le_norm_add_norm_sub' c.z' c.D, c.norm_z.2, c.norm_D,
    ← lH_ac, ac_lV, lH_ac, norm_ac, ((c.N.rm s.S).lm s.Λ).size_le c.hb.S.2.1,
    norm_tV, norm_cl, c.N.size_le ((c.le_opSq _).trans c.hb.Λ.2.1), c.norm_SMz, Δ, map_add, map_nsmul, norm_add_le, norm_nsmul_le, c.norm_M,
    lH_ac, norm_ac, (c.N.lm s.Λ).size_le c.hb.Λ.2.1, norm_le_of_sqn c.Dν c.hb.Dν, norm_le_of_sqn _ (c.Dπ_eq ▸ c.hb.Dπ), Nat.cast_two, c.hb.D.le]
  --> ⊢ k.M * k.d + 2 * k.Cl * k.M * k.p * k.d + (2 * (k.N * k.dν) + k.M * k.dπ) + (k.N * (k.d + k.Ct * k.d) + 2 * (k.N * (k.N * (k.Cb * k.d)))) ≤ k.δ
  linarith only [c.ok.δ]

def j : V χ := lV s.L' (tV (lV s.S (tV (cl c.M c.Ψ))))

theorem j_eq : lm s.L' (tp (lm s.S (s.K s.M))) = c.j.f := by rw [c.K_eq c.M (X := s.M)]; /-> ⊢ lm s.L' (tp (lm s.S (Pre.f (tV ((cl c.M) c.Ψ))))) = Pre.f c.j -/ rfl

def σ : ℝ := k.l * ‖c.j‖

theorem abs_J {x} (e : x = (tV (cl c.M F)).f) (h : sqn (lm s.L (lm s.S x)) ≤ k.l ^ 2) : |tw (ac c.M (c.up c.Ψ)) F| ≤ c.σ := by
  get_signs
  --> Ca1 : 0 ≤ k.Ca;  Ce1 : 1 ≤ k.Ce;  C1 : 1 ≤ k.C;  P1 : 1 ≤ k.P;  C'1 : 1 ≤ k.C';  N1 : 1 ≤ k.N
  --> NB : k.N ≤ k.B;  θ0 : 1 / 2 ≤ k.θ;  θ1 : k.θ ≤ 0.99;  ε0 : 0 < k.ε;  ε1 : k.ε ≤ 1e-5;  t0 : 0 ≤ k.t
  --> t1 : k.t ≤ 1 / 3;  left✝⁷ : 0 ≤ k.Cl;  left✝⁶ : 0 ≤ k.Ct;  left✝⁵ : 0 ≤ k.Cb;  left✝⁴ : 0 ≤ k.d
  --> left✝³ : 0 ≤ k.dν;  left✝² : 0 ≤ k.dπ;  p0 : 0 ≤ k.p;  left✝¹ : 0 ≤ k.M;  left✝ : 0 ≤ k.l
  --> right✝¹ : 0 ≤ k.l';  B1 : 1 ≤ k.B;  right✝ : 0 ≤ nrm s.ΛD
  subst e
  --> h : sqn (lm s.L (lm s.S (Pre.f (tV ((cl c.M) F))))) ≤ k.l ^ 2
  have e (y) : y = lV s.Lᵀ (lV s.L' y) := V.ext fun u => (one_mul _).symm.trans (c.hb.L.1 ▸ mul_assoc _ _ _)
  have t (y) : rV s.S y = tV (lV s.S (tV y)) := V.ext fun u => ((transpose_mul _ _).trans (congrArg (y.f u * ·) c.hs.S)).symm
  grw [tw_ac, pr_tV, pr_comm, up_def, sand_eq, pr_lV, c.hs.S, e (rV _ _), pr_lV, transpose_transpose, t, abs_pr_le,
    norm_le_of_sqn (lV s.L (lV s.S (tV (cl c.M F)))) h, σ, j]

theorem abs_Jρ : |tw (ac c.M (c.up c.Ψ)) (ac c.M c.ρ)| ≤ c.σ := c.abs_J _ c.o_eq c.hb.L.2.1

theorem σ_nonneg : 0 ≤ c.σ := (abs_nonneg _).trans c.abs_Jρ

theorem small : 200 * k.Ca * (k.C * k.δ + 5 * (k.Ca * c.σ + (1 + k.Ca * k.M * k.p) * (k.Ce * c.e))) ≤ k.ε := by
  get_signs
  --> Ca1 : 0 ≤ k.Ca;  Ce1 : 1 ≤ k.Ce;  C1 : 1 ≤ k.C;  P1 : 1 ≤ k.P;  C'1 : 1 ≤ k.C';  N1 : 1 ≤ k.N
  --> NB : k.N ≤ k.B;  θ0 : 1 / 2 ≤ k.θ;  θ1 : k.θ ≤ 0.99;  ε0 : 0 < k.ε;  ε1 : k.ε ≤ 1e-5;  t0 : 0 ≤ k.t
  --> t1 : k.t ≤ 1 / 3;  left✝⁷ : 0 ≤ k.Cl;  left✝⁶ : 0 ≤ k.Ct;  left✝⁵ : 0 ≤ k.Cb;  left✝⁴ : 0 ≤ k.d
  --> left✝³ : 0 ≤ k.dν;  left✝² : 0 ≤ k.dπ;  p0 : 0 ≤ k.p;  left✝¹ : 0 ≤ k.M;  left✝ : 0 ≤ k.l
  --> right✝¹ : 0 ≤ k.l';  B1 : 1 ≤ k.B;  right✝ : 0 ≤ nrm s.ΛD
  grw [← c.ok.small, σ, norm_le_of_sqn _ (c.j_eq ▸ c.hb.J.2), e, c.norm_M, c.norm_D, mul_assoc k.Ca k.l]

theorem tiny : k.Ca * k.δ ≤ k.ε / 200 ∧ k.Ca * (k.Ce * c.e) ≤ k.ε / 1000 ∧ k.ε ^ 2 ≤ k.ε * 0.001 := by
  get_signs
  --> Ca1 : 0 ≤ k.Ca;  Ce1 : 1 ≤ k.Ce;  C1 : 1 ≤ k.C;  P1 : 1 ≤ k.P;  C'1 : 1 ≤ k.C';  N1 : 1 ≤ k.N
  --> NB : k.N ≤ k.B;  θ0 : 1 / 2 ≤ k.θ;  θ1 : k.θ ≤ 0.99;  ε0 : 0 < k.ε;  ε1 : k.ε ≤ 1e-5;  t0 : 0 ≤ k.t
  --> t1 : k.t ≤ 1 / 3;  left✝⁷ : 0 ≤ k.Cl;  left✝⁶ : 0 ≤ k.Ct;  left✝⁵ : 0 ≤ k.Cb;  left✝⁴ : 0 ≤ k.d
  --> left✝³ : 0 ≤ k.dν;  left✝² : 0 ≤ k.dπ;  p0 : 0 ≤ k.p;  left✝¹ : 0 ≤ k.M;  left✝ : 0 ≤ k.l
  --> right✝¹ : 0 ≤ k.l';  B1 : 1 ≤ k.B;  right✝ : 0 ≤ nrm s.ΛD
  have := c.e_nonneg
  --> this : 0 ≤ c.e
  have : 0 ≤ k.δ := by grw [← c.crude, ← norm_nonneg, ← norm_nonneg]; /-> ⊢ 0 ≤ c.e + 2 * k.Cl * k.M * k.p * nrm s.ΛD + 0 + 0 -/ positivity
  have h := c.small
  --> h : 200 * k.Ca * (k.C * k.δ + 5 * (k.Ca * c.σ + (1 + k.Ca * k.M * k.p) * (k.Ce * c.e))) ≤ k.ε
  grw [← c.σ_nonneg, ← C1, ← p0] at h
  --> h : 200 * k.Ca * (1 * k.δ + 5 * (k.Ca * 0 + (1 + k.Ca * k.M * 0) * (k.Ce * c.e))) ≤ k.ε
  exact ⟨by grw [← c.e_nonneg] at h; linarith only [h], by grw [← this] at h; linarith only [h], by linear_combination k.ε * ε1 + 0.00099 * ε0⟩

theorem a_range : 0 < c.a ∧ c.a ≤ 1.001 ∧ c.a⁻¹ ≤ 1.001 ∧ |c.a - 1| ≤ k.ε / 1000 := by
  get_signs
  --> Ca1 : 0 ≤ k.Ca;  Ce1 : 1 ≤ k.Ce;  C1 : 1 ≤ k.C;  P1 : 1 ≤ k.P;  C'1 : 1 ≤ k.C';  N1 : 1 ≤ k.N
  --> NB : k.N ≤ k.B;  θ0 : 1 / 2 ≤ k.θ;  θ1 : k.θ ≤ 0.99;  ε0 : 0 < k.ε;  ε1 : k.ε ≤ 1e-5;  t0 : 0 ≤ k.t
  --> t1 : k.t ≤ 1 / 3;  left✝⁷ : 0 ≤ k.Cl;  left✝⁶ : 0 ≤ k.Ct;  left✝⁵ : 0 ≤ k.Cb;  left✝⁴ : 0 ≤ k.d
  --> left✝³ : 0 ≤ k.dν;  left✝² : 0 ≤ k.dπ;  p0 : 0 ≤ k.p;  left✝¹ : 0 ≤ k.M;  left✝ : 0 ≤ k.l
  --> right✝¹ : 0 ≤ k.l';  B1 : 1 ≤ k.B;  right✝ : 0 ≤ nrm s.ΛD
  have h : |c.a - 1| ≤ k.ε / 1000 := by grw [c.he.near, c.hb.D.le]; /-> ⊢ k.Cl * k.d ≤ k.ε / 1000 -/ linarith only [c.ok.near]
  have := abs_le.1 h
  --> this : -(k.ε / 1000) ≤ c.a - 1 ∧ c.a - 1 ≤ k.ε / 1000
  refine ⟨?_, ?_, inv_le_of_inv_le₀ (by norm_num) (by norm_num; linarith only [this.1, ε1]), h⟩ <;> linarith only [this.1, this.2, ε1]

theorem a_pos : 0 < c.a := c.a_range.1

theorem abs_inv : |1 - c.a⁻¹| ≤ 1.001 * (k.Cl * nrm s.ΛD) := by
  grw [← inv_mul_cancel₀ c.a_pos.ne', ← mul_sub_one, abs_mul, abs_of_pos (inv_pos.2 c.a_pos), c.a_range.2.2.1, c.he.near]

theorem norm_Δ' : ‖lH s.Λ c.Δ'‖ ≤ ‖lH s.Λ c.Δ‖ + 2 * k.Cl * k.M * k.p * nrm s.ΛD := by
  get_signs
  --> Ca1 : 0 ≤ k.Ca;  Ce1 : 1 ≤ k.Ce;  C1 : 1 ≤ k.C;  P1 : 1 ≤ k.P;  C'1 : 1 ≤ k.C';  N1 : 1 ≤ k.N
  --> NB : k.N ≤ k.B;  θ0 : 1 / 2 ≤ k.θ;  θ1 : k.θ ≤ 0.99;  ε0 : 0 < k.ε;  ε1 : k.ε ≤ 1e-5;  t0 : 0 ≤ k.t
  --> t1 : k.t ≤ 1 / 3;  left✝⁷ : 0 ≤ k.Cl;  left✝⁶ : 0 ≤ k.Ct;  left✝⁵ : 0 ≤ k.Cb;  left✝⁴ : 0 ≤ k.d
  --> left✝³ : 0 ≤ k.dν;  left✝² : 0 ≤ k.dπ;  p0 : 0 ≤ k.p;  left✝¹ : 0 ≤ k.M;  left✝ : 0 ≤ k.l
  --> right✝¹ : 0 ≤ k.l';  B1 : 1 ≤ k.B;  right✝ : 0 ≤ nrm s.ΛD
  grw [Δ', map_sub, map_smul, norm_sub_le, norm_smul, c.norm_J, Real.norm_eq_abs, c.abs_inv, show (1.001 : ℝ) ≤ 2 by norm_num]
  --> ⊢ ‖(lH s.Λ) c.Δ‖ + 2 * (k.Cl * nrm s.ΛD) * (k.M * k.p) ≤ ‖(lH s.Λ) c.Δ‖ + 2 * k.Cl * k.M * k.p * nrm s.ΛD
  exact le_of_eq (by ring)

theorem norm_err : ‖lH s.Λ c.err‖ ≤ k.δ := by
  grw [err, map_add, norm_add_le, c.norm_Δ']
  --> ⊢ ‖(lH s.Λ) c.Δ‖ + 2 * k.Cl * k.M * k.p * nrm s.ΛD + ‖(lH s.Λ) (Ξ c.z' c.z c)‖ ≤ k.δ
  linarith only [c.crude, c.e_nonneg]

def gram : ℝ := pr (c.N.lm s.Λ).gram (sand s.S c.N.gram)

/-- The sharp bound on `err`. -/
def f : ℝ := 1 * ‖lH s.Λ c.Δ‖ + k.z * √(gain (c.R.lm s.Λ).f) + 2 * (k.Cb * k.d) * √c.gram + 2 * k.Cl * k.M * k.p * nrm s.ΛD

theorem le_f : ‖lH s.Λ c.err‖ ≤ c.f ∧ 2 * ‖lH s.Λ c.Δ'‖ + ‖lH s.Λ (c.Ξ c.z c.z)‖ ≤ 2 * c.f := by
  have two : _ ≤ _ * √c.gram := norm_two c.N c.hs.S (c.N.lm s.Λ) (ac (c.M.lm s.S) c.z) c.he.Bz.2
  --> two : ‖(ac (St.lm s.Λ c.N)) ((lV s.S) (tV ((cl c.N) ((ac (St.lm s.S c.M)) c.z))))‖ ≤ k.Cb * k.d * √c.gram
  have z := mul_nonneg (gain (c.R.lm s.Λ).f).sqrt_nonneg c.hb.D.gram.1
  --> z : 0 ≤ √(gain (St.lm s.Λ c.R).f) * (k.z - k.Ct * nrm s.ΛD)
  grw [err, map_add, norm_add_le, f]
  --> ⊢ ‖(lH s.Λ) c.Δ'‖ + ‖(lH s.Λ) (Ξ c.z' c.z c)‖ ≤ 1 * ‖(lH s.Λ) c.Δ‖ + k.z * √(gain (St.lm s.Λ c.R).f) + 2 * (k.Cb * k.d) * √c.gram + 2 * k.Cl * k.M * k.p * nrm s.ΛD ∧ … ≤ 2 * (1 * ‖(lH s.Λ) c.Δ‖ + k.z * √(gain (St.lm s.Λ c.R).f) + 2 * (k.Cb * k.d) * √c.gram + 2 * k.Cl * k.M * k.p * nrm s.ΛD)
  constructor <;> linarith only [c.norm_Δ', c.norm_Ξ c.z', c.norm_Ξ c.z, c.norm_Rz (c.R.lm s.Λ) _ c.norm_z.1, c.norm_Rz (c.R.lm s.Λ) _ c.norm_z.2,
    z, two, (norm_nonneg _).trans two]

theorem tw_ker : tw (c.L F) c.Mr = 0 := by rw [L_def]; lin_simp; /-> ⊢ (tw F) c.Mr - c.a⁻¹ * (tw ((ac c.M) (c.up F))) c.Mr = 0 -/ rw [tw_eig, inv_mul_cancel_left₀ c.a_pos.ne', sub_self]

theorem solve : ∃ m G, c.L G = F - (c.a * m) • c.Mr ∧ tw F c.Mr = c.a * (m * c.n) ∧ |m| ≤ 2 * (k.Ca * ‖lH s.Λ F‖) ∧
    ‖rH s.Λ⁻¹ G‖ ≤ k.C * ‖lH s.Λ F‖ := by
  obtain ⟨t, x, hx, e, l, l'⟩ := c.he.solve F.f F.2
  --> t : ℝ;  x : Fn χ;  hx : Env x;  e : c.a • x + t • c.r₀ = s.inp (close (Pre.f F + act s.M x) s.M)
  --> l : |t| ≤ k.Ca * s.wnrm (Pre.f F)
  --> l' : (nrm2 fun u g => (Pre.f F + act s.M x) u g * s.Λ⁻¹) ≤ k.C * s.wnrm (Pre.f F)
  replace e : c.a • hx.v + t • c.r = c.up (F + ac c.M hx.v) := Pre.ext e
  have a0 := c.a_pos
  --> a0 : 0 < c.a
  have e' : c.L (F + ac c.M hx.v) = F - (c.a * (c.a⁻¹ ^ 2 * t)) • c.Mr := by rw [L_def, ← e, Mr]; lin_simp; /-> ⊢ F + (ac c.M) hx.v - c.a⁻¹ • (c.a • (ac c.M) hx.v + t • (ac c.M) c.r) = F - (c.a * (c.a⁻¹ ^ 2 * t)) • (ac c.M) c.r -/ match_scalars <;> field
  refine ⟨_, _, e', ?_, ?_, l'⟩
  --> ⊢ (tw F) c.Mr = c.a * (c.a⁻¹ ^ 2 * t * c.n)
  · linear_combination (norm := (lin_simp; rw [n]; ring)) (congrArg (tw · c.Mr) e').symm.trans (c.tw_ker _)
  --> ⊢ |c.a⁻¹ ^ 2 * t| ≤ 2 * (k.Ca * ‖(lH s.Λ) F‖)
  exact norm_mul_le_of_le (α := ℝ) (by grw [Real.norm_of_nonneg (sq_nonneg _), c.a_range.2.2.1]; norm_num) l

theorem n_ne : c.n ≠ 0 := fun h => by
  --> ⊢ False
  obtain ⟨m, -, -, e, -⟩ := c.solve (ac c.M (tV (sand s.S (rev c.r))))
  --> m : ℝ;  e : (tw ((ac c.M) (tV ((sand s.S) (rev c.r))))) c.Mr = c.a * (m * c.n)
  rw [← pr_cl, ← pr_sand _ _ c.hs.S, ← up_def, eig, map_smul, pr_def, inner_rev, h, mul_zero] at e
  --> e : c.a • ⟪c.r, c.r⟫ = c.a * 0
  obtain ⟨u, i, p⟩ := c.he.pos
  --> u : ℝ;  i : Fin χ;  p : 0 < c.r₀ u i i
  have r := c.he.env
  --> r : Env c.r₀
  exact (integral_pos_of_integrable_nonneg_nonzero (r.tp.1.mul r.1).matrix_trace (r.int r.bm) (fun _ => fro_nonneg _)
    (Real.sqrt_pos.1 (p.trans_le (le_of_abs_le (abs_le_fro ..)))).ne').ne' (mul_left_cancel₀ c.a_pos.ne' e)

end Ctx

end

end W.Spec
end

section -- W.Ring.Defs
/-! The ring of `n` particles. The results are in `W.Ring.Main`. -/

namespace W.Ring
open MeasureTheory Crit

noncomputable section

variable {n : ℕ} [NeZero n]

/-- The gaps, in terms of the displacements. Indices are modulo `n`. -/
def gap (u : Fin n → ℝ) (j : Fin n) : ℝ := u (j + 1) + 9 / 5 - u j

/-- The Gaussian integral of a function of the gaps, over the region where they are all positive. -/
def ringInt (F : (Fin n → ℝ) → ℝ) : ℝ :=
  ∫ u in {u : Fin n → ℝ | ∀ j, 0 < gap u j}, (∏ j, gauss (u j)) * F (gap u)

/-- The operator `L`, in terms of the gaps. -/
def ringL (f : (Fin n → ℝ) → ℝ) (g : Fin n → ℝ) : ℝ :=
  ∑ j, (2 * (g j - 9 / 5) * pd j f g - 2 * pd j (pd j f) g + 2 * pd j (pd (j + 1) f) g)

/-- A trial function of the gaps. They sum to `9 n / 5`, so no growth condition is needed. -/
structure RingTrial (f : (Fin n → ℝ) → ℝ) : Prop where
  smooth : ContDiff ℝ 2 f
  zero : ∀ g j, g j = 0 → f g = 0
  cyclic : ∀ g : Fin n → ℝ, f (fun j => g (j + 1)) = f g

def Z0 (f : (Fin n → ℝ) → ℝ) : ℝ := ringInt fun g => f g ^ 2

def Z1 (E : ℝ) (f : (Fin n → ℝ) → ℝ) : ℝ := ringInt fun g => f g * (ringL f g - n * E * f g)

def Z2 (E : ℝ) (f : (Fin n → ℝ) → ℝ) : ℝ := ringInt fun g => (ringL f g - n * E * f g) ^ 2

end

end W.Ring
end

section -- W.Ring.Calc
/-! Gradients, and automation for tame functions. -/

namespace W.Ring
open Real Crit Set

variable {n m : ℕ} {f g : (Fin n → ℝ) → ℝ} {x d e : Fin n → ℝ}

structure HasGrad (f : (Fin n → ℝ) → ℝ) (d x : Fin n → ℝ) : Prop where
  diff : DifferentiableAt ℝ f x
  eq : ∀ j, pd j f x = d j

theorem grad (h : ContDiff ℝ 1 f) (x : Fin n → ℝ) : HasGrad f (pd · f x) x :=
  ⟨h.differentiable one_ne_zero x, fun _ => rfl⟩

theorem fderiv_eq_sum (f : (Fin n → ℝ) → ℝ) (x v : Fin n → ℝ) :
    fderiv ℝ f x v = ∑ j, pd j f x * v j := by
  conv_lhs => rw [pi_eq_sum_univ' v]
  --> ⊢ (fderiv ℝ f x) (∑ i, v i • Pi.single i 1) = ∑ j, pd j f x * v j
  simp only [map_sum, map_smul, smul_eq_mul, mul_comm, pd]

namespace HasGrad

theorem of {L : (Fin n → ℝ) →L[ℝ] ℝ} (h : HasFDerivAt f L x) (e : ∀ j, L (Pi.single j 1) = d j) :
    HasGrad f d x := ⟨h.differentiableAt, fun j => by rw [pd, h.fderiv, e]⟩

theorem const (c : ℝ) (x : Fin n → ℝ) : HasGrad (fun _ => c) (fun _ => 0) x :=
  of (hasFDerivAt_const _ _) fun _ => rfl

theorem coord (i : Fin n) (x : Fin n → ℝ) : HasGrad (fun x => x i) (fun j => if i = j then 1 else 0) x :=
  of (hasFDerivAt_apply i x) fun _ => Pi.single_apply _ _ _

theorem add (hf : HasGrad f d x) (hg : HasGrad g e x) :
    HasGrad (fun x => f x + g x) (fun j => d j + e j) x :=
  of (hf.1.hasFDerivAt.add hg.1.hasFDerivAt) fun j => hf.2 j ▸ hg.2 j ▸ rfl

theorem sub (hf : HasGrad f d x) (hg : HasGrad g e x) :
    HasGrad (fun x => f x - g x) (fun j => d j - e j) x :=
  of (hf.1.hasFDerivAt.sub hg.1.hasFDerivAt) fun j => hf.2 j ▸ hg.2 j ▸ rfl

theorem mul (hf : HasGrad f d x) (hg : HasGrad g e x) :
    HasGrad (fun x => f x * g x) (fun j => f x * e j + g x * d j) x :=
  of (hf.1.hasFDerivAt.mul hg.1.hasFDerivAt) fun j => hf.2 j ▸ hg.2 j ▸ rfl

theorem sum {f : Fin m → (Fin n → ℝ) → ℝ} {d : Fin m → Fin n → ℝ} (h : ∀ i, HasGrad (f i) (d i) x) :
    HasGrad (fun x => ∑ i, f i x) (fun j => ∑ i, d i j) x :=
  of (.fun_sum fun i _ => (h i).1.hasFDerivAt) fun j => by simp [← (h _).2, pd]

theorem map (hf : HasGrad f d x) {φ : ℝ → ℝ} {c : ℝ} (h : HasDerivAt φ c (f x)) :
    HasGrad (fun x => φ (f x)) (fun j => c * d j) x :=
  of (h.comp_hasFDerivAt x hf.1.hasFDerivAt) fun j => hf.2 j ▸ rfl

theorem const_mul (hf : HasGrad f d x) (c : ℝ) : HasGrad (fun x => c * f x) (fun j => c * d j) x :=
  hf.map (hasDerivAt_const_mul c)

theorem comp {P : (Fin m → ℝ) → Fin n → ℝ} {y : Fin m → ℝ} {e : Fin n → Fin m → ℝ}
    (hf : HasGrad f d (P y)) (h : ∀ i, HasGrad (P · i) (e i) y) :
    HasGrad (fun y => f (P y)) (fun j => ∑ i, d i * e i j) y :=
  of (hf.1.hasFDerivAt.comp y (hasFDerivAt_pi.2 fun i => (h i).1.hasFDerivAt)) fun j =>
    (fderiv_eq_sum _ _ _).trans (Finset.sum_congr rfl fun i _ => hf.2 i ▸ (h i).2 j ▸ rfl)

theorem curve {P : ℝ → Fin n → ℝ} {t : ℝ} (hf : HasGrad f d (P t)) (h : HasDerivAt P e t) :
    HasDerivAt (fun t => f (P t)) (∑ i, d i * e i) t :=
  (hf.1.hasFDerivAt.comp_hasDerivAt t h).congr_deriv (by simp only [fderiv_eq_sum, hf.2])

end HasGrad

/-- A class of differentiable functions that is closed under partial derivatives is smooth. -/
theorem contDiff_of_closed {A : ((Fin n → ℝ) → ℝ) → Prop}
    (h : ∀ f, A f → Differentiable ℝ f ∧ ∀ j, A (pd j f)) (k : ℕ) (hf : A f) : ContDiff ℝ k f := by
  induction k generalizing f with
  --> ⊢ ContDiff ℝ (↑0) f
  | zero => exact contDiff_zero.2 (h f hf).1.continuous
  | succ k ih =>
    --> ih : ∀ {f : (Fin n → ℝ) → ℝ}, A f → ContDiff ℝ (↑k) f  ⊢ ContDiff ℝ (↑(k + 1)) f
    refine (contDiff_succ_iff_fderiv_apply (n := k)).2 ⟨(h f hf).1, by simp, fun v => ?_⟩
    --> v : Fin n → ℝ  ⊢ ContDiff ℝ ↑k fun x => (fderiv ℝ f x) v
    simp only [fderiv_eq_sum]
    --> ⊢ ContDiff ℝ ↑k fun x => ∑ j, pd j f x * v j
    exact .sum fun j _ => (ih ((h f hf).2 j)).mul contDiff_const

theorem pd_slope (h : ContDiff ℝ 1 f) (j : Fin n) (x : Fin n → ℝ) {t : ℝ} (p : 0 < t) :
    ∃ y, ‖y‖ ≤ t ∧ pd j f (x + y) = (f (x + t • Pi.single j 1) - f x) / t := by
  have d (s : ℝ) := (grad h _).1.hasFDerivAt.comp_hasDerivAt s (((hasDerivAt_id' s).smul_const (Pi.single j 1)).const_add x)
  --> d : ∀ (s : ℝ), HasDerivAt (f ∘ fun x_1 => x + x_1 • Pi.single j 1) ((fderiv ℝ f (x + s • Pi.single j 1)) (1 • Pi.single j 1)) s
  obtain ⟨s, l, e⟩ := exists_hasDerivAt_eq_slope _ _ p (fun s _ => (d s).continuousAt.continuousWithinAt) fun s _ => d s
  --> s : ℝ;  l : s ∈ Ioo 0 t
  --> e : (fderiv ℝ f (x + s • Pi.single j 1)) (1 • Pi.single j 1) = ((f ∘ fun x_1 => x + x_1 • Pi.single j 1) t - (f ∘ fun x_1 => x + x_1 • Pi.single j 1) 0) / (t - 0)
  exact ⟨s • Pi.single j 1, by simp [norm_smul, Pi.norm_single, abs_of_pos l.1, l.2.le], by simpa [pd] using e⟩

theorem pd_comm (h : ContDiff ℝ 2 f) (i j : Fin n) (x : Fin n → ℝ) :
    pd i (pd j f) x = pd j (pd i f) x := by
  have c : ContDiff ℝ 1 f := h.of_le one_le_two
  have k i j : Filter.Tendsto (fun t : ℝ => (f (x + t • Pi.single j 1 + t • Pi.single i 1) - f (x + t • Pi.single j 1) -
      (f (x + t • Pi.single i 1) - f x)) / t / t) (nhdsWithin 0 (.Ioi 0)) (nhds (pd i (pd j f) x)) := by
    have c' : ContDiff ℝ 1 (pd j f) := (h.fderiv_right (m := 1) le_rfl).clm_apply contDiff_const
    refine Metric.tendsto_nhdsWithin_nhds.2 fun ε p => (Metric.continuous_iff.1 (continuous_pd c' i) x ε p).elim fun δ q =>
      ⟨δ / 2, half_pos q.1, fun t p l => ?_⟩
    --> ε : ℝ;  p✝ : ε > 0;  δ : ℝ
    --> q : δ > 0 ∧ ∀ (a : Fin n → ℝ), dist a x < δ → dist (pd i (pd j f) a) (pd i (pd j f) x) < ε;  t : ℝ
    --> p : t ∈ Ioi 0;  l : dist t 0 < δ / 2  ⊢ dist (… / t) (pd i (pd j f) x) < ε
    obtain ⟨y, hy, e⟩ := pd_slope (f := fun y => f (y + t • Pi.single i 1) - f y) (.sub (c.comp (contDiff_id.add contDiff_const)) c) j x p
    --> y : Fin n → ℝ;  hy : ‖y‖ ≤ t
    --> e : pd j (fun y => f (y + t • Pi.single i 1) - f y) (x + y) = (f (x + t • Pi.single j 1 + t • Pi.single i 1) - f (x + t • Pi.single j 1) - (f (x + t • Pi.single i 1) - f x)) / t
    obtain ⟨z, hz, e'⟩ := pd_slope c' i (x + y) p
    --> z : Fin n → ℝ;  hz : ‖z‖ ≤ t
    --> e' : pd i (pd j f) (x + y + z) = (pd j f (x + y + t • Pi.single i 1) - pd j f (x + y)) / t
    have d v : HasGrad (fun y => f (y + v)) (pd · f (x + y + v)) (x + y) := .of ((hasFDerivAt_comp_add_right v).2 (grad c _).1.hasFDerivAt) fun _ => rfl
    rw [← e, ((d _).sub (grad c _)).2, ← e']
    --> ⊢ dist (pd i (pd j f) (x + y + z)) (pd i (pd j f) x) < ε
    rw [dist_zero_right] at l
    --> l : ‖t‖ < δ / 2
    exact q.2 _ (by rw [add_assoc, dist_self_add_left]; /-> ⊢ ‖y + z‖ < δ -/ linarith only [norm_add_le_of_le hy hz, l, le_norm_self t])
  exact tendsto_nhds_unique (k i j) ((k j i).congr fun t => by rw [sub_sub_sub_comm, add_right_comm])

/-- `Tame`, in the form that `fun_prop` recognises. -/
scoped notation "Tm" => TameOn Set.univ

section
variable {E E' : Type*} [NormedAddCommGroup E] [MeasurableSpace E] [NormedAddCommGroup E']
  [MeasurableSpace E'] [OpensMeasurableSpace E'] {F : E → ℝ}

theorem tame_bdd (hm : Measurable F) {C : ℝ} (h : ∀ x, |F x| ≤ C) : Tm F :=
  (TameOn.const C).of_le hm fun x _ => h x

theorem tame_dom (hF : Tm F) (C : ℝ) :
    ∃ b : E' → ℝ, Tm b ∧ ∀ x y, ‖y‖ ≤ C + C * ‖x‖ → |F y| ≤ b x := by
  obtain ⟨D, k, hD, hk, h⟩ := hF.2
  --> D k : ℝ;  hD : 0 ≤ D;  hk : 0 ≤ k;  h : ∀ x ∈ univ, |F x| ≤ D * rexp (k * ‖x‖)
  refine ⟨_, ((TameOn.exp_norm (mul_nonneg hk (abs_nonneg C))).const_mul (exp (k * C))).const_mul D,
    fun x y hy => ?_⟩
  --> x : E';  y : E;  hy : ‖y‖ ≤ C + C * ‖x‖  ⊢ |F y| ≤ D * (rexp (k * C) * rexp (k * |C| * ‖x‖))
  grw [h y trivial, hy, ← le_abs_self, ← exp_add, mul_assoc, mul_add]

theorem tame_comp (hF : Tm F) {P : E' → E} (hm : Measurable P) (a b : ℝ)
    (h : ∀ x, ‖P x‖ ≤ a + b * ‖x‖) : Tm fun x => F (P x) := by
  obtain ⟨G, hG, H⟩ := tame_dom (E' := E') hF (max a b)
  --> G : E' → ℝ;  hG : TameOn univ G;  H : ∀ (x : E') (y : E), ‖y‖ ≤ max a b + max a b * ‖x‖ → |F y| ≤ G x
  exact hG.of_le (hF.1.comp hm) fun x _ => H _ _ ((h x).trans
    (add_le_add (le_max_left _ _) (mul_le_mul_of_nonneg_right (le_max_right _ _) (norm_nonneg _))))

theorem tame_max {G : E → ℝ} (hF : Tm F) (hG : Tm G) :
    Tm fun x => max (F x) (G x) :=
  (hF.abs.add hG.abs).of_le (hF.1.max hG.1) fun _ _ =>
    abs_max_le_max_abs_abs.trans (max_le_add_of_nonneg (abs_nonneg _) (abs_nonneg _))

/-- At most linear growth. -/
def Slow (F : E → ℝ) : Prop := ∀ c, Tm fun x => exp (c * F x)

theorem Slow.measurable (h : Slow F) : Measurable F := by simpa using (h 1).1.log

theorem Slow.exp (h : Slow F) : Tm fun x => exp (F x) := by
  simpa only [one_mul] using h 1

theorem Slow.const (a : ℝ) : Slow fun _ : E => a := fun _ => .const _

theorem Slow.add {G : E → ℝ} (h : Slow F) (h' : Slow G) : Slow fun x => F x + G x :=
  fun c => ((h c).mul (h' c)).congr fun _ => by rw [mul_add, exp_add]

theorem Slow.const_mul (h : Slow F) (a : ℝ) : Slow fun x => a * F x :=
  fun c => (h (c * a)).congr fun _ => by rw [mul_assoc]

theorem Slow.mul_const (h : Slow F) (a : ℝ) : Slow fun x => F x * a := by
  simpa only [mul_comm] using h.const_mul a

theorem Slow.sub {G : E → ℝ} (h : Slow F) (h' : Slow G) : Slow fun x => F x - G x := by
  simpa only [neg_one_mul, sub_eq_add_neg] using h.add (h'.const_mul (-1))

theorem Slow.sum {ι : Type*} (t : Finset ι) {F : ι → E → ℝ} (h : ∀ i, Slow (F i)) :
    Slow fun x => ∑ i ∈ t, F i x :=
  Finset.sum_fn t F ▸ t.sum_induction F Slow (fun _ _ => add) (const 0) fun i _ => h i

theorem Slow.abs (h : Slow F) : Slow fun x => |F x| := fun c =>
  ((h c).add (h (-c))).of_le (h.measurable.abs.const_mul c).exp fun x _ => by
    --> ⊢ |rexp (c * (fun x => |F x|) x)| ≤ rexp (c * F x) + rexp (-c * F x)
    rcases abs_choice (F x) with e | e <;> simp [e, exp_nonneg]

theorem Slow.tame (h : Slow F) : Tm F :=
  h.abs.exp.of_le h.measurable fun _ _ => (lt_add_one _).le.trans (add_one_le_exp _)

theorem Slow.of_le {F : E' → ℝ} (hm : Measurable F) (a b : ℝ) (h : ∀ x, |F x| ≤ a + b * ‖x‖) :
    Slow F := fun c =>
  ((TameOn.exp_norm (abs_nonneg (c * b))).const_mul (Real.exp (|c| * a))).of_le (hm.const_mul c).exp
    fun x _ => by
      --> ⊢ |rexp (c * F x)| ≤ rexp (|c| * a) * rexp (|c * b| * ‖x‖)
      grw [abs_exp, abs_mul, ← le_abs_self b, ← exp_add, mul_assoc, ← mul_add, ← h, ← abs_mul,
        ← le_abs_self]

end

theorem slow_apply (i : Fin n) : Slow fun x : Fin n → ℝ => x i :=
  .of_le (measurable_pi_apply i) 0 1 fun x => by simpa using norm_le_pi_norm x i

theorem tame_apply (i : Fin n) : Tm fun x : Fin n → ℝ => x i := (slow_apply i).tame

theorem tame_affine (hf : Tm f) (y : Fin n → ℝ) (s : ℝ) : Tm fun z => f (y + s • z) :=
  tame_comp hf (by fun_prop) ‖y‖ ‖s‖ fun _ => norm_add_le_of_le le_rfl (norm_smul_le _ _)

theorem tame_smul (hf : Tm f) (s : ℝ) : Tm fun z => f (s • z) := by
  simpa only [zero_add] using tame_affine hf 0 s

theorem norm_comb (a b : ℝ) (p : (Fin n → ℝ) × (Fin n → ℝ)) :
    ‖a • p.1 + b • p.2‖ ≤ (|a| + |b|) * ‖p‖ := by
  grw [norm_add_le, norm_smul, norm_smul, norm_fst_le, norm_snd_le, add_mul]; /-> ⊢ ‖a‖ * ‖p‖ + ‖b‖ * ‖p‖ ≤ |a| * ‖p‖ + |b| * ‖p‖ -/ rfl

theorem tame_comb (hf : Tm f) (a b : ℝ) :
    Tm fun p : (Fin n → ℝ) × (Fin n → ℝ) => f (a • p.1 + b • p.2) :=
  tame_comp hf (by fun_prop) 0 _ fun p => (norm_comb a b p).trans_eq (zero_add _).symm

theorem tame_fst (hf : Tm f) : Tm fun p : (Fin n → ℝ) × (Fin n → ℝ) => f p.1 := by
  simpa using tame_comb hf 1 0

theorem tame_snd (hf : Tm f) : Tm fun p : (Fin n → ℝ) × (Fin n → ℝ) => f p.2 := by
  simpa using tame_comb hf 0 1

/-- `C¹`, and tame together with its gradient. -/
structure Reg (f : (Fin n → ℝ) → ℝ) : Prop where
  smooth : ContDiff ℝ 1 f
  tame : Tm f
  tame' : ∀ j, Tm (pd j f)

syntax "tame_step" : tactic
macro_rules | `(tactic| tame_step) => `(tactic| first
  | assumption | intro _ | apply TameOn.const | apply TameOn.mul | apply TameOn.add | apply TameOn.sub
  | apply TameOn.pow | apply TameOn.sum | apply TameOn.neg | apply TameOn.abs | apply tame_max
  | apply tame_apply | exact Reg.tame ‹_› | exact Reg.tame' ‹_› _ | apply Slow.const | apply slow_apply
  | apply Slow.add | apply Slow.sub | apply Slow.const_mul | apply Slow.mul_const | apply Slow.sum
  | apply Slow.abs | apply_assumption -exfalso -symm only [*] | apply Slow.exp)

/-- Proves that a function is tame, from its form and the hypotheses. -/
macro "tame_fn" : tactic => `(tactic| ((repeat' with_reducible tame_step); done))

end W.Ring
end

section -- W.Ring.Avg
/-! Averages with respect to the Gaussian weight `exp (-|u|²)`. -/

namespace W.Ring
open MeasureTheory ProbabilityTheory Real Crit Set

noncomputable section

variable {n m : ℕ} {f g : (Fin n → ℝ) → ℝ}

abbrev gam (n : ℕ) : Measure (Fin n → ℝ) := Measure.pi fun _ => gaussianReal 0 2⁻¹

def avg (f : (Fin n → ℝ) → ℝ) : ℝ := ∫ x, f x ∂gam n

def bell (x : Fin n → ℝ) : ℝ := (√π)⁻¹ ^ n * exp (-∑ j, x j ^ 2)

theorem bell_pos (x : Fin n → ℝ) : 0 < bell x := by unfold bell; /-> ⊢ 0 < (√π)⁻¹ ^ n * rexp (-∑ j, x j ^ 2) -/ positivity

theorem bell_eq (x : Fin n → ℝ) : bell x = (√π)⁻¹ ^ n * ∏ j, gauss (x j) := by
  rw [bell, ← Finset.sum_neg_distrib, exp_sum]; /-> ⊢ (√π)⁻¹ ^ n * ∏ x_1, rexp (-x x_1 ^ 2) = (√π)⁻¹ ^ n * ∏ j, gauss (x j) -/ rfl

theorem measurable_bell : Measurable (bell (n := n)) := by unfold bell; /-> ⊢ Measurable fun x => (√π)⁻¹ ^ n * rexp (-∑ j, x j ^ 2) -/ fun_prop

theorem gam_eq (n : ℕ) : gam n = volume.withDensity fun x => .ofReal (bell x) := by
  have e (x : Fin n → ℝ) : bell x = ∏ j, gaussianPDFReal 0 2⁻¹ (x j) := by
    rw [bell_eq, ← Fin.prod_const, ← Finset.prod_mul_distrib]
    --> ⊢ ∏ x_1, (√π)⁻¹ * gauss (x x_1) = ∏ j, gaussianPDFReal 0 2⁻¹ (x j)
    refine Finset.prod_congr rfl fun j _ => ?_
    --> j : Fin n;  x✝ : j ∈ Finset.univ  ⊢ (√π)⁻¹ * gauss (x j) = gaussianPDFReal 0 2⁻¹ (x j)
    rw [gaussianPDFReal, gauss]; push_cast; /-> ⊢ (√π)⁻¹ * rexp (-x j ^ 2) = (√(2 * π * 2⁻¹))⁻¹ * rexp (-(x j - 0) ^ 2 / (2 * 2⁻¹)) -/ ring_nf
  refine Measure.pi_eq fun s hs => ?_
  --> s : Fin n → Set ℝ;  hs : ∀ (i : Fin n), MeasurableSet (s i)
  --> ⊢ (ℙ.withDensity fun x => ENNReal.ofReal (bell x)) (univ.pi s) = ∏ i, (gaussianReal 0 2⁻¹) (s i)
  have p := gaussianPDFReal_nonneg 0 2⁻¹
  --> p : ∀ (x : ℝ), 0 ≤ gaussianPDFReal 0 2⁻¹ x
  simp only [e, gaussianReal_apply_eq_integral 0 (v := 2⁻¹) (by simp)]
  --> ⊢ (ℙ.withDensity fun x => ENNReal.ofReal (∏ j, gaussianPDFReal 0 2⁻¹ (x j))) (univ.pi s) = ∏ x, ENNReal.ofReal (∫ (x : ℝ) in s x, gaussianPDFReal 0 2⁻¹ x)
  rw [withDensity_apply _ (.univ_pi hs), volume_pi, Measure.restrict_pi_pi,
    ← ofReal_integral_eq_lintegral_ofReal
      (.fintype_prod fun _ => (integrable_gaussianPDFReal 0 2⁻¹).restrict)
      (.of_forall fun _ => Finset.prod_nonneg fun _ _ => p _),
    integral_fintype_prod_eq_prod, ENNReal.ofReal_prod_of_nonneg fun _ _ => integral_nonneg p]

theorem avg_eq (f : (Fin n → ℝ) → ℝ) : avg f = ∫ x, bell x * f x := by
  rw [avg, gam_eq, integral_withDensity_eq_integral_toReal_smul measurable_bell.ennreal_ofReal (by simp)]
  --> ⊢ ∫ (x : Fin n → ℝ), (ENNReal.ofReal (bell x)).toReal • f x ∂ℙ = ∫ (x : Fin n → ℝ), bell x * f x
  simp only [ENNReal.toReal_ofReal (bell_pos _).le, smul_eq_mul]

theorem integrable_gam (hf : Tm f) : Integrable f (gam n) := by
  obtain ⟨C, k, hC, hk, h⟩ := hf.2
  --> C k : ℝ;  hC : 0 ≤ C;  hk : 0 ≤ k;  h : ∀ x ∈ univ, |f x| ≤ C * rexp (k * ‖x‖)
  have i : Integrable (fun x => exp (k * |x|)) (gaussianReal 0 2⁻¹) := by
    rw [gaussianReal_of_var_ne_zero _ (by simp), integrable_withDensity_iff (measurable_gaussianPDF ..) (.of_forall fun _ => gaussianPDF_lt_top)]
    --> ⊢ Integrable (fun x => rexp (k * |x|) * (gaussianPDF 0 2⁻¹ x).toReal) ℙ
    refine ((TameOn.exp_norm hk).integrable.const_mul (√π)⁻¹).congr (.of_forall fun x => ?_)
    --> x : ℝ
    --> ⊢ (fun x => (√π)⁻¹ * (gauss x * rexp (k * ‖x‖))) x = (fun x => rexp (k * |x|) * (gaussianPDF 0 2⁻¹ x).toReal) x
    simp only [toReal_gaussianPDF, gaussianPDFReal, gauss, norm_eq_abs]; push_cast; /-> ⊢ (√π)⁻¹ * (rexp (-x ^ 2) * rexp (k * |x|)) = rexp (k * |x|) * ((√(2 * π * 2⁻¹))⁻¹ * rexp (-(x - 0) ^ 2 / (2 * 2⁻¹))) -/ ring_nf
  refine ((Integrable.fintype_prod fun _ : Fin n => i).const_mul C).mono' hf.1.aestronglyMeasurable
    (.of_forall fun x => (h x trivial).trans ?_)
  --> x : Fin n → ℝ  ⊢ C * rexp (k * ‖x‖) ≤ C * ∏ i, rexp (k * |x i|)
  rw [← exp_sum, ← Finset.mul_sum]
  --> ⊢ C * rexp (k * ‖x‖) ≤ C * rexp (k * ∑ i, |x i|)
  gcongr
  --> ⊢ ‖x‖ ≤ ∑ i, |x i|
  exact (pi_norm_le_iff_of_nonneg (by positivity)).2 fun j =>
    Finset.single_le_sum (f := fun j => |x j|) (fun _ _ => abs_nonneg _) (Finset.mem_univ j)

theorem integrable_bell (hf : Tm f) : Integrable fun x => bell x * f x := by
  have := integrable_gam hf
  --> this : Integrable f (gam n)
  rw [gam_eq, integrable_withDensity_iff measurable_bell.ennreal_ofReal (by simp)] at this
  --> this : Integrable (fun x => f x * (ENNReal.ofReal (bell x)).toReal) ℙ
  simpa only [ENNReal.toReal_ofReal (bell_pos _).le, mul_comm] using this

theorem integrable_gam₂ {F : (Fin n → ℝ) × (Fin n → ℝ) → ℝ} (hF : Tm F) :
    Integrable F ((gam n).prod (gam n)) := by
  obtain ⟨C, k, hk, h⟩ := hF.bound_prod
  --> C k : ℝ;  hk : 0 ≤ k
  --> h : ∀ (p : (Fin n → ℝ) × (Fin n → ℝ)), ‖F p‖ ≤ C * rexp (k * ‖p.1‖) * rexp (k * ‖p.2‖)
  have i := integrable_gam (n := n) (.exp_norm hk)
  --> i : Integrable (fun x => rexp (k * ‖x‖)) (gam n)
  exact ((i.const_mul C).mul_prod i).mono' hF.1.aestronglyMeasurable (.of_forall h)

theorem avg_const (c : ℝ) : avg (fun _ : Fin n → ℝ => c) = c := by simp [avg]

theorem mul_avg (c : ℝ) (f : (Fin n → ℝ) → ℝ) : c * avg f = avg fun x => c * f x :=
  (integral_const_mul _ _).symm

theorem add_avg (hf : Tm f) (hg : Tm g) : avg f + avg g = avg fun x => f x + g x :=
  (integral_add (integrable_gam hf) (integrable_gam hg)).symm

theorem sub_avg (hf : Tm f) (hg : Tm g) : avg f - avg g = avg fun x => f x - g x :=
  (integral_sub (integrable_gam hf) (integrable_gam hg)).symm

theorem sum_avg {f : Fin m → (Fin n → ℝ) → ℝ} (hf : ∀ i, Tm (f i)) :
    ∑ i, avg (f i) = avg fun x => ∑ i, f i x :=
  (integral_finsetSum _ fun i _ => integrable_gam (hf i)).symm

/-- Turns a linear combination of averages into one average. -/
macro "merge_avg" l:(Lean.Parser.Tactic.location)? : tactic =>
  `(tactic| simp (disch := tame_fn) only [mul_avg, add_avg, sub_avg, sum_avg] $[$l]?)

theorem avg_congr (h : ∀ x, f x = g x) : avg f = avg g := congrArg _ (funext h)

theorem avg_mono (hf : Tm f) (hg : Tm g) (h : ∀ x, f x ≤ g x) : avg f ≤ avg g :=
  integral_mono (integrable_gam hf) (integrable_gam hg) h

theorem avg_nonneg (h : ∀ x, 0 ≤ f x) : 0 ≤ avg f := integral_nonneg h

theorem avg_pos (hf : Tm f) (h0 : ∀ x, 0 ≤ f x) {y : Fin n → ℝ} (h : ∀ᶠ x in nhds y, 0 < f x) :
    0 < avg f := by
  rw [avg_eq, integral_pos_iff_support_of_nonneg (fun x => mul_nonneg (bell_pos x).le (h0 x))
    (integrable_bell hf)]
  --> ⊢ 0 < ℙ (Function.support fun x => bell x * f x)
  exact Measure.measure_pos_of_mem_nhds _ (h.mono fun x hx => (mul_pos (bell_pos x) hx).ne')

theorem tame_avg {F : (Fin m → ℝ) × (Fin n → ℝ) → ℝ} (hF : Tm F) : Tm fun p => avg fun x => F (p, x) := by
  simp only [avg_eq]
  --> ⊢ TameOn univ fun p => ∫ (x : Fin n → ℝ), bell x * F (p, x)
  exact hF.integral measurable_bell fun _ => integrable_bell

theorem grad_sq (x : Fin n → ℝ) : HasGrad (fun x => ∑ j, x j ^ 2) (fun j => 2 * x j) x := by
  simpa using HasGrad.sum fun i => (HasGrad.coord i x).map (hasDerivAt_pow 2 _)

theorem stein (hf : Reg f) (j : Fin n) : 2 * avg (fun x => x j * f x) = avg (pd j f) := by
  have d (x : Fin n → ℝ) : HasGrad bell _ x :=
    ((grad_sq x).map (hasDerivAt_neg _).exp).const_mul ((√π)⁻¹ ^ n)
  --> d : ∀ (x : Fin n → ℝ), HasGrad bell (fun j => (√π)⁻¹ ^ n * (rexp (-∑ j, x j ^ 2) * -1 * (2 * x j))) x
  have e (x) : fderiv ℝ bell x (Pi.single j 1) * f x = -(bell x * (2 * (x j * f x))) := by
    rw [← pd, (d x).2, bell]; /-> ⊢ (√π)⁻¹ ^ n * (rexp (-∑ j, x j ^ 2) * -1 * (2 * x j)) * f x = -((√π)⁻¹ ^ n * rexp (-∑ j, x j ^ 2) * (2 * (x j * f x))) -/ ring
  rw [mul_avg, avg_eq, avg_eq]
  --> ⊢ ∫ (x : Fin n → ℝ), bell x * (2 * (x j * f x)) = ∫ (x : Fin n → ℝ), bell x * pd j f x
  refine Eq.trans ?_ (integral_mul_fderiv_eq_neg_fderiv_mul_of_integrable ?_
    (integrable_bell (hf.3 j)) (integrable_bell hf.2) (fun x _ => (d x).1) fun x _ => (grad hf.1 x).1).symm
  --> ⊢ ∫ (x : Fin n → ℝ), bell x * (2 * (x j * f x)) = -∫ (x : Fin n → ℝ), (fderiv ℝ bell x) (Pi.single j 1) * f x
  all_goals simp only [e, integral_neg, neg_neg]
  --> ⊢ Integrable (fun x => -(bell x * (2 * (x j * f x)))) ℙ
  exact (integrable_bell (f := fun x => 2 * (x j * f x)) (by tame_fn)).neg

theorem avg_smul {c : ℝ} (hc : c ≠ 0) (f : (Fin n → ℝ) → ℝ) : avg (fun x => f (c • x))
    = |(c ^ n)⁻¹| * avg fun x => f x * exp ((1 - c⁻¹ ^ 2) * ∑ j, x j ^ 2) := by
  rw [avg_eq, avg_eq, ← smul_eq_mul |_|]
  --> ⊢ ∫ (x : Fin n → ℝ), bell x * f (c • x) = |(c ^ n)⁻¹| • ∫ (x : Fin n → ℝ), bell x * (f x * rexp ((1 - c⁻¹ ^ 2) * ∑ j, x j ^ 2))
  have := Measure.integral_comp_smul (F := ℝ) (volume : Measure (Fin n → ℝ))
  --> this : ∀ (f : (Fin n → ℝ) → ℝ) (R : ℝ), ∫ (x : Fin n → ℝ), f (R • x) = |(R ^ Module.finrank ℝ (Fin n → ℝ))⁻¹| • ∫ (x : Fin n → ℝ), f x
  rw [Module.finrank_fin_fun] at this
  --> this : ∀ (f : (Fin n → ℝ) → ℝ) (R : ℝ), ∫ (x : Fin n → ℝ), f (R • x) = |(R ^ n)⁻¹| • ∫ (x : Fin n → ℝ), f x
  rw [← this]
  --> ⊢ … = ∫ (x : Fin n → ℝ), bell (c • x) * (f (c • x) * rexp ((1 - c⁻¹ ^ 2) * ∑ j, (c • x) j ^ 2))
  congr 1; ext x
  --> x : Fin n → ℝ
  --> ⊢ bell x * f (c • x) = bell (c • x) * (f (c • x) * rexp ((1 - c⁻¹ ^ 2) * ∑ j, (c • x) j ^ 2))
  simp only [bell, Pi.smul_apply, smul_eq_mul, mul_pow, ← Finset.mul_sum, mul_comm (f _),
    ← mul_assoc, mul_assoc _ (exp _) (exp _), ← exp_add]
  --> ⊢ (√π)⁻¹ ^ n * rexp (-∑ j, x j ^ 2) * f (c • x) = (√π)⁻¹ ^ n * rexp (-(c ^ 2 * ∑ i, x i ^ 2) + (1 - c⁻¹ ^ 2) * c ^ 2 * ∑ i, x i ^ 2) * f (c • x)
  congr 3; field_simp; /-> ⊢ -∑ x_1, x x_1 ^ 2 = (∑ x_1, x x_1 ^ 2) * (-c ^ 2 + (c ^ 2 - 1)) -/ ring

def ker (w z : Fin n → ℝ) : ℝ := exp (∑ j, (2 * w j * z j - w j ^ 2))

theorem tame_ker (w : Fin n → ℝ) : Tm (ker w) := by unfold ker; /-> ⊢ TameOn univ fun z => rexp (∑ j, (2 * w j * z j - w j ^ 2)) -/ tame_fn

/-- The Cameron–Martin formula. -/
theorem avg_shift (f : (Fin n → ℝ) → ℝ) (w : Fin n → ℝ) :
    avg (fun z => f (w + z)) = avg fun z => f z * ker w z := by
  rw [avg_eq, avg_eq, eq_comm, ← integral_add_left_eq_self _ w]
  --> ⊢ ∫ (x : Fin n → ℝ), bell (w + x) * (f (w + x) * ker w (w + x)) ∂ℙ = ∫ (x : Fin n → ℝ), bell x * f (w + x)
  congr 1; ext x
  --> x : Fin n → ℝ  ⊢ bell (w + x) * (f (w + x) * ker w (w + x)) = bell x * f (w + x)
  simp only [bell, ker, mul_comm (f _), ← mul_assoc, mul_assoc _ (exp _) (exp _), ← exp_add,
    ← Finset.sum_neg_distrib, ← Finset.sum_add_distrib, Pi.add_apply]
  --> ⊢ (√π)⁻¹ ^ n * rexp (∑ x_1, (-(w x_1 + x x_1) ^ 2 + (2 * w x_1 * (w x_1 + x x_1) - w x_1 ^ 2))) * f (w + x) = (√π)⁻¹ ^ n * rexp (∑ x_1, -x x_1 ^ 2) * f (w + x)
  congr 4; ext j; /-> j : Fin n  ⊢ -(w j + x j) ^ 2 + (2 * w j * (w j + x j) - w j ^ 2) = -x j ^ 2 -/ ring

theorem avg_perm (f : (Fin n → ℝ) → ℝ) (e : Fin n ≃ Fin n) : avg (fun z => f fun j => z (e j)) = avg f :=
  (measurePreserving_piCongrLeft (fun _ => gaussianReal 0 2⁻¹) e).symm.integral_comp' f

theorem avg_coord (i : Fin n) : avg (fun x => x i) = 0 :=
  eq_zero_of_neg_eq (by simpa [avg, integral_neg] using avg_smul (c := -1) (by simp) (· i))

theorem avg_coord₂ (i j : Fin n) : avg (fun x => x i * x j) = if j = i then 1 / 2 else 0 := by
  have e (i) : pd i (fun x => x j) = fun _ => if j = i then 1 else 0 :=
    funext fun x => (HasGrad.coord j x).2 i
  --> e : ∀ (i : Fin n), (pd i fun x => x j) = fun x => if j = i then 1 else 0
  have := stein ⟨contDiff_apply ℝ ℝ j, tame_apply j, fun i => e i ▸ .const _⟩ i
  --> this : (2 * avg fun x => x i * x j) = avg (pd i fun f => f j)
  rw [e, avg_const] at this
  --> this : (2 * avg fun x => x i * x j) = if j = i then 1 else 0
  split_ifs at * <;> linarith only [this]

theorem avg_lin (a : Fin n → ℝ) : avg (fun x => ∑ j, a j * x j) = 0 := by
  rw [← sum_avg (by tame_fn)]; /-> ⊢ (∑ i, avg fun x => a i * x i) = 0 -/ simp [← mul_avg, avg_coord]

theorem avg_lin₂ (a b : Fin n → ℝ) :
    avg (fun x => (∑ j, a j * x j) * ∑ j, b j * x j) = 1 / 2 * ∑ j, a j * b j := by
  trans ∑ i, ∑ j, a i * b j * avg fun x => x i * x j
  --> ⊢ (avg fun x => (∑ j, a j * x j) * ∑ j, b j * x j) = ∑ i, ∑ j, a i * b j * avg fun x => x i * x j
  · merge_avg; /-> ⊢ (avg fun x => (∑ j, a j * x j) * ∑ j, b j * x j) = avg fun x => ∑ i, ∑ i_1, a i * b i_1 * (x i * x i_1) -/ simp only [Finset.sum_mul_sum, mul_mul_mul_comm]
  --> ⊢ (∑ i, ∑ j, a i * b j * avg fun x => x i * x j) = 1 / 2 * ∑ j, a j * b j
  · simp [avg_coord₂, Finset.mul_sum, mul_comm]

theorem integral_gam₂ (R : (Fin n → ℝ) × (Fin n → ℝ) → (Fin n → ℝ) × (Fin n → ℝ)) (l : IsLinearMap ℝ R) (h : Function.Involutive R)
    (e : ∀ p, ∑ j, ((R p).1 j ^ 2 + (R p).2 j ^ 2) = ∑ j, (p.1 j ^ 2 + p.2 j ^ 2)) (F : _ → ℝ) :
    ∫ p, F (R p) ∂(gam n).prod (gam n) = ∫ p, F p ∂(gam n).prod (gam n) := by
  have m := (measurable_bell (n := n)).ennreal_ofReal
  --> m : Measurable fun x => ENNReal.ofReal (bell x)
  have i := integral_withDensity_eq_integral_toReal_smul (E := ℝ) (μ := volume.prod volume) ((m.comp measurable_fst).mul (m.comp measurable_snd))
    (.of_forall fun _ => ENNReal.mul_lt_top ENNReal.ofReal_lt_top ENNReal.ofReal_lt_top)
  --> i : ∀ (g : (Fin n → ℝ) × (Fin n → ℝ) → ℝ), ∫ (x : (Fin n → ℝ) × (Fin n → ℝ)), g x ∂(ℙ.prod ℙ).withDensity ((fun x => ENNReal.ofReal (bell x)) ∘ Prod.fst * (fun x => ENNReal.ofReal (bell x)) ∘ Prod.snd) = ∫ (x : (Fin n → ℝ) × (Fin n → ℝ)), (((fun x => ENNReal.ofReal (bell x)) ∘ Prod.fst * (fun x => ENNReal.ofReal (bell x)) ∘ Prod.snd) x).toReal • g x ∂ℙ.prod ℙ
  have := Measure.prod.instIsAddHaarMeasure (G := Fin n → ℝ) (H := Fin n → ℝ) volume volume
  --> this : (ℙ.prod ℙ).IsAddHaarMeasure
  rw [gam_eq, prod_withDensity m m]
  --> ⊢ (∫ (p : (Fin n → ℝ) × (Fin n → ℝ)), F (R p) ∂(ℙ.prod ℙ).withDensity fun z => ENNReal.ofReal (bell z.1) * ENNReal.ofReal (bell z.2)) = ∫ (p : (Fin n → ℝ) × (Fin n → ℝ)), F p ∂(ℙ.prod ℙ).withDensity fun z => ENNReal.ofReal (bell z.1) * ENNReal.ofReal (bell z.2)
  refine (i _).trans (.trans (congrArg _ (funext fun p => congrArg (· * F (R p)) ?_)) ((integral_invol _ (l.mk' R) h _).trans (i _).symm))
  --> p : (Fin n → ℝ) × (Fin n → ℝ)
  --> ⊢ (((fun x => ENNReal.ofReal (bell x)) ∘ Prod.fst * (fun x => ENNReal.ofReal (bell x)) ∘ Prod.snd) p).toReal = (((fun x => ENNReal.ofReal (bell x)) ∘ Prod.fst * (fun x => ENNReal.ofReal (bell x)) ∘ Prod.snd) ((IsLinearMap.mk' R l) p)).toReal
  simp only [Pi.mul_apply, Function.comp, ENNReal.toReal_mul, ENNReal.toReal_ofReal (bell_pos _).le, l.mk'_apply]
  --> ⊢ bell p.1 * bell p.2 = bell (R p).1 * bell (R p).2
  simp only [bell, mul_mul_mul_comm _ (exp _), ← exp_add, ← neg_add, ← Finset.sum_add_distrib, e]

/-- The displacements relative to the centre of mass. -/
def cen (x : Fin n → ℝ) (i : Fin n) : ℝ := x i - (n : ℝ)⁻¹ * ∑ j, x j

/-- Invariance under translation of all the particles. -/
def Invar (f : (Fin n → ℝ) → ℝ) : Prop := ∀ x t, f (x + fun _ => t) = f x

theorem Invar.cen (hf : Invar f) (x : Fin n → ℝ) : f (cen x) = f x := hf x (-_)

theorem avg_indep [NeZero n] (hf : Invar f) (φ : ℝ → ℝ) :
    avg (fun x => f x * φ (∑ j, x j)) = avg f * avg fun x : Fin n → ℝ => φ (∑ j, x j) := by
  have hn : (n : ℝ) ≠ 0 := NeZero.ne _
  let d (x z : Fin n → ℝ) := (n : ℝ)⁻¹ * (∑ j, z j - ∑ j, x j)
  have s x z : ∑ j, (x j + d x z) = ∑ j, z j := by simp [d, Finset.sum_add_distrib, hn]
  refine .trans ?_ ((integral_gam₂ (fun p => (p.1 + fun _ => d p.1 p.2, p.2 + fun _ => d p.2 p.1)) ⟨fun p q => ?_, fun c p => ?_⟩
    (fun p => ?_) (fun p => ?_) _).trans (integral_prod_mul ..))
  --> ⊢ (avg fun x => f x * φ (∑ j, x j)) = ∫ (p : (Fin n → ℝ) × (Fin n → ℝ)), f (p.1 + fun x => d p.1 p.2, p.2 + fun x => d p.2 p.1).1 * φ (∑ j, (p.1 + fun x => d p.1 p.2, p.2 + fun x => d p.2 p.1).2 j) ∂(gam n).prod (gam n)
  · simp only [hf _, Pi.add_apply, s]
    --> ⊢ (avg fun x => f x * φ (∑ j, x j)) = ∫ (p : (Fin n → ℝ) × (Fin n → ℝ)), f p.1 * φ (∑ j, p.1 j) ∂(gam n).prod (gam n)
    exact ((integral_fun_fst fun x => f x * φ (∑ j, x j)).trans (by simp [avg])).symm
  --> p q : (Fin n → ℝ) × (Fin n → ℝ)
  --> ⊢ ((p + q).1 + fun x => d (p + q).1 (p + q).2, (p + q).2 + fun x => d (p + q).2 (p + q).1) = (p.1 + fun x => d p.1 p.2, p.2 + fun x => d p.2 p.1) + (q.1 + fun x => d q.1 q.2, q.2 + fun x => d q.2 q.1)
  · ext <;> simp [d, Finset.sum_add_distrib] <;> ring
  --> c : ℝ;  p : (Fin n → ℝ) × (Fin n → ℝ)
  --> ⊢ ((c • p).1 + fun x => d (c • p).1 (c • p).2, (c • p).2 + fun x => d (c • p).2 (c • p).1) = c • (p.1 + fun x => d p.1 p.2, p.2 + fun x => d p.2 p.1)
  · ext <;> simp [d, ← Finset.mul_sum] <;> ring
  --> p : (Fin n → ℝ) × (Fin n → ℝ)
  --> ⊢ (fun p => (p.1 + fun x => d p.1 p.2, p.2 + fun x => d p.2 p.1)) ((fun p => (p.1 + fun x => d p.1 p.2, p.2 + fun x => d p.2 p.1)) p) = p
  · ext <;> dsimp only [Pi.add_apply] <;> refine add_eq_of_eq_sub' (show _ * _ = _ from ?_) <;> simp only [Pi.add_apply, s] <;> ring
  --> p : (Fin n → ℝ) × (Fin n → ℝ)
  --> ⊢ ∑ j, ((p.1 + fun x => d p.1 p.2, p.2 + fun x => d p.2 p.1).1 j ^ 2 + (p.1 + fun x => d p.1 p.2, p.2 + fun x => d p.2 p.1).2 j ^ 2) = ∑ j, (p.1 j ^ 2 + p.2 j ^ 2)
  · simp only [Pi.add_apply, add_sq, Finset.sum_add_distrib, ← Finset.sum_mul, ← Finset.mul_sum, Fin.sum_const, nsmul_eq_mul, d]
    --> ⊢ ∑ x, p.1 x ^ 2 + (2 * ∑ j, p.1 j) * ((↑n)⁻¹ * (∑ j, p.2 j - ∑ j, p.1 j)) + ↑n * ((↑n)⁻¹ * (∑ j, p.2 j - ∑ j, p.1 j)) ^ 2 + (∑ x, p.2 x ^ 2 + (2 * ∑ j, p.2 j) * ((↑n)⁻¹ * (∑ j, p.1 j - ∑ j, p.2 j)) + ↑n * ((↑n)⁻¹ * (∑ j, p.1 j - ∑ j, p.2 j)) ^ 2) = ∑ x, p.1 x ^ 2 + ∑ x, p.2 x ^ 2
    field

/-- A Laplace transform. -/
def lap (Y : Fin m → (Fin n → ℝ) → ℝ) (f : (Fin n → ℝ) → ℝ) (p : Fin m → ℝ) : ℝ :=
  avg fun x => f x * exp (∑ i, p i * Y i x)

variable {Y : Fin m → (Fin n → ℝ) → ℝ}

theorem grad_lap (hY : ∀ i, Slow (Y i)) (hf : Tm f) (p : Fin m → ℝ) :
    HasGrad (lap Y f) (fun i => lap Y (fun x => Y i x * f x) p) p := by
  have tY (i) := (hY i).tame
  --> tY : ∀ (i : Fin m), TameOn univ (Y i)
  let e (i : Fin m) : (Fin m → ℝ) →L[ℝ] ℝ := .proj i
  let D (q : Fin m → ℝ) (x) := ∑ i, (Y i x * f x * exp (∑ i, q i * Y i x)) • e i
  have i1 (q : Fin m → ℝ) : Integrable (fun x => f x * exp (∑ i, q i * Y i x)) (gam n) :=
    integrable_gam (by tame_fn)
  have i0 (i) : Tm fun x => Y i x * f x * exp (∑ i, p i * Y i x) := by tame_fn
  have i2 := integrable_finsetSum .univ fun i _ => (integrable_gam (i0 i)).smul_const (e i)
  --> i2 : Integrable (fun a => ∑ i, (Y i a * f a * rexp (∑ i, p i * Y i a)) • e i) (gam n)
  suffices HasFDerivAt (lap Y f) (∫ x, D p x ∂gam n) p from .of this fun j => by
    --> this : HasFDerivAt (lap Y f) (∫ (x : Fin n → ℝ), D p x ∂gam n) p;  j : Fin m
    --> ⊢ (∫ (x : Fin n → ℝ), D p x ∂gam n) (Pi.single j 1) = lap Y (fun x => Y j x * f x) p
    rw [ContinuousLinearMap.integral_apply i2]
    --> ⊢ ∫ (x : Fin n → ℝ), (∑ i, (Y i x * f x * rexp (∑ i, p i * Y i x)) • e i) (Pi.single j 1) ∂gam n = lap Y (fun x => Y j x * f x) p
    exact avg_congr fun x => by simp [e, Pi.single_apply]
  unfold lap avg
  --> ⊢ HasFDerivAt (fun p => ∫ (x : Fin n → ℝ), (fun x => f x * rexp (∑ i, p i * Y i x)) x ∂gam n) (∫ (x : Fin n → ℝ), D p x ∂gam n) p
  refine hasFDerivAt_integral_of_dominated_of_fderiv_le (F' := D) (Metric.closedBall_mem_nhds p one_pos)
    (bound := fun x => ∑ i, |Y i x * f x| * exp (∑ i, (‖p‖ + 1) * |Y i x|) * ‖e i‖)
    (.of_forall fun q => (i1 q).1) (i1 p) i2.1 (.of_forall fun x q hq => ?_) (integrable_gam (by tame_fn))
    (.of_forall fun x q _ => ?_)
  --> x : Fin n → ℝ;  q : Fin m → ℝ;  hq : q ∈ Metric.closedBall p 1
  --> ⊢ ‖D q x‖ ≤ ∑ i, |Y i x * f x| * rexp (∑ i, (‖p‖ + 1) * |Y i x|) * ‖e i‖
  · refine norm_sum_le_of_le _ fun i _ => ?_
    --> i : Fin m;  x✝ : i ∈ Finset.univ
    --> ⊢ ‖(Y i x * f x * rexp (∑ i, q i * Y i x)) • e i‖ ≤ |Y i x * f x| * rexp (∑ i, (‖p‖ + 1) * |Y i x|) * ‖e i‖
    rw [norm_smul, norm_eq_abs, abs_mul, abs_exp]
    --> ⊢ |Y i x * f x| * rexp (∑ i, q i * Y i x) * ‖e i‖ ≤ |Y i x * f x| * rexp (∑ i, (‖p‖ + 1) * |Y i x|) * ‖e i‖
    gcongr _ * exp (∑ j, ?_) * _ with j
    --> j : Fin m;  a✝ : j ∈ Finset.univ  ⊢ q j * Y j x ≤ (‖p‖ + 1) * |Y j x|
    grw [← norm_le_of_mem_closedBall hq, ← norm_le_pi_norm q j, norm_eq_abs, ← abs_mul, ← le_abs_self]
  --> x : Fin n → ℝ;  q : Fin m → ℝ;  x✝ : q ∈ Metric.closedBall p 1
  --> ⊢ HasFDerivAt (fun x_1 => f x * rexp (∑ i, x_1 i * Y i x)) (D q x) q
  · refine ((HasFDerivAt.fun_sum fun i _ =>
      (hasFDerivAt_apply (𝕜 := ℝ) i q).mul_const (Y i x)).exp.const_mul (f x)).congr_fderiv ?_
    --> ⊢ f x • rexp (∑ i, q i * Y i x) • ∑ i, Y i x • ContinuousLinearMap.proj i = D q x
    simp only [Finset.smul_sum, smul_smul, D, e, mul_rotate (Y _ x), mul_assoc (f x)]

theorem contDiff_lap (hY : ∀ i, Slow (Y i)) (hf : Tm f) : ContDiff ℝ 1 (lap Y f) := by
  refine contDiff_of_closed (A := fun F => ∃ f, Tm f ∧ F = lap Y f) ?_ 1 ⟨f, hf, rfl⟩
  --> ⊢ ∀ (f : (Fin m → ℝ) → ℝ), (∃ f_1, TameOn univ f_1 ∧ f = lap Y f_1) → Differentiable ℝ f ∧ ∀ (j : Fin m), ∃ f_1, TameOn univ f_1 ∧ pd j f = lap Y f_1
  rintro _ ⟨f, hf, rfl⟩
  --> hf✝ : TameOn univ f✝
  --> ⊢ Differentiable ℝ (lap Y f) ∧ ∀ (j : Fin m), ∃ f_1, TameOn univ f_1 ∧ pd j (lap Y f) = lap Y f_1
  exact ⟨fun p => (grad_lap hY hf p).1, fun j =>
    ⟨_, (hY j).tame.mul hf, funext fun p => (grad_lap hY hf p).2 j⟩⟩

end

end W.Ring
end

section -- W.Ring.Lattice
/-! Log-supermodular weights: FKG, the covariance bound, and Ruozzi's inequality for double covers. -/

namespace W.Ring
open MeasureTheory Real Crit Function
open W.Gap (AD)
open scoped ENNReal

noncomputable section

variable {n : ℕ} {f g k f₁ f₂ f₃ f₄ : (Fin n → ℝ) → ℝ}

abbrev LSM (k : (Fin n → ℝ) → ℝ) : Prop := AD k k k k

theorem lsm_const {c : ℝ} (h : 0 ≤ c) : LSM fun _ : Fin n → ℝ => c :=
  ⟨fun _ => h, fun _ => h, fun _ => h, fun _ => h, fun _ _ => le_rfl⟩

theorem lsm_exp (φ : Fin n → ℝ → ℝ) : LSM fun x => exp (∑ j, φ j (x j)) := by
  refine ⟨fun _ => exp_nonneg _, fun _ => exp_nonneg _, fun _ => exp_nonneg _, fun _ => exp_nonneg _,
    fun x y => ?_⟩
  --> x y : Fin n → ℝ
  --> ⊢ rexp (∑ j, φ j (x j)) * rexp (∑ j, φ j (y j)) ≤ rexp (∑ j, φ j ((x ⊓ y) j)) * rexp (∑ j, φ j ((x ⊔ y) j))
  simp only [← exp_add, ← Finset.sum_add_distrib, Pi.inf_apply, Pi.sup_apply, fn_min_add_fn_max, le_refl]

theorem lsm_bell : LSM (bell (n := n)) := by
  unfold bell
  --> ⊢ LSM fun x => (√π)⁻¹ ^ n * rexp (-∑ j, x j ^ 2)
  simp only [← Finset.sum_neg_distrib]
  --> ⊢ LSM fun x => (√π)⁻¹ ^ n * rexp (∑ x_1, -x x_1 ^ 2)
  exact (lsm_const (by positivity)).mul (lsm_exp fun _ t => -t ^ 2)

theorem ad_ker (v w : Fin n → ℝ) : AD (ker v) (ker w) (ker (v ⊓ w)) (ker (v ⊔ w)) := by
  refine ⟨fun _ => exp_nonneg _, fun _ => exp_nonneg _, fun _ => exp_nonneg _, fun _ => exp_nonneg _,
    fun x y => ?_⟩
  --> x y : Fin n → ℝ  ⊢ ker v x * ker w y ≤ ker (v ⊓ w) (x ⊓ y) * ker (v ⊔ w) (x ⊔ y)
  simp only [ker, ← exp_add, ← Finset.sum_add_distrib, Pi.inf_apply, Pi.sup_apply, exp_le_exp]
  --> ⊢ ∑ x_1, (2 * v x_1 * x x_1 - v x_1 ^ 2 + (2 * w x_1 * y x_1 - w x_1 ^ 2)) ≤ ∑ x_1, (2 * min (v x_1) (w x_1) * min (x x_1) (y x_1) - min (v x_1) (w x_1) ^ 2 + (2 * max (v x_1) (w x_1) * max (x x_1) (y x_1) - max (v x_1) (w x_1) ^ 2))
  refine Finset.sum_le_sum fun j _ => ?_
  --> j : Fin n;  x✝ : j ∈ Finset.univ
  --> ⊢ 2 * v j * x j - v j ^ 2 + (2 * w j * y j - w j ^ 2) ≤ 2 * min (v j) (w j) * min (x j) (y j) - min (v j) (w j) ^ 2 + (2 * max (v j) (w j) * max (x j) (y j) - max (v j) (w j) ^ 2)
  rcases le_total (x j) (y j) with h | h <;> rcases le_total (v j) (w j) with h' | h' <;>
    simp only [h, h', inf_of_le_left, inf_of_le_right, sup_of_le_left, sup_of_le_right] <;>
    linarith only [mul_nonneg (sub_nonneg.2 h) (sub_nonneg.2 h')]

theorem LSM.affine (h : LSM k) (y : Fin n → ℝ) {s : ℝ} (hs : 0 ≤ s) : LSM fun z => k (y + s • z) := by
  refine ⟨fun _ => h.1 _, fun _ => h.1 _, fun _ => h.1 _, fun _ => h.1 _, fun a b => (h.le _ _).trans_eq ?_⟩
  --> a b : Fin n → ℝ
  --> ⊢ k ((y + s • a) ⊓ (y + s • b)) * k ((y + s • a) ⊔ (y + s • b)) = k (y + s • (a ⊓ b)) * k (y + s • (a ⊔ b))
  have m (j) := (monotone_mul_left_of_nonneg hs).const_add (y j)
  --> m : ∀ (j : Fin n), Monotone fun x => y j + s * x
  exact congrArg₂ (k · * k ·) (funext fun j => (m j).map_min.symm) (funext fun j => (m j).map_max.symm)

theorem ofReal_avg (hf : Tm f) (h : ∀ x, 0 ≤ f x) : .ofReal (avg f) = ∫⁻ x, .ofReal (bell x * f x) := by
  rw [avg_eq, ofReal_integral_eq_lintegral_ofReal (integrable_bell hf)
    (.of_forall fun x => mul_nonneg (bell_pos x).le (h x))]

theorem measurable_ofReal (hf : Tm f) : Measurable fun x => ENNReal.ofReal (bell x * f x) :=
  (measurable_bell.mul hf.1).ennreal_ofReal

theorem ad_ofReal (h : AD f₁ f₂ f₃ f₄) (x y : Fin n → ℝ) :
    ENNReal.ofReal (f₁ x) * .ofReal (f₂ y) ≤ .ofReal (f₃ (x ⊓ y)) * .ofReal (f₄ (x ⊔ y)) := by
  rw [← ENNReal.ofReal_mul (h.p₁ _), ← ENNReal.ofReal_mul (h.p₃ _)]
  --> ⊢ ENNReal.ofReal (f₁ x * f₂ y) ≤ ENNReal.ofReal (f₃ (x ⊓ y) * f₄ (x ⊔ y))
  exact ENNReal.ofReal_le_ofReal (h.le x y)

theorem ad_avg (h : AD f₁ f₂ f₃ f₄) (h₁ : Tm f₁ := by tame_fn) (h₂ : Tm f₂ := by tame_fn)
    (h₃ : Tm f₃ := by tame_fn) (h₄ : Tm f₄ := by tame_fn) : avg f₁ * avg f₂ ≤ avg f₃ * avg f₄ := by
  rw [← ENNReal.ofReal_le_ofReal_iff (mul_nonneg (avg_nonneg h.p₃) (avg_nonneg h.p₄)),
    ENNReal.ofReal_mul (avg_nonneg h.p₁), ENNReal.ofReal_mul (avg_nonneg h.p₃),
    ofReal_avg h₁ h.p₁, ofReal_avg h₂ h.p₂, ofReal_avg h₃ h.p₃, ofReal_avg h₄ h.p₄]
  --> ⊢ (∫⁻ (x : Fin n → ℝ), ENNReal.ofReal (bell x * f₁ x)) * ∫⁻ (x : Fin n → ℝ), ENNReal.ofReal (bell x * f₂ x) ≤ (∫⁻ (x : Fin n → ℝ), ENNReal.ofReal (bell x * f₃ x)) * ∫⁻ (x : Fin n → ℝ), ENNReal.ofReal (bell x * f₄ x)
  exact Gap.ad_pi (measurable_ofReal h₁) (measurable_ofReal h₂) (measurable_ofReal h₃)
    (measurable_ofReal h₄) (ad_ofReal (lsm_bell.mul h))

theorem LSM.fkg (h : LSM k) (hk : Tm k) (hf : Tm f) (hg : Tm g) (mf : Monotone f) (mg : Monotone g) :
    avg (fun x => k x * f x) * avg (fun x => k x * g x) ≤ avg k * avg fun x => k x * f x * g x := by
  have o (_ : Fin n → ℝ) : (0 : ℝ) ≤ 1 := zero_le_one
  have up {f : (Fin n → ℝ) → ℝ} (m : Monotone f) :
      AD (fun x => max (f x) 0) (fun _ => 1) (fun _ => 1) fun x => max (f x) 0 :=
    ⟨fun _ => le_max_right _ _, o, o, fun _ => le_max_right _ _, fun x y => by
      --> hf : Tm f✝;  mf : Monotone f✝;  m : Monotone f;  x y : Fin n → ℝ
      --> ⊢ max (f x) 0 * 1 ≤ 1 * max (f (x ⊔ y)) 0
      rw [mul_one, one_mul]; /-> ⊢ max (f x) 0 ≤ max (f (x ⊔ y)) 0 -/ exact max_le_max_right _ (m le_sup_left)⟩
  --> up : ∀ {f : (Fin n → ℝ) → ℝ}, Monotone f → AD (fun x => max (f x) 0) (fun x => 1) (fun x => 1) fun x => max (f x) 0
  have dn {f : (Fin n → ℝ) → ℝ} (m : Monotone f) :
      AD (fun x => max (-f x) 0) (fun _ => 1) (fun x => max (-f x) 0) fun _ => 1 :=
    ⟨fun _ => le_max_right _ _, o, fun _ => le_max_right _ _, o, fun x y => by
      --> hf : Tm f✝;  mf : Monotone f✝;  m : Monotone f;  x y : Fin n → ℝ
      --> ⊢ max (-f x) 0 * 1 ≤ max (-f (x ⊓ y)) 0 * 1
      rw [mul_one, mul_one]; /-> ⊢ max (-f x) 0 ≤ max (-f (x ⊓ y)) 0 -/ exact max_le_max_right _ (neg_le_neg (m inf_le_left))⟩
  --> dn : ∀ {f : (Fin n → ℝ) → ℝ}, Monotone f → AD (fun x => max (-f x) 0) (fun x => 1) (fun x => max (-f x) 0) fun x => 1
  have sw {a b c d : (Fin n → ℝ) → ℝ} (h : AD a b c d) : AD b a c d :=
    ⟨h.p₂, h.p₁, h.p₃, h.p₄, fun x y => by rw [mul_comm, inf_comm, sup_comm]; /-> a b c d : (Fin n → ℝ) → ℝ;  h : AD a b c d;  x y : Fin n → ℝ  ⊢ a y * b x ≤ c (y ⊓ x) * d (y ⊔ x) -/ exact h.le y x⟩
  have e {k f : (Fin n → ℝ) → ℝ} (hf : Tm f) (hk : Tm k) : avg (fun x => k x * f x)
      = avg (fun x => k x * max (f x) 0) - avg fun x => k x * max (-f x) 0 := by
    merge_avg; /-> ⊢ (avg fun x => k x * f x) = avg fun x => k x * max (f x) 0 - k x * max (-f x) 0 -/ simp only [← mul_sub, max_zero_sub_max_neg_zero_eq_self]
  have h1 := ad_avg ((h.mul (up mg)).mul (sw (up mf)))
  --> h1 : ((avg fun x => k x * max (g x) 0 * 1) * avg fun x => k x * 1 * max (f x) 0) ≤ (avg fun x => k x * 1 * 1) * avg fun x => k x * max (g x) 0 * max (f x) 0
  have h2 := ad_avg ((h.mul (dn mg)).mul (sw (dn mf)))
  --> h2 : ((avg fun x => k x * max (-g x) 0 * 1) * avg fun x => k x * 1 * max (-f x) 0) ≤ (avg fun x => k x * max (-g x) 0 * max (-f x) 0) * avg fun x => k x * 1 * 1
  have h3 := ad_avg ((h.mul (up mg)).mul (dn mf))
  --> h3 : ((avg fun x => k x * max (g x) 0 * max (-f x) 0) * avg fun x => k x * 1 * 1) ≤ (avg fun x => k x * 1 * max (-f x) 0) * avg fun x => k x * max (g x) 0 * 1
  have h4 := ad_avg ((h.mul (dn mg)).mul (up mf))
  --> h4 : ((avg fun x => k x * max (-g x) 0 * max (f x) 0) * avg fun x => k x * 1 * 1) ≤ (avg fun x => k x * max (-g x) 0 * 1) * avg fun x => k x * 1 * max (f x) 0
  rw [e hf hk, e hg hk, e hg (hk.mul hf)]
  --> ⊢ ((avg fun x => k x * max (f x) 0) - avg fun x => k x * max (-f x) 0) * ((avg fun x => k x * max (g x) 0) - avg fun x => k x * max (-g x) 0) ≤ avg k * ((avg fun x => k x * f x * max (g x) 0) - avg fun x => k x * f x * max (-g x) 0)
  simp only [mul_one, mul_right_comm _ (f _)] at h1 h2 h3 h4 ⊢
  --> h1 : ((avg fun x => k x * max (g x) 0) * avg fun x => k x * max (f x) 0) ≤ (avg fun x => k x) * …
  --> h2 : ((avg fun x => k x * max (-g x) 0) * avg fun x => k x * max (-f x) 0) ≤ … * avg fun x => k x
  --> h3 : (… * avg fun x => k x) ≤ (avg fun x => k x * max (-f x) 0) * avg fun x => k x * max (g x) 0
  --> h4 : (… * avg fun x => k x) ≤ (avg fun x => k x * max (-g x) 0) * avg fun x => k x * max (f x) 0
  --> ⊢ … ≤ avg k * ((avg fun x => k x * max (g x) 0 * f x) - avg fun x => k x * max (-g x) 0 * f x)
  rw [e hf (by tame_fn), e hf (by tame_fn)]
  --> ⊢ … ≤ avg k * (((avg fun x => k x * max (g x) 0 * max (f x) 0) - avg fun x => k x * max (g x) 0 * max (-f x) 0) - ((avg fun x => k x * max (-g x) 0 * max (f x) 0) - avg fun x => k x * max (-g x) 0 * max (-f x) 0))
  linarith only [h1, h2, h3, h4]

/-- A translation-invariant, log-supermodular weight. -/
structure Good (k : (Fin n → ℝ) → ℝ) : Prop where
  tame : Tm k
  lsm : LSM k
  invar : Invar k

theorem Good.mul (hf : Good f) (hg : Good g) : Good fun x => f x * g x :=
  ⟨hf.1.mul hg.1, hf.2.mul hg.2, fun x t => congrArg₂ (· * ·) (hf.3 x t) (hg.3 x t)⟩

theorem Good.affine (h : Good k) (y : Fin n → ℝ) {s : ℝ} (hs : 0 ≤ s) : Good fun z => k (y + s • z) :=
  ⟨tame_affine h.1 y s, h.2.affine y hs, fun x t => by simp only [smul_add, ← add_assoc]; /-> ⊢ k (y + s • x + s • fun x => t) = k (y + s • x) -/ exact h.3 _ (s * t)⟩

/-- Such a weight can only decrease the Gaussian's covariance. -/
theorem Good.cov [NeZero n] (h : Good k) (h0 : 0 < avg k) (b : Fin n → ℝ) :
    ∃ c, avg (fun x => k x * (∑ j, b j * x j - c) ^ 2) ≤ (∑ j, b j ^ 2) / 2 * avg k := by
  have hk := h.1
  --> hk : Tm k
  obtain ⟨m, hm⟩ : ∃ m : Fin n → ℝ, ∀ i, avg (fun x => k x * (x i - m i)) = 0 := by
    refine ⟨fun i => avg (fun x => k x * x i) / avg k, fun i => ?_⟩
    --> i : Fin n  ⊢ (avg fun x => k x * (x i - (fun i => (avg fun x => k x * x i) / avg k) i)) = 0
    simp only [mul_sub, mul_comm _ (_ / _ : ℝ)]
    --> ⊢ (avg fun x => k x * x i - (avg fun x => k x * x i) / avg k * k x) = 0
    rw [← sub_avg (by tame_fn) (by tame_fn), ← mul_avg, div_mul_cancel₀ _ h0.ne', sub_self]
  have s1 {f : (Fin n → ℝ) → ℝ} (hi : Invar f) (hf : Tm f) : avg (fun x => f x * ∑ j, x j) = 0 :=
    (avg_indep hi id).trans (mul_eq_zero_of_right _ (by simpa using avg_lin (n := n) 1))
  have hn : (n : ℝ) ≠ 0 := NeZero.ne _
  have m0 : ∑ j, m j = 0 := by
    have : (∑ j, m j) * avg k = avg (fun x => k x * ∑ j, x j) - ∑ i, avg fun x => k x * (x i - m i) := by
      merge_avg; /-> ⊢ (avg fun x => (∑ j, m j) * k x) = avg fun x => k x * ∑ j, x j - ∑ i, k x * (x i - m i) -/ exact avg_congr fun x => by rw [← Finset.mul_sum, Finset.sum_sub_distrib]; /-> x : Fin n → ℝ  ⊢ (∑ j, m j) * k x = k x * ∑ j, x j - k x * (∑ x_1, x x_1 - ∑ x, m x) -/ ring
    simpa [hm, s1 h.3 hk, h0.ne'] using this
  obtain ⟨C, hC⟩ : ∃ C : Fin n → Fin n → ℝ, ∀ i j, C i j = avg fun x => k x * (x i - m i) * (x j - m j) :=
    ⟨_, fun _ _ => rfl⟩
  have pos (i j) : 0 ≤ C i j := by
    have mono (i) : Monotone fun x : Fin n → ℝ => x i - m i := fun _ _ h => sub_le_sub_right (h i) _
    simpa only [hm, zero_mul, hC, mul_nonneg_iff_of_pos_left h0] using
      h.2.fkg hk (by tame_fn) (by tame_fn) (mono i) (mono j)
  have row (i) : ∑ j, C i j = avg k / 2 := by
    have a := s1 (f := fun x => k x * (x i - (n : ℝ)⁻¹ * ∑ j, x j - m i)) (fun x t => by
      --> x : Fin n → ℝ;  t : ℝ
      --> ⊢ (fun x => k x * (x i - (↑n)⁻¹ * ∑ j, x j - m i)) (x + fun x => t) = (fun x => k x * (x i - (↑n)⁻¹ * ∑ j, x j - m i)) x
      simp [h.3 x t, Finset.sum_add_distrib, mul_add, hn]) (by tame_fn)
    --> a : (avg fun x => k x * (x i - (↑n)⁻¹ * ∑ j, x j - m i) * ∑ j, x j) = 0
    have b := avg_indep h.3 fun t => t * t
    --> b : (avg fun x => k x * ((∑ j, x j) * ∑ j, x j)) = avg k * avg fun x => (∑ j, x j) * ∑ j, x j
    have c := avg_lin₂ (n := n) 1 1
    --> c : (avg fun x => (∑ j, 1 j * x j) * ∑ j, 1 j * x j) = 1 / 2 * ∑ j, 1 j * 1 j
    simp only [Pi.one_apply, one_mul, Fin.sum_const, nsmul_one] at c
    --> c : (avg fun x => (∑ x_1, x x_1) * ∑ x_1, x x_1) = 1 / 2 * ↑n
    have : ∑ j, C i j = avg (fun x => k x * (x i - (n : ℝ)⁻¹ * ∑ j, x j - m i) * ∑ j, x j) +
        (n : ℝ)⁻¹ * avg fun x => k x * ((∑ j, x j) * ∑ j, x j) := by
      simp only [hC]; merge_avg
      --> ⊢ (avg fun x => ∑ i_1, k x * (x i - m i) * (x i_1 - m i_1)) = avg fun x => … + (↑n)⁻¹ * (k x * ((∑ j, x j) * ∑ j, x j))
      exact avg_congr fun x => by rw [← Finset.mul_sum, Finset.sum_sub_distrib, m0]; /-> x : Fin n → ℝ  ⊢ k x * (x i - m i) * (∑ x_1, x x_1 - 0) = … -/ ring
    rw [this, a, b, c]; field_simp; /-> ⊢ 0 * 2 + avg k = avg k -/ ring
  have col (j) : ∑ i, C i j = avg k / 2 := by simp only [← row j, hC, mul_right_comm]
  refine ⟨∑ j, b j * m j, ?_⟩
  --> ⊢ (avg fun x => k x * (∑ j, b j * x j - ∑ j, b j * m j) ^ 2) ≤ (∑ j, b j ^ 2) / 2 * avg k
  calc _ = ∑ i, ∑ j, b i * b j * C i j := ?_
    _ ≤ ∑ i, ∑ j, (b i ^ 2 / 2 * C i j + b j ^ 2 / 2 * C i j) := by
      gcongr with i _ j; /-> i : Fin n;  a✝¹ : i ∈ Finset.univ;  j : Fin n;  a✝ : j ∈ Finset.univ  ⊢ b i * b j * C i j ≤ b i ^ 2 / 2 * C i j + b j ^ 2 / 2 * C i j -/ linarith only [mul_nonneg (sq_nonneg (b i - b j)) (pos i j)]
    _ = _ := ?_
  --> ⊢ (avg fun x => k x * (∑ j, b j * x j - ∑ j, b j * m j) ^ 2) = ∑ i, ∑ j, b i * b j * C i j
  · simp only [hC]; merge_avg
    --> ⊢ … = avg fun x => ∑ i, ∑ i_1, b i * b i_1 * (k x * (x i - m i) * (x i_1 - m i_1))
    refine avg_congr fun x => ?_
    --> x : Fin n → ℝ
    --> ⊢ k x * (∑ j, b j * x j - ∑ j, b j * m j) ^ 2 = ∑ i, ∑ i_1, b i * b i_1 * (k x * (x i - m i) * (x i_1 - m i_1))
    rw [← Finset.sum_sub_distrib, sq, Finset.sum_mul_sum]
    --> ⊢ k x * ∑ i, ∑ j, (b i * x i - b i * m i) * (b j * x j - b j * m j) = …
    simp only [Finset.mul_sum]
    --> ⊢ ∑ x_1, ∑ i, k x * ((b x_1 * x x_1 - b x_1 * m x_1) * (b i * x i - b i * m i)) = …
    exact Finset.sum_congr rfl fun i _ => Finset.sum_congr rfl fun j _ => by ring
  --> ⊢ ∑ i, ∑ j, (b i ^ 2 / 2 * C i j + b j ^ 2 / 2 * C i j) = (∑ j, b j ^ 2) / 2 * avg k
  · simp only [Finset.sum_add_distrib, ← Finset.mul_sum, row]
    --> ⊢ ∑ x, b x ^ 2 / 2 * (avg k / 2) + ∑ x, ∑ x_1, b x_1 ^ 2 / 2 * C x x_1 = (∑ j, b j ^ 2) / 2 * avg k
    rw [Finset.sum_comm]
    --> ⊢ ∑ x, b x ^ 2 / 2 * (avg k / 2) + ∑ y, ∑ x, b y ^ 2 / 2 * C x y = (∑ j, b j ^ 2) / 2 * avg k
    simp only [← Finset.mul_sum, col, ← Finset.sum_mul, ← Finset.sum_div]
    --> ⊢ (∑ i, b i ^ 2) / 2 * (avg k / 2) + (∑ i, b i ^ 2) / 2 * (avg k / 2) = (∑ i, b i ^ 2) / 2 * avg k
    ring

def lo (z : Fin (n + n) → ℝ) (i : Fin n) : ℝ := z (i.castAdd n) ⊓ z (i.natAdd n)

def hi (z : Fin (n + n) → ℝ) (i : Fin n) : ℝ := z (i.castAdd n) ⊔ z (i.natAdd n)

theorem cover_line {G : ℝ → ℝ → ℝ≥0∞} {f g : ℝ → ℝ≥0∞} (hG : Measurable (uncurry G)) (hf : Measurable f)
    (hg : Measurable g) (l : ∀ x y, x ≤ y → G x y * G y x ≤ G x x * G y y)
    (h : ∀ x y, G x y ≤ f (x ⊓ y) * g (x ⊔ y)) : ∫⁻ x, ∫⁻ y, G x y ≤ (∫⁻ x, f x) * ∫⁻ x, g x := by
  have e {G : ℝ → ℝ → ℝ≥0∞} (hG : Measurable (uncurry G)) : 2 * ∫⁻ x, ∫⁻ y, G x y
      = ∫⁻ p, uncurry G p + uncurry G p.swap ∂(Measure.prod volume volume) := by
    rw [lintegral_add_left hG, lintegral_prod_swap, lintegral_prod _ hG.aemeasurable, two_mul]; /-> ⊢ (∫⁻ (x : ℝ) (y : ℝ), G x y) + ∫⁻ (x : ℝ) (y : ℝ), G x y = ∫⁻ (x : ℝ), ∫⁻ (y : ℝ), uncurry G (x, y) ∂volume ∂volume + ∫⁻ (x : ℝ), ∫⁻ (y : ℝ), uncurry G (x, y) ∂volume ∂volume -/ rfl
  have key {x y : ℝ} (hxy : x ≤ y) : G x y + G y x ≤ f x * g y + f y * g x := by
    refine Gap.ad_aux (by simpa [hxy] using h x y) (by simpa [hxy] using h y x)
      ((l x y hxy).trans ((mul_le_mul' (h x x) (h y y)).trans_eq ?_))
    --> ⊢ f (min x x) * g (max x x) * (f (min y y) * g (max y y)) = f x * g y * (f y * g x)
    simp only [min_self, max_self]; /-> ⊢ f x * g x * (f y * g y) = f x * g y * (f y * g x) -/ ring
  rw [← ENNReal.mul_le_mul_iff_right (a := 2) (by simp) (by simp), e hG,
    ← lintegral_lintegral_mul hf.aemeasurable hg.aemeasurable, e (by fun_prop)]
  --> ⊢ ∫⁻ (p : ℝ × ℝ), uncurry G p + uncurry G p.swap ∂volume.prod volume ≤ ∫⁻ (p : ℝ × ℝ), uncurry (fun x y => f x * g y) p + uncurry (fun x y => f x * g y) p.swap ∂volume.prod volume
  exact lintegral_mono fun p => (le_total p.1 p.2).elim key fun hp =>
    (add_comm _ _).trans_le ((key hp).trans_eq (add_comm _ _))

theorem cover_pi {G : (Fin (n + n) → ℝ) → ℝ≥0∞} {f g : (Fin n → ℝ) → ℝ≥0∞} (hG : Measurable G)
    (hf : Measurable f) (hg : Measurable g) (l : ∀ x y, G x * G y ≤ G (x ⊓ y) * G (x ⊔ y))
    (h : ∀ z, G z ≤ f (lo z) * g (hi z)) : ∫⁻ z, G z ≤ (∫⁻ x, f x) * ∫⁻ x, g x := by
  suffices ∀ s : Finset (Fin n), ∃ t : Finset (Fin (n + n)),
      (∀ i : Fin n, (i.castAdd n ∈ t ↔ i ∈ s) ∧ (i.natAdd n ∈ t ↔ i ∈ s)) ∧ ∀ z,
      lmarginal (fun _ => volume) t G z ≤
        lmarginal (fun _ => volume) s f (lo z) * lmarginal (fun _ => volume) s g (hi z) by
    --> this : ∀ (s : Finset (Fin n)), ∃ t, (∀ (i : Fin n), (Fin.castAdd n i ∈ t ↔ i ∈ s) ∧ (Fin.natAdd n i ∈ t ↔ i ∈ s)) ∧ ∀ (z : Fin (n + n) → ℝ), (∫⋯∫⁻_t, G ∂fun x => volume) z ≤ (∫⋯∫⁻_s, f ∂fun x => volume) (lo z) * (∫⋯∫⁻_s, g ∂fun x => volume) (hi z)
    obtain ⟨t, ht, H⟩ := this .univ
    --> t : Finset (Fin (n + n))
    --> ht : ∀ (i : Fin n), (Fin.castAdd n i ∈ t ↔ i ∈ Finset.univ) ∧ (Fin.natAdd n i ∈ t ↔ i ∈ Finset.univ)
    --> H : ∀ (z : Fin (n + n) → ℝ), (∫⋯∫⁻_t, G ∂fun x => volume) z ≤ (∫⋯∫⁻_Finset.univ, f ∂fun x => volume) (lo z) * (∫⋯∫⁻_Finset.univ, g ∂fun x => volume) (hi z)
    obtain rfl : t = .univ := Finset.eq_univ_of_forall
      (Fin.addCases (fun i => (ht i).1.2 (Finset.mem_univ _)) fun i => (ht i).2.2 (Finset.mem_univ _))
    simpa only [lmarginal_univ, ← volume_pi] using H 0
  --> ⊢ ∀ (s : Finset (Fin n)), ∃ t, (∀ (i : Fin n), (Fin.castAdd n i ∈ t ↔ i ∈ s) ∧ (Fin.natAdd n i ∈ t ↔ i ∈ s)) ∧ ∀ (z : Fin (n + n) → ℝ), (∫⋯∫⁻_t, G ∂fun x => volume) z ≤ (∫⋯∫⁻_s, f ∂fun x => volume) (lo z) * (∫⋯∫⁻_s, g ∂fun x => volume) (hi z)
  intro s
  --> s : Finset (Fin n)
  induction s using Finset.induction_on with
  --> ⊢ ∃ t, (∀ (i : Fin n), (Fin.castAdd n i ∈ t ↔ i ∈ ∅) ∧ (Fin.natAdd n i ∈ t ↔ i ∈ ∅)) ∧ ∀ (z : Fin (n + n) → ℝ), (∫⋯∫⁻_t, G ∂fun x => volume) z ≤ (∫⋯∫⁻_∅, f ∂fun x => volume) (lo z) * (∫⋯∫⁻_∅, g ∂fun x => volume) (hi z)
  | empty => exact ⟨∅, by simp, by simpa only [lmarginal_empty] using h⟩
  | insert i s his ih =>
  --> i : Fin n;  his : i ∉ s
  --> ih : ∃ t, (∀ (i : Fin n), (Fin.castAdd n i ∈ t ↔ i ∈ s) ∧ (Fin.natAdd n i ∈ t ↔ i ∈ s)) ∧ ∀ (z : Fin (n + n) → ℝ), (∫⋯∫⁻_t, G ∂fun x => volume) z ≤ (∫⋯∫⁻_s, f ∂fun x => volume) (lo z) * (∫⋯∫⁻_s, g ∂fun x => volume) (hi z)
  --> ⊢ ∃ t, (∀ (i_1 : Fin n), (Fin.castAdd n i_1 ∈ t ↔ i_1 ∈ insert i s) ∧ (Fin.natAdd n i_1 ∈ t ↔ i_1 ∈ insert i s)) ∧ ∀ (z : Fin (n + n) → ℝ), (∫⋯∫⁻_t, G ∂fun x => volume) z ≤ (∫⋯∫⁻_insert i s, f ∂fun x => volume) (lo z) * (∫⋯∫⁻_insert i s, g ∂fun x => volume) (hi z)
  obtain ⟨t, ht, H⟩ := ih
  --> t : Finset (Fin (n + n))
  --> ht : ∀ (i : Fin n), (Fin.castAdd n i ∈ t ↔ i ∈ s) ∧ (Fin.natAdd n i ∈ t ↔ i ∈ s)
  --> H : ∀ (z : Fin (n + n) → ℝ), (∫⋯∫⁻_t, G ∂fun x => volume) z ≤ (∫⋯∫⁻_s, f ∂fun x => volume) (lo z) * (∫⋯∫⁻_s, g ∂fun x => volume) (hi z)
  have ne (i j : Fin n) : i.castAdd n ≠ j.natAdd n := Fin.ne_of_lt (i.2.trans_le (n.le_add_right j))
  have ne' (i j) := (ne i j).symm
  --> ne' : ∀ (i j : Fin n), Fin.natAdd n j ≠ Fin.castAdd n i
  refine ⟨insert (i.castAdd n) (insert (i.natAdd n) t), fun j => by
    --> j : Fin n
    --> ⊢ (Fin.castAdd n j ∈ insert (Fin.castAdd n i) (insert (Fin.natAdd n i) t) ↔ j ∈ insert i s) ∧ (Fin.natAdd n j ∈ insert (Fin.castAdd n i) (insert (Fin.natAdd n i) t) ↔ j ∈ insert i s)
    simp only [Finset.mem_insert, ht, ne, ne', Fin.castAdd_inj, Fin.natAdd_inj, false_or, and_self], fun z => ?_⟩
  --> z : Fin (n + n) → ℝ
  --> ⊢ (∫⋯∫⁻_insert (Fin.castAdd n i) (insert (Fin.natAdd n i) t), G ∂fun x => volume) z ≤ …
  rw [lmarginal_insert _ hf his, lmarginal_insert _ hg his,
    lmarginal_insert _ hG (by simpa only [Finset.mem_insert, ne, ht, false_or])]
  --> ⊢ ∫⁻ (xᵢ : ℝ), (∫⋯∫⁻_insert (Fin.natAdd n i) t, G ∂fun x => volume) (update z (Fin.castAdd n i) xᵢ) ∂volume ≤ (∫⁻ (xᵢ : ℝ), (∫⋯∫⁻_s, f ∂fun x => volume) (update (lo z) i xᵢ) ∂volume) * ∫⁻ (xᵢ : ℝ), (∫⋯∫⁻_s, g ∂fun x => volume) (update (hi z) i xᵢ) ∂volume
  simp only [lmarginal_insert _ hG (mt (ht i).2.1 his)]
  --> ⊢ ∫⁻ (xᵢ : ℝ), ∫⁻ (xᵢ_1 : ℝ), (∫⋯∫⁻_t, G ∂fun x => volume) (update (update z (Fin.castAdd n i) xᵢ) (Fin.natAdd n i) xᵢ_1) ∂volume ∂volume ≤ …
  refine cover_line ((hG.lmarginal _).comp (f := fun p : ℝ × ℝ => update (update z _ p.1) _ p.2) (by fun_prop))
    ((hf.lmarginal _).comp (measurable_update _)) ((hg.lmarginal _).comp (measurable_update _))
    (fun x y hxy => (Gap.ad_marginal hG hG hG hG l t _ _).trans_eq ?_) fun x y => (H _).trans_eq ?_
  --> x y : ℝ;  hxy : x ≤ y  ⊢ (long)
  · refine congrArg₂ _ (congrArg _ (funext fun j => ?_)) (congrArg _ (funext fun j => ?_)) <;>
      simp only [Pi.inf_apply, Pi.sup_apply, update_apply] <;> split_ifs <;> simp [hxy]
  --> x y : ℝ
  --> ⊢ (∫⋯∫⁻_s, f ∂fun x => volume) (lo (update (update z (Fin.castAdd n i) x) (Fin.natAdd n i) y)) * (∫⋯∫⁻_s, g ∂fun x => volume) (hi (update (update z (Fin.castAdd n i) x) (Fin.natAdd n i) y)) = (∫⋯∫⁻_s, f ∂fun x => volume) (update (lo z) i (min x y)) * (∫⋯∫⁻_s, g ∂fun x => volume) (update (hi z) i (max x y))
  · refine congrArg₂ _ (congrArg _ (funext fun j => ?_)) (congrArg _ (funext fun j => ?_)) <;>
      simp only [lo, hi, update_apply, ne, ne', Fin.castAdd_inj, Fin.natAdd_inj, if_false] <;>
      split_ifs <;> rfl

/-- The hypothesis of Ruozzi's inequality. -/
structure Cover (G : (Fin (n + n) → ℝ) → ℝ) (f g : (Fin n → ℝ) → ℝ) : Prop where
  lsm : LSM G
  p₁ : ∀ x, 0 ≤ f x
  p₂ : ∀ x, 0 ≤ g x
  le : ∀ z, G z ≤ f (lo z) * g (hi z)

variable {F G : (Fin (n + n) → ℝ) → ℝ}

theorem Cover.mul (h : Cover F f₁ f₂) (h' : Cover G f g) :
    Cover (fun z => F z * G z) (fun x => f₁ x * f x) fun x => f₂ x * g x :=
  ⟨h.1.mul h'.1, fun x => mul_nonneg (h.2 x) (h'.2 x), fun x => mul_nonneg (h.3 x) (h'.3 x), fun z =>
    (mul_le_mul (h.4 z) (h'.4 z) (h'.1.1 z) ((h.1.1 z).trans (h.4 z))).trans_eq (mul_mul_mul_comm ..)⟩

theorem cover_ker (w : Fin (n + n) → ℝ) : Cover (ker w) (ker (lo w)) (ker (hi w)) :=
  ⟨lsm_exp fun j t => 2 * w j * t - w j ^ 2, fun _ => exp_nonneg _, fun _ => exp_nonneg _, fun z => by
    --> ⊢ ker w z ≤ ker (lo w) (lo z) * ker (hi w) (hi z)
    rw [ker, Fin.sum_univ_add, exp_add]; /-> ⊢ rexp (∑ i, (2 * w (Fin.castAdd n i) * z (Fin.castAdd n i) - w (Fin.castAdd n i) ^ 2)) * rexp (∑ i, (2 * w (Fin.natAdd n i) * z (Fin.natAdd n i) - w (Fin.natAdd n i) ^ 2)) ≤ … -/ exact (ad_ker _ _).le _ _⟩

theorem Cover.avg (h : Cover G f g) (hG : Tm G) (hf : Tm f) (hg : Tm g) : avg G ≤ avg f * avg g := by
  have b : Cover (n := n) bell bell bell := ⟨lsm_bell, lsm_bell.1, lsm_bell.1, fun z => by
    --> z : Fin (n + n) → ℝ  ⊢ bell z ≤ bell (lo z) * bell (hi z)
    simp only [bell, mul_mul_mul_comm _ (exp _), ← exp_add, ← neg_add, Fin.sum_univ_add, pow_add,
      ← Finset.sum_add_distrib, lo, hi, fn_min_add_fn_max fun t : ℝ => t ^ 2, le_refl]⟩
  replace b := b.mul h
  --> b : Cover (fun z => bell z * G z) (fun x => bell x * f x) fun x => bell x * g x
  rw [← ENNReal.ofReal_le_ofReal_iff (mul_nonneg (avg_nonneg h.p₁) (avg_nonneg h.p₂)),
    ENNReal.ofReal_mul (avg_nonneg h.p₁), ofReal_avg hG h.1.1, ofReal_avg hf h.p₁, ofReal_avg hg h.p₂]
  --> ⊢ ∫⁻ (x : Fin (n + n) → ℝ), ENNReal.ofReal (bell x * G x) ≤ (∫⁻ (x : Fin n → ℝ), ENNReal.ofReal (bell x * f x)) * ∫⁻ (x : Fin n → ℝ), ENNReal.ofReal (bell x * g x)
  exact cover_pi (measurable_ofReal hG) (measurable_ofReal hf) (measurable_ofReal hg) (ad_ofReal b.1)
    fun z => (ENNReal.ofReal_le_ofReal (b.4 z)).trans_eq (ENNReal.ofReal_mul (b.2 _))

end

end W.Ring
end

section -- W.Ring.Mehler
/-! The Ornstein–Uhlenbeck semigroup, parametrised by an angle. -/

namespace W.Ring
open MeasureTheory ProbabilityTheory Real Crit Filter Topology

noncomputable section

variable {n : ℕ} {f g k : (Fin n → ℝ) → ℝ} {s : ℝ}

def meh (s : ℝ) (f : (Fin n → ℝ) → ℝ) (x : Fin n → ℝ) : ℝ := avg fun z => f (cos s • x + sin s • z)

def gdot (f g : (Fin n → ℝ) → ℝ) (x : Fin n → ℝ) : ℝ := ∑ j, pd j f x * pd j g x

theorem gdot_nonneg (f : (Fin n → ℝ) → ℝ) (x : Fin n → ℝ) : 0 ≤ gdot f f x :=
  Finset.sum_nonneg fun _ _ => mul_self_nonneg _

theorem tame_gdot (hf : Reg f) (hg : Reg g) : Tm (gdot f g) := by unfold gdot; /-> ⊢ Tm fun x => ∑ j, pd j f x * pd j g x -/ tame_fn

theorem tame_meh (hf : Tm f) (s : ℝ) : Tm (meh s f) := (tame_avg (tame_comb hf (cos s) (sin s)) :)

macro_rules | `(tactic| tame_step) => `(tactic| first | apply tame_gdot | apply tame_meh | apply tame_ker)

def Acute (s : ℝ) : Prop := 0 < sin s ∧ 0 < cos s

theorem eventually_acute : ∀ᶠ s in 𝓝[>] 0, 0 < s ∧ Acute s := by
  filter_upwards [Ioo_mem_nhdsGT pi_div_two_pos] with s ⟨h0, h1⟩
  --> s : ℝ;  h0 : 0 < s;  h1 : s < π / 2
  exact ⟨h0, sin_pos_of_pos_of_lt_pi h0 (by linarith), cos_pos_of_mem_Ioo ⟨by linarith, h1⟩⟩

theorem meh_const (s c : ℝ) : meh s (fun _ : Fin n → ℝ => c) = fun _ => c := funext fun _ => avg_const c

theorem meh_add (hs : Acute s) (f : (Fin n → ℝ) → ℝ) (x v : Fin n → ℝ) :
    meh s f (x + v) = avg fun z => f (cos s • x + sin s • z) * ker ((cos s / sin s) • v) z := by
  rw [← avg_shift]
  --> ⊢ meh s f (x + v) = avg fun z => f (cos s • x + sin s • ((cos s / sin s) • v + z))
  simp only [meh, smul_add, smul_smul, mul_div_cancel₀ _ hs.1.ne', add_assoc]

theorem meh_eq (hs : Acute s) (f : (Fin n → ℝ) → ℝ) (x : Fin n → ℝ) :
    meh s f x = avg fun z => f (0 + sin s • z) * ker ((cos s / sin s) • x) z := by
  simpa only [zero_add, smul_zero] using meh_add hs f 0 x

theorem avg_mul_ker (f : (Fin n → ℝ) → ℝ) (w : Fin n → ℝ) :
    avg (fun z => f z * ker w z) = exp (-∑ j, w j ^ 2) * lap (fun j z => 2 * z j) f w := by
  rw [lap, mul_avg]
  --> ⊢ (avg fun z => f z * ker w z) = avg fun x => rexp (-∑ j, w j ^ 2) * (f x * rexp (∑ i, w i * (2 * x i)))
  refine avg_congr fun z => ?_
  --> z : Fin n → ℝ  ⊢ f z * ker w z = rexp (-∑ j, w j ^ 2) * (f z * rexp (∑ i, w i * (2 * z i)))
  rw [ker, mul_left_comm, ← exp_add, neg_add_eq_sub, Finset.sum_sub_distrib]
  --> ⊢ f z * rexp (∑ x, 2 * w x * z x - ∑ x, w x ^ 2) = f z * rexp (∑ i, w i * (2 * z i) - ∑ j, w j ^ 2)
  simp only [mul_assoc, mul_left_comm]

theorem contDiff_meh (hs : Acute s) (hf : Tm f) : ContDiff ℝ 1 (meh s f) := by
  have := contDiff_lap (fun j => (slow_apply j).const_mul 2) (tame_affine hf 0 (sin s))
  --> this : ContDiff ℝ 1 (lap (fun j x => 2 * x j) fun z => f (0 + sin s • z))
  rw [funext (meh_eq hs f)]
  --> ⊢ ContDiff ℝ 1 fun x => avg fun z => f (0 + sin s • z) * ker ((cos s / sin s) • x) z
  simp only [avg_mul_ker]
  --> ⊢ ContDiff ℝ 1 fun x => rexp (-∑ j, ((cos s / sin s) • x) j ^ 2) * lap (fun j z => 2 * z j) (fun z => f (0 + sin s • z)) ((cos s / sin s) • x)
  exact .mul (by simp only [Pi.smul_apply]; fun_prop) (this.comp (contDiff_const_smul _))

theorem pd_meh (hs : Acute s) (hf : Tm f) (j : Fin n) (x : Fin n → ℝ) :
    pd j (meh s f) x = cos s / sin s * avg fun z => 2 * z j * f (cos s • x + sin s • z) := by
  refine pd_eq (contDiff_meh hs hf) ?_
  --> ⊢ HasDerivAt (fun t => meh s f (x + t • Pi.single j 1)) (cos s / sin s * …) 0
  simp only [meh_add hs, avg_mul_ker]
  --> ⊢ HasDerivAt (fun t => rexp (-∑ j_1, ((cos s / sin s) • t • Pi.single j 1) j_1 ^ 2) * lap (fun j z => 2 * z j) (fun z => f (cos s • x + sin s • z)) ((cos s / sin s) • t • Pi.single j 1)) … 0
  refine HasDerivAt.congr_deriv ((((grad_sq _).map (hasDerivAt_neg _).exp).mul
    (grad_lap (fun j => (slow_apply j).const_mul 2) (tame_affine hf (cos s • x) (sin s)) _)).curve
    (((hasDerivAt_id' (0 : ℝ)).smul_const (Pi.single j 1 : Fin n → ℝ)).fun_const_smul (cos s / sin s)) :) ?_
  simp [Pi.single_apply, lap, mul_comm (cos s / sin s)]

theorem reg_meh (hs : Acute s) (hf : Tm f) : Reg (meh s f) :=
  ⟨contDiff_meh hs hf, tame_meh hf s, fun j => ((tame_avg (((tame_snd (tame_apply j)).const_mul 2).mul
    (tame_comb hf (cos s) (sin s)))).const_mul _).congr (pd_meh hs hf j)⟩

theorem avg_avg {F : (Fin n → ℝ) × (Fin n → ℝ) → ℝ} (hF : Tm F) :
    (avg fun x => avg fun z => F (x, z)) = ∫ p, F p ∂(gam n).prod (gam n) :=
  (integral_prod _ (integrable_gam₂ hF)).symm

theorem meh_symm (hf : Tm f) (hg : Tm g) (s : ℝ) :
    avg (fun x => f x * meh s g x) = avg fun x => g x * meh s f x := by
  simp only [meh, mul_avg]
  --> ⊢ (avg fun x => avg fun x_1 => f x * g (cos s • x + sin s • x_1)) = avg fun x => avg fun x_1 => g x * f (cos s • x + sin s • x_1)
  have e (x z : Fin n → ℝ) : cos s • (cos s • x + sin s • z) + sin s • (sin s • x - cos s • z) = x := by
    linear_combination (norm := module) cos_sq_add_sin_sq s • x
  refine (avg_avg ((tame_fst hf).mul (tame_comb hg (cos s) (sin s)))).trans (.trans ?_ ((integral_gam₂
    (fun p => (cos s • p.1 + sin s • p.2, sin s • p.1 - cos s • p.2)) ⟨fun p q => ?_, fun c p => ?_⟩ (fun p => Prod.ext (e ..) ?_)
    (fun p => Finset.sum_congr rfl fun j _ => ?_) _).trans (avg_avg ((tame_fst hg).mul (tame_comb hf (cos s) (sin s)))).symm))
  --> ⊢ ∫ (p : (Fin n → ℝ) × (Fin n → ℝ)), f p.1 * g (cos s • p.1 + sin s • p.2) ∂(gam n).prod (gam n) = ∫ (p : (Fin n → ℝ) × (Fin n → ℝ)), g (cos s • p.1 + sin s • p.2, sin s • p.1 - cos s • p.2).1 * f (cos s • (cos s • p.1 + sin s • p.2, sin s • p.1 - cos s • p.2).1 + sin s • (cos s • p.1 + sin s • p.2, sin s • p.1 - cos s • p.2).2) ∂(gam n).prod (gam n)
  · simp only [e, mul_comm]
  --> p q : (Fin n → ℝ) × (Fin n → ℝ)
  --> ⊢ (cos s • (p + q).1 + sin s • (p + q).2, sin s • (p + q).1 - cos s • (p + q).2) = (cos s • p.1 + sin s • p.2, sin s • p.1 - cos s • p.2) + (cos s • q.1 + sin s • q.2, sin s • q.1 - cos s • q.2)
  iterate 2 ext <;> dsimp <;> ring
  --> p : (Fin n → ℝ) × (Fin n → ℝ)
  --> ⊢ ((fun p => (cos s • p.1 + sin s • p.2, sin s • p.1 - cos s • p.2)) ((fun p => (cos s • p.1 + sin s • p.2, sin s • p.1 - cos s • p.2)) p)).2 = p.2
  · linear_combination (norm := (dsimp only; module)) cos_sq_add_sin_sq s • p.2
  --> p : (Fin n → ℝ) × (Fin n → ℝ);  j : Fin n;  x✝ : j ∈ Finset.univ
  --> ⊢ (cos s • p.1 + sin s • p.2, sin s • p.1 - cos s • p.2).1 j ^ 2 + (cos s • p.1 + sin s • p.2, sin s • p.1 - cos s • p.2).2 j ^ 2 = p.1 j ^ 2 + p.2 j ^ 2
  · dsimp; /-> ⊢ (cos s * p.1 j + sin s * p.2 j) ^ 2 + (sin s * p.1 j - cos s * p.2 j) ^ 2 = p.1 j ^ 2 + p.2 j ^ 2 -/ linear_combination (p.1 j ^ 2 + p.2 j ^ 2) * cos_sq_add_sin_sq s

theorem avg_meh (hf : Tm f) (s : ℝ) : avg (meh s f) = avg f := by
  simpa only [meh_const, one_mul, mul_one] using meh_symm (.const 1) hf s

theorem Invar.meh (hf : Invar f) (s : ℝ) : Invar (meh s f) := fun x t => avg_congr fun z => by
  --> ⊢ f (cos s • (x + fun x => t) + sin s • z) = f (cos s • x + sin s • z)
  rw [smul_add, add_right_comm]; /-> ⊢ f (cos s • x + sin s • z + cos s • fun x => t) = f (cos s • x + sin s • z) -/ exact hf _ (cos s * t)

theorem smul_inf_sup {c : ℝ} (hc : 0 ≤ c) (x y : Fin n → ℝ) :
    c • (x ⊓ y) = c • x ⊓ c • y ∧ c • (x ⊔ y) = c • x ⊔ c • y :=
  ⟨funext fun _ => mul_min_of_nonneg _ _ hc, funext fun _ => mul_max_of_nonneg _ _ hc⟩

theorem LSM.meh (h : LSM k) (hk : Tm k) (hs : Acute s) : LSM (meh s k) := by
  have p (x) : 0 ≤ Ring.meh s k x := avg_nonneg fun _ => h.1 _
  refine ⟨p, p, p, p, fun x y => ?_⟩
  --> x y : Fin n → ℝ  ⊢ Ring.meh s k x * Ring.meh s k y ≤ Ring.meh s k (x ⊓ y) * Ring.meh s k (x ⊔ y)
  simp only [meh_eq hs, smul_inf_sup (div_pos hs.2 hs.1).le]
  --> ⊢ ((avg fun z => k (0 + sin s • z) * ker ((cos s / sin s) • x) z) * avg fun z => k (0 + sin s • z) * ker ((cos s / sin s) • y) z) ≤ (avg fun z => k (0 + sin s • z) * ker ((cos s / sin s) • x ⊓ (cos s / sin s) • y) z) * avg fun z => k (0 + sin s • z) * ker ((cos s / sin s) • x ⊔ (cos s / sin s) • y) z
  have := tame_affine hk 0 (sin s)
  --> this : Tm fun z => k (0 + sin s • z)
  exact ad_avg ((h.affine 0 hs.1.le).mul (ad_ker _ _))

theorem Good.meh (h : Good k) (hs : Acute s) : Good (meh s k) :=
  ⟨tame_meh h.1 s, h.2.meh h.1 hs, h.3.meh s⟩

theorem Cover.meh {G : (Fin (n + n) → ℝ) → ℝ} (h : Cover G f f) (hG : Tm G) (hf : Tm f) (hs : Acute s) :
    Cover (meh s G) (meh s f) (meh s f) := by
  have e {c : ℝ} (hc : 0 < c) (z : Fin (n + n) → ℝ) : c • lo z = lo (c • z) ∧ c • hi z = hi (c • z) :=
    smul_inf_sup hc.le _ _
  have p (x) : 0 ≤ Ring.meh s f x := avg_nonneg fun _ => h.2 _
  refine ⟨h.1.meh hG hs, p, p, fun z => ?_⟩
  --> z : Fin (n + n) → ℝ  ⊢ Ring.meh s G z ≤ Ring.meh s f (lo z) * Ring.meh s f (hi z)
  simp only [meh_eq hs, e (div_pos hs.2 hs.1)]
  --> ⊢ (Ring.avg fun z_1 => G (0 + sin s • z_1) * ker ((cos s / sin s) • z) z_1) ≤ (Ring.avg fun z_1 => f (0 + sin s • z_1) * ker (lo ((cos s / sin s) • z)) z_1) * Ring.avg fun z_1 => f (0 + sin s • z_1) * ker (hi ((cos s / sin s) • z)) z_1
  have := tame_affine hf 0 (sin s)
  --> this : Tm fun z => f (0 + sin s • z)
  have := tame_affine hG 0 (sin s)
  --> this : Tm fun z => G (0 + sin s • z)
  refine (Cover.mul ⟨h.1.affine 0 hs.1.le, fun _ => h.2 _, fun _ => h.2 _, fun z => ?_⟩ (cover_ker _)).avg
    (by tame_fn) (by tame_fn) (by tame_fn)
  --> ⊢ G (0 + sin s • z) ≤ f (0 + sin s • lo z) * f (0 + sin s • hi z)
  simpa only [zero_add, e hs.1] using h.4 _

/-- Bessel's inequality for the conditional expectation `F` of `f`, with a weight. -/
theorem bessel [NeZero n] (hs : Acute s) (hk : Good k) (hf : Tm f) {F : (Fin n → ℝ) → ℝ}
    (hF : ContDiff ℝ 1 F) (e : ∀ x, meh s (fun x => k x * f x) x = meh s k x * F x) {x : Fin n → ℝ}
    (h0 : 0 < meh s k x) :
    meh s k x * (F x ^ 2 + tan s ^ 2 / 2 * gdot F F x) ≤ meh s (fun x => k x * f x ^ 2) x := by
  have tk := tame_affine hk.1 (cos s • x) (sin s)
  --> tk : Tm fun z => k (cos s • x + sin s • z)
  have tf := tame_affine hf (cos s • x) (sin s)
  --> tf : Tm fun z => f (cos s • x + sin s • z)
  have d (j) := ((grad (contDiff_meh hs hk.1) x).mul (grad hF x)).2 j
  --> d : ∀ (j : Fin n), pd j (fun x => meh s k x * F x) x = meh s k x * pd j F x + F x * pd j (meh s k) x
  simp only [← e, pd_meh hs (hk.1.mul hf), pd_meh hs hk.1] at d
  --> d : ∀ (j : Fin n), (cos s / sin s * avg fun z => 2 * z j * (k (cos s • x + sin s • z) * f (cos s • x + sin s • z))) = meh s k x * pd j F x + F x * (cos s / sin s * avg fun z => 2 * z j * k (cos s • x + sin s • z))
  obtain ⟨c, hc⟩ := (hk.affine (cos s • x) hs.1.le).cov h0 fun j => tan s * pd j F x
  --> c : ℝ
  --> hc : (avg fun x_1 => k (cos s • x + sin s • x_1) * (∑ j, tan s * pd j F x * x_1 j - c) ^ 2) ≤ (∑ j, (tan s * pd j F x) ^ 2) / 2 * avg fun z => k (cos s • x + sin s • z)
  specialize e x
  --> e : meh s (fun x => k x * f x) x = meh s k x * F x
  unfold meh at e d ⊢
  --> e : (avg fun z => (fun x => k x * f x) (cos s • x + sin s • z)) = (avg fun z => k (cos s • x + sin s • z)) * F x
  --> d : ∀ (j : Fin n), … = (avg fun z => k (cos s • x + sin s • z)) * pd j F x + …
  --> ⊢ (avg fun z => k (cos s • x + sin s • z)) * … ≤ avg fun z => (fun x => k x * f x ^ 2) (cos s • x + sin s • z)
  obtain ⟨y, hy⟩ : ∃ y : (Fin n → ℝ) → Fin n → ℝ, ∀ z, cos s • x + sin s • z = y z := ⟨_, fun _ => rfl⟩
  simp only [hy] at tk tf d hc e ⊢
  --> tk : Tm fun z => k (y z);  tf : Tm fun z => f (y z)
  --> d : ∀ (j : Fin n), (cos s / sin s * avg fun z => 2 * z j * (k (y z) * f (y z))) = (avg fun z => k (y z)) * pd j F x + F x * (cos s / sin s * avg fun z => 2 * z j * k (y z))
  --> hc : (avg fun x_1 => k (y x_1) * …) ≤ (∑ j, (tan s * pd j F x) ^ 2) / 2 * avg fun z => k (y z)
  --> e : (avg fun z => k (y z) * f (y z)) = (avg fun z => k (y z)) * F x
  --> ⊢ (avg fun z => k (y z)) * (F x ^ 2 + tan s ^ 2 / 2 * gdot F F x) ≤ avg fun z => k (y z) * f (y z) ^ 2
  have h1 : avg (fun z => 2 * k (y z) * (f (y z) - F x) * ∑ j, tan s * pd j F x * z j)
      = (∑ j, (tan s * pd j F x) ^ 2) * avg fun z => k (y z) := by
    trans ∑ j, tan s * pd j F x *
      (avg (fun z => 2 * z j * (k (y z) * f (y z))) - F x * avg fun z => 2 * z j * k (y z))
    --> ⊢ … = ∑ j, tan s * pd j F x * ((avg fun z => 2 * z j * (k (y z) * f (y z))) - F x * avg fun z => 2 * z j * k (y z))
    · merge_avg; simp only [Finset.mul_sum]
      --> ⊢ (avg fun z => ∑ i, 2 * k (y z) * (f (y z) - F x) * (tan s * pd i F x * z i)) = avg fun x_1 => ∑ i, tan s * pd i F x * (2 * x_1 i * (k (y x_1) * f (y x_1)) - F x * (2 * x_1 i * k (y x_1)))
      exact avg_congr fun z => Finset.sum_congr rfl fun j _ => by ring
    --> ⊢ ∑ j, tan s * pd j F x * ((avg fun z => 2 * z j * (k (y z) * f (y z))) - F x * avg fun z => 2 * z j * k (y z)) = …
    rw [Finset.sum_mul]
    --> ⊢ … = ∑ i, (tan s * pd i F x) ^ 2 * avg fun z => k (y z)
    refine Finset.sum_congr rfl fun j _ => ?_
    --> j : Fin n;  x✝ : j ∈ Finset.univ  ⊢ … = (tan s * pd j F x) ^ 2 * avg fun z => k (y z)
    have := hs.1
    --> this : 0 < sin s
    have := hs.2
    --> this : 0 < cos s
    rw [tan_eq_sin_div_cos]
    --> ⊢ sin s / cos s * pd j F x * … = (sin s / cos s * pd j F x) ^ 2 * avg fun z => k (y z)
    linear_combination (norm := skip) (sin s / cos s) ^ 2 * pd j F x * d j
    --> ⊢ … + (sin s / cos s) ^ 2 * pd j F x * ((avg fun z => k (y z)) * pd j F x + F x * (cos s / sin s * avg fun z => 2 * z j * k (y z))) - (((sin s / cos s * pd j F x) ^ 2 * avg fun z => k (y z)) + (sin s / cos s) ^ 2 * pd j F x * (cos s / sin s * avg fun z => 2 * z j * (k (y z) * f (y z)))) = 0
    field_simp; /-> ⊢ sin s * pd j F x * (cos s * ((avg fun z => 2 * z j * k (y z) * f (y z)) - …) + ((sin s * pd j F x * avg fun z => k (y z)) + cos s * F x * avg fun z => 2 * z j * k (y z)) - ((sin s * pd j F x * avg fun z => k (y z)) + cos s * avg fun z => 2 * z j * k (y z) * f (y z))) = cos s ^ 2 * 0 -/ ring
  have h2 : avg (fun z => 2 * k (y z) * (f (y z) - F x) * ∑ j, tan s * pd j F x * z j)
      + 2 * (F x - c) * (avg (fun z => k (y z) * f (y z)) - F x * avg fun z => k (y z))
      + F x ^ 2 * avg (fun z => k (y z)) ≤ avg (fun z => k (y z) * f (y z) ^ 2)
      + avg fun z => k (y z) * (∑ j, tan s * pd j F x * z j - c) ^ 2 := by
    merge_avg
    --> ⊢ (avg fun x_1 => 2 * k (y x_1) * (f (y x_1) - F x) * ∑ j, tan s * pd j F x * x_1 j + 2 * (F x - c) * (k (y x_1) * f (y x_1) - F x * k (y x_1)) + F x ^ 2 * k (y x_1)) ≤ avg fun x_1 => k (y x_1) * f (y x_1) ^ 2 + k (y x_1) * (∑ j, tan s * pd j F x * x_1 j - c) ^ 2
    refine avg_mono (by tame_fn) (by tame_fn) fun z => ?_
    --> z : Fin n → ℝ
    --> ⊢ 2 * k (y z) * (f (y z) - F x) * ∑ j, tan s * pd j F x * z j + 2 * (F x - c) * (k (y z) * f (y z) - F x * k (y z)) + F x ^ 2 * k (y z) ≤ k (y z) * f (y z) ^ 2 + k (y z) * (∑ j, tan s * pd j F x * z j - c) ^ 2
    linarith only [mul_nonneg (hk.2.1 (y z)) (sq_nonneg (f (y z) - F x + c - ∑ j, tan s * pd j F x * z j))]
  have h3 : ∑ j, (tan s * pd j F x) ^ 2 = tan s ^ 2 * gdot F F x := by
    simp only [gdot, mul_pow, Finset.mul_sum, ← sq]
  rw [h1, e] at h2
  --> h2 : (((∑ j, (tan s * pd j F x) ^ 2) * avg fun z => k (y z)) + 2 * (F x - c) * ((avg fun z => k (y z)) * F x - F x * avg fun z => k (y z)) + F x ^ 2 * avg fun z => k (y z)) ≤ …
  rw [h3] at h2 hc
  --> hc : … ≤ tan s ^ 2 * gdot F F x / 2 * avg fun z => k (y z)
  --> h2 : ((tan s ^ 2 * gdot F F x * avg fun z => k (y z)) + … + F x ^ 2 * avg fun z => k (y z)) ≤ …
  linarith only [h2, hc]

/-- The Dirichlet form is the limit of the nonlocal ones. -/
theorem tendsto_meh (hk : Tm k) (hf : Reg f) (hg : Reg g) :
    Tendsto (fun s => (s ^ 2)⁻¹ * avg fun x => k x *
      (meh s (fun x => f x * g x) x - f x * meh s g x - g x * meh s f x + f x * g x))
      (𝓝[>] 0) (𝓝 (1 / 2 * avg fun x => k x * gdot f g x)) := by
  have key {f : (Fin n → ℝ) → ℝ} (hf : Reg f) : ∃ b : (Fin n → ℝ) × (Fin n → ℝ) → ℝ, Tm b ∧ ∀ p,
      (∀ s > 0, ‖s⁻¹ * (f (cos s • p.1 + sin s • p.2) - f p.1)‖ ≤ b p) ∧
      Tendsto (fun s => s⁻¹ * (f (cos s • p.1 + sin s • p.2) - f p.1)) (𝓝[>] 0)
        (𝓝 (∑ j, pd j f p.1 * p.2 j)) := by
    choose b tb hb using fun j => tame_dom (E' := (Fin n → ℝ) × (Fin n → ℝ)) (hf.3 j) 2
    --> b : Fin n → (Fin n → ℝ) × (Fin n → ℝ) → ℝ;  tb : ∀ (j : Fin n), Tm (b j)
    --> hb : ∀ (j : Fin n) (x : (Fin n → ℝ) × (Fin n → ℝ)) (y : Fin n → ℝ), ‖y‖ ≤ 2 + 2 * ‖x‖ → |pd j f y| ≤ b j x
    choose c tc hc using fun j : Fin n => tame_dom (E' := (Fin n → ℝ) × (Fin n → ℝ)) (tame_apply j) 2
    --> c : Fin n → (Fin n → ℝ) × (Fin n → ℝ) → ℝ;  tc : ∀ (j : Fin n), Tm (c j)
    --> hc : ∀ (j : Fin n) (x : (Fin n → ℝ) × (Fin n → ℝ)) (y : Fin n → ℝ), ‖y‖ ≤ 2 + 2 * ‖x‖ → |y j| ≤ c j x
    refine ⟨fun p => ∑ j, b j p * c j p, by tame_fn, fun p => ?_⟩
    --> p : (Fin n → ℝ) × (Fin n → ℝ)  ⊢ (∀ s > 0, … ≤ (fun p => ∑ j, b j p * c j p) p) ∧ …
    have d (s : ℝ) := (grad hf.1 _).curve
      (((hasDerivAt_cos s).smul_const p.1).fun_add ((hasDerivAt_sin s).smul_const p.2))
    --> d : ∀ (s : ℝ), HasDerivAt (fun t => f (cos t • p.1 + sin t • p.2)) (∑ i, pd i f (cos s • p.1 + sin s • p.2) * (-sin s • p.1 + cos s • p.2) i) s
    refine ⟨fun s hs => ?_, by simpa using (d 0).tendsto_slope_zero_right⟩
    --> s : ℝ;  hs : s > 0
    --> ⊢ ‖s⁻¹ * (f (cos s • p.1 + sin s • p.2) - f p.1)‖ ≤ (fun p => ∑ j, b j p * c j p) p
    obtain ⟨t, -, e⟩ := exists_hasDerivAt_eq_slope _ _ hs
      (fun t _ => (d t).continuousAt.continuousWithinAt) fun t _ => d t
    --> t : ℝ
    --> e : ∑ i, pd i f (cos t • p.1 + sin t • p.2) * (-sin t • p.1 + cos t • p.2) i = (f (cos s • p.1 + sin s • p.2) - f (cos 0 • p.1 + sin 0 • p.2)) / (s - 0)
    simp only [cos_zero, sin_zero, one_smul, zero_smul, add_zero, sub_zero, div_eq_inv_mul] at e
    --> e : … = s⁻¹ * (f (cos s • p.1 + sin s • p.2) - f p.1)
    have le {a b : ℝ} (ha : |a| ≤ 1) (hb : |b| ≤ 1) : ‖a • p.1 + b • p.2‖ ≤ 2 + 2 * ‖p‖ := by
      grw [norm_comb, ha, hb]; /-> ⊢ (1 + 1) * ‖p‖ ≤ 2 + 2 * ‖p‖ -/ linarith only
    rw [← e]
    --> ⊢ ‖∑ i, pd i f (cos t • p.1 + sin t • p.2) * (-sin t • p.1 + cos t • p.2) i‖ ≤ (fun p => ∑ j, b j p * c j p) p
    exact norm_sum_le_of_le _ fun j _ => norm_mul_le_of_le (hb j _ _ (le (abs_cos_le_one _) (abs_sin_le_one _)))
      (hc j _ _ (le ((abs_neg _).trans_le (abs_sin_le_one _)) (abs_cos_le_one _)))
  obtain ⟨b, tb, hb⟩ := key hf
  --> b : (Fin n → ℝ) × (Fin n → ℝ) → ℝ;  tb : Tm b
  --> hb : ∀ (p : (Fin n → ℝ) × (Fin n → ℝ)), (∀ s > 0, ‖s⁻¹ * (f (cos s • p.1 + sin s • p.2) - f p.1)‖ ≤ b p) ∧ Tendsto (fun s => s⁻¹ * (f (cos s • p.1 + sin s • p.2) - f p.1)) (𝓝[>] 0) (𝓝 (∑ j, pd j f p.1 * p.2 j))
  obtain ⟨c, tc, hc⟩ := key hg
  --> c : (Fin n → ℝ) × (Fin n → ℝ) → ℝ;  tc : Tm c
  --> hc : ∀ (p : (Fin n → ℝ) × (Fin n → ℝ)), (∀ s > 0, ‖s⁻¹ * (g (cos s • p.1 + sin s • p.2) - g p.1)‖ ≤ c p) ∧ Tendsto (fun s => s⁻¹ * (g (cos s • p.1 + sin s • p.2) - g p.1)) (𝓝[>] 0) (𝓝 (∑ j, pd j g p.1 * p.2 j))
  have t1 {f : (Fin n → ℝ) → ℝ} (hf : Reg f) (s : ℝ) :=
    ((tame_comb hf.2 (cos s) (sin s)).sub (tame_fst hf.2)).const_mul s⁻¹
  --> t1 : ∀ {f : (Fin n → ℝ) → ℝ}, Reg f → ∀ (s : ℝ), Tm fun x => s⁻¹ * (f (cos s • x.1 + sin s • x.2) - f x.1)
  have t2 {f : (Fin n → ℝ) → ℝ} (hf : Reg f) :=
    TameOn.sum .univ fun j _ => (tame_fst (hf.3 j)).mul (tame_snd (tame_apply j))
  --> t2 : ∀ {f : (Fin n → ℝ) → ℝ}, Reg f → Tm fun x => ∑ i, pd i f x.1 * x.2 i
  have t3 (s) := (tame_fst hk).mul ((t1 hf s).mul (t1 hg s))
  --> t3 : ∀ (s : ℝ), Tm fun x => k x.1 * (s⁻¹ * (f (cos s • x.1 + sin s • x.2) - f x.1) * (s⁻¹ * (g (cos s • x.1 + sin s • x.2) - g x.1)))
  have := tendsto_integral_filter_of_dominated_convergence (l := 𝓝[>] 0) _
    (.of_forall fun s => (t3 s).1.aestronglyMeasurable)
    (eventually_nhdsWithin_of_forall fun s hs => .of_forall fun p =>
      norm_mul_le_of_le le_rfl (norm_mul_le_of_le ((hb p).1 s hs) ((hc p).1 s hs)))
    (integrable_gam₂ ((tame_fst hk).abs.mul (tb.mul tc)))
    (.of_forall fun p => ((hb p).2.mul (hc p).2).const_mul _)
  --> this : Tendsto (fun n_1 => ∫ (a : (Fin n → ℝ) × (Fin n → ℝ)), k a.1 * (n_1⁻¹ * (f (cos n_1 • a.1 + sin n_1 • a.2) - f a.1) * (n_1⁻¹ * (g (cos n_1 • a.1 + sin n_1 • a.2) - g a.1))) ∂(gam n).prod (gam n)) (𝓝[>] 0) (𝓝 (∫ (a : (Fin n → ℝ) × (Fin n → ℝ)), k a.1 * ((∑ j, pd j f a.1 * a.2 j) * ∑ j, pd j g a.1 * a.2 j) ∂(gam n).prod (gam n)))
  simp only [← avg_avg (t3 _), ← avg_avg ((tame_fst hk).mul ((t2 hf).mul (t2 hg)))] at this
  --> this : Tendsto (fun n_1 => avg fun x => avg fun z => k x * (n_1⁻¹ * (f (cos n_1 • x + sin n_1 • z) - f x) * (n_1⁻¹ * (g (cos n_1 • x + sin n_1 • z) - g x)))) (𝓝[>] 0) (𝓝 (avg fun x => avg fun z => k x * ((∑ x_1, pd x_1 f x * z x_1) * ∑ x_1, pd x_1 g x * z x_1)))
  simp only [← mul_avg, avg_lin₂, mul_left_comm _ (1 / 2 : ℝ)] at this
  --> this : Tendsto (fun n_1 => avg fun x => k x * avg fun x_1 => n_1⁻¹ * (f (cos n_1 • x + sin n_1 • x_1) - f x) * (n_1⁻¹ * (g (cos n_1 • x + sin n_1 • x_1) - g x))) (𝓝[>] 0) (𝓝 (1 / 2 * avg fun x => k x * ∑ j, pd j f x * pd j g x))
  refine this.congr fun s => ?_
  --> s : ℝ
  --> ⊢ (avg fun x => k x * avg fun x_1 => s⁻¹ * (f (cos s • x + sin s • x_1) - f x) * (s⁻¹ * (g (cos s • x + sin s • x_1) - g x))) = …
  rw [mul_avg]
  --> ⊢ … = avg fun x => (s ^ 2)⁻¹ * (k x * …)
  refine avg_congr fun x => ?_
  --> x : Fin n → ℝ
  --> ⊢ (k x * avg fun x_1 => s⁻¹ * (f (cos s • x + sin s • x_1) - f x) * (s⁻¹ * (g (cos s • x + sin s • x_1) - g x))) = (s ^ 2)⁻¹ * (k x * (meh s (fun x => f x * g x) x - f x * meh s g x - g x * meh s f x + f x * g x))
  have := tame_affine hf.2 (cos s • x) (sin s)
  --> this : Tm fun z => f (cos s • x + sin s • z)
  have := tame_affine hg.2 (cos s • x) (sin s)
  --> this : Tm fun z => g (cos s • x + sin s • z)
  rw [← avg_const (n := n) (f x * g x)]
  --> ⊢ … = (s ^ 2)⁻¹ * (k x * (… + avg fun x_1 => f x * g x))
  unfold meh
  --> ⊢ … = (s ^ 2)⁻¹ * (k x * ((((avg fun z => (fun x => f x * g x) (cos s • x + sin s • z)) - f x * avg fun z => g (cos s • x + sin s • z)) - g x * avg fun z => f (cos s • x + sin s • z)) + avg fun x_1 => f x * g x))
  merge_avg
  --> ⊢ (avg fun x_1 => k x * (… * …)) = avg fun x_1 => (s ^ 2)⁻¹ * (k x * (f (cos s • x + sin s • x_1) * g (cos s • x + sin s • x_1) - f x * g (cos s • x + sin s • x_1) - g x * f (cos s • x + sin s • x_1) + f x * g x))
  exact avg_congr fun z => by ring

end

end W.Ring
end

section -- W.Ring.Geo
/-! The chamber of the ring, and its symmetries. -/

namespace W.Ring
open MeasureTheory Real Crit Filter Topology

noncomputable section

variable {n : ℕ} [NeZero n] {f g k : (Fin n → ℝ) → ℝ} {x : Fin n → ℝ} {δ ε : ℝ}

def room (δ : ℝ) : Set (Fin n → ℝ) := {x | ∀ j, δ < gap x j}

@[fun_prop] theorem contDiff_gap {k : WithTop ℕ∞} (j : Fin n) : ContDiff ℝ k fun x : Fin n → ℝ => gap x j := by
  unfold gap; /-> ⊢ ContDiff ℝ k fun x => x (j + 1) + 9 / 5 - x j -/ fun_prop

@[fun_prop] theorem continuous_gap (j : Fin n) : Continuous fun x : Fin n → ℝ => gap x j :=
  (contDiff_gap (k := 0) j).continuous

theorem isOpen_room (δ : ℝ) : IsOpen (room (n := n) δ) :=
  isOpen_iff_eventually.2 fun x hx => eventually_all.2 fun j => ((continuous_gap j).tendsto x).eventually_const_lt (hx j)

theorem room_mono (h : δ ≤ ε) (hx : x ∈ room ε) : x ∈ room δ := fun j => h.trans_lt (hx j)

theorem cyclic_le (h : ∀ j, x j ≤ x (j + 1) + ε) (hε : 0 ≤ ε) (i j : Fin n) : x i ≤ x j + n * ε := by
  have k (k : ℕ) : x i ≤ x (i + Fin.ofNat n k) + k * ε := by
    induction k with
    --> ⊢ x i ≤ x (i + Fin.ofNat n 0) + ↑0 * ε
    | zero => simp
    | succ k ih =>
      --> ih : x i ≤ x (i + Fin.ofNat n k) + ↑k * ε  ⊢ x i ≤ x (i + Fin.ofNat n (k + 1)) + ↑(k + 1) * ε
      rw [show Fin.ofNat n (k + 1) = Fin.ofNat n k + 1 from Fin.ext (Nat.add_mod _ _ _), ← add_assoc, Nat.cast_succ]
      --> ⊢ x i ≤ x (i + Fin.ofNat n k + 1) + (↑k + 1) * ε
      linarith only [ih, h (i + Fin.ofNat n k)]
  grw [k (j - i).val, Fin.ofNat_val_eq_self, add_sub_cancel, (j - i).is_le']

theorem norm_cen (hx : x ∈ room 0) : ‖cen x‖ ≤ n * (9 / 5) := by
  have h := cyclic_le (fun j => (sub_pos.1 (hx j)).le) (by norm_num)
  --> h : ∀ (i j : Fin n), x i ≤ x j + ↑n * (9 / 5)
  have hn : (0 : ℝ) < n := Nat.cast_pos.2 (NeZero.pos n)
  refine (pi_norm_le_iff_of_nonempty _).2 fun i => ?_
  --> i : Fin n  ⊢ ‖cen x i‖ ≤ ↑n * (9 / 5)
  have := norm_sum_le_of_le (E := ℝ) .univ fun j _ =>
    abs_sub_le_iff.2 ⟨sub_le_iff_le_add'.2 (h i j), sub_le_iff_le_add'.2 (h j i)⟩
  --> this : ‖∑ b, (x i - x b)‖ ≤ ∑ b, ↑n * (9 / 5)
  rw [show cen x i = (∑ j, (x i - x j)) / n by simp [cen]; field_simp, norm_div, Real.norm_natCast, div_le_iff₀' hn]
  --> ⊢ ‖∑ j, (x i - x j)‖ ≤ ↑n * (↑n * (9 / 5))
  simpa using this

theorem gap_shift (x : Fin n → ℝ) (t : ℝ) : gap (x + fun _ => t) = gap x :=
  funext fun j => by simp only [gap, Pi.add_apply]; /-> ⊢ x (j + 1) + t + 9 / 5 - (x j + t) = x (j + 1) + 9 / 5 - x j -/ ring

theorem Invar.bdd (hf : Invar f) (hc : Continuous f) : ∃ C, ∀ x ∈ room 0, |f x| ≤ C :=
  ((isCompact_closedBall 0 _).exists_bound_of_continuousOn hc.continuousOn).imp fun _ h x hx =>
    hf.cen x ▸ h _ (mem_closedBall_zero_iff.2 (norm_cen hx))

def rot (x : Fin n → ℝ) (j : Fin n) : ℝ := x (j + 1)

/-- Invariance under translation, and under rotation of the ring. -/
structure Cyc (f : (Fin n → ℝ) → ℝ) : Prop where
  invar : Invar f
  rot : ∀ x, f (rot x) = f x

theorem Cyc.const (c : ℝ) : Cyc fun _ : Fin n → ℝ => c := ⟨fun _ _ => rfl, fun _ => rfl⟩

theorem Cyc.map₂ (hf : Cyc f) (hg : Cyc g) (φ : ℝ → ℝ → ℝ) : Cyc fun x => φ (f x) (g x) :=
  ⟨fun x t => congrArg₂ φ (hf.1 x t) (hg.1 x t), fun x => congrArg₂ φ (hf.2 x) (hg.2 x)⟩

theorem Cyc.mul (hf : Cyc f) (hg : Cyc g) : Cyc fun x => f x * g x := hf.map₂ hg _

theorem Cyc.of_gap (h : ∀ g, f (Ring.rot g) = f g) : Cyc fun x => f (gap x) :=
  ⟨fun x t => congrArg f (gap_shift x t), fun x => h (gap x)⟩

theorem Cyc.meh (hf : Cyc f) (s : ℝ) : Cyc (meh s f) :=
  ⟨hf.1.meh s, fun x => (avg_perm _ (.addRight 1)).symm.trans (avg_congr fun z => hf.2 (cos s • x + sin s • z))⟩

omit [NeZero n] in
theorem slow_cen (j : Fin n) : Slow fun x => cen x j := by unfold cen; /-> ⊢ Slow fun x => x j - (↑n)⁻¹ * ∑ j, x j -/ tame_fn

theorem sum_cen (x : Fin n → ℝ) : ∑ j, cen x j = 0 := by simp [cen, NeZero.ne n]

theorem cen_shift (x : Fin n → ℝ) (t : ℝ) : cen (x + fun _ => t) = cen x :=
  funext fun j => by simp [cen, Finset.sum_add_distrib, mul_add, NeZero.ne n]

theorem sum_sq_cen (x : Fin n → ℝ) : ∑ j, x j ^ 2 = ∑ j, cen x j ^ 2 + (∑ j, x j) ^ 2 / n := by
  simp only [cen, sub_sq, Finset.sum_add_distrib, Finset.sum_sub_distrib, Fin.sum_const, nsmul_eq_mul,
    ← Finset.sum_mul, ← Finset.mul_sum]
  --> ⊢ ∑ j, x j ^ 2 = ∑ x_1, x x_1 ^ 2 - (2 * ∑ j, x j) * ((↑n)⁻¹ * ∑ j, x j) + ↑n * ((↑n)⁻¹ * ∑ j, x j) ^ 2 + (∑ j, x j) ^ 2 / ↑n
  field_simp [NeZero.ne n]; /-> ⊢ (∑ x_1, x x_1 ^ 2) * ↑n = (∑ x_1, x x_1 ^ 2) * ↑n - 2 * (∑ j, x j) ^ 2 + (∑ j, x j) ^ 2 + (∑ j, x j) ^ 2 -/ ring

theorem Cyc.avg_cen (hf : Cyc f) (ht : Tm f) (j : Fin n) : avg (fun x => cen x j * f x) = 0 := by
  have e (j) : avg (fun x => cen x j * f x) = avg fun x => cen x (j + 1) * f x :=
    (avg_perm _ (.addRight 1)).symm.trans (avg_congr fun x =>
      congrArg₂ _ (by rw [cen, Equiv.sum_comp]; rfl) (hf.2 x))
  have h := cyclic_le (x := fun j => avg fun x => cen x j * f x) (fun j => (e j).trans_le (add_zero _).ge) le_rfl
  --> h : ∀ (i j : Fin n), (avg fun x => cen x i * f x) ≤ (avg fun x => cen x j * f x) + ↑n * 0
  simp only [mul_zero, add_zero] at h
  --> h : ∀ (i j : Fin n), (avg fun x => cen x i * f x) ≤ avg fun x => cen x j * f x
  have t (j : Fin n) := (slow_cen j).tame
  --> t : ∀ (j : Fin n), Tm fun x => cen x j
  have : ∑ i, avg (fun x => cen x i * f x) = 0 := by
    merge_avg; /-> ⊢ (avg fun x => ∑ i, cen x i * f x) = 0 -/ simp only [← Finset.sum_mul, sum_cen, zero_mul, avg_const]
  rw [Finset.sum_congr rfl fun i _ => (h i j).antisymm (h j i)] at this
  --> this : (∑ i, avg fun x => cen x j * f x) = 0
  simpa [NeZero.ne n] using this

def wall (δ : ℝ) (x : Fin n → ℝ) : ℝ := if ∀ j, δ < gap x j then 1 else 0

theorem wall_one (h : x ∈ room δ) : wall δ x = 1 := if_pos h

theorem wall_zero (h : x ∉ room δ) : wall δ x = 0 := if_neg h

theorem wall_cases (δ : ℝ) (x : Fin n → ℝ) : x ∈ room δ ∧ wall δ x = 1 ∨ x ∉ room δ ∧ wall δ x = 0 :=
  (em _).imp (fun h => ⟨h, wall_one h⟩) fun h => ⟨h, wall_zero h⟩

theorem wall_nonneg (δ : ℝ) (x : Fin n → ℝ) : 0 ≤ wall δ x := by unfold wall; /-> ⊢ 0 ≤ if ∀ (j : Fin n), δ < gap x j then 1 else 0 -/ positivity

theorem wall_le (δ : ℝ) (x : Fin n → ℝ) : wall δ x ≤ 1 := ite_le_one le_rfl zero_le_one

theorem tame_wall (δ : ℝ) : Tm (wall (n := n) δ) :=
  tame_bdd (.ite (isOpen_room δ).measurableSet measurable_const measurable_const) fun x =>
    (abs_of_nonneg (wall_nonneg δ x)).trans_le (wall_le δ x)

macro_rules | `(tactic| tame_step) => `(tactic| apply tame_wall)

theorem cyc_wall (δ : ℝ) : Cyc (wall (n := n) δ) :=
  .of_gap (f := fun g => if ∀ j, δ < g j then 1 else 0) fun g =>
    if_congr ((Equiv.addRight 1).forall_congr_right (q := (δ < g ·))) rfl rfl

theorem mem_room : x ∈ room δ ↔ ∀ j, x j < x (j + 1) + (9 / 5 - δ) := by
  simp only [← add_sub_assoc, lt_sub_comm (c := δ)]; /-> ⊢ x ∈ room δ ↔ ∀ (j : Fin n), δ < x (j + 1) + 9 / 5 - x j -/ rfl

theorem good_wall (δ : ℝ) : Good (wall (n := n) δ) := by
  have p := wall_nonneg (n := n) δ
  --> p : ∀ (x : Fin n → ℝ), 0 ≤ wall δ x
  refine ⟨tame_wall δ, ⟨p, p, p, p, fun x y => ?_⟩, (cyc_wall δ).1⟩
  --> x y : Fin n → ℝ  ⊢ wall δ x * wall δ y ≤ wall δ (x ⊓ y) * wall δ (x ⊔ y)
  rcases wall_cases δ x with ⟨hx, e⟩ | ⟨-, e⟩ <;> rcases wall_cases δ y with ⟨hy, e'⟩ | ⟨-, e'⟩ <;> rw [e, e']
  --> hx : x ∈ room δ;  e : wall δ x = 1;  hy : y ∈ room δ;  e' : wall δ y = 1
  --> ⊢ 1 * 1 ≤ wall δ (x ⊓ y) * wall δ (x ⊔ y)
  · rw [mem_room] at hx hy
    --> hx : ∀ (j : Fin n), x j < x (j + 1) + (9 / 5 - δ);  hy : ∀ (j : Fin n), y j < y (j + 1) + (9 / 5 - δ)
    rw [wall_one (mem_room.2 fun j => (min_lt_min (hx j) (hy j)).trans_eq (min_add_add_right ..) : x ⊓ y ∈ _),
      wall_one (mem_room.2 fun j => (max_lt_max (hx j) (hy j)).trans_eq (max_add_add_right ..) : x ⊔ y ∈ _)]
  --> hx : x ∈ room δ;  e : wall δ x = 1;  e' : wall δ y = 0  ⊢ 1 * 0 ≤ wall δ (x ⊓ y) * wall δ (x ⊔ y)
  all_goals simpa only [mul_zero, zero_mul] using mul_nonneg (p _) (p _)

theorem cover_wall (δ : ℝ) : Cover (n := n) (wall δ) (wall δ) (wall δ) := by
  have p := wall_nonneg (n := n) δ
  --> p : ∀ (x : Fin n → ℝ), 0 ≤ wall δ x
  refine ⟨(good_wall δ).2, p, p, fun z => ?_⟩
  --> z : Fin (n + n) → ℝ  ⊢ wall δ z ≤ wall δ (lo z) * wall δ (hi z)
  rcases wall_cases δ z with ⟨hz, e⟩ | ⟨-, e⟩ <;> rw [e]
  swap; /-> e : wall δ z = 0  ⊢ 0 ≤ wall δ (lo z) * wall δ (hi z) -/ exact mul_nonneg (p _) (p _)
  --> hz : z ∈ room δ;  e : wall δ z = 1  ⊢ 1 ≤ wall δ (lo z) * wall δ (hi z)
  have v {m : ℕ} [NeZero m] (j : Fin m) : (j + 1).val = j.val + 1 ∨ (j + 1).val = 0 ∧ j.val + 1 = m := by
    rw [Fin.val_add, Fin.val_one', Nat.add_mod_mod]
    --> ⊢ (↑j + 1) % m = ↑j + 1 ∨ (↑j + 1) % m = 0 ∧ ↑j + 1 = m
    exact (Nat.lt_or_eq_of_le j.2).imp Nat.mod_eq_of_lt fun h => ⟨Nat.mod_eq_zero_of_dvd h.symm.dvd, h⟩
  have c (j : Fin n) : j.castAdd n + 1 = (j + 1).castAdd n ∧ j.natAdd n + 1 = (j + 1).natAdd n ∨
      j.castAdd n + 1 = (j + 1).natAdd n ∧ j.natAdd n + 1 = (j + 1).castAdd n := by
    have a := v (j.castAdd n)
    --> a : ↑(Fin.castAdd n j + 1) = ↑(Fin.castAdd n j) + 1 ∨ ↑(Fin.castAdd n j + 1) = 0 ∧ ↑(Fin.castAdd n j) + 1 = n + n
    have b := v (j.natAdd n)
    --> b : ↑(Fin.natAdd n j + 1) = ↑(Fin.natAdd n j) + 1 ∨ ↑(Fin.natAdd n j + 1) = 0 ∧ ↑(Fin.natAdd n j) + 1 = n + n
    have := v j
    --> this : ↑(j + 1) = ↑j + 1 ∨ ↑(j + 1) = 0 ∧ ↑j + 1 = n
    generalize j + 1 = i, j.castAdd n + 1 = p, j.natAdd n + 1 = q at a b this ⊢
    --> i : Fin n;  p q : Fin (n + n)
    --> a : ↑p = ↑(Fin.castAdd n j) + 1 ∨ ↑p = 0 ∧ ↑(Fin.castAdd n j) + 1 = n + n
    --> b : ↑q = ↑(Fin.natAdd n j) + 1 ∨ ↑q = 0 ∧ ↑(Fin.natAdd n j) + 1 = n + n
    --> this : ↑i = ↑j + 1 ∨ ↑i = 0 ∧ ↑j + 1 = n
    --> ⊢ p = Fin.castAdd n i ∧ q = Fin.natAdd n i ∨ p = Fin.natAdd n i ∧ q = Fin.castAdd n i
    simp only [Fin.ext_iff, Fin.val_castAdd, Fin.val_natAdd] at a b ⊢
    --> a : ↑p = ↑j + 1 ∨ ↑p = 0 ∧ ↑j + 1 = n + n;  b : ↑q = n + ↑j + 1 ∨ ↑q = 0 ∧ n + ↑j + 1 = n + n
    --> ⊢ ↑p = ↑i ∧ ↑q = n + ↑i ∨ ↑p = n + ↑i ∧ ↑q = ↑i
    rcases this with h | h
    --> h : ↑i = ↑j + 1
    exacts [.inl (by omega), .inr (by omega)]
  rw [mem_room] at hz
  --> hz : ∀ (j : Fin (n + n)), z j < z (j + 1) + (9 / 5 - δ)
  rw [wall_one (mem_room.2 fun j => (min_lt_min (hz _) (hz _)).trans_eq ?_ : lo z ∈ _),
    wall_one (mem_room.2 fun j => (max_lt_max (hz _) (hz _)).trans_eq ?_ : hi z ∈ _), mul_one]
  --> j : Fin n
  --> ⊢ max (z (Fin.castAdd n j + 1) + (9 / 5 - δ)) (z (Fin.natAdd n j + 1) + (9 / 5 - δ)) = hi z (j + 1) + (9 / 5 - δ)
  · rw [max_add_add_right, hi]; rcases c j with ⟨a, b⟩ | ⟨a, b⟩ <;> rw [a, b]; /-> a : Fin.castAdd n j + 1 = Fin.natAdd n (j + 1);  b : Fin.natAdd n j + 1 = Fin.castAdd n (j + 1)  ⊢ max (z (Fin.natAdd n (j + 1))) (z (Fin.castAdd n (j + 1))) + (9 / 5 - δ) = max (z (Fin.castAdd n (j + 1))) (z (Fin.natAdd n (j + 1))) + (9 / 5 - δ) -/ rw [max_comm]
  --> j : Fin n
  --> ⊢ min (z (Fin.castAdd n j + 1) + (9 / 5 - δ)) (z (Fin.natAdd n j + 1) + (9 / 5 - δ)) = lo z (j + 1) + (9 / 5 - δ)
  · rw [min_add_add_right, lo]; rcases c j with ⟨a, b⟩ | ⟨a, b⟩ <;> rw [a, b]; /-> a : Fin.castAdd n j + 1 = Fin.natAdd n (j + 1);  b : Fin.natAdd n j + 1 = Fin.castAdd n (j + 1)  ⊢ min (z (Fin.natAdd n (j + 1))) (z (Fin.castAdd n (j + 1))) + (9 / 5 - δ) = min (z (Fin.castAdd n (j + 1))) (z (Fin.natAdd n (j + 1))) + (9 / 5 - δ) -/ rw [min_comm]

theorem eventually_wall (h : δ ≤ 1) : ∀ᶠ x in 𝓝 (0 : Fin n → ℝ), wall δ x = 1 :=
  ((isOpen_room δ).eventually_mem fun _ => h.trans_lt (by norm_num [gap])).mono fun _ => wall_one

end

end W.Ring
end

section -- W.Ring.Form
/-! The quadratic form on the ring, its domain, and the density of test functions. -/

namespace W.Ring
open MeasureTheory Real Crit Filter Topology

noncomputable section

variable {n : ℕ} [NeZero n] {f g : (Fin n → ℝ) → ℝ} {x : Fin n → ℝ} {E : ℝ}

def ravg (f : (Fin n → ℝ) → ℝ) : ℝ := ∫ x in room 0, f x ∂gam n

theorem measurableSet_room : MeasurableSet (room (n := n) 0) := (isOpen_room 0).measurableSet

theorem ravg_eq_avg (h : ∀ x, x ∉ room 0 → f x = 0) : ravg f = avg f :=
  setIntegral_eq_integral_of_forall_compl_eq_zero h

theorem integrableOn_room (hf : TameOn (room 0) f) : IntegrableOn f (room 0) (gam n) :=
  (integrable_indicator_iff measurableSet_room).1 (integrable_gam (hf.indicator measurableSet_room))

theorem mul_ravg (c : ℝ) (f : (Fin n → ℝ) → ℝ) : c * ravg f = ravg fun x => c * f x :=
  (integral_const_mul _ _).symm

theorem add_ravg (hf : TameOn (room 0) f) (hg : TameOn (room 0) g) : ravg f + ravg g = ravg fun x => f x + g x :=
  (integral_add (integrableOn_room hf) (integrableOn_room hg)).symm

theorem sub_ravg (hf : TameOn (room 0) f) (hg : TameOn (room 0) g) : ravg f - ravg g = ravg fun x => f x - g x :=
  (integral_sub (integrableOn_room hf) (integrableOn_room hg)).symm

theorem sum_ravg {f : Fin n → (Fin n → ℝ) → ℝ} (hf : ∀ i, TameOn (room 0) (f i)) :
    ∑ i, ravg (f i) = ravg fun x => ∑ i, f i x :=
  (integral_finsetSum _ fun i _ => integrableOn_room (hf i)).symm

macro "merge_ravg" : tactic => `(tactic| simp (disch := tame_fn) only [mul_ravg, add_ravg, sub_ravg, sum_ravg])

theorem ravg_congr (h : ∀ x, f x = g x) : ravg f = ravg g := congrArg _ (funext h)

theorem ravg_sq (f : (Fin n → ℝ) → ℝ) : 0 ≤ ravg fun x => f x ^ 2 := integral_nonneg fun _ => sq_nonneg _

theorem ravg_cauchy (hf : TameOn (room 0) f) (hg : TameOn (room 0) g) :
    ravg (fun x => f x * g x) ^ 2 ≤ ravg (fun x => f x ^ 2) * ravg fun x => g x ^ 2 := by
  have := discrim_le_zero (a := ravg fun x => f x ^ 2) (b := 2 * ravg fun x => f x * g x) (c := ravg fun x => g x ^ 2)
    fun t => (ravg_sq fun x => t * f x + g x).trans_eq (by
      --> t : ℝ
      --> ⊢ (ravg fun x => (t * f x + g x) ^ 2) = (ravg fun x => f x ^ 2) * (t * t) + (2 * ravg fun x => f x * g x) * t + ravg fun x => g x ^ 2
      rw [mul_comm, mul_comm (2 * _)]; merge_ravg; /-> ⊢ (ravg fun x => (t * f x + g x) ^ 2) = ravg fun x => t * t * f x ^ 2 + t * (2 * (f x * g x)) + g x ^ 2 -/ exact ravg_congr fun x => by ring)
  --> this : discrim (ravg fun x => f x ^ 2) (2 * ravg fun x => f x * g x) (ravg fun x => g x ^ 2) ≤ 0
  rw [discrim] at this
  --> this : ((2 * ravg fun x => f x * g x) ^ 2 - (4 * ravg fun x => f x ^ 2) * ravg fun x => g x ^ 2) ≤ 0
  linarith only [this]

/-- The form of `E - L`. -/
def excess (E : ℝ) (f g : (Fin n → ℝ) → ℝ) : ℝ := E * ravg (fun x => f x * g x) - ravg (gdot f g)

structure RTest (f : (Fin n → ℝ) → ℝ) : Prop where
  reg : Reg f
  bdd : ∃ C, ∀ x, |f x| ≤ C
  supp : ∀ᶠ δ in 𝓝[>] 0, ∀ x, x ∉ room δ → f x = 0

structure Dom (f : (Fin n → ℝ) → ℝ) : Prop where
  smooth : ContDiff ℝ 1 f
  bdd : ∃ C, ∀ x ∈ room 0, |f x| ≤ C
  tame' : ∀ j, TameOn (room 0) (pd j f)
  small : ∀ ε > 0, ∀ᶠ δ in 𝓝[>] 0, ∀ x ∈ room 0, ε ≤ |f x| → x ∈ room δ

theorem Dom.tame (h : Dom f) : TameOn (room 0) f :=
  h.2.elim fun C => (TameOn.const C).of_le h.1.continuous.measurable

theorem Dom.gdot (hf : Dom f) (hg : Dom g) : TameOn (room 0) (gdot f g) :=
  TameOn.sum _ fun j _ => (hf.3 j).mul (hg.3 j)

macro_rules | `(tactic| tame_step) => `(tactic| first | exact Dom.tame ‹_› | exact Dom.tame' ‹_› _ | apply Dom.gdot)

theorem RTest.dom (h : RTest f) : Dom f :=
  ⟨h.1.1, h.2.imp fun _ h x _ => h x, fun j => (h.1.3 j).mono (Set.subset_univ _), fun ε hε =>
    h.3.mono fun δ H x _ hx => by_contra fun c => hx.not_gt (by simpa [H x c])⟩

theorem locally_zero (h : ∀ᶠ δ in 𝓝[>] 0, ∀ x, x ∉ room δ → f x = 0) (hx : x ∉ room 0) : f =ᶠ[𝓝 x] fun _ => 0 := by
  obtain ⟨δ, H, hδ : 0 < δ⟩ := (h.and self_mem_nhdsWithin).exists
  --> δ : ℝ;  H : ∀ x ∉ room δ, f x = 0;  hδ : 0 < δ
  obtain ⟨j, hj⟩ := not_forall.1 hx
  --> j : Fin n;  hj : ¬0 < gap x j
  exact (((continuous_gap j).tendsto x).eventually_lt_const ((not_lt.1 hj).trans_lt hδ)).mono fun y hy =>
    H y fun h => (h j).not_gt hy

theorem outside_zero (h : ∀ᶠ δ in 𝓝[>] 0, ∀ x, x ∉ room δ → f x = 0) (hx : x ∉ room 0) :
    f x = 0 ∧ ∀ j, pd j f x = 0 :=
  ⟨(locally_zero h hx).eq_of_nhds, fun j => by simp [pd, (locally_zero h hx).fderiv_eq]⟩

theorem RTest.of (c : ContDiff ℝ 1 f) (b : ∃ C, ∀ x ∈ room 0, |f x| ≤ C) (t : ∀ j, TameOn (room 0) (pd j f))
    (h : ∀ᶠ δ in 𝓝[>] 0, ∀ x, x ∉ room δ → f x = 0) : RTest f := by
  obtain ⟨C, hC⟩ := b
  --> C : ℝ;  hC : ∀ x ∈ room 0, |f x| ≤ C
  have b (x) : |f x| ≤ |C| := (em _).elim (fun hx => (hC x hx).trans (le_abs_self C)) fun hx => by
    --> x : Fin n → ℝ;  hx : x ∉ room 0  ⊢ |f x| ≤ |C|
    simp [outside_zero h hx]
  exact ⟨⟨c, tame_bdd c.continuous.measurable b, fun j => ((t j).indicator measurableSet_room).congr fun x =>
    (Set.indicator_apply_eq_self.2 fun hx => (outside_zero h hx).2 j).symm⟩, ⟨_, b⟩, h⟩

omit [NeZero n] in
theorem Invar.pd (h : Invar f) (j : Fin n) : Invar (pd j f) := fun x t => by
  --> ⊢ Crit.pd j f (x + fun x => t) = Crit.pd j f x
  simp only [Crit.pd, ← fderiv_comp_add_right, h _ t]

theorem Invar.tame (h : Invar f) (c : Continuous f) : TameOn (room 0) f :=
  (h.bdd c).elim fun C => (TameOn.const C).of_le c.measurable

theorem small_of_compact {K : Set (Fin n → ℝ)} (hK : IsCompact K) (c : Continuous f)
    (z : ∀ x j, gap x j = 0 → f x = 0) {ε : ℝ} (hε : 0 < ε) :
    ∀ᶠ δ in 𝓝[>] 0, ∀ x ∈ K, ∀ j, 0 < gap x j → ε ≤ |f x| → δ < gap x j := by
  refine nhdsWithin_le_nhds (hK.eventually_forall_of_forall_eventually fun x _ => eventually_all.2 fun j => ?_)
  --> x : Fin n → ℝ;  x✝ : x ∈ K;  j : Fin n
  --> ⊢ ∀ᶠ (x : ℝ × (Fin n → ℝ)) in 𝓝 (0, x), 0 < gap x.2 j → ε ≤ |f x.2| → x.1 < gap x.2 j
  have t := (continuous_gap j).snd'.tendsto ((0 : ℝ), x)
  --> t : Tendsto (fun x => gap x.2 j) (𝓝 (0, x)) (𝓝 (gap (0, x).2 j))
  rcases lt_trichotomy (gap x j) 0 with h | h | h
  --> h : gap x j < 0
  · exact (t.eventually_lt_const h).mono fun p h1 h2 => (h1.not_gt h2).elim
  --> h : gap x j = 0
  · exact ((c.abs.snd'.tendsto _).eventually_lt_const (u := ε) (by simpa [z x j h])).mono
      fun p h1 _ h2 => (h1.not_ge h2).elim
  --> h : 0 < gap x j
  · exact ((continuous_fst.tendsto _).eventually_lt t h).mono fun p h1 _ _ => h1

theorem Invar.dom (h : Invar f) (c : ContDiff ℝ 1 f) (z : ∀ x j, gap x j = 0 → f x = 0) : Dom f :=
  ⟨c, h.bdd c.continuous, fun j => (h.pd j).tame (continuous_pd c j), fun ε hε =>
    (small_of_compact (isCompact_closedBall 0 (n * (9 / 5))) c.continuous z hε).mono fun δ H x hx hl j => by
      --> ⊢ δ < gap x j
      have := H _ (mem_closedBall_zero_iff.2 (norm_cen hx)) j
      --> this : 0 < gap (Ring.cen x) j → ε ≤ |f (Ring.cen x)| → δ < gap (Ring.cen x) j
      rw [show gap (Ring.cen x) = gap x from gap_shift x (-_), h.cen] at this
      --> this : 0 < gap x j → ε ≤ |f x| → δ < gap x j
      exact this (hx j) hl⟩

theorem Dom.of_compact (c : ContDiff ℝ 1 f) (hc : HasCompactSupport f) (z : ∀ x, f x ≠ 0 → x ∈ room 0) : Dom f :=
  ⟨c, (hc.exists_bound_of_continuous c.continuous).imp fun _ h x _ => h x, fun j =>
    ((hc.fderiv_apply ℝ _).exists_bound_of_continuous (continuous_pd c j)).elim fun C h =>
      (TameOn.const C).of_le (continuous_pd c j).measurable fun x _ => h x, fun _ hε =>
    (small_of_compact hc c.continuous (fun x j e => by_contra fun h => (z x h j).ne' e) hε).mono
      fun _ H x hx hl j => H x (subset_closure (abs_pos.1 (hε.trans_le hl))) j (hx j) hl⟩

/-- Dominated convergence on the chamber. -/
structure Approx (F : ℕ → (Fin n → ℝ) → ℝ) (f : (Fin n → ℝ) → ℝ) : Prop where
  meas : ∀ k, Measurable (F k)
  tame : TameOn (room 0) f
  le : ∀ k, ∀ x ∈ room 0, ‖F k x‖ ≤ ‖f x‖
  lim : ∀ᵐ x, x ∈ room 0 → Tendsto (F · x) atTop (𝓝 (f x))

variable {F G : ℕ → (Fin n → ℝ) → ℝ}

theorem Approx.const (h : TameOn (room 0) f) : Approx (fun _ => f) f :=
  ⟨fun _ => h.1, h, fun _ _ _ => le_rfl, .of_forall fun _ _ => tendsto_const_nhds⟩

theorem Approx.tendsto (hF : Approx F f) (hG : Approx G g) :
    Tendsto (fun k => ravg fun x => F k x * G k x) atTop (𝓝 (ravg fun x => f x * g x)) := by
  refine tendsto_integral_of_dominated_convergence _ (fun k => ((hF.1 k).mul (hG.1 k)).aestronglyMeasurable)
    (integrableOn_room (hF.2.abs.mul hG.2.abs))
    (fun k => ae_restrict_of_forall_mem measurableSet_room fun x hx => norm_mul_le_of_le (hF.3 k x hx) (hG.3 k x hx)) ?_
  --> ⊢ ∀ᵐ (a : Fin n → ℝ) ∂(gam n).restrict (room 0), Tendsto (fun n => F n a * G n a) atTop (𝓝 (f a * g a))
  rw [ae_restrict_iff' measurableSet_room, gam_eq]
  --> ⊢ ∀ᵐ (x : Fin n → ℝ) ∂volume.withDensity fun x => ENNReal.ofReal (bell x), x ∈ room 0 → Tendsto (fun n => F n x * G n x) atTop (𝓝 (f x * g x))
  exact (withDensity_absolutelyContinuous _ _).ae_le ((hF.4.and hG.4).mono fun x h hx => (h.1 hx).mul (h.2 hx))

theorem Dom.approx (h : Dom f) : ∃ F : ℕ → (Fin n → ℝ) → ℝ, (∀ k, RTest (F k)) ∧ (∀ k, Cyc f → Cyc (F k)) ∧
    Approx F f ∧ ∀ j, Approx (fun k => pd j (F k)) (pd j f) := by
  let F (k x) := wall 0 x * shrink k (f x)
  have supp (k : ℕ) : ∀ᶠ δ in 𝓝[>] 0, ∀ x, x ∉ room δ → F k x = 0 :=
    (h.4 _ (k.one_div_pos_of_nat)).mono fun δ H x hx => mul_eq_zero.2 <| (em' _).imp wall_zero fun h0 =>
      shrink_eq_zero (not_le.1 (mt (H x h0) hx))
  have ins (k) {x} (hx : x ∈ room 0) : F k =ᶠ[𝓝 x] fun x => shrink k (f x) :=
    ((isOpen_room 0).eventually_mem hx).mono fun y hy => by simp only [F, wall_one hy, one_mul]
  have c (k) : ContDiff ℝ 1 (F k) := contDiff_iff_contDiffAt.2 fun x => (em _).elim
    (fun hx => ((contDiff_shrink k).comp h.1).contDiffAt.congr_of_eventuallyEq (ins k hx))
    fun hx => contDiffAt_const.congr_of_eventuallyEq (locally_zero (supp k) hx)
  have d (k j) {x} (hx : x ∈ room 0) : pd j (F k) x = ramp k (f x) * pd j f x := by
    rw [← ((grad h.1 x).map (hasDerivAt_shrink k _)).2, pd, pd, (ins k hx).fderiv_eq]
  have a0 : Approx F f := ⟨fun k => (c k).continuous.measurable, h.tame,
    fun k x hx => (ins k hx).eq_of_nhds ▸ norm_shrink k _,
    .of_forall fun x hx => (tendsto_shrink _).congr fun k => (ins k hx).eq_of_nhds.symm⟩
  have a1 (j) : Approx (fun k => pd j (F k)) (pd j f) := by
    refine ⟨fun k => (continuous_pd (c k) j).measurable, h.3 j, fun k x hx => ?_,
      (ae_pd_eq_zero h.1 j).mono fun x H hx => ?_⟩ <;> simp only [d _ j hx]
    --> k : ℕ;  x : Fin n → ℝ;  hx : x ∈ room 0  ⊢ ‖ramp k (f x) * pd j f x‖ ≤ ‖pd j f x‖
    · exact (norm_mul_le_of_le (norm_ramp _ _) le_rfl).trans_eq (one_mul _)
    --> x : Fin n → ℝ;  H : f x = 0 → pd j f x = 0;  hx : x ∈ room 0
    --> ⊢ Tendsto (fun x_1 => ramp x_1 (f x) * pd j f x) atTop (𝓝 (pd j f x))
    by_cases h0 : f x = 0
    --> h0 : f x = 0
    · simpa only [H h0, mul_zero] using tendsto_const_nhds
    --> h0 : ¬f x = 0
    · simpa only [one_mul] using (tendsto_ramp h0).mul_const (pd j f x)
  exact ⟨F, fun k => .of (c k) (h.2.imp fun C H x hx => (a0.3 k x hx).trans (H x hx))
    (fun j => (h.3 j).abs.of_le ((a1 j).1 k) ((a1 j).3 k)) (supp k),
    fun k cf => (cyc_wall 0).map₂ cf (· * shrink k ·), a0, a1⟩

theorem Approx.excess (hF : Approx F f) (hF' : ∀ j, Approx (fun k => pd j (F k)) (pd j f)) (tF : ∀ k, Dom (F k))
    (hG : Approx G g) (hG' : ∀ j, Approx (fun k => pd j (G k)) (pd j g)) (tG : ∀ k, Dom (G k)) (E : ℝ) :
    Tendsto (fun k => excess E (F k) (G k)) atTop (𝓝 (excess E f g)) := by
  refine ((hF.tendsto hG).const_mul E).sub ?_
  --> ⊢ Tendsto (fun k => ravg (gdot (F k) (G k))) atTop (𝓝 (ravg (gdot f g)))
  unfold gdot
  --> ⊢ Tendsto (fun k => ravg fun x => ∑ j, pd j (F k) x * pd j (G k) x) atTop (𝓝 (ravg fun x => ∑ j, pd j f x * pd j g x))
  simp only [← sum_ravg fun j => (hF' j).2.mul (hG' j).2, ← sum_ravg fun j => ((tF _).3 j).mul ((tG _).3 j)]
  --> ⊢ Tendsto (fun k => ∑ i, ravg fun x => pd i (F k) x * pd i (G k) x) atTop (𝓝 (∑ i, ravg fun x => pd i f x * pd i g x))
  exact tendsto_finsetSum _ fun j _ => (hF' j).tendsto (hG' j)

theorem Dom.stein (h : Dom f) (j : Fin n) : 2 * ravg (fun x => x j * f x) = ravg (pd j f) := by
  obtain ⟨F, t, -, a0, a1⟩ := h.approx
  --> F : ℕ → (Fin n → ℝ) → ℝ;  t : ∀ (k : ℕ), RTest (F k);  a0 : Approx F f
  --> a1 : ∀ (j : Fin n), Approx (fun k => pd j (F k)) (pd j f)
  have := (a1 j).tendsto (.const (.const 1))
  --> this : Tendsto (fun k => ravg fun x => pd j (F k) x * 1) atTop (𝓝 (ravg fun x => pd j f x * 1))
  simp only [mul_one] at this
  --> this : Tendsto (fun k => ravg fun x => pd j (F k) x) atTop (𝓝 (ravg fun x => pd j f x))
  refine tendsto_nhds_unique (((Approx.const ((tame_apply j).mono (Set.subset_univ _))).tendsto a0).const_mul 2)
    (this.congr fun k => ?_)
  --> k : ℕ  ⊢ (ravg fun x => pd j (F k) x) = 2 * ravg fun x => x j * F k x
  rw [ravg_eq_avg, ravg_eq_avg, Ring.stein (t k).1] <;> intro x hx <;> simp [outside_zero (t k).3 hx]

theorem grad_gap (h : ContDiff ℝ 1 f) (j : Fin n) :
    pd j (fun x => f (gap x)) = fun x => pd (j - 1) f (gap x) - pd j f (gap x) := by
  ext x
  --> x : Fin n → ℝ  ⊢ pd j (fun x => f (gap x)) x = pd (j - 1) f (gap x) - pd j f (gap x)
  rw [((grad h _).comp (P := gap) fun i => ((HasGrad.coord _ x).add (.const _ x)).sub (.coord i x)).2]
  --> ⊢ ∑ i, pd i f (gap x) * ((if i + 1 = j then 1 else 0) + 0 - if i = j then 1 else 0) = …
  simp [mul_sub, ← eq_sub_iff_add_eq]

theorem ringL_eq (h : ContDiff ℝ 2 f) (x : Fin n → ℝ) : ringL f (gap x)
    = ∑ j, (2 * x j * pd j (fun x => f (gap x)) x - pd j (pd j fun x => f (gap x)) x) := by
  have c := contDiff_pd h
  --> c : ∀ (j : Fin n), ContDiff ℝ 1 (pd j f)
  have s (φ : Fin n → Fin n → ℝ) : ∑ j, φ (j - 1) j = ∑ j, φ j (j + 1) :=
    Fintype.sum_equiv (.subRight 1) _ _ (by simp)
  simp only [grad_gap (h.of_le one_le_two), grad_gap ((c _).sub (c _)), ((grad (c _) _).sub (grad (c _) _)).2]
  --> ⊢ ringL f (gap x) = ∑ x_1, (2 * x x_1 * (pd (x_1 - 1) f (gap x) - pd x_1 f (gap x)) - (pd (x_1 - 1) (pd (x_1 - 1) f) (gap x) - pd (x_1 - 1) (pd x_1 f) (gap x) - (pd x_1 (pd (x_1 - 1) f) (gap x) - pd x_1 (pd x_1 f) (gap x))))
  rw [← sub_eq_zero, ← sub_eq_zero.2 (s fun i j => pd i (pd i f) (gap x) - 2 * pd i (pd j f) (gap x) - 2 * x j * pd i f (gap x))]
  --> ⊢ ringL f (gap x) - … = ∑ j, (pd (j - 1) (pd (j - 1) f) (gap x) - 2 * pd (j - 1) (pd j f) (gap x) - 2 * x j * pd (j - 1) f (gap x)) - ∑ j, (pd j (pd j f) (gap x) - 2 * pd j (pd (j + 1) f) (gap x) - 2 * x (j + 1) * pd j f (gap x))
  simp only [ringL, ← Finset.sum_sub_distrib]
  --> ⊢ ∑ x_1, (2 * (gap x x_1 - 9 / 5) * pd x_1 f (gap x) - 2 * pd x_1 (pd x_1 f) (gap x) + 2 * pd x_1 (pd (x_1 + 1) f) (gap x) - …) = ∑ x_1, (pd (x_1 - 1) (pd (x_1 - 1) f) (gap x) - 2 * pd (x_1 - 1) (pd x_1 f) (gap x) - 2 * x x_1 * pd (x_1 - 1) f (gap x) - (pd x_1 (pd x_1 f) (gap x) - 2 * pd x_1 (pd (x_1 + 1) f) (gap x) - 2 * x (x_1 + 1) * pd x_1 f (gap x)))
  refine Finset.sum_congr rfl fun j _ => ?_
  --> j : Fin n;  x✝ : j ∈ Finset.univ  ⊢ (long)
  rw [pd_comm h j (j - 1), gap]; ring

theorem invar_gap (f : (Fin n → ℝ) → ℝ) : Invar fun x => f (gap x) := fun x t => congrArg f (gap_shift x t)

theorem contDiff_comp_gap {k : WithTop ℕ∞} (h : ContDiff ℝ k f) : ContDiff ℝ k fun x => f (gap x) :=
  h.comp (contDiff_pi.2 contDiff_gap)

theorem RingTrial.dom (h : RingTrial f) : Dom fun x => f (gap x) :=
  (invar_gap f).dom (contDiff_comp_gap (h.1.of_le one_le_two)) fun _ => h.2 _

theorem tame_ringL (h : ContDiff ℝ 2 f) : TameOn (room 0) fun x => ringL f (gap x) := by
  refine (invar_gap _).tame (Continuous.comp (g := ringL f) ?_ (continuous_pi continuous_gap))
  --> ⊢ Continuous (ringL f)
  have c1 (j) := (contDiff_pd h j).continuous
  --> c1 : ∀ (j : Fin n), Continuous (pd j f)
  have c2 (j) := continuous_pd (contDiff_pd h j)
  --> c2 : ∀ (j j_1 : Fin n), Continuous (pd j_1 (pd j f))
  unfold ringL; /-> ⊢ Continuous fun g => ∑ j, (2 * (g j - 9 / 5) * pd j f g - 2 * pd j (pd j f) g + 2 * pd j (pd (j + 1) f) g) -/ fun_prop

theorem ring_parts (h : ContDiff ℝ 2 f) (hg : Invar g) (c : ContDiff ℝ 1 g) (z : ∀ x j, gap x j = 0 → g x = 0) (E : ℝ) :
    excess E (fun x => f (gap x)) g = ravg fun x => g x * (E * f (gap x) - ringL f (gap x)) := by
  have dg := hg.dom c z
  --> dg : Dom g
  have c1 := contDiff_pd (contDiff_comp_gap h)
  --> c1 : ∀ (j : Fin n), ContDiff ℝ 1 (pd j fun x => f (gap x))
  have d (j) := Invar.dom (fun x t => congrArg₂ (· * ·) (hg x t) ((invar_gap f).pd j x t)) (c.mul (c1 j))
    fun x j e => mul_eq_zero_of_left (z x j e) _
  --> d : ∀ (j : Fin n), Dom fun x => g x * pd j (fun x => f (gap x)) x
  have t0 := (invar_gap f).tame (contDiff_comp_gap h).continuous
  --> t0 : TameOn (room 0) fun x => f (gap x)
  have t1 (j) := (d j).3 j
  --> t1 : ∀ (j : Fin n), TameOn (room 0) (pd j fun x => g x * pd j (fun x => f (gap x)) x)
  have t2 (j : Fin n) := (tame_apply j).mono (Set.subset_univ (room 0))
  --> t2 : ∀ (j : Fin n), TameOn (room 0) fun x => x j
  have t3 (j) := ((invar_gap f).pd j).tame (c1 j).continuous
  --> t3 : ∀ (j : Fin n), TameOn (room 0) (pd j fun x => f (gap x))
  rw [← sub_zero (excess ..), ← Fintype.sum_eq_zero _ fun j => sub_eq_zero.2 ((d j).stein j), excess]
  --> ⊢ (E * ravg fun x => f (gap x) * g x) - ravg (gdot (fun x => f (gap x)) g) - ∑ a, ((2 * ravg fun x => x a * (g x * pd a (fun x => f (gap x)) x)) - ravg (pd a fun x => g x * pd a (fun x => f (gap x)) x)) = …
  unfold gdot
  --> ⊢ ((E * ravg fun x => f (gap x) * g x) - ravg fun x => ∑ j, pd j (fun x => f (gap x)) x * pd j g x) - … = …
  merge_ravg
  --> ⊢ (ravg fun x => E * (f (gap x) * g x) - … - ∑ i, (2 * (x i * (g x * pd i (fun x => f (gap x)) x)) - pd i (fun x => g x * pd i (fun x => f (gap x)) x) x)) = …
  refine ravg_congr fun x => ?_
  --> x : Fin n → ℝ
  --> ⊢ E * (f (gap x) * g x) - ∑ j, pd j (fun x => f (gap x)) x * pd j g x - ∑ i, (2 * (x i * (g x * pd i (fun x => f (gap x)) x)) - pd i (fun x => g x * pd i (fun x => f (gap x)) x) x) = g x * (E * f (gap x) - ringL f (gap x))
  rw [sub_sub, ← Finset.sum_add_distrib, mul_sub, ringL_eq h, Finset.mul_sum, mul_rotate' (g x)]
  --> ⊢ E * (f (gap x) * g x) - ∑ x_1, (pd x_1 (fun x => f (gap x)) x * pd x_1 g x + (2 * (x x_1 * (g x * pd x_1 (fun x => f (gap x)) x)) - pd x_1 (fun x => g x * pd x_1 (fun x => f (gap x)) x) x)) = E * (f (gap x) * g x) - ∑ i, g x * (2 * x i * pd i (fun x => f (gap x)) x - pd i (pd i fun x => f (gap x)) x)
  congr 2; ext j
  --> j : Fin n
  --> ⊢ pd j (fun x => f (gap x)) x * pd j g x + (2 * (x j * (g x * pd j (fun x => f (gap x)) x)) - pd j (fun x => g x * pd j (fun x => f (gap x)) x) x) = g x * (2 * x j * pd j (fun x => f (gap x)) x - pd j (pd j fun x => f (gap x)) x)
  rw [((grad c x).mul (grad (c1 j) x)).2]; /-> ⊢ … + (… - (g x * pd j (pd j fun x => f (gap x)) x + pd j (fun x => f (gap x)) x * pd j g x)) = … -/ ring

theorem ravg_gap (F : (Fin n → ℝ) → ℝ) : (√π)⁻¹ ^ n * ringInt F = ravg fun x => F (gap x) := by
  rw [ravg, ← integral_indicator measurableSet_room, ← avg, avg_eq, ringInt, ← integral_const_mul]
  --> ⊢ ∫ (a : Fin n → ℝ) in {u | ∀ (j : Fin n), 0 < gap u j}, (√π)⁻¹ ^ n * ((∏ j, gauss (a j)) * F (gap a)) = ∫ (x : Fin n → ℝ), bell x * (room 0).indicator (fun x => F (gap x)) x
  simp only [← Set.indicator_mul_right _ bell, ← mul_assoc, ← bell_eq]
  --> ⊢ ∫ (a : Fin n → ℝ) in {u | ∀ (j : Fin n), 0 < gap u j}, bell a * F (gap a) = ∫ (x : Fin n → ℝ), (room 0).indicator (fun j => bell j * F (gap j)) x
  exact (integral_indicator measurableSet_room).symm

theorem RingTrial.excess (h : RingTrial f) (E b : ℝ) :
    excess (n * E + b) (fun x => f (gap x)) (fun x => f (gap x)) = (√π)⁻¹ ^ n * (b * Z0 f - Z1 E f) := by
  have d := h.dom
  --> d : Dom fun x => f (gap x)
  have t := tame_ringL h.1
  --> t : TameOn (room 0) fun x => ringL f (gap x)
  rw [ring_parts h.1 (invar_gap f) d.1 fun _ => h.2 _, mul_sub, mul_left_comm, Z0, Z1, ravg_gap, ravg_gap]
  --> ⊢ (ravg fun x => f (gap x) * ((↑n * E + b) * f (gap x) - ringL f (gap x))) = (b * ravg fun x => f (gap x) ^ 2) - ravg fun x => f (gap x) * (ringL f (gap x) - ↑n * E * f (gap x))
  merge_ravg
  --> ⊢ … = ravg fun x => b * f (gap x) ^ 2 - …
  exact ravg_congr fun x => by ring

theorem RingTrial.residual (h : RingTrial f) (E b : ℝ) : ravg (fun x => ((n * E + b) * f (gap x) - ringL f (gap x)) ^ 2)
    = (√π)⁻¹ ^ n * (b ^ 2 * Z0 f - 2 * b * Z1 E f + Z2 E f) := by
  have d := h.dom
  --> d : Dom fun x => f (gap x)
  have t := tame_ringL h.1
  --> t : TameOn (room 0) fun x => ringL f (gap x)
  simp only [mul_add, mul_sub, mul_left_comm (_ ^ n : ℝ), Z0, Z1, Z2, ravg_gap]
  --> ⊢ … = ((b ^ 2 * ravg fun x => f (gap x) ^ 2) - 2 * b * ravg fun x => f (gap x) * ringL f (gap x) - f (gap x) * (↑n * E * f (gap x))) + ravg fun x => (ringL f (gap x) - ↑n * E * f (gap x)) ^ 2
  merge_ravg
  --> ⊢ … = ravg fun x => b ^ 2 * f (gap x) ^ 2 - 2 * b * (f (gap x) * ringL f (gap x) - f (gap x) * (↑n * E * f (gap x))) + …
  exact ravg_congr fun x => by ring

theorem excess_eq (h : ∀ᶠ δ in 𝓝[>] 0, ∀ x, x ∉ room δ → f x = 0) (E : ℝ) :
    excess E f f = E * avg (fun x => f x * f x) - avg (gdot f f) := by
  rw [excess, ravg_eq_avg, ravg_eq_avg] <;> intro x hx <;> simp [gdot, outside_zero h hx]

theorem Dom.excess_le (hf : Dom f) (h : ∀ f : (Fin n → ℝ) → ℝ, RTest f → excess E f f ≤ 0) : excess E f f ≤ 0 :=
  have ⟨_, t, _, a, a'⟩ := hf.approx
  have d (k) := (t k).dom
  le_of_tendsto' (a.excess a' d a a' d E) fun k => h _ (t k)

end

end W.Ring
end

section -- W.Ring.Box
/-! Open chains in a box. Adding a particle, or confining the two ends, costs a bounded energy. -/

namespace W.Ring
open MeasureTheory Real Crit Filter Topology Problem
open W.Gap (HasInt)

variable {n : ℕ} {R y E : ℝ}

def Box (n : ℕ) (R y E : ℝ) : Prop := ∀ φ, Test φ → (∀ x, φ x ≠ 0 → ∀ j, -R < x j ∧ x j < 9 / 5 * n + y) →
  E * ∫ x, φ x ^ 2 ≤ energy n φ

theorem Box.zero (h : Box 0 R y E) : E ≤ groundEnergy 0 := le_groundEnergy fun φ a => by
  --> ⊢ E ≤ energy 0 φ
  simpa [a.4] using h φ (test_of_admissible a) fun _ _ j => j.elim0

theorem integral_insertNth (p : Fin (n + 1)) (F : (Fin (n + 1) → ℝ) → ℝ) :
    ∫ z, F z = ∫ q : ℝ × (Fin n → ℝ), F (p.insertNth q.1 q.2) :=
  ((volume_preserving_piFinSuccAbove (fun _ => ℝ) p).symm.integral_comp' F).symm

theorem Box.succ (R : ℝ) : ∃ C ≥ 0, ∀ n y y' E, |y| ≤ R → y ≤ y' + 4 / 5 → Box (n + 1) R y' E → Box n R y (E - C) := by
  obtain ⟨b, hs, hc, c, h1⟩ := HasBump.real.nhds (Ioo_mem_nhds (α := ℝ) one_half_pos one_half_lt_one)
  --> b : ℝ → ℝ;  hs : ∀ (y : ℝ), b y ≠ 0 → y ∈ Set.Ioo 0 1;  hc : HasCompactSupport b;  c : ContDiff ℝ 1 b
  --> h1 : b (1 / 2) = 1
  have int {b : ℝ → ℝ} (c : Continuous b) (hc : HasCompactSupport b) : Integrable fun t => b t ^ 2 :=
    (c.memLp_of_hasCompactSupport hc).integrable_sq
  have c0 := c.continuous
  --> c0 : Continuous b
  have c1 := c.continuous_deriv le_rfl
  --> c1 : Continuous (deriv b)
  have p := integral_pos_of_integrable_nonneg_nonzero (c0.pow 2) (int c0 hc) (fun _ => sq_nonneg _)
    (pow_ne_zero 2 (h1.trans_ne one_ne_zero))
  --> p : 0 < ∫ (x : ℝ), (b ^ 2) x
  obtain ⟨C, C0, hC⟩ : ∃ C ≥ 0, ∫ t, (deriv b t ^ 2 + (1 + R) ^ 2 * b t ^ 2) = C * ∫ t, b t ^ 2 :=
    ⟨_, div_nonneg (by positivity) p.le, (div_mul_cancel₀ _ p.ne').symm⟩
  refine ⟨C, C0, fun n y y' E hy hy' h φ t supp => ?_⟩
  --> n : ℕ;  y y' E : ℝ;  hy : |y| ≤ R;  hy' : y ≤ y' + 4 / 5;  h : Box (n + 1) R y' E
  --> φ : (Fin n → ℝ) → ℝ;  t : Test φ
  --> supp : ∀ (x : Fin n → ℝ), φ x ≠ 0 → ∀ (j : Fin n), -R < x j ∧ x j < 9 / 5 * ↑n + y
  --> ⊢ (E - C) * ∫ (x : Fin n → ℝ), φ x ^ 2 ≤ energy n φ
  obtain ⟨l, hl⟩ : ∃ l, 9 / 5 * n + y = l := ⟨_, rfl⟩
  let ψ (z : Fin (n + 1) → ℝ) := b (z (.last n) - l) * φ fun i => z i.castSucc
  have d (z) : HasGrad ψ _ z := ((HasGrad.coord _ z).map ((c.differentiable one_ne_zero _).hasDerivAt.comp_sub_const _ l)).mul
    ((grad t.1 _).comp fun i => .coord i.castSucc z)
  --> d : ∀ (z : Fin (n + 1) → ℝ), HasGrad ψ (fun j => (b (z (Fin.last n) - l) * ∑ i, (pd i φ fun i => z i.castSucc) * if i.castSucc = j then 1 else 0) + (φ fun i => z i.castSucc) * (deriv b (z (Fin.last n) - l) * if Fin.last n = j then 1 else 0)) z
  have s0 (z) (h : ψ z ≠ 0) := hs _ (left_ne_zero_of_mul h)
  --> s0 : ∀ (z : Fin (n + 1) → ℝ), ψ z ≠ 0 → z (Fin.last n) - l ∈ Set.Ioo 0 1
  have s1 (z) (h : ψ z ≠ 0) := supp _ (right_ne_zero_of_mul h)
  --> s1 : ∀ (z : Fin (n + 1) → ℝ), ψ z ≠ 0 → ∀ (j : Fin n), -R < z j.castSucc ∧ z j.castSucc < 9 / 5 * ↑n + y
  have s2 (z) (h : ψ z ≠ 0) : ∀ j, -R < z j ∧ z j < 9 / 5 * (n + 1 : ℕ) + y' := by
    obtain ⟨a, b⟩ := s0 z h
    --> hs : ∀ (y : ℝ), b✝ y ≠ 0 → y ∈ Set.Ioo 0 1;  hc : HasCompactSupport b✝;  c : ContDiff ℝ 1 b✝
    --> h1 : b✝ (1 / 2) = 1;  c0 : Continuous b✝;  c1 : Continuous (deriv b✝);  p : 0 < ∫ (x : ℝ), (b✝ ^ 2) x
    --> hC : ∫ (t : ℝ), deriv b✝ t ^ 2 + (1 + R) ^ 2 * b✝ t ^ 2 = C * ∫ (t : ℝ), b✝ t ^ 2
    --> d : ∀ (z : Fin (n + 1) → ℝ), HasGrad ψ (fun j => (b✝ (z (Fin.last n) - l) * …) + (φ fun i => z i.castSucc) * (deriv b✝ (z (Fin.last n) - l) * if Fin.last n = j then 1 else 0)) z
    --> a : 0 < z (Fin.last n) - l;  b : z (Fin.last n) - l < 1
    rw [Nat.cast_succ]
    --> ⊢ ∀ (j : Fin (n + 1)), -R < z j ∧ z j < 9 / 5 * (↑n + 1) + y'
    exact Fin.lastCases ⟨by linarith only [a, hl, neg_le_of_abs_le hy, n.cast_nonneg (α := ℝ)],
      by linarith only [b, hl, hy']⟩ fun i => (s1 z h i).imp_right fun h => by linarith only [h, hy']
  have := h ψ ⟨(c.comp (by fun_prop)).mul (t.1.comp (by fun_prop)),
    .intro (isCompact_univ_pi fun _ => isCompact_Icc) fun z => Not.imp_symm fun h j _ => Set.Ioo_subset_Icc_self (s2 z h j),
    fun z h i j hij => ?_⟩ s2
  swap
  --> z : Fin (n + 1) → ℝ;  h : ψ z ≠ 0;  i j : Fin (n + 1);  hij : i < j  ⊢ z i < z j
  · obtain ⟨i, rfl⟩ := Fin.exists_castSucc_eq.2 (Fin.ne_last_of_lt hij)
    --> i : Fin n;  hij : i.castSucc < j  ⊢ z i.castSucc < z j
    induction j using Fin.lastCases with
    --> hij : i.castSucc < Fin.last n  ⊢ z i.castSucc < z (Fin.last n)
    | last => linarith only [(s0 z h).1, (s1 z h i).2, hl]
    --> j : Fin n;  hij : i.castSucc < j.castSucc  ⊢ z i.castSucc < z j.castSucc
    | cast j => exact t.3 _ (right_ne_zero_of_mul h) hij
  --> this : E * ∫ (x : Fin (n + 1) → ℝ), ψ x ^ 2 ≤ energy (n + 1) ψ
  have e (F : ℝ → ℝ) (G : (Fin n → ℝ) → ℝ) {H : (Fin (n + 1) → ℝ) → ℝ}
      (h : ∀ z, H z = F (z (.last n) - l) * G fun i => z i.castSucc) : ∫ z, H z = (∫ t, F t) * ∫ x, G x := by
    rw [integral_insertNth (.last n), ← integral_sub_right_eq_self F l, ← integral_prod_mul]
    --> ⊢ ∫ (q : ℝ × (Fin n → ℝ)), H ((Fin.last n).insertNth q.1 q.2) = ∫ (z : ℝ × (Fin n → ℝ)), F (z.1 - l) * G z.2 ∂volume.prod volume
    exact congrArg _ (funext fun q => by simp [h])
  have e1 (i : Fin n) := e (b · ^ 2) (dens i φ φ) (H := dens i.castSucc ψ ψ) fun z => by
    --> i : Fin n;  z : Fin (n + 1) → ℝ
    --> ⊢ dens i.castSucc ψ ψ z = b (z (Fin.last n) - l) ^ 2 * dens i φ φ fun i => z i.castSucc
    simp [dens, (d z).2, i.castSucc_ne_last.symm, disp]; /-> ⊢ (b (z (Fin.last n) - l) * pd i φ fun i => z i.castSucc) * (b (z (Fin.last n) - l) * pd i φ fun i => z i.castSucc) + ψ z * ((z i.castSucc - 9 / 5 * ↑↑i) ^ 2 * ψ z) = b (z (Fin.last n) - l) ^ 2 * (((pd i φ fun i => z i.castSucc) * pd i φ fun i => z i.castSucc) + (φ fun i => z i.castSucc) * ((z i.castSucc - 9 / 5 * ↑↑i) ^ 2 * φ fun i => z i.castSucc)) -/ ring
  --> e1 : ∀ (i : Fin n), ∫ (z : Fin (n + 1) → ℝ), dens i.castSucc ψ ψ z = (∫ (t : ℝ), b t ^ 2) * ∫ (x : Fin n → ℝ), dens i φ φ x
  rw [energy_eq, form, Fin.sum_univ_castSucc, e (b · ^ 2) (φ · ^ 2) fun z => mul_pow .., funext e1, ← Finset.mul_sum,
    ← form, ← energy_eq, e (fun t => deriv b t ^ 2 + (t + y) ^ 2 * b t ^ 2) (φ · ^ 2) fun z => by
      --> this : E * ((∫ (t : ℝ), b t ^ 2) * ∫ (x : Fin n → ℝ), φ x ^ 2) ≤ (∫ (t : ℝ), b t ^ 2) * energy n φ + ∫ (x : Fin (n + 1) → ℝ), dens (Fin.last n) ψ ψ x
      --> z : Fin (n + 1) → ℝ
      --> ⊢ dens (Fin.last n) ψ ψ z = (deriv b (z (Fin.last n) - l) ^ 2 + (z (Fin.last n) - l + y) ^ 2 * b (z (Fin.last n) - l) ^ 2) * (φ fun i => z i.castSucc) ^ 2
      simp [dens, (d z).2, disp]; simp only [ψ, ← hl]; ring] at this
  --> this : E * ((∫ (t : ℝ), b t ^ 2) * ∫ (x : Fin n → ℝ), φ x ^ 2) ≤ (∫ (t : ℝ), b t ^ 2) * energy n φ + (∫ (t : ℝ), deriv b t ^ 2 + (t + y) ^ 2 * b t ^ 2) * ∫ (x : Fin n → ℝ), φ x ^ 2
  refine le_of_mul_le_mul_left (a := ∫ t, b t ^ 2) ?_ p
  --> ⊢ (∫ (t : ℝ), b t ^ 2) * ((E - C) * ∫ (x : Fin n → ℝ), φ x ^ 2) ≤ (∫ (t : ℝ), b t ^ 2) * energy n φ
  suffices H : ∫ t, (deriv b t ^ 2 + (t + y) ^ 2 * b t ^ 2) ≤ C * ∫ t, b t ^ 2 by
    --> H : ∫ (t : ℝ), deriv b t ^ 2 + (t + y) ^ 2 * b t ^ 2 ≤ C * ∫ (t : ℝ), b t ^ 2
    linear_combination this + (∫ x, φ x ^ 2) * H
  refine (integral_mono_of_nonneg (.of_forall fun t => by positivity)
    ((int c1 hc.deriv).fun_add ((int c0 hc).const_mul _)) (.of_forall fun t => add_le_add le_rfl ?_)).trans_eq hC
  --> t : ℝ  ⊢ (t + y) ^ 2 * b t ^ 2 ≤ (1 + R) ^ 2 * b t ^ 2
  by_cases h : b t = 0
  --> h : b t = 0
  · simp [h]
  --> h : ¬b t = 0
  · grw [← sq_abs, abs_add_le, (abs_of_pos (hs t h).1).trans_le (hs t h).2.le, hy]

theorem Box.add (R : ℝ) : ∃ C ≥ 0, ∀ d ∈ Set.Icc (0 : ℝ) (4 / 5), ∀ (k n : ℕ) (E : ℝ), k * d ≤ 2 * R →
    Box (n + k) R (R - k * d) E → Box n R R (E - k * C) := by
  obtain ⟨C, C0, hC⟩ := Box.succ R
  --> C : ℝ;  C0 : C ≥ 0
  --> hC : ∀ (n : ℕ) (y y' E : ℝ), |y| ≤ R → y ≤ y' + 4 / 5 → Box (n + 1) R y' E → Box n R y (E - C)
  refine ⟨C, C0, fun d ⟨d0, d1⟩ k n E hk h => ?_⟩
  --> d : ℝ;  x✝ : d ∈ Set.Icc 0 (4 / 5);  k n : ℕ;  E : ℝ;  hk : ↑k * d ≤ 2 * R
  --> h : Box (n + k) R (R - ↑k * d) E;  d0 : 0 ≤ d;  d1 : d ≤ 4 / 5
  induction k generalizing E with
  --> hk : ↑0 * d ≤ 2 * R;  h : Box (n + 0) R (R - ↑0 * d) E  ⊢ Box n R R (E - ↑0 * C)
  | zero => simpa using h
  | succ k ih =>
    --> ih : ∀ (E : ℝ), ↑k * d ≤ 2 * R → Box (n + k) R (R - ↑k * d) E → Box n R R (E - ↑k * C)
    --> hk : ↑(k + 1) * d ≤ 2 * R;  h : Box (n + (k + 1)) R (R - ↑(k + 1) * d) E
    --> ⊢ Box n R R (E - ↑(k + 1) * C)
    rw [Nat.cast_succ] at hk h ⊢
    --> hk : (↑k + 1) * d ≤ 2 * R;  h : Box (n + (k + 1)) R (R - (↑k + 1) * d) E
    --> ⊢ Box n R R (E - (↑k + 1) * C)
    rw [add_one_mul, sub_add_eq_sub_sub_swap]
    --> ⊢ Box n R R (E - C - ↑k * C)
    exact ih _ (by linarith only [hk, d0]) (hC _ _ _ _ (abs_le.2 ⟨by linarith only [hk, d0],
      sub_le_self _ (by positivity)⟩) (by linarith only [d1]) h)

theorem ground_le_value : ∀ n : ℕ, groundEnergy n ≤ n * value := by
  obtain ⟨C, C0, hC⟩ := Box.add 0
  --> C : ℝ;  C0 : C ≥ 0
  --> hC : ∀ d ∈ Set.Icc 0 (4 / 5), ∀ (k n : ℕ) (E : ℝ), ↑k * d ≤ 2 * 0 → Box (n + k) 0 (0 - ↑k * d) E → Box n 0 0 (E - ↑k * C)
  refine (value_bounds (.of_forall fun n => div_le_of_le_mul₀ n.cast_nonneg C0 ?_) tendsto_const_nhds).2
  --> n : ℕ  ⊢ groundEnergy n ≤ C * ↑n
  have := (hC 0 (by norm_num) n 0 _ (by simp) fun φ t _ => t.variational).zero
  --> this : groundEnergy (0 + n) - ↑n * C ≤ groundEnergy 0
  rw [zero_add] at this
  --> this : groundEnergy n - ↑n * C ≤ groundEnergy 0
  linarith only [this, groundEnergy_add 0 0]

theorem value_le_ground {b : ℝ} (h : b < value) : ∃ c, ∀ n : ℕ, n * b ≤ groundEnergy n + c := by
  obtain ⟨m, hm, m0⟩ := ((frequently_lt_of_lt_limsup (isCoboundedUnder_le_of_le _ fun n =>
    div_nonneg (groundEnergy_nonneg n) n.cast_nonneg) h).and_eventually (eventually_gt_atTop 0)).exists
  --> m : ℕ;  hm : b < groundEnergy m / ↑m;  m0 : 0 < m
  rw [lt_div_iff₀' (Nat.cast_pos.2 m0)] at hm
  --> hm : ↑m * b < groundEnergy m
  refine ⟨m * |b|, fun n => ?_⟩
  --> n : ℕ  ⊢ ↑n * b ≤ groundEnergy n + ↑m * |b|
  rw [← n.div_add_mod' m, Nat.cast_add, Nat.cast_mul, add_mul, mul_assoc]
  --> ⊢ ↑(n / m) * (↑m * b) + ↑(n % m) * b ≤ groundEnergy (n / m * m + n % m) + ↑m * |b|
  grw [← groundEnergy_add, ← groundEnergy_mul, ← groundEnergy_nonneg (n % m), add_zero, ← hm]
  --> ⊢ ↑(n / m) * (↑m * b) + ↑(n % m) * b ≤ ↑(n / m) * (↑m * b) + ↑m * |b|
  exact add_le_add le_rfl (by grw [← n.mod_lt m0, ← le_abs_self])

theorem nonpos_of_frequently {x : ℝ} (c : ℝ) (h : ∀ k, ∃ n : ℕ, k ≤ n ∧ n * x ≤ c) : x ≤ 0 := by
  by_contra! hx
  --> hx : 0 < x  ⊢ False
  exact frequently_atTop.2 h (((tendsto_natCast_atTop_atTop.atTop_mul_const hx).eventually_gt_atTop c).mono fun _ => not_le.2)

theorem exists_bump (n : ℕ) (hR : 0 < R) : ∃ (b : (Fin n → ℝ) → ℝ) (C : Fin n → ℝ), ContDiff ℝ 1 b ∧ HasCompactSupport b ∧
    (∀ j x, ‖pd j b x‖ ≤ C j) ∧ (∀ x, ‖x‖ ≤ R → b x = 1) ∧ ∀ x, b x ≠ 0 → ‖x‖ < 2 * R := by
  obtain ⟨b, c, b1, b0⟩ := HasBump.pi n R hR
  --> b : (Fin n → ℝ) → ℝ;  c : ContDiff ℝ 1 b;  b1 : ∀ (x : Fin n → ℝ), ‖x‖ ≤ R → b x = 1
  --> b0 : ∀ (x : Fin n → ℝ), b x ≠ 0 → ‖x‖ < 2 * R
  have hc : HasCompactSupport b := .intro (isCompact_closedBall 0 _) fun x => Not.imp_symm fun h => mem_closedBall_zero_iff.2 (b0 x h).le
  choose C hC using fun j => (hc.fderiv_apply ℝ _).exists_bound_of_continuous (continuous_pd c j)
  --> C : Fin n → ℝ;  hC : ∀ (j : Fin n) (x : Fin n → ℝ), ‖(fderiv ℝ b x) (Pi.single j 1)‖ ≤ C j
  exact ⟨b, C, c, hc, hC, b1, b0⟩

theorem end_le {φ : (Fin (n + 1) → ℝ) → ℝ} (h : Test φ) (p : Fin (n + 1)) (k : ℕ) (hp : ∀ i, (p.succAbove i).val = k + i) :
    (∫ x, dens p φ φ x) + groundEnergy n * ∫ x, φ x ^ 2 ≤ energy _ φ := by
  have int {f : (Fin (n + 1) → ℝ) → ℝ} (hf : Integrable f) : HasInt (fun t => ∫ y, f (p.insertNth t y)) (∫ x, f x) :=
    have i := (volume_preserving_piFinSuccAbove (fun _ => ℝ) p).symm.integrable_comp_of_integrable hf
    ⟨i.integral_prod_left, ((integral_insertNth p f).trans (integral_prod _ i)).symm⟩
  rw [energy_eq, form, Fin.sum_univ_succAbove _ p]
  --> ⊢ … ≤ (∫ (x : Fin (n + 1) → ℝ), dens p φ φ x) + ∑ i, ∫ (x : Fin (n + 1) → ℝ), dens (p.succAbove i) φ φ x
  exact add_le_add le_rfl (((int h.integrable_sq).const_mul _).mono (.sum fun i => int (h.integrable_dens h.1 _)) fun t =>
    h.slice k _ hp _ (by simp) (p.succAboveCases (by simp) fun i hi => absurd rfl (hi i)))

theorem Box.confine (D : ℝ) : ∃ (K : ℕ) (C : ℝ), 0 ≤ C ∧ ∀ n E, groundEnergy (n + 1) ≤ groundEnergy n + D →
    Box (n + 1) (2 * K) (2 * K) E → E ≤ groundEnergy (n + 1) + C := by
  obtain ⟨K, K0, hK⟩ := (tendsto_natCast_atTop_atTop.eventually ((eventually_gt_atTop 0).and
    ((tendsto_pow_atTop two_ne_zero).eventually_ge_atTop (4 * (D + 1))))).exists
  --> K : ℕ;  K0 : 0 < ↑K;  hK : 4 * (D + 1) ≤ ↑K ^ 2
  obtain ⟨b, C, c, -, hC, b1, b0⟩ := exists_bump 2 K0
  --> b : (Fin 2 → ℝ) → ℝ;  C : Fin 2 → ℝ;  c : ContDiff ℝ 1 b
  --> hC : ∀ (j : Fin 2) (x : Fin 2 → ℝ), ‖pd j b x‖ ≤ C j;  b1 : ∀ (x : Fin 2 → ℝ), ‖x‖ ≤ ↑K → b x = 1
  --> b0 : ∀ (x : Fin 2 → ℝ), b x ≠ 0 → ‖x‖ < 2 * ↑K
  refine ⟨K, 2 * (1 + (‖π / 2‖ * ∑ i, C i) ^ 2), by positivity, fun n E hD h => ?_⟩
  --> n : ℕ;  E : ℝ;  hD : groundEnergy (n + 1) ≤ groundEnergy n + D;  h : Box (n + 1) (2 * ↑K) (2 * ↑K) E
  --> ⊢ E ≤ groundEnergy (n + 1) + 2 * (1 + (‖π / 2‖ * ∑ i, C i) ^ 2)
  obtain ⟨_, ⟨φ, a, rfl⟩, hφ⟩ := exists_lt_of_csInf_lt (.image _ (exists_admissible _)) (lt_add_one (groundEnergy (n + 1)))
  --> φ : (Fin (n + 1) → ℝ) → ℝ;  a : φ ∈ Admissible (n + 1)
  --> hφ : energy (n + 1) φ < groundEnergy (n + 1) + 1
  have t := test_of_admissible a
  --> t : Test φ
  obtain ⟨α, cα, dα, α1, α0⟩ : ∃ α : (Fin (n + 1) → ℝ) → ℝ, ContDiff ℝ 1 α ∧
      (∀ x, ∑ j, pd j α x ^ 2 ≤ (‖π / 2‖ * ∑ i, C i) ^ 2) ∧
      (∀ x, K ^ 2 * cos (α x) ^ 2 ≤ disp x 0 ^ 2 + disp x (.last n) ^ 2) ∧
      ∀ x, α x ≠ 0 → |disp x 0| < 2 * K ∧ |disp x (.last n)| < 2 * K := by
    let p := ![0, Fin.last n]
    refine ⟨fun x => π / 2 * b fun i => disp x (p i), contDiff_const.mul (c.comp (contDiff_pi.2 fun _ => contDiff_disp _)),
      fun x => ?_, fun x => ?_, fun x hx => Fin.forall_fin_two.1 ((pi_norm_lt_iff (by positivity)).1
        (b0 _ (right_ne_zero_of_mul hx)))⟩
    --> x : Fin (n + 1) → ℝ
    --> ⊢ ∑ j, pd j (fun x => π / 2 * b fun i => disp x (p i)) x ^ 2 ≤ (‖π / 2‖ * ∑ i, C i) ^ 2
    · simp only [← sq_abs (pd ..)]
      --> ⊢ ∑ x_1, |pd x_1 (fun x => π / 2 * b fun i => disp x (p i)) x| ^ 2 ≤ (‖π / 2‖ * ∑ i, C i) ^ 2
      simp only [(((grad c _).comp (P := fun x i => disp x (p i)) fun i =>
        (HasGrad.coord (p i) x).sub (.const _ x)).const_mul _).2]
      --> ⊢ ∑ x_1, |π / 2 * ∑ i, (pd i b fun i => disp x (p i)) * ((if p i = x_1 then 1 else 0) - 0)| ^ 2 ≤ (‖π / 2‖ * ∑ i, C i) ^ 2
      refine (Finset.sum_sq_le_sq_sum_of_nonneg fun _ _ => abs_nonneg _).trans (pow_le_pow_left₀ (by positivity)
        ((Finset.sum_le_sum fun j _ => norm_mul_le_of_le (α := ℝ) le_rfl (norm_sum_le_of_le _ fun i _ =>
          norm_mul_le_of_le (hC _ _) le_rfl)).trans_eq ?_) 2)
      --> ⊢ ∑ i, ‖π / 2‖ * ∑ b, C b * ‖(if p b = i then 1 else 0) - 0‖ = ‖π / 2‖ * ∑ i, C i
      rw [← Finset.mul_sum, Finset.sum_comm]
      --> ⊢ ‖π / 2‖ * ∑ y, ∑ x, C y * ‖(if p y = x then 1 else 0) - 0‖ = ‖π / 2‖ * ∑ i, C i
      simp only [sub_zero, apply_ite norm, norm_one, norm_zero, mul_boole, Fintype.sum_ite_eq]
    --> x : Fin (n + 1) → ℝ
    --> ⊢ ↑K ^ 2 * cos ((fun x => π / 2 * b fun i => disp x (p i)) x) ^ 2 ≤ disp x 0 ^ 2 + disp x (Fin.last n) ^ 2
    rcases le_total (K ^ 2 : ℝ) (disp x 0 ^ 2 + disp x (.last n) ^ 2) with h | h
    --> h : ↑K ^ 2 ≤ disp x 0 ^ 2 + disp x (Fin.last n) ^ 2
    · exact (mul_le_of_le_one_right (sq_nonneg _) (cos_sq_le_one _)).trans h
    --> h : disp x 0 ^ 2 + disp x (Fin.last n) ^ 2 ≤ ↑K ^ 2
    beta_reduce
    --> ⊢ ↑K ^ 2 * cos (π / 2 * b fun i => disp x (p i)) ^ 2 ≤ disp x 0 ^ 2 + disp x (Fin.last n) ^ 2
    rw [b1 _ ((pi_norm_le_iff_of_nonempty _).2 (Fin.forall_fin_two.2
      ⟨abs_le_of_sq_le_sq (le_of_add_le_of_nonneg_left h (sq_nonneg _)) K0.le,
      abs_le_of_sq_le_sq (le_of_add_le_of_nonneg_right h (sq_nonneg _)) K0.le⟩)), mul_one, cos_pi_div_two,
      zero_pow two_ne_zero, mul_zero]
    --> ⊢ 0 ≤ disp x 0 ^ 2 + disp x (Fin.last n) ^ 2
    positivity
  have tm {s : ℝ → ℝ} (c : ContDiff ℝ 1 s) : Test fun x => s (α x) * φ x :=
    ⟨(c.comp cα).mul t.1, t.2.mul_left, fun x hx => t.3 x (right_ne_zero_of_mul hx)⟩
  have ts := tm contDiff_sin
  --> ts : Test fun x => sin (α x) * φ x
  have tc := tm contDiff_cos
  --> tc : Test fun x => cos (α x) * φ x
  have i0 {φ : (Fin (n + 1) → ℝ) → ℝ} (t : Test φ) := HasInt.mk t.integrable_sq rfl
  --> i0 : ∀ {φ : (Fin (n + 1) → ℝ) → ℝ}, Test φ → HasInt (fun x => φ x ^ 2) (∫ (x : Fin (n + 1) → ℝ), φ x ^ 2)
  have i1 {φ : (Fin (n + 1) → ℝ) → ℝ} (t : Test φ) (j) := HasInt.mk (t.integrable_dens t.1 j) rfl
  --> i1 : ∀ {φ : (Fin (n + 1) → ℝ) → ℝ}, Test φ → ∀ (j : Fin (n + 1)), HasInt (dens j φ φ) (∫ (x : Fin (n + 1) → ℝ), dens j φ φ x)
  have h0 : (∫ x, (sin (α x) * φ x) ^ 2) + ∫ x, (cos (α x) * φ x) ^ 2 = 1 := by
    simpa only [mul_pow, ← add_mul, sin_sq_add_cos_sq, one_mul, a.4] using ((i0 ts).add (i0 tc)).2.symm
  have h1 := ((i0 tc).const_mul (K ^ 2)).mono ((i1 t 0).add (i1 t (.last n))) fun x => by
    --> x : Fin (n + 1) → ℝ  ⊢ ↑K ^ 2 * (cos (α x) * φ x) ^ 2 ≤ dens 0 φ φ x + dens (Fin.last n) φ φ x
    unfold dens
    --> ⊢ ↑K ^ 2 * (cos (α x) * φ x) ^ 2 ≤ pd 0 φ x * pd 0 φ x + φ x * (disp x 0 ^ 2 * φ x) + (pd (Fin.last n) φ x * pd (Fin.last n) φ x + φ x * (disp x (Fin.last n) ^ 2 * φ x))
    linear_combination φ x ^ 2 * α1 x + sq_nonneg (pd 0 φ x) + sq_nonneg (pd (.last n) φ x)
  --> h1 : ↑K ^ 2 * ∫ (x : Fin (n + 1) → ℝ), (cos (α x) * φ x) ^ 2 ≤ (∫ (x : Fin (n + 1) → ℝ), dens 0 φ φ x) + ∫ (x : Fin (n + 1) → ℝ), dens (Fin.last n) φ φ x
  have h2 := ((HasInt.sum (i1 ts)).add (.sum (i1 tc))).mono ((HasInt.sum (i1 t)).add ((i0 t).const_mul _)) fun x =>
    le_of_eq_of_le (by
      --> x : Fin (n + 1) → ℝ
      --> ⊢ ∑ i, dens i (fun x => sin (α x) * φ x) (fun x => sin (α x) * φ x) x + ∑ i, dens i (fun x => cos (α x) * φ x) (fun x => cos (α x) * φ x) x = ∑ i, dens i φ φ x + (∑ j, pd j α x ^ 2) * φ x ^ 2
      simp only [dens, (((grad cα x).map (hasDerivAt_sin _)).mul (grad t.1 x)).2,
        (((grad cα x).map (hasDerivAt_cos _)).mul (grad t.1 x)).2, Finset.sum_mul, ← Finset.sum_add_distrib]
      exact Finset.sum_congr rfl fun j _ => by
        --> j : Fin (n + 1);  x✝ : j ∈ Finset.univ
        --> ⊢ (sin (α x) * pd j φ x + φ x * (cos (α x) * pd j α x)) * (sin (α x) * pd j φ x + φ x * (cos (α x) * pd j α x)) + sin (α x) * φ x * (disp x j ^ 2 * (sin (α x) * φ x)) + ((cos (α x) * pd j φ x + φ x * (-sin (α x) * pd j α x)) * (cos (α x) * pd j φ x + φ x * (-sin (α x) * pd j α x)) + cos (α x) * φ x * (disp x j ^ 2 * (cos (α x) * φ x))) = pd j φ x * pd j φ x + φ x * (disp x j ^ 2 * φ x) + pd j α x ^ 2 * φ x ^ 2
        linear_combination (pd j φ x ^ 2 + (disp x j ^ 2 + pd j α x ^ 2) * φ x ^ 2) * sin_sq_add_cos_sq (α x))
      (add_le_add le_rfl (mul_le_mul_of_nonneg_right (dα x) (sq_nonneg _)))
  --> h2 : (∑ i, ∫ (x : Fin (n + 1) → ℝ), dens i (fun x => sin (α x) * φ x) (fun x => sin (α x) * φ x) x) + ∑ i, ∫ (x : Fin (n + 1) → ℝ), dens i (fun x => cos (α x) * φ x) (fun x => cos (α x) * φ x) x ≤ (∑ i, ∫ (x : Fin (n + 1) → ℝ), dens i φ φ x) + (‖π / 2‖ * ∑ i, C i) ^ 2 * ∫ (x : Fin (n + 1) → ℝ), φ x ^ 2
  have h3 := h _ ts fun x hx j => by
    --> x : Fin (n + 1) → ℝ;  hx : sin (α x) * φ x ≠ 0;  j : Fin (n + 1)
    --> ⊢ -(2 * ↑K) < x j ∧ x j < 9 / 5 * ↑(n + 1) + 2 * ↑K
    have m := (ts.3 x hx).monotone
    --> m : Monotone x
    obtain ⟨a, b⟩ := α0 x fun h => hx (by simp [h])
    --> c : ContDiff ℝ 1 b✝;  hC : ∀ (j : Fin 2) (x : Fin 2 → ℝ), ‖pd j b✝ x‖ ≤ C j
    --> b1 : ∀ (x : Fin 2 → ℝ), ‖x‖ ≤ ↑K → b✝ x = 1;  b0 : ∀ (x : Fin 2 → ℝ), b✝ x ≠ 0 → ‖x‖ < 2 * ↑K
    --> a : |disp x 0| < 2 * ↑K;  b : |disp x (Fin.last n)| < 2 * ↑K
    simp only [disp, abs_lt, Fin.val_zero, Fin.val_last, Nat.cast_zero, Nat.cast_succ] at a b ⊢
    --> a : -(2 * ↑K) < x 0 - 9 / 5 * 0 ∧ x 0 - 9 / 5 * 0 < 2 * ↑K
    --> b : -(2 * ↑K) < x (Fin.last n) - 9 / 5 * ↑n ∧ x (Fin.last n) - 9 / 5 * ↑n < 2 * ↑K
    --> ⊢ -(2 * ↑K) < x j ∧ x j < 9 / 5 * (↑n + 1) + 2 * ↑K
    exact ⟨by linarith only [a.1, m j.zero_le], by linarith only [b.2, m j.le_last]⟩
  --> h3 : E * ∫ (x : Fin (n + 1) → ℝ), (sin (α x) * φ x) ^ 2 ≤ energy (n + 1) fun x => sin (α x) * φ x
  have h4 := add_le_add (end_le t 0 1 fun i => add_comm _ _) (end_le t (.last n) 0 (by simp))
  --> h4 : ((∫ (x : Fin (n + 1) → ℝ), dens 0 φ φ x) + groundEnergy n * ∫ (x : Fin (n + 1) → ℝ), φ x ^ 2) + ((∫ (x : Fin (n + 1) → ℝ), dens (Fin.last n) φ φ x) + groundEnergy n * ∫ (x : Fin (n + 1) → ℝ), φ x ^ 2) ≤ energy (n + 1) φ + energy (n + 1) φ
  have h5 := tc.variational
  --> h5 : groundEnergy (n + 1) * ∫ (x : Fin (n + 1) → ℝ), (cos (α x) * φ x) ^ 2 ≤ energy (n + 1) fun x => cos (α x) * φ x
  simp only [energy_eq, form, a.4, eq_sub_of_add_eq h0] at h2 h3 h4 h5 hφ
  --> h2 : … ≤ … + (‖π / 2‖ * ∑ i, C i) ^ 2 * 1
  --> h3 : E * (1 - ∫ (x : Fin (n + 1) → ℝ), (cos (α x) * φ x) ^ 2) ≤ ∑ j, ∫ (x : Fin (n + 1) → ℝ), dens j (fun x => sin (α x) * φ x) (fun x => sin (α x) * φ x) x
  --> h4 : … + groundEnergy n * 1 + (… + groundEnergy n * 1) ≤ (∑ j, ∫ (x : Fin (n + 1) → ℝ), dens j φ φ x) + ∑ j, ∫ (x : Fin (n + 1) → ℝ), dens j φ φ x
  --> h5 : … ≤ ∑ j, ∫ (x : Fin (n + 1) → ℝ), dens j (fun x => cos (α x) * φ x) (fun x => cos (α x) * φ x) x
  --> hφ : ∑ j, ∫ (x : Fin (n + 1) → ℝ), dens j φ φ x < groundEnergy (n + 1) + 1
  generalize ∫ x, (cos (α x) * φ x) ^ 2 = s at h1 h3 h5
  --> s : ℝ
  --> h1 : ↑K ^ 2 * s ≤ (∫ (x : Fin (n + 1) → ℝ), dens 0 φ φ x) + ∫ (x : Fin (n + 1) → ℝ), dens (Fin.last n) φ φ x
  --> h3 : E * (1 - s) ≤ ∑ j, ∫ (x : Fin (n + 1) → ℝ), dens j (fun x => sin (α x) * φ x) (fun x => sin (α x) * φ x) x
  --> h5 : groundEnergy (n + 1) * s ≤ …
  have hs : s ≤ 1 / 2 := le_of_mul_le_mul_left (by linarith only [h1, h4, hφ, hD, hK]) (pow_pos K0 2)
  rcases le_total E (groundEnergy (n + 1)) with h | h
  --> h : E ≤ groundEnergy (n + 1)
  · exact le_add_of_le_of_nonneg h (by positivity)
  --> h : groundEnergy (n + 1) ≤ E
  · linarith only [h2, h3, h5, hφ, mul_le_mul_of_nonneg_left hs (sub_nonneg.2 h)]

/-- If arbitrarily large boxes of the natural length have at least this energy density, so has the open chain. -/
theorem le_value_of_box (h : ∀ k, ∃ n ≥ k, ∀ R, Box n R (-R) (n * E)) : E ≤ value := by
  obtain ⟨K, D, D0, hD⟩ := Box.confine (value + 1)
  --> K : ℕ;  D : ℝ;  D0 : 0 ≤ D
  --> hD : ∀ (n : ℕ) (E : ℝ), groundEnergy (n + 1) ≤ groundEnergy n + (value + 1) → Box (n + 1) (2 * ↑K) (2 * ↑K) E → E ≤ groundEnergy (n + 1) + D
  obtain ⟨C, C0, hC⟩ := Box.add (2 * K)
  --> C : ℝ;  C0 : C ≥ 0
  --> hC : ∀ d ∈ Set.Icc 0 (4 / 5), ∀ (k n : ℕ) (E : ℝ), ↑k * d ≤ 2 * (2 * ↑K) → Box (n + k) (2 * ↑K) (2 * ↑K - ↑k * d) E → Box n (2 * ↑K) (2 * ↑K) (E - ↑k * C)
  refine ge_of_tendsto (x := 𝓝[<] value) (f := fun b => value + C * (value - b))
    (tendsto_nhdsWithin_of_tendsto_nhds (Continuous.tendsto' (by fun_prop) _ _ (by simp)))
    (eventually_nhdsWithin_of_forall fun b (hb : b < _) => ?_)
  --> b : ℝ;  hb : b < value  ⊢ E ≤ value + C * (value - b)
  obtain ⟨c, hc⟩ := value_le_ground hb
  --> c : ℝ;  hc : ∀ (n : ℕ), ↑n * b ≤ groundEnergy n + c
  have key (n E) (h : Box n (2 * K) (2 * K) E) : E ≤ groundEnergy n + D + C * (groundEnergy n + c - n * b) := by
    have p (n) := mul_nonneg C0 (sub_nonneg.2 (hc n))
    --> p : ∀ (n : ℕ), 0 ≤ C * (groundEnergy n + c - ↑n * b)
    induction n generalizing E with
    --> h : Box 0 (2 * ↑K) (2 * ↑K) E  ⊢ E ≤ groundEnergy 0 + D + C * (groundEnergy 0 + c - ↑0 * b)
    | zero => linarith only [h.zero, D0, p 0]
    | succ n ih =>
      --> ih : ∀ (E : ℝ), Box n (2 * ↑K) (2 * ↑K) E → E ≤ groundEnergy n + D + C * (groundEnergy n + c - ↑n * b)
      --> h : Box (n + 1) (2 * ↑K) (2 * ↑K) E
      --> ⊢ E ≤ groundEnergy (n + 1) + D + C * (groundEnergy (n + 1) + c - ↑(n + 1) * b)
      rcases le_total (groundEnergy (n + 1)) (groundEnergy n + (value + 1)) with g | g
      --> g : groundEnergy (n + 1) ≤ groundEnergy n + (value + 1)
      · exact le_add_of_le_of_nonneg (hD n E g h) (p _)
      --> g : groundEnergy n + (value + 1) ≤ groundEnergy (n + 1)
      have := ih _ (hC 0 (by norm_num) 1 n E (by simp) (by simpa))
      --> this : E - ↑1 * C ≤ groundEnergy n + D + C * (groundEnergy n + c - ↑n * b)
      push_cast at this ⊢
      --> this : E - 1 * C ≤ groundEnergy n + D + C * (groundEnergy n + c - ↑n * b)
      --> ⊢ E ≤ groundEnergy (n + 1) + D + C * (groundEnergy (n + 1) + c - (↑n + 1) * b)
      linear_combination this + C * (g + hb) + groundEnergy_succ n
  refine sub_nonpos.1 (nonpos_of_frequently (D + C * c + 5 * K * (C - E)) fun k => ?_)
  --> k : ℕ  ⊢ ∃ n, k ≤ n ∧ ↑n * (E - (value + C * (value - b))) ≤ D + C * c + 5 * ↑K * (C - E)
  obtain ⟨_, hn, h⟩ := h (k + 5 * K)
  --> hn : w✝ ≥ k + 5 * K;  h : ∀ (R : ℝ), Box w✝ R (-R) (↑w✝ * E)
  obtain ⟨n, rfl⟩ := Nat.exists_eq_add_of_le' (le_of_add_le_right hn)
  --> n : ℕ;  hn : n + 5 * K ≥ k + 5 * K;  h : ∀ (R : ℝ), Box (n + 5 * K) R (-R) (↑(n + 5 * K) * E)
  have := key _ _ (hC (4 / 5) (by norm_num) (5 * K) n ((n + 5 * K : ℕ) * E) (by push_cast; /-> ⊢ 5 * ↑K * (4 / 5) ≤ 2 * (2 * ↑K) -/ linarith only)
    (by convert h _ using 1; push_cast; /-> ⊢ 2 * ↑K - 5 * ↑K * (4 / 5) = -(2 * ↑K) -/ ring))
  --> this : ↑(n + 5 * K) * E - ↑(5 * K) * C ≤ groundEnergy n + D + C * (groundEnergy n + c - ↑n * b)
  push_cast at this
  --> this : (↑n + 5 * ↑K) * E - 5 * ↑K * C ≤ groundEnergy n + D + C * (groundEnergy n + c - ↑n * b)
  exact ⟨n, Nat.le_of_add_le_add_right hn, by linear_combination this + (1 + C) * ground_le_value n⟩

end W.Ring
end

section -- W.Ring.Upper
/-! A function on the ring is also one on the open chain. The upper bound. -/

namespace W.Ring
open MeasureTheory Real Crit Filter Topology Problem

variable {n : ℕ} {f φ : (Fin n → ℝ) → ℝ} {E m : ℝ}

noncomputable def site (j : Fin n) : ℝ := 9 / 5 * j.val

theorem Reg.of_compact (c : ContDiff ℝ 1 f) (hc : HasCompactSupport f) : Reg f :=
  have k {f : (Fin n → ℝ) → ℝ} (c : Continuous f) (hc : HasCompactSupport f) : Tm f :=
    tame_bdd c.measurable (hc.exists_bound_of_continuous c).choose_spec
  ⟨c, k c.continuous hc, fun j => k (continuous_pd c j) (hc.fderiv_apply ℝ _)⟩

theorem energy_gauss (c : ContDiff ℝ 1 f) (hc : HasCompactSupport f)
    (e : ∀ u, φ (u + site) = exp (-2⁻¹ * ∑ j, u j ^ 2) * f u) (E : ℝ) :
    E * avg (fun x => f x * f x) ≤ avg (gdot f f) ↔ (E + n) * ∫ x, φ x ^ 2 ≤ energy n φ := by
  have r := Reg.of_compact c hc
  --> r : Reg f
  have k {F : (Fin n → ℝ) → ℝ} (G : (Fin n → ℝ) → ℝ) (h : ∀ u, F (u + site) = exp (-2⁻¹ * ∑ j, u j ^ 2) ^ 2 * G u) :
      (√π)⁻¹ ^ n * ∫ x, F x = avg G := by
    rw [← integral_add_right_eq_self F site, avg_eq, ← integral_const_mul]
    --> ⊢ ∫ (a : Fin n → ℝ), (√π)⁻¹ ^ n * F (a + site) ∂volume = ∫ (x : Fin n → ℝ), bell x * G x
    simp [h, bell, ← exp_nat_mul, mul_assoc]
  have d (j) : (√π)⁻¹ ^ n * ∫ x, dens j φ φ x = avg (fun x => pd j f x * pd j f x) + avg fun x => f x * f x := by
    have s := stein (.of_compact ((contDiff_apply ℝ ℝ j).mul (c.mul c)) hc.mul_left.mul_left) j
    --> s : (2 * avg fun x => x j * (x j * (f x * f x))) = avg (pd j fun x => x j * (f x * f x))
    rw [funext fun x => ((HasGrad.coord j x).mul ((grad c x).mul (grad c x))).2 j, ← sub_eq_zero] at s
    --> s : (… - avg fun x => x j * (f x * pd j f x + f x * pd j f x) + f x * f x * if j = j then 1 else 0) = 0
    rw [k fun u => (pd j f u - u j * f u) ^ 2 + (u j * f u) ^ 2, ← sub_eq_zero, ← s]
    --> ⊢ (avg fun u => (pd j f u - u j * f u) ^ 2 + (u j * f u) ^ 2) - ((avg fun x => pd j f x * pd j f x) + avg fun x => f x * f x) = (2 * avg fun x => x j * (x j * (f x * f x))) - avg fun x => x j * (f x * pd j f x + f x * pd j f x) + f x * f x * if j = j then 1 else 0
    · merge_avg; /-> ⊢ (avg fun x => (pd j f x - x j * f x) ^ 2 + (x j * f x) ^ 2 - (pd j f x * pd j f x + f x * f x)) = avg fun x => 2 * (x j * (x j * (f x * f x))) - (… + f x * f x * if True then 1 else 0) -/ exact avg_congr fun x => by rw [if_true]; /-> x : Fin n → ℝ  ⊢ … = 2 * (x j * (x j * (f x * f x))) - (… + f x * f x * 1) -/ ring
    --> ⊢ ∀ (u : Fin n → ℝ), dens j φ φ (u + site) = rexp (-2⁻¹ * ∑ j, u j ^ 2) ^ 2 * ((pd j f u - u j * f u) ^ 2 + (u j * f u) ^ 2)
    intro u
    --> u : Fin n → ℝ
    rw [dens, pd, ← fderiv_comp_add_right, ← pd, funext e, e, ((((grad_sq u).const_mul _).map (hasDerivAt_exp _)).mul (grad c u)).2,
      disp, Pi.add_apply, site]
    --> ⊢ (rexp (-2⁻¹ * ∑ j, u j ^ 2) * pd j f u + f u * (rexp (-2⁻¹ * ∑ j, u j ^ 2) * (-2⁻¹ * (2 * u j)))) * (rexp (-2⁻¹ * ∑ j, u j ^ 2) * pd j f u + f u * (rexp (-2⁻¹ * ∑ j, u j ^ 2) * (-2⁻¹ * (2 * u j)))) + rexp (-2⁻¹ * ∑ j, u j ^ 2) * f u * ((u j + 9 / 5 * ↑↑j - 9 / 5 * ↑↑j) ^ 2 * (rexp (-2⁻¹ * ∑ j, u j ^ 2) * f u)) = …
    ring
  rw [iff_comm, ← mul_le_mul_iff_right₀ (a := (√π)⁻¹ ^ n) (by positivity), energy_eq, form, Finset.mul_sum, funext d,
    mul_left_comm, k (fun x => f x * f x) fun u => by rw [e]; ring, Finset.sum_add_distrib, sum_avg (by tame_fn),
    Fin.sum_const, nsmul_eq_mul, add_mul]
  --> ⊢ (((E * avg fun x => f x * f x) + ↑n * avg fun x => f x * f x) ≤ (avg fun x => ∑ i, pd i f x * pd i f x) + ↑n * avg fun x => f x * f x) ↔ …
  exact add_le_add_iff_right _

theorem room_iff (u : Fin (n + 1) → ℝ) : u ∈ room 0 ↔ StrictMono (u + site) ∧ u (.last n) < u 0 + 9 / 5 := by
  rw [Fin.strictMono_iff_lt_succ, mem_room, Fin.forall_fin_succ', Fin.last_add_one, sub_zero]
  --> ⊢ (∀ (i : Fin n), u i.castSucc < u (i.castSucc + 1) + 9 / 5) ∧ u (Fin.last n) < u 0 + 9 / 5 ↔ (∀ (i : Fin n), (u + site) i.castSucc < (u + site) i.succ) ∧ u (Fin.last n) < u 0 + 9 / 5
  refine and_congr_left' (forall_congr' fun i => ?_)
  --> i : Fin n  ⊢ u i.castSucc < u (i.castSucc + 1) + 9 / 5 ↔ (u + site) i.castSucc < (u + site) i.succ
  simp only [Pi.add_apply, site, Fin.coeSucc_eq_succ, Fin.val_succ, Fin.val_castSucc, Nat.cast_succ]
  --> ⊢ u i.castSucc < u i.succ + 9 / 5 ↔ u i.castSucc + 9 / 5 * ↑↑i < u i.succ + 9 / 5 * (↑↑i + 1)
  constructor <;> intro h <;> linarith only [h]

theorem Dom.ground [NeZero n] (h : Dom f) : excess (groundEnergy n - n) f f ≤ 0 := h.excess_le fun f t => by
  --> ⊢ excess (groundEnergy n - ↑n) f f ≤ 0
  obtain ⟨b, C, c, hc, hC, b1, -⟩ := exists_bump n one_pos
  --> b : (Fin n → ℝ) → ℝ;  C : Fin n → ℝ;  c : ContDiff ℝ 1 b;  hc : HasCompactSupport b
  --> hC : ∀ (j : Fin n) (x : Fin n → ℝ), ‖pd j b x‖ ≤ C j;  b1 : ∀ (x : Fin n → ℝ), ‖x‖ ≤ 1 → b x = 1
  obtain ⟨D, hD⟩ := hc.exists_bound_of_continuous c.continuous
  --> D : ℝ;  hD : ∀ (x : Fin n → ℝ), ‖b x‖ ≤ D
  have r := t.1
  --> r : Reg f
  have lim {F : ℝ → (Fin n → ℝ) → ℝ} {B : (Fin n → ℝ) → ℝ} (h : ∀ r, ‖r‖ ≤ 1 → ∀ x, ‖F r x‖ ≤ B x)
      (c : Continuous fun p : ℝ × _ => F p.1 p.2) (t : Tm B) :
      Tendsto (fun r => avg fun x => F r x * F r x) (𝓝[>] 0) (𝓝 (avg fun x => F 0 x * F 0 x)) :=
    tendsto_nhdsWithin_of_tendsto_nhds (continuousAt_of_dominated
      (.of_forall fun r => ((c.mul c).comp (.prodMk_right r)).aestronglyMeasurable)
      ((tendsto_norm_zero.eventually_le_const one_pos).mono fun r hr => .of_forall fun x =>
        norm_mul_le_of_le (h r hr x) (h r hr x)) (integrable_gam (t.mul t))
      (.of_forall fun x => ((c.mul c).comp (.prodMk_left x)).continuousAt))
  have c0 := c.continuous
  --> c0 : Continuous b
  have c1 := continuous_pd c
  --> c1 : ∀ (j : Fin n), Continuous (pd j b)
  have c2 := r.1.continuous
  --> c2 : Continuous f
  have c3 := continuous_pd r.1
  --> c3 : ∀ (j : Fin n), Continuous (pd j f)
  have := le_of_tendsto_of_tendsto ((lim (fun r _ x => norm_mul_le_of_le (hD (r • x)) (le_refl |f x|)) (by fun_prop)
    (by tame_fn)).const_mul (groundEnergy n - n)) (tendsto_finsetSum .univ fun j _ => lim (fun r hr x =>
      norm_add_le_of_le (norm_mul_le_of_le (hD (r • x)) (le_refl |pd j f x|))
        (norm_mul_le_of_le (le_refl |f x|) (norm_mul_le_of_le (hC j (r • x)) hr))) (by fun_prop) (by tame_fn))
    (eventually_nhdsWithin_of_forall fun s (hs : 0 < s) => ?_)
  --> this : ((groundEnergy n - ↑n) * avg fun x => b (0 • x) * f x * (b (0 • x) * f x)) ≤ ∑ c, avg fun x => (b (0 • x) * pd c f x + f x * (pd c b (0 • x) * 0)) * (b (0 • x) * pd c f x + f x * (pd c b (0 • x) * 0))
  · rw [excess_eq t.3]
    --> ⊢ ((groundEnergy n - ↑n) * avg fun x => f x * f x) - avg (Ring.gdot f f) ≤ 0
    unfold Ring.gdot
    --> ⊢ (((groundEnergy n - ↑n) * avg fun x => f x * f x) - avg fun x => ∑ j, pd j f x * pd j f x) ≤ 0
    rw [← sum_avg (by tame_fn)]
    --> ⊢ (((groundEnergy n - ↑n) * avg fun x => f x * f x) - ∑ i, avg fun x => pd i f x * pd i f x) ≤ 0
    simpa [b1] using this
  --> s : ℝ;  hs : 0 < s
  --> ⊢ (fun x => (groundEnergy n - ↑n) * avg fun x_1 => b (x • x_1) * f x_1 * (b (x • x_1) * f x_1)) s ≤ (fun b_1 => ∑ c, avg fun x => (b (b_1 • x) * pd c f x + f x * (pd c b (b_1 • x) * b_1)) * (b (b_1 • x) * pd c f x + f x * (pd c b (b_1 • x) * b_1))) s
  have c' := (c.comp (contDiff_const_smul s)).mul r.1
  --> c' : ContDiff ℝ 1 fun x => (b ∘ fun p => s • p) x * f x
  have hc' := (hc.comp_smul hs.ne').mul_right (f' := f)
  --> hc' : HasCompactSupport ((fun x => b (s • x)) * f)
  have r' := Reg.of_compact c' hc'
  --> r' : Reg fun x => (b ∘ fun p => s • p) x * f x
  refine ((energy_gauss (φ := fun x => exp (-2⁻¹ * ∑ j, (x - site (n := n)) j ^ 2) * (b (s • (x - site)) * f (x - site))) c' hc'
    (fun u => by rw [add_sub_cancel_right]; rfl) _).2 ?_).trans_eq ?_
  --> ⊢ (groundEnergy n - ↑n + ↑n) * ∫ (x : Fin n → ℝ), (rexp (-2⁻¹ * ∑ j, (x - site) j ^ 2) * (b (s • (x - site)) * f (x - site))) ^ 2 ≤ energy n fun x => rexp (-2⁻¹ * ∑ j, (x - site) j ^ 2) * (b (s • (x - site)) * f (x - site))
  · rw [sub_add_cancel]
    --> ⊢ groundEnergy n * … ≤ …
    refine Test.variational ⟨.mul (by simp only [Pi.sub_apply]; fun_prop) (c'.comp (contDiff_id.sub contDiff_const)),
      (hc'.comp_homeomorph (.subRight site)).mul_left, fun x hx => ?_⟩
    --> x : Fin n → ℝ;  hx : rexp (-2⁻¹ * ∑ j, (x - site) j ^ 2) * (b (s • (x - site)) * f (x - site)) ≠ 0
    --> ⊢ StrictMono x
    obtain ⟨n, rfl⟩ := Nat.exists_eq_succ_of_ne_zero (NeZero.ne n)
    --> f✝ f b : (Fin n.succ → ℝ) → ℝ;  C : Fin n.succ → ℝ
    --> hC : ∀ (j : Fin n.succ) (x : Fin n.succ → ℝ), ‖pd j b x‖ ≤ C j
    --> b1 : ∀ (x : Fin n.succ → ℝ), ‖x‖ ≤ 1 → b x = 1;  hD : ∀ (x : Fin n.succ → ℝ), ‖b x‖ ≤ D
    --> lim : ∀ {F : ℝ → (Fin n.succ → ℝ) → ℝ} {B : (Fin n.succ → ℝ) → ℝ}, (∀ (r : ℝ), ‖r‖ ≤ 1 → ∀ (x : Fin n.succ → ℝ), ‖F r x‖ ≤ B x) → …
    --> c1 : ∀ (j : Fin n.succ), Continuous (pd j b);  c3 : ∀ (j : Fin n.succ), Continuous (pd j f)
    --> x : Fin n.succ → ℝ
    exact sub_add_cancel x site ▸ ((room_iff (x - site)).1 (by_contra fun h => hx (by simp [outside_zero t.3 h]))).1
  --> ⊢ avg (Ring.gdot (fun x => (b ∘ fun p => s • p) x * f x) fun x => (b ∘ fun p => s • p) x * f x) = …
  refine (sum_avg fun j => (r'.3 j).mul (r'.3 j)).symm.trans (Finset.sum_congr rfl fun j _ => avg_congr fun x => ?_)
  --> j : Fin n;  x✝ : j ∈ Finset.univ;  x : Fin n → ℝ
  --> ⊢ pd j … x * pd j (fun x => (b ∘ fun p => s • p) x * f x) x = (b (s • x) * pd j f x + f x * (pd j b (s • x) * s)) * (b (s • x) * pd j f x + f x * (pd j b (s • x) * s))
  refine congrArg (fun t => t * t) (((((grad c _).comp fun i => (HasGrad.coord i x).const_mul s).mul (grad r.1 x)).2 j).trans ?_)
  --> ⊢ (b fun i => s * x i) * pd j f x + f x * ∑ i, (pd i b fun i => s * x i) * (s * if i = j then 1 else 0) = b (s • x) * pd j f x + f x * (pd j b (s • x) * s)
  simp [Pi.smul_def]

theorem upper (h : ∀ ε > 0, ∀ N : ℕ, ∃ (n : ℕ) (_ : NeZero n) (f : (Fin n → ℝ) → ℝ),
    N ≤ n ∧ RingTrial f ∧ 0 < Z0 f ∧ Z1 E f ≤ n * (m + ε) * Z0 f) : value ≤ 1 + E + m := by
  refine le_of_forall_pos_le_add fun ε hε => ?_
  --> ε : ℝ;  hε : 0 < ε  ⊢ value ≤ 1 + E + m + ε
  obtain ⟨c, hc⟩ := value_le_ground (sub_lt_self _ (half_pos hε))
  --> c : ℝ;  hc : ∀ (n : ℕ), ↑n * (value - ε / 2) ≤ groundEnergy n + c
  refine sub_nonpos.1 (nonpos_of_frequently c fun k => ?_)
  --> k : ℕ  ⊢ ∃ n, k ≤ n ∧ ↑n * (value - (1 + E + m + ε)) ≤ c
  obtain ⟨n, _, f, hn, hf, h0, h1⟩ := h _ (half_pos hε) k
  --> n : ℕ;  w✝ : NeZero n;  f : (Fin n → ℝ) → ℝ;  hn : k ≤ n;  hf : RingTrial f;  h0 : 0 < Z0 f
  --> h1 : Z1 E f ≤ ↑n * (m + ε / 2) * Z0 f
  have := hf.dom.ground
  --> this : (excess (groundEnergy n - ↑n) (fun x => f (gap x)) fun x => f (gap x)) ≤ 0
  rw [← add_sub_cancel (n * E) (_ - _), hf.excess] at this
  --> this : (√π)⁻¹ ^ n * ((groundEnergy n - ↑n - ↑n * E) * Z0 f - Z1 E f) ≤ 0
  refine ⟨n, hn, le_of_mul_le_mul_left ?_ h0⟩
  --> ⊢ Z0 f * (↑n * (value - (1 + E + m + ε))) ≤ Z0 f * c
  linear_combination nonpos_of_mul_nonpos_right this (by positivity) + h1 + Z0 f * hc n

end W.Ring
end

section -- W.Spec.Word
/-! Traces of products of matrix functions around a ring: their derivatives and integrals. -/

namespace W.Spec
open MeasureTheory Matrix Crit
open List (replicate)
open Gap (HasInt)
open W.Ring (ringInt ringL RingTrial gap)

noncomputable section

variable {χ n : ℕ} {ι : Type} [Fintype ι] {w w' : List (Fn χ)} {B B' : Fn χ} {k : ℕ}

def word (w : List (Fn χ)) (g : Fin n → ℝ) : Mat χ := (w.zipWith id (.ofFn g)).prod

def loop (w : List (Fn χ)) (g : Fin n → ℝ) : ℝ := trace (word w g)

def turn (j : Fin n) (g : Fin n → ℝ) : Fin n → ℝ := fun i => g (i + j)

theorem turn_turn (i j : Fin n) (g) : turn i (turn j g) = turn (i + j) g := funext fun _ => congrArg g (add_assoc ..)

theorem word_cons (g : Fin (n + 1) → ℝ) : word (B :: w) g = B (g 0) * word w (Fin.tail g) := by
  rw [word, List.ofFn_succ]; /-> ⊢ (List.zipWith id (B :: w) (g 0 :: List.ofFn fun i => g i.succ)).prod = B (g 0) * word w (Fin.tail g) -/ rfl

open List in
theorem loop_turn (w w' : List (Fn χ)) (j : Fin n) (h : w.length = j ∧ w.length + w'.length = n) (g) :
    loop (w' ++ w) (turn j g) = loop (w ++ w') g := by
  have : ofFn (turn j g) = (ofFn g).rotate j := ext_getElem (by simp) fun i _ _ => by simp [turn, Fin.add_def]
  rw [loop, word, this, ← rotate_append_length_eq, h.1, ← zipWith_rotate_distrib _ _ _ _ (by simp [h.2]),
    rotate_eq_drop_append_take_mod, prod_append, trace_mul_comm, ← prod_append, take_append_drop]
  --> ⊢ (zipWith id (w ++ w') (ofFn g)).prod.trace = loop (w ++ w') g
  rfl

def Smooth (k : ℕ) (B : Fn χ) : Prop := ∀ i j, ContDiff ℝ k (B · i j)

def Der (B B' : Fn χ) : Prop := ∀ g i j, HasDerivAt (B · i j) (B' g i j) g

theorem smooth_zero (h : Continuous B) : Smooth 0 B := fun i j => contDiff_zero.2 (h.matrix_elem i j)

theorem St.smooth (B : St χ) : Smooth 0 B.f := smooth_zero B.2.1

theorem Der.smooth (h : Der B B') (s : Smooth k B') : Smooth (k + 1) B := fun i j => contDiff_succ_iff_deriv (n := k).2
  ⟨(h · i j |>.differentiableAt), nofun, (funext (h · i j |>.deriv)).symm ▸ s i j⟩

theorem contDiff_loop (h : ∀ B ∈ w, Smooth k B) : ContDiff ℝ k (loop (n := n) w) := by
  suffices ∀ i j, ContDiff ℝ k (word (n := n) w · i j) from .sum (s := .univ) fun i _ => this i i
  --> ⊢ ∀ (i j : Fin χ), ContDiff ℝ ↑k fun x => word w x i j
  induction w generalizing n with intro i j
  --> h : ∀ B ∈ [], Smooth k B;  i j : Fin χ  ⊢ ContDiff ℝ ↑k fun x => word [] x i j
  | nil => exact contDiff_const (c := (1 : Mat χ) i j)
  | cons B w ih =>
    --> B : Fn χ
    --> ih : ∀ {n : ℕ}, (∀ B ∈ w, Smooth k B) → ∀ (i j : Fin χ), ContDiff ℝ ↑k fun x => word w x i j
    --> h : ∀ B_1 ∈ B :: w, Smooth k B_1;  i j : Fin χ  ⊢ ContDiff ℝ ↑k fun x => word (B :: w) x i j
    obtain _ | n := n
    · exact contDiff_const (c := (1 : Mat χ) i j)
    simp only [word_cons, List.forall_mem_cons, mul_apply] at h ⊢
    --> h : Smooth k B ∧ ∀ x ∈ w, Smooth k x
    --> ⊢ ContDiff ℝ ↑k fun x => ∑ j_1, B (x 0) i j_1 * word w (Fin.tail x) j_1 j
    exact .sum fun l _ => ((h.1 i l).comp (contDiff_apply ℝ ℝ 0)).mul ((ih h.2 l j).comp (contDiff_pi.2 fun _ => contDiff_apply ℝ ℝ _))

theorem continuous_loop (h : ∀ B ∈ w, Smooth 0 B) : Continuous (loop (n := n) w) := (contDiff_loop h).continuous

theorem pd_loop (h : Der B B') (s : ∀ C ∈ B :: w, Smooth 1 C) (j : Fin (n + 1)) :
    pd j (fun g => loop (B :: w) (turn j g)) = fun g => loop (B' :: w) (turn j g) := by
  refine funext fun g => pd_eq ((contDiff_loop s).comp (contDiff_pi.2 fun _ => contDiff_apply ℝ ℝ _)) ?_
  --> g : Fin (n + 1) → ℝ
  --> ⊢ HasDerivAt (fun t => (loop (B :: w) ∘ fun x x_1 => x (x_1 + j)) (g + t • Pi.single j 1)) (loop (B' :: w) (turn j g)) 0
  have e (t : ℝ) : turn j (g + t • Pi.single j 1) = Fin.cons (turn j g 0 + t) (Fin.tail (turn j g)) :=
    funext (Fin.cases (by simp [turn]) (by simp [turn, Fin.tail]))
  show HasDerivAt (fun t => loop _ (turn j _)) _ _
  --> ⊢ HasDerivAt (fun t => loop (B :: w) (turn j (g + t • Pi.single j 1))) (loop (B' :: w) (turn j g)) 0
  simp only [e, loop, word_cons, Fin.cons_zero, Fin.tail_cons, trace, diag, mul_apply]
  --> ⊢ HasDerivAt (fun t => ∑ i, ∑ j_1, B (turn j g 0 + t) i j_1 * word w (Fin.tail (turn j g)) j_1 i) (∑ i, ∑ j_1, B' (turn j g 0) i j_1 * word w (Fin.tail (turn j g)) j_1 i) 0
  exact .fun_sum fun i _ => .fun_sum fun l _ => .mul_const (.comp_const_add (f := (B · i l)) _ _ (by rw [add_zero]; apply h)) _

section
variable (A : St χ) (P Q : Fin 3 → St χ)

def psi : (Fin n → ℝ) → ℝ := loop (replicate n A.f)

def res (i l : ℕ) (g : Fin n → ℝ) : ℝ := ∑ a, loop (replicate i A.f ++ (P a).f :: (Q a).f :: replicate l A.f) g

theorem psi_turn (j : Fin n) (g) : psi A (turn j g) = psi A g := by
  simpa [psi] using loop_turn (replicate j A.f) (replicate (n - j) A.f) j (by simp) g

theorem res_turn (j : Fin (n + 2)) {l : ℕ} (h : j + l = n) (g) : res A P Q j l g = res A P Q 0 n (turn j g) :=
  Fintype.sum_congr _ _ fun a => (loop_turn _ _ j (by simp [← add_assoc, h]) g).symm.trans (by simp [add_comm l, h])

theorem continuous_res (j : Fin n) : Continuous fun g => res A P Q 0 k (turn j g) :=
  continuous_finsetSum _ fun _ _ => (continuous_loop (by simp [St.smooth])).comp (continuous_pi fun _ => continuous_apply _)

/-- Up to a telescoping sum, the residual of `psi A` at energy `E` is the two-site term `∑ a, P a * Q a`. -/
def Local (E : ℝ) : Prop := ∃ A' A'' U : Fn χ, Der A.f A' ∧ Der A' A'' ∧ Continuous A'' ∧ ∀ x y, ∑ a, (P a).f x * (Q a).f y =
  (2 : ℝ) • (((x - 9 / 5) • A' x - A'' x) * A.f y + A' x * A' y) + (U x - E • A.f x) * A.f y - A.f x * U y

variable {A P Q}

theorem Local.trial {E : ℝ} (h : Local A P Q E) (z : A.f 0 = 0) (n : ℕ) : RingTrial (psi (n := n + 2) A) ∧
    ∀ g, ringL (psi A) g - (n + 2 : ℕ) * E * psi A g = ∑ j : Fin (n + 2), res A P Q 0 n (turn j g) := by
  obtain ⟨A', A'', U, d, d', c, e⟩ := h
  --> A' A'' U : Fn χ;  d : Der A.f A';  d' : Der A' A'';  c : Continuous A''
  --> e : ∀ (x y : ℝ), ∑ a, (P a).f x * (Q a).f y = 2 • (((x - 9 / 5) • A' x - A'' x) * A.f y + A' x * A' y) + (U x - E • A.f x) * A.f y - A.f x * U y
  have s' : Smooth 1 A' := d'.smooth (smooth_zero c)
  have s2 : Smooth 2 A.f := d.smooth s'
  have s : Smooth 1 A.f := fun i j => (s2 i j).of_succ
  have p (j : Fin (n + 2)) : psi A = fun g => loop (A.f :: A.f :: replicate n A.f) (turn j g) := (funext (psi_turn A j)).symm
  refine ⟨⟨contDiff_loop (k := 2) (by simp [s2]), fun g j h => ?_, psi_turn A 1⟩, fun g => ?_⟩
  --> g : Fin (n + 2) → ℝ;  j : Fin (n + 2);  h : g j = 0  ⊢ psi A g = 0
  · simp only [p j, loop, word_cons, turn, zero_add, h, z, zero_mul, trace_zero]
  --> g : Fin (n + 2) → ℝ
  have t (B : Fn χ) (j : Fin (n + 2)) (g) : loop (B :: A.f :: replicate n A.f) (turn (j + 1) g) = loop (A.f :: B :: replicate n A.f) (turn j g) := by
    rw [add_comm j, ← turn_turn, ← List.replicate_succ, List.replicate_succ']
    --> ⊢ loop (B :: (replicate n A.f ++ [A.f])) (turn 1 (turn j g)) = loop (A.f :: B :: replicate n A.f) (turn j g)
    exact loop_turn [A.f] (B :: replicate n A.f) 1 (by simp +arith) _
  have d1 (j) := (congrArg (pd j) (p j)).trans (pd_loop d (by simp [s]) j)
  --> d1 : ∀ (j : Fin (n + 2)), pd j (psi A) = fun g => loop (A' :: A.f :: replicate n A.f) (turn j g)
  have tel := sub_eq_zero.2 (Equiv.sum_comp (.addRight 1) fun j => loop (U :: A.f :: replicate n A.f) (turn j g))
  --> tel : ∑ i, loop (U :: A.f :: replicate n A.f) (turn ((Equiv.addRight 1) i) g) - ∑ i, loop (U :: A.f :: replicate n A.f) (turn i g) = 0
  rw [← sub_eq_zero, ← tel, mul_assoc, ← nsmul_eq_mul, ← Fin.sum_const, ringL]
  --> ⊢ ∑ j, (2 * (g j - 9 / 5) * pd j (psi A) g - 2 * pd j (pd j (psi A)) g + 2 * pd j (pd (j + 1) (psi A)) g) - ∑ _i, E * psi A g - ∑ j, res A P Q 0 n (turn j g) = ∑ i, loop (U :: A.f :: replicate n A.f) (turn ((Equiv.addRight 1) i) g) - ∑ i, loop (U :: A.f :: replicate n A.f) (turn i g)
  simp only [← Finset.sum_sub_distrib, d1, Equiv.coe_addRight, t]
  --> ⊢ ∑ x, (2 * (g x - 9 / 5) * loop (A' :: A.f :: replicate n A.f) (turn x g) - 2 * pd x (fun g => loop (A' :: A.f :: replicate n A.f) (turn x g)) g + 2 * pd x (fun g => loop (A.f :: A' :: replicate n A.f) (turn x g)) g - E * psi A g - res A P Q 0 n (turn x g)) = ∑ x, (loop (A.f :: U :: replicate n A.f) (turn x g) - loop (U :: A.f :: replicate n A.f) (turn x g))
  refine Fintype.sum_congr _ _ fun j => ?_
  --> j : Fin (n + 2)
  --> ⊢ 2 * (g j - 9 / 5) * loop (A' :: A.f :: replicate n A.f) (turn j g) - 2 * pd j (fun g => loop (A' :: A.f :: replicate n A.f) (turn j g)) g + 2 * pd j (fun g => loop (A.f :: A' :: replicate n A.f) (turn j g)) g - E * psi A g - res A P Q 0 n (turn j g) = loop (A.f :: U :: replicate n A.f) (turn j g) - loop (U :: A.f :: replicate n A.f) (turn j g)
  rw [pd_loop d' (by simp [s, s']), pd_loop d (by simp [s, s']), p j, show g j = turn j g 0 from congrArg g (zero_add j).symm]
  --> ⊢ 2 * (turn j g 0 - 9 / 5) * … - 2 * (fun g => loop (A'' :: A.f :: replicate n A.f) (turn j g)) g + 2 * (fun g => loop (A' :: A' :: replicate n A.f) (turn j g)) g - E * (fun g => loop (A.f :: A.f :: replicate n A.f) (turn j g)) g - res A P Q 0 n (turn j g) = …
  simp only [res, List.replicate_zero, List.nil_append, loop, word_cons, ← mul_assoc, ← trace_sum, ← Finset.sum_mul, e]
  simp only [add_mul, sub_mul, Matrix.smul_mul, trace_add, trace_sub, trace_smul, smul_eq_mul]
  ring

end

def gint (f : (Fin n → ℝ) → ℝ) : ℝ := ∫ x, (∏ i, gauss (x i)) * f x

theorem BM.gint {f : (Fin n → ℝ) → ℝ} (h : BM f) : HasInt (fun x => (∏ i, gauss (x i)) * f x) (gint f) :=
  ⟨h.int (.fintype_prod fun _ => (BM.theta.int integrable_theta).congr (.of_forall theta_mul_self)), rfl⟩

theorem gint_sum {f : ι → (Fin n → ℝ) → ℝ} (h : ∀ i, BM (f i)) : gint (fun x => ∑ i, f i x) = ∑ i, gint (f i) :=
  ((HasInt.sum fun i => (h i).gint).congr (fun _ => (Finset.mul_sum ..).symm) rfl).2

theorem BM.cons {f : (Fin (n + 1) → ℝ) → ℝ} (h : BM f) : HasInt (fun v => gauss v * Spec.gint fun x => f (Fin.cons v x)) (Spec.gint f) := by
  have i := (volume_preserving_piFinSuccAbove (fun _ => ℝ) 0).symm.integrable_comp_of_integrable h.gint.1
  --> i : Integrable ((fun x => (∏ i, gauss (x i)) * f x) ∘ ⇑(MeasurableEquiv.piFinSuccAbove (fun x => ℝ) 0).symm) volume
  refine .congr ⟨i.integral_prod_left, ((Ring.integral_insertNth 0 _).trans (integral_prod _ i) : Spec.gint f = _).symm⟩ (fun v => ?_) rfl
  --> v : ℝ
  --> ⊢ ∫ (y : Fin n → ℝ), ((fun x => (∏ i, gauss (x i)) * f x) ∘ ⇑(MeasurableEquiv.piFinSuccAbove (fun x => ℝ) 0).symm) (v, y) = …
  simp [Spec.gint, Fin.prod_univ_succ, mul_assoc, integral_const_mul, Fin.consEquiv]

def step (g : Fin n → ℝ) : ℝ := if ∀ i, 0 < g i then 1 else 0

theorem ringInt_eq (F : (Fin (n + 1) → ℝ) → ℝ) : ringInt F = gint fun u => step (gap u) * F (gap u) :=
  (integral_indicator Ring.measurableSet_room).symm.trans (by simp [gint, step, Set.indicator_apply, Ring.room])

theorem ringInt_sum {F : ι → (Fin (n + 1) → ℝ) → ℝ} (h : ∀ i, Continuous (F i)) : ringInt (fun g => ∑ i, F i g) = ∑ i, ringInt (F i) := by
  simp only [ringInt_eq, Finset.mul_sum]
  --> ⊢ (gint fun u => ∑ i, step (gap u) * F i (gap u)) = ∑ x, gint fun u => step (gap u) * F x (gap u)
  refine gint_sum fun i => ?_
  --> i : ι  ⊢ BM fun u => step (gap u) * F i (gap u)
  have c := (h i).comp (continuous_pi Ring.continuous_gap)
  --> c : Continuous (F i ∘ gap)
  obtain ⟨C, hC⟩ := (Ring.invar_gap (F i)).bdd c
  --> C : ℝ;  hC : ∀ x ∈ Ring.room 0, |F i (gap x)| ≤ C
  refine ⟨(Ring.tame_wall 0).1.mul c.measurable, max C 0, fun u => ?_⟩
  --> u : Fin (n + 1) → ℝ  ⊢ ‖step (gap u) * F i (gap u)‖ ≤ max C 0
  rw [step, ite_mul, one_mul, zero_mul]
  --> ⊢ ‖if ∀ (i : Fin (n + 1)), 0 < gap u i then F i (gap u) else 0‖ ≤ max C 0
  split
  --> h✝ : ∀ (i : Fin (n + 1)), 0 < gap u i  ⊢ ‖F i (gap u)‖ ≤ max C 0
  exacts [le_max_of_le_left (hC u ‹_›), le_max_of_le_right abs_zero.le]

theorem ringInt_turn (F : (Fin (n + 1) → ℝ) → ℝ) (j) : ringInt (fun g => F (turn j g)) = ringInt F := by
  have := Ring.avg_perm (fun u => step (gap u) * F (gap u)) (.addRight j)
  --> this : (Ring.avg fun z => step (gap fun j_1 => z ((Equiv.addRight j) j_1)) * F (gap fun j_1 => z ((Equiv.addRight j) j_1))) = Ring.avg fun u => step (gap u) * F (gap u)
  have e (u : Fin (n + 1) → ℝ) : gap (fun i => u (Equiv.addRight j i)) = turn j (gap u) :=
    funext fun i => congrArg (u · + _ - _) (add_right_comm i 1 j)
  have s (g) : step (turn j g) = step g := if_congr ((Equiv.addRight j).forall_congr_right (q := (0 < g ·))) rfl rfl
  simp only [Ring.avg_eq, Ring.bell_eq, mul_assoc, integral_const_mul, e, s] at this
  --> this : (√Real.pi)⁻¹ ^ (n + 1) * ∫ (a : Fin (n + 1) → ℝ), (∏ j, gauss (a j)) * (step (gap a) * F (turn j (gap a))) = (√Real.pi)⁻¹ ^ (n + 1) * ∫ (a : Fin (n + 1) → ℝ), (∏ j, gauss (a j)) * (step (gap a) * F (gap a))
  rw [ringInt_eq, ringInt_eq]
  --> ⊢ (gint fun u => step (gap u) * F (turn j (gap u))) = gint fun u => step (gap u) * F (gap u)
  exact mul_left_cancel₀ (by positivity) this

theorem ringInt_mul {F G : (Fin (n + 1) → ℝ) → ℝ} (hF : ∀ j, Continuous fun g => F (turn j g)) (hG : Continuous G)
    (h : ∀ j g, G (turn j g) = G g) : ringInt (fun g => G g * ∑ j, F (turn j g)) = (n + 1 : ℕ) * ringInt fun g => G g * F g := by
  simp only [Finset.mul_sum, ringInt_sum fun j => hG.fun_mul (hF j), ← nsmul_eq_mul, ← Fin.sum_const]
  --> ⊢ (∑ i, ringInt fun i_1 => G i_1 * F (turn i i_1)) = ∑ _i, ringInt fun g => G g * F g
  exact Fintype.sum_congr _ _ fun j => .trans (by simp only [h]) (ringInt_turn _ j)

abbrev Op (χ : ℕ) := Module.End ℝ (V χ)

def link (B C : St χ) : Op χ := cl C.tp ∘ₗ ac B

/-- The words end in `A`, and `X` is the transfer operator of their other `n` letters. -/
inductive Rep (A : St χ) : ℕ → List (Fn χ) → List (Fn χ) → Op χ → Prop
  | nil : Rep A 0 [A.f] [A.f] 1
  | cons {n w w' X} (h : Rep A n w w' X) (B C : St χ) : Rep A (n + 1) (B.f :: w) (C.f :: w') (link B C * X)

def gaps (s u : ℝ) (x : Fin n → ℝ) (i : Fin (n + 1)) : ℝ := Fin.snoc (α := fun _ => ℝ) x s i + 9 / 5 - Fin.cons (α := fun _ => ℝ) u x i

def kers (w w' : List (Fn χ)) (E : Mat χ) (g : Fin n → ℝ) : Mat χ := step g • (word w g * E * (word w' g)ᵀ)

theorem kers_nil (E : Mat χ) (g : Fin 0 → ℝ) : kers [] [] E g = E := by simp [kers, step, word]

theorem kers_cons (E) (g : Fin (n + 1) → ℝ) : kers (B :: w) (B' :: w') E g = ker B B' (g 0) (kers w w' E (Fin.tail g)) := by
  simp only [kers, ker, word_cons, step, Fin.forall_fin_succ, Matrix.mul_smul, Matrix.smul_mul, smul_smul, transpose_mul, mul_assoc,
    ite_zero_mul_ite_zero, mul_one]
  --> ⊢ (if 0 < g 0 ∧ ∀ (i : Fin n), 0 < g i.succ then 1 else 0) • (B (g 0) * (word w (Fin.tail g) * (E * ((word w' (Fin.tail g))ᵀ * (B' (g 0))ᵀ)))) = (if 0 < g 0 ∧ ∀ (i : Fin n), 0 < Fin.tail g i then 1 else 0) • (B (g 0) * (word w (Fin.tail g) * (E * ((word w' (Fin.tail g))ᵀ * (B' (g 0))ᵀ))))
  rfl

variable {A : St χ} {X : Op χ} (z : A.f 0 = 0)

/-- The diagonal of the kernel of `X * link A A`. -/
def dia (X : Op χ) (s : ℝ) : ℝ := ∑ p : Fin χ × Fin χ, (X (rev (row z s (single p.1 p.2 1)))).f (-s) p.1 p.2

theorem dia_add (X Y : Op χ) (s) : dia z (X + Y) s = dia z X s + dia z Y s := Finset.sum_add_distrib

namespace Rep

variable (h : Rep A n w w' X)
include h

theorem cast (e : n = k) : Rep A k w w' X := e ▸ h

theorem pow : ∀ k, Rep A (k + n) (replicate k A.f ++ w) (replicate k A.f ++ w') (link A A ^ k * X)
  | 0 => h.cast n.zero_add.symm
  | k + 1 => pow_succ' (link A A) k ▸ ((pow k).cons A A).cast (k.add_right_comm n 1)

theorem smooth : (∀ B ∈ w, Smooth 0 B) ∧ ∀ B ∈ w', Smooth 0 B := by induction h <;> simp_all [St.smooth]

theorem bm (E : Mat χ) : BMM (kers (n := n + 1) w w' E) := by
  induction h with refine .congr (.ker _ _ ?_ (· 0)) (kers_cons E)
  --> ⊢ BMM fun g => kers [] [] E (Fin.tail g)
  | nil => exact (BMM.const E).congr fun _ => kers_nil ..
  --> h✝ : Rep A n✝ w✝ w'✝ X✝;  ih : BMM (kers w✝ w'✝ E)  ⊢ BMM fun g => kers w✝ w'✝ E (Fin.tail g)
  | cons _ _ _ ih => exact ih.comp _ (continuous_id.finTail (A := fun _ => ℝ)).measurable

theorem path (E F : Mat χ) (s u : ℝ) :
    fro F ((X (rev (row z s E))).f (-u)) = theta u * theta s * gint fun x : Fin n → ℝ => fro F (kers w w' E (gaps s u x)) := by
  induction h generalizing u F with
  | nil =>
    --> ⊢ fro F (Pre.f (1 (rev ((row z s) E))) (-u)) = theta u * theta s * gint fun x => fro F (kers [A.f] [A.f] E (gaps s u x))
    show fro F (theta (- -u) • theta s • ker _ _ (_ - - -u) E) = _
    --> ⊢ fro F (theta (- -u) • theta s • ker A.f A.f (s + 9 / 5 - - -u) E) = …
    simp [gint, kers_cons, kers_nil, fro_smul, gaps, Fin.snoc_zero, mul_assoc, Measure.real, volume_pi]
  | cons h B C ih =>
    --> h : Rep A n✝ w✝ w'✝ X✝;  B C : St χ
    --> ih : ∀ (F : Mat χ) (u : ℝ), fro F (Pre.f (X✝ (rev ((row z s) E))) (-u)) = theta u * theta s * gint fun x => fro F (kers w✝ w'✝ E (gaps s u x))
    --> ⊢ fro F (Pre.f ((link B C * X✝) (rev ((row z s) E))) (-u)) = theta u * theta s * gint fun x => fro F (kers (B.f :: w✝) (C.f :: w'✝) E (gaps s u x))
    have m : Measurable (gaps (n := ‹ℕ› + 1) s u) := Continuous.measurable (by unfold gaps; /-> ⊢ Continuous fun x i => Fin.snoc x s i + 9 / 5 - Fin.cons u x i -/ fun_prop)
    rw [← ((BMM.const F).fro (((h.cons B C).bm E).comp _ m)).cons.2, ← integral_const_mul]
    --> ⊢ … = ∫ (a : ℝ), theta u * theta s * (gauss a * gint fun x => fro F (kers (B.f :: w✝) (C.f :: w'✝) E (gaps s u (Fin.cons a x))))
    refine (fro_op B C F _).trans ((integral_neg_eq_self _ _).symm.trans (congrArg _ (funext fun v => ?_)))
    --> v : ℝ
    --> ⊢ theta (-u) * theta (-v) * fro F (ker B.f C.f (-u + 9 / 5 - -v) (Pre.f (X✝ (rev ((row z s) E))) (-v))) = theta u * theta s * (gauss v * gint fun x => fro F (kers (B.f :: w✝) (C.f :: w'✝) E (gaps s u (Fin.cons v x))))
    have e {n} (x : Fin n → ℝ) : gaps s u (Fin.cons v x) = Fin.cons (-u + 9 / 5 - -v) (gaps s v x) :=
      funext (Fin.cases (by simp [gaps]; ring) (by simp [gaps, ← Fin.cons_snoc_eq_snoc_cons]))
    simp only [e, kers_cons, fro_ker, ih, theta_neg, Fin.cons_zero, Fin.tail_cons, ← theta_mul_self]
    --> ⊢ theta u * theta v * (theta v * theta s * gint fun x => fro (ker (tp B.f) (tp C.f) (-u + 9 / 5 - -v) F) (kers w✝ w'✝ E (gaps s v x))) = theta u * theta s * (theta v * theta v * gint fun x => fro (ker (tp B.f) (tp C.f) (-u + 9 / 5 - -v) F) (kers w✝ w'✝ E (gaps s v x)))
    ring

theorem trace : HasInt (dia z X) (ringInt fun g : Fin (n + 1) → ℝ => loop w g * loop w' g) := by
  have b (p : Fin χ × Fin χ) := (h.bm (single p.1 p.2 1)).comp gap (continuous_pi Ring.continuous_gap).measurable p.1 p.2
  --> b : ∀ (p : Fin χ × Fin χ), BM fun x => (fun x => kers w w' (single p.1 p.2 1) (gap x)) x p.1 p.2
  refine (HasInt.sum fun p => (b p).cons).congr (fun s => Fintype.sum_congr _ _ fun p => ?_) ?_
  --> s : ℝ;  p : Fin χ × Fin χ
  --> ⊢ (gauss s * gint fun x => (fun x => kers w w' (single p.1 p.2 1) (gap x)) (Fin.cons s x) p.1 p.2) = Pre.f (X (rev ((row z s) (single p.1 p.2 1)))) (-s) p.1 p.2
  · have e (x : Fin n → ℝ) : gap (Fin.cons s x) = gaps s s x := funext fun i => by simp [gap, gaps, Fin.snoc_eq_cons_rotate]
    refine .trans ?_ ((h.path z ..).symm.trans (fro_single ..))
    --> ⊢ … = theta s * theta s * gint fun x => fro (single p.1 p.2 1) (kers w w' (single p.1 p.2 1) (gaps s s x))
    simp only [fro_single, e, theta_mul_self]
  --> ⊢ (∑ i, gint fun x => (fun x => kers w w' (single i.1 i.2 1) (gap x)) x i.1 i.2) = ringInt fun g => loop w g * loop w' g
  rw [← gint_sum b, ringInt_eq]
  --> ⊢ (gint fun x => ∑ i, …) = gint fun u => step (gap u) * (loop w (gap u) * loop w' (gap u))
  simp only [kers, Matrix.smul_apply, smul_eq_mul, ← Finset.mul_sum, loop, Matrix.trace, Finset.sum_mul_sum, Fintype.sum_prod_type]
  --> ⊢ (gint fun x => step (gap x) * ∑ x_1, ∑ x_2, (word w (gap x) * single x_1 x_2 1 * (word w' (gap x))ᵀ) x_1 x_2) = gint fun u => step (gap u) * ∑ x, diag (word w (gap u)) x * ∑ i, diag (word w' (gap u)) i
  simp [mul_apply, single_apply, ite_and, Finset.mul_sum]

omit h in
theorem sum {κ : Type} [Fintype κ] {w : ι → List (Fn χ)} {w' : κ → List (Fn χ)} {X : ι → κ → Op χ} (h : ∀ a b, Rep A n (w a) (w' b) (X a b)) :
    HasInt (dia z (∑ a, ∑ b, X a b)) (ringInt fun g : Fin (n + 1) → ℝ => (∑ a, loop (w a) g) * ∑ b, loop (w' b) g) := by
  simp only [Finset.sum_mul_sum, ← Fintype.sum_prod_type']
  --> ⊢ HasInt (dia z (∑ x, X x.1 x.2)) (ringInt fun g => ∑ x, loop (w x.1) g * loop (w' x.2) g)
  exact (HasInt.sum fun p : ι × κ => (h p.1 p.2).trace z).congr (fun s => (map_sum (AddMonoidHom.mk' (dia z · s) (dia_add z · · s)) _ _).symm)
    (ringInt_sum fun p : ι × κ => (continuous_loop (h p.1 p.2).smooth.1).mul (continuous_loop (h p.1 p.2).smooth.2)).symm

end Rep

end

end W.Spec
end

section -- W.Spec.Cycle
/-! The moments of the residual on a long ring, in terms of the dominant eigenvector of the transfer operator. -/

namespace W.Spec
open MeasureTheory Matrix Filter Topology
open scoped RealInnerProductSpace
open List (replicate)
open Gap (HasInt)
open W.Ring (ringInt RingTrial Z0 Z1 Z2)

noncomputable section

variable {χ n m : ℕ} {A B B' : St χ} {P Q : Fin 3 → St χ} {X Y : Op χ} {o r : V χ} {a b c t C θ : ℝ}

theorem tV_link (x : V χ) : tV (link B B' x) = link B' B (tV x) := tV_cl ..

/-- `X` has norm at most `c`, and an adjoint. -/
structure Bd (X : Op χ) (c : ℝ) : Prop where
  nonneg : 0 ≤ c
  le x : ‖X x‖ ≤ c * ‖x‖
  adj x : ∃ x', ∀ y, pr x (X y) = pr x' y

theorem Bd.one : Bd (1 : Op χ) 1 := ⟨zero_le_one, fun _ => (one_mul _).ge, (⟨·, fun _ => rfl⟩)⟩

theorem Bd.mul (hX : Bd X a) (hY : Bd Y b) : Bd (X * Y) (a * b) := ⟨mul_nonneg hX.1 hY.1,
  fun x => (hX.2 _).trans ((mul_le_mul_of_nonneg_left (hY.2 x) hX.1).trans (mul_assoc ..).ge),
  fun x => (hX.3 x).elim fun x e => (hY.3 x).imp fun _ e' y => (e _).trans (e' y)⟩

theorem Bd.sum {X : Fin 3 → Op χ} (h : ∀ a, Bd (X a) c) : Bd (∑ a, X a) (3 * c) := by
  refine ⟨mul_nonneg zero_le_three (h 0).1, fun x => ?_, fun x => ⟨∑ a, ((h a).3 x).choose, fun y => ?_⟩⟩ <;>
    simp only [LinearMap.sum_apply, map_sum]
  --> x : V χ  ⊢ ‖∑ d, (X d) x‖ ≤ 3 * c * ‖x‖
  · exact (norm_sum_le_of_le _ fun a _ => (h a).2 x).trans_eq (by simp [mul_assoc])
  --> x y : V χ  ⊢ ∑ x_1, (pr x) ((X x_1) y) = ∑ d, (pr ⋯.choose) y
  · exact Fintype.sum_congr _ _ fun a => ((h a).3 x).choose_spec y

theorem Bd.link (h : B.size ≤ a) (h' : B'.size ≤ b) : Bd (link B B') (b * a) := by
  have := B'.size_nonneg.trans h'
  --> this : 0 ≤ b
  exact ⟨mul_nonneg this (B.size_nonneg.trans h), fun x => (norm_cl _ _).trans (by grw [St.size_tp, h', norm_ac, h, mul_assoc]),
    fun x => ⟨_, pr_op _ _ x⟩⟩

theorem Bd.rank (h : Bd X c) (z : A.f 0 = 0) (o y : V χ) : HasInt (dia z ((pr o).smulRight y * X)) (pr o (X (Spec.link A A y))) := by
  obtain ⟨x, e⟩ := h.3 o
  --> x : V χ;  e : ∀ (y : V χ), (pr o) (X y) = (pr x) y
  refine .congr ⟨int_pr _ _, (pr_op A A.tp x y).symm⟩ (fun s => (fro_eq _ _).trans (Fintype.sum_congr _ _ fun p => ?_)) (e _).symm
  --> s : ℝ;  p : Fin χ × Fin χ
  --> ⊢ Pre.f ((cl A.tp.tp) ((ac A.tp) x)) s p.1 p.2 * Pre.f y (-s) p.1 p.2 = Pre.f (((pr o).smulRight y * X) (rev ((row z s) (single p.1 p.2 1)))) (-s) p.1 p.2
  refine congrArg (· * y.f (-s) p.1 p.2) (Eq.trans ?_ (e _).symm)
  --> ⊢ Pre.f ((cl A.tp.tp) ((ac A.tp) x)) s p.1 p.2 = (pr x) (rev ((row z s) (single p.1 p.2 1)))
  rw [pr_def, rev_rev, real_inner_comm, inner_row, fro_single, St.tp_tp]

theorem norm_row (z : A.f 0 = 0) (h : ∀ g > 0, ∀ i j, wg g * A.f g i j ^ 4 ≤ C) (C0 : 0 ≤ C) (s : ℝ) (i j : Fin χ) :
    ‖row z s (single i j 1)‖ ≤ √(theta s * (χ ^ 2 * C * ∫ v, theta v)) := by
  simp only [← integral_const_mul]
  --> ⊢ ‖(row z s) (single i j 1)‖ ≤ √(∫ (a : ℝ), theta s * (↑χ ^ 2 * C * theta a))
  refine Real.sqrt_le_sqrt (integral_mono ((Pre.env _).int (Pre.env _).bm) ((integrable_theta.const_mul _).const_mul _) fun v => ?_)
  --> v : ℝ
  --> ⊢ fro (↑((row z s) (single i j 1)) v) (↑((row z s) (single i j 1)) v) ≤ theta s * (↑χ ^ 2 * C * theta v)
  show fro (theta v • theta s • ker _ _ _ _) (theta v • theta s • ker _ _ _ _) ≤ theta s * (_ * theta v)
  --> ⊢ fro (theta v • theta s • ker A.f A.f (s + 9 / 5 - v) (single i j 1)) (theta v • theta s • ker A.f A.f (s + 9 / 5 - v) (single i j 1)) ≤ theta s * (↑χ ^ 2 * C * theta v)
  have w := theta_mul_le (s + 9 / 5 - v) v
  --> w : theta (9 / 5 - (s + 9 / 5 - v) - v) * theta v ≤ wg (s + 9 / 5 - v)
  rw [show 9 / 5 - (s + 9 / 5 - v) - v = -s by ring, theta_neg] at w
  --> w : theta s * theta v ≤ wg (s + 9 / 5 - v)
  generalize s + 9 / 5 - v = g at *
  --> g : ℝ;  w : theta s * theta v ≤ wg g
  --> ⊢ fro (theta v • theta s • ker A.f A.f g (single i j 1)) (theta v • theta s • ker A.f A.f g (single i j 1)) ≤ theta s * (↑χ ^ 2 * C * theta v)
  suffices wg g * fro (ker A.f A.f g (single i j 1)) (ker A.f A.f g (single i j 1)) ≤ χ ^ 2 * C by
    --> this : wg g * fro (ker A.f A.f g (single i j 1)) (ker A.f A.f g (single i j 1)) ≤ ↑χ ^ 2 * C
    simp only [fro_smul, smul_fro]
    --> ⊢ theta v * (theta s * (theta v * (theta s * fro (ker A.f A.f g (single i j 1)) (ker A.f A.f g (single i j 1))))) ≤ theta s * (↑χ ^ 2 * C * theta v)
    linarith only [mul_le_mul_of_nonneg_left ((mul_le_mul_of_nonneg_right w (fro_nonneg _)).trans this) (theta_mul_pos s v)]
  rw [fro_eq, Finset.mul_sum, ker]
  --> ⊢ ∑ i_1, wg g * (((if 0 < g then 1 else 0) • (A.f g * single i j 1 * (A.f g)ᵀ)) i_1.1 i_1.2 * ((if 0 < g then 1 else 0) • (A.f g * single i j 1 * (A.f g)ᵀ)) i_1.1 i_1.2) ≤ ↑χ ^ 2 * C
  refine (Finset.sum_le_card_nsmul _ _ C fun p _ => ?_).trans_eq (by simp [sq])
  --> p : Fin χ × Fin χ;  x✝ : p ∈ Finset.univ  ⊢ wg g * (… p.1 p.2 * … p.1 p.2) ≤ C
  split_ifs with g0
  --> g0 : 0 < g
  --> ⊢ wg g * ((1 • (A.f g * single i j 1 * (A.f g)ᵀ)) p.1 p.2 * (1 • (A.f g * single i j 1 * (A.f g)ᵀ)) p.1 p.2) ≤ C
  · rw [one_smul, show (A.f g * single i j 1 * (A.f g)ᵀ : Mat χ) p.1 p.2 = A.f g p.1 i * A.f g p.2 j by simp [mul_apply, single_apply, ite_and]]
    --> ⊢ wg g * (A.f g p.1 i * A.f g p.2 j * (A.f g p.1 i * A.f g p.2 j)) ≤ C
    linarith only [h g g0 p.1 i, h g g0 p.2 j, mul_nonneg (a := wg g) (Real.exp_nonneg _) (sq_nonneg (A.f g p.1 i ^ 2 - A.f g p.2 j ^ 2))]
  --> g0 : ¬0 < g
  --> ⊢ wg g * ((0 • (A.f g * single i j 1 * (A.f g)ᵀ)) p.1 p.2 * (0 • (A.f g * single i j 1 * (A.f g)ᵀ)) p.1 p.2) ≤ C
  · rwa [zero_smul, Matrix.zero_apply, mul_zero, mul_zero]

/-- `link A A ^ n` tends to the projection on `r` along `o`. -/
structure Mixing (A : St χ) (o r : V χ) (C θ : ℝ) : Prop where
  zero : A.f 0 = 0
  size : ∀ g > 0, ∀ i j, wg g * A.f g i j ^ 4 ≤ C
  right : link A A r = r
  left y : pr o (link A A y) = pr o y
  one : pr o r = 1
  symm : tV o = o ∧ tV r = r
  range : 1 ≤ C ∧ 0 ≤ θ ∧ θ ≤ 0.99
  decay x : ∃ c : ℝ, ∀ n : ℕ, ‖(link A A ^ n) x - c • r‖ ≤ C * θ ^ n * ‖x‖

theorem tendsto_geom (h : 0 ≤ θ ∧ θ ≤ 0.99) (C : ℝ) : Tendsto (fun n : ℕ => C * θ ^ n) atTop (𝓝 0) :=
  mul_zero C ▸ (tendsto_pow_atTop_nhds_zero_of_lt_one h.1 (h.2.trans_lt (by norm_num))).const_mul C

namespace Mixing

variable (h : Mixing A o r C θ)
include h

theorem left_pow (y : V χ) : ∀ n : ℕ, pr o ((link A A ^ n) y) = pr o y
  | 0 => rfl
  | n + 1 => pow_succ' (link A A) n ▸ (h.left _).trans (left_pow y n)

theorem lim {x : V χ} (l : ∀ n : ℕ, ‖(link A A ^ n) x - c • r‖ ≤ C * θ ^ n * ‖x‖) (y : V χ) :
    Tendsto (fun n : ℕ => pr y ((link A A ^ n) x)) atTop (𝓝 (c * pr y r)) := by
  refine tendsto_sub_nhds_zero_iff.1 (squeeze_zero_norm (fun n => ?_) (tendsto_geom h.range.2 (‖y‖ * C * ‖x‖)))
  --> n : ℕ  ⊢ ‖(pr y) ((link A A ^ n) x) - c * (pr y) r‖ ≤ ‖y‖ * C * ‖x‖ * θ ^ n
  grw [← smul_eq_mul c, ← map_smul, ← map_sub, Real.norm_eq_abs, abs_pr_le, l]
  --> ⊢ ‖y‖ * (C * θ ^ n * ‖x‖) ≤ ‖y‖ * C * ‖x‖ * θ ^ n
  exact le_of_eq (by ring)

theorem psd (p : ∃ u i, 0 < r.f u i i) : PSD r := ⟨h.symm.2, pos_limit A.tp (congrArg transpose h.1) (link A A) (fun _ => rfl) h.right
  (fun x => (h.decay x).imp fun _ l => tendsto_sub_nhds_zero_iff.1
    (squeeze_zero_norm (fun n => (l n).trans_eq (mul_right_comm ..)) (tendsto_geom h.range.2 _))) p⟩

theorem bd (n : ℕ) : Bd (link A A ^ n - (pr o).smulRight r) (C * θ ^ n) := by
  obtain ⟨C1, θ0, -⟩ := h.range
  --> C1 : 1 ≤ C;  θ0 : 0 ≤ θ
  refine ⟨by positivity, fun x => (h.decay x).elim fun c l => ?_, fun x => ?_⟩
  --> x : V χ;  c : ℝ;  l : ∀ (n : ℕ), ‖(link A A ^ n) x - c • r‖ ≤ C * θ ^ n * ‖x‖
  --> ⊢ ‖(link A A ^ n - (pr o).smulRight r) x‖ ≤ C * θ ^ n * ‖x‖
  · have := h.lim l o
    --> this : Tendsto (fun n => (pr o) ((link A A ^ n) x)) atTop (𝓝 (c * (pr o) r))
    simp only [h.left_pow, h.one, mul_one, tendsto_const_nhds_iff] at this
    --> this : (pr o) x = c
    exact (this ▸ l n :)
  --> x : V χ  ⊢ ∃ x', ∀ (y : V χ), (pr x) ((link A A ^ n - (pr o).smulRight r) y) = (pr x') y
  obtain ⟨c, b⟩ : ∃ c, Bd (link A A ^ n) c := n.rec ⟨_, .one⟩ fun _ ⟨_, b⟩ => ⟨_, b.mul (.link le_rfl le_rfl)⟩
  obtain ⟨x', e⟩ := b.3 x
  --> x' : V χ;  e : ∀ (y : V χ), (pr x) ((link A A ^ n) y) = (pr x') y
  exact ⟨x' - pr x r • o, by simp [e, mul_comm]⟩

theorem dia_le (b : Bd X c) (i : HasInt (dia h.1 (link A A * X)) t) : |t| ≤ 8 * χ ^ 4 * C * c := by
  have C0 := zero_le_one.trans h.range.1
  --> C0 : 0 ≤ C
  have c0 := b.1
  --> c0 : 0 ≤ c
  have I : ∫ v, theta v = √(Real.pi / 2⁻¹) :=
    .trans (congrArg _ (funext fun v => congrArg Real.exp (by ring))) (integral_gaussian _)
  refine i.2 ▸ (norm_integral_le_of_norm_le (f := dia h.1 _) ((integrable_theta.mul_const (χ ^ 2 * C * ∫ v, theta v)).const_mul
    (∑ _ : Fin χ × Fin χ, c)) (.of_forall fun s => ?_)).trans ?_
  --> s : ℝ  ⊢ ‖dia ⋯ (link A A * X) s‖ ≤ (∑ x, c) * (theta s * (↑χ ^ 2 * C * ∫ (v : ℝ), theta v))
  · refine (norm_sum_le_of_le _ fun p _ => ?_).trans (Finset.sum_mul ..).ge
    --> p : Fin χ × Fin χ;  x✝ : p ∈ Finset.univ
    --> ⊢ ‖Pre.f ((link A A * X) (rev ((row ⋯ s) (single p.1 p.2 1)))) (-s) p.1 p.2‖ ≤ c * …
    have z : A.tp.f 0 = 0 := congrArg transpose h.1
    refine (congrArg norm ((inner_row _ z (-s) _ (X _)).trans (fro_single ..))).ge.trans ?_
    --> ⊢ ‖⟪(row z (-s)) (single p.1 p.2 1), X …⟫‖ ≤ …
    grw [norm_inner_le_norm, norm_row z (fun g l i j => h.size g l j i) C0, b.2, norm_rev, norm_row _ h.size C0, theta_neg,
      mul_left_comm, Real.mul_self_sqrt (mul_nonneg (theta_pos s).le (by rw [I]; /-> ⊢ 0 ≤ ↑χ ^ 2 * C * √(Real.pi / 2⁻¹) -/ positivity))]
  --> ⊢ ∫ (x : ℝ), (∑ x, c) * (theta x * (↑χ ^ 2 * C * ∫ (v : ℝ), theta v)) ≤ 8 * ↑χ ^ 4 * C * c
  rw [integral_const_mul, integral_mul_const, I, mul_left_comm √_, Real.mul_self_sqrt (by positivity)]
  --> ⊢ (∑ x, c) * (↑χ ^ 2 * C * (Real.pi / 2⁻¹)) ≤ 8 * ↑χ ^ 4 * C * c
  grw [Real.pi_le_four]
  --> ⊢ (∑ x, c) * (↑χ ^ 2 * C * (4 / 2⁻¹)) ≤ 8 * ↑χ ^ 4 * C * c
  exact le_of_eq (by simp; /-> ⊢ ↑χ * ↑χ * c * (↑χ ^ 2 * C * (4 * 2)) = 8 * ↑χ ^ 4 * C * c -/ ring)

theorem near (b : Bd X c) (i : HasInt (dia h.1 (link A A ^ (n + 1) * X)) t) : |t - pr o (X r)| ≤ 8 * χ ^ 4 * C * (C * θ ^ n * c) := by
  refine h.dia_le ((h.bd n).mul b) ((i.sub (b.rank h.1 o r)).congr (fun s => ?_) (by rw [h.right]))
  --> s : ℝ
  --> ⊢ dia ⋯ (link A A ^ (n + 1) * X) s - dia ⋯ ((pr o).smulRight r * X) s = dia ⋯ (link A A * ((link A A ^ n - (pr o).smulRight r) * X)) s
  rw [sub_eq_iff_eq_add, ← dia_add, pow_succ']
  --> ⊢ dia ⋯ (link A A * link A A ^ n * X) s = dia ⋯ (link A A * … + (pr o).smulRight r * X) s
  exact congrArg (dia _ · s) (LinearMap.ext fun x => by simp [h.right])

theorem far (bX : Bd X c) (bY : Bd Y c) (z : pr o (X r) = 0) (i : HasInt (dia h.1 (link A A ^ (n + 1) * (X * (link A A ^ m * Y)))) t) :
    t ≤ pr o (X ((link A A ^ m) (Y r))) + pr o (Y ((link A A ^ (n + 2)) (X r))) + 8 * χ ^ 4 * C ^ 3 * c ^ 2 * θ ^ (m + n) := by
  have := le_of_abs_le <| h.near (n := n) (bX.mul ((h.bd m).mul bY)) <| (i.sub (bY.rank h.1 o ((link A A ^ (n + 1)) (X r)))).congr (fun s => by
    --> s : ℝ
    --> ⊢ dia ⋯ (link A A ^ (n + 1) * (X * (link A A ^ m * Y))) s - dia ⋯ ((pr o).smulRight ((link A A ^ (n + 1)) (X r)) * Y) s = dia ⋯ (link A A ^ (n + 1) * (X * ((link A A ^ m - (pr o).smulRight r) * Y))) s
    rw [sub_eq_iff_eq_add, ← dia_add]
    --> ⊢ … = dia ⋯ (link A A ^ (n + 1) * … + (pr o).smulRight ((link A A ^ (n + 1)) (X r)) * Y) s
    exact congrArg (dia _ · s) (LinearMap.ext fun x => by simp)) rfl
  --> this : t - (pr o) (Y ((link A A) ((link A A ^ (n + 1)) (X r)))) - (pr o) ((X * ((link A A ^ m - (pr o).smulRight r) * Y)) r) ≤ 8 * ↑χ ^ 4 * C * (C * θ ^ n * (c * (C * θ ^ m * c)))
  simp only [pow_succ' _ (n + 1), Module.End.mul_apply, LinearMap.sub_apply, LinearMap.smulRight_apply, map_sub, map_smul, z, smul_zero] at this ⊢
  --> this : … - ((pr o) (X ((link A A ^ m) (Y r))) - 0) ≤ …
  --> ⊢ t ≤ (pr o) (X ((link A A ^ m) (Y r))) + (pr o) (Y ((link A A) ((link A A ^ (n + 1)) (X r)))) + …
  linear_combination this

theorem abs_le (b : Bd X c) : |pr o (X r)| ≤ (1 + C) * c := by
  refine le_of_mul_le_mul_right ?_ (pos_of_mul_pos_right (one_pos.trans_le (h.one ▸ le_of_abs_le (abs_pr_le o r))) (norm_nonneg o))
  --> ⊢ |(pr o) (X r)| * ‖r‖ ≤ (1 + C) * c * ‖r‖
  have l : ‖X r - pr o (X r) • r‖ ≤ _ := (h.bd 0).2 (X r)
  --> l : ‖X r - (pr o) (X r) • r‖ ≤ C * θ ^ 0 * ‖X r‖
  have := h.range.1
  --> this : 1 ≤ C
  grw [mul_assoc, ← b.2, ← Real.norm_eq_abs, ← norm_smul, norm_le_norm_add_norm_sub (X r), l]
  --> ⊢ ‖X r‖ + C * θ ^ 0 * ‖X r‖ ≤ (1 + C) * ‖X r‖
  exact le_of_eq (by ring)

theorem tail (bX : Bd X c) (bY : Bd Y c) (z : pr o (X r) = 0) {π : V χ} (e : Y r = π - link A A π) (n : ℕ) :
    ∑ k : Fin n, pr o (X ((link A A ^ k.1) (Y r))) ≤ pr o (X π) + 100 * ((1 + C) * C * c ^ 2 * θ ^ n) := by
  obtain ⟨x, ex⟩ := bX.3 o
  --> x : V χ;  ex : ∀ (y : V χ), (pr o) (X y) = (pr x) y
  obtain ⟨_, l⟩ := h.decay π
  --> l : ∀ (n : ℕ), ‖(link A A ^ n) π - w✝ • r‖ ≤ C * θ ^ n * ‖π‖
  obtain ⟨C1, θ0, θ1⟩ := h.range
  --> C1 : 1 ≤ C;  θ0 : 0 ≤ θ;  θ1 : θ ≤ 0.99
  have d (k : ℕ) : pr o (X ((link A A ^ k) (Y r))) = pr x ((link A A ^ k) π) - pr x ((link A A ^ (k + 1)) π) := by
    rw [ex, e, map_sub, map_sub]; /-> ⊢ (pr x) ((link A A ^ k) π) - (pr x) ((link A A ^ k) ((link A A) π)) = … -/ rfl
  have := dist_le_of_le_geometric_of_tendsto θ ((1 + C) * C * c ^ 2) (by linarith only [θ1]) (fun k => by
    --> k : ℕ
    --> ⊢ dist ((pr x) ((link A A ^ k) π)) ((pr x) ((link A A ^ (k + 1)) π)) ≤ (1 + C) * C * c ^ 2 * θ ^ k
    convert h.abs_le (bX.mul ((h.bd k).mul bY)) using 1
    --> ⊢ … = |(pr o) ((X * ((link A A ^ k - (pr o).smulRight r) * Y)) r)|
    exacts [by simp [Real.dist_eq, d, z], by ring]) (h.lim l x) n
  --> this : dist ((pr x) ((link A A ^ n) π)) (w✝ * (pr x) r) ≤ (1 + C) * C * c ^ 2 * θ ^ n / (1 - θ)
  grw [← ex r, z, mul_zero, dist_zero_right, div_le_div_of_nonneg_left (by positivity) (by norm_num) (sub_le_sub_left θ1 1)] at this
  --> this : ‖(pr x) ((link A A ^ n) π)‖ ≤ (1 + C) * C * c ^ 2 * θ ^ n / (1 - 0.99)
  rw [Fintype.sum_congr _ _ fun k : Fin n => d k, Fin.sum_univ_eq_sum_range fun k => pr x ((link A A ^ k) π) - pr x ((link A A ^ (k + 1)) π),
    Finset.sum_range_sub', ex, pow_zero, Module.End.one_apply]
  --> ⊢ (pr x) π - (pr x) ((link A A ^ n) π) ≤ (pr x) π + 100 * ((1 + C) * C * c ^ 2 * θ ^ n)
  linear_combination neg_le_of_abs_le this

end Mixing

theorem corr_eq {i l j l' : ℕ} (d : Fin (n + 2)) (h : i + l = n ∧ j + l' = n ∧ ((i + d = j ∨ i + d = j + (n + 2)) ∨ j + d = i ∨ j + d = i + (n + 2))) :
    ringInt (fun g => res A P Q 0 n (turn d g) * res A P Q 0 n g) = ringInt fun g : Fin (n + 2) → ℝ => res A P Q i l g * res A P Q j l' g := by
  lift i to Fin (n + 2) using by omega
  --> i : Fin (n + 2)
  --> h : ↑i + l = n ∧ j + l' = n ∧ ((↑i + ↑d = j ∨ ↑i + ↑d = j + (n + 2)) ∨ j + ↑d = ↑i ∨ j + ↑d = ↑i + (n + 2))
  --> ⊢ … = ringInt fun g => res A P Q (↑i) l g * res A P Q j l' g
  lift j to Fin (n + 2) using by omega
  --> j : Fin (n + 2)
  --> h : ↑i + l = n ∧ ↑j + l' = n ∧ ((↑i + ↑d = ↑j ∨ ↑i + ↑d = ↑j + (n + 2)) ∨ ↑j + ↑d = ↑i ∨ ↑j + ↑d = ↑i + (n + 2))
  --> ⊢ … = ringInt fun g => res A P Q (↑i) l g * res A P Q (↑j) l' g
  simp only [res_turn A P Q i h.1, res_turn A P Q j h.2.1]
  --> ⊢ … = ringInt fun g => res A P Q 0 n (turn i g) * res A P Q 0 n (turn j g)
  have t {i j : Fin (n + 2)} (e : i.1 + d = j ∨ i + d = j + (n + 2)) : d + i = j := Fin.ext (by clear h; rw [Fin.val_add_eq_ite]; /-> e : ↑i + ↑d = ↑j ∨ ↑i + ↑d = ↑j + (n + 2)  ⊢ (if n + 2 ≤ ↑d + ↑i then ↑d + ↑i - (n + 2) else ↑d + ↑i) = ↑j -/ split <;> omega)
  obtain e | e := h.2.2
  --> e : ↑i + ↑d = ↑j ∨ ↑i + ↑d = ↑j + (n + 2)
  · rw [← ringInt_turn _ i]
    --> ⊢ (ringInt fun g => res A P Q 0 n (turn d (turn i g)) * res A P Q 0 n (turn i g)) = …
    simp only [turn_turn, mul_comm, t e]
  --> e : ↑j + ↑d = ↑i ∨ ↑j + ↑d = ↑i + (n + 2)
  · rw [← ringInt_turn _ j]
    --> ⊢ (ringInt fun g => res A P Q 0 n (turn d (turn j g)) * res A P Q 0 n (turn j g)) = …
    simp only [turn_turn, t e]

attribute [local irreducible] ringInt dia loop pr cl ac tV

/-- There are trial functions with energy `E` and variance `v` per site, up to exponentially small errors. -/
def Moments (E v K θ : ℝ) : Prop := ∀ m ≥ 1, ∃ f : (Fin (m + 6) → ℝ) → ℝ, RingTrial f ∧ |Z0 f - 1| ≤ K * θ ^ m ∧
  |Z1 E f| ≤ (m + 6 : ℕ) * (K * θ ^ m) ∧ Z2 E f ≤ (m + 6 : ℕ) * (v + (m + 406) * (K * θ ^ m))

theorem Mixing.moments (h : Mixing A o r C θ) {E : ℝ} {Ψ : H χ} (loc : Local A P Q E) (χ1 : (1 : ℝ) ≤ χ) (a1 : 1 ≤ a) (b1 : 1 ≤ b)
    (sA : A.size ≤ a) (sP : ∀ i, (P i).size ≤ b) (sQ : ∀ i, (Q i).size ≤ a) (e : ∑ i, ac (P i) (link (Q i) A r) = Ψ - ac A (cl A.tp Ψ)) :
    Moments E (∑ i, ∑ j, pr o (link (P i) (P j) (link (Q i) (Q j) r)) + 2 * ∑ j, pr o (link A (P j) (cl (Q j).tp Ψ)))
      (8 * χ ^ 4 * C ^ 3 * (3 * (a * b * (a * a))) ^ 2) θ := fun m m1 => by
  --> ⊢ ∃ f, RingTrial f ∧ |Z0 f - 1| ≤ 8 * ↑χ ^ 4 * C ^ 3 * (3 * (a * b * (a * a))) ^ 2 * θ ^ m ∧ |Z1 E f| ≤ ↑(m + 6) * (8 * ↑χ ^ 4 * C ^ 3 * (3 * (a * b * (a * a))) ^ 2 * θ ^ m) ∧ Z2 E f ≤ ↑(m + 6) * (∑ i, ∑ j, (pr o) ((link (P i) (P j)) ((link (Q i) (Q j)) r)) + 2 * ∑ j, (pr o) ((link A (P j)) ((cl (Q j).tp) Ψ)) + (↑m + 406) * (8 * ↑χ ^ 4 * C ^ 3 * (3 * (a * b * (a * a))) ^ 2 * θ ^ m))
  obtain ⟨C1, θ0, θ1⟩ := h.range
  --> C1 : 1 ≤ C;  θ0 : 0 ≤ θ;  θ1 : θ ≤ 0.99
  replace θ1 : θ ≤ 1 := θ1.trans (by norm_num)
  have bX := Bd.sum fun i => (Bd.link sA (sP i)).mul (.link sA (sQ i))
  --> bX : Bd (∑ a, link A (P a) * link A (Q a)) (3 * (b * a * (a * a)))
  have bY := Bd.sum fun i => (Bd.link (sP i) sA).mul (.link (sQ i) sA)
  --> bY : Bd (∑ a, link (P a) A * link (Q a) A) (3 * (a * b * (a * a)))
  rw [mul_comm b] at bX
  --> bX : Bd (∑ a, link A (P a) * link A (Q a)) (3 * (a * b * (a * a)))
  set X := ∑ i, link A (P i) * link A (Q i)
  set Y := ∑ i, link (P i) A * link (Q i) A
  have x1 : 1 ≤ 3 * (a * b * (a * a)) := by apply_rules [one_le_mul_of_one_le_of_one_le, Nat.one_le_ofNat]
  generalize hx : 3 * (a * b * (a * a)) = x at *
  --> x : ℝ;  hx : 3 * (a * b * (a * a)) = x;  bX : Bd X x;  bY : Bd Y x;  x1 : 1 ≤ x
  --> ⊢ ∃ f, RingTrial f ∧ |Z0 f - 1| ≤ 8 * ↑χ ^ 4 * C ^ 3 * x ^ 2 * θ ^ m ∧ |Z1 E f| ≤ ↑(m + 6) * (8 * ↑χ ^ 4 * C ^ 3 * x ^ 2 * θ ^ m) ∧ Z2 E f ≤ ↑(m + 6) * (… + (↑m + 406) * (8 * ↑χ ^ 4 * C ^ 3 * x ^ 2 * θ ^ m))
  have eY : Y r = cl A.tp Ψ - link A A (cl A.tp Ψ) := by simpa [Y, link] using congrArg (cl A.tp) e
  have zY : pr o (Y r) = 0 := by rw [eY, map_sub, h.left, sub_self]
  have tY (y) : tV (Y y) = X (tV y) := by simp [X, Y, tV_link]
  have tX (y) : tV (X y) = Y (tV y) := by rw [← tV_tV (Y _), tY, tV_tV]
  have tT (k : ℕ) (y) : tV ((link A A ^ k) y) = (link A A ^ k) (tV y) := by induction k <;> simp [pow_succ', tV_link, *]
  have tl (y) : pr o y = pr o (tV y) := by rw [← pr_tV, h.symm.1]
  have zX : pr o (X r) = 0 := by rw [tl, tX, h.symm.2, zY]
  have near {n X c t} (b : Bd X c) (i : HasInt (dia h.1 (link A A ^ (m + n + 1) * X)) t) (l : c ≤ x ^ 2) :
      |t - pr o (X r)| ≤ 8 * χ ^ 4 * C ^ 3 * x ^ 2 * θ ^ m := by
    grw [h.near b i, l, pow_le_pow_of_le_one θ0 θ1 (m.le_add_right n), ← pow_le_pow_right₀ C1 (Nat.le_succ 2)]
    --> ⊢ 8 * ↑χ ^ 4 * C * (C * θ ^ m * x ^ 2) ≤ 8 * ↑χ ^ 4 * C ^ 2 * x ^ 2 * θ ^ m
    exact le_of_eq (by ring)
  have w := Rep.nil (A := A)
  --> w : Rep A 0 [A.f] [A.f] 1
  have i0 := (w.pow (m + 5)).trace (n := m + 5) h.1
  --> i0 : HasInt (dia ⋯ (link A A ^ (m + 5) * 1)) (ringInt fun g => loop (replicate (m + 5) A.f ++ [A.f]) g * loop (replicate (m + 5) A.f ++ [A.f]) g)
  have i1 := Rep.sum (n := m + 5) h.1 fun (_ : Unit) j => ((w.cons A (Q j)).cons A (P j)).pow (m + 3)
  --> i1 : HasInt (dia ⋯ (∑ a, ∑ b, link A A ^ (m + 3) * (link A (P b) * (link A (Q b) * 1)))) (ringInt fun g => (∑ a, loop (replicate (m + 3) A.f ++ [A.f, A.f, A.f]) g) * ∑ b, loop (replicate (m + 3) A.f ++ [(P b).f, (Q b).f, A.f]) g)
  have i2 := Rep.sum (n := m + 5) h.1 fun i j => ((w.cons (Q i) (Q j)).cons (P i) (P j)).pow (m + 3)
  --> i2 : HasInt (dia ⋯ (∑ a, ∑ b, link A A ^ (m + 3) * (link (P a) (P b) * (link (Q a) (Q b) * 1)))) (ringInt fun g => (∑ a, loop (replicate (m + 3) A.f ++ [(P a).f, (Q a).f, A.f]) g) * ∑ b, loop (replicate (m + 3) A.f ++ [(P b).f, (Q b).f, A.f]) g)
  have i3 := Rep.sum (n := m + 5) h.1 fun i j => (((w.cons (Q i) A).cons (P i) (Q j)).cons A (P j)).pow (m + 2)
  --> i3 : HasInt (dia ⋯ (∑ a, ∑ b, link A A ^ (m + 2) * (link A (P b) * (link (P a) (Q b) * (link (Q a) A * 1))))) (ringInt fun g => (∑ a, loop (replicate (m + 2) A.f ++ [A.f, (P a).f, (Q a).f, A.f]) g) * ∑ b, loop (replicate (m + 2) A.f ++ [(P b).f, (Q b).f, A.f, A.f]) g)
  have i4 (k l) (e : k + l = m) := Rep.sum (n := m + 5) h.1 fun i j =>
    ((((((w.cons A (Q j)).cons A (P j)).pow k).cons (Q i) A).cons (P i) A).pow (l + 1)).cast (by omega)
  --> i4 : ∀ (k l : ℕ), k + l = m → HasInt (dia ⋯ (∑ a, ∑ b, link A A ^ (l + 1) * (link (P a) A * (link (Q a) A * (link A A ^ k * (link A (P b) * (link A (Q b) * 1))))))) (ringInt fun g => (∑ a, loop (replicate (l + 1) A.f ++ (P a).f :: (Q a).f :: (replicate k A.f ++ [A.f, A.f, A.f])) g) * ∑ b, loop (replicate (l + 1) A.f ++ A.f :: A.f :: (replicate k A.f ++ [(P b).f, (Q b).f, A.f])) g)
  have r1 (k w) : replicate k A.f ++ A.f :: w = replicate (k + 1) A.f ++ w := by simp [List.replicate_succ']
  have r2 (k l w) : replicate k A.f ++ (replicate l A.f ++ w) = replicate (k + l) A.f ++ w := by simp [← List.append_assoc]
  simp only [r1, r2, List.append_nil, Fintype.sum_unique, mul_one, ← Finset.mul_sum, ← mul_assoc (link (P _) A), ← Finset.sum_mul] at i0 i1 i2 i3 i4
  --> i0 : HasInt (dia ⋯ (link A A ^ (m + 5))) (ringInt fun g => loop (replicate (m + 5 + 1) A.f) g * loop (replicate (m + 5 + 1) A.f) g)
  --> i1 : HasInt (dia ⋯ (link A A ^ (m + 3) * ∑ i, link A (P i) * link A (Q i))) (ringInt fun g => loop (replicate (m + 3 + 1 + 1 + 1) A.f) g * …)
  --> i2 : HasInt (dia ⋯ (link A A ^ (m + 3) * ∑ i, ∑ i_1, link (P i) (P i_1) * link (Q i) (Q i_1))) …
  --> i3 : HasInt (dia ⋯ (link A A ^ (m + 2) * ∑ i, ∑ i_1, link A (P i_1) * (link (P i) (Q i_1) * link (Q i) A))) (ringInt fun g => (∑ x, loop (replicate (m + 2 + 1) A.f ++ [(P x).f, (Q x).f, A.f]) g) * …)
  --> i4 : ∀ (k l : ℕ), k + l = m → HasInt (dia ⋯ (link A A ^ (l + 1) * ((∑ i, link (P i) A * link (Q i) A) * (link A A ^ k * ∑ i, link A (P i) * link A (Q i))))) (ringInt fun g => (∑ x, loop (replicate (l + 1) A.f ++ (P x).f :: (Q x).f :: replicate (k + 1 + 1 + 1) A.f) g) * ∑ x, loop (replicate (l + 1 + 1 + 1 + k) A.f ++ [(P x).f, (Q x).f, A.f]) g)
  obtain ⟨tr, eq⟩ := loc.trial h.1 (m + 4)
  --> tr : RingTrial (psi A)
  --> eq : ∀ (g : Fin (m + 4 + 2) → ℝ), Ring.ringL (psi A) g - ↑(m + 4 + 2) * E * psi A g = ∑ j, res A P Q 0 (m + 4) (turn j g)
  have cr := continuous_res (n := m + 6) (k := m + 4) A P Q
  --> cr : ∀ (j : Fin (m + 6)), Continuous fun g => res A P Q 0 (m + 4) (turn j g)
  refine ⟨_, tr, h.one ▸ near (n := 4) .one (by simpa only [Z0, sq, mul_one] using! i0) (one_le_pow₀ x1), ?_, ?_⟩ <;> simp only [Z1, Z2, eq]
  --> ⊢ |ringInt fun g => psi A g * ∑ j, res A P Q 0 (m + 4) (turn j g)| ≤ …
  · grw [ringInt_mul cr tr.1.continuous (psi_turn A), abs_mul, Nat.abs_cast, ← near (n := 2) bX i1 (le_self_pow₀ x1 two_ne_zero), zX, sub_zero,
      ← ringInt_turn _ ⟨m + 3, by omega⟩]
    --> ⊢ ↑(m + 5 + 1) * |ringInt fun g => psi A (turn ⟨m + 3, ⋯⟩ g) * res A P Q 0 (m + 4) (turn ⟨m + 3, ⋯⟩ g)| ≤ ↑(m + 6) * |ringInt fun g => loop (replicate (m + 3 + 1 + 1 + 1) A.f) g * ∑ b, loop (replicate (m + 3) A.f ++ [(P b).f, (Q b).f, A.f]) g|
    simp only [psi_turn, ← res_turn (n := m + 4) (l := 1) A P Q ⟨m + 3, _⟩ rfl]
    --> ⊢ ↑(m + 5 + 1) * |ringInt fun g => psi A g * res A P Q (m + 3) 1 g| ≤ …
    rfl
  --> ⊢ (ringInt fun g => (∑ j, res A P Q 0 (m + 4) (turn j g)) ^ 2) ≤ …
  simp only [sq (Finset.sum _ _)]
  --> ⊢ (ringInt fun g => … * ∑ j, res A P Q 0 (m + 4) (turn j g)) ≤ …
  rw [ringInt_mul cr (continuous_finsetSum _ fun j _ => cr j) fun j g => Fintype.sum_equiv (.addRight j) _ _ fun i => congrArg _ (turn_turn ..)]
  --> ⊢ (↑(m + 5 + 1) * ringInt fun g => (∑ i, res A P Q 0 (m + 4) (turn i g)) * res A P Q 0 (m + 4) g) ≤ …
  refine mul_le_mul_of_nonneg_left ?_ (Nat.cast_nonneg _)
  --> ⊢ (ringInt …) ≤ … + …
  simp only [Finset.sum_mul, ringInt_sum fun j => (cr j).fun_mul ((cr 0).congr fun g => congrArg _ (funext fun i => congrArg g (add_zero i)))]
  --> ⊢ (∑ i, ringInt fun i_1 => res A P Q 0 (m + 4) (turn i i_1) * res A P Q 0 (m + 4) fun i => i_1 i) ≤ …
  let c (d : Fin (m + 6)) := ringInt fun g => res A P Q 0 (m + 4) (turn d g) * res A P Q 0 (m + 4) g
  let f (k : ℕ) := pr o (X ((link A A ^ k) (Y r)))
  have tail := h.tail bX bY zX eY (m + 3)
  --> tail : ∑ k, (pr o) (X ((link A A ^ ↑k) (Y r))) ≤ (pr o) (X ((cl A.tp) Ψ)) + 100 * ((1 + C) * C * x ^ 2 * θ ^ (m + 3))
  have c0 := sub_le_iff_le_add.1 <| le_of_abs_le <| near (n := 2) (.sum fun i => .sum fun j => (Bd.link (sP i) (sP j)).mul
    (.link (sQ i) ((sQ j).trans (le_self_pow₀ a1 (Nat.succ_ne_zero 4))))) i2 (le_of_eq (by rw [← hx]; /-> ⊢ 3 * (3 * (b * b * (a ^ Nat.succ 4 * a))) = (3 * (a * b * (a * a))) ^ 2 -/ ring))
  --> c0 : (ringInt fun g => (∑ a, loop (replicate (m + 3) A.f ++ [(P a).f, (Q a).f, A.f]) g) * ∑ b, loop (replicate (m + 3) A.f ++ [(P b).f, (Q b).f, A.f]) g) ≤ 8 * ↑χ ^ 4 * C ^ 3 * x ^ 2 * θ ^ m + (pr o) ((∑ a, ∑ a_1, link (P a) (P a_1) * link (Q a) (Q a_1)) r)
  replace c0 : c 0 ≤ _ := (corr_eq (l := 1) (l' := 1) 0 ⟨rfl, rfl, .inl (.inl rfl)⟩).trans_le c0
  --> c0 : c 0 ≤ 8 * ↑χ ^ 4 * C ^ 3 * x ^ 2 * θ ^ m + (pr o) ((∑ a, ∑ a_1, link (P a) (P a_1) * link (Q a) (Q a_1)) r)
  have c1 := sub_le_iff_le_add.1 <| le_of_abs_le <| near (n := 1) (.sum fun i => .sum fun j => (Bd.link sA (sP j)).mul
    ((Bd.link (sP i) (sQ j)).mul (.link (sQ i) (sA.trans (le_self_pow₀ a1 three_ne_zero))))) i3 (le_of_eq (by rw [← hx]; /-> ⊢ 3 * (3 * (b * a * (a * b * (a ^ 3 * a)))) = (3 * (a * b * (a * a))) ^ 2 -/ ring))
  --> c1 : (ringInt fun g => (∑ x, loop (replicate (m + 2 + 1) A.f ++ [(P x).f, (Q x).f, A.f]) g) * ∑ b, loop (replicate (m + 2) A.f ++ [(P b).f, (Q b).f, A.f, A.f]) g) ≤ 8 * ↑χ ^ 4 * C ^ 3 * x ^ 2 * θ ^ m + (pr o) ((∑ a, ∑ a_1, link A (P a_1) * (link (P a) (Q a_1) * link (Q a) A)) r)
  replace c1 (d : Fin (m + 6)) (h : d.1 = 1 ∨ d.1 = m + 5) : c d ≤ _ := (corr_eq (i := m + 3) (j := m + 2) (l := 1) (l' := 2) d (by omega)).trans_le c1
  --> c1 : ∀ (d : Fin (m + 6)), ↑d = 1 ∨ ↑d = m + 5 → c d ≤ …
  have c2 (k l : ℕ) (d : Fin (m + 6)) (e : k + (l + 2) = m + 2) (hd : d.1 = k + 2 ∨ d.1 = l + 4) :
      c d ≤ f k + f (l + 2) + 8 * χ ^ 4 * C ^ 3 * x ^ 2 * θ ^ m := by
    replace e : k + l = m := by omega
    refine (corr_eq (i := l + 1) (j := l + 3 + k) (l := k + 3) (l' := 1) d (by omega)).trans_le ((h.far bY bX zY (i4 k l e)).trans_eq ?_)
    --> ⊢ (pr o) (Y ((link A A ^ k) (X r))) + (pr o) (X ((link A A ^ (l + 2)) (Y r))) + 8 * ↑χ ^ 4 * C ^ 3 * x ^ 2 * θ ^ (k + l) = …
    rw [tl (Y _), tY, tT, tX, h.symm.2, e]
  have small : (1 + C) * C * x ^ 2 * θ ^ (m + 3) ≤ 8 * χ ^ 4 * C ^ 3 * x ^ 2 * θ ^ m := by
    grw [← χ1, pow_le_pow_of_le_one θ0 θ1 (m.le_add_right 3), pow_succ C, ← le_self_pow₀ C1 two_ne_zero, show 1 + C ≤ 8 * 1 ^ 4 * C by linarith only [C1],
      ← mul_assoc]
  have τ0 := le_trans (a := 0) (by positivity) small
  --> τ0 : 0 ≤ 8 * ↑χ ^ 4 * C ^ 3 * x ^ 2 * θ ^ m
  generalize 8 * χ ^ 4 * C ^ 3 * x ^ 2 * θ ^ m = τ at c0 c1 c2 small τ0 ⊢
  --> τ : ℝ;  c0 : c 0 ≤ τ + (pr o) ((∑ a, ∑ a_1, link (P a) (P a_1) * link (Q a) (Q a_1)) r)
  --> c1 : ∀ (d : Fin (m + 6)), ↑d = 1 ∨ ↑d = m + 5 → c d ≤ τ + …
  --> c2 : ∀ (k l : ℕ) (d : Fin (m + 6)), k + (l + 2) = m + 2 → ↑d = k + 2 ∨ ↑d = l + 4 → c d ≤ f k + f (l + 2) + τ
  --> small : (1 + C) * C * x ^ 2 * θ ^ (m + 3) ≤ τ;  τ0 : 0 ≤ τ  ⊢ … ≤ … + (↑m + 406) * τ
  have c3 : ∑ k : Fin (m + 3), c k.castSucc.succ.succ ≤ ∑ k : Fin (m + 3), (f k + f (Fin.revPerm k) + τ) := Finset.sum_le_sum fun k _ => by
    --> k : Fin (m + 3);  x✝ : k ∈ Finset.univ  ⊢ c k.castSucc.succ.succ ≤ f ↑k + f ↑(Fin.revPerm k) + τ
    have e : k.1 + Fin.revPerm k = m + 2 := k.add_rev_cast
    obtain ⟨l, hl | hl⟩ : ∃ l, (Fin.revPerm k).1 = l + 2 ∨ k.1 = l + 2 := ⟨max k.1 (Fin.revPerm k) - 2, by omega⟩ <;> rw [hl] at e ⊢
    --> ⊢ c k.castSucc.succ.succ ≤ f ↑k + f (l + 2) + τ
    · exact c2 _ l _ e (.inl rfl)
    --> ⊢ c k.castSucc.succ.succ ≤ f (l + 2) + f ↑(Fin.revPerm k) + τ
    · exact add_comm (f (l + 2)) _ ▸ c2 _ l _ (by omega) (.inr (congrArg (· + 2) hl))
  rw [Finset.sum_add_distrib, Finset.sum_add_distrib, Equiv.sum_comp Fin.revPerm (f ·.1), Fin.sum_const, nsmul_eq_mul, Nat.cast_add] at c3
  --> c3 : ∑ k, c k.castSucc.succ.succ ≤ ∑ x, f ↑x + ∑ i, f ↑i + (↑m + ↑3) * τ
  have v : ∑ j, pr o (link A (P j) (cl (Q j).tp Ψ)) = pr o ((∑ i, ∑ j, link A (P j) * (link (P i) (Q j) * link (Q i) A)) r) + pr o (X (cl A.tp Ψ)) := by
    nth_rw 1 [← add_eq_of_eq_sub e, Finset.sum_comm]
    --> ⊢ ∑ j, (pr o) ((link A (P j)) ((cl (Q j).tp) (∑ i, (ac (P i)) ((link (Q i) A) r) + (ac A) ((cl A.tp) Ψ)))) = (pr o) ((∑ y, ∑ x, link A (P y) * (link (P x) (Q y) * link (Q x) A)) r) + (pr o) (X ((cl A.tp) Ψ))
    simp only [X, map_add, map_sum, LinearMap.sum_apply, Finset.sum_add_distrib]
    --> ⊢ ∑ x, ∑ x_1, (pr o) ((link A (P x)) ((cl (Q x).tp) ((ac (P x_1)) ((link (Q x_1) A) r)))) + ∑ x, (pr o) ((link A (P x)) ((cl (Q x).tp) ((ac A) ((cl A.tp) Ψ)))) = ∑ x, ∑ x_1, (pr o) ((link A (P x) * (link (P x_1) (Q x) * link (Q x_1) A)) r) + ∑ x, (pr o) ((link A (P x) * link A (Q x)) ((cl A.tp) Ψ))
    rfl
  simp only [map_sum, LinearMap.sum_apply, Module.End.mul_apply] at c0
  --> c0 : c 0 ≤ τ + ∑ x, ∑ x_1, (pr o) ((link (P x) (P x_1)) ((link (Q x) (Q x_1)) r))
  show ∑ d, c d ≤ _
  --> ⊢ ∑ d, c d ≤ …
  grw [Fin.sum_univ_succ, Fin.sum_univ_succ, Fin.sum_univ_castSucc, c3, c0, c1 _ (.inl rfl), c1 _ (.inr rfl), v, tail]
  push_cast
  linarith only [small, τ0]

end

end W.Spec
end

section -- W.Spec.Exact
/-! The mean and variance of a `State`, in terms of its exact eigenvector. -/

namespace W.Spec.Ctx
open MeasureTheory Matrix

noncomputable section

variable {χ : ℕ} {s : State χ} {k : Consts} (B C : St χ) (x : V χ) (F : H χ) (c : Ctx s k) {t m : ℝ}
include c

def S : Mat χ := √c.a⁻¹ • s.S

def o : V χ := c.n⁻¹ • cl c.M c.Mr

theorem sqrt_mul : √c.a⁻¹ * √c.a⁻¹ = c.a⁻¹ := Real.mul_self_sqrt (inv_pos.2 c.a_pos).le

theorem lm_f (g) : (B.lm c.S).f g = √c.a⁻¹ • (B.tp.f g * s.S)ᵀ := by rw [transpose_mul, c.hs.S, ← Matrix.smul_mul]; /-> ⊢ (St.lm c.S B).f g = √c.a⁻¹ • s.S * (B.tp.f g)ᵀ -/ rfl

theorem cl_lm : cl (C.lm c.S).tp (lH c.S F) = c.a⁻¹ • sand s.S (cl C.tp F) := by
  rw [show (C.lm c.S).tp = C.tp.rm c.Sᵀ from St.ext fun _ => transpose_mul .., ← rV_cl, ← lV_cl]
  --> ⊢ (rV c.Sᵀ) ((lV c.S) ((cl C.tp) F)) = c.a⁻¹ • (sand s.S) ((cl C.tp) F)
  refine V.ext fun u => (?_ : c.S * _ * c.Sᵀ = c.a⁻¹ • (sand s.S (cl C.tp F)).f u)
  --> u : ℝ  ⊢ c.S * Pre.f ((cl C.tp) F) u * c.Sᵀ = c.a⁻¹ • Pre.f ((sand s.S) ((cl C.tp) F)) u
  simp only [S, transpose_smul, c.hs.S, Matrix.smul_mul, Matrix.mul_smul, smul_smul, c.sqrt_mul, sand_f]

theorem link_lm : link (B.lm c.S) (C.lm c.S) x = c.a⁻¹ • sand s.S (cl C.tp (ac B x)) := by rw [← cl_lm, lH_ac]; /-> ⊢ (link (St.lm c.S B) (St.lm c.S C)) x = (cl (St.lm c.S C).tp) ((ac (St.lm c.S B)) x) -/ rfl

theorem pr_o : pr c.o (c.a⁻¹ • sand s.S x) = c.n⁻¹ * pr c.r x := by
  rw [o, map_smul, map_smul, LinearMap.smul_apply, pr_sand _ _ c.hs.S, ← up_def, eig]
  --> ⊢ c.a⁻¹ • c.n⁻¹ • (pr (c.a • c.r)) x = c.n⁻¹ * (pr c.r) x
  lin_simp
  --> ⊢ c.a⁻¹ * (c.n⁻¹ * (c.a * (pr c.r) x)) = c.n⁻¹ * (pr c.r) x
  field [c.a_pos.ne']

theorem mixing : Mixing (c.M.lm c.S) c.o c.r (2 * k.C') k.θ where
  zero := (congrArg _ c.hs.zero).trans (mul_zero _)
  size g hg i j := by
    --> ⊢ wg g * (St.lm c.S c.M).f g i j ^ 4 ≤ 2 * k.C'
    get_signs
    --> Ca1 : 0 ≤ k.Ca;  Ce1 : 1 ≤ k.Ce;  C1 : 1 ≤ k.C;  P1 : 1 ≤ k.P;  C'1 : 1 ≤ k.C';  N1 : 1 ≤ k.N
    --> NB : k.N ≤ k.B;  θ0 : 1 / 2 ≤ k.θ;  θ1 : k.θ ≤ 0.99;  ε0 : 0 < k.ε;  ε1 : k.ε ≤ 1e-5;  t0 : 0 ≤ k.t
    --> t1 : k.t ≤ 1 / 3;  left✝⁷ : 0 ≤ k.Cl;  left✝⁶ : 0 ≤ k.Ct;  left✝⁵ : 0 ≤ k.Cb;  left✝⁴ : 0 ≤ k.d
    --> left✝³ : 0 ≤ k.dν;  left✝² : 0 ≤ k.dπ;  p0 : 0 ≤ k.p;  left✝¹ : 0 ≤ k.M;  left✝ : 0 ≤ k.l
    --> right✝¹ : 0 ≤ k.l';  B1 : 1 ≤ k.B;  right✝ : 0 ≤ nrm s.ΛD
    grw [lm_f, c.hM, Matrix.smul_apply, smul_eq_mul, mul_pow, mul_left_comm, show _ * (c.M.f g * s.S)ᵀ i j ^ 4 ≤ _ from c.he.size g hg j i,
      pow_mul _ 2 2, sq √_, c.sqrt_mul, pow_le_pow_left₀ (inv_pos.2 c.a_pos).le c.a_range.2.2.1, show (1.001 : ℝ) ^ 2 ≤ 2 by norm_num]
  right := by rw [link_lm, c.hM, ← up_def, ← Mr, eig, inv_smul_smul₀ c.a_pos.ne']
  left y := by rw [link_lm, pr_o, pr_op, c.hM, c.hM, o, map_smul]; /-> ⊢ c.n⁻¹ * (pr ((cl c.M) ((ac c.M) c.r))) y = (c.n⁻¹ • pr ((cl c.M) c.Mr)) y -/ rfl
  one := by rw [pr_comm, o, map_smul, pr_cl, c.hr]; /-> ⊢ c.n⁻¹ • (tw ((ac c.M) c.r)) c.Mr = 1 -/ exact inv_mul_cancel₀ c.n_ne
  symm := ⟨by rw [o, Mr, map_smul, tV_cl, c.hM, c.hr], c.hr⟩
  range := by get_signs; exact ⟨by linarith only [C'1], by linarith only [θ0], θ1⟩
  decay x := (c.he.decay x.f x.2).imp fun t h n => by
    --> ⊢ ‖(link (St.lm c.S c.M) (St.lm c.S c.M) ^ n) x - t • c.r‖ ≤ 2 * k.C' * k.θ ^ n * ‖x‖
    have e : Function.Semiconj Pre.f (link (c.M.lm c.S) (c.M.lm c.S)) (c.a⁻¹ • s.T) := fun x => by
      --> h : ∀ (n : ℕ), nrm ((c.a⁻¹ • s.T)^[n] (Pre.f x✝) - t • c.r₀) ≤ k.C' * k.θ ^ n * nrm (Pre.f x✝)
      --> x : Pre (formV χ)  ⊢ Pre.f ((link (St.lm c.S c.M) (St.lm c.S c.M)) x) = (c.a⁻¹ • s.T) x.f
      rw [link_lm, c.hM, Pi.smul_apply, c.T_eq]; /-> ⊢ Pre.f (c.a⁻¹ • (sand s.S) ((cl c.M) ((ac c.M) x))) = c.a⁻¹ • Pre.f (c.up ((ac c.M) x)) -/ rfl
    specialize h n
    --> h : nrm ((c.a⁻¹ • s.T)^[n] (Pre.f x) - t • c.r₀) ≤ k.C' * k.θ ^ n * nrm (Pre.f x)
    rw [← e.iterate_right, ← Module.End.pow_apply] at h
    --> h : nrm (((link (St.lm c.S c.M) (St.lm c.S c.M) ^ n) x).f - t • c.r₀) ≤ k.C' * k.θ ^ n * nrm (Pre.f x)
    rw [mul_assoc 2, mul_assoc 2]
    --> ⊢ ‖(link (St.lm c.S c.M) (St.lm c.S c.M) ^ n) x - t • c.r‖ ≤ 2 * (k.C' * k.θ ^ n * ‖x‖)
    exact h.trans (le_mul_of_one_le_left ((Real.sqrt_nonneg _).trans h) one_le_two)

theorem psd : PSD c.r := c.mixing.psd c.he.pos

theorem size_lm (h : opSq (rm B.tp.f s.S) ≤ 3 * t ^ 2) (t1 : 1 ≤ t) : (B.lm c.S).size ≤ 2 * t := by
  have e : opSq (B.lm c.S).f = c.a⁻¹ * opSq (rm B.tp.f s.S) := by
    simp only [opSq, lm_f, fro_smul, smul_fro, fro_tp, ← mul_assoc √_, c.sqrt_mul, mul_left_comm (wg _), integral_const_mul, rm]
  refine St.size_le _ ?_
  --> ⊢ opSq (St.lm c.S B).f ≤ (2 * t) ^ 2
  grw [e, mul_le_mul c.a_range.2.2.1 h (opSq_nonneg _) (by norm_num)]
  --> ⊢ 1.001 * (3 * t ^ 2) ≤ (2 * t) ^ 2
  linarith only [sq_nonneg t]

theorem loc {R : St χ} (h : ∀ g, R.f g = s.R g - m • s.M g) :
    Local (c.M.lm c.S) ![R.lm c.S, c.N.lm c.S, c.N.lm c.S] ![c.M.lm c.S, c.N.tp.lm c.S, c.N.tp.lm c.S] (s.E + m) := by
  have d {B B'} (h : Der B B') : Der (lm c.S B) (lm c.S B') := fun g i j => .fun_sum (u := .univ) fun l _ => (h g l j).const_mul (c.S i l)
  refine ⟨_, lm c.S fun g => (g - 9 / 5) • s.M' g - (2⁻¹ : ℝ) • (s.Mh g + s.E • s.M g), fun g => c.S * (s.Y * s.S * s.M g + 2 • (s.W * s.S * s.M' g)),
    d c.hs.d1, d fun g i j => (c.hs.d2 g i j).congr_deriv (congrArg _ (div_eq_inv_mul ..)), ?_, fun x y => ?_⟩
  --> ⊢ Continuous (lm c.S fun g => (g - 9 / 5) • s.M' g - 2⁻¹ • (s.Mh g + s.E • s.M g))
  · exact continuous_const.mul (((continuous_sub_right _).smul c.hs.M'.1).sub ((c.hs.Mh.1.add (c.hs.M.1.const_smul s.E)).const_smul (2⁻¹ : ℝ)))
  --> x y : ℝ
  --> ⊢ ∑ a, (… a).f x * (… a).f y = 2 • (((x - 9 / 5) • lm c.S s.M' x - lm c.S (fun g => (g - 9 / 5) • s.M' g - 2⁻¹ • (s.Mh g + s.E • s.M g)) x) * (St.lm c.S c.M).f y + lm c.S s.M' x * lm c.S s.M' y) + ((fun g => c.S * (s.Y * s.S * s.M g + 2 • (s.W * s.S * s.M' g))) x - (s.E + m) • (St.lm c.S c.M).f x) * (St.lm c.S c.M).f y - (St.lm c.S c.M).f x * (fun g => c.S * (s.Y * s.S * s.M g + 2 • (s.W * s.S * s.M' g))) y
  simp only [Fin.sum_univ_three, cons_val, St.lm, St.tp, lm, tp, h, M, N, State.R, State.N, State.Y, S, transpose_sub, transpose_mul, transpose_transpose,
    c.M_symm, c.M'_symm, c.hs.S, c.hs.Z, add_mul, mul_add, sub_mul, mul_sub, neg_mul, mul_neg, Matrix.smul_mul, Matrix.mul_smul, mul_assoc]
  module

theorem moments (hm : |m| ≤ 1 / 2) (e : c.L F = c.Ξ (c.a • c.r) c.r - (c.a * m) • c.Mr) : Moments (s.E + m)
    ((4 * c.a * c.var - c.a ^ 2 * tw (ac c.R c.r - m • c.Mr) (ac c.R c.r - m • c.Mr) + 2 * tw (c.L F) F) / c.n / c.a ^ 2)
    (147456 * χ ^ 4 * k.C' ^ 3 * k.N ^ 6 * k.B ^ 2) k.θ := by
  get_signs
  --> Ca1 : 0 ≤ k.Ca;  Ce1 : 1 ≤ k.Ce;  C1 : 1 ≤ k.C;  P1 : 1 ≤ k.P;  C'1 : 1 ≤ k.C';  N1 : 1 ≤ k.N
  --> NB : k.N ≤ k.B;  θ0 : 1 / 2 ≤ k.θ;  θ1 : k.θ ≤ 0.99;  ε0 : 0 < k.ε;  ε1 : k.ε ≤ 1e-5;  t0 : 0 ≤ k.t
  --> t1 : k.t ≤ 1 / 3;  left✝⁷ : 0 ≤ k.Cl;  left✝⁶ : 0 ≤ k.Ct;  left✝⁵ : 0 ≤ k.Cb;  left✝⁴ : 0 ≤ k.d
  --> left✝³ : 0 ≤ k.dν;  left✝² : 0 ≤ k.dπ;  p0 : 0 ≤ k.p;  left✝¹ : 0 ≤ k.M;  left✝ : 0 ≤ k.l
  --> right✝¹ : 0 ≤ k.l';  B1 : 1 ≤ k.B;  right✝ : 0 ≤ nrm s.ΛD
  obtain ⟨R, h⟩ : ∃ R : St χ, ∀ g, R.f g = s.R g - m • s.M g := ⟨⟨_, c.R.2.map₂ c.M.2 (· - m • ·)⟩, fun _ => rfl⟩
  have tR : R.tp = R := St.ext fun g => by simp only [St.tp, tp, h, transpose_sub, transpose_smul, c.R_symm, c.M_symm]
  have eR : ac R c.r = ac c.R c.r - m • c.Mr := H.ext fun u g => by rw [ac_f, h, sub_mul, Matrix.smul_mul]; /-> u g : ℝ  ⊢ s.R g * Pre.f c.r u - m • (s.M g * Pre.f c.r u) = Pre.f ((ac c.R) c.r - m • c.Mr) u g -/ rfl
  replace e : c.L F = c.a • ac R c.r + 2 • ac c.N (c.up (ac c.N.tp c.r)) := by rw [e, eR, Ξ, map_smul]; /-> ⊢ c.a • (ac c.R) c.r + … - (c.a * m) • c.Mr = c.a • ((ac c.R) c.r - m • c.Mr) + 2 • (ac c.N) (c.up ((ac c.N.tp) c.r)) -/ module
  have a0 := c.a_pos
  --> a0 : 0 < c.a
  have n0 := c.n_ne
  --> n0 : c.n ≠ 0
  have le (B : St χ) {X} (e : B.tp.f = X) (h : opSq (rm X s.S) ≤ k.N ^ 2) := c.size_lm B (by rw [e]; linarith only [h, sq_nonneg k.N]) N1
  --> le : ∀ (B : St χ) {X : Fn χ}, B.tp.f = X → opSq (rm X s.S) ≤ k.N ^ 2 → (St.lm c.S B).size ≤ 2 * k.N
  obtain ⟨sM, sn, sN, sR⟩ := c.hb.S
  --> sM : opSq (rm s.M s.S) ≤ k.N ^ 2;  sn : opSq (lm s.Λ (rm s.N s.S)) ≤ k.N ^ 2
  --> sN : opSq (rm (tp s.N) s.S) ≤ k.N ^ 2;  sR : opSq (rm s.R s.S) ≤ k.B ^ 2
  have sR : opSq (rm R.tp.f s.S) ≤ 3 * k.B ^ 2 := by
    refine (opSq_le (c.R.rm s.S) (c.M.rm s.S) 2 (2 * |m| ^ 2) fun g => ?_).trans ?_ <;> simp only [St.rm, Ctx.R, M]
    --> g : ℝ
    --> ⊢ fro (rm R.tp.f s.S g) (rm R.tp.f s.S g) ≤ 2 * fro (rm s.R s.S g) (rm s.R s.S g) + 2 * |m| ^ 2 * fro (rm s.M s.S g) (rm s.M s.S g)
    · simp only [rm, tR, h, sub_mul, Matrix.smul_mul, fro_sub_sub, fro_smul, smul_fro, sq_abs]
      --> ⊢ fro (s.R g * s.S) (s.R g * s.S) + m * (m * fro (s.M g * s.S) (s.M g * s.S)) - 2 * (m * fro (s.R g * s.S) (s.M g * s.S)) ≤ 2 * fro (s.R g * s.S) (s.R g * s.S) + 2 * m ^ 2 * fro (s.M g * s.S) (s.M g * s.S)
      linarith only [fro_cs (s.R g * s.S) (s.M g * s.S) 1 (-m)]
    --> ⊢ 2 * opSq (rm s.R s.S) + 2 * |m| ^ 2 * opSq (rm s.M s.S) ≤ 3 * k.B ^ 2
    grw [sR, sM, NB, hm]
    --> ⊢ 2 * k.B ^ 2 + 2 * (1 / 2) ^ 2 * k.B ^ 2 ≤ 3 * k.B ^ 2
    linarith only [sq_nonneg k.B]
  replace sM := le c.M c.hs.symm sM
  --> sM : (St.lm c.S c.M).size ≤ 2 * k.N
  replace sn := le c.N.tp rfl ((c.le_opSq (c.N.rm s.S)).trans sn)
  --> sn : (St.lm c.S c.N.tp).size ≤ 2 * k.N
  replace sN := (le c.N rfl sN).trans (mul_le_mul_of_nonneg_left NB zero_le_two)
  --> sN : (St.lm c.S c.N).size ≤ 2 * k.B
  have all {p : Fin 3 → Prop} (a : p 0) (b : p 1) (c : p 2) : ∀ i, p i := fun | 0 => a | 1 => b | 2 => c
  obtain ⟨-, i, -⟩ := c.he.pos
  --> i : Fin χ
  refine (congrArg₂ (Moments _ · · _) ?_ (by ring)).mp (c.mixing.moments (Ψ := lH c.S (c.a⁻¹ • F)) (a := 2 * k.N) (b := 2 * k.B) (c.loc h)
    (Nat.one_le_cast.2 i.pos) (by linarith only [N1]) (by linarith only [B1]) sM (all (c.size_lm R sR B1) sN sN) (all sM sn sn) ?_) <;>
    simp only [Fin.sum_univ_three, cons_val, c.mixing.right] <;> simp only [link_lm, cl_lm, pr_o, c.hM, tR, St.tp_tp]
  · have t (B C D : St χ) (F) : pr c.r (cl C (ac B (sand s.S (cl D F)))) = tw (ac D (sand s.S (cl B (ac C c.r)))) F := by
      rw [pr_op, pr_sand _ _ c.hs.S, pr_cl, tV_sand _ c.hs.S, tV_cl, c.hr]; /-> ⊢ (tw ((ac D) ((sand s.S) ((cl B.tp.tp) ((ac C.tp.tp) c.r))))) F = … -/ rfl
    simp only [LinearMap.map_smul]
    rw [← eR, e, t c.M c.N.tp, pr_op c.N c.N.tp, St.tp_tp, ← var]
    simp only [pr_cl, c.hr, L_def, up_def, tw_tp c.N.tp R, tV_sand _ c.hs.S, tV_cl, tR, St.tp_tp, c.hM] at e ⊢
    --> e : F - c.a⁻¹ • (ac c.M) ((sand s.S) ((cl c.M) F)) = c.a • (ac R) c.r + 2 • (ac c.N) ((sand s.S) ((cl c.M) ((ac c.N.tp) c.r)))
    --> ⊢ (long)
    linear_combination (norm := (lin_simp; field)) -2 / c.n / c.a * congrArg (tw (ac R c.r)) e
  --> ⊢ (ac (St.lm c.S R)) c.r + (ac (St.lm c.S c.N)) (c.a⁻¹ • (sand s.S) ((cl c.M) ((ac c.N.tp) c.r))) + (ac (St.lm c.S c.N)) (c.a⁻¹ • (sand s.S) ((cl c.M) ((ac c.N.tp) c.r))) = (lH c.S) (c.a⁻¹ • F) - (ac (St.lm c.S c.M)) (c.a⁻¹ • (sand s.S) ((cl c.M) (c.a⁻¹ • F)))
  linear_combination (norm := (simp only [← lH_ac, L_def, up_def]; lin_simp; match_scalars <;> field)) -c.a⁻¹ • congrArg (lH c.S) e

end

end W.Spec.Ctx
end

section -- W.Spec.Error
/-! `State.total` bounds a combination of the exact mean and variance. -/

namespace W.Spec
open scoped RealInnerProductSpace

variable {χ : ℕ} {s : State χ} {k : Consts} {G : H χ} {t m p x q p' x' q' : ℝ}

theorem CS.add (h : CS p x q) (h' : CS p' x' q') : CS (p + p') (x + x') (q + q') := fun a b => by linarith only [h a b, h' a b]

theorem cs_div (h : 0 < t) (x y : ℝ) : CS (x ^ 2 / t) (x * y) (t * y ^ 2) := fun a b =>
  sub_nonneg.1 ((div_nonneg (sq_nonneg (a * x - b * t * y)) h.le).trans_eq (by field))

theorem gain_nonneg (B : Fn χ) : 0 ≤ gain B := Real.sqrt_nonneg _

namespace Ctx

variable (c : Ctx s k)
include c

theorem n_pos : 0 < c.n := c.n_ne.symm.lt_of_le ((c.psd.pr (c.psd.op c.M).2).trans_eq (by rw [pr_cl, c.hr, c.hM, n, Mr]))

theorem n_le : c.n ≤ ‖c.Mr‖ * ‖c.Mr‖ := le_of_abs_le (abs_tw_le ..)

theorem norm_Mr : ‖c.Mr‖ ≤ k.P := c.he.P

theorem le_n : ‖c.Mr‖ ≤ 20.02 * k.Ca * c.n ∧ 1 ≤ (20.02 * k.Ca) ^ 2 * c.n := by
  get_signs
  --> Ca1 : 0 ≤ k.Ca;  Ce1 : 1 ≤ k.Ce;  C1 : 1 ≤ k.C;  P1 : 1 ≤ k.P;  C'1 : 1 ≤ k.C';  N1 : 1 ≤ k.N
  --> NB : k.N ≤ k.B;  θ0 : 1 / 2 ≤ k.θ;  θ1 : k.θ ≤ 0.99;  ε0 : 0 < k.ε;  ε1 : k.ε ≤ 1e-5;  t0 : 0 ≤ k.t
  --> t1 : k.t ≤ 1 / 3;  left✝⁷ : 0 ≤ k.Cl;  left✝⁶ : 0 ≤ k.Ct;  left✝⁵ : 0 ≤ k.Cb;  left✝⁴ : 0 ≤ k.d
  --> left✝³ : 0 ≤ k.dν;  left✝² : 0 ≤ k.dπ;  p0 : 0 ≤ k.p;  left✝¹ : 0 ≤ k.M;  left✝ : 0 ≤ k.l
  --> right✝¹ : 0 ≤ k.l';  B1 : 1 ≤ k.B;  right✝ : 0 ≤ nrm s.ΛD
  have n0 := c.n_pos
  --> n0 : 0 < c.n
  have a0 := c.a_pos
  --> a0 : 0 < c.a
  obtain ⟨m, -, -, e, l, -⟩ := c.solve (tH c.Mr)
  --> m : ℝ;  e : (tw (tH c.Mr)) c.Mr = c.a * (m * c.n);  l : |m| ≤ 2 * (k.Ca * ‖(lH s.Λ) (tH c.Mr)‖)
  have l : ‖c.Mr‖ ≤ 20.02 * k.Ca * c.n := Pre.norm_le (by positivity) <| by
    --> ⊢ ⟪c.Mr, c.Mr⟫ ≤ 20.02 * k.Ca * c.n * ‖c.Mr‖
    rw [tw_def, tH_tH] at e
    --> e : ⟪c.Mr, c.Mr⟫ = c.a * (m * c.n)
    grw [e, le_of_abs_le l, (c.le_lH _).2, norm_tH, c.a_range.2.1]
    --> ⊢ 1.001 * (2 * (k.Ca * (10 * ‖c.Mr‖)) * c.n) ≤ 20.02 * k.Ca * c.n * ‖c.Mr‖
    exact le_of_eq (by ring)
  exact ⟨l, (le_mul_iff_one_le_left n0).1 (c.n_le.trans (by grw [l, l]; /-> ⊢ 20.02 * k.Ca * c.n * (20.02 * k.Ca * c.n) ≤ (20.02 * k.Ca) ^ 2 * c.n * c.n -/ exact le_of_eq (by ring)))⟩

theorem n_near : |pair s.ρ s.o - c.n| ≤ k.ε * c.n := by
  get_signs
  --> Ca1 : 0 ≤ k.Ca;  Ce1 : 1 ≤ k.Ce;  C1 : 1 ≤ k.C;  P1 : 1 ≤ k.P;  C'1 : 1 ≤ k.C';  N1 : 1 ≤ k.N
  --> NB : k.N ≤ k.B;  θ0 : 1 / 2 ≤ k.θ;  θ1 : k.θ ≤ 0.99;  ε0 : 0 < k.ε;  ε1 : k.ε ≤ 1e-5;  t0 : 0 ≤ k.t
  --> t1 : k.t ≤ 1 / 3;  left✝⁷ : 0 ≤ k.Cl;  left✝⁶ : 0 ≤ k.Ct;  left✝⁵ : 0 ≤ k.Cb;  left✝⁴ : 0 ≤ k.d
  --> left✝³ : 0 ≤ k.dν;  left✝² : 0 ≤ k.dπ;  p0 : 0 ≤ k.p;  left✝¹ : 0 ≤ k.M;  left✝ : 0 ≤ k.l
  --> right✝¹ : 0 ≤ k.l';  B1 : 1 ≤ k.B;  right✝ : 0 ≤ nrm s.ΛD
  have e0 := c.e_nonneg
  --> e0 : 0 ≤ c.e
  have n0 := c.n_pos
  --> n0 : 0 < c.n
  have z : ‖ac c.M c.z‖ ≤ 10 * (k.Ce * c.e) := Pre.norm_le (by positivity) <| by
    --> ⊢ ⟪(ac c.M) c.z, (ac c.M) c.z⟫ ≤ 10 * (k.Ce * c.e) * ‖(ac c.M) c.z‖
    nth_rw 1 [← tH_tH (ac _ _)]
    --> ⊢ ⟪tH (tH ((ac c.M) c.z)), (ac c.M) c.z⟫ ≤ 10 * (k.Ce * c.e) * ‖(ac c.M) c.z‖
    grw [← tw_def, le_of_abs_le (c.abs_Mz _), (c.le_lH _).2, norm_tH, mul_right_comm]
  have e : pair s.ρ s.o - c.n = tw (ac c.M c.z - 2 • c.Mr) (ac c.M c.z) := by
    rw [c.o_eq, show pair s.ρ _ = _ from pair_eq c.M c.ρ _, n, Mr, Ctx.z]
    --> ⊢ (tw ((ac c.M) c.ρ)) ((ac c.M) c.ρ) - (tw ((ac c.M) c.r)) ((ac c.M) c.r) = (tw ((ac c.M) (c.r - c.ρ) - 2 • (ac c.M) c.r)) ((ac c.M) (c.r - c.ρ))
    linear_combination (norm := (lin_simp; ring)) tw_comm (ac c.M c.ρ) (ac c.M c.r)
  grw [e, c.abs_Mz, (c.le_lH _).2, norm_sub_le, norm_nsmul_le, c.le_n.1, z, Nat.cast_two]
  --> ⊢ 10 * (10 * (k.Ce * c.e) + 2 * (20.02 * k.Ca * c.n)) * (k.Ce * c.e) ≤ k.ε * c.n
  obtain ⟨-, l, l'⟩ := c.tiny
  --> l : k.Ca * (k.Ce * c.e) ≤ k.ε / 1000;  l' : k.ε ^ 2 ≤ k.ε * 1e-3
  linear_combination 100 * (k.Ce * c.e) ^ 2 * c.le_n.2 + c.n * (400.4 * l + 200.2 ^ 2 * pow_le_pow_left₀ (by positivity) l 2 + 0.2002 ^ 2 * l' +
    (0.5996 - 0.2002 ^ 2 / 1000) * ε0)

theorem cs_two : CS c.var c.two (c.a * c.n) := by
  have := c.psd.cs c.N c.M c.hs.S
  --> this : CS ((fun B C => (pr ((cl C) ((ac B.tp) c.r))) ((sand s.S) ((cl C) ((ac B.tp) c.r)))) c.N c.N) ((fun B C => (pr ((cl C) ((ac B.tp) c.r))) ((sand s.S) ((cl C) ((ac B.tp) c.r)))) c.N c.M) ((fun B C => (pr ((cl C) ((ac B.tp) c.r))) ((sand s.S) ((cl C) ((ac B.tp) c.r)))) c.M c.M)
  simp only [c.hM, ← Mr.eq_1, ← up_def, eig, map_smul, pr_comm _ c.r, pr_cl, c.hr] at this
  --> this : CS ((pr ((cl c.N) ((ac c.N.tp) c.r))) ((sand s.S) ((cl c.N) ((ac c.N.tp) c.r)))) ((pr ((cl c.M) ((ac c.N.tp) c.r))) (c.up ((ac c.N.tp) c.r))) (c.a • (tw c.Mr) c.Mr)
  rwa [two, Mr, tw_ac, pr_tV, tV_cl, c.hr, c.hM, pr_comm]

noncomputable def meanErr : ℝ := 2 * c.f * (k.Ce * c.e) + 2 * (1.001 * (k.Cl * nrm s.ΛD)) * (c.σ + √c.var * (1.001 * k.P))

theorem mean_le : |c.a⁻¹ * tw c.err c.Mr - s.mean| ≤ c.meanErr := by
  get_signs
  --> Ca1 : 0 ≤ k.Ca;  Ce1 : 1 ≤ k.Ce;  C1 : 1 ≤ k.C;  P1 : 1 ≤ k.P;  C'1 : 1 ≤ k.C';  N1 : 1 ≤ k.N
  --> NB : k.N ≤ k.B;  θ0 : 1 / 2 ≤ k.θ;  θ1 : k.θ ≤ 0.99;  ε0 : 0 < k.ε;  ε1 : k.ε ≤ 1e-5;  t0 : 0 ≤ k.t
  --> t1 : k.t ≤ 1 / 3;  left✝⁷ : 0 ≤ k.Cl;  left✝⁶ : 0 ≤ k.Ct;  left✝⁵ : 0 ≤ k.Cb;  left✝⁴ : 0 ≤ k.d
  --> left✝³ : 0 ≤ k.dν;  left✝² : 0 ≤ k.dπ;  p0 : 0 ≤ k.p;  left✝¹ : 0 ≤ k.M;  left✝ : 0 ≤ k.l
  --> right✝¹ : 0 ≤ k.l';  B1 : 1 ≤ k.B;  right✝ : 0 ≤ nrm s.ΛD
  have e0 := c.e_nonneg
  --> e0 : 0 ≤ c.e
  have σ0 := c.σ_nonneg
  --> σ0 : 0 ≤ c.σ
  have n0 := c.n_pos
  --> n0 : 0 < c.n
  have n : √(c.a * c.n) ≤ 1.001 * k.P := Real.sqrt_le_iff.2 ⟨by positivity, by
    --> ⊢ c.a * c.n ≤ (1.001 * k.P) ^ 2
    grw [c.a_range.2.1, c.n_le, ← sq, c.norm_Mr]; /-> ⊢ 1.001 * k.P ^ 2 ≤ (1.001 * k.P) ^ 2 -/ linarith only [sq_nonneg k.P]⟩
  grw [meanErr, c.mean_eq c.a_pos.ne', abs_sub, c.abs_Mz, abs_mul, abs_mul, abs_two, abs_add_le, c.abs_Jρ, c.cs_two.abs_le le_rfl n, c.abs_inv,
    map_add, map_nsmul, norm_add_le, norm_nsmul_le, Nat.cast_two, c.le_f.2]
  all_goals exact le_of_eq (by ring)

/-- The terms of the variance that are proportional to the mean. -/
theorem cross (hm : |m| ≤ 2 * (k.Ca * k.δ)) (l : ‖rH s.Λ⁻¹ G‖ ≤ k.C * k.δ) :
    c.a * m * (c.a * m * c.n - (4 * tw c.Ψ c.Mr + 2 * tw c.Mr G) - 4 * c.two) ≤ 0.000001 * c.var + 3 * (k.ε * |m| + 1400000 * m ^ 2) * c.n := by
  get_signs
  --> Ca1 : 0 ≤ k.Ca;  Ce1 : 1 ≤ k.Ce;  C1 : 1 ≤ k.C;  P1 : 1 ≤ k.P;  C'1 : 1 ≤ k.C';  N1 : 1 ≤ k.N
  --> NB : k.N ≤ k.B;  θ0 : 1 / 2 ≤ k.θ;  θ1 : k.θ ≤ 0.99;  ε0 : 0 < k.ε;  ε1 : k.ε ≤ 1e-5;  t0 : 0 ≤ k.t
  --> t1 : k.t ≤ 1 / 3;  left✝⁷ : 0 ≤ k.Cl;  left✝⁶ : 0 ≤ k.Ct;  left✝⁵ : 0 ≤ k.Cb;  left✝⁴ : 0 ≤ k.d
  --> left✝³ : 0 ≤ k.dν;  left✝² : 0 ≤ k.dπ;  p0 : 0 ≤ k.p;  left✝¹ : 0 ≤ k.M;  left✝ : 0 ≤ k.l
  --> right✝¹ : 0 ≤ k.l';  B1 : 1 ≤ k.B;  right✝ : 0 ≤ nrm s.ΛD
  obtain ⟨a0, a1, a2, -⟩ := c.a_range
  --> a0 : 0 < c.a;  a1 : c.a ≤ 1.001;  a2 : c.a⁻¹ ≤ 1.001
  have n0 := c.n_pos
  --> n0 : 0 < c.n
  have e0 := c.e_nonneg
  --> e0 : 0 ≤ c.e
  have σ0 := c.σ_nonneg
  --> σ0 : 0 ≤ c.σ
  have δ0 := (norm_nonneg _).trans l
  --> δ0 : 0 ≤ k.C * k.δ
  have y : |4 * tw c.Ψ c.Mr + 2 * tw c.Mr G| ≤ 2.002 * k.ε * c.n := by
    grw [abs_add_le, abs_mul 2, c.abs_tw _ _ l, (c.le_lH _).2, c.le_n.1, ← inv_mul_cancel_left₀ a0.ne' (tw _ _), ← tw_eig, abs_mul, abs_mul, abs_of_pos (inv_pos.2 a0),
      a2, Mr, ← sub_add_cancel c.r c.ρ, map_add, map_add, abs_add_le, ← z, c.abs_Mz, c.norm_J, c.abs_Jρ, abs_two, Nat.abs_ofNat, ← c.small]
    --> ⊢ 4 * (1.001 * (k.M * k.p * (k.Ce * c.e) + c.σ)) + 2 * (10 * (20.02 * k.Ca * c.n) * (k.C * k.δ)) ≤ 2.002 * (200 * k.Ca * (k.C * k.δ + 5 * (k.Ca * c.σ + (1 + k.Ca * k.M * k.p) * (k.Ce * c.e)))) * c.n
    linarith only [mul_le_mul_of_nonneg_left c.le_n.2 (show 0 ≤ c.σ + k.M * k.p * k.Ce * c.e by positivity),
      show 0 ≤ c.n * k.Ca ^ 2 * (c.σ + k.M * k.p * k.Ce * c.e) by positivity, show 0 ≤ c.n * k.Ca * k.Ce * c.e by positivity]
  have x : (1 + 4000000 * c.a) * c.a ^ 2 * c.n * m ^ 2 ≤ (1 + 4000000 * 1.001) * 1.001 ^ 2 * c.n * m ^ 2 := by gcongr
  linarith only [x, neg_le_of_abs_le (norm_mul_le_of_le (α := ℝ) (norm_mul_le_of_le (α := ℝ) ((abs_of_pos a0).trans_le a1) (le_refl |m|)) y),
    c.cs_two 1 (-2000000 * c.a * m), show 0 ≤ k.ε * |m| * c.n by positivity, mul_nonneg n0.le (sq_nonneg m)]

noncomputable def offErr : ℝ := 2 * (‖c.Γ‖ * (k.Cb * nrm s.ΛD)) + (√(gain (c.R.lm s.Λ).f) * k.z) ^ 2 + 2 * (1.001 * (k.Cl * nrm s.ΛD)) * c.σ

theorem off_le : 2 * tw (c.L c.Ψ + 2 • c.err) c.Ψ - c.a ^ 2 * tw (ac c.R c.r) (ac c.R c.r) - s.off ≤ c.offErr := by
  have σ0 := c.σ_nonneg
  --> σ0 : 0 ≤ c.σ
  refine le_of_abs_le ?_
  --> ⊢ |2 * (tw (c.L c.Ψ + 2 • c.err)) c.Ψ - c.a ^ 2 * (tw ((ac c.R) c.r)) ((ac c.R) c.r) - s.off| ≤ c.offErr
  grw [offErr, off_eq, tw_Γ, abs_sub, abs_sub]
  --> ⊢ |2 * (tw c.Γ) ((ac (St.lm s.S c.M)) c.z)| + |(tw ((ac c.R) c.z')) ((ac c.R) c.z')| + |2 * (1 - c.a⁻¹) * (tw ((ac c.M) (c.up c.Ψ))) c.Ψ| ≤ 2 * (‖c.Γ‖ * (k.Cb * nrm s.ΛD)) + (√(gain (St.lm s.Λ c.R).f) * k.z) ^ 2 + 2 * (1.001 * (k.Cl * nrm s.ΛD)) * c.σ
  simp only [abs_mul, Nat.abs_ofNat]
  --> ⊢ 2 * |(tw c.Γ) ((ac (St.lm s.S c.M)) c.z)| + … + 2 * |1 - c.a⁻¹| * |(tw ((ac c.M) (c.up c.Ψ))) c.Ψ| ≤ …
  grw [c.abs_J _ (c.K_eq c.M) c.hb.L.2.2, c.abs_inv, abs_tw_le, c.norm_SMz,
    abs_tw_le, ← sq, (c.le_lH (ac c.R _)).1, lH_ac, c.norm_Rz _ _ c.norm_z.2, sub_add_cancel]

theorem var_le : k.w₇ * ((1 - k.ε) * ((1 - k.ε) * c.var)) + (k.w₃ - k.w₆ ^ 2 / (4 * k.w₇)) * √c.gram ^ 2 ≤
    k.w₃ * c.gram + k.w₆ * pair s.μ (s.inp (O s.N s.N 1)) + k.w₇ * pair s.μ (s.inp s.μ) := by
  get_signs
  --> Ca1 : 0 ≤ k.Ca;  Ce1 : 1 ≤ k.Ce;  C1 : 1 ≤ k.C;  P1 : 1 ≤ k.P;  C'1 : 1 ≤ k.C';  N1 : 1 ≤ k.N
  --> NB : k.N ≤ k.B;  θ0 : 1 / 2 ≤ k.θ;  θ1 : k.θ ≤ 0.99;  ε0 : 0 < k.ε;  ε1 : k.ε ≤ 1e-5;  t0 : 0 ≤ k.t
  --> t1 : k.t ≤ 1 / 3;  left✝⁷ : 0 ≤ k.Cl;  left✝⁶ : 0 ≤ k.Ct;  left✝⁵ : 0 ≤ k.Cb;  left✝⁴ : 0 ≤ k.d
  --> left✝³ : 0 ≤ k.dν;  left✝² : 0 ≤ k.dπ;  p0 : 0 ≤ k.p;  left✝¹ : 0 ≤ k.M;  left✝ : 0 ≤ k.l
  --> right✝¹ : 0 ≤ k.l';  B1 : 1 ≤ k.B;  right✝ : 0 ≤ nrm s.ΛD
  obtain ⟨-, -, -, -, -, η0, -⟩ := c.ok.pos
  --> η0 : 0 < k.η
  have w : 0 < k.w₇ := lt_of_lt_of_le (by positivity) c.ok.w₇
  have g : _ ≤ c.gram := gram_mono c.N c.le_Λ c.hs.S
  --> g : (pr c.N.gram) ((sand s.S) c.N.gram) ≤ c.gram
  have p : PSD ((1 - k.ε) • c.r) := ⟨by rw [map_smul, c.hr], fun u F => by rw [quad_smul]; /-> u : ℝ;  F : Mat χ  ⊢ 0 ≤ (1 - k.ε) * quad c.r u F F -/ exact mul_nonneg (by linarith only [ε1]) (c.psd.2 u F)⟩
  have := PSD.ridge c.N (x := c.ρ) (z := (1 - k.ε) • c.r - c.ρ) (c := k.w₆ / (2 * k.w₇)) (by rwa [add_sub_cancel]) c.hs.S (by rw [map_sub, p.1, c.hρ]) fun u F => by
    --> u : ℝ;  F : Mat χ  ⊢ quad ((1 - k.ε) • c.r - c.ρ) u F F ≤ k.w₆ / (2 * k.w₇) * fro F F
    have l := c.he.sup u (c.psd.2 u) F
    --> l : fro F (((1 - k.ε) • c.r₀ - s.ρ - s.D) u * F) ≤ k.Cy * nrm s.ΛD * fro F F
    rw [Pi.sub_apply, sub_mul, fro_sub] at l
    --> l : fro F (((1 - k.ε) • c.r₀ - s.ρ) u * F) - fro F (s.D u * F) ≤ k.Cy * nrm s.ΛD * fro F F
    have := fro_nonneg F
    --> this : 0 ≤ fro F F
    grw [← (le_div_iff₀' (by positivity)).2 c.ok.w₆]
    --> ⊢ quad ((1 - k.ε) • c.r - c.ρ) u F F ≤ k.y * fro F F
    exact (le_add_of_sub_left_le l).trans (by linear_combination le_of_abs_le (c.hb.D.sup u F))
  simp only [add_sub_cancel, LinearMap.map_smul, LinearMap.smul_apply, smul_eq_mul, ← var.eq_1] at this
  --> this : (1 - k.ε) * ((1 - k.ε) * c.var) ≤ (pr ((cl c.N) ((ac c.N.tp) c.ρ))) ((sand s.S) ((cl c.N) ((ac c.N.tp) c.ρ))) + 2 * (k.w₆ / (2 * k.w₇)) * (pr ((cl c.N) ((ac c.N.tp) c.ρ))) ((sand s.S) c.N.gram) + (k.w₆ / (2 * k.w₇)) ^ 2 * (pr c.N.gram) ((sand s.S) c.N.gram)
  grw [this, g, Real.sq_sqrt ((c.N.psd.pr (c.N.psd.2.sand c.hs.S)).trans g)]
  --> ⊢ k.w₇ * ((pr ((cl c.N) ((ac c.N.tp) c.ρ))) ((sand s.S) ((cl c.N) ((ac c.N.tp) c.ρ))) + 2 * (k.w₆ / (2 * k.w₇)) * (pr ((cl c.N) ((ac c.N.tp) c.ρ))) ((sand s.S) c.N.gram) + (k.w₆ / (2 * k.w₇)) ^ 2 * c.gram) + (k.w₃ - k.w₆ ^ 2 / (4 * k.w₇)) * c.gram ≤ …
  show _ * (pair s.μ (s.inp s.μ) + _ * pair s.μ (s.inp (O s.N s.N 1)) + _) + _ ≤ _
  --> ⊢ k.w₇ * (pair s.μ (s.inp s.μ) + 2 * (k.w₆ / (2 * k.w₇)) * pair s.μ (s.inp (O s.N s.N 1)) + (k.w₆ / (2 * k.w₇)) ^ 2 * c.gram) + … ≤ …
  exact le_of_eq (by field)

theorem total_le (hQ : s.total k t c.q ≤ 0) :
    t * s.mean + c.meanErr + k.t * (s.off + c.offErr + 2 * k.C * c.f ^ 2 + (4.000001 + 4 * k.ε) * c.var) ≤ c.q * pair s.ρ s.o := by
  get_signs
  --> Ca1 : 0 ≤ k.Ca;  Ce1 : 1 ≤ k.Ce;  C1 : 1 ≤ k.C;  P1 : 1 ≤ k.P;  C'1 : 1 ≤ k.C';  N1 : 1 ≤ k.N
  --> NB : k.N ≤ k.B;  θ0 : 1 / 2 ≤ k.θ;  θ1 : k.θ ≤ 0.99;  ε0 : 0 < k.ε;  ε1 : k.ε ≤ 1e-5;  t0 : 0 ≤ k.t
  --> t1 : k.t ≤ 1 / 3;  left✝⁷ : 0 ≤ k.Cl;  left✝⁶ : 0 ≤ k.Ct;  left✝⁵ : 0 ≤ k.Cb;  left✝⁴ : 0 ≤ k.d
  --> left✝³ : 0 ≤ k.dν;  left✝² : 0 ≤ k.dπ;  p0 : 0 ≤ k.p;  left✝¹ : 0 ≤ k.M;  left✝ : 0 ≤ k.l
  --> right✝¹ : 0 ≤ k.l';  B1 : 1 ≤ k.B;  right✝ : 0 ≤ nrm s.ΛD
  obtain ⟨w1, w2, w3, w5, κ, η, ω⟩ := c.ok.pos
  --> w1 : 0 < k.w₁;  w2 : k.t * k.z ^ 2 < k.w₂;  w3 : k.w₆ ^ 2 / (4 * k.w₇) < k.w₃;  w5 : 0 < k.w₅
  --> κ : 0 < k.κ;  η : 0 < k.η;  ω : 0 < k.ω
  have e0 := c.e_nonneg
  --> e0 : 0 ≤ c.e
  have σ0 := c.σ_nonneg
  --> σ0 : 0 ≤ c.σ
  have v0 := c.cs_two.left
  --> v0 : 0 ≤ c.var
  have cs := (((cs_div w1 1 ‖lH s.Λ c.Δ‖).add (cs_div (sub_pos.2 w2) k.z √(gain (c.R.lm s.Λ).f))).add
    (cs_div (sub_pos.2 w3) (2 * (k.Cb * k.d)) √c.gram)).add (cs_div (t := k.ω * 0.01) (by positivity) (2 * k.Cl * k.M * k.p) (nrm s.ΛD))
  rw [one_pow, ← Ctx.f, ← far_eq, Real.sq_sqrt (gain_nonneg _)] at cs
  --> cs : CS (1 / k.w₁ + k.z ^ 2 / (k.w₂ - k.t * k.z ^ 2) + (2 * (k.Cb * k.d)) ^ 2 / (k.w₃ - k.w₆ ^ 2 / (4 * k.w₇)) + (2 * k.Cl * k.M * k.p) ^ 2 / (k.ω * 1e-2)) c.f (k.w₁ * s.far + (k.w₂ - k.t * k.z ^ 2) * gain (St.lm s.Λ c.R).f + (k.w₃ - k.w₆ ^ 2 / (4 * k.w₇)) * √c.gram ^ 2 + k.ω * 1e-2 * nrm s.ΛD ^ 2)
  have far := mul_le_of_le_one_left cs.right c.ok.far
  grw [mul_assoc (k.κ + _), ← cs.sq] at far
  --> far : (k.κ + 2 * k.t * k.C) * c.f ^ 2 ≤ k.w₁ * s.far + (k.w₂ - k.t * k.z ^ 2) * gain (St.lm s.Λ c.R).f + (k.w₃ - k.w₆ ^ 2 / (4 * k.w₇)) * √c.gram ^ 2 + k.ω * 1e-2 * nrm s.ΛD ^ 2
  have wsq (B : St χ) (x : V χ) : wSq B.f x.f = _ := (wDot_eq B B x x).trans (real_inner_self_eq_norm_sq _)
  --> wsq : ∀ (B : St χ) (x : V χ), wSq B.f (Pre.f x) = ‖(ac B) x‖ ^ 2
  rw [State.total, State.common, c.D_eq, c.j_eq, c.near_eq, show wSq (lm s.Λ s.M) _ = c.e ^ 2 from (wsq (c.M.lm s.Λ) c.D).trans (by rw [← lH_ac, Ctx.e]),
    show sqn c.j.f = _ from real_inner_self_eq_norm_sq c.j, show sqn s.ΛD = nrm s.ΛD ^ 2 from (Real.sq_sqrt (MeasureTheory.integral_nonneg fun _ => fro_nonneg _)).symm,
    show pair (O (lm s.Λ s.N) (lm s.Λ s.N) 1) (s.inp (O s.N s.N 1)) = c.gram from rfl, show lm s.Λ s.R = (c.R.lm s.Λ).f from rfl] at hQ
  --> hQ : t * s.mean + -c.q * pair s.ρ s.o + k.w₀ * c.e ^ 2 + k.w₁ * s.far + k.w₂ * gain (St.lm s.Λ c.R).f + k.w₃ * c.gram + k.w₆ * pair s.μ (s.inp (O s.N s.N 1)) + k.w₇ * pair s.μ (s.inp s.μ) + k.w₄ * ‖c.j‖ ^ 2 + k.w₈ * nrm s.ΛD ^ 2 + k.t * (s.off + k.w₅ * ‖c.Γ‖ ^ 2) ≤ 0
  grw [← c.ok.w₀, ← c.ok.w₄, ← c.ok.w₈] at hQ
  --> hQ : t * s.mean + -c.q * pair s.ρ s.o + k.Ce ^ 2 / k.κ * c.e ^ 2 + k.w₁ * s.far + k.w₂ * gain (St.lm s.Λ c.R).f + k.w₃ * c.gram + … + k.w₇ * pair s.μ (s.inp s.μ) + (1.001 * (1 + k.t) * k.Cl * k.l) ^ 2 / k.ω * ‖c.j‖ ^ 2 + (0.26 * (k.Cl * k.P) ^ 2 / k.η + 1.01 * k.ω + k.t * (k.Cb ^ 2 / k.w₅)) * nrm s.ΛD ^ 2 + k.t * (s.off + k.w₅ * ‖c.Γ‖ ^ 2) ≤ 0
  have w7 : k.t * (4.000001 + 4 * k.ε) + 4 * k.η ≤ k.w₇ * (1 - k.ε) ^ 2 := by
    linear_combination (1 - k.ε) ^ 2 * c.ok.w₇ + (99999.8 * k.t * k.ε + 1000 * k.η) * ε1 +
      (99973.8 * k.t * k.ε + 991.98 * k.η + (k.t * (4.000001 + 13 * k.ε) + 4.01 * k.η) * k.ε) * ε0
  have c1 := cs_div κ (k.Ce * c.e) c.f 1 1
  --> c1 : 2 * (1 * 1 * (k.Ce * c.e * c.f)) ≤ 1 * 1 * ((k.Ce * c.e) ^ 2 / k.κ) + 1 * 1 * (k.κ * c.f ^ 2)
  have c2 := cs_div η (k.Cl * k.P * nrm s.ΛD) √c.var (1.001 ^ 2 / 2) 2
  --> c2 : 2 * (1.001 ^ 2 / 2 * 2 * (k.Cl * k.P * nrm s.ΛD * √c.var)) ≤ 1.001 ^ 2 / 2 * (1.001 ^ 2 / 2) * ((k.Cl * k.P * nrm s.ΛD) ^ 2 / k.η) + 2 * 2 * (k.η * √c.var ^ 2)
  have c3 := cs_div ω (1.001 * (1 + k.t) * k.Cl * c.σ) (nrm s.ΛD) 1 1
  --> c3 : 2 * (1 * 1 * (1.001 * (1 + k.t) * k.Cl * c.σ * nrm s.ΛD)) ≤ 1 * 1 * ((1.001 * (1 + k.t) * k.Cl * c.σ) ^ 2 / k.ω) + 1 * 1 * (k.ω * nrm s.ΛD ^ 2)
  have c5 := mul_le_mul_of_nonneg_left (cs_div w5 (k.Cb * nrm s.ΛD) ‖c.Γ‖ 1 1) t0
  --> c5 : k.t * (2 * (1 * 1 * (k.Cb * nrm s.ΛD * ‖c.Γ‖))) ≤ k.t * (1 * 1 * ((k.Cb * nrm s.ΛD) ^ 2 / k.w₅) + 1 * 1 * (k.w₅ * ‖c.Γ‖ ^ 2))
  have c6 := div_nonneg (sq_nonneg (k.Cl * k.P * nrm s.ΛD)) η.le
  --> c6 : 0 ≤ (k.Cl * k.P * nrm s.ΛD) ^ 2 / k.η
  rw [Real.sq_sqrt v0] at c2
  --> c2 : … ≤ … + 2 * 2 * (k.η * c.var)
  simp only [div_eq_mul_inv _ k.κ, div_eq_mul_inv _ k.η, div_eq_mul_inv _ k.ω, div_eq_mul_inv _ k.w₅, meanErr, offErr, σ, mul_pow √_, Real.sq_sqrt (gain_nonneg _)] at hQ c1 c2 c3 c5 c6 ⊢
  --> hQ : t * s.mean + -c.q * pair s.ρ s.o + k.Ce ^ 2 * k.κ⁻¹ * c.e ^ 2 + k.w₁ * s.far + k.w₂ * gain (St.lm s.Λ c.R).f + k.w₃ * c.gram + … + k.w₇ * pair s.μ (s.inp s.μ) + … * k.ω⁻¹ * ‖c.j‖ ^ 2 + (0.26 * (k.Cl * k.P) ^ 2 * k.η⁻¹ + 1.01 * k.ω + k.t * (k.Cb ^ 2 * k.w₅⁻¹)) * nrm s.ΛD ^ 2 + k.t * (s.off + k.w₅ * ‖c.Γ‖ ^ 2) ≤ 0
  --> c1 : 2 * (1 * 1 * (k.Ce * c.e * c.f)) ≤ 1 * 1 * ((k.Ce * c.e) ^ 2 * k.κ⁻¹) + 1 * 1 * (k.κ * c.f ^ 2)
  --> c2 : … ≤ 1.001 ^ 2 / 2 * (1.001 ^ 2 / 2) * ((k.Cl * k.P * nrm s.ΛD) ^ 2 * k.η⁻¹) + 2 * 2 * (k.η * c.var)
  --> c3 : 2 * (1 * 1 * (1.001 * (1 + k.t) * k.Cl * (k.l * ‖c.j‖) * nrm s.ΛD)) ≤ 1 * 1 * ((1.001 * (1 + k.t) * k.Cl * (k.l * ‖c.j‖)) ^ 2 * k.ω⁻¹) + 1 * 1 * (k.ω * nrm s.ΛD ^ 2)
  --> c5 : … ≤ k.t * (1 * 1 * ((k.Cb * nrm s.ΛD) ^ 2 * k.w₅⁻¹) + 1 * 1 * (k.w₅ * ‖c.Γ‖ ^ 2))
  --> c6 : 0 ≤ (k.Cl * k.P * nrm s.ΛD) ^ 2 * k.η⁻¹
  --> ⊢ t * s.mean + (2 * c.f * (k.Ce * c.e) + 2 * (1.001 * (k.Cl * nrm s.ΛD)) * (k.l * ‖c.j‖ + √c.var * (1.001 * k.P))) + k.t * (s.off + (2 * (‖c.Γ‖ * (k.Cb * nrm s.ΛD)) + gain (St.lm s.Λ c.R).f * k.z ^ 2 + 2 * (1.001 * (k.Cl * nrm s.ΛD)) * (k.l * ‖c.j‖)) + 2 * k.C * c.f ^ 2 + (4.000001 + 4 * k.ε) * c.var) ≤ c.q * pair s.ρ s.o
  linarith only [far, hQ, c.var_le, mul_le_mul_of_nonneg_left w7 v0, c1, c2, c3, c5, c6]

theorem main {ς : ℝ} (hς : |ς| = 1) (hQ : s.total k ς c.q ≤ 0) : ∃ m v, Moments (s.E + m) v (147456 * χ ^ 4 * k.C' ^ 3 * k.N ^ 6 * k.B ^ 2) k.θ ∧
    |m| ≤ 2 * (k.Ca * k.δ) ∧ ς * m + k.t * (c.a ^ 2 * v) ≤ c.q + 2 * k.ε * |c.q| + 1400000 * c.q ^ 2 + 28001 * k.ε * |ς * m - c.q| := by
  get_signs
  --> Ca1 : 0 ≤ k.Ca;  Ce1 : 1 ≤ k.Ce;  C1 : 1 ≤ k.C;  P1 : 1 ≤ k.P;  C'1 : 1 ≤ k.C';  N1 : 1 ≤ k.N
  --> NB : k.N ≤ k.B;  θ0 : 1 / 2 ≤ k.θ;  θ1 : k.θ ≤ 0.99;  ε0 : 0 < k.ε;  ε1 : k.ε ≤ 1e-5;  t0 : 0 ≤ k.t
  --> t1 : k.t ≤ 1 / 3;  left✝⁷ : 0 ≤ k.Cl;  left✝⁶ : 0 ≤ k.Ct;  left✝⁵ : 0 ≤ k.Cb;  left✝⁴ : 0 ≤ k.d
  --> left✝³ : 0 ≤ k.dν;  left✝² : 0 ≤ k.dπ;  p0 : 0 ≤ k.p;  left✝¹ : 0 ≤ k.M;  left✝ : 0 ≤ k.l
  --> right✝¹ : 0 ≤ k.l';  B1 : 1 ≤ k.B;  right✝ : 0 ≤ nrm s.ΛD
  obtain ⟨m, G, e, e', hm, l⟩ := c.solve c.err
  --> m : ℝ;  G : H χ;  e : c.L G = c.err - (c.a * m) • c.Mr;  e' : (tw c.err) c.Mr = c.a * (m * c.n)
  --> hm : |m| ≤ 2 * (k.Ca * ‖(lH s.Λ) c.err‖);  l : ‖(rH s.Λ⁻¹) G‖ ≤ k.C * ‖(lH s.Λ) c.err‖
  obtain ⟨a0, -, -, a1⟩ := c.a_range
  --> a0 : 0 < c.a;  a1 : |c.a - 1| ≤ k.ε / 1000
  have n0 := c.n_pos
  --> n0 : 0 < c.n
  have v0 := c.cs_two.left
  --> v0 : 0 ≤ c.var
  grw [c.norm_err] at hm
  --> hm : |m| ≤ 2 * (k.Ca * k.δ)
  refine ⟨m, _, c.moments (c.Ψ + G) (by grw [hm, c.tiny.1, ε1]; norm_num) (by rw [map_add, e, err_eq, ← add_sub_assoc, add_sub_cancel]), hm, ?_⟩
  --> ⊢ ς * m + k.t * (c.a ^ 2 * ((4 * c.a * c.var - c.a ^ 2 * (tw ((ac c.R) c.r - m • c.Mr)) ((ac c.R) c.r - m • c.Mr) + 2 * (tw (c.L (c.Ψ + G))) (c.Ψ + G)) / c.n / c.a ^ 2)) ≤ …
  have mean := le_of_abs_le (norm_mul_le_of_le (α := ℝ) hς.le c.mean_le)
  --> mean : ς * (c.a⁻¹ * (tw c.err) c.Mr - s.mean) ≤ 1 * c.meanErr
  rw [e', inv_mul_cancel_left₀ a0.ne'] at mean
  --> mean : ς * (m * c.n - s.mean) ≤ 1 * c.meanErr
  generalize hv : 4 * c.a * c.var - _ + _ = v
  --> v : ℝ
  --> hv : 4 * c.a * c.var - c.a ^ 2 * (tw ((ac c.R) c.r - m • c.Mr)) ((ac c.R) c.r - m • c.Mr) + 2 * (tw (c.L (c.Ψ + G))) (c.Ψ + G) = v
  --> ⊢ ς * m + k.t * (c.a ^ 2 * (v / c.n / c.a ^ 2)) ≤ …
  replace hv : v = 4 * c.a * c.var + (2 * tw (c.L c.Ψ + 2 • c.err) c.Ψ - c.a ^ 2 * tw (ac c.R c.r) (ac c.R c.r)) + 2 * tw c.err G +
      c.a * m * (c.a * m * c.n - (4 * tw c.Ψ c.Mr + 2 * tw c.Mr G) - 4 * c.two) := by
    have := e ▸ c.tw_L c.Ψ G
    --> this : (tw (c.L c.Ψ)) G = (tw (c.err - (c.a * m) • c.Mr)) c.Ψ
    rw [err_eq, Ξ] at e'
    --> e' : (tw ((ac c.R) (c.a • c.r) + 2 • (ac c.N) (c.up ((ac c.N.tp) c.r)) - c.L c.Ψ)) c.Mr = c.a * (m * c.n)
    rw [← hv, map_add c.L, e, two]
    --> ⊢ 4 * c.a * c.var - c.a ^ 2 * (tw ((ac c.R) c.r - m • c.Mr)) ((ac c.R) c.r - m • c.Mr) + 2 * (tw (c.L c.Ψ + (c.err - (c.a * m) • c.Mr))) (c.Ψ + G) = … + c.a * m * (… - 4 * (tw ((ac c.N) (c.up ((ac c.N.tp) c.r)))) c.Mr)
    linear_combination (norm := (lin_simp; simp only [n, tw_comm c.Mr, tw_ker]; ring)) 2 * this + 2 * c.a * m * e'
  have f : tw c.err G ≤ k.C * c.f ^ 2 := by grw [le_of_abs_le (c.abs_tw _ _ l), mul_left_comm, ← sq, c.le_f.1]
  replace hv := hv.le
  --> hv : v ≤ 4 * c.a * c.var + (2 * (tw (c.L c.Ψ + 2 • c.err)) c.Ψ - c.a ^ 2 * (tw ((ac c.R) c.r)) ((ac c.R) c.r)) + 2 * (tw c.err) G + c.a * m * (c.a * m * c.n - (4 * (tw c.Ψ) c.Mr + 2 * (tw c.Mr) G) - 4 * c.two)
  grw [c.cross hm (by grw [l, c.norm_err]), sub_le_iff_le_add.1 c.off_le, f, show c.a ≤ 1 + k.ε by linarith only [le_of_abs_le a1, ε0]] at hv
  --> hv : v ≤ 4 * (1 + k.ε) * c.var + (c.offErr + s.off) + 2 * (k.C * c.f ^ 2) + (1e-6 * c.var + 3 * (k.ε * |m| + 1400000 * m ^ 2) * c.n)
  have p : 3 * k.t * (k.ε * |m| + 1400000 * m ^ 2) ≤ k.ε * |c.q| + 1400000 * c.q ^ 2 + 28001 * k.ε * |ς * m - c.q| := by
    have e : |m| = |ς * m| := by rw [abs_mul, hς, one_mul]
    grw [e, c.tiny.1] at hm
    --> hm : |ς * m| ≤ 2 * (k.ε / 200)
    grw [t1, ← sq_abs m, e, sq_abs, le_add_of_sub_left_le (abs_sub_abs_le_abs_sub (ς * m) c.q)]
    --> ⊢ 3 * (1 / 3) * (k.ε * (|c.q| + |ς * m - c.q|) + 1400000 * (ς * m) ^ 2) ≤ …
    linarith only [sq_nonneg (ς * m - c.q), le_of_abs_le (norm_mul_le_of_le (α := ℝ) hm (le_refl |ς * m - c.q|))]
  rw [mul_div_cancel₀ _ (by positivity), ← le_sub_iff_add_le', ← mul_div_assoc, div_le_iff₀ n0]
  --> ⊢ k.t * v ≤ (c.q + 2 * k.ε * |c.q| + 1400000 * c.q ^ 2 + 28001 * k.ε * |ς * m - c.q| - ς * m) * c.n
  linarith only [mean, mul_le_mul_of_nonneg_left hv t0, c.total_le hQ, mul_le_mul_of_nonneg_left p n0.le,
    le_of_abs_le (norm_mul_le_of_le (α := ℝ) (le_refl |c.q|) c.n_near)]

theorem relax (h : m ≤ c.q + 2 * k.ε * |c.q| + 1400000 * c.q ^ 2 + 28001 * k.ε * |m - c.q| +
    10 ^ 9 * χ ^ 4 * k.C' ^ 3 * k.N ^ 6 * k.B ^ 2 * k.θ ^ 2042) : m ≤ c.q' := by
  get_signs
  --> Ca1 : 0 ≤ k.Ca;  Ce1 : 1 ≤ k.Ce;  C1 : 1 ≤ k.C;  P1 : 1 ≤ k.P;  C'1 : 1 ≤ k.C';  N1 : 1 ≤ k.N
  --> NB : k.N ≤ k.B;  θ0 : 1 / 2 ≤ k.θ;  θ1 : k.θ ≤ 0.99;  ε0 : 0 < k.ε;  ε1 : k.ε ≤ 1e-5;  t0 : 0 ≤ k.t
  --> t1 : k.t ≤ 1 / 3;  left✝⁷ : 0 ≤ k.Cl;  left✝⁶ : 0 ≤ k.Ct;  left✝⁵ : 0 ≤ k.Cb;  left✝⁴ : 0 ≤ k.d
  --> left✝³ : 0 ≤ k.dν;  left✝² : 0 ≤ k.dπ;  p0 : 0 ≤ k.p;  left✝¹ : 0 ≤ k.M;  left✝ : 0 ≤ k.l
  --> right✝¹ : 0 ≤ k.l';  B1 : 1 ≤ k.B;  right✝ : 0 ≤ nrm s.ΛD
  replace θ0 := one_half_pos.le.trans θ0
  --> θ0 : 0 ≤ k.θ
  obtain ⟨q1, q2⟩ := c.ok.q
  --> q1 : (1 + 4 * k.ε) * c.q + (10 ^ 7 * c.q ^ 2 + 10 ^ 10 * ↑χ ^ 4 * k.C' ^ 3 * k.N ^ 6 * k.B ^ 2 * k.θ ^ 2040) ≤ c.q'
  --> q2 : (1 - 4 * k.ε) * c.q + (10 ^ 7 * c.q ^ 2 + 10 ^ 10 * ↑χ ^ 4 * k.C' ^ 3 * k.N ^ 6 * k.B ^ 2 * k.θ ^ 2040) ≤ c.q'
  grw [pow_le_pow_of_le_one θ0 (by linarith only [θ1]) (Nat.le_add_right 2040 2)] at h
  --> h : m ≤ … + … * k.θ ^ 2040
  generalize 2040 = n at h q1 q2
  --> n : ℕ;  h : m ≤ … + … * k.θ ^ n
  --> q1 : (1 + 4 * k.ε) * c.q + (10 ^ 7 * c.q ^ 2 + 10 ^ 10 * ↑χ ^ 4 * k.C' ^ 3 * k.N ^ 6 * k.B ^ 2 * k.θ ^ n) ≤ c.q'
  --> q2 : (1 - 4 * k.ε) * c.q + (10 ^ 7 * c.q ^ 2 + 10 ^ 10 * ↑χ ^ 4 * k.C' ^ 3 * k.N ^ 6 * k.B ^ 2 * k.θ ^ n) ≤ c.q'
  have : 0 ≤ χ ^ 4 * k.C' ^ 3 * k.N ^ 6 * k.B ^ 2 * k.θ ^ n := by positivity
  have q : c.q + 4 * k.ε * |c.q| + 10 ^ 7 * c.q ^ 2 + 10 ^ 10 * χ ^ 4 * k.C' ^ 3 * k.N ^ 6 * k.B ^ 2 * k.θ ^ n ≤ c.q' := by
    obtain e | e := abs_choice c.q <;> rw [e] <;> linarith only [q1, q2]
  have q0 := mul_nonneg ε0.le (abs_nonneg c.q)
  --> q0 : 0 ≤ k.ε * |c.q|
  obtain l | l := le_total (m - c.q) 0
  --> l : m - c.q ≤ 0
  · linarith only [l, q, q0, this, sq_nonneg c.q]
  --> l : 0 ≤ m - c.q
  rw [abs_of_nonneg l] at h
  --> h : m ≤ … + 28001 * k.ε * (m - c.q) + …
  linarith only [h, q, q0, this, sq_nonneg c.q, mul_le_mul_of_nonneg_left ε1 l]

end Ctx

end W.Spec
end

section -- W.Spec.Upper
/-! The upper bound on `value` from a matrix product state and three witnesses. -/

namespace W.Spec

variable {χ : ℕ} {s : State χ} {k : Consts} {q q' a E v K θ : ℝ} {r : Fn χ}

theorem Moments.upper (h : Moments E v K θ) (hθ : 0 ≤ θ ∧ θ ≤ 0.99) : value ≤ 1 + E := by
  refine (Ring.upper fun ε hε N => ?_).trans (add_zero _).le
  --> ε : ℝ;  hε : ε > 0;  N : ℕ
  --> ⊢ ∃ n, ∃ (x : NeZero n), ∃ f, N ≤ n ∧ Ring.RingTrial f ∧ 0 < Ring.Z0 f ∧ Ring.Z1 E f ≤ ↑n * (0 + ε) * Ring.Z0 f
  obtain ⟨m, l, hm⟩ := ((Filter.eventually_gt_atTop N).and ((tendsto_geom hθ K).eventually_le_const (lt_min one_half_pos (half_pos hε)))).exists
  --> m : ℕ;  l : N < m;  hm : K * θ ^ m ≤ min (1 / 2) (ε / 2)
  obtain ⟨f, t, z0, z1, -⟩ := h m (by omega)
  --> f : (Fin (m + 6) → ℝ) → ℝ;  t : Ring.RingTrial f;  z0 : |Ring.Z0 f - 1| ≤ K * θ ^ m
  --> z1 : |Ring.Z1 E f| ≤ ↑(m + 6) * (K * θ ^ m)
  have : 1 / 2 ≤ Ring.Z0 f := by linarith only [neg_le_of_abs_le z0, (le_min_iff.1 hm).1]
  refine ⟨_, inferInstance, f, by omega, t, one_half_pos.trans_le this, ?_⟩
  --> ⊢ Ring.Z1 E f ≤ ↑(m + 6) * (0 + ε) * Ring.Z0 f
  grw [le_of_abs_le z1, hm, min_le_right, ← this]
  --> ⊢ ↑(m + 6) * (ε / 2) ≤ ↑(m + 6) * (0 + ε) * (1 / 2)
  exact le_of_eq (by ring)

theorem upper (hs : s.Valid) (hb : s.Bounds k) (he : s.Eigen k a r) (ok : k.OK χ q q') (hQ : s.common k 1 q ≤ 0)
    (ht : k.t = 0) : value ≤ 1 + s.E + q' := by
  let c := Ctx.mk hs hb he ok
  obtain ⟨m, v, h, -, l⟩ := c.main abs_one (by rwa [State.total, ht, zero_mul, add_zero])
  --> m v : ℝ;  h : Moments (s.E + m) v (147456 * ↑χ ^ 4 * k.C' ^ 3 * k.N ^ 6 * k.B ^ 2) k.θ
  --> l : 1 * m + k.t * (c.a ^ 2 * v) ≤ c.q + 2 * k.ε * |c.q| + 1400000 * c.q ^ 2 + 28001 * k.ε * |1 * m - c.q|
  obtain ⟨-, θ0, θ1⟩ := c.mixing.range
  --> θ0 : 0 ≤ k.θ;  θ1 : k.θ ≤ 0.99
  have := ok.one.2.2.2.2.1
  --> this : 1 ≤ k.C'
  rw [ht, zero_mul, add_zero, one_mul] at l
  --> l : m ≤ c.q + 2 * k.ε * |c.q| + 1400000 * c.q ^ 2 + 28001 * k.ε * |m - c.q|
  grw [h.upper ⟨θ0, θ1⟩, c.relax (le_add_of_le_of_nonneg l (by positivity)), add_assoc]

end W.Spec
end

section -- W.Ring.Flow
/-! Monotonicity of the frequency along the heat flow (after Klartag and Putterman), in an abstract
differential algebra. `Z` is a partition function, `F` a posterior mean, and `J s` a Gaussian average. -/

namespace W.Ring
open Filter Topology Set

-- Otherwise instance search goes through étale algebras, which are slow to replay.
attribute [-instance] Module.Flat.isTorsionFree

theorem mono_Ioi {f f' : ℝ → ℝ} (d : ∀ s > 0, HasDerivAt f (f' s) s) (h : ∀ s > 0, 0 ≤ f' s) :
    MonotoneOn f (Ioi 0) :=
  monotoneOn_of_hasDerivWithinAt_nonneg (convex_Ioi 0) (fun s hs => (d s hs).continuousAt.continuousWithinAt)
    (fun s hs => (d s (interior_subset hs)).hasDerivWithinAt) fun s hs => h s (interior_subset hs)

theorem flow_ode {V U W : ℝ → ℝ} {C s : ℝ} (dV : ∀ s, HasDerivAt V (s * U s) s)
    (dU : ∀ s, HasDerivAt U (s * W s) s) (cW : ContinuousAt W 0) (V0 : V 0 = 0) (U0 : U 0 = 0)
    (h : ∀ s > 0, ∀ l, 0 ≤ W s + (2 / s ^ 2 + 2 / (1 + s ^ 2) - 2 * l) * U s + l ^ 2 * V s)
    (hC : ∀ s, V s ≤ C) (hs : 0 < s) : (1 + (s ^ 2)⁻¹) ^ 2 * V s ≤ C := by
  have hop {V U : ℝ → ℝ} {l : ℝ} (k : ℕ) (dV : ∀ s, HasDerivAt V (s * U s) s) (V0 : V 0 = 0)
      (h : Tendsto (fun s => U s / s ^ k) (𝓝[>] 0) (𝓝 l)) :
      Tendsto (fun s => V s / s ^ (k + 2)) (𝓝[>] 0) (𝓝 (l / (k + 2 : ℕ))) := by
    refine HasDerivAt.lhopital_zero_nhdsGT (.of_forall dV) (.of_forall (hasDerivAt_pow _))
      (eventually_nhdsWithin_of_forall fun s (hs : 0 < s) => by positivity)
      (tendsto_nhdsWithin_of_tendsto_nhds (by simpa only [V0] using (dV 0).continuousAt.tendsto))
      (tendsto_nhdsWithin_of_tendsto_nhds ((continuous_pow _).tendsto' _ _ (by simp)))
      (tendsto_nhdsWithin_congr (fun s (hs : 0 < s) => ?_) (h.div_const _))
    --> hs✝ : 0 < s✝  ⊢ U s / s ^ k / ↑(k + 2) = s * U s / (↑(k + 2) * s ^ (k + 2 - 1))
    rw [Nat.add_succ_sub_one]; field_simp; /-> ⊢ U s * s ^ (k + 1) = U s * s ^ k * s -/ ring
  have l1 := hop 0 dU U0 (l := W 0) (by simpa using tendsto_nhdsWithin_of_tendsto_nhds cW.tendsto)
  --> l1 : Tendsto (fun s => U s / s ^ (0 + 2)) (𝓝[>] 0) (𝓝 (W 0 / ↑(0 + 2)))
  have l2 := hop 2 dV V0 l1
  --> l2 : Tendsto (fun s => V s / s ^ (2 + 2)) (𝓝[>] 0) (𝓝 (W 0 / ↑(0 + 2) / ↑(2 + 2)))
  have l3 : Tendsto (fun s : ℝ => 1 + s ^ 2) (𝓝[>] 0) (𝓝 1) :=
    tendsto_nhdsWithin_of_tendsto_nhds (Continuous.tendsto' (by fun_prop) _ _ (by simp))
  have d (s : ℝ) := (hasDerivAt_pow 2 s).const_add 1
  --> d : ∀ (s : ℝ), HasDerivAt (fun x => 1 + x ^ 2) (↑2 * s ^ (2 - 1)) s
  let G (s : ℝ) := (1 + s ^ 2) ^ 3 * (U s / s ^ 2) - 4 * ((1 + s ^ 2) ^ 2 * (V s / s ^ 4))
  have m1 : MonotoneOn G (Ioi 0) := by
    refine mono_Ioi (fun s hs => ?_) fun s hs =>
      mul_nonneg (a := (1 + s ^ 2) ^ 3 / s) (by positivity) (h s hs (4 / (s ^ 2 * (1 + s ^ 2))))
    --> hs✝ : 0 < s✝;  hs : s > 0
    --> ⊢ HasDerivAt G ((1 + s ^ 2) ^ 3 / s * (W s + (2 / s ^ 2 + 2 / (1 + s ^ 2) - 2 * (4 / (s ^ 2 * (1 + s ^ 2)))) * U s + (4 / (s ^ 2 * (1 + s ^ 2))) ^ 2 * V s)) s
    refine ((((d s).fun_pow 3).fun_mul ((dU s).fun_div (hasDerivAt_pow 2 s) (by positivity))).fun_sub
      ((((d s).fun_pow 2).fun_mul ((dV s).fun_div (hasDerivAt_pow 4 s) (by positivity))).const_mul 4)).congr_deriv ?_
    --> ⊢ ↑3 * (1 + s ^ 2) ^ (3 - 1) * (↑2 * s ^ (2 - 1)) * (U s / s ^ 2) + (1 + s ^ 2) ^ 3 * ((s * W s * s ^ 2 - U s * (↑2 * s ^ (2 - 1))) / (s ^ 2) ^ 2) - 4 * (↑2 * (1 + s ^ 2) ^ (2 - 1) * (↑2 * s ^ (2 - 1)) * (V s / s ^ 4) + (1 + s ^ 2) ^ 2 * ((s * U s * s ^ 4 - V s * (↑4 * s ^ (4 - 1))) / (s ^ 4) ^ 2)) = (1 + s ^ 2) ^ 3 / s * …
    push_cast; field_simp; /-> ⊢ s ^ 2 * (1 + s ^ 2) * (3 * s ^ 2 * 2 * U s + (1 + s ^ 2) * (s ^ 2 * W s - 2 * U s)) - 4 * (s ^ 2 * 2 ^ 2 * V s + (1 + s ^ 2) * (s ^ 2 * U s - 4 * V s)) = s ^ 2 * (1 + s ^ 2) * (s ^ 2 * (1 + s ^ 2) * W s + 2 * U s * (1 + s ^ 2 + s ^ 2 - 4)) + 4 ^ 2 * V s -/ ring
  have G0 (s) (hs : 0 < s) : 0 ≤ G s := by
    refine le_of_eq_of_le ?_ (le_of_tendsto (((l3.pow 3).mul l1).sub (((l3.pow 2).mul l2).const_mul 4))
      (eventually_of_mem (Ioc_mem_nhdsGT hs) fun t ht => m1 ht.1 hs ht.2))
    --> ⊢ 0 = 1 ^ 3 * (W 0 / ↑(0 + 2)) - 4 * (1 ^ 2 * (W 0 / ↑(0 + 2) / ↑(2 + 2)))
    push_cast; /-> ⊢ 0 = 1 ^ 3 * (W 0 / 2) - 4 * (1 ^ 2 * (W 0 / 2 / 4)) -/ ring
  have m2 : MonotoneOn (fun s => (1 + (s ^ 2)⁻¹) ^ 2 * V s) (Ioi 0) := by
    refine mono_Ioi (fun s hs => ?_) fun s hs => div_nonneg (b := s * (1 + s ^ 2)) (G0 s hs) (by positivity)
    --> hs✝ : 0 < s✝;  hs : s > 0
    --> ⊢ HasDerivAt (fun s => (1 + (s ^ 2)⁻¹) ^ 2 * V s) (G s / (s * (1 + s ^ 2))) s
    refine (((((hasDerivAt_pow 2 s).fun_inv (by positivity)).const_add 1).fun_pow 2).fun_mul (dV s)).congr_deriv ?_
    --> ⊢ ↑2 * (1 + (s ^ 2)⁻¹) ^ (2 - 1) * (-(↑2 * s ^ (2 - 1)) / (s ^ 2) ^ 2) * V s + (1 + (s ^ 2)⁻¹) ^ 2 * (s * U s) = G s / (s * (1 + s ^ 2))
    simp only [G]; push_cast; field_simp; /-> ⊢ (s ^ 2 + 1) * (-(2 ^ 2 * V s) + s ^ 2 * (s ^ 2 + 1) * U s) = (1 + s ^ 2) * (s ^ 2 * U s * (1 + s ^ 2) - V s * 4) -/ ring
  refine (ge_of_tendsto ((((tendsto_pow_atTop two_ne_zero).inv_tendsto_atTop.const_add 1).pow 2).mul_const C)
    ((eventually_ge_atTop s).mono fun t ht => ?_)).trans_eq (by simp)
  --> t : ℝ;  ht : s ≤ t  ⊢ (1 + (s ^ 2)⁻¹) ^ 2 * V s ≤ (1 + (fun x => x ^ 2)⁻¹ t) ^ 2 * C
  exact (m2 hs (hs.trans_le ht) ht).trans (mul_le_mul_of_nonneg_left (hC t) (sq_nonneg _))

variable {n : ℕ} {A : Type} [CommRing A] [Algebra ℝ A] (T : Derivation ℝ A A) (D : Fin n → Derivation ℝ A A)

def heatOp : A →ₗ[ℝ] A := 4 • T.1 + ∑ i, (D i).1 ∘ₗ (D i).1

theorem heatOp_apply (f : A) : heatOp T D f = 4 • T f + ∑ i, D i (D i f) := by
  rw [heatOp, LinearMap.add_apply, LinearMap.sum_apply]; /-> ⊢ (4 • ↑T) f + ∑ d, (↑(D d) ∘ₗ ↑(D d)) f = 4 • T f + ∑ i, (D i) ((D i) f) -/ rfl

theorem heatOp_mul (f g : A) :
    heatOp T D (f * g) = f * heatOp T D g + g * heatOp T D f + 2 * ∑ i, D i f * D i g := by
  have e (i) : D i (D i (f * g)) = f * D i (D i g) + g * D i (D i f) + 2 * (D i f * D i g) := by
    simp only [Derivation.leibniz, map_add, smul_eq_mul]; /-> ⊢ f * (D i) ((D i) g) + (D i) g * (D i) f + (g * (D i) ((D i) f) + (D i) f * (D i) g) = … -/ ring
  simp only [heatOp_apply, e, Finset.sum_add_distrib, ← Finset.mul_sum, T.leibniz, smul_eq_mul]
  --> ⊢ 4 • (f * T g + g * T f) + (f * ∑ i, (D i) ((D i) g) + g * ∑ i, (D i) ((D i) f) + 2 * ∑ i, (D i) f * (D i) g) = f * (4 • T g + ∑ i, (D i) ((D i) g)) + g * (4 • T f + ∑ i, (D i) ((D i) f)) + 2 * ∑ i, (D i) f * (D i) g
  ring

theorem bochner (c : ∀ i j f, D i (D j f) = D j (D i f)) (E : A →ₗ[ℝ] ℝ) (ξ : Fin n → A)
    (h : ∀ i f, E (ξ i * f) = E (D i f)) (pos : ∀ f, 0 ≤ E (f * f)) (F : A) (l : ℝ) :
    2 * l * ∑ i, E (D i F * D i F) ≤ l ^ 2 * E (F * F) + ∑ j, ∑ i, E (D i (D j F) * D i (D j F))
      + ∑ j, ∑ i, E (D j F * (D i F * D j (ξ i))) := by
  have a (i f g) : E (f * (ξ i * g - D i g)) = E (g * D i f) := by
    simp only [mul_sub, mul_left_comm f, map_sub, h, Derivation.leibniz, map_add, smul_eq_mul,
      add_sub_cancel_left]
  obtain ⟨M, hM⟩ : ∃ M, M = ∑ i, (ξ i * D i F - D i (D i F)) := ⟨_, rfl⟩
  have b (f) : E (f * M) = ∑ i, E (D i F * D i f) := by simp only [hM, Finset.mul_sum, map_sum, a]
  have e (j) : D j M = ∑ i, (ξ i * D i (D j F) - D i (D i (D j F)) + D i F * D j (ξ i)) := by
    rw [hM, map_sum]
    --> ⊢ ∑ x, (D j) (ξ x * (D x) F - (D x) ((D x) F)) = …
    refine Finset.sum_congr rfl fun i _ => ?_
    --> i : Fin n;  x✝ : i ∈ Finset.univ
    --> ⊢ (D j) (ξ i * (D i) F - (D i) ((D i) F)) = … + (D i) F * (D j) (ξ i)
    rw [map_sub, Derivation.leibniz, c j i, c j i, c j i, add_sub_right_comm]; /-> ⊢ ξ i • (D i) ((D j) F) - (D i) ((D i) ((D j) F)) + (D i) F • (D j) (ξ i) = … -/ rfl
  have := pos (M - l • F)
  --> this : 0 ≤ E ((M - l • F) * (M - l • F))
  simp only [mul_sub, sub_mul, mul_smul_comm, smul_mul_assoc, map_sub, map_smul, mul_comm M F, b] at this
  --> this : 0 ≤ ∑ i, E ((D i) F * (D i) M) - l • ∑ i, E ((D i) F * (D i) F) - l • (∑ i, E ((D i) F * (D i) F) - l • E (F * F))
  simp only [e, Finset.mul_sum (R := A), mul_add, map_sum, map_add, a, Finset.sum_add_distrib, smul_eq_mul] at this
  --> this : 0 ≤ ∑ x, ∑ x_1, E ((D x_1) ((D x) F) * (D x_1) ((D x) F)) + ∑ x, ∑ x_1, E ((D x) F * ((D x_1) F * (D x) (ξ x_1))) - l * ∑ i, E ((D i) F * (D i) F) - l * (∑ i, E ((D i) F * (D i) F) - l * E (F * F))
  linarith only [this]

theorem flow (J : ℝ → A →ₗ[ℝ] ℝ) (Z F : A) (a θ : Fin n → A) {C s : ℝ}
    (c : ∀ i j f, D i (D j f) = D j (D i f)) (cT : ∀ i f, D i (T f) = T (D i f))
    (hZ : heatOp T D Z = 0) (hF : heatOp T D (Z * F) = 0) (ha : ∀ i, D i Z = Z * a i)
    (hθ : ∀ i j, D j (θ i) = if i = j then 1 else 0)
    (dJ : ∀ f s, HasDerivAt (J · f) (s / 2 * J s (heatOp T D f)) s)
    (parts : ∀ s i f, 2 * J s (θ i * f) = s ^ 2 * J s (D i f)) (pos : ∀ s f, 0 ≤ J s (Z * (f * f)))
    (cov : ∀ s (b : Fin n → A), ∑ j, ∑ i, J s (Z * (b j * (b i * D j (a i))))
      ≤ 2 / (1 + s ^ 2) * ∑ i, J s (Z * (b i * b i)))
    (V0 : J 0 (Z * (F * F)) = 0) (U0 : ∀ i, J 0 (Z * (D i F * D i F)) = 0)
    (hC : ∀ s, J s (Z * (F * F)) ≤ C) (hs : 0 < s) : (1 + (s ^ 2)⁻¹) ^ 2 * J s (Z * (F * F)) ≤ C := by
  have e1 (f) : heatOp T D (Z * f) = Z * (heatOp T D f + 2 • ∑ i, a i * D i f) := by
    simp only [heatOp_mul, hZ, ha, mul_assoc, ← Finset.mul_sum]; /-> ⊢ Z * (heatOp T D) f + f * 0 + 2 * (Z * ∑ i, a i * (D i) f) = Z * ((heatOp T D) f + 2 • ∑ i, a i * (D i) f) -/ ring
  have e2 (f) : heatOp T D (Z * (f * f)) = 2 • (f * heatOp T D (Z * f) + ∑ i, Z * (D i f * D i f)) := by
    rw [e1, e1, heatOp_mul]
    --> ⊢ Z * (f * (heatOp T D) f + f * (heatOp T D) f + 2 * ∑ i, (D i) f * (D i) f + 2 • ∑ i, a i * (D i) (f * f)) = 2 • (f * (Z * ((heatOp T D) f + 2 • ∑ i, a i * (D i) f)) + ∑ i, Z * ((D i) f * (D i) f))
    simp only [Derivation.leibniz, smul_eq_mul, mul_add, Finset.sum_add_distrib, mul_left_comm (a _) f,
      ← Finset.mul_sum]
    --> ⊢ Z * (f * (heatOp T D) f) + Z * (f * (heatOp T D) f) + Z * (2 * ∑ i, (D i) f * (D i) f) + Z * 2 • (f * ∑ i, a i * (D i) f + f * ∑ i, a i * (D i) f) = 2 • (f * (Z * (heatOp T D) f) + f * (Z * 2 • ∑ i, a i * (D i) f) + Z * ∑ i, (D i) f * (D i) f)
    ring
  have e3 (j) : D j F * heatOp T D (Z * D j F) = -(2 • ∑ i, Z * (D j F * (D i F * D j (a i)))) := by
    have k : D j (heatOp T D F) = heatOp T D (D j F) := by
      rw [heatOp_apply, heatOp_apply, map_add, map_nsmul, map_sum, cT]
      --> ⊢ 4 • T ((D j) F) + ∑ x, (D j) ((D x) ((D x) F)) = 4 • T ((D j) F) + ∑ i, (D i) ((D i) ((D j) F))
      exact congrArg _ (Finset.sum_congr rfl fun i _ => by rw [c j i, c j i])
    rw [e1] at hF ⊢
    --> hF : Z * ((heatOp T D) F + 2 • ∑ i, a i * (D i) F) = 0
    --> ⊢ (D j) F * (Z * ((heatOp T D) ((D j) F) + 2 • ∑ i, a i * (D i) ((D j) F))) = …
    have := congrArg (D j) hF
    --> this : (D j) (Z * ((heatOp T D) F + 2 • ∑ i, a i * (D i) F)) = (D j) 0
    simp only [Derivation.leibniz, smul_eq_mul, map_add, map_nsmul, map_sum, map_zero, k, ha,
      Finset.sum_add_distrib] at this
    --> this : Z * ((heatOp T D) ((D j) F) + 2 • (∑ x, a x * (D j) ((D x) F) + ∑ x, (D x) F * (D j) (a x))) + … * (Z * a j) = 0
    rw [Finset.sum_congr rfl fun i _ => congrArg (a i * ·) (c j i F)] at this
    --> this : Z * ((heatOp T D) ((D j) F) + 2 • (∑ i, a i * (D i) ((D j) F) + ∑ x, (D x) F * (D j) (a x))) + … = 0
    simp only [← Finset.mul_sum]
    --> ⊢ … = -(2 • (Z * ((D j) F * ∑ i, (D i) F * (D j) (a i))))
    linear_combination D j F * (this - a j * hF)
  refine flow_ode (U := fun s => ∑ i, J s (Z * (D i F * D i F)))
    (W := fun s => ∑ j, ∑ i, J s (Z * (D i (D j F) * D i (D j F)))
      - 2 * ∑ j, ∑ i, J s (Z * (D j F * (D i F * D j (a i)))))
    (fun s => (dJ _ s).congr_deriv ?_) (fun s => (HasDerivAt.fun_sum fun i _ => dJ _ s).congr_deriv ?_) ?_ V0
    (Finset.sum_eq_zero fun i _ => U0 i) (fun s hs l => ?_) hC hs
  --> hs : 0 < s✝  ⊢ s / 2 * (J s) ((heatOp T D) (Z * (F * F))) = s * ∑ i, (J s) (Z * ((D i) F * (D i) F))
  · simp only [e2, hF, mul_zero, zero_add, map_nsmul, map_sum]; /-> ⊢ s / 2 * 2 • ∑ x, (J s) (Z * ((D x) F * (D x) F)) = s * ∑ x, (J s) (Z * ((D x) F * (D x) F)) -/ ring
  --> hs : 0 < s✝
  --> ⊢ ∑ i, s / 2 * (J s) ((heatOp T D) (Z * ((D i) F * (D i) F))) = s * (∑ j, ∑ i, (J s) (Z * ((D i) ((D j) F) * (D i) ((D j) F))) - 2 * ∑ j, ∑ i, (J s) (Z * ((D j) F * ((D i) F * (D j) (a i)))))
  · simp only [e2, e3, map_nsmul, map_sum, map_add, map_neg]
    --> ⊢ ∑ x, s / 2 * 2 • (-(2 • ∑ x_1, (J s) (Z * ((D x) F * ((D x_1) F * (D x) (a x_1))))) + ∑ x_1, (J s) (Z * ((D x_1) ((D x) F) * (D x_1) ((D x) F)))) = …
    simp only [nsmul_eq_mul, ← Finset.mul_sum, Finset.sum_add_distrib, Finset.sum_neg_distrib]
    --> ⊢ s / 2 * (↑2 * (-(↑2 * ∑ i, ∑ x, (J s) (Z * ((D i) F * ((D x) F * (D i) (a x))))) + ∑ x, …)) = s * (∑ x, ∑ x_1, (J s) (Z * ((D x_1) ((D x) F) * (D x_1) ((D x) F))) - 2 * ∑ i, ∑ x, (J s) (Z * ((D i) F * ((D x) F * (D i) (a x)))))
    push_cast; /-> ⊢ s / 2 * (2 * (-(2 * …) + …)) = … -/ ring
  --> ⊢ ContinuousAt (fun s => ∑ j, ∑ i, (J s) (Z * ((D i) ((D j) F) * (D i) ((D j) F))) - 2 * ∑ j, ∑ i, (J s) (Z * ((D j) F * ((D i) F * (D j) (a i))))) 0
  · have k (f : Fin n → Fin n → A) := tendsto_finsetSum .univ fun j _ =>
      tendsto_finsetSum .univ fun i _ => (dJ (f j i) 0).continuousAt.tendsto
    --> k : ∀ (f : Fin n → Fin n → A), Tendsto (fun b => ∑ c, ∑ c_1, (J b) (f c c_1)) (𝓝 0) (𝓝 (∑ c, ∑ c_1, (J 0) (f c c_1)))
    exact (k _).sub ((k _).const_mul 2)
  --> hs✝ : 0 < s✝;  hs : s > 0;  l : ℝ
  --> ⊢ 0 ≤ ∑ j, ∑ i, (J s) (Z * ((D i) ((D j) F) * (D i) ((D j) F))) - 2 * ∑ j, ∑ i, (J s) (Z * ((D j) F * ((D i) F * (D j) (a i)))) + (2 / s ^ 2 + 2 / (1 + s ^ 2) - 2 * l) * ∑ i, (J s) (Z * ((D i) F * (D i) F)) + l ^ 2 * (J s) (Z * (F * F))
  have b := bochner D c (J s ∘ₗ .mulLeft ℝ Z) (fun i => (2 / s ^ 2) • θ i - a i) (fun i f => ?_) (pos s) F l
  --> b : 2 * l * ∑ i, (J s ∘ₗ LinearMap.mulLeft ℝ Z) ((D i) F * (D i) F) ≤ l ^ 2 * (J s ∘ₗ LinearMap.mulLeft ℝ Z) (F * F) + ∑ j, ∑ i, (J s ∘ₗ LinearMap.mulLeft ℝ Z) ((D i) ((D j) F) * (D i) ((D j) F)) + ∑ j, ∑ i, (J s ∘ₗ LinearMap.mulLeft ℝ Z) ((D j) F * ((D i) F * (D j) ((2 / s ^ 2) • θ i - a i)))
  · simp only [LinearMap.comp_apply, LinearMap.mulLeft_apply, map_sub, Derivation.map_smul, hθ, mul_sub,
      mul_smul_comm, map_smul, smul_eq_mul, mul_ite_zero, mul_one, apply_ite (J s), map_zero,
      Finset.sum_sub_distrib, Fintype.sum_ite_eq', ← Finset.mul_sum] at b
    --> b : 2 * l * ∑ i, (J s) (Z * ((D i) F * (D i) F)) ≤ l ^ 2 * (J s) (Z * (F * F)) + ∑ j, ∑ i, (J s) (Z * ((D i) ((D j) F) * (D i) ((D j) F))) + (2 / s ^ 2 * ∑ i, (J s) (Z * ((D i) F * (D i) F)) - ∑ x, ∑ x_1, (J s) (Z * ((D x) F * ((D x_1) F * (D x) (a x_1)))))
    linarith only [b, cov s (D · F)]
  --> i : Fin n;  f : A
  --> ⊢ (J s ∘ₗ LinearMap.mulLeft ℝ Z) (((2 / s ^ 2) • θ i - a i) * f) = (J s ∘ₗ LinearMap.mulLeft ℝ Z) ((D i) f)
  · have := parts s i (Z * f)
    --> this : 2 * (J s) (θ i * (Z * f)) = s ^ 2 * (J s) ((D i) (Z * f))
    simp only [LinearMap.comp_apply, LinearMap.mulLeft_apply, map_sub, sub_mul, smul_mul_assoc, map_smul,
      smul_eq_mul, Derivation.leibniz, map_add, ha, mul_left_comm _ Z, mul_comm f (a i)] at this ⊢
    --> this : 2 * (J s) (Z * (θ i * f)) = s ^ 2 * ((J s) (Z * (D i) f) + (J s) (Z * (a i * f)))
    --> ⊢ 2 / s ^ 2 * (J s) (Z * (θ i * f)) - (J s) (Z * (a i * f)) = (J s) (Z * (D i) f)
    field_simp
    --> ⊢ 2 * (J s) (Z * (θ i * f)) - s ^ 2 * (J s) (Z * (a i * f)) = s ^ 2 * (J s) (Z * (D i) f)
    linarith only [this]

end W.Ring
end

section -- W.Ring.Smooth
/-! The algebra of functions whose derivatives are all tame, and their averages along the heat flow. -/

namespace W.Ring
open MeasureTheory Real Crit

noncomputable section

variable {n m k : ℕ} {f g : (Fin m → ℝ) → ℝ}

def Sm : ℕ → ((Fin m → ℝ) → ℝ) → Prop
  | 0, _ => True
  | k + 1, f => Tm f ∧ (∀ x, HasGrad f (pd · f x) x) ∧ ∀ j, Sm k (pd j f)

theorem Sm.of {d : (Fin m → ℝ) → Fin m → ℝ} (hf : Tm f) (h : ∀ x, HasGrad f (d x) x)
    (hd : ∀ j, Sm k (d · j)) : Sm (k + 1) f :=
  ⟨hf, fun x => ⟨(h x).1, fun _ => rfl⟩, fun j => (funext fun x => (h x).2 j) ▸ hd j⟩

theorem Sm.pred : ∀ {k} {f : (Fin m → ℝ) → ℝ}, Sm (k + 1) f → Sm k f
  | 0, _, _ => trivial
  | _ + 1, _, h => ⟨h.1, h.2.1, fun j => (h.2.2 j).pred⟩

theorem Sm.const (c : ℝ) : ∀ k, Sm k fun _ : Fin m → ℝ => c
  | 0 => trivial
  | k + 1 => of (.const c) (HasGrad.const c) fun _ => const 0 k

theorem Sm.coord (i : Fin m) (k : ℕ) : Sm k fun x : Fin m → ℝ => x i :=
  (of (tame_apply i) (HasGrad.coord i) fun _ => const _ k).pred

theorem Sm.add (hf : Sm k f) (hg : Sm k g) : Sm k fun x => f x + g x := by
  induction k generalizing f g with
  --> hf : Sm 0 f;  hg : Sm 0 g  ⊢ Sm 0 fun x => f x + g x
  | zero => trivial
  --> ih : ∀ {f g : (Fin m → ℝ) → ℝ}, Sm k f → Sm k g → Sm k fun x => f x + g x;  hf : Sm (k + 1) f
  --> hg : Sm (k + 1) g  ⊢ Sm (k + 1) fun x => f x + g x
  | succ k ih => exact of (hf.1.add hg.1) (fun x => (hf.2.1 x).add (hg.2.1 x)) fun j => ih (hf.2.2 j) (hg.2.2 j)

theorem Sm.mul (hf : Sm k f) (hg : Sm k g) : Sm k fun x => f x * g x := by
  induction k generalizing f g with
  --> hf : Sm 0 f;  hg : Sm 0 g  ⊢ Sm 0 fun x => f x * g x
  | zero => trivial
  | succ k ih =>
    --> ih : ∀ {f g : (Fin m → ℝ) → ℝ}, Sm k f → Sm k g → Sm k fun x => f x * g x;  hf : Sm (k + 1) f
    --> hg : Sm (k + 1) g  ⊢ Sm (k + 1) fun x => f x * g x
    exact of (hf.1.mul hg.1) (fun x => (hf.2.1 x).mul (hg.2.1 x)) fun j =>
      (ih hf.pred (hg.2.2 j)).add (ih hg.pred (hf.2.2 j))

theorem Sm.inv (hf : Sm k f) (h0 : ∀ x, f x ≠ 0) (h : Tm fun x => (f x)⁻¹) : Sm k fun x => (f x)⁻¹ := by
  induction k with
  --> hf : Sm 0 f  ⊢ Sm 0 fun x => (f x)⁻¹
  | zero => trivial
  | succ k ih =>
    --> ih : Sm k f → Sm k fun x => (f x)⁻¹;  hf : Sm (k + 1) f  ⊢ Sm (k + 1) fun x => (f x)⁻¹
    refine of h (fun x => (hf.2.1 x).map (hasDerivAt_inv (h0 x))) fun j => ?_
    --> j : Fin m  ⊢ Sm k fun x => -(f x ^ 2)⁻¹ * pd j f x
    simpa only [sq, mul_inv, neg_one_mul] using ((const (-1) k).mul ((ih hf.pred).mul (ih hf.pred))).mul (hf.2.2 j)

def smAlg (m : ℕ) : Subalgebra ℝ ((Fin m → ℝ) → ℝ) where
  carrier := {f | ∀ k, Sm k f}
  mul_mem' hf hg k := (hf k).mul (hg k)
  add_mem' hf hg k := (hf k).add (hg k)
  algebraMap_mem' := Sm.const

theorem sm_tame (f : smAlg m) : Tm f.1 := (f.2 1).1

theorem sm_grad (f : smAlg m) (x : Fin m → ℝ) : HasGrad f.1 (pd · f.1 x) x := (f.2 1).2.1 x

theorem sm_mul (f g : smAlg m) (x : Fin m → ℝ) : (f * g).1 x = f.1 x * g.1 x := rfl

theorem sm_add (f g : smAlg m) (x : Fin m → ℝ) : (f + g).1 x = f.1 x + g.1 x := rfl

theorem sm_ext {f g : smAlg m} (h : ∀ x, f.1 x = g.1 x) : f = g := Subtype.ext (funext h)

def smD (j : Fin m) : Derivation ℝ (smAlg m) (smAlg m) where
  toFun f := ⟨pd j f.1, fun k => (f.2 (k + 1)).2.2 j⟩
  map_add' f g := sm_ext fun x => ((sm_grad f x).add (sm_grad g x)).2 j
  map_smul' c f := sm_ext fun x => ((sm_grad f x).const_mul c).2 j
  map_one_eq_zero' := sm_ext fun x => (HasGrad.const 1 x).2 j
  leibniz' f g := sm_ext fun x => ((sm_grad f x).mul (sm_grad g x)).2 j

theorem smD_mul (j : Fin m) (f g : smAlg m) (x : Fin m → ℝ) :
    (smD j (f * g)).1 x = f.1 x * (smD j g).1 x + g.1 x * (smD j f).1 x :=
  ((sm_grad f x).mul (sm_grad g x)).2 j

theorem sm_smooth (f : smAlg m) (k : ℕ) : ContDiff ℝ k f.1 := by
  refine contDiff_of_closed (A := fun f => ∀ k, Sm k f) (fun f hf => ?_) k f.2
  --> f : (Fin m → ℝ) → ℝ;  hf : ∀ (k : ℕ), Sm k f
  --> ⊢ Differentiable ℝ f ∧ ∀ (j : Fin m) (k : ℕ), Sm k (pd j f)
  exact ⟨fun x => ((hf 1).2.1 x).1, fun j k => (hf (k + 1)).2.2 j⟩

theorem smD_comm (i j : Fin m) (f : smAlg m) : smD i (smD j f) = smD j (smD i f) :=
  sm_ext (pd_comm (sm_smooth f 2) i j)

noncomputable def smH (n : ℕ) := heatOp (A := smAlg (n + 1)) (smD 0) fun i : Fin n => smD i.succ

theorem sm_heat (f : smAlg (n + 1)) (p : Fin (n + 1) → ℝ) :
    (smH n f).1 p
      = 4 * (smD 0 f).1 p + ∑ i : Fin n, (smD i.succ (smD i.succ f)).1 p := by
  rw [smH, heatOp_apply, Subalgebra.coe_add, AddSubmonoidClass.coe_nsmul]; /-> ⊢ (4 • ↑((smD 0) f) + ↑(∑ i, (smD i.succ) ((smD i.succ) f))) p = … -/ simp

def pt (s : ℝ) (z : Fin n → ℝ) : Fin (n + 1) → ℝ := Fin.cons (s ^ 2) fun j => s * z j

theorem norm_pt (s : ℝ) (z : Fin n → ℝ) : ‖pt s z‖ ≤ ‖s‖ ^ 2 + ‖s‖ * ‖z‖ :=
  (pi_norm_le_iff_of_nonempty _).2 (Fin.cases (le_add_of_le_of_nonneg (norm_pow_le s 2) (by positivity))
    fun j => le_add_of_nonneg_of_le (sq_nonneg _) (norm_mul_le_of_le le_rfl (norm_le_pi_norm z j)))

theorem tame_pt (f : smAlg (n + 1)) (s : ℝ) : Tm fun z => f.1 (pt s z) :=
  tame_comp (sm_tame f) (Continuous.measurable (by unfold pt; fun_prop)) _ _ (norm_pt s)

macro_rules | `(tactic| tame_step) => `(tactic| apply tame_pt)

def smJ (s : ℝ) : smAlg (n + 1) →ₗ[ℝ] ℝ where
  toFun f := avg fun z => f.1 (pt s z)
  map_add' f g := (add_avg (tame_pt f s) (tame_pt g s)).symm
  map_smul' c _ := (mul_avg c _).symm

theorem smJ_apply (s : ℝ) (f : smAlg (n + 1)) : smJ s f = avg fun z => f.1 (pt s z) := rfl

theorem sm_stein (s : ℝ) (i : Fin n) (f : smAlg (n + 1)) :
    s * smJ s (smD i.succ f) = 2 * avg fun z => z i * f.1 (pt s z) := by
  have c : ContDiff ℝ 1 fun z => f.1 (pt s z) := (sm_smooth f 1).comp
      (contDiff_pi.2 (Fin.cases contDiff_const fun j => contDiff_const.mul (contDiff_apply ℝ ℝ j)))
  have e (j : Fin n) : pd j (fun z => f.1 (pt s z)) = fun z => s * (smD j.succ f).1 (pt s z) := by
    ext z
    --> z : Fin n → ℝ  ⊢ pd j (fun z => ↑f (pt s z)) z = s * ↑((smD j.succ) f) (pt s z)
    refine (((sm_grad f _).comp (P := pt s) (e := Fin.cons (fun _ => 0) fun i j => s * if i = j then 1 else 0)
      (Fin.cases (.const _ _) fun i => (HasGrad.coord i z).const_mul s)).2 j).trans ?_
    --> ⊢ ∑ i, pd i (↑f) (pt s z) * Fin.cons (fun x => 0) (fun i j => s * if i = j then 1 else 0) i j = s * ↑((smD j.succ) f) (pt s z)
    simp [Fin.sum_univ_succ, smD, mul_comm s]
  rw [stein ⟨c, tame_pt f s, fun j => e j ▸ (tame_pt _ s).const_mul s⟩, e, ← mul_avg, smJ_apply]

theorem smJ_deriv (f : smAlg (n + 1)) (s : ℝ) :
    HasDerivAt (smJ · f) (s / 2 * smJ s (smH n f)) s := by
  choose b tb hb using fun j => tame_dom (E' := Fin n → ℝ) (sm_tame (smD j f)) ((‖s‖ + 1) ^ 2)
  --> b : Fin (n + 1) → (Fin n → ℝ) → ℝ;  tb : ∀ (j : Fin (n + 1)), Tm (b j)
  --> hb : ∀ (j : Fin (n + 1)) (x : Fin n → ℝ) (y : Fin (n + 1) → ℝ), ‖y‖ ≤ (‖s‖ + 1) ^ 2 + (‖s‖ + 1) ^ 2 * ‖x‖ → |↑((smD j) f) y| ≤ b j x
  let F (s : ℝ) (z) := 2 * s * (smD 0 f).1 (pt s z) + ∑ i : Fin n, z i * (smD i.succ f).1 (pt s z)
  have tF : Tm (F s) := by dsimp only [F]; /-> ⊢ Tm fun z => 2 * s * ↑((smD 0) f) (pt s z) + ∑ i, z i * ↑((smD i.succ) f) (pt s z) -/ tame_fn
  have tB : Tm fun z => ‖(2 : ℝ)‖ * (‖s‖ + 1) * b 0 z + ∑ i : Fin n, |z i| * b i.succ z := by tame_fn
  have h := hasDerivAt_integral_of_dominated_loc_of_deriv_le (F' := F) (Metric.closedBall_mem_nhds s one_pos)
    (.of_forall fun s => (tame_pt f s).1.aestronglyMeasurable) (integrable_gam (tame_pt f s))
    tF.1.aestronglyMeasurable (.of_forall fun z t ht => ?_) (integrable_gam tB) (.of_forall fun z t _ => ?_)
  --> h : Integrable (F s) (gam n) ∧ HasDerivAt (fun n_1 => ∫ (a : Fin n → ℝ), ↑f (pt n_1 a) ∂gam n) (∫ (a : Fin n → ℝ), F s a ∂gam n) s
  · refine HasDerivAt.congr_deriv (f' := avg (F s)) h.2 ?_
    --> ⊢ avg (F s) = s / 2 * (smJ s) ((smH n) f)
    trans 2 * s * smJ s (smD 0 f) + 2⁻¹ * ∑ i : Fin n, s * smJ s (smD i.succ (smD i.succ f))
    --> ⊢ avg (F s) = 2 * s * (smJ s) ((smD 0) f) + 2⁻¹ * ∑ i, s * (smJ s) ((smD i.succ) ((smD i.succ) f))
    · simp only [sm_stein]
      --> ⊢ avg (F s) = 2 * s * (smJ s) ((smD 0) f) + 2⁻¹ * ∑ x, 2 * avg fun z => z x * ↑((smD x.succ) f) (pt s z)
      rw [← Finset.mul_sum, inv_mul_cancel_left₀ two_ne_zero, smJ_apply]
      --> ⊢ avg (F s) = (2 * s * avg fun z => ↑((smD 0) f) (pt s z)) + ∑ i, avg fun z => z i * ↑((smD i.succ) f) (pt s z)
      merge_avg; /-> ⊢ avg (F s) = avg fun x => 2 * s * ↑((smD 0) f) (pt s x) + ∑ i, x i * ↑((smD i.succ) f) (pt s x) -/ rfl
    --> ⊢ 2 * s * (smJ s) ((smD 0) f) + 2⁻¹ * ∑ i, s * (smJ s) ((smD i.succ) ((smD i.succ) f)) = s / 2 * (smJ s) ((smH n) f)
    · simp only [← Finset.mul_sum, smJ_apply, sm_heat]
      --> ⊢ (2 * s * avg fun z => ↑((smD 0) f) (pt s z)) + 2⁻¹ * (s * ∑ i, avg fun z => ↑((smD i.succ) ((smD i.succ) f)) (pt s z)) = s / 2 * avg fun z => 4 * ↑((smD 0) f) (pt s z) + ∑ i, ↑((smD i.succ) ((smD i.succ) f)) (pt s z)
      merge_avg; /-> ⊢ (avg fun x => 2 * s * ↑((smD 0) f) (pt s x) + 2⁻¹ * (s * ∑ i, ↑((smD i.succ) ((smD i.succ) f)) (pt s x))) = avg fun x => s / 2 * (4 * ↑((smD 0) f) (pt s x) + ∑ i, ↑((smD i.succ) ((smD i.succ) f)) (pt s x)) -/ exact avg_congr fun z => by ring
  --> z : Fin n → ℝ;  t : ℝ;  ht : t ∈ Metric.closedBall s 1
  --> ⊢ ‖F t z‖ ≤ ‖2‖ * (‖s‖ + 1) * b 0 z + ∑ i, |z i| * b i.succ z
  · replace ht := norm_le_of_mem_closedBall ht
    --> ht : ‖t‖ ≤ ‖s‖ + 1
    replace hb (j) := hb j z (pt t z) (by
      --> j : Fin (n + 1)  ⊢ ‖pt t z‖ ≤ (‖s‖ + 1) ^ 2 + (‖s‖ + 1) ^ 2 * ‖z‖
      grw [norm_pt, ht]; gcongr; /-> ⊢ ‖s‖ + 1 ≤ (‖s‖ + 1) ^ 2 -/ exact le_self_pow₀ (by simp) two_ne_zero)
    --> hb : ∀ (j : Fin (n + 1)), |↑((smD j) f) (pt t z)| ≤ b j z
    exact norm_add_le_of_le (norm_mul_le_of_le (norm_mul_le_of_le le_rfl ht) (hb 0))
      (norm_sum_le_of_le _ fun i _ => norm_mul_le_of_le le_rfl (hb _))
  --> z : Fin n → ℝ;  t : ℝ;  x✝ : t ∈ Metric.closedBall s 1  ⊢ HasDerivAt (fun x => ↑f (pt x z)) (F t z) t
  · refine ((sm_grad f _).curve (P := (pt · z)) (e := Fin.cons _ z)
      (hasDerivAt_pi.2 (Fin.cases (hasDerivAt_pow 2 t) fun i => hasDerivAt_mul_const (z i)))).congr_deriv ?_
    --> ⊢ ∑ i, pd i (↑f) (pt t z) * Fin.cons (↑2 * t ^ (2 - 1)) z i = F t z
    simp [Fin.sum_univ_succ, smD, F, mul_comm (pd _ _ _)]

variable {Y : Fin m → (Fin n → ℝ) → ℝ} {w : (Fin n → ℝ) → ℝ}

/-- Bounded and measurable. -/
structure Bdd (Y : Fin m → (Fin n → ℝ) → ℝ) : Prop where
  meas : ∀ i, Measurable (Y i)
  bound : ∀ i, ∃ R, ∀ x, |Y i x| ≤ R

theorem Bdd.slow (h : Bdd Y) (i : Fin m) : Slow (Y i) :=
  (h.2 i).elim fun R hR => .of_le (h.1 i) R 0 (by simpa)

theorem Bdd.le (h : Bdd Y) : ∃ R, 0 ≤ R ∧ ∀ (p : Fin m → ℝ) x, |∑ i, p i * Y i x| ≤ R * ‖p‖ := by
  choose R hR using h.2
  --> R : Fin m → ℝ;  hR : ∀ (i : Fin m) (x : Fin n → ℝ), |Y i x| ≤ R i
  refine ⟨∑ i, R i, Finset.sum_nonneg fun i _ => (abs_nonneg _).trans (hR i 0), fun p x => ?_⟩
  --> p : Fin m → ℝ;  x : Fin n → ℝ  ⊢ |∑ i, p i * Y i x| ≤ (∑ i, R i) * ‖p‖
  rw [mul_comm, Finset.mul_sum]
  --> ⊢ |∑ i, p i * Y i x| ≤ ∑ i, ‖p‖ * R i
  exact norm_sum_le_of_le _ fun i _ => norm_mul_le_of_le (norm_le_pi_norm p i) (hR i x)

theorem Bdd.sm (h : Bdd Y) (hw : Tm w) (k : ℕ) : Sm k (lap Y w) := by
  obtain ⟨R, R0, hR⟩ := h.le
  --> R : ℝ;  R0 : 0 ≤ R;  hR : ∀ (p : Fin m → ℝ) (x : Fin n → ℝ), |∑ i, p i * Y i x| ≤ R * ‖p‖
  induction k generalizing w with
  --> ⊢ Sm 0 (lap Y w)
  | zero => trivial
  | succ k ih =>
    --> ih : ∀ {w : (Fin n → ℝ) → ℝ}, Tm w → Sm k (lap Y w)  ⊢ Sm (k + 1) (lap Y w)
    refine .of (((TameOn.exp_norm R0).mul_const (avg fun x => |w x|)).of_le
      (contDiff_lap h.slow hw).continuous.measurable fun p _ => ?_) (grad_lap h.slow hw)
      fun j => ih ((h.slow j).tame.mul hw)
    --> p : Fin m → ℝ;  x✝ : p ∈ Set.univ  ⊢ |lap Y w p| ≤ rexp (R * ‖p‖) * avg fun x => |w x|
    rw [mul_avg]
    --> ⊢ |lap Y w p| ≤ avg fun x => rexp (R * ‖p‖) * |w x|
    refine norm_integral_le_of_norm_le (G := ℝ) (integrable_gam (hw.abs.const_mul _)) (.of_forall fun x => ?_)
    --> x : Fin n → ℝ  ⊢ ‖w x * rexp (∑ i, p i * Y i x)‖ ≤ rexp (R * ‖p‖) * |w x|
    grw [norm_eq_abs, abs_mul, abs_exp, le_of_abs_le (hR p x), mul_comm]

theorem Bdd.inv (h : Bdd Y) (hw : Tm w) (w0 : ∀ x, 0 ≤ w x) (h0 : 0 < avg w) :
    (∀ p, 0 < lap Y w p) ∧ ∀ k, Sm k fun p => (lap Y w p)⁻¹ := by
  obtain ⟨R, R0, hR⟩ := h.le
  --> R : ℝ;  R0 : 0 ≤ R;  hR : ∀ (p : Fin m → ℝ) (x : Fin n → ℝ), |∑ i, p i * Y i x| ≤ R * ‖p‖
  have := h.slow
  --> this : ∀ (i : Fin m), Slow (Y i)
  have le (p) : exp (-(R * ‖p‖)) * avg w ≤ lap Y w p := by
    rw [mul_avg, lap]
    --> ⊢ (avg fun x => rexp (-(R * ‖p‖)) * w x) ≤ avg fun x => w x * rexp (∑ i, p i * Y i x)
    refine avg_mono (by tame_fn) (by tame_fn) fun x => ?_
    --> x : Fin n → ℝ  ⊢ rexp (-(R * ‖p‖)) * w x ≤ w x * rexp (∑ i, p i * Y i x)
    rw [mul_comm]
    --> ⊢ w x * rexp (-(R * ‖p‖)) ≤ w x * rexp (∑ i, p i * Y i x)
    exact mul_le_mul_of_nonneg_left (exp_le_exp.2 (neg_le_of_abs_le (hR p x))) (w0 x)
  have pos (p) := (mul_pos (exp_pos _) h0).trans_le (le p)
  --> pos : ∀ (p : Fin m → ℝ), 0 < lap Y w p
  refine ⟨pos, fun k => (h.sm hw k).inv (fun p => (pos p).ne')
    (((TameOn.exp_norm R0).mul_const (avg w)⁻¹).of_le (h.sm hw 1).1.1.inv fun p _ => ?_)⟩
  --> k : ℕ;  p : Fin m → ℝ;  x✝ : p ∈ Set.univ  ⊢ |(lap Y w p)⁻¹| ≤ rexp (R * ‖p‖) * (avg w)⁻¹
  grw [abs_of_pos (inv_pos.2 (pos p)), ← le, mul_inv, exp_neg, inv_inv]

def Bdd.lap (h : Bdd Y) (hw : Tm w) : smAlg m := ⟨Ring.lap Y w, h.sm hw⟩

theorem Bdd.lap_apply (h : Bdd Y) (hw : Tm w) (p : Fin m → ℝ) :
    (h.lap hw).1 p = avg fun x => w x * exp (∑ i, p i * Y i x) := rfl

theorem Bdd.smD (h : Bdd Y) (hw : Tm w) (j : Fin m) : smD j (h.lap hw) = h.lap ((h.slow j).tame.mul hw) :=
  sm_ext fun p => (grad_lap h.slow hw p).2 j

end

end W.Ring
end

section -- W.Ring.Poincare
/-! Poincaré's inequality with constant 4, for functions that are orthogonal to the affine ones. -/

namespace W.Ring
open MeasureTheory Real Crit Filter Topology

variable {n : ℕ} {f g k : (Fin n → ℝ) → ℝ} {X : (Fin n → ℝ) → Fin n → ℝ} {s : ℝ}

/-- The unnormalised posterior integral of `w`, given a noisy observation of `X`. -/
theorem exists_post (hX : Bdd fun j x => X x j) : ∃ L : ∀ w : (Fin n → ℝ) → ℝ, Tm w → smAlg (n + 1),
    (∀ w hw s z, (L w hw).1 (pt s z) = avg fun x => w x * ker (s • X x) z) ∧
    (∀ w hw (j : Fin n), smD j.succ (L w hw) = L _ (((hX.slow j).tame.const_mul 2).mul hw)) ∧
    (∀ w hw, smH n (L w hw) = 0) ∧
    (∀ w hw s g, Tm g → avg (fun z => g z * (L w hw).1 (pt s z)) = avg fun x => w x * avg fun z => g (s • X x + z)) ∧
    ∀ w hw, (∀ x, 0 ≤ w x) → 0 < avg w → IsUnit (L w hw) := by
  obtain ⟨Y, hY, Y0, Y1⟩ : ∃ Y : Fin (n + 1) → (Fin n → ℝ) → ℝ, Bdd Y ∧
      (∀ x, Y 0 x = -1 * ∑ j, X x j * X x j) ∧ ∀ (j : Fin n) x, Y j.succ x = 2 * X x j := by
    choose R hR using hX.2
    --> R : Fin n → ℝ;  hR : ∀ (i : Fin n) (x : Fin n → ℝ), |X x i| ≤ R i
    exact ⟨Fin.cons (fun x => -1 * ∑ j, X x j * X x j) fun j x => 2 * X x j,
      ⟨Fin.cases ((Finset.measurable_fun_sum _ fun j _ => (hX.1 j).mul (hX.1 j)).const_mul _) fun j => (hX.1 j).const_mul 2,
      Fin.cases ⟨_, fun x => norm_mul_le_of_le (α := ℝ) le_rfl
        (norm_sum_le_of_le _ fun j _ => norm_mul_le_of_le (hR j x) (hR j x))⟩
        fun j => ⟨_, fun x => norm_mul_le_of_le (α := ℝ) le_rfl (hR j x)⟩⟩, fun _ => rfl, fun _ _ => rfl⟩
  have e (s z x) : exp (∑ i, pt s z i * Y i x) = ker (s • X x) z := by
    simp only [Fin.sum_univ_succ, pt, Fin.cons_zero, Fin.cons_succ, Y0, Y1, Finset.mul_sum,
      ← Finset.sum_add_distrib, ker, Pi.smul_apply, smul_eq_mul]
    --> ⊢ rexp (∑ x_1, (s ^ 2 * (-1 * (X x x_1 * X x x_1)) + s * z x_1 * (2 * X x x_1))) = rexp (∑ x_1, (2 * (s * X x x_1) * z x_1 - (s * X x x_1) ^ 2))
    congr 2; ext j; /-> j : Fin n  ⊢ s ^ 2 * (-1 * (X x j * X x j)) + s * z j * (2 * X x j) = 2 * (s * X x j) * z j - (s * X x j) ^ 2 -/ ring
  have sl := hY.slow
  --> sl : ∀ (i : Fin (n + 1)), Slow (Y i)
  have tY (i) := (sl i).tame
  --> tY : ∀ (i : Fin (n + 1)), Tm (Y i)
  refine ⟨fun w hw => hY.lap hw, fun w hw s z => by simp only [hY.lap_apply, e],
    fun w hw j => by simp only [hY.smD, Y1], fun w hw => sm_ext fun p => ?_, fun w hw s g hg => ?_,
    fun w hw w0 h0 => .of_mul_eq_one ⟨_, (hY.inv hw w0 h0).2⟩
      (sm_ext fun p => mul_inv_cancel₀ ((hY.inv hw w0 h0).1 p).ne')⟩
  --> w : (Fin n → ℝ) → ℝ;  hw : Tm w;  p : Fin (n + 1) → ℝ
  --> ⊢ ↑((smH n) ((fun w hw => hY.lap hw) w hw)) p = ↑0 p
  · simp only [sm_heat, hY.smD, hY.lap_apply]
    --> ⊢ ((4 * avg fun x => Y 0 x * w x * rexp (∑ i, p i * Y i x)) + ∑ x, avg fun x_1 => Y x.succ x_1 * (Y x.succ x_1 * w x_1) * rexp (∑ i, p i * Y i x_1)) = ↑0 p
    merge_avg
    --> ⊢ (avg fun x => 4 * (Y 0 x * w x * rexp (∑ i, p i * Y i x)) + ∑ i, Y i.succ x * (Y i.succ x * w x) * rexp (∑ i, p i * Y i x)) = ↑0 p
    refine (avg_congr fun x => ?_).trans (avg_const 0)
    --> x : Fin n → ℝ
    --> ⊢ 4 * (Y 0 x * w x * rexp (∑ i, p i * Y i x)) + ∑ i, Y i.succ x * (Y i.succ x * w x) * rexp (∑ i, p i * Y i x) = 0
    simp only [← mul_assoc, ← Finset.sum_mul]
    --> ⊢ 4 * Y 0 x * w x * rexp (∑ i, p i * Y i x) + (∑ i, Y i.succ x * Y i.succ x) * w x * rexp (∑ i, p i * Y i x) = 0
    simp only [Y0, Y1, mul_mul_mul_comm 2 (X _ _), ← Finset.mul_sum]
    --> ⊢ 4 * (-1 * ∑ j, X x j * X x j) * w x * rexp (∑ i, p i * Y i x) + (2 * 2 * ∑ i, X x i * X x i) * w x * rexp (∑ i, p i * Y i x) = 0
    ring
  --> w : (Fin n → ℝ) → ℝ;  hw : Tm w;  s : ℝ;  g : (Fin n → ℝ) → ℝ;  hg : Tm g
  --> ⊢ (avg fun z => g z * ↑((fun w hw => hY.lap hw) w hw) (pt s z)) = …
  obtain ⟨R, R0, hR⟩ := hY.le
  --> R : ℝ;  R0 : 0 ≤ R;  hR : ∀ (p : Fin (n + 1) → ℝ) (x : Fin n → ℝ), |∑ i, p i * Y i x| ≤ R * ‖p‖
  have t : Slow fun p : (Fin n → ℝ) × (Fin n → ℝ) => ∑ i, pt s p.1 i * Y i p.2 :=
    .of_le (TameOn.sum _ fun i _ => (tame_fst (tame_pt ⟨_, Sm.coord i⟩ s)).mul (tame_snd (tY i))).1
      (R * ‖s‖ ^ 2) (R * ‖s‖) fun p => by grw [hR, norm_pt, norm_fst_le, mul_add, mul_assoc]
  have := integrable_gam₂ ((tame_snd hw).mul ((tame_fst hg).mul t.exp))
  --> this : Integrable (fun x => w x.2 * (g x.1 * rexp (∑ i, pt s x.1 i * Y i x.2))) ((gam n).prod (gam n))
  simp only [hY.lap_apply, avg_shift, mul_avg, e, mul_left_comm (g _)] at this ⊢
  --> this : Integrable (fun x => w x.2 * (g x.1 * ker (s • X x.2) x.1)) ((gam n).prod (gam n))
  --> ⊢ (avg fun z => avg fun x => w x * (g z * ker (s • X x) z)) = avg fun x => avg fun x_1 => w x * (g x_1 * ker (s • X x) x_1)
  exact integral_integral_swap this

theorem poincare_aux (hX : Bdd fun j x => X x j) (hk : Tm k) (k0 : ∀ x, 0 ≤ k x) (h0 : 0 < avg k)
    (hf : Tm f) (hg : Tm g) (m0 : avg (fun x => k x * f x) = 0) (m1 : ∀ j, avg (fun x => X x j * (k x * f x)) = 0)
    (cov : ∀ (s : ℝ) (z b : Fin n → ℝ), ∃ c, avg (fun x => k x * ker (s • X x) z * (∑ j, b j * X x j - c) ^ 2)
      ≤ (1 + s ^ 2)⁻¹ * (∑ j, b j ^ 2) / 2 * avg fun x => k x * ker (s • X x) z) (hs : 0 < s) :
    (1 + (s ^ 2)⁻¹) ^ 2 * (2 * (avg fun x => k x * f x * avg fun z => g (s • X x + z))
      - avg fun x => k x * avg fun z => g (s • X x + z) ^ 2) ≤ avg fun x => k x * f x ^ 2 := by
  obtain ⟨L, L0, L1, L2, L3, L4⟩ := exists_post hX
  --> L : (w : (Fin n → ℝ) → ℝ) → Tm w → ↥(smAlg (n + 1))
  --> L0 : ∀ (w : (Fin n → ℝ) → ℝ) (hw : Tm w) (s : ℝ) (z : Fin n → ℝ), ↑(L w hw) (pt s z) = avg fun x => w x * ker (s • X x) z
  --> L1 : ∀ (w : (Fin n → ℝ) → ℝ) (hw : Tm w) (j : Fin n), (smD j.succ) (L w hw) = L (fun x => 2 * X x j * w x) ⋯
  --> L2 : ∀ (w : (Fin n → ℝ) → ℝ) (hw : Tm w), (smH n) (L w hw) = 0
  --> L3 : ∀ (w : (Fin n → ℝ) → ℝ) (hw : Tm w) (s : ℝ) (g : (Fin n → ℝ) → ℝ), Tm g → (avg fun z => g z * ↑(L w hw) (pt s z)) = avg fun x => w x * avg fun z => g (s • X x + z)
  --> L4 : ∀ (w : (Fin n → ℝ) → ℝ) (hw : Tm w), (∀ (x : Fin n → ℝ), 0 ≤ w x) → 0 < avg w → IsUnit (L w hw)
  have sl := hX.slow
  --> sl : ∀ (i : Fin n), Slow fun x => X x i
  have tX (i) := (sl i).tame
  --> tX : ∀ (i : Fin n), Tm fun x => X x i
  have tK (s : ℝ) (z) : Tm fun x => ker (s • X x) z := by
    have := hX.1
    --> this : ∀ (i : Fin n), Measurable fun x => X x i
    refine tame_bdd (C := exp (∑ j, z j ^ 2)) (by simp only [ker, Pi.smul_apply]; fun_prop) fun x => ?_
    --> x : Fin n → ℝ  ⊢ |ker (s • X x) z| ≤ rexp (∑ j, z j ^ 2)
    rw [ker, abs_exp]; gcongr with j; /-> j : Fin n;  a✝ : j ∈ Finset.univ  ⊢ 2 * (s • X x) j * z j - (s • X x) j ^ 2 ≤ z j ^ 2 -/ linarith only [sq_nonneg ((s • X x) j - z j)]
  have dv (A) : L k hk ∣ A := (L4 k hk k0 h0).dvd
  obtain ⟨F, hF⟩ := dv (L _ (hk.mul hf))
  --> F : ↥(smAlg (n + 1));  hF : L (fun x => k x * f x) ⋯ = L k hk * F
  choose a ha using fun i : Fin n => dv (smD i.succ (L k hk))
  --> a : Fin n → ↥(smAlg (n + 1));  ha : ∀ (i : Fin n), (smD i.succ) (L k hk) = L k hk * a i
  have ev {A B : smAlg (n + 1)} (h : A = B) (s z) : A.1 (pt s z) = B.1 (pt s z) := h ▸ rfl
  have pos (s z) : 0 ≤ (L k hk).1 (pt s z) := L0 .. ▸ avg_nonneg fun x => mul_nonneg (k0 x) (exp_nonneg _)
  have F0 (z) : F.1 (pt 0 z) = 0 := by simpa [L0, ker, m0, h0.ne'] using ev hF 0 z
  refine le_trans (mul_le_mul_of_nonneg_left ?_ (sq_nonneg _)) (flow (A := smAlg (n + 1)) (smD 0) (fun i : Fin n => smD i.succ) smJ
    (L k hk) F a (fun i => ⟨_, Sm.coord i.succ⟩) (fun _ _ => smD_comm _ _) (fun _ => smD_comm _ _) (L2 _ _)
    (hF ▸ L2 _ _) ha (fun i j => sm_ext fun p => ((HasGrad.coord i.succ p).2 j.succ).trans ?_) smJ_deriv
    (fun s i A => ?_) (fun s A => avg_nonneg fun z => mul_nonneg (pos s z) (mul_self_nonneg _))
    (fun s b => ?_) ?_ (fun i => ?_) (fun s => ?_) hs)
  --> ⊢ … ≤ (smJ s) (L k hk * (F * F))
  · rw [← L3 _ (hk.mul hf) s g hg, ← L3 k hk s _ (hg.pow 2), hF, smJ_apply]
    --> ⊢ ((2 * avg fun z => g z * ↑(L k hk * F) (pt s z)) - avg fun z => g z ^ 2 * ↑(L k hk) (pt s z)) ≤ avg fun z => ↑(L k hk * (F * F)) (pt s z)
    merge_avg
    --> ⊢ (avg fun x => 2 * (g x * ↑(L k hk * F) (pt s x)) - g x ^ 2 * ↑(L k hk) (pt s x)) ≤ …
    refine avg_mono (by tame_fn) (by tame_fn) fun z => ?_
    --> z : Fin n → ℝ
    --> ⊢ 2 * (g z * ↑(L k hk * F) (pt s z)) - g z ^ 2 * ↑(L k hk) (pt s z) ≤ ↑(L k hk * (F * F)) (pt s z)
    simp only [sm_mul]
    --> ⊢ 2 * (g z * (↑(L k hk) (pt s z) * ↑F (pt s z))) - g z ^ 2 * ↑(L k hk) (pt s z) ≤ ↑(L k hk) (pt s z) * (↑F (pt s z) * ↑F (pt s z))
    linarith only [mul_nonneg (pos s z) (sq_nonneg (g z - F.1 (pt s z)))]
  --> i j : Fin n;  p : Fin (n + 1) → ℝ  ⊢ (if i.succ = j.succ then 1 else 0) = ↑(if i = j then 1 else 0) p
  · simp only [Fin.succ_inj]; /-> ⊢ (if i = j then 1 else 0) = ↑(if i = j then 1 else 0) p -/ split_ifs <;> rfl
  --> hs : 0 < s✝;  i : Fin n;  A : ↥(smAlg (n + 1))
  --> ⊢ 2 * (smJ s) (⟨fun x => x i.succ, ⋯⟩ * A) = s ^ 2 * (smJ s) ((smD i.succ) A)
  · rw [sq, mul_assoc, sm_stein, mul_left_comm, mul_avg s]
    --> ⊢ 2 * (smJ s) (⟨fun x => x i.succ, ⋯⟩ * A) = 2 * avg fun x => s * (x i * ↑A (pt s x))
    exact congrArg _ (avg_congr fun z => mul_assoc s (z i) _)
  --> hs : 0 < s✝;  b : Fin n → ↥(smAlg (n + 1))
  --> ⊢ ∑ j, ∑ i, (smJ s) (L k hk * (b j * (b i * (smD j.succ) (a i)))) ≤ 2 / (1 + s ^ 2) * ∑ i, (smJ s) (L k hk * (b i * b i))
  · simp only [smJ_apply]
    --> ⊢ (∑ j, ∑ i, avg fun z => ↑… (pt s z)) ≤ 2 / (1 + s ^ 2) * ∑ i, avg fun z => ↑(L k hk * (b i * b i)) (pt s z)
    merge_avg
    --> ⊢ (avg fun x => ∑ i, ∑ i_1, ↑(L k hk * (b i * (b i_1 * (smD i.succ) (a i_1)))) (pt s x)) ≤ avg fun x => 2 / (1 + s ^ 2) * ∑ i, ↑(L k hk * (b i * b i)) (pt s x)
    refine avg_mono (by tame_fn) (by tame_fn) fun z => ?_
    --> z : Fin n → ℝ  ⊢ ∑ i, ∑ i_1, … (pt s z) ≤ 2 / (1 + s ^ 2) * ∑ i, ↑(L k hk * (b i * b i)) (pt s z)
    obtain ⟨β, hβ⟩ : ∃ β : Fin n → ℝ, ∀ i, (b i).1 (pt s z) = β i := ⟨_, fun _ => rfl⟩
    obtain ⟨α, hα⟩ : ∃ α : Fin n → ℝ, ∀ i, (a i).1 (pt s z) = α i := ⟨_, fun _ => rfl⟩
    have e0 := L0 k hk s z
    --> e0 : ↑(L k hk) (pt s z) = avg fun x => k x * ker (s • X x) z
    have e1 (i) := (ev (ha i) s z).symm
    --> e1 : ∀ (i : Fin n), ↑(L k hk * a i) (pt s z) = ↑((smD i.succ) (L k hk)) (pt s z)
    have e2 (j i : Fin n) := (ev (congrArg (smD j.succ) (ha i)) s z).symm
    --> e2 : ∀ (j i : Fin n), ↑((smD j.succ) (L k hk * a i)) (pt s z) = ↑((smD j.succ) ((smD i.succ) (L k hk))) (pt s z)
    conv at e1 => enter [i, 2]; rw [L1, L0]
    --> e1 : ∀ (i : Fin n), ↑(L k hk * a i) (pt s z) = avg fun x => 2 * X x i * k x * ker (s • X x) z
    conv at e2 => enter [j, i, 1]; rw [smD_mul, ha]
    --> e2 : ∀ (j i : Fin n), ↑(L k hk) (pt s z) * ↑((smD j.succ) (a i)) (pt s z) + ↑(a i) (pt s z) * ↑(L k hk * a j) (pt s z) = …
    conv at e2 => enter [j, i, 2]; rw [L1, L1, L0]
    --> e2 : ∀ (j i : Fin n), … = avg fun x => 2 * X x j * (2 * X x i * k x) * ker (s • X x) z
    simp only [sm_mul, hα, hβ] at e1 e2 ⊢
    --> e1 : ∀ (i : Fin n), ↑(L k hk) (pt s z) * α i = avg fun x => 2 * X x i * k x * ker (s • X x) z
    --> e2 : ∀ (j i : Fin n), … + α i * (↑(L k hk) (pt s z) * α j) = …
    --> ⊢ ∑ x, ∑ x_1, ↑(L k hk) (pt s z) * (β x * (β x_1 * ↑((smD x.succ) (a x_1)) (pt s z))) ≤ 2 / (1 + s ^ 2) * ∑ x, ↑(L k hk) (pt s z) * (β x * β x)
    obtain ⟨c, hc⟩ := cov s z β
    --> c : ℝ
    --> hc : (avg fun x => k x * ker (s • X x) z * (∑ j, β j * X x j - c) ^ 2) ≤ ((1 + s ^ 2)⁻¹ * ∑ j, β j ^ 2) / 2 * avg fun x => k x * ker (s • X x) z
    specialize pos s z
    --> pos : 0 ≤ ↑(L k hk) (pt s z)
    generalize (L k hk).1 (pt s z) = Z at e0 e1 e2 pos ⊢
    --> Z : ℝ;  e0 : Z = avg fun x => k x * ker (s • X x) z
    --> e1 : ∀ (i : Fin n), Z * α i = avg fun x => 2 * X x i * k x * ker (s • X x) z
    --> e2 : ∀ (j i : Fin n), Z * ↑((smD j.succ) (a i)) (pt s z) + α i * (Z * α j) = …;  pos : 0 ≤ Z
    --> ⊢ ∑ x, ∑ x_1, Z * (β x * (β x_1 * ↑((smD x.succ) (a x_1)) (pt s z))) ≤ 2 / (1 + s ^ 2) * ∑ x, Z * (β x * β x)
    have : ∑ j, ∑ i, β j * β i * (Z * (smD j.succ (a i)).1 (pt s z) + α i * (Z * α j))
        - 4 * c * ∑ i, β i * (Z * α i) + 4 * c ^ 2 * Z
        = 4 * avg fun x => k x * ker (s • X x) z * (∑ j, β j * X x j - c) ^ 2 := by
      simp only [e2]; simp only [e1]; rw [e0]
      --> ⊢ (((∑ x, ∑ x_1, β x * β x_1 * avg fun x_2 => 2 * X x_2 x * (2 * X x_2 x_1 * k x_2) * ker (s • X x_2) z) - 4 * c * ∑ x, β x * avg fun x_1 => 2 * X x_1 x * k x_1 * ker (s • X x_1) z) + 4 * c ^ 2 * avg fun x => k x * ker (s • X x) z) = …
      merge_avg
      --> ⊢ (avg fun x => ∑ i, ∑ i_1, β i * β i_1 * (2 * X x i * (2 * X x i_1 * k x) * ker (s • X x) z) - 4 * c * ∑ i, β i * (2 * X x i * k x * ker (s • X x) z) + 4 * c ^ 2 * (k x * ker (s • X x) z)) = avg fun x => 4 * (k x * ker (s • X x) z * (∑ j, β j * X x j - c) ^ 2)
      refine avg_congr fun x => ?_
      --> x : Fin n → ℝ
      --> ⊢ ∑ i, ∑ i_1, β i * β i_1 * (2 * X x i * (2 * X x i_1 * k x) * ker (s • X x) z) - 4 * c * ∑ i, β i * (2 * X x i * k x * ker (s • X x) z) + 4 * c ^ 2 * (k x * ker (s • X x) z) = 4 * (k x * ker (s • X x) z * (∑ j, β j * X x j - c) ^ 2)
      have r (b x k e : ℝ) : b * (2 * x * k * e) = b * x * (2 * k * e) := by ring
      have r' (a b x y k e : ℝ) : a * b * (2 * x * (2 * y * k) * e) = a * x * (b * y) * (4 * k * e) := by ring
      simp only [r']; simp only [r, ← Finset.sum_mul, ← Finset.mul_sum]; /-> ⊢ ((∑ i, β i * X x i) * ∑ i, β i * X x i) * (4 * k x * ker (s • X x) z) - 4 * c * ((∑ i, β i * X x i) * (2 * k x * ker (s • X x) z)) + 4 * c ^ 2 * (k x * ker (s • X x) z) = 4 * (k x * ker (s • X x) z * (∑ i, β i * X x i - c) ^ 2) -/ ring
    have r (a b d x y : ℝ) : a * b * (Z * d + y * (Z * x)) = Z * (a * (b * d)) + Z * (a * x * (b * y)) := by ring
    simp only [r] at this
    --> this : ∑ x, ∑ x_1, (Z * (β x * (β x_1 * ↑((smD x.succ) (a x_1)) (pt s z))) + Z * (β x * α x * (β x_1 * α x_1))) - 4 * c * ∑ i, β i * (Z * α i) + 4 * c ^ 2 * Z = …
    simp only [mul_left_comm _ Z, Finset.sum_add_distrib, ← Finset.sum_mul, ← Finset.mul_sum, ← sq] at this ⊢
    --> this : Z * ∑ i, β i * ∑ i_1, β i_1 * ↑((smD i.succ) (a i_1)) (pt s z) + Z * (∑ i, β i * α i) ^ 2 - Z * (4 * c * ∑ i, β i * α i) + 4 * c ^ 2 * Z = …
    --> ⊢ Z * ∑ i, β i * ∑ i_1, β i_1 * ↑((smD i.succ) (a i_1)) (pt s z) ≤ Z * (2 / (1 + s ^ 2) * ∑ i, β i ^ 2)
    rw [← e0] at hc
    --> hc : (avg fun x => k x * ker (s • X x) z * (∑ j, β j * X x j - c) ^ 2) ≤ ((1 + s ^ 2)⁻¹ * ∑ j, β j ^ 2) / 2 * Z
    linear_combination this + 4 * hc + mul_nonneg pos (sq_nonneg (∑ i, β i * α i - 2 * c))
  --> ⊢ (smJ 0) (L k hk * (F * F)) = 0
  · simp only [smJ_apply, sm_mul, F0, mul_zero, avg_const]
  --> i : Fin n  ⊢ (smJ 0) (L k hk * ((smD i.succ) F * (smD i.succ) F)) = 0
  · have F1 (z) : (smD i.succ F).1 (pt 0 z) = 0 := by
      have := ev (congrArg (smD i.succ) hF) 0 z
      --> this : ↑((smD i.succ) (L (fun x => k x * f x) ⋯)) (pt 0 z) = ↑((smD i.succ) (L k hk * F)) (pt 0 z)
      rw [smD_mul, F0, zero_mul, L1, L0, L0] at this
      --> this : (avg fun x => 2 * X x i * (k x * f x) * ker (0 • X x) z) = (avg fun x => k x * ker (0 • X x) z) * ↑((smD i.succ) F) (pt 0 z) + 0
      simpa [ker, mul_assoc, ← mul_avg, m1, h0.ne'] using this
    simp only [smJ_apply, sm_mul, F1, mul_zero, avg_const]
  --> hs : 0 < s✝  ⊢ (smJ s) (L k hk * (F * F)) ≤ avg fun x => k x * f x ^ 2
  · have := L3 _ (hk.mul (hf.pow 2)) s _ (.const 1)
    --> this : (avg fun z => 1 * ↑(L (fun x => k x * f x ^ 2) ⋯) (pt s z)) = avg fun x => k x * f x ^ 2 * avg fun z => 1
    simp only [avg_const, one_mul, mul_one] at this
    --> this : (avg fun z => ↑(L (fun x => k x * f x ^ 2) ⋯) (pt s z)) = avg fun x => k x * f x ^ 2
    refine (avg_mono (tame_pt _ s) (tame_pt _ s) fun z => ?_).trans_eq this
    --> z : Fin n → ℝ  ⊢ ↑(L k hk * (F * F)) (pt s z) ≤ ↑(L (fun x => k x * f x ^ 2) ⋯) (pt s z)
    have e := ev hF s z
    --> e : ↑(L (fun x => k x * f x) ⋯) (pt s z) = ↑(L k hk * F) (pt s z)
    simp only [sm_mul] at e ⊢
    --> e : ↑(L (fun x => k x * f x) ⋯) (pt s z) = ↑(L k hk) (pt s z) * ↑F (pt s z)
    --> ⊢ ↑(L k hk) (pt s z) * (↑F (pt s z) * ↑F (pt s z)) ≤ ↑(L (fun x => k x * f x ^ 2) ⋯) (pt s z)
    generalize F.1 (pt s z) = y at e ⊢
    --> y : ℝ;  e : ↑(L (fun x => k x * f x) ⋯) (pt s z) = ↑(L k hk) (pt s z) * y
    --> ⊢ ↑(L k hk) (pt s z) * (y * y) ≤ ↑(L (fun x => k x * f x ^ 2) ⋯) (pt s z)
    suffices 2 * y * (L _ (hk.mul hf)).1 (pt s z) ≤ y ^ 2 * (L k hk).1 (pt s z) + (L _ (hk.mul (hf.pow 2))).1 (pt s z) by
      --> this : 2 * y * ↑(L (fun x => k x * f x) ⋯) (pt s z) ≤ y ^ 2 * ↑(L k hk) (pt s z) + …
      linear_combination this - 2 * y * e
    --> ⊢ 2 * y * ↑(L (fun x => k x * f x) ⋯) (pt s z) ≤ y ^ 2 * ↑(L k hk) (pt s z) + …
    simp only [L0]
    --> ⊢ (2 * y * avg fun x => k x * f x * ker (s • X x) z) ≤ (y ^ 2 * avg fun x => k x * ker (s • X x) z) + avg fun x => k x * f x ^ 2 * ker (s • X x) z
    merge_avg
    --> ⊢ (avg fun x => 2 * y * (k x * f x * ker (s • X x) z)) ≤ avg fun x => y ^ 2 * (k x * ker (s • X x) z) + k x * f x ^ 2 * ker (s • X x) z
    refine avg_mono (by tame_fn) (by tame_fn) fun x => ?_
    --> x : Fin n → ℝ
    --> ⊢ 2 * y * (k x * f x * ker (s • X x) z) ≤ y ^ 2 * (k x * ker (s • X x) z) + k x * f x ^ 2 * ker (s • X x) z
    linarith only [mul_nonneg (mul_nonneg (k0 x) (show 0 ≤ ker (s • X x) z from exp_nonneg _)) (sq_nonneg (f x - y))]

variable [NeZero n]

theorem Good.tilt (h : Good k) (h0 : ∀ᶠ x in 𝓝 0, 0 < k x) (s : ℝ) (z b : Fin n → ℝ) :
    ∃ c, avg (fun x => k x * ker (s • cen x) z * (∑ j, b j * cen x j - c) ^ 2)
      ≤ (1 + s ^ 2)⁻¹ * (∑ j, b j ^ 2) / 2 * avg fun x => k x * ker (s • cen x) z := by
  obtain ⟨l, l0, hl⟩ : ∃ l : ℝ, 0 < l ∧ l ^ 2 = (1 + s ^ 2)⁻¹ := ⟨√(1 + s ^ 2)⁻¹, by positivity, sq_sqrt (by positivity)⟩
  have sw (b x : Fin n → ℝ) : ∑ j, b j * cen x j = ∑ j, cen b j * x j := by
    simp only [cen, mul_sub, sub_mul, Finset.sum_sub_distrib, ← Finset.sum_mul, ← Finset.mul_sum]; /-> ⊢ ∑ x_1, b x_1 * x x_1 - (∑ i, b i) * ((↑n)⁻¹ * ∑ j, x j) = ∑ x_1, b x_1 * x x_1 - ((↑n)⁻¹ * ∑ i, b i) * ∑ j, x j -/ ring
  obtain ⟨K, hK, K0, e⟩ : ∃ K : (Fin n → ℝ) → ℝ, Good K ∧ (∀ᶠ x in 𝓝 0, 0 < K x) ∧
      ∀ x, k x * ker (s • cen x) z = K x * exp (-s ^ 2 * ∑ j, cen x j ^ 2) := by
    refine ⟨fun x => k x * exp (∑ j, 2 * s * z j * cen x j), h.mul ⟨by unfold cen; tame_fn, ?_, fun x t => ?_⟩,
      h0.mono fun _ h => mul_pos h (exp_pos _), fun x => ?_⟩
    --> ⊢ LSM fun x => rexp (∑ j, 2 * s * z j * cen x j)
    · simp only [sw]; /-> ⊢ LSM fun x => rexp (∑ j, cen (fun j => 2 * s * z j) j * x j) -/ exact lsm_exp fun j t => cen (2 * s * z ·) j * t
    --> x : Fin n → ℝ;  t : ℝ
    --> ⊢ rexp (∑ j, 2 * s * z j * cen (x + fun x => t) j) = rexp (∑ j, 2 * s * z j * cen x j)
    · simp only [cen_shift]
    --> x : Fin n → ℝ
    --> ⊢ k x * ker (s • cen x) z = (fun x => k x * rexp (∑ j, 2 * s * z j * cen x j)) x * rexp (-s ^ 2 * ∑ j, cen x j ^ 2)
    · simp only [mul_assoc (k x), ker, ← exp_add, Finset.mul_sum, ← Finset.sum_add_distrib, Pi.smul_apply, smul_eq_mul]
      --> ⊢ k x * rexp (∑ x_1, (2 * (s * cen x x_1) * z x_1 - (s * cen x x_1) ^ 2)) = k x * rexp (∑ x_1, (2 * s * z x_1 * cen x x_1 + -s ^ 2 * cen x x_1 ^ 2))
      congr 3; ext j; /-> j : Fin n  ⊢ 2 * (s * cen x j) * z j - (s * cen x j) ^ 2 = 2 * s * z j * cen x j + -s ^ 2 * cen x j ^ 2 -/ ring
  obtain ⟨A, A0, hA⟩ : ∃ A, 0 ≤ A ∧ ∀ F : (Fin n → ℝ) → ℝ, Invar F → Tm F →
      avg (fun x => F (l • x)) = A * avg fun x => F x * exp (-s ^ 2 * ∑ j, cen x j ^ 2) := by
    refine ⟨|(l ^ n)⁻¹| * avg fun x : Fin n → ℝ => exp (-s ^ 2 * ((∑ j, x j) ^ 2 / n)),
      mul_nonneg (abs_nonneg _) (avg_nonneg fun _ => exp_nonneg _), fun F hF tF => ?_⟩
    --> F : (Fin n → ℝ) → ℝ;  hF : Invar F;  tF : Tm F
    --> ⊢ (avg fun x => F (l • x)) = (|(l ^ n)⁻¹| * avg fun x => rexp (-s ^ 2 * ((∑ j, x j) ^ 2 / ↑n))) * …
    rw [mul_right_comm, mul_assoc, ← avg_indep (φ := fun t => exp (-s ^ 2 * (t ^ 2 / n)))
      (fun x t => by simp only [hF x t, cen_shift]),
      avg_smul l0.ne']
    --> ⊢ (|(l ^ n)⁻¹| * avg fun x => F x * rexp ((1 - l⁻¹ ^ 2) * ∑ j, x j ^ 2)) = |(l ^ n)⁻¹| * avg fun x => … * rexp (-s ^ 2 * ((∑ j, x j) ^ 2 / ↑n))
    simp only [mul_assoc, ← exp_add, ← mul_add, ← sum_sq_cen, inv_pow, hl, inv_inv, sub_add_cancel_left]
  replace A0 : 0 < A := A0.lt_of_ne' fun h => by simpa [h, avg_const] using hA (fun _ => 1) (fun _ _ => rfl) (.const 1)
  have G := hK.affine 0 l0.le
  --> G : Good fun z => K (0 + l • z)
  simp only [zero_add] at G
  --> G : Good fun z => K (l • z)
  obtain ⟨c, hc⟩ := G.cov (avg_pos G.1 G.2.1 (((continuous_const_smul l).tendsto' 0 0 (smul_zero l)).eventually K0))
    fun j => cen b j * l
  --> c : ℝ
  --> hc : (avg fun x => K (l • x) * (∑ j, cen b j * l * x j - c) ^ 2) ≤ (∑ j, (cen b j * l) ^ 2) / 2 * avg fun z => K (l • z)
  have t := hK.1
  --> t : Tm K
  have h1 := hA (fun x => K x * (∑ j, b j * cen x j - c) ^ 2) (fun x t => by simp only [hK.3 x t, cen_shift])
    (by unfold cen; /-> ⊢ Tm fun x => K x * (∑ j, b j * (x j - (↑n)⁻¹ * ∑ j, x j) - c) ^ 2 -/ tame_fn)
  --> h1 : (avg fun x => K (l • x) * (∑ j, b j * cen (l • x) j - c) ^ 2) = A * avg fun x => K x * (∑ j, b j * cen x j - c) ^ 2 * rexp (-s ^ 2 * ∑ j, cen x j ^ 2)
  refine ⟨c, le_of_mul_le_mul_left ?_ A0⟩
  --> ⊢ (A * avg …) ≤ A * (((1 + s ^ 2)⁻¹ * ∑ j, b j ^ 2) / 2 * …)
  simp only [e, mul_right_comm _ (exp _)]
  --> ⊢ (A * avg fun x => K x * (∑ j, b j * cen x j - c) ^ 2 * rexp (-s ^ 2 * ∑ j, cen x j ^ 2)) ≤ A * (((1 + s ^ 2)⁻¹ * ∑ j, b j ^ 2) / 2 * avg fun x => K x * rexp (-s ^ 2 * ∑ j, cen x j ^ 2))
  rw [← h1, mul_left_comm, ← hA K hK.3 t]
  --> ⊢ (avg fun x => K (l • x) * (∑ j, b j * cen (l • x) j - c) ^ 2) ≤ ((1 + s ^ 2)⁻¹ * ∑ j, b j ^ 2) / 2 * avg fun x => K (l • x)
  simp only [sw b, Pi.smul_apply, smul_eq_mul, ← mul_assoc]
  --> ⊢ (avg fun x => K (l • x) * (∑ x_1, cen b x_1 * l * x x_1 - c) ^ 2) ≤ …
  refine hc.trans (mul_le_mul_of_nonneg_right ?_ (avg_nonneg G.2.1))
  --> ⊢ (∑ j, (cen b j * l) ^ 2) / 2 ≤ ((1 + s ^ 2)⁻¹ * ∑ j, b j ^ 2) / 2
  simp only [mul_comm _ l, mul_pow, ← Finset.mul_sum, hl, sum_sq_cen b]
  --> ⊢ ((1 + s ^ 2)⁻¹ * ∑ i, cen b i ^ 2) / 2 ≤ (1 + s ^ 2)⁻¹ * (∑ j, cen b j ^ 2 + (∑ j, b j) ^ 2 / ↑n) / 2
  gcongr
  --> ⊢ ∑ i, cen b i ^ 2 ≤ ∑ j, cen b j ^ 2 + (∑ j, b j) ^ 2 / ↑n
  exact le_add_of_nonneg_right (by positivity)

theorem tendsto_sinc : Tendsto (fun s => s⁻¹ * sin s) (𝓝[>] 0) (𝓝 1) := by
  simpa using (hasDerivAt_sin 0).tendsto_slope_zero_right

theorem poincare (h : Good k) (h0 : ∀ᶠ x in 𝓝 0, 0 < k x) (supp : ∀ x, x ∉ room 0 → k x = 0) (hf : Reg f)
    (ck : Cyc k) (cf : Cyc f) (m0 : avg (fun x => k x * f x) = 0) :
    4 * avg (fun x => k x * f x ^ 2) ≤ avg fun x => k x * gdot f f x := by
  obtain ⟨X, hX, e⟩ : ∃ X : (Fin n → ℝ) → Fin n → ℝ, (Bdd fun j x => X x j) ∧ ∀ x, k x = 0 ∨ X x = cen x := by
    refine ⟨fun x j => wall 0 x * cen x j, ⟨fun j => (tame_wall 0).1.mul (slow_cen j).measurable,
      fun j => ⟨n * (9 / 5), fun x => ?_⟩⟩, fun x => ?_⟩ <;>
      rcases wall_cases 0 x with ⟨hx, e⟩ | ⟨hx, e⟩ <;> simp only [e, one_mul, zero_mul, abs_zero, or_true]
    --> j : Fin n;  x : Fin n → ℝ;  hx : x ∈ room 0;  e : wall 0 x = 1  ⊢ |cen x j| ≤ ↑n * (9 / 5)
    exacts [(norm_le_pi_norm (cen x) j).trans (norm_cen hx), by positivity, .inl (supp x hx)]
  replace e (F : (Fin n → ℝ) → (Fin n → ℝ) → ℝ) (hF : ∀ x y, k x = 0 → F x y = 0) :
      avg (fun x => F x (X x)) = avg fun x => F x (cen x) :=
    avg_congr fun x => (e x).elim (fun h => by rw [hF _ _ h, hF _ _ h]) (congrArg _)
  have t := h.1
  --> t : Tm k
  have := le_of_tendsto_of_tendsto (((tendsto_sinc.pow 2).mul
    (((tendsto_nhdsWithin_of_tendsto_nhds (continuous_cos.tendsto' 0 1 cos_zero)).pow 2).const_add 1)).mul_const
    (avg fun x => k x * f x ^ 2)) (tendsto_meh t hf hf) (eventually_acute.mono fun s ⟨_, s0, c0⟩ => ?_)
  --> this : (1 ^ 2 * (1 + 1 ^ 2) * avg fun x => k x * f x ^ 2) ≤ 1 / 2 * avg fun x => k x * gdot f f x
  · linarith only [this]
  --> s : ℝ;  x✝ : 0 < s ∧ Acute s;  left✝ : 0 < s;  s0 : 0 < sin s;  c0 : 0 < cos s
  --> ⊢ (fun x => (x⁻¹ * sin x) ^ 2 * (1 + cos x ^ 2) * avg fun x => k x * f x ^ 2) s ≤ (fun s => (s ^ 2)⁻¹ * avg fun x => k x * (meh s (fun x => f x * f x) x - f x * meh s f x - f x * meh s f x + f x * f x)) s
  have := poincare_aux hX t h.2.1 (avg_pos t h.2.1 h0) hf.2 (tame_smul hf.2 (sin s)) m0
    (fun j => (e (fun x y => y j * (k x * f x)) (by simp +contextual)).trans ((ck.mul cf).avg_cen (by tame_fn) j))
    (fun s z b => (h.tilt h0 s z b).imp fun c hc => by
      --> x✝ : 0 < s✝ ∧ Acute s✝;  left✝ : 0 < s✝;  s0 : 0 < sin s✝;  c0 : 0 < cos s✝;  z b : Fin n → ℝ;  c : ℝ
      --> hc : (avg fun x => k x * ker (s • cen x) z * (∑ j, b j * cen x j - c) ^ 2) ≤ ((1 + s ^ 2)⁻¹ * ∑ j, b j ^ 2) / 2 * avg fun x => k x * ker (s • cen x) z
      --> ⊢ (avg fun x => k x * ker (s • X x) z * (∑ j, b j * X x j - c) ^ 2) ≤ ((1 + s ^ 2)⁻¹ * ∑ j, b j ^ 2) / 2 * avg fun x => k x * ker (s • X x) z
      rwa [e (fun x y => k x * ker (s • y) z) (by simp +contextual),
        e (fun x y => k x * ker (s • y) z * (∑ j, b j * y j - c) ^ 2) (by simp +contextual)]) (div_pos c0 s0)
  --> this : (1 + ((cos s / sin s) ^ 2)⁻¹) ^ 2 * ((2 * avg fun x => k x * f x * avg fun z => f (sin s • ((cos s / sin s) • X x + z))) - avg fun x => k x * avg fun z => f (sin s • ((cos s / sin s) • X x + z)) ^ 2) ≤ avg fun x => k x * f x ^ 2
  have i (x z : Fin n → ℝ) : f (sin s • ((cos s / sin s) • cen x + z)) = f (cos s • x + sin s • z) := by
    rw [smul_add, smul_smul, mul_div_cancel₀ _ s0.ne']
    --> ⊢ f (cos s • cen x + sin s • z) = f (cos s • x + sin s • z)
    exact Invar.cen (f := fun x => f (cos s • x + sin s • z))
      (fun x t => by dsimp only; rw [smul_add, add_right_comm]; exact cf.1 _ (cos s * t)) x
  have c : 1 + ((cos s / sin s) ^ 2)⁻¹ = (cos s ^ 2)⁻¹ := by field_simp; /-> ⊢ cos s ^ 2 + sin s ^ 2 = 1 -/ exact cos_sq_add_sin_sq s
  rw [e (fun x y => k x * f x * avg fun z => f (sin s • ((cos s / sin s) • y + z))) (by simp +contextual),
    e (fun x y => k x * avg fun z => f (sin s • ((cos s / sin s) • y + z)) ^ 2) (by simp +contextual), c, inv_pow,
    inv_mul_le_iff₀ (by positivity)] at this
  --> this : ((2 * avg fun x => k x * f x * avg fun z => f (sin s • ((cos s / sin s) • cen x + z))) - avg fun x => k x * avg fun z => f (sin s • ((cos s / sin s) • cen x + z)) ^ 2) ≤ (cos s ^ 2) ^ 2 * avg fun x => k x * f x ^ 2
  simp only [i] at this
  --> this : ((2 * avg fun x => k x * f x * avg fun z => f (cos s • x + sin s • z)) - avg fun x => k x * avg fun z => f (cos s • x + sin s • z) ^ 2) ≤ …
  change 2 * (avg fun x => k x * f x * meh s f x) - (avg fun x => k x * meh s (fun x => f x ^ 2) x) ≤ _ at this
  --> this : ((2 * avg fun x => k x * f x * meh s f x) - avg fun x => k x * meh s (fun x => f x ^ 2) x) ≤ …
  dsimp only
  --> ⊢ ((s⁻¹ * sin s) ^ 2 * (1 + cos s ^ 2) * avg fun x => k x * f x ^ 2) ≤ …
  rw [mul_pow, inv_pow, mul_assoc, mul_assoc, sin_sq]
  --> ⊢ (s ^ 2)⁻¹ * ((1 - cos s ^ 2) * ((1 + cos s ^ 2) * avg fun x => k x * f x ^ 2)) ≤ …
  refine mul_le_mul_of_nonneg_left (le_of_eq_of_le (by ring)
    ((sub_le_sub_left this (avg fun x => k x * f x ^ 2)).trans_eq ?_)) (by positivity)
  --> ⊢ (avg fun x => k x * f x ^ 2) - ((2 * avg fun x => k x * f x * meh s f x) - avg fun x => k x * meh s (fun x => f x ^ 2) x) = …
  merge_avg
  --> ⊢ (avg fun x => k x * f x ^ 2 - (2 * (k x * f x * meh s f x) - k x * meh s (fun x => f x ^ 2) x)) = …
  exact avg_congr fun x => by simp only [sq]; /-> x : Fin n → ℝ  ⊢ k x * (f x * f x) - (2 * (k x * f x * meh s f x) - k x * meh s (fun x => f x * f x) x) = … -/ ring

end W.Ring
end

section -- W.Ring.Chain
/-! The Ornstein–Uhlenbeck chain that is killed when a gap falls below `δ`. -/

namespace W.Ring
open MeasureTheory Real Crit Filter Topology Function

noncomputable section

variable {n : ℕ} [NeZero n] {f g k : (Fin n → ℝ) → ℝ} {δ s t C : ℝ}

def kill (δ s : ℝ) (f : (Fin n → ℝ) → ℝ) : (Fin n → ℝ) → ℝ := meh s fun x => wall δ x * f x

def corr (δ s : ℝ) (m : ℕ) (f g : (Fin n → ℝ) → ℝ) : ℝ := avg fun x => wall δ x * f x * (kill δ s)^[m] g x

def one (n : ℕ) (_ : Fin n → ℝ) : ℝ := 1

omit [NeZero n] in
theorem good_one : Good (one n) := ⟨.const 1, lsm_const zero_le_one, fun _ _ => rfl⟩

theorem tame_kill (hf : Tm f) : Tm (kill δ s f) := by unfold kill; /-> ⊢ Tm (meh s fun x => wall δ x * f x) -/ tame_fn

theorem tame_iter (hf : Tm f) (m : ℕ) : Tm ((kill δ s)^[m] f) := Iterate.rec _ hf (fun _ => tame_kill) m

macro_rules | `(tactic| tame_step) => `(tactic| first | apply tame_kill | apply tame_iter | exact good_one.1)

theorem Good.kill (h : Good k) (hs : Acute s) : Good (kill δ s k) := ((good_wall δ).mul h).meh hs

theorem Cyc.kill (h : Cyc k) : Cyc (kill δ s k) := ((cyc_wall δ).mul h).meh s

theorem kill_pos (hs : Acute s) (hδ : δ ≤ 1) (hk : Tm k) (h : ∀ x, 0 < k x) (x : Fin n → ℝ) : 0 < kill δ s k x := by
  refine avg_pos (tame_affine ((tame_wall δ).mul hk) _ _) (fun _ => mul_nonneg (wall_nonneg _ _) (h _).le)
    (y := -((cos s / sin s) • x)) ?_
  --> ⊢ ∀ᶠ (x_1 : Fin n → ℝ) in 𝓝 (-((cos s / sin s) • x)), 0 < (fun x => wall δ x * k x) (cos s • x + sin s • x_1)
  refine ((Continuous.tendsto' (f := fun z => cos s • x + sin s • z) (by fun_prop) _ 0 ?_).eventually
    (eventually_wall hδ)).mono fun z hz => mul_pos (one_pos.trans_eq hz.symm) (h _)
  --> ⊢ cos s • x + sin s • -((cos s / sin s) • x) = 0
  rw [smul_neg, smul_smul, mul_div_cancel₀ _ hs.1.ne', add_neg_cancel]

theorem corr_add (hf : Tm f) (hg : Tm g) (m l : ℕ) : corr δ s (m + l) f g = corr δ s m ((kill δ s)^[l] f) g := by
  induction l generalizing f with
  --> ⊢ corr δ s (m + 0) f g = corr δ s m ((kill δ s)^[0] f) g
  | zero => rfl
  | succ l ih =>
    --> ih : ∀ {f : (Fin n → ℝ) → ℝ}, Tm f → corr δ s (m + l) f g = corr δ s m ((kill δ s)^[l] f) g
    --> ⊢ corr δ s (m + (l + 1)) f g = corr δ s m ((kill δ s)^[l + 1] f) g
    rw [iterate_succ_apply, ← ih (tame_kill hf), ← add_assoc, corr, corr, iterate_succ_apply', kill, kill,
      meh_symm (by tame_fn) (by tame_fn)]
    --> ⊢ (avg fun x => wall δ x * (kill δ s)^[m + l] g x * meh s (fun x => wall δ x * f x) x) = avg fun x => wall δ x * meh s (fun x => wall δ x * f x) x * (kill δ s)^[m + l] g x
    simp only [mul_right_comm]

theorem corr_comm (hf : Tm f) (hg : Tm g) (m : ℕ) : corr δ s m f g = corr δ s m g f := by
  conv_lhs => rw [← zero_add m, corr_add hf hg]
  --> ⊢ corr δ s 0 ((kill δ s)^[m] f) g = corr δ s m g f
  exact avg_congr fun x => mul_right_comm ..

theorem corr_lin (hf : Tm f) (hg : Tm g) (hk : Tm k) (m : ℕ) (a b : ℝ) :
    corr δ s m (fun x => a * f x + b * g x) k = a * corr δ s m f k + b * corr δ s m g k := by
  unfold corr; merge_avg; /-> ⊢ (avg fun x => wall δ x * (a * f x + b * g x) * (kill δ s)^[m] k x) = avg fun x => a * (wall δ x * f x * (kill δ s)^[m] k x) + b * (wall δ x * g x * (kill δ s)^[m] k x) -/ exact avg_congr fun x => by ring

theorem corr_quad (hf : Tm f) (hg : Tm g) (m : ℕ) (a b : ℝ) :
    corr δ s m (fun x => a * f x + b * g x) (fun x => a * f x + b * g x)
      = a ^ 2 * corr δ s m f f + 2 * a * b * corr δ s m f g + b ^ 2 * corr δ s m g g := by
  have h := (hf.const_mul a).add (hg.const_mul b)
  --> h : Tm fun x => a * f x + b * g x
  rw [corr_lin hf hg h, corr_comm hf h, corr_comm hg h, corr_lin hf hg hf, corr_lin hf hg hg, corr_comm hg hf]
  --> ⊢ a * (a * corr δ s m f f + b * corr δ s m f g) + b * (a * corr δ s m f g + b * corr δ s m g g) = …
  ring

theorem corr_nonneg (f : (Fin n → ℝ) → ℝ) : 0 ≤ corr δ s 0 f f :=
  avg_nonneg fun x => (mul_nonneg (wall_nonneg δ x) (mul_self_nonneg _)).trans_eq (mul_assoc ..).symm

theorem corr_convex (hf : Tm f) (l : ℕ) (h : t ^ 2 ^ l * corr δ s (2 ^ l) f f ≤ corr δ s 0 f f + 2 ^ l * C) :
    t * corr δ s 1 f f - corr δ s 0 f f ≤ C := by
  induction l with
  --> h : t ^ 2 ^ 0 * corr δ s (2 ^ 0) f f ≤ corr δ s 0 f f + 2 ^ 0 * C
  | zero => simpa [add_comm] using h
  | succ l ih =>
    --> ih : t ^ 2 ^ l * corr δ s (2 ^ l) f f ≤ corr δ s 0 f f + 2 ^ l * C → t * corr δ s 1 f f - corr δ s 0 f f ≤ C
    --> h : t ^ 2 ^ (l + 1) * corr δ s (2 ^ (l + 1)) f f ≤ corr δ s 0 f f + 2 ^ (l + 1) * C
    refine ih ?_
    --> ⊢ t ^ 2 ^ l * corr δ s (2 ^ l) f f ≤ corr δ s 0 f f + 2 ^ l * C
    rw [pow_succ, mul_two, pow_add, pow_succ] at h
    --> h : t ^ 2 ^ l * t ^ 2 ^ l * corr δ s (2 ^ l + 2 ^ l) f f ≤ corr δ s 0 f f + 2 ^ l * 2 * C
    generalize 2 ^ l = m at h ⊢
    --> m : ℕ;  h : t ^ m * t ^ m * corr δ s (m + m) f f ≤ corr δ s 0 f f + 2 ^ l * 2 * C
    --> ⊢ t ^ m * corr δ s m f f ≤ corr δ s 0 f f + 2 ^ l * C
    have := corr_nonneg (δ := δ) (s := s) fun x => -1 * f x + t ^ m * (kill δ s)^[m] f x
    --> this : 0 ≤ corr δ s 0 (fun x => -1 * f x + t ^ m * (kill δ s)^[m] f x) fun x => -1 * f x + t ^ m * (kill δ s)^[m] f x
    rw [corr_quad hf (tame_iter hf m)] at this
    --> this : 0 ≤ (-1) ^ 2 * corr δ s 0 f f + 2 * -1 * t ^ m * corr δ s 0 f ((kill δ s)^[m] f) + (t ^ m) ^ 2 * corr δ s 0 ((kill δ s)^[m] f) ((kill δ s)^[m] f)
    rw [corr_add hf hf] at h
    --> h : t ^ m * t ^ m * corr δ s m ((kill δ s)^[m] f) f ≤ corr δ s 0 f f + 2 ^ l * 2 * C
    simp only [corr, iterate_zero, id] at this h ⊢
    --> h : (t ^ m * t ^ m * avg fun x => wall δ x * (kill δ s)^[m] f x * (kill δ s)^[m] f x) ≤ (avg fun x => wall δ x * f x * f x) + 2 ^ l * 2 * C
    --> this : 0 ≤ (((-1) ^ 2 * avg fun x => wall δ x * f x * f x) + 2 * -1 * t ^ m * avg fun x => wall δ x * f x * (kill δ s)^[m] f x) + (t ^ m) ^ 2 * avg fun x => wall δ x * (kill δ s)^[m] f x * (kill δ s)^[m] f x
    --> ⊢ (t ^ m * avg fun x => wall δ x * f x * (kill δ s)^[m] f x) ≤ (avg fun x => wall δ x * f x * f x) + 2 ^ l * C
    linarith only [this, h]

theorem corr_le (hf : Tm f) (hg : Tm g) (hk : Tm k) (bf : ∀ x, |f x| ≤ t) (bg : ∀ x, |g x| ≤ C * k x) (m : ℕ) :
    corr δ s m f g ≤ t * C * corr δ s m (one n) k := by
  have w (x : Fin n → ℝ) := (norm_of_nonneg (wall_nonneg δ x)).le
  --> w : ∀ (x : Fin n → ℝ), ‖wall δ x‖ ≤ wall δ x
  induction m generalizing g k with
  | zero =>
    --> ⊢ corr δ s 0 f g ≤ t * C * corr δ s 0 (one n) k
    rw [corr, corr, mul_avg]
    --> ⊢ (avg fun x => wall δ x * f x * (kill δ s)^[0] g x) ≤ avg fun x => t * C * (wall δ x * one n x * (kill δ s)^[0] k x)
    exact avg_mono (by tame_fn) (by tame_fn) fun x => (le_of_abs_le
      (norm_mul_le_of_le (norm_mul_le_of_le (w x) (bf x)) (bg x))).trans_eq (by rw [one, iterate_zero, id]; /-> x : Fin n → ℝ  ⊢ wall δ x * t * (C * k x) = t * C * (wall δ x * 1 * k x) -/ ring)
  | succ m ih =>
    --> ih : ∀ {g k : (Fin n → ℝ) → ℝ}, Tm g → Tm k → (∀ (x : Fin n → ℝ), |g x| ≤ C * k x) → corr δ s m f g ≤ t * C * corr δ s m (one n) k
    --> ⊢ corr δ s (m + 1) f g ≤ t * C * corr δ s (m + 1) (one n) k
    refine ih (tame_kill hg) (tame_kill hk) fun x => ?_
    --> x : Fin n → ℝ  ⊢ |kill δ s g x| ≤ C * kill δ s k x
    simp only [kill, meh, mul_avg]
    --> ⊢ |avg fun z => wall δ (cos s • x + sin s • z) * g (cos s • x + sin s • z)| ≤ avg fun x_1 => C * (wall δ (cos s • x + sin s • x_1) * k (cos s • x + sin s • x_1))
    exact norm_integral_le_of_norm_le (G := ℝ) (integrable_gam ((tame_affine ((tame_wall δ).mul hk) _ _).const_mul C))
      (.of_forall fun z => (norm_mul_le_of_le (w _) (bg _)).trans_eq (mul_left_comm ..))

theorem corr_cover (hs : Acute s) (m : ℕ) :
    corr δ s m (one (n + n)) (one _) ≤ corr δ s m (one n) (one n) * corr δ s m (one n) (one n) := by
  have o : Cover (one _) (one n) (one n) := ⟨good_one.2, good_one.2.1, good_one.2.1, fun _ => (mul_one _).ge⟩
  --> o : Cover (one (n + n)) (one n) (one n)
  refine (((cover_wall δ).mul o).mul ?_).avg (by tame_fn) (by tame_fn) (by tame_fn)
  --> ⊢ Cover ((kill δ s)^[m] (one (n + n))) ((kill δ s)^[m] (one n)) ((kill δ s)^[m] (one n))
  induction m with
  --> ⊢ Cover ((kill δ s)^[0] (one (n + n))) ((kill δ s)^[0] (one n)) ((kill δ s)^[0] (one n))
  | zero => exact o
  | succ m ih =>
    --> ih : Cover ((kill δ s)^[m] (one (n + n))) ((kill δ s)^[m] (one n)) ((kill δ s)^[m] (one n))
    --> ⊢ Cover ((kill δ s)^[m + 1] (one (n + n))) ((kill δ s)^[m + 1] (one n)) ((kill δ s)^[m + 1] (one n))
    simp only [iterate_succ_apply']
    --> ⊢ Cover (kill δ s ((kill δ s)^[m] (one (n + n)))) (kill δ s ((kill δ s)^[m] (one n))) (kill δ s ((kill δ s)^[m] (one n)))
    exact ((cover_wall δ).mul ih).meh (by tame_fn) (by tame_fn) hs

structure Weight (k : (Fin n → ℝ) → ℝ) : Prop where
  good : Good k
  cyc : Cyc k
  pos : ∀ x, 0 < k x

theorem weight_one : Weight (one n) := ⟨good_one, .const 1, fun _ => one_pos⟩

theorem Weight.kill (h : Weight k) (hs : Acute s) (hδ : δ ≤ 1) : Weight (kill δ s k) :=
  ⟨h.1.kill hs, h.2.kill, kill_pos hs hδ h.1.1 h.3⟩

theorem Weight.step (h : Weight k) (hs : Acute s) (hδ : δ ≤ 1) (hf : Tm f) (cf : Cyc f) (bf : ∀ x, f x ^ 2 ≤ C) :
    ∃ F, Reg F ∧ Cyc F ∧ (∀ x, F x ^ 2 ≤ C) ∧
      (Ring.kill δ s (fun x => k x * f x) = fun x => Ring.kill δ s k x * F x) ∧
      ∀ x, Ring.kill δ s k x * (F x ^ 2 + tan s ^ 2 / 2 * gdot F F x) ≤ Ring.kill δ s (fun x => k x * f x ^ 2) x := by
  have tk := h.1.1
  --> tk : Tm k
  have p := (h.kill hs hδ).3
  --> p : ∀ (x : Fin n → ℝ), 0 < Ring.kill δ s k x
  obtain ⟨F, F1, F2, e⟩ : ∃ F, ContDiff ℝ 1 F ∧ Cyc F ∧
      ∀ x, Ring.kill δ s (fun x => k x * f x) x = Ring.kill δ s k x * F x :=
    ⟨fun x => Ring.kill δ s (fun x => k x * f x) x / Ring.kill δ s k x,
      (contDiff_meh hs (by tame_fn)).div (contDiff_meh hs (by tame_fn)) fun x => (p x).ne',
      (h.2.mul cf).kill.map₂ h.2.kill _, fun x => (mul_div_cancel₀ _ (p x).ne').symm⟩
  have b (x) := bessel hs ((good_wall δ).mul h.1) hf F1 (by simp only [mul_assoc]; exact e) (p x)
  --> b : ∀ (x : Fin n → ℝ), meh s (fun x => wall δ x * k x) x * (F x ^ 2 + tan s ^ 2 / 2 * gdot F F x) ≤ meh s (fun x => wall δ x * k x * f x ^ 2) x
  simp only [mul_assoc] at b
  --> b : ∀ (x : Fin n → ℝ), … ≤ meh s (fun x => wall δ x * (k x * f x ^ 2)) x
  have c0 : 0 < tan s ^ 2 / 2 := by obtain ⟨_, _⟩ := hs; rw [tan_eq_sin_div_cos]; /-> left✝ : 0 < sin s;  right✝ : 0 < cos s  ⊢ 0 < (sin s / cos s) ^ 2 / 2 -/ positivity
  have b1 (x) : F x ^ 2 + tan s ^ 2 / 2 * gdot F F x ≤ C := by
    refine le_of_mul_le_mul_left ((b x).trans ?_) (p x)
    --> ⊢ meh s (fun x => wall δ x * (k x * f x ^ 2)) x ≤ meh s (fun x => wall δ x * k x) x * C
    rw [mul_comm, meh, meh, mul_avg]
    --> ⊢ (avg fun z => wall δ (cos s • x + sin s • z) * (k (cos s • x + sin s • z) * f (cos s • x + sin s • z) ^ 2)) ≤ avg fun x_1 => C * (wall δ (cos s • x + sin s • x_1) * k (cos s • x + sin s • x_1))
    have := tame_affine hf; have := tame_affine tk; have := tame_affine (tame_wall (n := n) δ)
    --> this✝¹ : ∀ (y : Fin n → ℝ) (s : ℝ), Tm fun z => f (y + s • z)
    --> this✝ : ∀ (y : Fin n → ℝ) (s : ℝ), Tm fun z => k (y + s • z)
    --> this : ∀ (y : Fin n → ℝ) (s : ℝ), Tm fun z => wall δ (y + s • z)
    refine avg_mono (by tame_fn) (by tame_fn) fun z => ?_
    --> z : Fin n → ℝ  ⊢ … ≤ C * (wall δ (cos s • x + sin s • z) * k (cos s • x + sin s • z))
    rw [← mul_assoc, mul_comm C]
    --> ⊢ wall δ (cos s • x + sin s • z) * k (cos s • x + sin s • z) * f (cos s • x + sin s • z) ^ 2 ≤ wall δ (cos s • x + sin s • z) * k (cos s • x + sin s • z) * C
    exact mul_le_mul_of_nonneg_left (bf _) (mul_nonneg (wall_nonneg _ _) (h.3 _).le)
  have b2 (x) := le_of_add_le_of_nonneg_left (b1 x) (mul_nonneg c0.le (gdot_nonneg F x))
  --> b2 : ∀ (x : Fin n → ℝ), F x ^ 2 ≤ C
  refine ⟨F, ⟨F1, tame_bdd F1.continuous.measurable fun x => abs_le_sqrt (b2 x), fun j =>
    tame_bdd (continuous_pd F1 j).measurable fun x => abs_le_sqrt (le_trans ?_
      ((le_div_iff₀' c0).2 (le_of_add_le_of_nonneg_right (b1 x) (sq_nonneg _))))⟩, F2, b2, funext e, b⟩
  --> j : Fin n;  x : Fin n → ℝ  ⊢ pd j F x ^ 2 ≤ gdot F F x
  exact (sq _).trans_le (Finset.single_le_sum (fun j _ => mul_self_nonneg (pd j F x)) (Finset.mem_univ j))

theorem Weight.decay (h : Weight k) (hs : Acute s) (δ0 : 0 ≤ δ) (hδ : δ ≤ 1) (hf : Tm f) (cf : Cyc f) (bf : ∀ x, f x ^ 2 ≤ C)
    (hg : Tm g) (ht : t ^ 2 ≤ 1 + tan s ^ 2 / 2 * 4) {m : ℕ} (h0 : corr δ s m (one n) (fun x => k x * f x) = 0)
    (a : ℝ) : 2 * (a * t ^ m) * corr δ s m g (fun x => k x * f x)
      ≤ a ^ 2 * corr δ s m (one n) (fun x => k x * f x ^ 2) + corr δ s m (fun x => g x ^ 2) k := by
  induction m generalizing k f a with
  | zero =>
    --> h0 : (corr δ s 0 (one n) fun x => k x * f x) = 0
    --> ⊢ (2 * (a * t ^ 0) * corr δ s 0 g fun x => k x * f x) ≤ (a ^ 2 * corr δ s 0 (one n) fun x => k x * f x ^ 2) + corr δ s 0 (fun x => g x ^ 2) k
    have tk := h.1.1
    --> tk : Tm k
    simp only [corr, iterate_zero, id, one]
    --> ⊢ (2 * (a * t ^ 0) * avg fun x => wall δ x * g x * (k x * f x)) ≤ (a ^ 2 * avg fun x => wall δ x * 1 * (k x * f x ^ 2)) + avg fun x => wall δ x * g x ^ 2 * k x
    merge_avg
    --> ⊢ (avg fun x => 2 * (a * t ^ 0) * (wall δ x * g x * (k x * f x))) ≤ avg fun x => a ^ 2 * (wall δ x * 1 * (k x * f x ^ 2)) + wall δ x * g x ^ 2 * k x
    refine avg_mono (by tame_fn) (by tame_fn) fun x => ?_
    --> x : Fin n → ℝ
    --> ⊢ 2 * (a * t ^ 0) * (wall δ x * g x * (k x * f x)) ≤ a ^ 2 * (wall δ x * 1 * (k x * f x ^ 2)) + wall δ x * g x ^ 2 * k x
    linarith only [mul_nonneg (mul_nonneg (wall_nonneg δ x) (h.3 x).le) (sq_nonneg (a * f x - g x))]
  | succ m ih =>
  --> ih : ∀ {f k : (Fin n → ℝ) → ℝ}, Weight k → Tm f → Cyc f → (∀ (x : Fin n → ℝ), f x ^ 2 ≤ C) → (corr δ s m (one n) fun x => k x * f x) = 0 → ∀ (a : ℝ), (2 * (a * t ^ m) * corr δ s m g fun x => k x * f x) ≤ (a ^ 2 * corr δ s m (one n) fun x => k x * f x ^ 2) + corr δ s m (fun x => g x ^ 2) k
  --> h0 : (corr δ s (m + 1) (one n) fun x => k x * f x) = 0
  --> ⊢ (2 * (a * t ^ (m + 1)) * corr δ s (m + 1) g fun x => k x * f x) ≤ (a ^ 2 * corr δ s (m + 1) (one n) fun x => k x * f x ^ 2) + corr δ s (m + 1) (fun x => g x ^ 2) k
  have tk := h.1.1
  --> tk : Tm k
  have r (f g : (Fin n → ℝ) → ℝ) : corr δ s (m + 1) f g = corr δ s m f (Ring.kill δ s g) := rfl
  obtain ⟨F, F1, F2, F3, e, b⟩ := h.step hs hδ hf cf bf
  --> F : (Fin n → ℝ) → ℝ;  F1 : Reg F;  F2 : Cyc F;  F3 : ∀ (x : Fin n → ℝ), F x ^ 2 ≤ C
  --> e : (Ring.kill δ s fun x => k x * f x) = fun x => Ring.kill δ s k x * F x
  --> b : ∀ (x : Fin n → ℝ), Ring.kill δ s k x * (F x ^ 2 + tan s ^ 2 / 2 * gdot F F x) ≤ Ring.kill δ s (fun x => k x * f x ^ 2) x
  have w := h.kill hs hδ
  --> w : Weight (Ring.kill δ s k)
  have w' := Iterate.rec Weight (weight_one (n := n)) (fun _ h => h.kill hs hδ) m
  --> w' : Weight ((fun x => Ring.kill δ s x)^[m] (one n))
  simp only [r, e] at h0 ⊢
  --> h0 : (corr δ s m (one n) fun x => Ring.kill δ s k x * F x) = 0
  --> ⊢ (2 * (a * t ^ (m + 1)) * corr δ s m g fun x => Ring.kill δ s k x * F x) ≤ a ^ 2 * corr δ s m (one n) (Ring.kill δ s fun x => k x * f x ^ 2) + corr δ s m (fun x => g x ^ 2) (Ring.kill δ s k)
  rw [pow_succ', ← mul_assoc a]
  --> ⊢ (2 * (a * t * t ^ m) * …) ≤ …
  refine (ih w F1.2 F2 F3 h0 _).trans (add_le_add ?_ le_rfl)
  --> ⊢ ((a * t) ^ 2 * corr δ s m (one n) fun x => Ring.kill δ s k x * F x ^ 2) ≤ …
  rw [mul_pow, mul_assoc, corr_comm good_one.1 (by tame_fn), corr_comm good_one.1 (by tame_fn)]
  --> ⊢ a ^ 2 * (t ^ 2 * corr δ s m (fun x => Ring.kill δ s k x * F x ^ 2) (one n)) ≤ a ^ 2 * corr δ s m … (one n)
  refine mul_le_mul_of_nonneg_left ?_ (sq_nonneg a)
  --> ⊢ t ^ 2 * corr δ s m (fun x => Ring.kill δ s k x * F x ^ 2) (one n) ≤ corr δ s m (Ring.kill δ s fun x => k x * f x ^ 2) (one n)
  rw [corr_comm good_one.1 (by tame_fn)] at h0
  --> h0 : corr δ s m (fun x => Ring.kill δ s k x * F x) (one n) = 0
  have P := poincare (((good_wall δ).mul w'.1).mul w.1)
    ((eventually_wall hδ).mono fun x hx => mul_pos (mul_pos (one_pos.trans_eq hx.symm) (w'.3 x)) (w.3 x))
    (fun x hx => by simp only [wall_zero (mt (room_mono δ0) hx), zero_mul]) F1 (((cyc_wall δ).mul w'.2).mul w.2) F2
    ((avg_congr fun x => by ring).trans h0)
  --> P : (4 * avg fun x => wall δ x * (fun x => Ring.kill δ s x)^[m] (one n) x * Ring.kill δ s k x * F x ^ 2) ≤ avg fun x => wall δ x * (fun x => Ring.kill δ s x)^[m] (one n) x * Ring.kill δ s k x * gdot F F x
  refine le_of_add_le_of_nonneg_left ?_ (mul_nonneg (a := tan s ^ 2 / 2) (by positivity) (sub_nonneg.2 P))
  --> ⊢ … + tan s ^ 2 / 2 * ((avg fun x => wall δ x * (fun x => Ring.kill δ s x)^[m] (one n) x * Ring.kill δ s k x * gdot F F x) - 4 * avg fun x => wall δ x * (fun x => Ring.kill δ s x)^[m] (one n) x * Ring.kill δ s k x * F x ^ 2) ≤ …
  unfold corr
  --> ⊢ (t ^ 2 * avg fun x => wall δ x * … x * (Ring.kill δ s)^[m] (one n) x) + … ≤ avg fun x => wall δ x * Ring.kill δ s (fun x => k x * f x ^ 2) x * (Ring.kill δ s)^[m] (one n) x
  merge_avg
  --> ⊢ (avg fun x => t ^ 2 * (wall δ x * (Ring.kill δ s k x * F x ^ 2) * (Ring.kill δ s)^[m] (one n) x) + tan s ^ 2 / 2 * (… - 4 * (… * F x ^ 2))) ≤ …
  refine avg_mono (by tame_fn) (by tame_fn) fun x => ?_
  --> x : Fin n → ℝ
  --> ⊢ t ^ 2 * (wall δ x * (Ring.kill δ s k x * F x ^ 2) * (Ring.kill δ s)^[m] (one n) x) + tan s ^ 2 / 2 * (wall δ x * (fun x => Ring.kill δ s x)^[m] (one n) x * Ring.kill δ s k x * gdot F F x - 4 * (wall δ x * (fun x => Ring.kill δ s x)^[m] (one n) x * Ring.kill δ s k x * F x ^ 2)) ≤ wall δ x * Ring.kill δ s (fun x => k x * f x ^ 2) x * (Ring.kill δ s)^[m] (one n) x
  have p := mul_nonneg (wall_nonneg δ x) (w'.3 x).le
  --> p : 0 ≤ wall δ x * (fun x => Ring.kill δ s x)^[m] (one n) x
  linarith only [mul_le_mul_of_nonneg_left (b x) p,
    mul_le_mul_of_nonneg_left ht (mul_nonneg (mul_nonneg p (w.3 x).le) (sq_nonneg (F x)))]

/-- The survival probability decays at least like `t⁻ᵐ`. -/
def Decay (n : ℕ) [NeZero n] (δ s t : ℝ) : Prop := ∀ l, t ^ (l * 2) * corr δ s (l * 2) (one n) (one n) ≤ 1

theorem Decay.double (h : Decay n δ s t) (hs : Acute s) (t0 : 0 ≤ t) : Decay (n + n) δ s (t * t) := fun l => by
  --> ⊢ (t * t) ^ (l * 2) * corr δ s (l * 2) (one (n + n)) (one (n + n)) ≤ 1
  grw [corr_cover hs, mul_pow, mul_mul_mul_comm]
  --> ⊢ t ^ (l * 2) * corr δ s (l * 2) (one n) (one n) * (t ^ (l * 2) * corr δ s (l * 2) (one n) (one n)) ≤ 1
  refine mul_le_one₀ (h l) (mul_nonneg (by positivity) ?_) (h l)
  --> ⊢ 0 ≤ corr δ s (l * 2) (one n) (one n)
  rw [mul_two, corr_add good_one.1 good_one.1]
  --> ⊢ 0 ≤ corr δ s l ((kill δ s)^[l] (one n)) (one n)
  exact corr_nonneg (s := s) _

theorem Decay.small (h : Decay n δ s t) (C0 : 0 ≤ C) {ε : ℝ} (hε : 0 < ε) : ∃ m, ∀ (f : (Fin n → ℝ) → ℝ) (u : ℝ),
    Tm f → u ^ m * corr δ s m f f ≤ C * corr δ s m (one n) (one n) → t * u * corr δ s 1 f f - corr δ s 0 f f ≤ ε := by
  obtain ⟨l, hl⟩ := pow_unbounded_of_one_lt (C / (2 * ε)) one_lt_two
  --> l : ℕ;  hl : C / (2 * ε) < 2 ^ l
  refine ⟨2 ^ l * 2, fun f u hf H => corr_convex hf (l + 1) (le_add_of_nonneg_of_le (corr_nonneg f) ?_)⟩
  --> f : (Fin n → ℝ) → ℝ;  u : ℝ;  hf : Tm f
  --> H : u ^ (2 ^ l * 2) * corr δ s (2 ^ l * 2) f f ≤ C * corr δ s (2 ^ l * 2) (one n) (one n)
  --> ⊢ (t * u) ^ 2 ^ (l + 1) * corr δ s (2 ^ (l + 1)) f f ≤ 2 ^ (l + 1) * ε
  have : 0 ≤ t ^ (2 ^ l * 2) := pow_mul t .. ▸ sq_nonneg _
  grw [pow_succ, mul_pow, mul_assoc, H, mul_left_comm, h (2 ^ l), pow_succ, ← hl]
  --> ⊢ C * 1 ≤ C / (2 * ε) * 2 * ε
  exact le_of_eq (by field_simp)

theorem Decay.le (h : Decay n δ s t) (hf : Tm f) (bf : ∀ x, |f x| ≤ C) : t * corr δ s 1 f f - corr δ s 0 f f ≤ 0 :=
  le_of_forall_gt_imp_ge_of_dense fun ε hε => by
    --> ⊢ t * corr δ s 1 f f - corr δ s 0 f f ≤ ε
    obtain ⟨m, H⟩ := h.small (mul_self_nonneg C) hε
    --> m : ℕ
    --> H : ∀ (f : (Fin n → ℝ) → ℝ) (u : ℝ), Tm f → u ^ m * corr δ s m f f ≤ C * C * corr δ s m (one n) (one n) → t * u * corr δ s 1 f f - corr δ s 0 f f ≤ ε
    simpa only [mul_one] using H f 1 hf (by simpa using corr_le hf hf good_one.1 bf (by simpa [one]) m)

/-- The symmetric matrix with these entries isn't positive definite. -/
def NotPD (A B C : ℝ) : Prop := 0 < A → A * C ≤ B ^ 2

theorem NotPD.of {A B C : ℝ} (h : ∀ ε > 0, ∃ a b, a ^ 2 + b ^ 2 = 1 ∧ a ^ 2 * A + 2 * a * b * B + b ^ 2 * C ≤ ε) :
    NotPD A B C := fun A0 => by
  --> ⊢ A * C ≤ B ^ 2
  by_contra! hd
  --> hd : B ^ 2 < A * C  ⊢ False
  have p := add_pos A0 (pos_of_mul_pos_right ((sq_nonneg B).trans_lt hd) A0.le)
  --> p : 0 < A + C
  obtain ⟨ε, h0, h1⟩ := exists_pos_mul_lt (sub_pos.2 hd) (A + C)
  --> ε : ℝ;  h0 : 0 < ε;  h1 : (A + C) * ε < A * C - B ^ 2
  obtain ⟨a, b, ab, H⟩ := h ε h0
  --> a b : ℝ;  ab : a ^ 2 + b ^ 2 = 1;  H : a ^ 2 * A + 2 * a * b * B + b ^ 2 * C ≤ ε
  refine h1.not_ge ?_
  --> ⊢ A * C - B ^ 2 ≤ (A + C) * ε
  linear_combination (A + C) * H + sq_nonneg (a * A + b * B) + sq_nonneg (a * B + b * C) - (A * C - B ^ 2) * ab

theorem NotPD.lim {ι : Type*} {l : Filter ι} [l.NeBot] {a b c : ι → ℝ} {A B C : ℝ} (ha : Tendsto a l (𝓝 A))
    (hb : Tendsto b l (𝓝 B)) (hc : Tendsto c l (𝓝 C)) (h : ∀ᶠ i in l, NotPD (a i) (b i) (c i)) : NotPD A B C :=
  fun A0 => le_of_tendsto_of_tendsto (ha.mul hc) (hb.pow 2) ((ha.eventually_const_lt A0).mp h)

theorem NotPD.mul {A B C : ℝ} (h : NotPD A B C) (ht : 0 ≤ t) : NotPD (t * A) (t * B) (t * C) := fun A0 => by
  --> ⊢ t * A * (t * C) ≤ (t * B) ^ 2
  linarith only [mul_le_mul_of_nonneg_left (h (pos_of_mul_pos_right A0 ht)) (sq_nonneg t)]

theorem Decay.gap (h : Decay n δ s t) (hs : Acute s) (δ0 : 0 ≤ δ) (hδ : δ ≤ 1) {u D : ℝ} (hf : Tm f) (hg : Tm g) (cf : Cyc f)
    (cg : Cyc g) (bf : ∀ x, |f x| ≤ C) (bg : ∀ x, |g x| ≤ D) (hu : u ^ 2 ≤ 1 + tan s ^ 2 / 2 * 4) :
    NotPD (t * u * corr δ s 1 f f - corr δ s 0 f f) (t * u * corr δ s 1 f g - corr δ s 0 f g)
      (t * u * corr δ s 1 g g - corr δ s 0 g g) := .of fun ε hε => by
  --> ⊢ ∃ a b, a ^ 2 + b ^ 2 = 1 ∧ a ^ 2 * (t * u * corr δ s 1 f f - corr δ s 0 f f) + 2 * a * b * (t * u * corr δ s 1 f g - corr δ s 0 f g) + b ^ 2 * (t * u * corr δ s 1 g g - corr δ s 0 g g) ≤ ε
  obtain ⟨m, H⟩ := h.small (sq_nonneg (C + D)) hε
  --> m : ℕ
  --> H : ∀ (f : (Fin n → ℝ) → ℝ) (u : ℝ), Tm f → u ^ m * corr δ s m f f ≤ (C + D) ^ 2 * corr δ s m (one n) (one n) → t * u * corr δ s 1 f f - corr δ s 0 f f ≤ ε
  obtain ⟨θ, e⟩ : ∃ θ, -sin θ * corr δ s m f (one n) + cos θ * corr δ s m g (one n) = 0 := by
    let z : ℂ := ⟨corr δ s m f (one n), corr δ s m g (one n)⟩
    refine ⟨z.arg, (?_ : _ * z.re + _ * z.im = _)⟩
    --> ⊢ -sin z.arg * z.re + cos z.arg * z.im = 0
    linear_combination sin z.arg * z.norm_mul_cos_arg - cos z.arg * z.norm_mul_sin_arg
  have tφ := (hf.const_mul (-sin θ)).add (hg.const_mul (cos θ))
  --> tφ : Tm fun x => -sin θ * f x + cos θ * g x
  refine ⟨-sin θ, cos θ, by simp, le_of_eq_of_le (by simp only [corr_quad hf hg]; ring) (H _ u tφ ?_)⟩
  --> ⊢ (u ^ m * corr δ s m (fun x => -sin θ * f x + cos θ * g x) fun x => -sin θ * f x + cos θ * g x) ≤ (C + D) ^ 2 * corr δ s m (one n) (one n)
  have bφ (x) : |(-sin θ * f x + cos θ * g x) ^ 2| ≤ (C + D) ^ 2 := by
    grw [abs_pow, abs_add_le, abs_mul, abs_mul, abs_neg, abs_sin_le_one, abs_cos_le_one, one_mul, one_mul,
      add_le_add (bf x) (bg x)]
  have o := (good_one (n := n)).1
  --> o : Tm (one n)
  rw [← corr_lin hf hg o, corr_comm tφ o] at e
  --> e : (corr δ s m (one n) fun x => -sin θ * f x + cos θ * g x) = 0
  have h1 := weight_one.decay hs δ0 hδ tφ (cf.map₂ cg (-sin θ * · + cos θ * ·)) (fun x => le_of_abs_le (bφ x)) tφ hu
    (by simpa only [one, one_mul] using e) 1
  --> h1 : (2 * (1 * u ^ m) * corr δ s m (fun x => -sin θ * f x + cos θ * g x) fun x => one n x * (-sin θ * f x + cos θ * g x)) ≤ (1 ^ 2 * corr δ s m (one n) fun x => one n x * (-sin θ * f x + cos θ * g x) ^ 2) + corr δ s m (fun x => (-sin θ * f x + cos θ * g x) ^ 2) (one n)
  have h2 := corr_le (δ := δ) (s := s) (C := 1) (tφ.pow 2) o o bφ (by simp [one]) m
  --> h2 : corr δ s m (fun x => (-sin θ * f x + cos θ * g x) ^ 2) (one n) ≤ (C + D) ^ 2 * 1 * corr δ s m (one n) (one n)
  have h3 := corr_le (δ := δ) (s := s) o (tφ.pow 2) o (fun _ => abs_one.le) (fun x => (bφ x).trans (mul_one _).ge) m
  --> h3 : (corr δ s m (one n) fun x => (-sin θ * f x + cos θ * g x) ^ 2) ≤ 1 * (C + D) ^ 2 * corr δ s m (one n) (one n)
  simp only [one, one_mul] at h1
  --> h1 : (2 * u ^ m * corr δ s m … fun x => -sin θ * f x + cos θ * g x) ≤ (1 ^ 2 * corr δ s m (one n) fun x => (-sin θ * f x + cos θ * g x) ^ 2) + …
  linarith only [h1, h2, h3]

end

end W.Ring
end

section -- W.Ring.Rate
/-! From the quadratic form to the killed chain and back. Temple's inequality. -/

namespace W.Ring
open MeasureTheory Real Crit Filter Topology Function

variable {n : ℕ} [NeZero n] {f g : (Fin n → ℝ) → ℝ} {δ E E' : ℝ}

/-- `E` is a lower bound for `L` on symmetric functions. -/
def Low (n : ℕ) [NeZero n] (E : ℝ) : Prop := ∀ f : (Fin n → ℝ) → ℝ, RTest f → Cyc f → excess E f f ≤ 0

/-- `E` is a lower bound for the rate of killing. -/
def Rate (n : ℕ) [NeZero n] (E : ℝ) : Prop := ∀ δ > 0, ∀ᶠ s in 𝓝[>] 0, Decay n δ s (exp (E * (s ^ 2 / 4)))

theorem Low.penal (h : Low n E) (hE : E' < E) (hδ : 0 < δ) : ∃ M, ∀ f : (Fin n → ℝ) → ℝ, Reg f → Cyc f →
    (E' + M) * avg (fun x => wall δ x * f x * f x) ≤ avg (gdot f f) + M * avg fun x => f x ^ 2 := by
  obtain ⟨θ, θ1 : θ < 1, θ0, hθ⟩ : ∃ θ : ℝ, θ ∈ Set.Iio 1 ∧ 0 < θ ∧ E' < θ * E :=
    (eventually_mem_nhdsWithin.and (nhdsWithin_le_nhds (a := 1) ((eventually_gt_nhds one_pos).and
      (((continuous_mul_const E).tendsto' 1 E (one_mul E)).eventually_const_lt hE)))).exists
  obtain ⟨χ, c, cy, le, χ0, χ1⟩ : ∃ χ : (Fin n → ℝ) → ℝ, ContDiff ℝ 1 χ ∧ Cyc χ ∧ (∀ x, χ x ∈ unitInterval) ∧
      (∀ᶠ δ in 𝓝[>] 0, ∀ x, x ∉ room δ → χ x = 0) ∧ ∀ x ∈ room δ, χ x = 1 := by
    have p := half_pos hδ
    --> p : 0 < δ / 2
    let φ (t) := smoothTransition ((t - δ / 2) / (δ / 2))
    exact ⟨_, contDiff_comp_gap (contDiff_prod fun j _ => (smoothTransition.contDiff (n := 1)).comp
      (((contDiff_apply ℝ ℝ j).sub contDiff_const).div_const _)),
      .of_gap (f := fun g => ∏ j, φ (g j)) fun g => Equiv.prod_comp (.addRight 1) fun j => φ (g j),
      fun x => unitInterval.prod_mem fun j _ => ⟨smoothTransition.nonneg _, smoothTransition.le_one _⟩,
      eventually_of_mem (Ioc_mem_nhdsGT p) fun ε hε x hx => (not_forall.1 (mt (room_mono hε.2) hx)).elim fun j hj =>
        Finset.prod_eq_zero (Finset.mem_univ j) (smoothTransition.zero_of_nonpos
          (div_nonpos_of_nonpos_of_nonneg (sub_nonpos.2 (not_lt.1 hj)) p.le)),
      fun x hx => Finset.prod_eq_one fun j _ => smoothTransition.one_of_one_le
        ((one_le_div p).2 (by linarith only [hx j]))⟩
  have c0 := c.continuous
  --> c0 : Continuous χ
  have c1 := continuous_pd c
  --> c1 : ∀ (j : Fin n), Continuous (pd j χ)
  obtain ⟨M, hM⟩ := Invar.bdd (f := fun x => gdot χ χ x / (1 - θ) - θ * E * χ x ^ 2)
    (fun x t => by simp only [gdot, cy.1 x t, cy.1.pd _ x t]) (by unfold gdot; /-> ⊢ Continuous fun x => (∑ j, pd j χ x * pd j χ x) / (1 - θ) - θ * E * χ x ^ 2 -/ fun_prop)
  --> M : ℝ;  hM : ∀ x ∈ room 0, |gdot χ χ x / (1 - θ) - θ * E * χ x ^ 2| ≤ M
  have b (x) : gdot χ χ x / (1 - θ) - θ * E * χ x ^ 2 ≤ |M| - (E' + |M|) * wall δ x := by
    rcases wall_cases δ x with ⟨hx, e⟩ | ⟨-, e⟩
    --> hx : x ∈ room δ;  e : wall δ x = 1
    · have : χ =ᶠ[𝓝 x] fun _ => 1 := ((isOpen_room δ).eventually_mem hx).mono χ1
      --> this : χ =ᶠ[𝓝 x] fun x => 1
      simpa [gdot, pd, this.fderiv_eq, χ1 x hx, e] using hθ.le
    --> e : wall δ x = 0
    rw [e, mul_zero, sub_zero]
    --> ⊢ gdot χ χ x / (1 - θ) - θ * E * χ x ^ 2 ≤ |M|
    by_cases hx : x ∈ room 0
    --> hx : x ∈ room 0
    · exact (le_of_abs_le (hM x hx)).trans (le_abs_self M)
    --> hx : x ∉ room 0
    · simp [gdot, outside_zero χ0 hx]
  refine ⟨|M|, fun f hf cf => ?_⟩
  --> f : (Fin n → ℝ) → ℝ;  hf : Reg f;  cf : Cyc f
  --> ⊢ ((E' + |M|) * avg fun x => wall δ x * f x * f x) ≤ avg (gdot f f) + |M| * avg fun x => f x ^ 2
  have i := (cy.mul cf).1
  --> i : Invar fun x => χ x * f x
  have t := RTest.of (c.mul hf.1) (i.bdd (c.mul hf.1).continuous) (fun j => (i.pd j).tame (continuous_pd (c.mul hf.1) j))
    (χ0.mono fun δ H x hx => mul_eq_zero_of_left (H x hx) _)
  --> t : RTest fun x => χ x * f x
  refine le_of_le_add_of_nonpos_left ?_ (mul_nonpos_of_nonneg_of_nonpos θ0.le (h _ t (cy.mul cf)))
  --> ⊢ … ≤ (avg (gdot f f) + |M| * avg fun x => f x ^ 2) + θ * excess E (fun x => χ x * f x) fun x => χ x * f x
  have t0 := t.1.2
  --> t0 : Tm fun x => χ x * f x
  have t1 := t.1
  --> t1 : Reg fun x => χ x * f x
  rw [excess_eq t.3]
  --> ⊢ … ≤ … + θ * ((E * avg fun x => χ x * f x * (χ x * f x)) - avg (gdot (fun x => χ x * f x) fun x => χ x * f x))
  merge_avg
  --> ⊢ (avg fun x => (E' + |M|) * (wall δ x * f x * f x)) ≤ avg fun x => gdot f f x + |M| * f x ^ 2 + θ * (E * (χ x * f x * (χ x * f x)) - gdot (fun x => χ x * f x) (fun x => χ x * f x) x)
  refine avg_mono (by tame_fn) (by tame_fn) fun x => ?_
  --> x : Fin n → ℝ  ⊢ (E' + |M|) * (wall δ x * f x * f x) ≤ …
  suffices θ * gdot (fun x => χ x * f x) (fun x => χ x * f x) x ≤ χ x ^ 2 * gdot f f x + f x ^ 2 * gdot χ χ x / (1 - θ) by
    --> this : θ * gdot (fun x => χ x * f x) (fun x => χ x * f x) x ≤ χ x ^ 2 * gdot f f x + f x ^ 2 * gdot χ χ x / (1 - θ)
    linear_combination this + f x ^ 2 * b x + mul_le_of_le_one_left (gdot_nonneg f x) (pow_le_one₀ (n := 2) (le x).1 (le x).2)
  simp only [gdot, ((grad c x).mul (grad hf.1 x)).2, Finset.mul_sum, Finset.sum_div, ← Finset.sum_add_distrib]
  --> ⊢ ∑ i, θ * ((χ x * pd i f x + f x * pd i χ x) * (χ x * pd i f x + f x * pd i χ x)) ≤ ∑ x_1, (χ x ^ 2 * (pd x_1 f x * pd x_1 f x) + f x ^ 2 * (pd x_1 χ x * pd x_1 χ x) / (1 - θ))
  refine Finset.sum_le_sum fun j _ => ?_
  --> j : Fin n;  x✝ : j ∈ Finset.univ
  --> ⊢ θ * ((χ x * pd j f x + f x * pd j χ x) * (χ x * pd j f x + f x * pd j χ x)) ≤ χ x ^ 2 * (pd j f x * pd j f x) + f x ^ 2 * (pd j χ x * pd j χ x) / (1 - θ)
  rw [← sub_le_iff_le_add', le_div_iff₀ (sub_pos.2 θ1)]
  --> ⊢ (… - χ x ^ 2 * (pd j f x * pd j f x)) * (1 - θ) ≤ f x ^ 2 * (pd j χ x * pd j χ x)
  linarith only [sq_nonneg ((1 - θ) * χ x * pd j f x - θ * f x * pd j χ x),
    mul_nonneg (sub_pos.2 θ1).le (sq_nonneg (f x * pd j χ x))]

theorem tendsto_rate (E : ℝ) : Tendsto (fun s : ℝ => exp (E * (s ^ 2 / 4))) (𝓝[>] 0) (𝓝 1) ∧
    Tendsto (fun s : ℝ => (s ^ 2 / 4)⁻¹ * (exp (E * (s ^ 2 / 4)) - 1)) (𝓝[>] 0) (𝓝 E) := by
  have l : Tendsto (fun s : ℝ => s ^ 2 / 4) (𝓝[>] 0) (𝓝 0) :=
    tendsto_nhdsWithin_of_tendsto_nhds (Continuous.tendsto' (by fun_prop) _ _ (by simp))
  exact ⟨by simpa using (l.const_mul E).rexp, by
    --> ⊢ Tendsto (fun s => (s ^ 2 / 4)⁻¹ * (rexp (E * (s ^ 2 / 4)) - 1)) (𝓝[>] 0) (𝓝 E)
    simpa [comp_def] using (hasDerivAt_const_mul (x := 0) E).exp.tendsto_slope_zero_right.comp
      (tendsto_nhdsWithin_iff.2 ⟨l, eventually_nhdsWithin_of_forall fun s hs => Set.mem_Ioi.2 (div_pos (pow_pos hs 2) four_pos)⟩)⟩

theorem eventually_rate (h : E' < E) : ∀ᶠ s in 𝓝[>] 0, exp (E' * (s ^ 2 / 4)) ^ 2 ≤ 1 + tan s ^ 2 / 2 * E := by
  filter_upwards [eventually_acute, (tendsto_rate (E' + E')).2.eventually_lt
    (((hasDerivAt_tan (x := 0) (by simp)).tendsto_slope_zero_right.pow 2).mul_const (E + E))
    (by simpa using add_lt_add h h)] with s ⟨hs, _⟩ H
  --> s : ℝ;  hs : 0 < s;  right✝ : Acute s
  --> H : (s ^ 2 / 4)⁻¹ * (rexp ((E' + E') * (s ^ 2 / 4)) - 1) < (s⁻¹ • (tan (0 + s) - tan 0)) ^ 2 * (E + E)
  rw [inv_mul_lt_iff₀ (by positivity), add_mul, exp_add, ← sq, sub_lt_iff_lt_add', zero_add, tan_zero, smul_eq_mul] at H
  --> H : rexp (E' * (s ^ 2 / 4)) ^ 2 < 1 + s ^ 2 / 4 * ((s⁻¹ * (tan s - 0)) ^ 2 * (E + E))
  exact H.le.trans_eq (by field_simp; /-> ⊢ (4 + (tan s - 0) ^ 2 * E * (1 + 1)) * 2 = 4 * (2 + tan s ^ 2 * E) -/ ring)

theorem Low.rate (h : Low n E) (hE : E' < E) : Rate n E' := fun δ hδ => by
  --> ⊢ ∀ᶠ (s : ℝ) in 𝓝[>] 0, Decay n δ s (rexp (E' * (s ^ 2 / 4)))
  obtain ⟨E₁, h1, h2⟩ := exists_between hE
  --> E₁ : ℝ;  h1 : E' < E₁;  h2 : E₁ < E
  obtain ⟨M, hM⟩ := h.penal h2 hδ
  --> M : ℝ
  --> hM : ∀ (f : (Fin n → ℝ) → ℝ), Reg f → Cyc f → ((E₁ + M) * avg fun x => wall δ x * f x * f x) ≤ avg (gdot f f) + M * avg fun x => f x ^ 2
  filter_upwards [eventually_acute, eventually_rate h1, nhdsWithin_le_nhds
    (((((continuousAt_tan (x := 0)).2 (by simp)).tendsto.pow 2).div_const 2 |>.mul_const M).eventually_le_const
      (u := 1) (by simp))] with s ⟨_, hs⟩ ht (hτ : _ ≤ _) l
  --> s : ℝ;  left✝ : 0 < s;  hs : Acute s;  ht : rexp (E' * (s ^ 2 / 4)) ^ 2 ≤ 1 + tan s ^ 2 / 2 * E₁
  --> hτ : tan s ^ 2 / 2 * M ≤ 1;  l : ℕ
  --> ⊢ rexp (E' * (s ^ 2 / 4)) ^ (l * 2) * corr δ s (l * 2) (one n) (one n) ≤ 1
  rw [pow_mul', mul_two, corr_add good_one.1 good_one.1, corr]
  --> ⊢ ((rexp (E' * (s ^ 2 / 4)) ^ 2) ^ l * avg fun x => wall δ x * (kill δ s)^[l] (one n) x * (kill δ s)^[l] (one n) x) ≤ 1
  generalize ht' : exp _ ^ 2 = t at ht ⊢
  --> t : ℝ;  ht' : rexp (E' * (s ^ 2 / 4)) ^ 2 = t;  ht : t ≤ 1 + tan s ^ 2 / 2 * E₁
  --> ⊢ (t ^ l * avg fun x => wall δ x * (kill δ s)^[l] (one n) x * (kill δ s)^[l] (one n) x) ≤ 1
  have t0 : 0 ≤ t := ht' ▸ sq_nonneg _
  have le {f : (Fin n → ℝ) → ℝ} (hf : Tm f) : avg (fun x => wall δ x * f x * f x) ≤ avg fun x => f x ^ 2 :=
    avg_mono (by tame_fn) (by tame_fn) fun x => by linear_combination f x ^ 2 * wall_le δ x
  induction l with
  --> ⊢ (t ^ 0 * avg fun x => wall δ x * (kill δ s)^[0] (one n) x * (kill δ s)^[0] (one n) x) ≤ 1
  | zero => simpa [one, avg_const] using le good_one.1
  | succ l ih =>
  --> ih : (t ^ l * avg fun x => wall δ x * (kill δ s)^[l] (one n) x * (kill δ s)^[l] (one n) x) ≤ 1
  --> ⊢ (t ^ (l + 1) * avg fun x => wall δ x * (kill δ s)^[l + 1] (one n) x * (kill δ s)^[l + 1] (one n) x) ≤ 1
  rw [pow_succ, mul_assoc, iterate_succ_apply']
  --> ⊢ t ^ l * (t * avg fun x => wall δ x * kill δ s ((kill δ s)^[l] (one n)) x * kill δ s ((kill δ s)^[l] (one n)) x) ≤ 1
  refine (mul_le_mul_of_nonneg_left ?_ (pow_nonneg t0 l)).trans ih
  --> ⊢ … ≤ avg fun x => wall δ x * (kill δ s)^[l] (one n) x * (kill δ s)^[l] (one n) x
  have tg : Tm ((kill δ s)^[l] (one n)) := by tame_fn
  have cg : Cyc ((kill δ s)^[l] (one n)) := Iterate.rec Cyc (.const 1) (fun _ h => h.kill) l
  generalize (kill δ s)^[l] (one n) = g at tg cg ⊢
  --> g : (Fin n → ℝ) → ℝ;  tg : Tm g;  cg : Cyc g
  --> ⊢ (t * avg fun x => wall δ x * kill δ s g x * kill δ s g x) ≤ avg fun x => wall δ x * g x * g x
  have tw := (tame_wall δ).mul tg
  --> tw : Tm fun x => wall δ x * g x
  have r : Reg (kill δ s g) := reg_meh hs tw
  have b (x) := bessel (k := fun _ => 1) (x := x) hs good_one tw r.1 (by simp [meh_const, kill]) (by simp [meh_const])
  --> b : ∀ (x : Fin n → ℝ), meh s (fun x => 1) x * (kill δ s g x ^ 2 + tan s ^ 2 / 2 * gdot (kill δ s g) (kill δ s g) x) ≤ meh s (fun x => 1 * (wall δ x * g x) ^ 2) x
  simp only [meh_const, one_mul] at b
  --> b : ∀ (x : Fin n → ℝ), kill δ s g x ^ 2 + … ≤ meh s (fun x => (wall δ x * g x) ^ 2) x
  replace b := avg_mono (by tame_fn) (by tame_fn) b
  --> b : (avg fun x => …) ≤ avg (meh s fun x => (wall δ x * g x) ^ 2)
  rw [avg_meh (tw.pow 2), ← add_avg (by tame_fn) (by tame_fn), ← mul_avg] at b
  --> b : (avg fun x => kill δ s g x ^ 2) + tan s ^ 2 / 2 * avg (gdot (kill δ s g) (kill δ s g)) ≤ avg fun x => (wall δ x * g x) ^ 2
  refine le_trans ?_ (b.trans_eq (avg_congr fun x => by rcases wall_cases δ x with e | e <;> simp [e.2, sq]))
  --> ⊢ … ≤ (avg fun x => kill δ s g x ^ 2) + tan s ^ 2 / 2 * avg (gdot (kill δ s g) (kill δ s g))
  refine (mul_le_mul_of_nonneg_right ht (corr_nonneg (δ := δ) (s := s) (kill δ s g))).trans ?_
  --> ⊢ (1 + tan s ^ 2 / 2 * E₁) * corr δ s 0 (kill δ s g) (kill δ s g) ≤ …
  rw [corr, iterate_zero, id]
  --> ⊢ ((1 + tan s ^ 2 / 2 * E₁) * avg fun x => wall δ x * kill δ s g x * kill δ s g x) ≤ …
  linear_combination tan s ^ 2 / 2 * hM _ r cg.kill + mul_le_mul_of_nonneg_right hτ (sub_nonneg.2 (le r.2))

theorem Rate.double (h : Rate n E) : Rate (n + n) (E + E) := fun δ hδ => by
  --> ⊢ ∀ᶠ (s : ℝ) in 𝓝[>] 0, Decay (n + n) δ s (rexp ((E + E) * (s ^ 2 / 4)))
  filter_upwards [h δ hδ, eventually_acute] with s h hs
  --> s : ℝ;  h : Decay n δ s (rexp (E * (s ^ 2 / 4)));  hs : 0 < s ∧ Acute s
  rw [add_mul, exp_add]
  --> ⊢ Decay (n + n) δ s (rexp (E * (s ^ 2 / 4)) * rexp (E * (s ^ 2 / 4)))
  exact h.double hs.2 (exp_nonneg _)

theorem tendsto_corr (hf : RTest f) (hg : RTest g) (E : ℝ) : ∀ᶠ δ in 𝓝[>] 0,
    Tendsto (fun s => (s ^ 2 / 4)⁻¹ * (exp (E * (s ^ 2 / 4)) * corr δ s 1 f g - corr δ s 0 f g)) (𝓝[>] 0)
      (𝓝 (excess E f g)) := by
  have w {f : (Fin n → ℝ) → ℝ} (hf : RTest f) : ∀ᶠ δ in 𝓝[>] 0, ∀ x, wall δ x * f x = f x :=
    hf.3.mono fun δ H x => by rcases wall_cases δ x with e | e <;> simp [e, H x]
  filter_upwards [w hf, w hg] with δ ef eg
  --> δ : ℝ;  ef : ∀ (x : Fin n → ℝ), wall δ x * f x = f x;  eg : ∀ (x : Fin n → ℝ), wall δ x * g x = g x
  have := ((tendsto_rate E).2.mul_const (avg fun x => f x * g x)).sub
    (((tendsto_rate E).1.mul (tendsto_meh (.const 1) hf.1 hg.1)).const_mul 2)
  --> this : Tendsto (fun x => ((x ^ 2 / 4)⁻¹ * (rexp (E * (x ^ 2 / 4)) - 1) * avg fun x => f x * g x) - 2 * (rexp (E * (x ^ 2 / 4)) * ((x ^ 2)⁻¹ * avg fun x_1 => 1 * (meh x (fun x => f x * g x) x_1 - f x_1 * meh x g x_1 - g x_1 * meh x f x_1 + f x_1 * g x_1)))) (𝓝[>] 0) (𝓝 ((E * avg fun x => f x * g x) - 2 * (1 * (1 / 2 * avg fun x => 1 * gdot f g x))))
  have tf := hf.1.2
  --> tf : Tm f
  have tg := hg.1.2
  --> tg : Tm g
  convert this using 2 with s
  --> s : ℝ
  --> ⊢ … = ((s ^ 2 / 4)⁻¹ * (rexp (E * (s ^ 2 / 4)) - 1) * avg fun x => f x * g x) - 2 * (rexp (E * (s ^ 2 / 4)) * ((s ^ 2)⁻¹ * avg fun x => 1 * (meh s (fun x => f x * g x) x - f x * meh s g x - g x * meh s f x + f x * g x)))
  · simp only [corr, iterate_one, iterate_zero, id, kill, ef, eg, one_mul]
    --> ⊢ (s ^ 2 / 4)⁻¹ * ((rexp (E * (s ^ 2 / 4)) * avg fun x => f x * meh s (fun x => g x) x) - avg fun x => f x * g x) = … - 2 * (rexp (E * (s ^ 2 / 4)) * ((s ^ 2)⁻¹ * avg fun x => … + f x * g x))
    rw [← add_avg, ← sub_avg, ← sub_avg, avg_meh, meh_symm tg tf]
    --> ⊢ … = … - 2 * (rexp (E * (s ^ 2 / 4)) * ((s ^ 2)⁻¹ * ((((avg fun x => f x * g x) - avg fun x => f x * meh s g x) - avg fun x => f x * meh s g x) + avg fun x => f x * g x)))
    · ring
    --> ⊢ Tm fun x => f x * g x
    all_goals tame_fn
  --> ⊢ excess E f g = (E * avg fun x => f x * g x) - 2 * (1 * (1 / 2 * avg fun x => 1 * gdot f g x))
  · rw [excess, ravg_eq_avg, ravg_eq_avg]
    --> ⊢ (E * avg fun x => f x * g x) - avg (gdot f g) = …
    · simp
    --> ⊢ ∀ x ∉ room 0, gdot f g x = 0
    all_goals intro x hx; simp [gdot, outside_zero hf.3 hx]

theorem Rate.le (h : Rate n E) (hf : Dom f) : excess E f f ≤ 0 := hf.excess_le fun f t => by
  --> ⊢ excess E f f ≤ 0
  obtain ⟨δ, l, hδ⟩ := ((tendsto_corr t t E).and self_mem_nhdsWithin).exists
  --> δ : ℝ
  --> l : Tendsto (fun s => (s ^ 2 / 4)⁻¹ * (rexp (E * (s ^ 2 / 4)) * corr δ s 1 f f - corr δ s 0 f f)) (𝓝[>] 0) (𝓝 (excess E f f))
  --> hδ : 0 < δ
  exact le_of_tendsto l ((h δ hδ).mono fun s hs =>
    mul_nonpos_of_nonneg_of_nonpos (by positivity) (hs.le t.1.2 t.2.choose_spec))

theorem Rate.gap (h : Rate n E) (hE : E' < E + 4) (hf : Dom f) (cf : Cyc f) (hg : RTest g) (cg : Cyc g) :
    NotPD (excess E' f f) (excess E' f g) (excess E' g g) := by
  obtain ⟨F, t, c, a, a'⟩ := hf.approx
  --> F : ℕ → (Fin n → ℝ) → ℝ;  t : ∀ (k : ℕ), RTest (F k);  c : ∀ (k : ℕ), Cyc f → Cyc (F k)
  --> a : Approx F f;  a' : ∀ (j : Fin n), Approx (fun k => pd j (F k)) (pd j f)
  have d (k) := (t k).dom
  --> d : ∀ (k : ℕ), Dom (F k)
  refine .lim (a.excess a' d a a' d _) (a.excess a' d (.const hg.dom.tame) (fun j => .const (hg.dom.3 j))
    (fun _ => hg.dom) _) tendsto_const_nhds (.of_forall fun k => ?_)
  --> k : ℕ  ⊢ NotPD (excess E' (F k) (F k)) (excess E' (F k) g) (excess E' g g)
  obtain ⟨δ, l1, l2, l3, δ0, δ1⟩ := ((tendsto_corr (t k) (t k) E').and ((tendsto_corr (t k) hg E').and
    ((tendsto_corr hg hg E').and (Ioc_mem_nhdsGT one_pos)))).exists
  --> δ : ℝ
  --> l1 : Tendsto (fun s => (s ^ 2 / 4)⁻¹ * (rexp (E' * (s ^ 2 / 4)) * corr δ s 1 (F k) (F k) - corr δ s 0 (F k) (F k))) (𝓝[>] 0) (𝓝 (excess E' (F k) (F k)))
  --> l2 : Tendsto (fun s => (s ^ 2 / 4)⁻¹ * (rexp (E' * (s ^ 2 / 4)) * corr δ s 1 (F k) g - corr δ s 0 (F k) g)) (𝓝[>] 0) (𝓝 (excess E' (F k) g))
  --> l3 : Tendsto (fun s => (s ^ 2 / 4)⁻¹ * (rexp (E' * (s ^ 2 / 4)) * corr δ s 1 g g - corr δ s 0 g g)) (𝓝[>] 0) (𝓝 (excess E' g g))
  --> δ0 : 0 < δ;  δ1 : δ ≤ 1
  refine .lim l1 l2 l3 ?_
  --> ⊢ ∀ᶠ (i : ℝ) in 𝓝[>] 0, NotPD ((i ^ 2 / 4)⁻¹ * (rexp (E' * (i ^ 2 / 4)) * corr δ i 1 (F k) (F k) - corr δ i 0 (F k) (F k))) ((i ^ 2 / 4)⁻¹ * (rexp (E' * (i ^ 2 / 4)) * corr δ i 1 (F k) g - corr δ i 0 (F k) g)) ((i ^ 2 / 4)⁻¹ * (rexp (E' * (i ^ 2 / 4)) * corr δ i 1 g g - corr δ i 0 g g))
  filter_upwards [h δ δ0, eventually_acute, eventually_rate (sub_lt_iff_lt_add'.2 hE)] with s h hs hu
  --> s : ℝ;  h : Decay n δ s (rexp (E * (s ^ 2 / 4)));  hs : 0 < s ∧ Acute s
  --> hu : rexp ((E' - E) * (s ^ 2 / 4)) ^ 2 ≤ 1 + tan s ^ 2 / 2 * 4
  --> ⊢ NotPD ((s ^ 2 / 4)⁻¹ * (rexp (E' * (s ^ 2 / 4)) * corr δ s 1 (F k) (F k) - corr δ s 0 (F k) (F k))) ((s ^ 2 / 4)⁻¹ * (rexp (E' * (s ^ 2 / 4)) * corr δ s 1 (F k) g - corr δ s 0 (F k) g)) ((s ^ 2 / 4)⁻¹ * (rexp (E' * (s ^ 2 / 4)) * corr δ s 1 g g - corr δ s 0 g g))
  refine .mul ?_ (by positivity)
  --> ⊢ NotPD (rexp (E' * (s ^ 2 / 4)) * corr δ s 1 (F k) (F k) - corr δ s 0 (F k) (F k)) (rexp (E' * (s ^ 2 / 4)) * corr δ s 1 (F k) g - corr δ s 0 (F k) g) (rexp (E' * (s ^ 2 / 4)) * corr δ s 1 g g - corr δ s 0 g g)
  simpa only [← exp_add, ← add_mul, add_sub_cancel] using
    h.gap hs.2 δ0.le δ1 (t k).1.2 hg.1.2 (c k cf) cg (t k).2.choose_spec hg.2.choose_spec hu

theorem Rate.temple {m v b e : ℝ} (h : Rate n E') (hf : RingTrial f) (h0 : 0 < Z0 f) (h1 : Z1 E f = m * Z0 f)
    (h2 : Z2 E f ≤ v * Z0 f) (hb : n * E + (m + b) < E' + 4) (p : 0 < b + e) (hv : v < b * e) :
    Low n (n * E + m - e) := fun g hg cg => by
  --> ⊢ excess (↑n * E + m - e) g g ≤ 0
  have H := h.gap hb hf.dom (.of_gap hf.3) hg cg
  --> H : NotPD (excess (↑n * E + (m + b)) (fun x => f (Ring.gap x)) fun x => f (Ring.gap x)) (excess (↑n * E + (m + b)) (fun x => f (Ring.gap x)) g) (excess (↑n * E + (m + b)) g g)
  rw [ring_parts hf.1 cg.1 hg.1.1 fun x j e => (outside_zero hg.3 fun h => (h j).ne' e).1] at H
  --> H : NotPD … (ravg fun x => g x * ((↑n * E + (m + b)) * f (Ring.gap x) - ringL f (Ring.gap x))) (excess (↑n * E + (m + b)) g g)
  have tw := (hf.dom.tame.const_mul (n * E + (m + b))).sub (tame_ringL hf.1)
  --> tw : TameOn (room 0) fun x => (↑n * E + (m + b)) * f (Ring.gap x) - ringL f (Ring.gap x)
  have lt := hf.residual E (m + b)
  --> lt : (ravg fun x => ((↑n * E + (m + b)) * f (Ring.gap x) - ringL f (Ring.gap x)) ^ 2) = (√π)⁻¹ ^ n * ((m + b) ^ 2 * Z0 f - 2 * (m + b) * Z1 E f + Z2 E f)
  have tg := hg.dom
  --> tg : Dom g
  replace lt := lt.trans_lt (c := (b + e) * excess (n * E + (m + b)) (fun x => f (Ring.gap x)) fun x => f (Ring.gap x)) (by
    --> ⊢ (√π)⁻¹ ^ n * ((m + b) ^ 2 * Z0 f - 2 * (m + b) * Z1 E f + Z2 E f) < (b + e) * excess (↑n * E + (m + b)) (fun x => f (Ring.gap x)) fun x => f (Ring.gap x)
    rw [hf.excess, h1]
    --> ⊢ (√π)⁻¹ ^ n * ((m + b) ^ 2 * Z0 f - 2 * (m + b) * (m * Z0 f) + Z2 E f) < (b + e) * ((√π)⁻¹ ^ n * ((m + b) * Z0 f - m * Z0 f))
    linear_combination (√π)⁻¹ ^ n * (h2 + Z0 f * hv + Z0 f * sq_nonneg m))
  --> lt : … < (b + e) * excess (↑n * E + (m + b)) (fun x => f (Ring.gap x)) fun x => f (Ring.gap x)
  obtain ⟨w, hw⟩ : ∃ w : (Fin n → ℝ) → ℝ, ∀ x, (n * E + (m + b)) * f (Ring.gap x) - ringL f (Ring.gap x) = w x :=
    ⟨_, fun _ => rfl⟩
  simp only [hw] at H tw lt
  --> H : NotPD … (ravg fun x => g x * w x) (excess (↑n * E + (m + b)) g g)
  --> tw : TameOn (room 0) fun x => w x;  lt : (ravg fun x => w x ^ 2) < …
  generalize excess _ (fun x => f (Ring.gap x)) _ = A at H lt
  --> A : ℝ;  H : NotPD A (ravg fun x => g x * w x) (excess (↑n * E + (m + b)) g g)
  --> lt : (ravg fun x => w x ^ 2) < (b + e) * A
  have p' := (ravg_sq w).trans_lt lt
  --> p' : 0 < (b + e) * A
  have A0 := pos_of_mul_pos_right p' p.le
  --> A0 : 0 < A
  have := (H A0).trans ((ravg_cauchy tg.tame tw).trans (mul_le_mul_of_nonneg_left lt.le (ravg_sq g)))
  --> this : A * excess (↑n * E + (m + b)) g g ≤ (ravg fun x => g x ^ 2) * ((b + e) * A)
  refine le_of_mul_le_mul_left ?_ A0
  --> ⊢ A * excess (↑n * E + m - e) g g ≤ A * 0
  simp only [excess, ← sq] at this ⊢
  --> this : A * (((↑n * E + (m + b)) * ravg fun x => g x ^ 2) - ravg (gdot g g)) ≤ (ravg fun x => g x ^ 2) * ((b + e) * A)
  --> ⊢ A * (((↑n * E + m - e) * ravg fun x => g x ^ 2) - ravg (gdot g g)) ≤ A * 0
  linarith only [this]

theorem Rate.improve {m v : ℝ} (h : Rate n E') (hE : n * E - 3.99 ≤ E') (hf : RingTrial f) (h0 : 0 < Z0 f)
    (h1 : m * Z0 f ≤ Z1 E f) (h2 : Z2 E f ≤ v * Z0 f) (small : v ≤ 1 / 10 ^ 8) {y : ℝ}
    (hy : y < n * E + m - v / 3.9999) : Rate n y := by
  have e := (div_mul_cancel₀ (Z1 E f) h0.ne').symm
  --> e : Z1 E f = Z1 E f / Z0 f * Z0 f
  rw [← le_div_iff₀ h0] at h1
  --> h1 : m ≤ Z1 E f / Z0 f
  generalize Z1 E f / Z0 f = x at e h1
  --> x : ℝ;  e : Z1 E f = x * Z0 f;  h1 : m ≤ x
  have r := nonneg_of_mul_nonneg_right ((ravg_sq _).trans_eq (hf.residual E 1e-4)) (by positivity)
  --> r : 0 ≤ 1e-4 ^ 2 * Z0 f - 2 * 1e-4 * Z1 E f + Z2 E f
  have hx : x ≤ 1e-4 := le_of_mul_le_mul_right (by linarith only [r, e, h2, mul_le_mul_of_nonneg_right small h0.le]) h0
  obtain ⟨z, z1, z2⟩ := exists_between hy
  --> z : ℝ;  z1 : y < z;  z2 : z < ↑n * E + m - v / 3.9999
  have r1 := (h.temple (b := 0.009) (e := 1e-5) hf h0 e h2 (by linarith only [hx, hE]) (by norm_num)
    (by linarith only [small])).rate (sub_lt_self _ (by norm_num : (0 : ℝ) < 1e-5))
  --> r1 : Rate n (↑n * E + x - 1e-5 - 1e-5)
  have v0 := nonneg_of_mul_nonneg_left ((nonneg_of_mul_nonneg_right ((ravg_sq _).trans_eq (hf.residual E 0))
    (by positivity)).trans (le_of_eq_of_le (by ring) h2)) h0
  --> v0 : 0 ≤ v
  norm_num at z2
  --> z2 : z < ↑n * E + m - v / (39999 / 10000)
  exact (r1.temple (b := 3.9999) (e := n * E + x - z) hf h0 e h2 (by linarith only) (by linarith only [z2, h1, v0])
    (by linarith only [z2, h1])).rate (by rwa [sub_sub_cancel])

end W.Ring
end

section -- W.Ring.Barta
/-! A lower bound for the ring of four particles, from a positive supersolution in Bernstein form. -/

namespace W.Ring
open MeasureTheory Real Crit Filter Topology

noncomputable section

variable {n d : ℕ} {P : (Fin n → ℝ) → ℝ} {g : Fin n → ℝ} {E : ℝ} (c : (Fin n → ℕ) → ℝ)

theorem barta [NeZero n] (hP : ContDiff ℝ 2 P) (h : ∀ x ∈ room 0, 0 < P (gap x) ∧ E * P (gap x) ≤ ringL P (gap x)) :
    Low n E := fun f t cf => by
  --> ⊢ excess E f f ≤ 0
  have cP := contDiff_comp_gap (hP.of_le one_le_two)
  --> cP : ContDiff ℝ 1 fun x => P (gap x)
  obtain ⟨q, c, i, e⟩ : ∃ q, ContDiff ℝ 1 q ∧ Invar q ∧ ∀ x, q x * P (gap x) = f x :=
    ⟨fun x => f x / P (gap x), contDiff_iff_contDiffAt.2 fun x => (em _).elim
      (fun hx => t.1.1.contDiffAt.div cP.contDiffAt (h x hx).1.ne') fun hx =>
      (contDiffAt_const (c := 0)).congr_of_eventuallyEq ((locally_zero t.3 hx).mono fun _ h => div_eq_zero_iff.2 (.inl h)),
      fun x t => by simp only [cf.1 x t, gap_shift],
      fun x => div_mul_cancel_of_imp fun e => (outside_zero t.3 fun hx => (h x hx).1.ne' e).1⟩
  have ig : Invar fun x => q x * f x := fun x t => congrArg₂ (· * ·) (i x t) (cf.1 x t)
  have z (x j) (e : gap x j = 0) : q x * f x = 0 := mul_eq_zero_of_right _ (outside_zero t.3 fun h => (h j).ne' e).1
  refine le_trans (sub_le_sub (congrArg _ (ravg_congr fun x => by beta_reduce; rw [← e]; ring)).le
    (integral_mono (integrableOn_room (TameOn.sum _ fun j _ => (((invar_gap P).pd j).tame (continuous_pd cP j)).mul
      ((ig.dom (c.mul t.1.1) z).3 j))) (integrableOn_room (t.dom.gdot t.dom)) fun x => Finset.sum_le_sum fun j _ => ?_))
    ((ring_parts hP ig (c.mul t.1.1) z E).trans_le (setIntegral_nonpos measurableSet_room fun x hx => ?_))
  --> x : Fin n → ℝ;  j : Fin n;  x✝ : j ∈ Finset.univ
  --> ⊢ pd j (fun x => P (gap x)) x * pd j (fun x => q x * f x) x ≤ pd j f x * pd j f x
  · rw [((grad c x).mul (grad t.1.1 x)).2, ← funext e, ((grad c x).mul (grad cP x)).2]
    --> ⊢ pd j (fun x => P (gap x)) x * (q x * (q x * pd j (fun x => P (gap x)) x + P (gap x) * pd j q x) + (fun x => q x * P (gap x)) x * pd j q x) ≤ (q x * pd j (fun x => P (gap x)) x + P (gap x) * pd j q x) * (q x * pd j (fun x => P (gap x)) x + P (gap x) * pd j q x)
    linarith only [sq_nonneg (P (gap x) * pd j q x)]
  --> x : Fin n → ℝ;  hx : x ∈ room 0  ⊢ q x * f x * (E * P (gap x) - ringL P (gap x)) ≤ 0
  obtain ⟨h0, h1⟩ := h x hx
  --> h0 : 0 < P (gap x);  h1 : E * P (gap x) ≤ ringL P (gap x)
  rw [← e]
  --> ⊢ q x * (q x * P (gap x)) * (E * P (gap x) - ringL P (gap x)) ≤ 0
  linear_combination q x ^ 2 * P (gap x) * h1

def bsh (j : Fin n) : ((Fin n → ℕ) → ℝ) →ₗ[ℝ] (Fin n → ℕ) → ℝ := .funLeft ℝ ℝ (· + Pi.single j 1)

theorem bsh_apply (j : Fin n) (α : Fin n → ℕ) : bsh j c α = c (α + Pi.single j 1) := rfl

theorem bsh_comm (i j : Fin n) : bsh i (bsh j c) = bsh j (bsh i c) := funext fun _ => congrArg c (add_right_comm ..)

def bern (g : Fin n → ℝ) : ℕ → ((Fin n → ℕ) → ℝ) →ₗ[ℝ] ℝ
  | 0 => .proj 0
  | d + 1 => ∑ j, g j • (bern g d ∘ₗ bsh j)

theorem bern_succ : bern g (d + 1) c = ∑ j, g j * bern g d (bsh j c) := LinearMap.sum_apply ..

theorem contDiff_bern : ContDiff ℝ 2 (bern · d c) := by
  induction d generalizing c with
  --> ⊢ ContDiff ℝ 2 fun x => (bern x 0) c
  | zero => exact contDiff_const (c := c 0)
  --> ih : ∀ (c : (Fin n → ℕ) → ℝ), ContDiff ℝ 2 fun x => (bern x d) c
  --> ⊢ ContDiff ℝ 2 fun x => (bern x (d + 1)) c
  | succ d ih => simp only [bern_succ]; /-> ⊢ ContDiff ℝ 2 fun x => ∑ j, x j * (bern x d) ((bsh j) c) -/ exact .sum fun j _ => (contDiff_apply ℝ ℝ j).mul (ih _)

theorem bern_pred (j : Fin n) : ∑ i, g i * (d * bern g (d - 1) (bsh j (bsh i c))) = d * bern g d (bsh j c) := by
  simp only [mul_left_comm (g _), ← Finset.mul_sum, bsh_comm c j]
  --> ⊢ ↑d * ∑ i, g i * (bern g (d - 1)) ((bsh i) ((bsh j) c)) = ↑d * (bern g d) ((bsh j) c)
  cases d <;> simp [bern_succ]

theorem grad_bern (d : ℕ) (g : Fin n → ℝ) : HasGrad (bern · d c) (fun j => d * bern g (d - 1) (bsh j c)) g := by
  induction d generalizing c with
  --> ⊢ HasGrad (fun x => (bern x 0) c) (fun j => ↑0 * (bern g (0 - 1)) ((bsh j) c)) g
  | zero => simpa [bern] using HasGrad.const (c 0) g
  | succ d ih =>
    --> ih : ∀ (c : (Fin n → ℕ) → ℝ), HasGrad (fun x => (bern x d) c) (fun j => ↑d * (bern g (d - 1)) ((bsh j) c)) g
    --> ⊢ HasGrad (fun x => (bern x (d + 1)) c) (fun j => ↑(d + 1) * (bern g (d + 1 - 1)) ((bsh j) c)) g
    rw [funext fun g => bern_succ c]
    --> ⊢ HasGrad (fun g => ∑ j, g j * (bern g d) ((bsh j) c)) (fun j => ↑(d + 1) * (bern g (d + 1 - 1)) ((bsh j) c)) g
    simpa [Finset.sum_add_distrib, bern_pred, add_mul] using HasGrad.sum fun i => (HasGrad.coord i g).mul (ih (bsh i c))

theorem bern_euler (j : Fin n) : bern g d (fun α => α j * c α) = g j * (d * bern g (d - 1) (bsh j c)) := by
  induction d generalizing c with
  --> ⊢ ((bern g 0) fun α => ↑(α j) * c α) = g j * (↑0 * (bern g (0 - 1)) ((bsh j) c))
  | zero => simp [bern]
  | succ d ih =>
    --> ih : ∀ (c : (Fin n → ℕ) → ℝ), ((bern g d) fun α => ↑(α j) * c α) = g j * (↑d * (bern g (d - 1)) ((bsh j) c))
    --> ⊢ ((bern g (d + 1)) fun α => ↑(α j) * c α) = g j * (↑(d + 1) * (bern g (d + 1 - 1)) ((bsh j) c))
    have e (i) : bsh i (fun α => α j * c α) = (fun α => α j * bsh i c α) + if j = i then bsh i c else 0 := by
      ext α; /-> α : Fin n → ℕ  ⊢ (bsh i) (fun α => ↑(α j) * c α) α = ((fun α => ↑(α j) * (bsh i) c α) + if j = i then (bsh i) c else 0) α -/ split_ifs with h <;> simp [bsh_apply, h, add_mul]
    simp [bern_succ, e, ih, mul_add, Finset.sum_add_distrib, fun i => mul_left_comm (g i) (g j) (d * bern g (d - 1) (bsh j (bsh i c))),
      ← Finset.mul_sum, bern_pred, apply_ite (bern g d), add_mul]

def bup (α : Fin n → ℕ) : ℝ := ∑ j, α j * c (α - Pi.single j 1)

theorem bern_bup : bern g (d + 1) (bup c) = (∑ j, g j) * ((d + 1) * bern g d c) := by
  have e (j) : bsh j (fun α => c (α - Pi.single j 1)) = c := funext fun α => congrArg c (add_tsub_cancel_right ..)
  unfold bup
  --> ⊢ ((bern g (d + 1)) fun α => ∑ j, ↑(α j) * c (α - Pi.single j 1)) = (∑ j, g j) * ((↑d + 1) * (bern g d) c)
  rw [← Finset.sum_fn, map_sum]
  --> ⊢ (∑ x, (bern g (d + 1)) fun α => ↑(α x) * c (α - Pi.single x 1)) = (∑ j, g j) * ((↑d + 1) * (bern g d) c)
  simp only [bern_euler, e, Finset.sum_mul, Nat.cast_succ, Nat.add_sub_cancel]

theorem bern_pos [NeZero n] (hg : ∀ j, 0 < g j) (h : ∀ α, ∑ j, α j = d → 0 < c α) : 0 < bern g d c := by
  induction d generalizing c with
  --> h : ∀ (α : Fin n → ℕ), ∑ j, α j = 0 → 0 < c α  ⊢ 0 < (bern g 0) c
  | zero => exact h 0 Finset.sum_const_zero
  | succ d ih =>
    --> ih : ∀ (c : (Fin n → ℕ) → ℝ), (∀ (α : Fin n → ℕ), ∑ j, α j = d → 0 < c α) → 0 < (bern g d) c
    --> h : ∀ (α : Fin n → ℕ), ∑ j, α j = d + 1 → 0 < c α  ⊢ 0 < (bern g (d + 1)) c
    rw [bern_succ]
    --> ⊢ 0 < ∑ j, g j * (bern g d) ((bsh j) c)
    exact Finset.sum_pos (fun j _ => mul_pos (hg j) (ih _ fun α e => h _ (by simpa [Finset.sum_add_distrib])))
      Finset.univ_nonempty

theorem low_of_bern [NeZero n] (h : ∀ α, ∑ j, α j = d + 2 → 0 < c α ∧
    bup ((2 / n : ℝ) • ∑ j, bsh j c + (50 / 81 / n ^ 2 : ℝ) • bup (∑ j, bsh j (bsh j c - bsh (j + 1) c))) α
      < (2 * (d + 2) - E) * c α) : Low n E := barta (contDiff_bern c (d := d + 2)) fun x hx => by
  --> ⊢ 0 < (bern (gap x) (d + 2)) c ∧ E * (bern (gap x) (d + 2)) c ≤ ringL (fun x => (bern x (d + 2)) c) (gap x)
  refine ⟨bern_pos c hx fun α e => (h α e).1, sub_nonneg.1 ((bern_pos ((_ : ℝ) • c - bup _) hx fun α e =>
    sub_pos.2 (h α e).2).le.trans_eq ?_)⟩
  --> ⊢ (bern (gap x) (d + 2)) ((2 * (↑d + 2) - E) • c - bup ((2 / ↑n) • ∑ j, (bsh j) c + (50 / 81 / ↑n ^ 2) • bup (∑ j, (bsh j) ((bsh j) c - (bsh (j + 1)) c)))) = … - E * (bern (gap x) (d + 2)) c
  have s : ∑ j, gap x j = n * (9 / 5) := by
    simp [gap, Finset.sum_add_distrib, show ∑ j, x (j + 1) = _ from Equiv.sum_comp (.addRight 1) x]
  simp only [ringL, fun j => funext fun g => (grad_bern c (d + 2) g).2 j, ((grad_bern _ _ _).const_mul _).2,
    map_sub, map_smul, map_add, map_sum, bern_bup, smul_eq_mul, s, Nat.add_succ_sub_one, add_zero, mul_assoc, sub_mul,
    Finset.sum_add_distrib, Finset.sum_sub_distrib, ← Finset.mul_sum, mul_left_comm (gap x _), ← bern_succ]
  have : (n : ℝ) ≠ 0 := NeZero.ne _
  push_cast; field_simp; ring

/-! The check is written with the kernel's primitives, and `memo` makes it cache the values. -/

local infixl:65 " +ₙ " => Nat.add
local infixl:65 " -ₙ " => Nat.sub
local infixl:70 " *ₙ " => Nat.mul
local notation "w₀" => nat_lit 1
local notation "w₁" => nat_lit 32
local notation "w₂" => nat_lit 1024

def memo (f : ℕ → ℕ) (k : ℕ) : ℕ := Nat.rec (f 0) (fun k _ => f k.succ +ₙ nat_lit 0) k

theorem memo_eq (f : ℕ → ℕ) (k : ℕ) : memo f k = f k := by cases k <;> rfl

def tabRow (k : ℕ) : ℕ := (table.getD (k.div w₁) []).getD (k.mod w₁) 0

def tab0 (k : ℕ) : ℕ := ((memo tabRow (k.div w₁)).shiftRight (w₁ *ₙ k.mod w₁)).mod (nat_lit 4294967296)

variable (T : ℕ → ℕ) (K : ℕ)

def tab1 (k : ℕ) : ℕ := memo T (k +ₙ w₀) +ₙ memo T (k +ₙ w₁) +ₙ memo T (k +ₙ w₂) +ₙ T k

def tab2 (k : ℕ) : ℕ := K +ₙ (memo T (k +ₙ w₀ +ₙ w₀) +ₙ memo T (k +ₙ w₁ +ₙ w₁) +ₙ memo T (k +ₙ w₂ +ₙ w₂) +ₙ T k) -ₙ
  (memo T (k +ₙ w₀ +ₙ w₁) +ₙ memo T (k +ₙ w₁ +ₙ w₂) +ₙ memo T (k +ₙ w₂) +ₙ memo T (k +ₙ w₀))

def tab3 (a b c d k : ℕ) : ℕ := nat_lit 648 *ₙ memo (tab1 T) k +ₙ nat_lit 50 *ₙ
  (a *ₙ memo (tab2 T K) (k -ₙ w₀) +ₙ b *ₙ memo (tab2 T K) (k -ₙ w₁) +ₙ c *ₙ memo (tab2 T K) (k -ₙ w₂) +ₙ d *ₙ memo (tab2 T K) k)

def tab4 (a b c d k : ℕ) : ℕ := memo T k *ₙ (nat_lit 78255 *ₙ memo T k +ₙ nat_lit 46500 *ₙ K -ₙ
  (a *ₙ tab3 T K (a -ₙ w₀) b c d (k -ₙ w₀) +ₙ b *ₙ tab3 T K a (b -ₙ w₀) c d (k -ₙ w₁) +ₙ
    c *ₙ tab3 T K a b (c -ₙ w₀) d (k -ₙ w₂) +ₙ d *ₙ tab3 T K a b c (d -ₙ w₀) k))

def splits (m : ℕ) (p : ℕ → ℕ → Bool) : Bool := Nat.rec true (fun i r => Bool.rec false r (p i (m -ₙ i))) (m +ₙ w₀)

theorem splits_spec {a b : ℕ} {p : ℕ → ℕ → Bool} (h : splits (b + a) p) : p a b := by
  have k (q : ℕ → Bool) (m) (hm : a < m) : (Nat.rec true (fun i r => Bool.rec false r (q i)) m : Bool) → q a := by
    induction hm with
    --> ⊢ Nat.rec true (fun i r => Bool.rec false r (q i)) a.succ = true → q a = true
    | refl => dsimp only; /-> ⊢ Bool.rec false (Nat.rec true (fun i r => Bool.rec false r (q i)) a) (q a) = true → q a = true -/ cases q a <;> simp
    --> a✝ : a.succ.le m;  ih : Nat.rec true (fun i r => Bool.rec false r (q i)) m = true → q a = true
    --> ⊢ Nat.rec true (fun i r => Bool.rec false r (q i)) m.succ = true → q a = true
    | @step m _ ih => dsimp only; cases q m; /-> ⊢ Bool.rec false (Nat.rec true (fun i r => Bool.rec false r (q i)) m) false = true → q a = true -/ exacts [nofun, ih]
  simpa using k _ _ (Nat.lt_succ_of_le (a.le_add_left b)) h

def tabOK : Bool := splits (nat_lit 31) fun c m => splits m fun b m => splits m fun a d =>
  Nat.ble w₀ (tab4 T K a b c d (a +ₙ (b *ₙ w₁ +ₙ c *ₙ w₂)))

theorem low_of_tab (h : tabOK T K) : Low 4 (233 / 144) := by
  obtain ⟨w, hw⟩ : ∃ w : Fin 4 → ℕ, w = ![w₀, w₁, w₂, 0] := ⟨_, rfl⟩
  have sub {α : Fin 4 → ℕ} {i} (h : α i ≠ 0) (w) : (α - Pi.single i 1) ⬝ᵥ w = α ⬝ᵥ w - w i := by
    refine Nat.eq_sub_of_add_eq ?_
    --> ⊢ (α - Pi.single i 1) ⬝ᵥ w + w i = α ⬝ᵥ w
    rw [← single_one_dotProduct i w, ← add_dotProduct, tsub_add_cancel_of_le]
    --> ⊢ Pi.single i 1 ≤ α
    exact update_le_iff.2 ⟨Nat.pos_of_ne_zero h, fun _ _ => Nat.zero_le _⟩
  have up {c} {α : Fin 4 → ℕ} {d} (e : ∑ j, α j = d + 1) (F : Fin 4 → ℕ) (s K : ℝ)
      (h : ∀ i, ∑ j, (α - Pi.single i 1 : Fin 4 → ℕ) j = d → (α - Pi.single i 1) ⬝ᵥ w = α ⬝ᵥ w - w i →
        c (α - Pi.single i 1) ≤ F i * s - K) : bup c α ≤ (∑ i, α i * F i : ℕ) * s - (d + 1 : ℕ) * K := by
    simp only [← e, Nat.cast_sum, Nat.cast_mul, Finset.sum_mul, ← Finset.sum_sub_distrib, mul_assoc, ← mul_sub]
    --> ⊢ bup c α ≤ ∑ x, ↑(α x) * (↑(F x) * s - K)
    refine Finset.sum_le_sum fun i _ => ?_
    --> i : Fin 4;  x✝ : i ∈ Finset.univ  ⊢ ↑(α i) * c (α - Pi.single i 1) ≤ ↑(α i) * (↑(F i) * s - K)
    by_cases h0 : α i = 0
    --> h0 : α i = 0
    · simp [h0]
    --> h0 : ¬α i = 0
    exact mul_le_mul_of_nonneg_left (h i (by rw [← dotProduct_one, sub h0, dotProduct_one, e]; rfl) (sub h0 w)) (Nat.cast_nonneg _)
  refine low_of_bern (d := 29) (fun α => T (α ⬝ᵥ w)) fun α e => ?_
  --> α : Fin 4 → ℕ;  e : ∑ j, α j = 29 + 2
  --> ⊢ 0 < ↑(T (α ⬝ᵥ w)) ∧ bup (((2 / ↑4) • ∑ j, (bsh j) fun α => ↑(T (α ⬝ᵥ w))) + (50 / 81 / ↑4 ^ 2) • bup (∑ j, (bsh j) (((bsh j) fun α => ↑(T (α ⬝ᵥ w))) - (bsh (j + 1)) fun α => ↑(T (α ⬝ᵥ w))))) α < (2 * (↑29 + 2) - 233 / 144) * ↑(T (α ⬝ᵥ w))
  rw [tabOK, show nat_lit 31 = α 3 + α 0 + α 1 + α 2 from e.symm.trans (by rw [Fin.sum_univ_four]; ring)] at h
  --> h : (splits (α 3 + α 0 + α 1 + α 2) fun c m => splits m fun b m => splits m fun a d => Nat.ble 1 (tab4 T K a b c d (a +ₙ (b *ₙ 32 +ₙ c *ₙ 1024)))) = true
  iterate 3 replace h := splits_spec h
  --> h : Nat.ble 1 (tab4 T K (α 0) (α 1) (α 2) (α 3) (α 0 +ₙ (α 1 *ₙ 32 +ₙ α 2 *ₙ 1024))) = true
  rw [Nat.ble_eq, show α 0 +ₙ (α 1 *ₙ w₁ +ₙ α 2 *ₙ w₂) = α ⬝ᵥ w by simp [hw, dotProduct, Fin.sum_univ_four, add_assoc]] at h
  --> h : 1 ≤ tab4 T K (α 0) (α 1) (α 2) (α 3) (α ⬝ᵥ w)
  rw [tab4, memo_eq, Nat.mul_eq, Nat.sub_eq] at h
  --> h : 1 ≤ T (α ⬝ᵥ w) * (78255 *ₙ T (α ⬝ᵥ w) +ₙ 46500 *ₙ K - (α 0 *ₙ tab3 T K (α 0 -ₙ 1) (α 1) (α 2) (α 3) (α ⬝ᵥ w -ₙ 1) +ₙ α 1 *ₙ tab3 T K (α 0) (α 1 -ₙ 1) (α 2) (α 3) (α ⬝ᵥ w -ₙ 32) +ₙ α 2 *ₙ tab3 T K (α 0) (α 1) (α 2 -ₙ 1) (α 3) (α ⬝ᵥ w -ₙ 1024) +ₙ α 3 *ₙ tab3 T K (α 0) (α 1) (α 2) (α 3 -ₙ 1) (α ⬝ᵥ w)))
  refine ⟨Nat.cast_pos.2 (Nat.pos_of_mul_pos_right h), ?_⟩
  --> ⊢ bup (((2 / ↑4) • ∑ j, (bsh j) fun α => ↑(T (α ⬝ᵥ w))) + (50 / 81 / ↑4 ^ 2) • bup (∑ j, (bsh j) (((bsh j) fun α => ↑(T (α ⬝ᵥ w))) - (bsh (j + 1)) fun α => ↑(T (α ⬝ᵥ w))))) α < (2 * (↑29 + 2) - 233 / 144) * ↑(T (α ⬝ᵥ w))
  replace h := Nat.lt_of_sub_pos (Nat.pos_of_mul_pos_left h)
  --> h : … +ₙ … < 78255 *ₙ T (α ⬝ᵥ w) +ₙ 46500 *ₙ K
  generalize hk : α ⬝ᵥ w = k at h ⊢
  --> k : ℕ;  hk : α ⬝ᵥ w = k
  --> h : α 0 *ₙ tab3 T K (α 0 -ₙ 1) (α 1) (α 2) (α 3) (k -ₙ 1) +ₙ α 1 *ₙ tab3 T K (α 0) (α 1 -ₙ 1) (α 2) (α 3) (k -ₙ 32) +ₙ α 2 *ₙ tab3 T K (α 0) (α 1) (α 2 -ₙ 1) (α 3) (k -ₙ 1024) +ₙ α 3 *ₙ tab3 T K (α 0) (α 1) (α 2) (α 3 -ₙ 1) k < 78255 *ₙ T k +ₙ 46500 *ₙ K
  --> ⊢ … < (2 * (↑29 + 2) - 233 / 144) * ↑(T k)
  obtain ⟨F, hF⟩ : ∃ F : Fin 4 → ℕ, ∀ i, F i = 648 * ∑ j, T (k - w i + w j) +
    50 * ∑ j, (α - Pi.single i 1 : Fin 4 → ℕ) j * tab2 T K (k - w i - w j) := ⟨_, fun _ => rfl⟩
  replace h : ∑ i, α i * F i < 78255 * T k + 46500 * K := by
    simpa [hF, Fin.sum_univ_four, hw, tab3, tab1, memo_eq] using h
  refine (up e F (1 / 1296) (1500 * K / 1296) fun i e hi => ?_).trans_lt
    ((sub_lt_sub_right (mul_lt_mul_of_pos_right (Nat.cast_lt.2 h) (by norm_num)) _).trans_eq (by push_cast; /-> ⊢ (78255 * ↑(T k) + 46500 * ↑K) * (1 / 1296) - 31 * (1500 * ↑K / 1296) = (2 * (29 + 2) - 233 / 144) * ↑(T k) -/ ring))
  --> i : Fin 4;  e : ∑ j, (α - Pi.single i 1) j = 29 + 1;  hi : (α - Pi.single i 1) ⬝ᵥ w = α ⬝ᵥ w - w i
  --> ⊢ … (α - Pi.single i 1) ≤ ↑(F i) * (1 / 1296) - 1500 * ↑K / 1296
  rw [hF, Pi.add_apply, Pi.smul_apply, Pi.smul_apply, smul_eq_mul, smul_eq_mul]
  --> ⊢ 2 / ↑4 * (∑ j, (bsh j) fun α => ↑(T (α ⬝ᵥ w))) (α - Pi.single i 1) + 50 / 81 / ↑4 ^ 2 * bup … (α - Pi.single i 1) ≤ ↑(648 * ∑ j, T (k - w i + w j) + 50 * ∑ j, (α - Pi.single i 1) j * tab2 T K (k - w i - w j)) * (1 / 1296) - 1500 * ↑K / 1296
  grw [up e (fun j => tab2 T K (k - w i - w j)) 1 K fun j _ hj => ?_] <;>
    simp only [Finset.sum_apply, bsh_apply, Pi.sub_apply (bsh _ _), add_dotProduct, single_one_dotProduct, hi, hk]
  --> ⊢ 2 / ↑4 * ∑ c, ↑(T (k - w i + w c)) + 50 / 81 / ↑4 ^ 2 * (↑(∑ i_1, (α - Pi.single i 1) i_1 * tab2 T K (k - w i - w i_1)) * 1 - ↑(29 + 1) * ↑K) ≤ ↑(648 * ∑ j, T (k - w i + w j) + 50 * ∑ i_1, (α - Pi.single i 1) i_1 * tab2 T K (k - w i - w i_1)) * (1 / 1296) - 1500 * ↑K / 1296
  · push_cast; /-> ⊢ 2 / 4 * ∑ c, ↑(T (k - w i + w c)) + 50 / 81 / 4 ^ 2 * ((∑ x, ↑((α - Pi.single i 1) x) * ↑(tab2 T K (k - w i - w x))) * 1 - 30 * ↑K) ≤ (648 * ∑ x, ↑(T (k - w i + w x)) + 50 * ∑ x, ↑((α - Pi.single i 1) x) * ↑(tab2 T K (k - w i - w x))) * (1 / 1296) - 1500 * ↑K / 1296 -/ linarith only
  --> j : Fin 4;  x✝ : ∑ j_1, (α - Pi.single i 1 - Pi.single j 1) j_1 = 29
  --> hj : (α - Pi.single i 1 - Pi.single j 1) ⬝ᵥ w = (α - Pi.single i 1) ⬝ᵥ w - w j
  --> ⊢ ∑ c, (↑(T ((α - Pi.single i 1 - Pi.single j 1) ⬝ᵥ w + w c + w c)) - ↑(T ((α - Pi.single i 1 - Pi.single j 1) ⬝ᵥ w + w c + w (c + 1)))) ≤ ↑(tab2 T K (k - w i - w j)) * 1 - ↑K
  rw [hj, hi, hk, tab2, Nat.sub_eq]
  --> ⊢ ∑ c, (↑(T (k - w i - w j + w c + w c)) - ↑(T (k - w i - w j + w c + w (c + 1)))) ≤ ↑(K +ₙ (memo T (k - w i - w j +ₙ 1 +ₙ 1) +ₙ memo T (k - w i - w j +ₙ 32 +ₙ 32) +ₙ memo T (k - w i - w j +ₙ 1024 +ₙ 1024) +ₙ T (k - w i - w j)) - (memo T (k - w i - w j +ₙ 1 +ₙ 32) +ₙ memo T (k - w i - w j +ₙ 32 +ₙ 1024) +ₙ memo T (k - w i - w j +ₙ 1024) +ₙ memo T (k - w i - w j +ₙ 1))) * 1 - ↑K
  grw [← (sub_le_iff_le_add.2 (mod_cast le_tsub_add) : ∀ {a b : ℕ}, (a - b : ℝ) ≤ (a - b : ℕ))]
  --> ⊢ … ≤ (↑(K +ₙ …) - ↑…) * 1 - ↑K
  simp [Fin.sum_univ_four, hw, memo_eq]
  linarith only

theorem tab_ok : tabOK tab0 (nat_lit 1000000000) := by decide +kernel

theorem Rate.pow [NeZero n] (h : Rate n (n * E)) (k : ℕ) : Rate (n * 2 ^ k) ((n * 2 ^ k : ℕ) * E) := by
  induction k with
  --> ⊢ Rate (n * 2 ^ 0) (↑(n * 2 ^ 0) * E)
  | zero => simpa only [pow_zero, mul_one]
  --> ih : Rate (n * 2 ^ k) (↑(n * 2 ^ k) * E)  ⊢ Rate (n * 2 ^ (k + 1)) (↑(n * 2 ^ (k + 1)) * E)
  | succ k ih => simpa only [pow_succ, mul_two, mul_add, Nat.cast_add, add_mul] using ih.double

theorem rate_apriori [NeZero n] (k : ℕ) (h : n = 4 * 2 ^ k) : Rate n (n * 0.404513) := by
  subst h
  --> ⊢ Rate (4 * 2 ^ k) (↑(4 * 2 ^ k) * 0.404513)
  exact ((low_of_tab _ _ tab_ok).rate (by norm_num)).pow k

end

end W.Ring
end

section -- W.Ring.Lower
/-! The lower bound. -/

namespace W.Ring
open MeasureTheory Real Crit Filter Topology Problem

variable {n : ℕ} [NeZero n] {f : (Fin n → ℝ) → ℝ} {E E' m v : ℝ}

theorem Rate.box (h : Rate n E) (R : ℝ) : Box n R (-R) (E + n) := fun φ t supp => by
  --> ⊢ (E + ↑n) * ∫ (x : Fin n → ℝ), φ x ^ 2 ≤ energy n φ
  have c : ContDiff ℝ 1 fun u => exp (2⁻¹ * ∑ j, u j ^ 2) * φ (u + site) := by have := t.1; /-> this : ContDiff ℝ 1 φ -/ fun_prop
  have hc : HasCompactSupport fun u => exp (2⁻¹ * ∑ j, u j ^ 2) * φ (u + site) :=
    (t.2.comp_homeomorph (.addRight site)).mul_left
  have r := Reg.of_compact c hc
  --> r : Reg fun u => rexp (2⁻¹ * ∑ j, u j ^ 2) * φ (u + site)
  have z (u) (hu : exp (2⁻¹ * ∑ j, u j ^ 2) * φ (u + site) ≠ 0) : u ∈ room 0 := by
    obtain ⟨n, rfl⟩ := Nat.exists_eq_succ_of_ne_zero (NeZero.ne n)
    --> h : Rate n.succ E;  φ : (Fin n.succ → ℝ) → ℝ
    --> supp : ∀ (x : Fin n.succ → ℝ), φ x ≠ 0 → ∀ (j : Fin n.succ), -R < x j ∧ x j < 9 / 5 * ↑n.succ + -R
    --> u : Fin n.succ → ℝ
    replace hu := right_ne_zero_of_mul hu
    --> hu : φ (u + site) ≠ 0
    have := add_lt_add (supp _ hu 0).1 (supp _ hu (.last n)).2
    --> this : -R + (u + site) (Fin.last n) < (u + site) 0 + (9 / 5 * ↑n.succ + -R)
    simp only [Pi.add_apply, site, Fin.val_zero, Fin.val_last, Nat.cast_succ, Nat.cast_zero] at this
    --> this : -R + (u (Fin.last n) + 9 / 5 * ↑n) < u 0 + 9 / 5 * 0 + (9 / 5 * (↑n + 1) + -R)
    exact (room_iff u).2 ⟨t.3 _ hu, by linarith only [this]⟩
  refine (energy_gauss c hc (fun u => by simp [exp_neg]) E).1 ?_
  --> ⊢ (E * avg fun x => rexp (2⁻¹ * ∑ j, x j ^ 2) * φ (x + site) * (rexp (2⁻¹ * ∑ j, x j ^ 2) * φ (x + site))) ≤ avg (gdot (fun u => rexp (2⁻¹ * ∑ j, u j ^ 2) * φ (u + site)) fun u => rexp (2⁻¹ * ∑ j, u j ^ 2) * φ (u + site))
  rw [← ravg_eq_avg fun u hu => mul_eq_zero_of_left (Not.imp_symm (z u) hu) _]
  --> ⊢ (E * ravg fun u => … * (rexp (2⁻¹ * ∑ j, u j ^ 2) * φ (u + site))) ≤ avg (gdot (fun u => …) fun u => rexp (2⁻¹ * ∑ j, u j ^ 2) * φ (u + site))
  exact (sub_nonpos.1 (h.le (.of_compact c hc z))).trans
    (setIntegral_le_integral (integrable_gam (tame_gdot r r)) (.of_forall (gdot_nonneg _)))

theorem Rate.value (h : Rate n (n * E)) : E + 1 ≤ value := le_value_of_box fun k =>
  ⟨_, k.lt_two_pow_self.le.trans (Nat.le_mul_of_pos_left _ (NeZero.pos n)), mul_add_one _ E ▸ (h.pow k).box⟩

theorem Rate.lower (h : Rate n E') (hE : n * E - 3.99 ≤ E') (hf : RingTrial f) (h0 : 0 < Z0 f) (h1 : n * m * Z0 f ≤ Z1 E f)
    (h2 : Z2 E f ≤ n * v * Z0 f) (small : n * v ≤ 1 / 10 ^ 8) : 1 + E + m - v / 3.9999 ≤ _root_.value :=
  le_of_forall_lt_imp_le_of_dense fun y hy => sub_add_cancel y 1 ▸ (h.improve hE hf h0 h1 h2 small (by
    --> ⊢ ↑n * (y - 1) < ↑n * E + ↑n * m - ↑n * v / 3.9999
    rw [mul_div_assoc]
    --> ⊢ ↑n * (y - 1) < ↑n * E + ↑n * m - ↑n * (v / 3.9999)
    generalize v / 3.9999 = w at hy
    --> w : ℝ;  hy : y < 1 + E + m - w  ⊢ ↑n * (y - 1) < ↑n * E + ↑n * m - ↑n * w
    linarith only [mul_lt_mul_of_pos_left hy (Nat.cast_pos.2 (NeZero.pos n))])).value

theorem lower (hf : RingTrial f) (h0 : 0 < Z0 f) (h1 : n * m * Z0 f ≤ Z1 E f) (h2 : Z2 E f ≤ n * v * Z0 f)
    (small : n * v ≤ 1 / 10 ^ 8) (hn : n = 2048) (hE : E ≤ 0.40645) : 1 + E + m - v / 3.9999 ≤ value :=
  (rate_apriori 9 hn).lower (by rw [hn]; push_cast; linarith only [hE]) hf h0 h1 h2 small

/-- For a longer ring, apply `Rate.lower` to this, which needs only a crude bound on a shorter one. -/
theorem rate_bootstrap (hf : RingTrial f) (h0 : 0 < Z0 f) (h2 : Z2 E f ≤ 1 / 10 ^ 8 * Z0 f) (l : ℕ) (hn : n = 4 * 2 ^ l)
    (le : n ≤ 2048) (hE : E ≤ 0.40645) (k : ℕ) : Rate (n * 2 ^ k) ((n * 2 ^ k : ℕ) * (E - 0.001 / n)) := by
  have r := nonneg_of_mul_nonneg_right ((ravg_sq _).trans_eq (hf.residual E (-1e-4))) (by positivity)
  --> r : 0 ≤ (-1e-4) ^ 2 * Z0 f - 2 * -1e-4 * Z1 E f + Z2 E f
  refine ((rate_apriori l hn).improve (m := -1e-4) ?_ hf h0 (by linarith only [r, h2]) h2 le_rfl ?_).pow k
  --> ⊢ ↑n * E - 3.99 ≤ ↑n * 0.404513
  · grw [hE]; rify at le; /-> le : ↑n ≤ 2048  ⊢ ↑n * 0.40645 - 3.99 ≤ ↑n * 0.404513 -/ linarith only [le]
  --> ⊢ ↑n * (E - 1e-3 / ↑n) < ↑n * E + -1e-4 - 1 / 10 ^ 8 / 3.9999
  · rw [mul_sub, mul_div_cancel₀ _ (NeZero.ne (n : ℝ))]; /-> ⊢ ↑n * E - 1e-3 < ↑n * E + -1e-4 - 1 / 10 ^ 8 / 3.9999 -/ linarith only

end W.Ring
end

section -- W.Spec.Lower
/-! The lower bound on `value` from a matrix product state and three witnesses. -/

namespace W.Spec

variable {χ : ℕ} {s : State χ} {k : Consts} {q q' a E v K θ : ℝ} {r : Fn χ}

theorem Moments.lower (h : Moments E v K θ) (hE : E ≤ 0.40645) :
    ∃ w ≥ 0, 3.9999 * w - 3000 * (K * θ ^ 2042) = v ∧ (w ≤ 1 / 10 ^ 12 → 1 + E - w ≤ value) := by
  obtain ⟨f, t, z0, z1, z2⟩ := h 2042 (by omega)
  --> f : (Fin (2042 + 6) → ℝ) → ℝ;  t : Ring.RingTrial f;  z0 : |Ring.Z0 f - 1| ≤ K * θ ^ 2042
  --> z1 : |Ring.Z1 E f| ≤ ↑(2042 + 6) * (K * θ ^ 2042)
  --> z2 : Ring.Z2 E f ≤ ↑(2042 + 6) * (v + (↑2042 + 406) * (K * θ ^ 2042))
  have τ0 := (abs_nonneg _).trans z0
  --> τ0 : 0 ≤ K * θ ^ 2042
  have v0 := nonneg_of_mul_nonneg_right (z2.trans' (MeasureTheory.integral_nonneg fun _ =>
    mul_nonneg (Finset.prod_nonneg fun _ _ => (Crit.gauss_pos _).le) (sq_nonneg _))) (by positivity)
  --> v0 : 0 ≤ v + (↑2042 + 406) * (K * θ ^ 2042)
  replace z0 := sub_le_of_abs_sub_le_left z0
  --> z0 : 1 - K * θ ^ 2042 ≤ Ring.Z0 f
  generalize K * θ ^ 2042 = τ at *
  --> τ : ℝ;  z1 : |Ring.Z1 E f| ≤ ↑(2042 + 6) * τ
  --> z2 : Ring.Z2 E f ≤ ↑(2042 + 6) * (v + (↑2042 + 406) * τ);  τ0 : 0 ≤ τ;  v0 : 0 ≤ v + (↑2042 + 406) * τ
  --> z0 : 1 - τ ≤ Ring.Z0 f  ⊢ ∃ w ≥ 0, 3.9999 * w - 3000 * τ = v ∧ (w ≤ 1 / 10 ^ 12 → 1 + E - w ≤ value)
  push_cast at z1 z2 v0
  --> z1 : |Ring.Z1 E f| ≤ 2048 * τ;  z2 : Ring.Z2 E f ≤ 2048 * (v + (2042 + 406) * τ)
  --> v0 : 0 ≤ v + (2042 + 406) * τ
  refine ⟨(v + 3000 * τ) * 10000 / 39999, by linarith only [v0, τ0], by ring, fun l => ?_⟩
  --> l : (v + 3000 * τ) * 10000 / 39999 ≤ 1 / 10 ^ 12  ⊢ 1 + E - (v + 3000 * τ) * 10000 / 39999 ≤ value
  have τ1 : τ ≤ 1 / 2 := by linarith only [l, v0]
  have v1 : 0 ≤ v + 2449 * τ := by linarith only [v0, τ0]
  refine (Ring.lower (m := -2 * τ) (v := v + 2449 * τ) t (by linarith only [z0, τ1]) ?_ ?_ ?_ rfl hE).trans' ?_ <;> norm_num only
  --> ⊢ 2048 * (-2 * τ) * Ring.Z0 f ≤ Ring.Z1 E f
  · linarith only [neg_le_of_abs_le z1, mul_le_mul_of_nonneg_left (add_le_add z0 τ1) τ0]
  --> ⊢ Ring.Z2 E f ≤ 2048 * (v + 2449 * τ) * Ring.Z0 f
  · linarith only [z2, mul_le_mul_of_nonneg_left z0 v1, mul_le_mul_of_nonneg_left l τ0, τ0, sq_nonneg τ]
  --> ⊢ 2048 * (v + 2449 * τ) ≤ 1 / 100000000
  all_goals linarith only [l, τ0]

theorem lower (hs : s.Valid) (hb : s.Bounds k) (he : s.Eigen k a r) (ok : k.OK χ q q') (hQ : s.total k (-1) q ≤ 0)
    (ht : 1 + 40000 * k.ε ≤ 3.9999 * k.t ∧ q' + 2 * k.Ca * k.δ ≤ 1 / 10 ^ 12 ∧ s.E + 2 * k.Ca * k.δ ≤ 0.40645) :
    1 + s.E - q' ≤ value := by
  obtain ⟨c, rfl, rfl⟩ : ∃ c : Ctx s k, c.q = q ∧ c.q' = q' := ⟨⟨hs, hb, he, ok⟩, rfl, rfl⟩
  --> ⊢ 1 + s.E - c.q' ≤ value
  get_signs
  --> Ca1 : 0 ≤ k.Ca;  Ce1 : 1 ≤ k.Ce;  C1 : 1 ≤ k.C;  P1 : 1 ≤ k.P;  C'1 : 1 ≤ k.C';  N1 : 1 ≤ k.N
  --> NB : k.N ≤ k.B;  θ0 : 1 / 2 ≤ k.θ;  θ1 : k.θ ≤ 0.99;  ε0 : 0 < k.ε;  ε1 : k.ε ≤ 1e-5;  t0 : 0 ≤ k.t
  --> t1 : k.t ≤ 1 / 3;  left✝⁷ : 0 ≤ k.Cl;  left✝⁶ : 0 ≤ k.Ct;  left✝⁵ : 0 ≤ k.Cb;  left✝⁴ : 0 ≤ k.d
  --> left✝³ : 0 ≤ k.dν;  left✝² : 0 ≤ k.dπ;  p0 : 0 ≤ k.p;  left✝¹ : 0 ≤ k.M;  left✝ : 0 ≤ k.l
  --> right✝¹ : 0 ≤ k.l';  B1 : 1 ≤ k.B;  right✝ : 0 ≤ nrm s.ΛD
  obtain ⟨m, v, h, hm, l⟩ := c.main (by simp) hQ
  --> m v : ℝ;  h : Moments (s.E + m) v (147456 * ↑χ ^ 4 * k.C' ^ 3 * k.N ^ 6 * k.B ^ 2) k.θ
  --> hm : |m| ≤ 2 * (k.Ca * k.δ)
  --> l : -1 * m + k.t * (c.a ^ 2 * v) ≤ c.q + 2 * k.ε * |c.q| + 1400000 * c.q ^ 2 + 28001 * k.ε * |-1 * m - c.q|
  replace hm := le_of_abs_le hm
  --> hm : m ≤ 2 * (k.Ca * k.δ)
  obtain ⟨w, w0, rfl, h'⟩ := h.lower (by linarith only [hm, ht.2.2])
  --> w : ℝ;  w0 : w ≥ 0;  h' : w ≤ 1 / 10 ^ 12 → 1 + (s.E + m) - w ≤ value
  --> h : Moments (s.E + m) (3.9999 * w - 3000 * (… * k.B ^ 2 * k.θ ^ 2042)) (147456 * ↑χ ^ 4 * k.C' ^ 3 * k.N ^ 6 * k.B ^ 2) k.θ
  --> l : -1 * m + k.t * (c.a ^ 2 * (3.9999 * w - 3000 * (147456 * ↑χ ^ 4 * k.C' ^ 3 * k.N ^ 6 * k.B ^ 2 * k.θ ^ 2042))) ≤ …
  suffices w - m ≤ c.q' by linarith only [this, h' (by linarith only [this, hm, ht.2.1])]
  obtain ⟨a0, a1, -, a2⟩ := c.a_range
  --> a0 : 0 < c.a;  a1 : c.a ≤ 1.001;  a2 : |c.a - 1| ≤ k.ε / 1000
  have t1 : k.t * c.a ^ 2 ≤ 1 := by grw [t1, a1]; /-> ⊢ 1 / 3 * 1.001 ^ 2 ≤ 1 -/ norm_num
  have t2 : 1 + 28001 * k.ε ≤ 3.9999 * k.t * c.a ^ 2 := by
    grw [← ht.1, ← show 1 - k.ε ≤ c.a ^ 2 by linarith only [neg_le_of_abs_le a2, sq_nonneg (c.a - 1), ε0]]
    --> ⊢ 1 + 28001 * k.ε ≤ (1 + 40000 * k.ε) * (1 - k.ε)
    linarith only [c.tiny.2.2, ε0]
  refine c.relax ?_
  --> ⊢ w - m ≤ c.q + 2 * k.ε * |c.q| + 1400000 * c.q ^ 2 + 28001 * k.ε * |w - m - c.q| + 10 ^ 9 * ↑χ ^ 4 * k.C' ^ 3 * k.N ^ 6 * k.B ^ 2 * k.θ ^ 2042
  generalize 2042 = n at l ⊢
  --> n : ℕ;  l : -1 * m + k.t * (c.a ^ 2 * (3.9999 * w - 3000 * (… * k.θ ^ n))) ≤ …
  --> ⊢ w - m ≤ … + … * k.θ ^ n
  have := c.mixing.range.2.1
  --> this : 0 ≤ k.θ
  have τ : 0 ≤ χ ^ 4 * k.C' ^ 3 * k.N ^ 6 * k.B ^ 2 * k.θ ^ n := by positivity
  grw [show -1 * m - c.q = w - m - c.q - w by ring, abs_sub _ w, abs_of_nonneg w0] at l
  --> l : … ≤ … + 28001 * k.ε * (|w - m - c.q| + w)
  linarith only [l, τ, mul_le_mul_of_nonneg_left t1 τ, mul_le_mul_of_nonneg_left t2 w0]

end W.Spec
end

section -- W.Spec.Main
/-! `W.Spec.upper` and `W.Spec.lower`. See doc/spec.md. -/
end

section -- W.Disc.Main
/-! From `h : Facts` to the bounds, for `X := ctx% inp%`. The last hypothesis is `fact% h dsBound`. -/

namespace W.Disc

structure Ctx.Sound {D : Dim} (X : Ctx D) (spec : List MA.Total) (Asserts : Prop) : Prop where
  ok : X.Ok
  claims : X.Claims spec 0
  asserts : Asserts
  eigen : X.Ok → X.state.Bounds X.consts → ∃ a r, X.state.Eigen X.consts a r

variable {D : Dim} {X : Ctx D} {b : ℝ}

theorem Ctx.Sound.upper (h : X.Sound upper.spec (upper.Asserts (X := X))) (e : X.k 102 = 1 ∧ 1 + X.p.E + X.k 103 ≤ b) : Upper b :=
  have ⟨B, ok, Q, t⟩ := Disc.upper h.1 h.2 h.3
  have ⟨_, _, r⟩ := h.4 h.1 B
  (Spec.upper h.1.valid B r ok (e.1 ▸ Q) t).trans e.2

theorem Ctx.Sound.lower (h : X.Sound lower.spec (lower.Asserts (X := X))) (e : X.k 102 = -1 ∧ b ≤ 1 + X.p.E - X.k 103) : Lower b :=
  have ⟨B, ok, Q, t⟩ := Disc.lower h.1 h.2 h.3
  have ⟨_, _, r⟩ := h.4 h.1 B
  e.2.trans (Spec.lower h.1.valid B r ok (e.1 ▸ Q) t)

set_option hygiene false

/-- Proves `X.Ok`. -/
macro "disc_tables " h:ident : tactic => `(tactic| open Numerics in
  constructor
  kern_exact (fact% $h dsMu).1
  kern_exact (fact% $h dsMu).2.1
  kern_exact (fact% $h dsMu).2.2.1
  kern_exact (fact% $h dsMu).2.2.2
  kern_exact dsMom.eq_def
  kern_exact show W.MA.Rounded ((inp%).tab dim% ℝ) nX nJ dsEw dsSize dsRound dsBoost by rounding $h)

/-- Proves `X.Claims spec 0`. -/
macro "disc_claims " h:ident spec:ident : tactic => `(tactic|
  (have ma : W.MA.Evaluates dim% inp% $spec Numerics.nBits Numerics.maQ := by merlin $h
   exact W.Disc.Ctx.claims _ _ 0 ma))

/-- Proves `Asserts`. -/
macro "disc_asserts " h:ident of_runs:ident : tactic => `(tactic| open Numerics in
  refine $of_runs dsN dsR ⟨?_, ?_, ?_⟩
  kern_exact dsN.eq_def
  kern_exact dsR.eq_def
  kern_exact fact% $h dsR)

end W.Disc
end

section -- W.Disc.Print
/-! Prints the assertions as Python, for num/gen/disc.py. Not part of the proof. -/

namespace W.Disc.Print
open Lean Meta

def forms : List (Name × String) := [(``HAdd.hAdd, "(#+#)"), (``HSub.hSub, "(#-#)"), (``HMul.hMul, "(#*#)"), (``HDiv.hDiv, "(#/#)"),
  (``HPow.hPow, "(#**#)"), (``Neg.neg, "(-#)"), (``LE.le, "#<=#"), (``LT.lt, "#<#"), (``Eq, "#==#"), (``HMod.hMod, "(#%#)"),
  (``And, "(# and #)"), (``abs, "abs(#)"), (``Real.sqrt, "sqrt(#)"), (``Real.exp, "exp(#)"), (``Real.pi, "pi"), (``Nat.cast, "real(#)"),
  (``Max.max, "max(#,#)"), (``Min.min, "min(#,#)"), (``Fin.val, "#"), (``List.nil, ""), (``List.cons, "#,#"), (``Index, "([#],#,#)"),
  (``Dim.χ, "nChi"), (``Dim.d, "nD"), (``Dim.K, "nK"), (``Dim.nP, "nP"), (``Dim.nN, "nN"), (``Dim.nF, "nF"), (``Grid.y, "dsY"), (``Grid.h, "dsStep"),
  (``Grid.H, "dsH"), (``Par.κ, "dsKappa"), (``Par.E, "dsE"), (``Par.k, "dsFix(#)"), (``Par.eW, "dsEw"), (``Par.eμ, "dsEmu"), (``Par.eb, "dsEb"),
  (``Par.ex, "dsEx(#)"), (``Par.x, "dsX(#)"), (``Par.ms, "dsMs(#)"),
  (``Ctx.k, "dsPar(#)"), (``Ctx.Q, "maQ(#)"), (``Ctx.n, "dsInt(#)"), (``Ctx.eγ, "dsEgam"), (``Ctx.bits, "nBits"),
  (``Tab.γv, "dsVal(6,0,#,#)"), (``Tab.w, "dsVal(8,0,0,#)"), (``Tab.coefs, "dsSize(#,#)"), (``top, "dsTop(#,#)"),
  (``G, "dsG(#,#)")]

partial def py (e : Expr) : StateRefT (Array String × ExprMap String) MetaM String := do
  let e := e.headBeta
  if let some s := (← get).2[e]? then return s
  let loop (f : String) (n b : Expr) := do
    let i := s!"i{b.approxDepth}"
    return s!"{f}({← py (b.instantiate #[.mvar ⟨.mkSimple i⟩, .mvar ⟨.mkSimple i⟩])} for {i} in range({← py n.appArg!}))"
  let mut s ← match e, e.getAppFnArgs with
    | .mdata _ e, _ => py e
    | .proj _ i s, _ => do py (← project? s i).get!
    | .mvar i, _ => pure i.name.toString
    | .lit (.natVal n), _ => pure s!"{n}"
    | .forallE _ _ (.forallE _ n b _) _, _ => loop "all" n b
    | _, (``Finset.sum, #[_, _, _, n, f]) => loop "sum" n f.bindingBody!
    | _, (``OfNat.ofNat, #[t, n, _]) => (if t.isConstOf ``Real then (s!"real({·})") else id) <$> py n
    | _, (``OfScientific.ofScientific, #[_, _, m, _, n]) => do pure s!"({← py m}e-{← py n})"
    | _, (``ite, #[_, c, _, a, b]) => do pure s!"({← py a} if {← py c} else {← py b})"
    | _, (f, xs) => do
      let some form := forms.lookup f | if f.getRoot ∈ [`W, ``Prod] then py (← unfoldDefinition e) else throwError "can't print {e}"
      let ps := form.splitOn "#"
      pure <| String.join <| ps.zipWith (· ++ ·) ((← (xs.toList.rtake (ps.length - 1)).mapM py) ++ [""])
  if s.contains '(' && !e.hasMVar && !e.isAppOf ``List.cons then unless ← isProp e do
    s ← modifyGet fun (a, m) => (s!"dsT{a.idxOf s}", if s ∈ a then a else a.push s, m)
  modifyGet fun (a, m) => (s, a, m.insert e s)

run_meta do
  let (l, defs, _) ← StateRefT'.run (s := default) <| [``lower, ``upper].mapM fun side => do
    let l ← [`Asserts, `Keys].mapM fun n => do lambdaTelescope (← getConstInfo (side ++ n)).value! fun _ e => (Derive.conjuncts e).mapM py
    forallTelescope (← getConstInfo (side ++ `of_runs)).type fun xs _ => do
      let fs := (← inferType xs.back!).getAppArgs
      let ops ← (fs.take 4).toList.mapM fun f => do
        let f ← unfoldDefinition f
        py (f.beta ((#[`k, `m, `n, `x, `y].take f.getNumHeadLambdas).map (.mvar ⟨·⟩)))
      return ((← py fs[4]!) :: ops) :: l
  IO.println (toJson ([(getStructureFields (← getEnv) ``Spec.Consts).toList.map toString, defs.toList] :: l)).compress

end W.Disc.Print
end

section -- W.Kern.Example
/-! How to use Dot.lean. The program is SOURCE in num/lab/test_vdot.py. Not part of a hand-in. -/
namespace W.Kern
open Numerics Finset

theorem ex_top : EE = dotExact rows rows cols 67108864 E E := by kern_rfl

noncomputable def exTrial (p mode : ℕ) : ℕ :=
  let B (j k : ℕ) := (j * 104729 + k * k + 5) ^ 2
  let AB := dotMod rows 32 cols p M B
  let AR := dotRagged rows 32 cols p M B
  let wrong (i j : ℕ) :=
    let s := (∑ k ∈ range cols, M i k % p * (B j k % p) % p) % p
    if AB i j % p = s ∧ AR i j (4 * i) % p = s then 0 else 1
  ∑ i ∈ range (if mode = 0 then rows else 32768), ∑ j ∈ range 32,
    if mode = 0 then wrong i j else if mode = 1 then AB (i % rows) j else AR (i % rows) j mode

theorem ex_inner : trial = exTrial := by kern_rfl

end W.Kern
end

section -- W.MA.Test
open W.MA Numerics

theorem evaluated (h : Facts) : Evaluates dim% inp% W.Disc.lower.spec nBits maQ := by merlin h

theorem rounded (h : Facts) : Rounded ((inp%).tab dim% ℝ) nX nJ dsEw dsSize dsRound dsBoost := by rounding h
end

section -- W.Pack.Lite
/-! Both kernels check all the Mathlib that the proof uses, which takes minutes. So Save.lean replaces `foo` by `Lite.foo`, whose proof needs less. -/

open Filter Topology Lean Meta Elab

namespace Lite

universe u v w
variable (𝕜 : Type u) [NontriviallyNormedField 𝕜] {E : Type v} [NormedAddCommGroup E] [NormedSpace 𝕜 E] {F : Type w} [NormedAddCommGroup F] [NormedSpace 𝕜 F]

def Smooth : ℕ → ∀ {E : Type v} [NormedAddCommGroup E] [NormedSpace 𝕜 E], (E → F) → E → Prop
  | 0, _, _, _, f, x => ContinuousAt f x
  | k + 1, E, _, _, f, x =>
    ∃ f' : E → E →L[𝕜] F, (∀ᶠ y in 𝓝 x, HasFDerivAt f (f' y) y) ∧ ∀ v, Smooth k (fun p : E × E => f' p.1 p.2) (x, v)

/-- A definition without multilinear maps or power series. It agrees with Mathlib's in finite dimensions, unless `n = ω`. -/
def ContDiffAt (n : WithTop ℕ∞) (f : E → F) (x : E) : Prop := ∀ k : ℕ, k ≤ n → Smooth 𝕜 k f x

def ContDiff (n : WithTop ℕ∞) (f : E → F) : Prop := ∀ x, ContDiffAt 𝕜 n f x

/-- Defines `Lite.foo`, with the statement and the variables of `foo`. -/
elab "lite " n:ident " := " v:term : command => Command.liftTermElabM do
  let c ← getConstInfo n.getId
  let name := `Lite ++ c.name
  let type := c.type.replace fun | .const n@``_root_.ContDiff us | .const n@``_root_.ContDiffAt us => some (.const (`Lite ++ n) us) | _ => none
  Term.withDeclName name <| Term.withLevelNames c.levelParams <| forallTelescope type fun xs t => do
    let p ← Term.withSynthesize (Term.elabTermEnsuringType v t)
    addDecl (.thmDecl { name, type, levelParams := c.levelParams, value := ShareCommon.shareCommon' (← mkLambdaFVars xs (← instantiateMVars p)) })

end Lite
end

section -- W.Pack.Analysis
/-! Proofs that avoid power series, polar coordinates, the Stone-Weierstrass theorem and quotient rings. -/

open Filter Topology MeasureTheory ProbabilityTheory Set

lite Complex.hasStrictDerivAt_exp := hasStrictDerivAt_of_hasDerivAt_of_continuousAt (.of_forall Complex.hasDerivAt_exp) Complex.continuous_exp.continuousAt

open Real

lite Matrix.det_conj_of_mul_eq_one := by
  have := Matrix.det_one_add_mul_comm (M * (N - 1)) M'
  rwa [← Matrix.mul_assoc, hM'M, one_mul, Matrix.mul_sub, Matrix.sub_mul, Matrix.mul_one, hMM', add_sub_cancel, add_sub_cancel] at this

theorem Lite.half_gaussian {b : ℝ} (hb : 0 < b) : (∫ x in Ioi 0, exp (-b * x ^ 2)) ^ 2 = π / 2 / (2 * b) := by
  let F (t x : ℝ) := x * exp (-(b * (1 + t ^ 2) * x ^ 2))
  have pos (t) : ∀ x ∈ Ioi 0, 0 ≤ F t x := fun x h => mul_nonneg h.le (exp_nonneg _)
  have A (t) : ∫ x in Ioi 0, F t x = 1 / (1 + t ^ 2) / (2 * b) := by
    rw [integral_Ioi_of_hasDerivAt_of_nonneg' (fun x _ => (((hasDerivAt_pow 2 x).const_mul (b * (1 + t ^ 2))).fun_neg.exp.div_const
      (-2 * b * (1 + t ^ 2))).congr_deriv (by simp only [F]; field_simp; simp [mul_comm])) (pos t)
      ((tendsto_exp_neg_atTop_nhds_zero.comp ((tendsto_pow_atTop two_ne_zero).const_mul_atTop (by positivity))).div_const _)]
    --> ⊢ 0 / (-2 * b * (1 + t ^ 2)) - rexp (-(b * (1 + t ^ 2) * 0 ^ 2)) / (-2 * b * (1 + t ^ 2)) = 1 / (1 + t ^ 2) / (2 * b)
    simp [field]
  have B : ∫ t in Ioi 0, ∫ x in Ioi 0, F t x = π / 2 / (2 * b) := by
    simp only [A, integral_div, integral_Ioi_of_hasDerivAt_of_nonneg' (a := 0) (fun x _ => hasDerivAt_arctan x) (fun _ _ => by positivity)
      (tendsto_arctan_atTop.mono_right inf_le_left), arctan_zero, sub_zero]
  rw [← B, integral_integral_swap ((integrable_prod_iff (Continuous.aestronglyMeasurable (by fun_prop))).2
    ⟨.of_forall fun t => .of_integral_ne_zero ((A t).trans_ne (by positivity)), (Integrable.of_integral_ne_zero (B.trans_ne (by positivity))).congr
      (.of_forall fun t => setIntegral_congr_fun measurableSet_Ioi fun x h => (norm_of_nonneg (pos t x h)).symm)⟩), sq, ← integral_mul_const]
  --> ⊢ ∫ (a : ℝ) in Ioi 0, rexp (-b * a ^ 2) * ∫ (x : ℝ) in Ioi 0, rexp (-b * x ^ 2) = ∫ (y : ℝ) (x : ℝ) in Ioi 0, F x y
  refine setIntegral_congr_fun measurableSet_Ioi fun x h => ?_
  --> x : ℝ;  h : x ∈ Ioi 0
  --> ⊢ rexp (-b * x ^ 2) * ∫ (x : ℝ) in Ioi 0, rexp (-b * x ^ 2) = ∫ (x_1 : ℝ) in Ioi 0, F x_1 x
  have e (t) : F t x = exp (-b * x ^ 2) * (x * exp (-b * (x * t) ^ 2)) := by rw [mul_left_comm, ← exp_add]; simp only [F]; /-> ⊢ x * rexp (-(b * (1 + t ^ 2) * x ^ 2)) = x * rexp (-b * x ^ 2 + -b * (x * t) ^ 2) -/ ring_nf
  simp only [e, integral_const_mul, integral_comp_mul_left_Ioi (fun x => exp (-b * x ^ 2)) 0 h, smul_eq_mul, mul_inv_cancel_left₀ h.out.ne', mul_zero]

lite integral_gaussian := by
  rcases le_or_gt b 0 with h | h
  · rw [sqrt_eq_zero_of_nonpos (div_nonpos_of_nonneg_of_nonpos pi_nonneg h), integral_undef fun i => ?_]
    simpa [mul_nonpos_of_nonpos_of_nonneg h (sq_nonneg _)] using i.measure_ge_lt_top one_pos
  rw [eq_comm, sqrt_eq_iff_eq_sq (by positivity) (by positivity)]
  have := integral_comp_abs (f := fun x => exp (-b * x ^ 2))
  simp only [sq_abs] at this
  rw [this, mul_pow, Lite.half_gaussian h]
  ring

lite integrable_exp_neg_mul_sq := .of_integral_ne_zero ((integral_gaussian b).trans_ne (by positivity))

section
open AddCircle ComplexConjugate
variable {T : ℝ} [hT : Fact (0 < T)] {g : AddCircle T → ℂ}

theorem Lite.integrable (h : Continuous g) : Integrable g haarAddCircle := h.integrable_of_hasCompactSupport (.of_compactSpace _)

theorem Lite.fourier_unique (hg : Continuous g) (h : ∀ n, ∫ y, fourier n y * g y ∂haarAddCircle = 0) (x) : g x = 0 := by
  let c (y : AddCircle T) := 4 - ‖fourier 1 y - fourier 1 x‖ ^ 2
  have one (y : AddCircle T) : ‖fourier 1 y‖ = 1 := Circle.norm_coe _
  have e (y) : c y = 2 + fourier (-1) x * fourier 1 y + fourier 1 x * fourier (-1) y := by
    have k (y : AddCircle T) : fourier 1 y * fourier (-1) y = 1 := fourier_add.symm.trans fourier_zero
    push_cast [c, ← Complex.mul_conj', map_sub, ← fourier_neg]
    --> ⊢ 4 - ((fourier 1) y - (fourier 1) x) * ((fourier (-1)) y - (fourier (-1)) x) = …
    linear_combination -k x - k y
  have z (N : ℕ) : ∀ n, ∫ y, c y ^ N * (fourier n y * g y) ∂haarAddCircle = 0 := N.rec (by simpa only [pow_zero, one_mul] using h) fun N h n => by
    --> N✝ N : ℕ;  h : ∀ (n : ℤ), ∫ (y : AddCircle T), ↑(c y) ^ N * ((fourier n) y * g y) ∂haarAddCircle = 0
    --> n : ℤ  ⊢ ∫ (y : AddCircle T), ↑(c y) ^ N.succ * ((fourier n) y * g y) ∂haarAddCircle = 0
    let F n y := c y ^ N * (fourier n y * g y)
    have i (n a) := (integrable (g := F n) (by fun_prop)).const_mul a
    --> i : ∀ (n : ℤ) (a : ℂ), Integrable (fun x => a * F n x) haarAddCircle
    trans ∫ y, 2 * F n y + fourier (-1) x * F (n + 1) y + fourier 1 x * F (n + -1) y ∂haarAddCircle
    --> ⊢ … = ∫ (y : AddCircle T), 2 * F n y + (fourier (-1)) x * F (n + 1) y + (fourier 1) x * F (n + -1) y ∂haarAddCircle
    · congr 1; ext y; simp only [F, fourier_add, pow_succ]; /-> y : AddCircle T  ⊢ ↑(c y) ^ N * ↑(c y) * ((fourier n) y * g y) = 2 * (↑(c y) ^ N * ((fourier n) y * g y)) + (fourier (-1)) x * (↑(c y) ^ N * ((fourier n) y * (fourier 1) y * g y)) + (fourier 1) x * (↑(c y) ^ N * ((fourier n) y * (fourier (-1)) y * g y)) -/ linear_combination F n y * e y
    --> ⊢ ∫ (y : AddCircle T), 2 * F n y + (fourier (-1)) x * F (n + 1) y + (fourier 1) x * F (n + -1) y ∂haarAddCircle = 0
    rw [integral_add ((i _ _).fun_add (i _ _)) (i _ _), integral_add (i _ _) (i _ _)]
    --> ⊢ ∫ (a : AddCircle T), 2 * F n a ∂haarAddCircle + ∫ (a : AddCircle T), (fourier (-1)) x * F (n + 1) a ∂haarAddCircle + ∫ (a : AddCircle T), (fourier 1) x * F (n + -1) a ∂haarAddCircle = 0
    simp only [integral_const_mul, F, h, mul_zero, add_zero]
  refine tendsto_nhds_unique (tendsto_setIntegral_pow_smul_of_unique_maximum_of_isCompact_of_continuousOn (μ := haarAddCircle) (c := c) isCompact_univ (by fun_prop)
    (fun y _ n => ?_) (fun y _ => ?_) (by simp [c]) (by simp) hg.continuousOn) (tendsto_const_nhds.congr fun N => (smul_eq_zero_of_right _ (by simpa using z N 0)).symm)
  --> y : AddCircle T;  x✝ : y ∈ univ;  n : y ≠ x  ⊢ c y < c x
  · simpa [c, sq_pos_iff, sub_eq_zero] using Circle.coe_inj.not.2 ((injective_toCircle hT.1.ne').ne n)
  --> y : AddCircle T;  x✝ : y ∈ univ  ⊢ 0 ≤ c y
  · grw [sub_nonneg, norm_sub_le, one, one]; /-> ⊢ (1 + 1) ^ 2 ≤ 4 -/ norm_num

end

open AddCircle in
lite has_pointwise_sum_fourier_series_of_summable := by
  have one (n) (y : AddCircle T) : ‖fourier n y‖ = 1 := Circle.norm_coe _
  have le (n) (y : AddCircle T) : ‖fourierCoeff f n * fourier n y‖ ≤ ‖fourierCoeff f n‖ := by rw [norm_mul, one, mul_one]
  have S (y) := (h.norm.of_norm_bounded (le · y)).hasSum
  have c := continuous_tsum (fun n => (fourier n).2.const_mul _) h.norm le
  refine sub_eq_zero.1 (Lite.fourier_unique (c.fun_sub f.continuous) (fun n => ?_) x) ▸ S x
  have i {g} (h) := Lite.integrable (T := T) ((fourier n).continuous.fun_mul (g := g) h)
  simp only [mul_sub, integral_sub (i c) (i f.continuous), sub_eq_zero]
  refine ((hasSum_integral_of_dominated_convergence (fun m _ => ‖fourierCoeff f m‖) (fun m => (i (by fun_prop)).1)
    (fun m => .of_forall fun y => by grw [norm_mul, one, le, one_mul]) (.of_forall fun _ => h.norm) (integrable_const _)
    (.of_forall fun y => (S y).mul_left (fourier n y))).unique (hasSum_single (-n) fun m e => ?_)).trans ?_
  all_goals simp only [mul_left_comm (fourier n _), ← fourier_add, integral_const_mul]
  · exact mul_eq_zero_of_right _ (integral_eq_zero_of_add_right_eq_neg (fourier_add_half_inv_index (by omega) hT.1))
  · simp [fourierCoeff]

theorem Lite.le_of_deriv {f f' : ℝ → ℝ} (d : ∀ t, HasDerivAt f (f' t) t) (h : ∀ t ≥ 0, f' t ≤ 0) {t} (ht : 0 ≤ t) : f t ≤ f 0 :=
  image_le_of_deriv_right_le_deriv_boundary (B := fun _ => f 0) (fun t _ => (d t).continuousAt.continuousWithinAt) (fun t _ => (d t).hasDerivWithinAt) le_rfl
    continuousOn_const (fun _ _ => hasDerivWithinAt_const _ _ (f 0)) (fun t i => h t i.1) ⟨ht, le_rfl⟩

theorem Lite.coin {p t : ℝ} (hp : p ∈ Icc 0 1) (ht : 0 ≤ t) : 1 - p + p * exp t ≤ exp (p * t + t ^ 2 / 8) := by
  have pos (t) : 0 < 1 - p + p * exp t := by rcases hp.1.eq_or_lt with rfl | h; simp; /-> h : 0 < p -/ linarith [hp.2, mul_pos h (exp_pos t)]
  have d (t) := (hasDerivAt_exp t).const_mul p
  --> d : ∀ (t : ℝ), HasDerivAt (fun y => p * rexp y) (p * rexp t) t
  have A := @le_of_deriv _ _ (fun t => ((d t).fun_div ((d t).const_add _) (pos t).ne').fun_sub ((hasDerivAt_id' t).div_const 4)) fun t _ => by
    --> ht : 0 ≤ t✝;  x✝ : t ≥ 0
    --> ⊢ (p * rexp t * (1 - p + p * rexp t) - p * rexp t * (p * rexp t)) / (1 - p + p * rexp t) ^ 2 - 1 / 4 ≤ 0
    rw [sub_nonpos, div_le_iff₀ (pow_pos (pos t) 2)]
    --> ⊢ p * rexp t * (1 - p + p * rexp t) - p * rexp t * (p * rexp t) ≤ 1 / 4 * (1 - p + p * rexp t) ^ 2
    linear_combination sq_nonneg (1 - p - p * exp t) / 4
  --> A : ∀ {t : ℝ}, 0 ≤ t → p * rexp t / (1 - p + p * rexp t) - t / 4 ≤ p * rexp 0 / (1 - p + p * rexp 0) - 0 / 4
  have B := le_of_deriv (fun t => (((d t).const_add _).log (pos t).ne').fun_sub (((hasDerivAt_id' t).const_mul p).fun_add ((hasDerivAt_pow 2 t).div_const 8)))
    (fun t h => by have := A h; simp at this ⊢; linarith) ht
  --> B : log (1 - p + p * rexp t) - (p * t + t ^ 2 / 8) ≤ log (1 - p + p * rexp 0) - (p * 0 + 0 ^ 2 / 8)
  simpa [log_le_iff_le_exp (pos t)] using B

open Chance in
lite Chance.hoeffding := by
  rcases eq_or_ne (n * (b - a) ^ 2) 0 with h | h
  · simp [h]
  obtain ⟨n0, ab⟩ := mul_ne_zero_iff.1 h
  replace ab : 0 < b - a := (sub_nonneg.2 ((hf 0).1.trans (hf 0).2)).lt_of_ne' (by simpa using ab)
  let g d := (f d - a) / (b - a)
  have hg (d) : g d ∈ Icc 0 1 := unitInterval.div_mem (sub_nonneg.2 (hf d).1) ab.le (by grw [(hf d).2])
  have m : Measurable g := by fun_prop
  have i : Integrable g law := .of_mem_Icc _ _ m.aemeasurable (.of_forall hg)
  have ep : ∫ d, f d ∂law = (∫ d, g d ∂law) * (b - a) + a := by
    simp [g, integral_div, ab.ne', integral_sub (μ := law) (.of_mem_Icc _ _ hm.aemeasurable (.of_forall hf))]
  obtain ⟨s, s0, es⟩ : ∃ s ≥ 0, t = s * n * (b - a) / 4 := ⟨4 * t / n / (b - a), by positivity, by field_simp⟩
  have m' (i) := m.comp (measurable_part i)
  have ind := indep_part.comp _ fun _ => m
  refine le_trans (measureReal_mono ?_) ((measure_ge_le_exp_mul_mgf (n * (∫ d, g d ∂law + s / 4)) s0 (ind.integrable_exp_mul_sum m'
    (s := .range n) fun i _ => integrable_exp_mul_of_mem_Icc (m' i).aemeasurable (.of_forall fun _ => hg _))).trans ?_)
  · intro d h
    rw [mem_ofPred, ep, es] at h
    generalize ∫ d, g d ∂law = p at h
    simp [g, ← Finset.sum_div, le_div_iff₀ ab]
    linarith only [h]
  grw [ind.mgf_sum m', Finset.prod_le_prod (fun _ _ => mgf_nonneg) fun j _ => le_trans ?_ (Lite.coin (p := ∫ d, g d ∂law)
    ⟨integral_nonneg fun d => (hg d).1, by simpa using integral_mono i (integrable_const 1) fun d => (hg d).2⟩ s0)]
  · rw [Finset.prod_const, Finset.card_range, ← exp_nat_mul, ← exp_add, es]
    exact exp_le_exp.2 (le_of_eq (by field_simp; ring))
  rw [← mgf_map (measurable_part j).aemeasurable (m.const_mul s).exp.aestronglyMeasurable, (law_part j).2]
  refine (integral_mono_of_nonneg (.of_forall fun _ => exp_nonneg _) ((integrable_const 1).add (i.mul_const (exp s - 1))) (.of_forall fun d => ?_)).trans ?_
  · have k (x) : exp (s * g d) * (x - s * g d + 1) ≤ exp x := by grw [add_one_le_exp, ← exp_add, add_sub_cancel]
    dsimp only [Pi.add_apply]
    linear_combination mul_le_mul_of_nonneg_left (k s) (hg d).1 + mul_le_mul_of_nonneg_left ((k 0).trans_eq exp_zero) (sub_nonneg.2 (hg d).2)
  rw [integral_add' (integrable_const 1) (i.mul_const _), integral_mul_const, integral_const, probReal_univ, one_smul]
  exact le_of_eq (by ring)
end

section -- W.Pack.Load
/-! The proof was written with tactics, in ./lean/W. Running those takes too long, so the hand-in lists the terms that they produce.
`#load` reads the list and gives each declaration to the kernel in the usual way. -/

namespace W.Pack
open Lean

def level (e : Expr) : Level := if let .sort u := e then u else .param e.constName!

def declaration (e : Expr) : Declaration :=
  let xs := e.getAppArgs
  let c : ConstantVal := ⟨xs[0]!.constName!, xs[0]!.constLevels!.map fun | .param u => u | _ => default, xs[1]!⟩
  let n := xs.back!.rawNatLit?.getD 0
  match e.getAppFn.bvarIdx! with
  | 0 => .thmDecl { c with value := xs[2]! }
  | 1 => .defnDecl { c with value := xs[2]!, safety := .safe, hints := [.opaque, .abbrev].getD n (.regular (n - 2).toUInt32) }
  | 2 => .opaqueDecl { c with value := xs[2]!, isUnsafe := false }
  | _ => .inductDecl c.levelParams n [⟨c.name, c.type, (xs.pop.toList.drop 2).map fun x => ⟨x.appFn!.constName!, x.appArg!⟩⟩] false

/-- Names are written as constants, levels as sorts, and tuples as applications. -/
def node (words : Array String) (x : Nat) : Nat → Expr → Expr
  | 1, _ => .bvar x
  | 2, _ => .lit (.natVal x)
  | 3, _ => .const (if x = 0 then .anonymous else .str .anonymous words[x - 1]!) []
  | 4, .app (.const p _) (.const (.str _ s) _) => .const (.str p s) []
  | 4, .app (.const p _) (.lit (.natVal n)) => .const (.num p n) []
  | 4, .app (.const c us) (.sort u) => .const c (u :: us)
  | 5, u => .sort (level u)
  | 6, u => .sort (level u).succ
  | 7, .app u v => .sort (.max (level u) (level v))
  | 8, .app u v => .sort (.imax (level u) (level v))
  | 9, .app (.app n t) b => .lam n.constName! t b .default
  | 10, .app (.app n t) b => .forallE n.constName! t b .default
  | 11, .app (.app (.app n t) v) b => .letE n.constName! t v b false
  | 12, .app (.app (.app n t) v) b => .letE n.constName! t v b true
  | 13, .app (.app s i) e => .proj s.constName! i.bvarIdx! e
  | 14, .const (.str _ s) _ => mkStrLit s
  | _, _ => .sort 0

/-- Each term is two numbers in base 46. They refer to earlier terms by their distance. -/
elab "#load " words:str code:str : command => Elab.Command.liftCoreM do
  let words := (words.getString.splitOn "\n").toArray
  let mut (xs, x) := (#[], 0)
  for c in code.getString.toUTF8 do
    if c < 81 then x := (x + c.toNat - 35) * 46 else xs := xs.push (x + c.toNat - 81); x := 0
  let mut es := #[Expr.sort 0]
  for i in [:xs.size / 2] do
    let a := xs[2 * i]!
    let b := xs[2 * i + 1]!
    let e := es[i - b]!
    if a = 0 then addDecl (declaration e)
    es := es.push (if a < 15 then node words b a e else .app es[i + 15 - a]! e)

end W.Pack
end

section -- W.Pack.Save
/-! Writes what Load.lean reads. See doc/fixed.md. -/

namespace W.Pack
open Lean

/-- Makes this module reuse the auxiliary proofs of `Problem` and `Chance`, as it would if they were in the same file. -/
def reuse : CoreM Unit := modifyEnv fun env => Meta.auxLemmasExt.setState env <| .mk <|
  (#[`Chance, `Problem].flatMap fun m => env.header.moduleData[(env.getModuleIdx? m).get!.toNat]!.constants).foldl (init := {}) fun s c =>
    if c.name.getString!.startsWith "_proof" && (env.find? c.name.getPrefix).any (!·.isTheorem) then
      s.insert ⟨c.type, true, false⟩ (c.name, c.levelParams) else s

structure State where
  terms : ExprMap Nat := {(.sort 0, 0)}
  seen : NameSet := {}
  light : Std.HashMap Name Bool := {}
  words : Array String := #[]
  count : Nat := 0
  out : IO.FS.Handle

abbrev M := StateRefT State CoreM

partial def digits (n : Nat) (base := 81) : String := (if n < 46 then "" else digits (n / 46) 35).push (.ofNat (n % 46 + base))

def emit (a b : Nat) : M Nat := do
  (← get).out.putStr (digits a ++ digits b)
  modifyGet fun s => (s.count + 1, { s with count := s.count + 1 })

/-- handin.py renames these words as it does the program. Binders count too: nanoda's pointer equality includes them, and `by_lets` relies on it. -/
def marked (s : String) : Expr := .const (.mkSimple ("@" ++ s)) []

def binder (n : Name) : Expr := marked (if let .str _ s := n then s else "x")

mutual

partial def tagged (k : Nat) (e : Expr) : M Nat := do
  let i ← term e
  emit k ((← get).count - i)

partial def term (e : Expr) : M Nat := do
  if let some i := (← get).terms[e]? then return i
  let i ← match e with
    | .app f x => tagged' (← term f) (← term x)
    | .bvar n => emit 1 n
    | .lit (.natVal n) => emit 2 n
    | .const .anonymous [] => emit 3 0
    | .const (.str .anonymous w) [] => emit 3 (← modifyGet fun s => (s.words.size + 1, { s with words := s.words.push w }))
    | .const (.str p s) [] => tagged 4 (.app (.const p []) (if p.getRoot == `Numerics then marked s else .const (.mkSimple s) []))
    | .const (.num p n) [] => tagged 4 (.app (.const p []) (mkRawNatLit n))
    | .const c (u :: us) => tagged 4 (.app (.const c us) (.sort u))
    | .sort (.param u) => tagged 5 (.const u [])
    | .sort (.succ u) => tagged 6 (.sort u)
    | .sort (.max u v) => tagged 7 (.app (.sort u) (.sort v))
    | .sort (.imax u v) => tagged 8 (.app (.sort u) (.sort v))
    | .lam n t b _ => tagged 9 (mkApp2 (binder n) t b)
    | .forallE n t b _ => tagged 10 (mkApp2 (binder n) t b)
    | .letE n t v b d => tagged (11 + d.toNat) (mkApp3 (binder n) t v b)
    | .proj s i e => tagged 13 (mkApp2 (.const s []) (.bvar i) e)
    | .lit (.strVal s) => tagged 14 (.const (.mkSimple s) [])
    | .mdata _ e => term e
    | _ => throwError "open term"
  modifyGet fun s => (i, { s with terms := s.terms.insert e i })
where tagged' (i j : Nat) : M Nat := do emit ((← get).count + 15 - i) ((← get).count - j)

end

def ours (env : Environment) (n : Name) : Bool := (env.getModuleIdxFor? n).all (env.header.modules[·.toNat]!.module.getRoot == `W)

/-- Whether `n` has a lighter proof in Analysis.lean, or is from the library and must be copied to use one. -/
partial def light (env : Environment) (n : Name) : M Bool := do
  if let some b := (← get).light[n]? then return b
  let b ← match env.find? n, env.find? (`Lite ++ n) with
    | some (.thmInfo v), some c => pure (c.type == v.type)
    | some c, none => pure (!ours env n) <&&> ((c.value? true).elim c.type c.type.app).getUsedConstants.anyM (light env)
    | _, _ => pure false
  modifyGet fun s => (b, { s with light := s.light.insert n b })

/-- Lists `n` and what it uses, apart from the library. -/
partial def declare (n : Name) : M Unit := do
  if (← get).seen.contains n then return
  modify fun s => { s with seen := s.seen.insert n }
  let env ← getEnv
  let c ← getConstInfo (if env.contains n then n else n.replacePrefix `Lite .anonymous)
  if !ours env n then
    if c.type.getUsedConstants.any (· ∈ [`ContDiff, `ContDiffAt]) && !env.contains (`Lite ++ n) then logError m!"Smooth.lean lacks {n}"
    return
  let go (k : Nat) (xs : Array Expr) := do
    let swap ← (mkAppN c.type xs).getUsedConstants.filterM fun d => light env d <||> pure (n.getRoot != `Lite && env.contains (`Lite ++ d))
    let e := mkAppN (.bvar k) (#[.const n (c.levelParams.map .param), c.type] ++ xs)
    let e := if swap.isEmpty then e else e.replace fun | .const d us => if d ∈ swap then some (.const (`Lite ++ d) us) else none | _ => none
    e.getUsedConstants.forM declare
    discard (tagged 0 e)
  match c with
  | .thmInfo v => go 0 #[v.value]
  | .defnInfo v => go 1 #[v.value, mkRawNatLit (match v.hints with | .opaque => 0 | .abbrev => 1 | .regular h => h.toNat + 2)]
  | .opaqueInfo v => go 2 #[v.value]
  | .inductInfo v => go 3 ((← v.ctors.toArray.mapM fun c => return Expr.app (.const c []) (← getConstInfo c).type).push (mkRawNatLit v.numParams))
  | .ctorInfo v => declare v.induct
  | .recInfo v => declare v.getMajorInduct
  | _ => throwError "can't list {n}"

def save (n : Name) (path : String) : CoreM Unit := do
  let (_, s) ← (declare n).run { out := ← IO.FS.Handle.mk (path ++ ".code") .write }
  s.out.flush
  IO.FS.writeFile (path ++ ".words") ("\n".intercalate s.words.toList).quote

end W.Pack
end

section -- W.Pack.Smooth
/-! What the proof uses about `ContDiff`, for `Lite.ContDiff`. -/

open Filter Topology ContinuousLinearMap

namespace Lite

section
universe a b c d
variable {𝕜 : Type a} {E : Type b} {F : Type c} {G : Type d} [NontriviallyNormedField 𝕜] [NormedAddCommGroup E] [NormedSpace 𝕜 E]
  [NormedAddCommGroup F] [NormedSpace 𝕜 F] [NormedAddCommGroup G] [NormedSpace 𝕜 G] {k : ℕ} {f : E → F} {x : E}

namespace Smooth

theorem mono (h : Smooth 𝕜 (k + 1) f x) : Smooth 𝕜 k f x := by
  induction k generalizing E with obtain ⟨_, d, h⟩ := h
  --> w✝ : E → E →L[𝕜] F;  d : ∀ᶠ (y : E) in 𝓝 x, HasFDerivAt f (w✝ y) y
  --> h : ∀ (v : E), Smooth 𝕜 0 (fun p => (w✝ p.1) p.2) (x, v)  ⊢ Smooth 𝕜 0 f x
  | zero => exact d.self_of_nhds.continuousAt
  --> ih : ∀ {E : Type b} [inst : NormedAddCommGroup E] [inst_1 : NormedSpace 𝕜 E] {f : E → F} {x : E}, Smooth 𝕜 (k + 1) f x → Smooth 𝕜 k f x
  --> w✝ : E → E →L[𝕜] F;  d : ∀ᶠ (y : E) in 𝓝 x, HasFDerivAt f (w✝ y) y
  --> h : ∀ (v : E), Smooth 𝕜 (k + 1) (fun p => (w✝ p.1) p.2) (x, v)  ⊢ Smooth 𝕜 (k + 1) f x
  | succ k ih => exact ⟨_, d, fun v => ih (h v)⟩

theorem congr {g : E → F} (h : Smooth 𝕜 k f x) (e : g =ᶠ[𝓝 x] f) : Smooth 𝕜 k g x := by
  cases k
  --> h : Smooth 𝕜 0 f x  ⊢ Smooth 𝕜 0 g x
  exacts [ContinuousAt.congr h e.symm, Exists.imp (fun _ d => ⟨(d.1.and e.eventually_nhds).mono fun _ d => d.1.congr_of_eventuallyEq d.2, d.2⟩) h]

theorem clm (L : E →L[𝕜] F) : Smooth 𝕜 k L x := by
  induction k generalizing E with
  --> ⊢ Smooth 𝕜 0 (⇑L) x
  | zero => exact L.continuous.continuousAt
  --> ih : ∀ {E : Type b} [inst : NormedAddCommGroup E] [inst_1 : NormedSpace 𝕜 E] {x : E} (L : E →L[𝕜] F), Smooth 𝕜 k (⇑L) x
  --> ⊢ Smooth 𝕜 (k + 1) (⇑L) x
  | succ k ih => exact ⟨_, .of_forall fun _ => L.hasFDerivAt, fun _ => ih (L ∘L snd 𝕜 E E)⟩

theorem const (c : F) : ∀ {k}, Smooth 𝕜 k (fun _ => c) x
  | 0 => continuousAt_const
  | _ + 1 => ⟨_, .of_forall (hasFDerivAt_const c), fun _ => clm 0⟩

theorem prod {g : E → G} (h : Smooth 𝕜 k f x) (h' : Smooth 𝕜 k g x) : Smooth 𝕜 k (fun x => (f x, g x)) x := by
  induction k generalizing E with
  --> h : Smooth 𝕜 0 f x;  h' : Smooth 𝕜 0 g x  ⊢ Smooth 𝕜 0 (fun x => (f x, g x)) x
  | zero => exact ContinuousAt.prodMk h h'
  | succ k ih =>
    --> ih : ∀ {E : Type b} [inst : NormedAddCommGroup E] [inst_1 : NormedSpace 𝕜 E] {f : E → F} {x : E} {g : E → G}, Smooth 𝕜 k f x → Smooth 𝕜 k g x → Smooth 𝕜 k (fun x => (f x, g x)) x
    --> h : Smooth 𝕜 (k + 1) f x;  h' : Smooth 𝕜 (k + 1) g x  ⊢ Smooth 𝕜 (k + 1) (fun x => (f x, g x)) x
    obtain ⟨⟨_, d, h⟩, _, d', h'⟩ := And.intro h h'
    --> w✝¹ : E → E →L[𝕜] F;  d : ∀ᶠ (y : E) in 𝓝 x, HasFDerivAt f (w✝¹ y) y
    --> h : ∀ (v : E), Smooth 𝕜 k (fun p => (w✝¹ p.1) p.2) (x, v);  w✝ : E → E →L[𝕜] G
    --> d' : ∀ᶠ (y : E) in 𝓝 x, HasFDerivAt g (w✝ y) y
    --> h' : ∀ (v : E), Smooth 𝕜 k (fun p => (w✝ p.1) p.2) (x, v)
    exact ⟨_, (d.and d').mono fun _ d => d.1.prodMk d.2, fun v => ih (h v) (h' v)⟩

theorem fst (h : Smooth 𝕜 k f x) (v : E) : Smooth 𝕜 k (f ·.1) (x, v) := by
  suffices ∀ {D : Type b} [NormedAddCommGroup D] [NormedSpace 𝕜 D] (L : D →L[𝕜] E) y, L y = x → Smooth 𝕜 k (f ∘ L) y from this (.fst 𝕜 E E) _ rfl
  --> ⊢ ∀ {D : Type b} [inst : NormedAddCommGroup D] [inst_1 : NormedSpace 𝕜 D] (L : D →L[𝕜] E) (y : D), L y = x → Smooth 𝕜 k (f ∘ ⇑L) y
  induction k generalizing E with rintro D _ _ L y rfl
  --> D : Type b;  L : D →L[𝕜] E;  y : D;  h : Smooth 𝕜 0 f (L y)  ⊢ Smooth 𝕜 0 (f ∘ ⇑L) y
  | zero => exact ContinuousAt.comp h L.continuous.continuousAt
  | succ k ih =>
    --> ih : ∀ {E : Type b} [inst : NormedAddCommGroup E] [inst_1 : NormedSpace 𝕜 E] {f : E → F} {x : E}, Smooth 𝕜 k f x → ∀ (v : E) {D : Type b} [inst_2 : NormedAddCommGroup D] [inst_3 : NormedSpace 𝕜 D] (L : D →L[𝕜] E) (y : D), L y = x → Smooth 𝕜 k (f ∘ ⇑L) y
    --> D : Type b;  L : D →L[𝕜] E;  y : D;  h : Smooth 𝕜 (k + 1) f (L y)  ⊢ Smooth 𝕜 (k + 1) (f ∘ ⇑L) y
    obtain ⟨_, d, s⟩ := h
    --> w✝ : E → E →L[𝕜] F;  d : ∀ᶠ (y : E) in 𝓝 (L y), HasFDerivAt f (w✝ y) y
    --> s : ∀ (v : E), Smooth 𝕜 k (fun p => (w✝ p.1) p.2) (L y, v)
    exact ⟨_, (L.continuous.continuousAt.eventually d).mono fun _ d => d.comp _ L.hasFDerivAt, fun v => (ih (s (L v)) 0 (L.prodMap L) (y, v) rfl :)⟩

theorem comp {g : F → G} (h : Smooth 𝕜 k f x) (h' : Smooth 𝕜 k g (f x)) : Smooth 𝕜 k (fun x => g (f x)) x := by
  induction k generalizing E F with
  --> h : Smooth 𝕜 0 f x;  h' : Smooth 𝕜 0 g (f x)  ⊢ Smooth 𝕜 0 (fun x => g (f x)) x
  | zero => exact ContinuousAt.comp h' h
  | succ k ih =>
    --> ih : ∀ {E : Type b} {F : Type c} [inst : NormedAddCommGroup E] [inst_1 : NormedSpace 𝕜 E] [inst_2 : NormedAddCommGroup F] [inst_3 : NormedSpace 𝕜 F] {f : E → F} {x : E} {g : F → G}, Smooth 𝕜 k f x → Smooth 𝕜 k g (f x) → Smooth 𝕜 k (fun x => g (f x)) x
    --> h : Smooth 𝕜 (k + 1) f x;  h' : Smooth 𝕜 (k + 1) g (f x)  ⊢ Smooth 𝕜 (k + 1) (fun x => g (f x)) x
    obtain ⟨⟨_, d, s⟩, _, d', s'⟩ := And.intro h h'
    --> w✝¹ : E → E →L[𝕜] F;  d : ∀ᶠ (y : E) in 𝓝 x, HasFDerivAt f (w✝¹ y) y
    --> s : ∀ (v : E), Smooth 𝕜 k (fun p => (w✝¹ p.1) p.2) (x, v);  w✝ : F → F →L[𝕜] G
    --> d' : ∀ᶠ (y : F) in 𝓝 (f x), HasFDerivAt g (w✝ y) y
    --> s' : ∀ (v : F), Smooth 𝕜 k (fun p => (w✝ p.1) p.2) (f x, v)
    exact ⟨_, (d.and (d.self_of_nhds.continuousAt.eventually d')).mono fun _ d => d.2.comp _ d.1,
      fun v => (ih ((h.mono.fst v).prod (s v)) (s' _) :)⟩

theorem pi {ι : Type*} [Fintype ι] {F : ι → Type*} [∀ i, NormedAddCommGroup (F i)] [∀ i, NormedSpace 𝕜 (F i)] {f : E → ∀ i, F i}
    (h : ∀ i, Smooth 𝕜 k (f · i) x) : Smooth 𝕜 k f x := by
  induction k generalizing E with
  --> h : ∀ (i : ι), Smooth 𝕜 0 (fun x => f x i) x  ⊢ Smooth 𝕜 0 f x
  | zero => exact continuousAt_pi.2 h
  | succ k ih =>
    --> ih : ∀ {E : Type b} [inst : NormedAddCommGroup E] [inst_1 : NormedSpace 𝕜 E] {x : E} {f : E → (i : ι) → F i}, (∀ (i : ι), Smooth 𝕜 k (fun x => f x i) x) → Smooth 𝕜 k f x
    --> h : ∀ (i : ι), Smooth 𝕜 (k + 1) (fun x => f x i) x  ⊢ Smooth 𝕜 (k + 1) f x
    choose f' d h using h
    --> f' : (i : ι) → E → E →L[𝕜] F i
    --> d : ∀ (i : ι), ∀ᶠ (y : E) in 𝓝 x, HasFDerivAt (fun x => f x i) (f' i y) y
    --> h : ∀ (i : ι) (v : E), Smooth 𝕜 k (fun p => (f' i p.1) p.2) (x, v)
    exact ⟨_, (eventually_all.2 d).mono fun _ => hasFDerivAt_pi.2, fun v => ih (h · v)⟩

theorem add {g : E → F} (h : Smooth 𝕜 k f x) (h' : Smooth 𝕜 k g x) : Smooth 𝕜 k (fun x => f x + g x) x :=
  ((h.prod h').comp (clm (.fst 𝕜 F F + snd 𝕜 F F)) :)

theorem mul {A : Type*} [NormedRing A] [NormedAlgebra 𝕜 A] {f g : E → A} (h : Smooth 𝕜 k f x) (h' : Smooth 𝕜 k g x) :
    Smooth 𝕜 k (fun x => f x * g x) x := by
  induction k generalizing E with
  --> h : Smooth 𝕜 0 f x;  h' : Smooth 𝕜 0 g x  ⊢ Smooth 𝕜 0 (fun x => f x * g x) x
  | zero => exact ContinuousAt.mul h h'
  | succ k ih =>
    --> ih : ∀ {E : Type b} [inst : NormedAddCommGroup E] [inst_1 : NormedSpace 𝕜 E] {x : E} {f g : E → A}, Smooth 𝕜 k f x → Smooth 𝕜 k g x → Smooth 𝕜 k (fun x => f x * g x) x
    --> h : Smooth 𝕜 (k + 1) f x;  h' : Smooth 𝕜 (k + 1) g x  ⊢ Smooth 𝕜 (k + 1) (fun x => f x * g x) x
    obtain ⟨⟨_, d, s⟩, _, d', s'⟩ := And.intro h h'
    --> w✝¹ : E → E →L[𝕜] A;  d : ∀ᶠ (y : E) in 𝓝 x, HasFDerivAt f (w✝¹ y) y
    --> s : ∀ (v : E), Smooth 𝕜 k (fun p => (w✝¹ p.1) p.2) (x, v);  w✝ : E → E →L[𝕜] A
    --> d' : ∀ᶠ (y : E) in 𝓝 x, HasFDerivAt g (w✝ y) y
    --> s' : ∀ (v : E), Smooth 𝕜 k (fun p => (w✝ p.1) p.2) (x, v)
    exact ⟨_, (d.and d').mono fun _ d => d.1.mul' d.2, fun v => (ih (h.mono.fst v) (s' v)).add (ih (s v) (h'.mono.fst v))⟩

theorem deriv {f f' : 𝕜 → 𝕜} {x} (d : ∀ᶠ y in 𝓝 x, HasDerivAt f (f' y) y) (h : Smooth 𝕜 k f' x) : Smooth 𝕜 (k + 1) f x :=
  ⟨_, d.mono fun _ d => d.hasFDerivAt, fun v => (clm (snd 𝕜 𝕜 𝕜)).mul (h.fst v)⟩

theorem neg (h : Smooth 𝕜 k f x) : Smooth 𝕜 k (-f ·) x := h.comp (clm (-.id 𝕜 F))

theorem inv {x : 𝕜} (h : x ≠ 0) : Smooth 𝕜 k (·⁻¹) x :=
  k.rec (continuousAt_inv₀ h) fun _ s => .deriv ((eventually_ne_nhds h).mono fun _ h => (hasDerivAt_inv h).congr_deriv (by rw [sq, mul_inv])) (s.mul s).neg

theorem exp {x} : Smooth ℝ k Real.exp x := k.rec Real.continuous_exp.continuousAt fun _ => .deriv (.of_forall Real.hasDerivAt_exp)

open Real in
theorem trig {x} : Smooth ℝ k sin x ∧ Smooth ℝ k cos x := k.rec ⟨continuous_sin.continuousAt, continuous_cos.continuousAt⟩
  fun _ h => ⟨.deriv (.of_forall hasDerivAt_sin) h.2, .deriv (.of_forall hasDerivAt_cos) h.1.neg⟩

theorem glue {x} : Smooth ℝ k expNegInvGlue x := by
  have d := expNegInvGlue.hasDerivAt_polynomial_eval_inv_mul
  --> d : ∀ (p : Polynomial ℝ) (x : ℝ), HasDerivAt (fun x => Polynomial.eval x⁻¹ p * expNegInvGlue x) (Polynomial.eval x⁻¹ (Polynomial.X ^ 2 * (p - Polynomial.derivative p)) * expNegInvGlue x) x
  have : ∀ p : Polynomial ℝ, Smooth ℝ k (fun x => p.eval x⁻¹ * expNegInvGlue x) x :=
    k.rec (fun p => (d p x).continuousAt) fun _ h p => .deriv (.of_forall (d p)) (h _)
  simpa using this 1

end Smooth

/-- This and the next differ from Mathlib's, but they are only used together. -/
theorem ContDiff.fderiv_right {m n : WithTop ℕ∞} (h : ContDiff 𝕜 n f) (le : m + 1 ≤ n) : ContDiff 𝕜 m fun p : E × E => fderiv 𝕜 f p.1 p.2 := fun p k l => by
  --> ⊢ Smooth 𝕜 k (fun p => (fderiv 𝕜 f p.1) p.2) p
  obtain ⟨_, d, h⟩ := h p.1 (k + 1) (by grw [← le, ← l]; /-> ⊢ ↑(k + 1) ≤ ↑k + 1 -/ rfl)
  --> w✝ : E → E →L[𝕜] F;  d : ∀ᶠ (y : E) in 𝓝 p.1, HasFDerivAt f (w✝ y) y
  --> h : ∀ (v : E), Smooth 𝕜 k (fun p => (w✝ p.1) p.2) (p.1, v)
  exact (h p.2).congr ((continuousAt_fst.eventually d).mono fun _ d => congr($d.fderiv _))

theorem ContDiff.clm_apply {n} {f : E → F →L[𝕜] G} {g : E → F} (hf : ContDiff 𝕜 n fun p : E × F => f p.1 p.2) (hg : ContDiff 𝕜 n g) :
    ContDiff 𝕜 n fun x => f x (g x) := fun x k l => (((Smooth.clm (.id 𝕜 E)).prod (hg x k l)).comp (hf _ k l) :)

end

lite contDiff_iff_contDiffAt := .rfl
lite ContDiff.contDiffAt := h x
lite contDiffAt_const := fun _ _ => .const c
lite contDiff_const := fun _ => contDiffAt_const
lite contDiff_id := fun _ _ _ => .clm (.id 𝕜 E)
lite contDiff_apply := fun _ _ _ => .clm (proj i : (ι → E) →L[𝕜] E)
lite contDiff_const_smul := fun _ _ _ => .clm (c • .id 𝕜 F)
lite contDiff_pi' := fun x k l => .pi (hΦ · x k l)
lite contDiff_pi := ⟨fun h i x k l => (h x k l).comp (.clm (proj i)), contDiff_pi'⟩
lite contDiff_zero := ⟨fun h => continuous_iff_continuousAt.2 (h · 0 le_rfl), fun h _ k l => (by simpa using l : k = 0) ▸ h.continuousAt⟩
lite ContDiff.of_le := fun x k l => h x k (l.trans hmn)
lite ContDiff.of_succ := h.of_le le_self_add
lite ContDiff.continuous := contDiff_zero.1 (h.of_le bot_le)
lite ContDiff.differentiable := fun x => (h x 1 (ENat.one_le_iff_ne_zero_withTop.2 hn)).elim fun _ d => d.1.self_of_nhds.differentiableAt
lite ContDiff.comp := fun x k l => (hf x k l).comp (hg _ k l)
lite ContDiff.fun_comp := hg.comp hf
lite ContDiff.add := fun x k l => (hf x k l).add (hg x k l)
lite ContDiff.neg := fun x k l => (hf x k l).neg
lite ContDiff.sub := by simpa only [sub_eq_add_neg] using hf.add hg.neg
lite ContDiff.mul := fun x k l => (hf x k l).mul (hg x k l)
lite ContDiff.sum := Finset.sum_fn s f ▸ s.sum_induction f _ (fun _ _ => .add) contDiff_const h
lite contDiff_prod := Finset.prod_fn t f ▸ t.prod_induction f _ (fun _ _ => .mul) contDiff_const h
lite ContDiff.pow := m.rec (by simpa only [pow_zero] using contDiff_const) fun _ h => by simpa only [pow_succ] using h.mul hf
lite ContDiff.div_const := by simpa only [div_eq_mul_inv] using hf.mul contDiff_const
lite ContDiffAt.div := div_eq_mul_inv f g ▸ fun k l => (hf k l).mul ((hg k l).comp (.inv hx))
lite ContDiff.div := fun x => (hf x).div (hg x) (h0 x)
lite ContDiff.exp := .fun_comp (fun _ _ _ => .exp) hf
lite Real.contDiff_sin := fun _ _ _ => Smooth.trig.1
lite Real.contDiff_cos := fun _ _ _ => Smooth.trig.2

lite Real.smoothTransition.contDiff :=
  have h : ContDiff ℝ n expNegInvGlue := fun _ _ _ => .glue
  h.div (h.add (h.comp (contDiff_const.sub contDiff_id))) fun x => (Real.smoothTransition.pos_denom x).ne'

lite ContDiffAt.congr_of_eventuallyEq := fun k l => (h k l).congr hg
lite ContDiff.continuous_deriv := ((h.fderiv_right (m := 0) hn).clm_apply (contDiff_const (c := 1))).continuous
lite W.Crit.continuous_pd := ((h.fderiv_right (m := 0) le_rfl).clm_apply contDiff_const).continuous

theorem of_nat {E : Type} [NormedAddCommGroup E] [NormedSpace ℝ E] {f : E → ℝ} {k : ℕ} (h : ∀ x, Smooth ℝ k f x) : ContDiff ℝ k f :=
  fun x _ l => antitone_nat_of_succ_le (f := (Smooth ℝ · f x)) (fun _ => Smooth.mono) (by exact_mod_cast l) (h x)

lite W.Crit.contDiff_shrink := of_nat (k := 1) fun _ => .deriv (.of_forall (W.Crit.hasDerivAt_shrink k)) (W.Crit.continuous_ramp k).continuousAt

theorem W.Spec.Der.smooth {χ} {B B' : W.Spec.Fn χ} {k : ℕ} (h : W.Spec.Der B B') (s : ∀ i j, ContDiff ℝ k (B' · i j)) : ∀ i j, ContDiff ℝ ↑(k + 1) (B · i j) :=
  fun i j => of_nat fun x => .deriv (.of_forall (h · i j)) (s i j x k le_rfl)

lite W.Ring.contDiff_of_closed := by
  induction k generalizing f with
  | zero => exact contDiff_zero.2 (h f hf).1.continuous
  | succ k ih =>
    refine of_nat fun _ => ⟨_, .of_forall fun x => ((h f hf).1 x).hasFDerivAt, fun _ => (?_ : ContDiff ℝ k _) _ k le_rfl⟩
    simp only [W.Ring.fderiv_eq_sum]
    exact .sum fun j _ p k l => ((ih ((h f hf).2 j) p.1 k l).fst p.2).mul (.clm (proj j ∘L snd ℝ (Fin n → ℝ) (Fin n → ℝ)))

open ContinuousMultilinearMap in
lite Problem.Admissible.smooth := Exists.elim self.1 fun p h => of_nat (k := 1) fun _ => by
  rw [← funext h.zero_eq]
  exact ⟨_, .of_forall fun y => (apply ℝ (fun _ : Fin 0 => Fin n → ℝ) ℝ 0).hasFDerivAt.comp y (h.fderiv 0 (by simp) y),
    fun _ => ((h.cont 1 le_rfl).fst'.eval (continuous_snd.finCons (A := fun _ => Fin n → ℝ) continuous_const)).continuousAt⟩

open ContinuousMultilinearMap in
lite Problem.Admissible.mk := by
  let L := toSpanSingleton ℝ (constOfIsEmpty ℝ (fun _ : Fin 0 => Fin n → ℝ) (1 : ℝ))
  refine ⟨⟨fun x => Nat.rec (L (ψ x)) fun m _ => m.casesOn (∑ j, W.Crit.pd j ψ x • ofSubsingleton ℝ (Fin n → ℝ) ℝ (0 : Fin 1) (proj j)) 0,
    fun _ => mul_one _, fun m l x => ?_, fun m _ => ?_⟩, compact, ordered, normalised⟩
  · obtain rfl : m = 0 := by simpa using l
    refine (L.hasFDerivAt.comp x (smooth.differentiable one_ne_zero x).hasFDerivAt).congr_fderiv ?_
    ext v w
    simp [L, W.Ring.fderiv_eq_sum]
  obtain _ | _ | m := m
  exacts [L.continuous.comp smooth.continuous, continuous_finsetSum _ fun j _ => (W.Crit.continuous_pd smooth j).smul continuous_const, continuous_const]

end Lite
end
```
